# BeHeH₃⁵⁺: unpaired electrons: bounds proved in Lean

## Problem

I want rigorous lower and upper bounds on the number of effectively unpaired electrons in the ground state of BeHeH₃⁵⁺ in a linear arrangement. That is Σ n (2 − n) over the natural orbitals, whose occupations n, summed over spin, lie between 0 and 2. The Hamiltonian is the nonrelativistic Coulomb one, with fixed point nuclei, whose positions the Lean file below gives in bohr. If the lowest level is degenerate, I want the least value over its real wave functions.

## Result

The exact value is between 0.06984 and 0.08055. The bounds differ by 13% of the upper one.

## The claim in Lean 4

```lean
import Mathlib

open MeasureTheory

abbrev Space := EuclideanSpace ℝ (Fin 3)

/-- `N` quantum particles: their masses, their potential energy, and a condition on their wave function. -/
structure Particles (N : ℕ) where
  mass : Fin N → ℝ
  potential : (Fin N → Space) → ℝ
  Allowed : ((Fin N → Space) → ℝ) → Prop

def Particles.IsState {N : ℕ} (S : Particles N) (ψ : (Fin N → Space) → ℝ) : Prop :=
  ContDiff ℝ (⊤ : ℕ∞) ψ ∧ HasCompactSupport ψ ∧ S.Allowed ψ ∧ ∫ x, ψ x ^ 2 = 1

noncomputable def kinetic {N : ℕ} (mass : Fin N → ℝ) (ψ : (Fin N → Space) → ℝ)
    (x : Fin N → Space) : ℝ :=
  ∑ i, ∑ k, fderiv ℝ ψ x (Pi.single i (EuclideanSpace.single k 1)) ^ 2 / (2 * mass i)

noncomputable def Particles.energy {N : ℕ} (S : Particles N) (ψ : (Fin N → Space) → ℝ) : ℝ :=
  ∫ x, (kinetic S.mass ψ x + S.potential x * ψ x ^ 2)

noncomputable def Particles.groundEnergy {N : ℕ} (S : Particles N) : ℝ :=
  sInf (S.energy '' {ψ | S.IsState ψ})

/-- The Pauli principle for electrons, of which the first `up` have spin up and the rest spin down. -/
def Pauli {N : ℕ} (up : ℕ) (ψ : (Fin N → Space) → ℝ) : Prop :=
  ∀ i j : Fin N, i ≠ j → (i.val < up ↔ j.val < up) → ∀ x, ψ (x ∘ Equiv.swap i j) = -ψ x

/-- The Coulomb energy of electrons at `x`, among nuclei given as (charge, position). -/
noncomputable def coulomb {N : ℕ} (nuclei : List (ℝ × Space)) (x : Fin N → Space) : ℝ :=
  ∑ i, ((∑ j ∈ Finset.Iio i, 1 / ‖x i - x j‖) - (nuclei.map fun n => n.1 / ‖x i - n.2‖).sum)

/-- The Coulomb repulsion of the nuclei, with each pair counted once. -/
noncomputable def nuclearRepulsion : List (ℝ × Space) → ℝ
  | [] => 0
  | n :: rest => (rest.map fun m => n.1 * m.1 / ‖n.2 - m.2‖).sum + nuclearRepulsion rest

/-- `N` electrons, `up` of them with spin up, among fixed nuclei. -/
noncomputable def molecule (N up : ℕ) (nuclei : List (ℝ × Space)) : Particles N where
  mass _ := 1
  potential x := coulomb nuclei x + nuclearRepulsion nuclei
  Allowed := Pauli up

/-- The same particles, with a further condition on their wave function. -/
def Particles.restrict {N : ℕ} (S : Particles N) (P : ((Fin N → Space) → ℝ) → Prop) : Particles N :=
  { S with Allowed := fun ψ => S.Allowed ψ ∧ P ψ }

/-- The same particles, with `V` added to their potential energy. -/
def Particles.perturb {N : ℕ} (S : Particles N) (V : (Fin N → Space) → ℝ) : Particles N :=
  { S with potential := fun x => S.potential x + V x }

/-- The energy levels, by the min-max principle. They are counted from 0, with multiplicity. -/
noncomputable def Particles.level {N : ℕ} (S : Particles N) (k : ℕ) : ℝ :=
  sInf {E | ∃ ψ : Fin (k + 1) → (Fin N → Space) → ℝ, ∀ c : Fin (k + 1) → ℝ, ∑ a, c a ^ 2 = 1 →
    S.IsState (∑ a, c a • ψ a) ∧ S.energy (∑ a, c a • ψ a) ≤ E}

noncomputable def mean {N : ℕ} (f ψ : (Fin N → Space) → ℝ) : ℝ :=
  ∫ x, f x * ψ x ^ 2

/-- The value of `A` in the ground state, or its least value if there are several: the lower limit of
`A ψ` as the energy of `ψ` tends to the lowest. -/
noncomputable def Particles.groundValue {N : ℕ} (S : Particles N) (A : ((Fin N → Space) → ℝ) → ℝ) : ℝ :=
  sSup {a | ∃ ε > 0, ∀ ψ, S.IsState ψ → S.energy ψ ≤ S.groundEnergy + ε → a ≤ A ψ}

/-- The trace of 2γ - γ², where γ is the one-electron density matrix summed over spin. -/
noncomputable def unpaired {N : ℕ} (ψ : (Fin N → Space) → ℝ) : ℝ :=
  2 * N - ∑ i, ∑ j, ∫ x, ∫ y,
    ψ x * ψ y * ψ (Function.update x i (y j)) * ψ (Function.update y j (x i))

noncomputable def nuclei : List (ℝ × Space) :=
  [(4, !₂[0, 0, -1.292]), (2, !₂[0, 0, 0.843]), (1, !₂[0, 0, 3.079]),
   (1, !₂[0, 0, -4.462]), (1, !₂[0, 0, 4.866])]

noncomputable def quantity : ℝ :=
  (molecule 4 2 nuclei).groundValue unpaired

def Claim (bound : ℝ) : Prop :=
  bound ≤ quantity
```

## Numerical facts

These assertions were checked in ball arithmetic. The proof assumes them, as the proposition `Facts` about exact real numbers, with their definitions in the namespace `Numerics`. A body of `...` stands for an array in the certificate.

```python
# common
bits = 128
PI = pi
def dnp(i0: Nat, i1: Nat) -> Nat: ...
def pex(i0: Nat, i1: Nat, i2: Nat) -> Real: ...
def pce(i0: Nat, i1: Nat, i2: Nat) -> Real: ...
def dno(i0: Nat) -> Nat: ...
def dn0(i0: Nat) -> Nat: ...
def dns(i0: Nat) -> Nat: ...
cEPS = -1.86
cKAP = 0.5716
cLA = 40.0
cTH = 0.03
cTH1 = 0.02
cOM = 0.06
cLAM = 0.385
cE = -23.46930854594271
cCO = 7.924270444
cCY = 5.46
cQS = 0.0000000018626361705192897
cB = 0.68
cNU1 = 0.3
cNU2 = 1.5
@table(5)
def zs(A: Nat) -> Real:
    return real(4) if A == 0 else real(2) if A == 1 else real(1)
@table(5)
def rs(A: Nat) -> Real:
    return -1.292 if A == 0 else 0.843 if A == 1 else 3.079 if A == 2 else -4.462 if A == 3 else 4.866
@table(40)
def fa(n: Nat) -> Real:
    return factorial(n)
@table(40, 40)
def ch(n: Nat, k: Nat) -> Real:
    return choose(n, k)
def nm0(n: Nat, p: Real) -> Real:
    return PI * fa(n) / p ** (n + 1) * sqrt(PI / p)
def gr(k: Nat, n: Nat, x: Real, a: Real, b: Real) -> Real:
    return b if k == 0 else gr(k - 1, n + 1, x, (2 * n + 2) * b, b + (a - (2 * n + 1) * b) / x)
def gsm(n: Nat, x: Real) -> Real:
    return sum(ch(n, i) * (-1) ** i * boys(i, x) for i in range(n + 1))
def g00(x: Real) -> Real:
    return sqrt(PI / x) / 2 * erf(sqrt(x)) if 0.000001 < x else boys(0, x)
def gn(n: Nat, x: Real, e: Real, f: Real) -> Real:
    return f if n == 0 else gr(n, 0, 2 * x, e, f) if 0.011 * (n * n) < x else gsm(n, x)
def kn(k: Nat, n: Nat, p: Real, x: Real, e: Real, f: Real) -> Real:
    return gn(n, x, e, f) if k == 0 else (x * gn(n + 1, x, e, f) + (n + 1) * gn(n, x, e, f)) / p
def nss(n: Nat, p: Real, a: Real, q: Real, b: Real) -> Real:
    return exp(-(p * q / (p + q) * (a - b) ** 2)) * nm0(n, p + q)
def ntf(k: Nat, n: Nat, u: Real, e: Real) -> Real:
    return 1 if k == 0 else u * (2 * real(n) + 3 - 2 * e) if k == 1 else u ** 2 * ((2 * real(n) + 3 - 2 * e) ** 2 + 4 * real(n) + 6 - 8 * e)
def kx(k: Nat, n: Nat, p: Real, x: Real) -> Real:
    return kn(k, n, p, x, exp(-x), g00(x))
def nog(t: Nat, n: Nat, p: Real, a: Real, q: Real, b: Real) -> Real:
    return ntf(t, n, p * q / (p + q), p * q / (p + q) * (a - b) ** 2) * nss(n, p, a, q, b) if t < 3 else exp(-(p * q / (p + q) * (a - b) ** 2)) * (2 * PI * fa(n) / (p + q) ** (n + 1) * kx((t - 3) // 5, n, p + q, (p + q) * ((p * a + q * b) / (p + q) - rs((t - 3) % 5)) ** 2))
def pg(l: Nat, k: Nat, t: Nat, m: Nat, p: Nat, q: Nat) -> Real:
    return nog(t, m, pex(l, m, p), pce(l, m, p), pex(k, m, q), pce(k, m, q))
def pgt_f(l: Nat, t: Nat, m: Nat, p: Nat, q: Nat) -> Real:
    return pg(l, l, t, m, p, q)
def y0o(i0: Nat, i1: Nat, i2: Nat, i3: Nat) -> Nat: ...
def y0k(i0: Nat) -> Nat: ...
def pgt_g(w_: Nat, l: Nat, t: Nat, m: Nat, p: Nat) -> Real:
    return pgt_f(l, t, m, p, w_ - y0o(l, t, m, p) // 65536) if w_ - y0o(l, t, m, p) // 65536 < y0o(l, t, m, p) % 65536 else 0
@table(4993936)
def pgt_t(w_: Nat) -> Real:
    c_ = y0k(w_ // 8)
    return pgt_g(w_, c_ // 1 % 8, c_ // 8 % 16, c_ // 128 % 32, c_ // 4096 % 1024)
def pgt(l: Nat, t: Nat, m: Nat, p: Nat, q: Nat) -> Real:
    o_ = y0o(l, t, m, p)
    w_ = o_ // 65536 + q
    c_ = y0k(w_ // 8)
    return pgt_t(w_) if q < o_ % 65536 and c_ // 1 % 8 == l and c_ // 8 % 16 == t and c_ // 128 % 32 == m and c_ // 4096 % 1024 == p else pgt_f(l, t, m, p, q)
def pgs(l: Nat, t: Nat, m: Nat, p: Nat, q: Nat) -> Real:
    return pgt(l, t, m, p, q) if q <= p else pgt(l, t, m, q, p)
assert all(0 < pex(l, m, p) for l in range(7) for m in range(20) for p in range(dnp(l, m)))
assert all(dnp(0, m) <= dnp(l, m) and all(pex(l, m, p) == pex(0, m, p) and pce(l, m, p) == pce(0, m, p) for p in range(dnp(0, m))) for l in range(5) for m in range(20))
assert all(dn0(m) <= dno(m) and dno(m) <= dnp(0, m) and dn0(m) <= dns(m) and (m < 5 or dno(m) == 0) for m in range(20))
def dc0(i0: Nat, i1: Nat, i2: Nat) -> Real: ...
def c0s_f(m: Nat, i: Nat, p: Nat) -> Real:
    return sum((dc0(m, i, r1)) * (pgs(0, 0, m, p, r1)) for r1 in range(dnp(0, m)))
def y1o(i0: Nat, i1: Nat) -> Nat: ...
def y1k(i0: Nat) -> Nat: ...
def c0s_g(w_: Nat, m: Nat, i: Nat) -> Real:
    return c0s_f(m, i, w_ - y1o(m, i) // 65536) if w_ - y1o(m, i) // 65536 < y1o(m, i) % 65536 else 0
@table(4608)
def c0s_t(w_: Nat) -> Real:
    c_ = y1k(w_ // 8)
    return c0s_g(w_, c_ // 1 % 32, c_ // 32 % 64)
def c0s(m: Nat, i: Nat, p: Nat) -> Real:
    o_ = y1o(m, i)
    w_ = o_ // 65536 + p
    c_ = y1k(w_ // 8)
    return c0s_t(w_) if p < o_ % 65536 and c_ // 1 % 32 == m and c_ // 32 % 64 == i else c0s_f(m, i, p)
def c0g_f(m: Nat, i: Nat, j: Nat) -> Real:
    return sum((dc0(m, i, r1)) * (c0s(m, j, r1)) for r1 in range(dnp(0, m)))
def y2o(i0: Nat, i1: Nat) -> Nat: ...
def y2k(i0: Nat) -> Nat: ...
def c0g_g(w_: Nat, m: Nat, i: Nat) -> Real:
    return c0g_f(m, i, w_ - y2o(m, i) // 65536) if w_ - y2o(m, i) // 65536 < y2o(m, i) % 65536 else 0
@table(3304)
def c0g_t(w_: Nat) -> Real:
    c_ = y2k(w_ // 8)
    return c0g_g(w_, c_ // 1 % 32, c_ // 32 % 64)
def c0g(m: Nat, i: Nat, j: Nat) -> Real:
    o_ = y2o(m, i)
    w_ = o_ // 65536 + j
    c_ = y2k(w_ // 8)
    return c0g_t(w_) if j < o_ % 65536 and c_ // 1 % 32 == m and c_ // 32 % 64 == i else c0g_f(m, i, j)
@table(20, 46, 2, 46)
def gsa(m: Nat, i: Nat, h: Nat, j: Nat) -> Real:
    return 0 if dno(m) <= i or i < j else (sum(c0g(m, i, p) * gsa(m, j, 1, p) for p in range(j + 1)) if j < i else 0) if h == 0 else ((1 if j == i else 0) - sum(gsa(m, i, 0, p) * gsa(m, p, 1, j) for p in range(i))) / sqrt(c0g(m, i, i) - sum(gsa(m, i, 0, p) ** 2 for p in range(i)))
assert all(0 < c0g(m, i, i) - sum(gsa(m, i, 0, p) ** 2 for p in range(i)) for m in range(20) for i in range(dno(m)))
def c1_f(m: Nat, i: Nat, p: Nat) -> Real:
    return sum((gsa(m, i, 1, r1)) * (dc0(m, r1, p)) for r1 in range(dno(m)))
@table(20, 46, 72)
def c1(m: Nat, i: Nat, p: Nat) -> Real:
    return c1_f(m, i, p)
def cpad(m: Nat, i: Nat, p: Nat) -> Real:
    return c1(m, i, p) if p < dnp(0, m) else 0
def c1h_f(t: Nat, m: Nat, i: Nat, p: Nat) -> Real:
    return sum((c1(m, i, r1)) * (pgs(0, t, m, p, r1)) for r1 in range(dnp(0, m)))
def y3o(i0: Nat, i1: Nat, i2: Nat) -> Nat: ...
def y3k(i0: Nat) -> Nat: ...
def c1h_g(w_: Nat, t: Nat, m: Nat, i: Nat) -> Real:
    return c1h_f(t, m, i, w_ - y3o(t, m, i) // 65536) if w_ - y3o(t, m, i) // 65536 < y3o(t, m, i) % 65536 else 0
@table(36864)
def c1h_t(w_: Nat) -> Real:
    c_ = y3k(w_ // 8)
    return c1h_g(w_, c_ // 1 % 8, c_ // 8 % 32, c_ // 256 % 64)
def c1h(t: Nat, m: Nat, i: Nat, p: Nat) -> Real:
    o_ = y3o(t, m, i)
    w_ = o_ // 65536 + p
    c_ = y3k(w_ // 8)
    return c1h_t(w_) if p < o_ % 65536 and c_ // 1 % 8 == t and c_ // 8 % 32 == m and c_ // 256 % 64 == i else c1h_f(t, m, i, p)
def c1g_f(t: Nat, m: Nat, i: Nat, j: Nat) -> Real:
    return sum((c1(m, i, r1)) * (c1h(t, m, j, r1)) for r1 in range(dnp(0, m)))
def y4o(i0: Nat, i1: Nat, i2: Nat) -> Nat: ...
def y4k(i0: Nat) -> Nat: ...
def c1g_g(w_: Nat, t: Nat, m: Nat, i: Nat) -> Real:
    return c1g_f(t, m, i, w_ - y4o(t, m, i) // 65536) if w_ - y4o(t, m, i) // 65536 < y4o(t, m, i) % 65536 else 0
@table(26432)
def c1g_t(w_: Nat) -> Real:
    c_ = y4k(w_ // 8)
    return c1g_g(w_, c_ // 1 % 8, c_ // 8 % 32, c_ // 256 % 64)
def c1g(t: Nat, m: Nat, i: Nat, j: Nat) -> Real:
    o_ = y4o(t, m, i)
    w_ = o_ // 65536 + j
    c_ = y4k(w_ // 8)
    return c1g_t(w_) if j < o_ % 65536 and c_ // 1 % 8 == t and c_ // 8 % 32 == m and c_ // 256 % 64 == i else c1g_f(t, m, i, j)
def dml(i0: Nat, i1: Nat, i2: Nat) -> Real: ...
def dht(i0: Nat, i1: Nat, i2: Nat) -> Real: ...
def dga(i0: Nat, i1: Nat, i2: Nat) -> Real: ...
def ddd(i0: Nat, i1: Nat) -> Real: ...
def dsrc(i0: Nat, i1: Nat, i2: Nat) -> Real: ...
def dnq(i0: Nat) -> Nat: ...
def csrc(m: Nat, i: Nat, p: Nat) -> Real:
    return cpad(m, i, p) if i < dn0(m) else dsrc(m, i, p) if p < dnq(m) else 0
def dcx_o(i0: Nat, i1: Nat) -> Nat: ...
def dcx_w(i0: Nat, i1: Nat) -> Nat: ...
def dcx_v(i0: Nat) -> Real: ...
def dcx(v: Nat, m: Nat, j: Nat, p: Nat) -> Real:
    return dcx_v(dcx_o(v, m) + j * dcx_w(v, m) + p)
def nid(i: Nat, j: Nat) -> Real:
    return real(1) if i == j else real(0)
def ecf(a: Nat, c: Nat, n: Nat, u: Real, v: Real) -> Real:
    return sum(ch(a, i) * ch(c, n - i) * u ** i * v ** (n - i) if i <= n and n - i <= c else 0 for i in range(a + 1))
def ee2(k: Nat, L: Nat, a: Nat, b: Nat, c: Nat, d: Nat, u: Real, r: Real, x: Real, s: Real, f: Real) -> Real:
    e = 1 if L + k == 0 else exp(-x)
    return 2 * PI / r * nm0(0, s) * (kn(k, 0, r, x, e, f) if L == 0 else sum(ecf(a, c, n, u, u - 1) * ecf(b, d, n, u, u - 1) * fa(n) * fa(L - n) / (r ** n * s ** (L - n)) * kn(k, n, r, x, e, f) for n in range(L + 1)))
# flat
def nM_d() -> Nat: ...
nM = nM_d()
def n0M_d() -> Nat: ...
n0M = n0M_d()
def fom(i0: Nat) -> Nat: ...
def fol(i0: Nat) -> Nat: ...
def foi(i0: Nat, i1: Nat) -> Nat: ...
def dgd(i0: Nat) -> Real: ...
def fab(u: Nat) -> Nat:
    return (u - 4) + (4 - u)
@table(nM)
def fam(a: Nat) -> Nat:
    return fab(fom(a))
@table(40)
def fn1(u: Nat) -> Nat:
    return dno(fab(u - 16)) if 16 <= u and u < 25 else 0
@table(40)
def fn0(u: Nat) -> Nat:
    return dn0(fab(u - 16)) if 16 <= u and u < 25 else 0
assert 2 <= n0M and n0M <= nM
assert all(fom(a) < 9 and fol(a) < dno(fab(fom(a))) and foi(fom(a), fol(a)) == a and (fol(a) < dn0(fab(fom(a))) if a < n0M else dn0(fab(fom(a))) <= fol(a)) for a in range(nM)) and all(foi(u, j) < nM and fom(foi(u, j)) == u and fol(foi(u, j)) == j for u in range(9) for j in range(dno(fab(u)))) and fom(0) == 4 and fom(1) == 4
# maj
def dth(i0: Nat, i1: Nat, i2: Nat, i3: Nat) -> Real: ...
def dkl(i0: Nat) -> Nat: ...
def dgn(i0: Nat) -> Nat: ...
def dgp(i0: Nat, i1: Nat, i2: Nat) -> Real: ...
def dge(i0: Nat, i1: Nat) -> Real: ...
def dgc(i0: Nat, i1: Nat, i2: Nat, i3: Nat) -> Real: ...
def dep(i0: Nat) -> Real: ...
def dgk(i0: Nat) -> Real: ...
def dkk(i0: Nat) -> Real: ...
def dyy(i0: Nat, i1: Nat, i2: Nat) -> Real: ...
def dwq(i0: Nat, i1: Nat) -> Real: ...
def dcn(i0: Nat, i1: Nat, i2: Nat) -> Real: ...
def dsn(i0: Nat, i1: Nat) -> Real: ...
cOP = 0.389
cDW = 0.039
def dcb2_o(i0: Nat, i1: Nat) -> Nat: ...
def dcb2_w(i0: Nat, i1: Nat) -> Nat: ...
def dcb2_v(i0: Nat) -> Real: ...
def dcb2(l: Nat, m: Nat, i: Nat, p: Nat) -> Real:
    return dcb2_v(dcb2_o(l, m) + i * dcb2_w(l, m) + p)
def duu_o(i0: Nat, i1: Nat, i2: Nat) -> Nat: ...
def duu_w(i0: Nat, i1: Nat, i2: Nat) -> Nat: ...
def duu_v(i0: Nat) -> Real: ...
def duu(f: Nat, k: Nat, m: Nat, i: Nat, j: Nat) -> Real:
    return duu_v(duu_o(f, k, m) + i * duu_w(f, k, m) + j)
def ddm_o(i0: Nat, i1: Nat, i2: Nat) -> Nat: ...
def ddm_w(i0: Nat, i1: Nat, i2: Nat) -> Nat: ...
def ddm_v(i0: Nat) -> Real: ...
def ddm(f: Nat, k: Nat, m: Nat, i: Nat, j: Nat) -> Real:
    return ddm_v(ddm_o(f, k, m) + i * ddm_w(f, k, m) + j)
def dsm_o(i0: Nat, i1: Nat, i2: Nat, i3: Nat) -> Nat: ...
def dsm_w(i0: Nat, i1: Nat, i2: Nat, i3: Nat) -> Nat: ...
def dsm_v(i0: Nat) -> Real: ...
def dsm(t: Nat, f: Nat, k: Nat, m: Nat, i: Nat, j: Nat) -> Real:
    return dsm_v(dsm_o(t, f, k, m) + i * dsm_w(t, f, k, m) + j)
def sel(f: Nat, x: Real, y: Real) -> Real:
    return x if f == 0 else y if f == 1 else x + y if f == 2 else x - y
def ths(k: Nat, m: Nat, i: Nat, j: Nat) -> Real:
    return dth(k, m, max(i, j), min(i, j))
@table(1, 4, 4)
def thg(z: Nat, k: Nat, l: Nat) -> Real:
    return sum((real(1) if m == 0 else real(2)) * sum(ths(k, m, i, j) * ths(l, m, i, j) for i in range(dn0(m)) for j in range(dn0(m))) for m in range(20))
@table(1, 4, 2, 4)
def gst(z: Nat, i: Nat, h: Nat, j: Nat) -> Real:
    return 0 if 4 <= i or i < j else (sum(thg(z, i, p) * gst(z, j, 1, p) for p in range(j + 1)) if j < i else 0) if h == 0 else ((1 if j == i else 0) - sum(gst(z, i, 0, p) * gst(z, p, 1, j) for p in range(i))) / sqrt(thg(z, i, i) - sum(gst(z, i, 0, p) ** 2 for p in range(i)))
assert all(0 < thg(z, i, i) - sum(gst(z, i, 0, p) ** 2 for p in range(i)) for z in range(1) for i in range(4))
def th_f(k: Nat, m: Nat, i: Nat, j: Nat) -> Real:
    return sum((gst(0, k, 1, r1)) * (ths(r1, m, i, j)) for r1 in range(4))
def y5o(i0: Nat, i1: Nat, i2: Nat) -> Nat: ...
def y5k(i0: Nat) -> Nat: ...
def th_g(w_: Nat, k: Nat, m: Nat, i: Nat) -> Real:
    return th_f(k, m, i, w_ - y5o(k, m, i) // 65536) if w_ - y5o(k, m, i) // 65536 < y5o(k, m, i) % 65536 else 0
@table(2144)
def th_t(w_: Nat) -> Real:
    c_ = y5k(w_ // 8)
    return th_g(w_, c_ // 1 % 4, c_ // 4 % 32, c_ // 128 % 32)
def th(k: Nat, m: Nat, i: Nat, j: Nat) -> Real:
    o_ = y5o(k, m, i)
    w_ = o_ // 65536 + j
    c_ = y5k(w_ // 8)
    return th_t(w_) if j < o_ % 65536 and c_ // 1 % 4 == k and c_ // 4 % 32 == m and c_ // 128 % 32 == i else th_f(k, m, i, j)
def lci(l: Nat, m: Nat, i: Nat, p: Nat) -> Real:
    return cpad(m, i, p) if i < dno(m) else dcb2(l, m, i, p)
def lcs_f(l: Nat, m: Nat, i: Nat, p: Nat) -> Real:
    return sum((lci(l, m, i, r1)) * (pgs(l, 0, m, p, r1)) for r1 in range(dnp(l, m)))
def y6o(i0: Nat, i1: Nat, i2: Nat) -> Nat: ...
def y6k(i0: Nat) -> Nat: ...
def lcs_g(w_: Nat, l: Nat, m: Nat, i: Nat) -> Real:
    return lcs_f(l, m, i, w_ - y6o(l, m, i) // 65536) if w_ - y6o(l, m, i) // 65536 < y6o(l, m, i) % 65536 else 0
@table(259368)
def lcs_t(w_: Nat) -> Real:
    c_ = y6k(w_ // 8)
    return lcs_g(w_, c_ // 1 % 4, c_ // 4 % 32, c_ // 128 % 256)
def lcs(l: Nat, m: Nat, i: Nat, p: Nat) -> Real:
    o_ = y6o(l, m, i)
    w_ = o_ // 65536 + p
    c_ = y6k(w_ // 8)
    return lcs_t(w_) if p < o_ % 65536 and c_ // 1 % 4 == l and c_ // 4 % 32 == m and c_ // 128 % 256 == i else lcs_f(l, m, i, p)
def lcg_f(l: Nat, m: Nat, i: Nat, j: Nat) -> Real:
    return sum((lci(l, m, i, r1)) * (lcs(l, m, j, r1)) for r1 in range(dnp(l, m)))
def y7o(i0: Nat, i1: Nat, i2: Nat) -> Nat: ...
def y7k(i0: Nat) -> Nat: ...
def lcg_g(w_: Nat, l: Nat, m: Nat, i: Nat) -> Real:
    return lcg_f(l, m, i, w_ - y7o(l, m, i) // 65536) if w_ - y7o(l, m, i) // 65536 < y7o(l, m, i) % 65536 else 0
@table(135336)
def lcg_t(w_: Nat) -> Real:
    c_ = y7k(w_ // 8)
    return lcg_g(w_, c_ // 1 % 4, c_ // 4 % 32, c_ // 128 % 256)
def lcg(l: Nat, m: Nat, i: Nat, j: Nat) -> Real:
    o_ = y7o(l, m, i)
    w_ = o_ // 65536 + j
    c_ = y7k(w_ // 8)
    return lcg_t(w_) if j < o_ % 65536 and c_ // 1 % 4 == l and c_ // 4 % 32 == m and c_ // 128 % 256 == i else lcg_f(l, m, i, j)
def ln2(l: Nat, m: Nat) -> Nat:
    return 0 if l == 0 else dnp(l, m)
@table(4, 20, 214, 2, 214)
def gsb(l: Nat, m: Nat, i: Nat, h: Nat, j: Nat) -> Real:
    return 0 if ln2(l,m) <= i or i < j else (sum(lcg(l, m, i, p) * gsb(l, m, j, 1, p) for p in range(j + 1)) if j < i else 0) if h == 0 else ((1 if j == i else 0) - sum(gsb(l, m, i, 0, p) * gsb(l, m, p, 1, j) for p in range(i))) / sqrt(lcg(l, m, i, i) - sum(gsb(l, m, i, 0, p) ** 2 for p in range(i)))
assert all(0 < lcg(l, m, i, i) - sum(gsb(l, m, i, 0, p) ** 2 for p in range(i)) for l in range(4) for m in range(20) for i in range(ln2(l,m)))
def lc_f(l: Nat, m: Nat, i: Nat, p: Nat) -> Real:
    return sum((gsb(l, m, i, 1, r1)) * (lci(l, m, r1, p)) for r1 in range(dnp(l, m)))
def lc_g(w_: Nat, l: Nat, m: Nat, i: Nat) -> Real:
    return lc_f(l, m, i, w_ - y6o(l, m, i) // 65536) if w_ - y6o(l, m, i) // 65536 < y6o(l, m, i) % 65536 else 0
@table(259368)
def lc_t(w_: Nat) -> Real:
    c_ = y6k(w_ // 8)
    return lc_g(w_, c_ // 1 % 4, c_ // 4 % 32, c_ // 128 % 256)
def lc(l: Nat, m: Nat, i: Nat, p: Nat) -> Real:
    o_ = y6o(l, m, i)
    w_ = o_ // 65536 + p
    c_ = y6k(w_ // 8)
    return lc_t(w_) if p < o_ % 65536 and c_ // 1 % 4 == l and c_ // 4 % 32 == m and c_ // 128 % 256 == i else lc_f(l, m, i, p)
def lch_f(l: Nat, t: Nat, m: Nat, i: Nat, p: Nat) -> Real:
    return sum((lc(l, m, i, r1)) * (pgs(l, t, m, p, r1)) for r1 in range(dnp(l, m)))
def y8o(i0: Nat, i1: Nat, i2: Nat, i3: Nat) -> Nat: ...
def y8k(i0: Nat) -> Nat: ...
def lch_g(w_: Nat, l: Nat, t: Nat, m: Nat, i: Nat) -> Real:
    return lch_f(l, t, m, i, w_ - y8o(l, t, m, i) // 65536) if w_ - y8o(l, t, m, i) // 65536 < y8o(l, t, m, i) % 65536 else 0
@table(3112416)
def lch_t(w_: Nat) -> Real:
    c_ = y8k(w_ // 8)
    return lch_g(w_, c_ // 1 % 4, c_ // 4 % 16, c_ // 64 % 32, c_ // 2048 % 256)
def lch(l: Nat, t: Nat, m: Nat, i: Nat, p: Nat) -> Real:
    o_ = y8o(l, t, m, i)
    w_ = o_ // 65536 + p
    c_ = y8k(w_ // 8)
    return lch_t(w_) if p < o_ % 65536 and c_ // 1 % 4 == l and c_ // 4 % 16 == t and c_ // 64 % 32 == m and c_ // 2048 % 256 == i else lch_f(l, t, m, i, p)
def lgt_f(l: Nat, t: Nat, m: Nat, i: Nat, j: Nat) -> Real:
    return sum((lc(l, m, j, r1)) * (lch(l, t, m, i, r1)) for r1 in range(dnp(l, m)))
def y9o(i0: Nat, i1: Nat, i2: Nat, i3: Nat) -> Nat: ...
def y9k(i0: Nat) -> Nat: ...
def lgt_g(w_: Nat, l: Nat, t: Nat, m: Nat, i: Nat) -> Real:
    return lgt_f(l, t, m, i, w_ - y9o(l, t, m, i) // 65536) if w_ - y9o(l, t, m, i) // 65536 < y9o(l, t, m, i) % 65536 else 0
@table(1624032)
def lgt_t(w_: Nat) -> Real:
    c_ = y9k(w_ // 8)
    return lgt_g(w_, c_ // 1 % 4, c_ // 4 % 16, c_ // 64 % 32, c_ // 2048 % 256)
def lgt(l: Nat, t: Nat, m: Nat, i: Nat, j: Nat) -> Real:
    o_ = y9o(l, t, m, i)
    w_ = o_ // 65536 + j
    c_ = y9k(w_ // 8)
    return lgt_t(w_) if j < o_ % 65536 and c_ // 1 % 4 == l and c_ // 4 % 16 == t and c_ // 64 % 32 == m and c_ // 2048 % 256 == i else lgt_f(l, t, m, i, j)
def lg_f(l: Nat, t: Nat, m: Nat, i: Nat, j: Nat) -> Real:
    return lgt(l, t, m, i, j) if j <= i else lgt(l, t, m, j, i)
def lg_g(w_: Nat, l: Nat, t: Nat, m: Nat, i: Nat) -> Real:
    return lg_f(l, t, m, i, w_ - y8o(l, t, m, i) // 65536) if w_ - y8o(l, t, m, i) // 65536 < y8o(l, t, m, i) % 65536 else 0
@table(3112416)
def lg_t(w_: Nat) -> Real:
    c_ = y8k(w_ // 8)
    return lg_g(w_, c_ // 1 % 4, c_ // 4 % 16, c_ // 64 % 32, c_ // 2048 % 256)
def lg(l: Nat, t: Nat, m: Nat, i: Nat, j: Nat) -> Real:
    o_ = y8o(l, t, m, i)
    w_ = o_ // 65536 + j
    c_ = y8k(w_ // 8)
    return lg_t(w_) if j < o_ % 65536 and c_ // 1 % 4 == l and c_ // 4 % 16 == t and c_ // 64 % 32 == m and c_ // 2048 % 256 == i else lg_f(l, t, m, i, j)
def lvv_f(l: Nat, m: Nat, i: Nat, j: Nat) -> Real:
    return sum(zs(A) * lg(l, 3 + A, m, i, j) for A in range(5))
def lvv_g(w_: Nat, l: Nat, m: Nat, i: Nat) -> Real:
    return lvv_f(l, m, i, w_ - y6o(l, m, i) // 65536) if w_ - y6o(l, m, i) // 65536 < y6o(l, m, i) % 65536 else 0
@table(259368)
def lvv_t(w_: Nat) -> Real:
    c_ = y6k(w_ // 8)
    return lvv_g(w_, c_ // 1 % 4, c_ // 4 % 32, c_ // 128 % 256)
def lvv(l: Nat, m: Nat, i: Nat, j: Nat) -> Real:
    o_ = y6o(l, m, i)
    w_ = o_ // 65536 + j
    c_ = y6k(w_ // 8)
    return lvv_t(w_) if j < o_ % 65536 and c_ // 1 % 4 == l and c_ // 4 % 32 == m and c_ // 128 % 256 == i else lvv_f(l, m, i, j)
def lvr_f(l: Nat, A: Nat, m: Nat, i: Nat, j: Nat) -> Real:
    return sum((lg(l, 3 + A, m, i, r1)) * (lg(l, 8 + A, m, j, r1)) for r1 in range(dnp(l, m)))
def y10o(i0: Nat, i1: Nat, i2: Nat, i3: Nat) -> Nat: ...
def y10k(i0: Nat) -> Nat: ...
def lvr_g(w_: Nat, l: Nat, A: Nat, m: Nat, i: Nat) -> Real:
    return lvr_f(l, A, m, i, w_ - y10o(l, A, m, i) // 65536) if w_ - y10o(l, A, m, i) // 65536 < y10o(l, A, m, i) % 65536 else 0
@table(1296840)
def lvr_t(w_: Nat) -> Real:
    c_ = y10k(w_ // 8)
    return lvr_g(w_, c_ // 1 % 4, c_ // 4 % 8, c_ // 32 % 32, c_ // 1024 % 256)
def lvr(l: Nat, A: Nat, m: Nat, i: Nat, j: Nat) -> Real:
    o_ = y10o(l, A, m, i)
    w_ = o_ // 65536 + j
    c_ = y10k(w_ // 8)
    return lvr_t(w_) if j < o_ % 65536 and c_ // 1 % 4 == l and c_ // 4 % 8 == A and c_ // 32 % 32 == m and c_ // 1024 % 256 == i else lvr_f(l, A, m, i, j)
def lgv_f(l: Nat, m: Nat, i: Nat, j: Nat) -> Real:
    return sum(zs(A) * (sum((lg(l, 3 + A, m, i, r1)) * (lvr(l, A, m, j, r1)) for r1 in range(dnp(l, m))) - lg(l, 3 + A, m, i, j)) for A in range(5))
def lgv_g(w_: Nat, l: Nat, m: Nat, i: Nat) -> Real:
    return lgv_f(l, m, i, w_ - y6o(l, m, i) // 65536) if w_ - y6o(l, m, i) // 65536 < y6o(l, m, i) % 65536 else 0
@table(259368)
def lgv_t(w_: Nat) -> Real:
    c_ = y6k(w_ // 8)
    return lgv_g(w_, c_ // 1 % 4, c_ // 4 % 32, c_ // 128 % 256)
def lgv(l: Nat, m: Nat, i: Nat, j: Nat) -> Real:
    o_ = y6o(l, m, i)
    w_ = o_ // 65536 + j
    c_ = y6k(w_ // 8)
    return lgv_t(w_) if j < o_ % 65536 and c_ // 1 % 4 == l and c_ // 4 % 32 == m and c_ // 128 % 256 == i else lgv_f(l, m, i, j)
def lxp_f(l: Nat, t: Nat, m: Nat, p: Nat, q: Nat) -> Real:
    return pg(l, 4, 0, m, p, q) if t == 0 else sum(zs(A) * pg(l, 4, 3 + A, m, p, q) for A in range(5))
def y11o(i0: Nat, i1: Nat, i2: Nat, i3: Nat) -> Nat: ...
def y11k(i0: Nat) -> Nat: ...
def lxp_g(w_: Nat, l: Nat, t: Nat, m: Nat, p: Nat) -> Real:
    return lxp_f(l, t, m, p, w_ - y11o(l, t, m, p) // 65536) if w_ - y11o(l, t, m, p) // 65536 < y11o(l, t, m, p) % 65536 else 0
@table(1033520)
def lxp_t(w_: Nat) -> Real:
    c_ = y11k(w_ // 8)
    return lxp_g(w_, c_ // 1 % 4, c_ // 4 % 2, c_ // 8 % 32, c_ // 256 % 256)
def lxp(l: Nat, t: Nat, m: Nat, p: Nat, q: Nat) -> Real:
    o_ = y11o(l, t, m, p)
    w_ = o_ // 65536 + q
    c_ = y11k(w_ // 8)
    return lxp_t(w_) if q < o_ % 65536 and c_ // 1 % 4 == l and c_ // 4 % 2 == t and c_ // 8 % 32 == m and c_ // 256 % 256 == p else lxp_f(l, t, m, p, q)
def lxh_f(l: Nat, t: Nat, m: Nat, i: Nat, p: Nat) -> Real:
    return sum((dcx(5, m, i, r1)) * (lxp(l, t, m, p, r1)) for r1 in range(dnp(4, m)))
def y12o(i0: Nat, i1: Nat, i2: Nat, i3: Nat) -> Nat: ...
def y12k(i0: Nat) -> Nat: ...
def lxh_g(w_: Nat, l: Nat, t: Nat, m: Nat, i: Nat) -> Real:
    return lxh_f(l, t, m, i, w_ - y12o(l, t, m, i) // 65536) if w_ - y12o(l, t, m, i) // 65536 < y12o(l, t, m, i) % 65536 else 0
@table(62336)
def lxh_t(w_: Nat) -> Real:
    c_ = y12k(w_ // 8)
    return lxh_g(w_, c_ // 1 % 4, c_ // 4 % 2, c_ // 8 % 32, c_ // 256 % 64)
def lxh(l: Nat, t: Nat, m: Nat, i: Nat, p: Nat) -> Real:
    o_ = y12o(l, t, m, i)
    w_ = o_ // 65536 + p
    c_ = y12k(w_ // 8)
    return lxh_t(w_) if p < o_ % 65536 and c_ // 1 % 4 == l and c_ // 4 % 2 == t and c_ // 8 % 32 == m and c_ // 256 % 64 == i else lxh_f(l, t, m, i, p)
def lxg_f(l: Nat, t: Nat, m: Nat, i: Nat, j: Nat) -> Real:
    return sum((lc(l, m, j, r1)) * (lxh(l, t, m, i, r1)) for r1 in range(dnp(l, m)))
def lxg_g(w_: Nat, l: Nat, t: Nat, m: Nat, i: Nat) -> Real:
    return lxg_f(l, t, m, i, w_ - y12o(l, t, m, i) // 65536) if w_ - y12o(l, t, m, i) // 65536 < y12o(l, t, m, i) % 65536 else 0
@table(62336)
def lxg_t(w_: Nat) -> Real:
    c_ = y12k(w_ // 8)
    return lxg_g(w_, c_ // 1 % 4, c_ // 4 % 2, c_ // 8 % 32, c_ // 256 % 64)
def lxg(l: Nat, t: Nat, m: Nat, i: Nat, j: Nat) -> Real:
    o_ = y12o(l, t, m, i)
    w_ = o_ // 65536 + j
    c_ = y12k(w_ // 8)
    return lxg_t(w_) if j < o_ % 65536 and c_ // 1 % 4 == l and c_ // 4 % 2 == t and c_ // 8 % 32 == m and c_ // 256 % 64 == i else lxg_f(l, t, m, i, j)
def lyp_f(l: Nat, m: Nat, p: Nat, q: Nat) -> Real:
    return pg(5, l, 1 if l == 4 else 0, m, q, p)
def y13o(i0: Nat, i1: Nat, i2: Nat) -> Nat: ...
def y13k(i0: Nat) -> Nat: ...
def lyp_g(w_: Nat, l: Nat, m: Nat, p: Nat) -> Real:
    return lyp_f(l, m, p, w_ - y13o(l, m, p) // 65536) if w_ - y13o(l, m, p) // 65536 < y13o(l, m, p) % 65536 else 0
@table(135248)
def lyp_t(w_: Nat) -> Real:
    c_ = y13k(w_ // 8)
    return lyp_g(w_, c_ // 1 % 8, c_ // 8 % 32, c_ // 256 % 1024)
def lyp(l: Nat, m: Nat, p: Nat, q: Nat) -> Real:
    o_ = y13o(l, m, p)
    w_ = o_ // 65536 + q
    c_ = y13k(w_ // 8)
    return lyp_t(w_) if q < o_ % 65536 and c_ // 1 % 8 == l and c_ // 8 % 32 == m and c_ // 256 % 1024 == p else lyp_f(l, m, p, q)
def lyh_f(l: Nat, m: Nat, i: Nat, p: Nat) -> Real:
    return sum((dyy(m, i, r1)) * (lyp(l, m, p, r1)) for r1 in range(dnp(5, m)))
def y14o(i0: Nat, i1: Nat, i2: Nat) -> Nat: ...
def y14k(i0: Nat) -> Nat: ...
def lyh_g(w_: Nat, l: Nat, m: Nat, i: Nat) -> Real:
    return lyh_f(l, m, i, w_ - y14o(l, m, i) // 65536) if w_ - y14o(l, m, i) // 65536 < y14o(l, m, i) % 65536 else 0
@table(60984)
def lyh_t(w_: Nat) -> Real:
    c_ = y14k(w_ // 8)
    return lyh_g(w_, c_ // 1 % 8, c_ // 8 % 32, c_ // 256 % 64)
def lyh(l: Nat, m: Nat, i: Nat, p: Nat) -> Real:
    o_ = y14o(l, m, i)
    w_ = o_ // 65536 + p
    c_ = y14k(w_ // 8)
    return lyh_t(w_) if p < o_ % 65536 and c_ // 1 % 8 == l and c_ // 8 % 32 == m and c_ // 256 % 64 == i else lyh_f(l, m, i, p)
def lys_f(l: Nat, m: Nat, i: Nat, j: Nat) -> Real:
    return sum((lc(l, m, j, r1)) * (lyh(l, m, i, r1)) for r1 in range(dnp(l, m)))
def y15o(i0: Nat, i1: Nat, i2: Nat) -> Nat: ...
def y15k(i0: Nat) -> Nat: ...
def lys_g(w_: Nat, l: Nat, m: Nat, i: Nat) -> Real:
    return lys_f(l, m, i, w_ - y15o(l, m, i) // 65536) if w_ - y15o(l, m, i) // 65536 < y15o(l, m, i) % 65536 else 0
@table(31168)
def lys_t(w_: Nat) -> Real:
    c_ = y15k(w_ // 8)
    return lys_g(w_, c_ // 1 % 4, c_ // 4 % 32, c_ // 128 % 64)
def lys(l: Nat, m: Nat, i: Nat, j: Nat) -> Real:
    o_ = y15o(l, m, i)
    w_ = o_ // 65536 + j
    c_ = y15k(w_ // 8)
    return lys_t(w_) if j < o_ % 65536 and c_ // 1 % 4 == l and c_ // 4 % 32 == m and c_ // 128 % 64 == i else lys_f(l, m, i, j)
def llv_f(l: Nat, m: Nat, i: Nat, j: Nat) -> Real:
    return lxg(l, 1, m, i, j) - sum((lxg(l, 0, m, i, r1)) * (lvv(l, m, r1, j)) for r1 in range(dnp(l, m)))
def llv_g(w_: Nat, l: Nat, m: Nat, i: Nat) -> Real:
    return llv_f(l, m, i, w_ - y15o(l, m, i) // 65536) if w_ - y15o(l, m, i) // 65536 < y15o(l, m, i) % 65536 else 0
@table(31168)
def llv_t(w_: Nat) -> Real:
    c_ = y15k(w_ // 8)
    return llv_g(w_, c_ // 1 % 4, c_ // 4 % 32, c_ // 128 % 64)
def llv(l: Nat, m: Nat, i: Nat, j: Nat) -> Real:
    o_ = y15o(l, m, i)
    w_ = o_ // 65536 + j
    c_ = y15k(w_ // 8)
    return llv_t(w_) if j < o_ % 65536 and c_ // 1 % 4 == l and c_ // 4 % 32 == m and c_ // 128 % 64 == i else llv_f(l, m, i, j)
def yxt_f(m: Nat, i: Nat, p: Nat) -> Real:
    return sum((dcx(5, m, i, r1)) * (pgs(4, 2, m, p, r1)) for r1 in range(dnp(4, m)))
def y16o(i0: Nat, i1: Nat) -> Nat: ...
def y16k(i0: Nat) -> Nat: ...
def yxt_g(w_: Nat, m: Nat, i: Nat) -> Real:
    return yxt_f(m, i, w_ - y16o(m, i) // 65536) if w_ - y16o(m, i) // 65536 < y16o(m, i) % 65536 else 0
@table(29816)
def yxt_t(w_: Nat) -> Real:
    c_ = y16k(w_ // 8)
    return yxt_g(w_, c_ // 1 % 32, c_ // 32 % 64)
def yxt(m: Nat, i: Nat, p: Nat) -> Real:
    o_ = y16o(m, i)
    w_ = o_ // 65536 + p
    c_ = y16k(w_ // 8)
    return yxt_t(w_) if p < o_ % 65536 and c_ // 1 % 32 == m and c_ // 32 % 64 == i else yxt_f(m, i, p)
def yys_f(m: Nat, i: Nat, p: Nat) -> Real:
    return sum((dyy(m, i, r1)) * (pgs(5, 0, m, p, r1)) for r1 in range(dnp(5, m)))
def y17o(i0: Nat, i1: Nat) -> Nat: ...
def y17k(i0: Nat) -> Nat: ...
def yys_g(w_: Nat, m: Nat, i: Nat) -> Real:
    return yys_f(m, i, w_ - y17o(m, i) // 65536) if w_ - y17o(m, i) // 65536 < y17o(m, i) % 65536 else 0
@table(4376)
def yys_t(w_: Nat) -> Real:
    c_ = y17k(w_ // 8)
    return yys_g(w_, c_ // 1 % 32, c_ // 32 % 64)
def yys(m: Nat, i: Nat, p: Nat) -> Real:
    o_ = y17o(m, i)
    w_ = o_ // 65536 + p
    c_ = y17k(w_ // 8)
    return yys_t(w_) if p < o_ % 65536 and c_ // 1 % 32 == m and c_ // 32 % 64 == i else yys_f(m, i, p)
def yer(m: Nat, i: Nat, j: Nat) -> Real:
    return sum((dcx(5, m, i, r1)) * (yxt(m, j, r1)) for r1 in range(dnp(4, m))) - sum((dcx(5, m, i, r2)) * (lyh(4, m, j, r2)) for r2 in range(dnp(4, m))) - (sum((dcx(5, m, j, r3)) * (lyh(4, m, i, r3)) for r3 in range(dnp(4, m))) - sum((dyy(m, i, r4)) * (yys(m, j, r4)) for r4 in range(dnp(5, m))))
assert all(psd(dns(m), lambda i, j: cOP ** 2 * nid(i, j) - dwq(m, i) * dwq(m, j) * yer(m, i, j)) for m in range(20))
assert all(cDW <= dwq(m, i) ** 2 * ddd(m, i) and (dn0(m) <= i or dwq(m, i) == 1) for m in range(20) for i in range(dns(m)))
def yga_f(m: Nat, p: Nat, q: Nat) -> Real:
    return sum(dwq(m, i) ** 2 * dyy(m, i, p) * dyy(m, i, q) for i in range(dns(m)))
def y18o(i0: Nat, i1: Nat) -> Nat: ...
def y18k(i0: Nat) -> Nat: ...
def yga_g(w_: Nat, m: Nat, p: Nat) -> Real:
    return yga_f(m, p, w_ - y18o(m, p) // 65536) if w_ - y18o(m, p) // 65536 < y18o(m, p) % 65536 else 0
@table(9264)
def yga_t(w_: Nat) -> Real:
    c_ = y18k(w_ // 8)
    return yga_g(w_, c_ // 1 % 32, c_ // 32 % 128)
def yga(m: Nat, p: Nat, q: Nat) -> Real:
    o_ = y18o(m, p)
    w_ = o_ // 65536 + q
    c_ = y18k(w_ // 8)
    return yga_t(w_) if q < o_ % 65536 and c_ // 1 % 32 == m and c_ // 32 % 128 == p else yga_f(m, p, q)
def gqq(k: Nat, j: Nat, t: Nat) -> Real:
    return 2 * dgp(k, j, 0) ** 2 if t == 0 else 2 * dgp(k, j, 2) ** 2 if t == 1 else 2 * dgp(k, j, 0) * dgp(k, j, 2) if t == 2 else 2 * dgp(k, j, 0) * dgp(k, j, 3) if t == 3 else 2 * dgp(k, j, 2) * dgp(k, j, 3) if t == 4 else 3 * dgp(k, j, 0) - 2 * dgp(k, j, 3) ** 2
def gp_f(k: Nat, j: Nat, t: Nat) -> Real:
    return dgp(k, j, t) if j < dgn(k) else dgp(k, j - dgn(k), t) + dge(k, j - dgn(k)) * gqq(k, j - dgn(k), t) if j < dgn(k) + dgn(k) else dgp(k, j - (dgn(k) + dgn(k)), t) - dge(k, j - (dgn(k) + dgn(k))) * gqq(k, j - (dgn(k) + dgn(k)), t)
def y19o(i0: Nat, i1: Nat) -> Nat: ...
def y19k(i0: Nat) -> Nat: ...
def gp_g(w_: Nat, k: Nat, j: Nat) -> Real:
    return gp_f(k, j, w_ - y19o(k, j) // 65536) if w_ - y19o(k, j) // 65536 < y19o(k, j) % 65536 else 0
@table(6552)
def gp_t(w_: Nat) -> Real:
    c_ = y19k(w_ // 1)
    return gp_g(w_, c_ // 1 % 4, c_ // 4 % 512)
def gp(k: Nat, j: Nat, t: Nat) -> Real:
    o_ = y19o(k, j)
    w_ = o_ // 65536 + t
    c_ = y19k(w_ // 1)
    return gp_t(w_) if t < o_ % 65536 and c_ // 1 % 4 == k and c_ // 4 % 512 == j else gp_f(k, j, t)
assert all(0 < dkl(k) and dkl(k) < 4 and 0 < dkk(k) and all(0 < gp(k, j, 0) and gp(k, j, 2) ** 2 < gp(k, j, 0) * gp(k, j, 1) for j in range(3 * dgn(k))) and all(0 < dge(k, j) for j in range(dgn(k))) for k in range(4))
def gc0(f: Nat, k: Nat, v: Nat, j: Nat) -> Real:
    return sel(f, dgc(0, k, v, j), dgc(1, k, v, j))
def gnn(k: Nat, t: Nat) -> Nat:
    return dgn(k) if t == 0 else dgn(k) + dgn(k)
def gc_f(f: Nat, k: Nat, v: Nat, t: Nat, j: Nat) -> Real:
    return gc0(f, k, v, j) if t == 0 else -(gc0(f, k, v, j) / dge(k, j)) if j < dgn(k) else gc0(f, k, v, j - dgn(k)) / dge(k, j - dgn(k))
def y20o(i0: Nat, i1: Nat, i2: Nat, i3: Nat) -> Nat: ...
def y20k(i0: Nat) -> Nat: ...
def gc_g(w_: Nat, f: Nat, k: Nat, v: Nat, t: Nat) -> Real:
    return gc_f(f, k, v, t, w_ - y20o(f, k, v, t) // 65536) if w_ - y20o(f, k, v, t) // 65536 < y20o(f, k, v, t) % 65536 else 0
@table(8768)
def gc_t(w_: Nat) -> Real:
    c_ = y20k(w_ // 8)
    return gc_g(w_, c_ // 1 % 4, c_ // 4 % 4, c_ // 16 % 2, c_ // 32 % 2)
def gc(f: Nat, k: Nat, v: Nat, t: Nat, j: Nat) -> Real:
    o_ = y20o(f, k, v, t)
    w_ = o_ // 65536 + j
    c_ = y20k(w_ // 8)
    return gc_t(w_) if j < o_ % 65536 and c_ // 1 % 4 == f and c_ // 4 % 4 == k and c_ // 16 % 2 == v and c_ // 32 % 2 == t else gc_f(f, k, v, t, j)
def gex(A: Real, B: Real, C: Real, u: Real, v: Real, k: Real) -> Real:
    return exp(k + (B * u ** 2 + A * v ** 2 - 2 * C * u * v) / (A * B - C ** 2))
def ges(A: Real, B: Real, C: Real, u: Real, v: Real, k: Real) -> Real:
    return PI ** 3 / ((A * B - C ** 2) * sqrt(A * B - C ** 2)) * gex(A, B, C, u, v, k)
def ge3(j: Nat, m: Nat, u: Real, r: Real, x: Real, s: Real) -> Real:
    return ee2(j, m, m, 0, 0, m, u, r, x, s, g00(x))
def gek(j: Nat, m: Nat, A: Real, B: Real, C: Real, u: Real, v: Real, k: Real) -> Real:
    return gex(A, B, C, u, v, k) * ge3(j, m, (B + C) / (A + B + 2 * C), (A * B - C ** 2) / (A + B + 2 * C), (A * B - C ** 2) / (A + B + 2 * C) * (((B + C) * u - (A + C) * v) / (A * B - C ** 2)) ** 2, A + B + 2 * C)
def gss_f(k: Nat, i: Nat, j: Nat) -> Real:
    return ges(gp(k, i, 0) + gp(k, j, 0), gp(k, i, 1) + gp(k, j, 1), gp(k, i, 2) + gp(k, j, 2), gp(k, i, 3) + gp(k, j, 3), gp(k, i, 4) + gp(k, j, 4), gp(k, i, 5) + gp(k, j, 5))
def y21o(i0: Nat, i1: Nat) -> Nat: ...
def y21k(i0: Nat) -> Nat: ...
def gss_g(w_: Nat, k: Nat, i: Nat) -> Real:
    return gss_f(k, i, w_ - y21o(k, i) // 65536) if w_ - y21o(k, i) // 65536 < y21o(k, i) % 65536 else 0
@table(161600)
def gss_t(w_: Nat) -> Real:
    c_ = y21k(w_ // 8)
    return gss_g(w_, c_ // 1 % 4, c_ // 4 % 512)
def gss(k: Nat, i: Nat, j: Nat) -> Real:
    o_ = y21o(k, i)
    w_ = o_ // 65536 + j
    c_ = y21k(w_ // 8)
    return gss_t(w_) if j < o_ % 65536 and c_ // 1 % 4 == k and c_ // 4 % 512 == i else gss_f(k, i, j)
def gsk_f(t: Nat, k: Nat, i: Nat, j: Nat) -> Real:
    return gek(t, 0, gp(k, i, 0) + gp(k, j, 0), gp(k, i, 1) + gp(k, j, 1), gp(k, i, 2) + gp(k, j, 2), gp(k, i, 3) + gp(k, j, 3), gp(k, i, 4) + gp(k, j, 4), gp(k, i, 5) + gp(k, j, 5))
def y22o(i0: Nat, i1: Nat, i2: Nat) -> Nat: ...
def y22k(i0: Nat) -> Nat: ...
def gsk_g(w_: Nat, t: Nat, k: Nat, i: Nat) -> Real:
    return gsk_f(t, k, i, w_ - y22o(t, k, i) // 65536) if w_ - y22o(t, k, i) // 65536 < y22o(t, k, i) % 65536 else 0
@table(202144)
def gsk_t(w_: Nat) -> Real:
    c_ = y22k(w_ // 8)
    return gsk_g(w_, c_ // 1 % 2, c_ // 2 % 4, c_ // 8 % 512)
def gsk(t: Nat, k: Nat, i: Nat, j: Nat) -> Real:
    o_ = y22o(t, k, i)
    w_ = o_ // 65536 + j
    c_ = y22k(w_ // 8)
    return gsk_t(w_) if j < o_ % 65536 and c_ // 1 % 2 == t and c_ // 2 % 4 == k and c_ // 8 % 512 == i else gsk_f(t, k, i, j)
def gw3(a: Nat) -> Real:
    return -2 if a == 0 else 1
def gfd_f(k: Nat, j: Nat) -> Real:
    return sqrt(sum(gw3(a) * gw3(b) * gss(k, a * dgn(k) + j, b * dgn(k) + j) for a in range(3) for b in range(3))) / dge(k, j)
def y23o(i0: Nat) -> Nat: ...
def y23k(i0: Nat) -> Nat: ...
def gfd_g(w_: Nat, k: Nat) -> Real:
    return gfd_f(k, w_ - y23o(k) // 65536) if w_ - y23o(k) // 65536 < y23o(k) % 65536 else 0
@table(368)
def gfd_t(w_: Nat) -> Real:
    c_ = y23k(w_ // 8)
    return gfd_g(w_, c_ // 1 % 4)
def gfd(k: Nat, j: Nat) -> Real:
    o_ = y23o(k)
    w_ = o_ // 65536 + j
    c_ = y23k(w_ // 8)
    return gfd_t(w_) if j < o_ % 65536 and c_ // 1 % 4 == k else gfd_f(k, j)
@table(4, 4, 2)
def fde(f: Nat, k: Nat, v: Nat) -> Real:
    return sum((abs(gc0(f, k, v, r1))) * (gfd(k, r1)) for r1 in range(dgn(k)))
def lls(k: Nat, f: Nat, v: Nat, t: Nat, g: Nat, w: Nat, s: Nat) -> Real:
    return sum(gc(f, k, v, t, i) * sum((gc(g, k, w, s, r1)) * (gss(k, i, r1)) for r1 in range(gnn(k, s))) for i in range(gnn(k, t)))
def llk(k: Nat, t: Nat, f: Nat, g: Nat) -> Real:
    return sum(gc(f, k, t, t, i) * sum((gc(g, k, t, t, r1)) * (gsk(t, k, i, r1)) for r1 in range(gnn(k, t))) for i in range(gnn(k, t)))
@table(4, 4)
def llx(k: Nat, f: Nat) -> Real:
    return sum(gc(f, k, 1, 1, i) * sum((gc(f, k, 1, 1, r1)) * (gek(1, 0, gp(k, i, 0) + gp(k, r1, 1), gp(k, i, 1) + gp(k, r1, 0), gp(k, i, 2) + gp(k, r1, 2), gp(k, i, 3) + gp(k, r1, 4), gp(k, i, 4) + gp(k, r1, 3), gp(k, i, 5) + gp(k, r1, 5))) for r1 in range(gnn(k, 1))) for i in range(gnn(k, 1)))
@table(4, 4, 4)
def lsx(k: Nat, g: Nat, f: Nat) -> Real:
    return sum(gc(g, k, 0, 0, i) * sum((gc(f, k, 1, 1, r1)) * (ges(gp(k, i, 0) + gp(k, r1, 1), gp(k, i, 1) + gp(k, r1, 0), gp(k, i, 2) + gp(k, r1, 2), gp(k, i, 3) + gp(k, r1, 4), gp(k, i, 4) + gp(k, r1, 3), gp(k, i, 5) + gp(k, r1, 5))) for r1 in range(gnn(k, 1))) for i in range(gnn(k, 0)))
def gcd(t: Nat, m: Nat, p: Real, z: Real, A: Real, B: Real, C: Real, u: Real, v: Real, k: Real) -> Real:
    return (-C / (A + p)) ** m * nm0(0, A + p) * exp(k - p * z ** 2 + (u + p * z) ** 2 / (A + p) + (v - C * (u + p * z) / (A + p)) ** 2 / (B - C ** 2 / (A + p))) if t == 0 else B - C ** 2 / (A + p) if t == 1 else (v - C * (u + p * z) / (A + p)) / (B - C ** 2 / (A + p))
def cnd_f(t: Nat, k: Nat, l: Nat, m: Nat, p: Nat, j: Nat) -> Real:
    return gcd(t, m, pex(l, m, p), pce(l, m, p), gp(k, j, 0), gp(k, j, 1), gp(k, j, 2), gp(k, j, 3), gp(k, j, 4), gp(k, j, 5))
def y24o(i0: Nat, i1: Nat, i2: Nat, i3: Nat, i4: Nat) -> Nat: ...
def y24k(i0: Nat) -> Nat: ...
def cnd_g(w_: Nat, t: Nat, k: Nat, l: Nat, m: Nat, p: Nat) -> Real:
    return cnd_f(t, k, l, m, p, w_ - y24o(t, k, l, m, p) // 65536) if w_ - y24o(t, k, l, m, p) // 65536 < y24o(t, k, l, m, p) % 65536 else 0
@table(2016168)
def cnd_t(w_: Nat) -> Real:
    c_ = y24k(w_ // 8)
    return cnd_g(w_, c_ // 1 % 4, c_ // 4 % 4, c_ // 16 % 8, c_ // 128 % 32, c_ // 4096 % 256)
def cnd(t: Nat, k: Nat, l: Nat, m: Nat, p: Nat, j: Nat) -> Real:
    o_ = y24o(t, k, l, m, p)
    w_ = o_ // 65536 + j
    c_ = y24k(w_ // 8)
    return cnd_t(w_) if j < o_ % 65536 and c_ // 1 % 4 == t and c_ // 4 % 4 == k and c_ // 16 % 8 == l and c_ // 128 % 32 == m and c_ // 4096 % 256 == p else cnd_f(t, k, l, m, p, j)
def gpa_f(k: Nat, l: Nat, m: Nat, p: Nat, z: Nat) -> Real:
    return cnd(0, k, l, m, p, z % (2 * dgn(k))) * nss(m, pex(dkl(k), m, z // (2 * dgn(k))), pce(dkl(k), m, z // (2 * dgn(k))), cnd(1, k, l, m, p, z % (2 * dgn(k))), cnd(2, k, l, m, p, z % (2 * dgn(k))))
def y25o(i0: Nat, i1: Nat, i2: Nat, i3: Nat) -> Nat: ...
def y25k(i0: Nat) -> Nat: ...
def gpa_g(w_: Nat, k: Nat, l: Nat, m: Nat, p: Nat) -> Real:
    return gpa_f(k, l, m, p, w_ - y25o(k, l, m, p) // 65536) if w_ - y25o(k, l, m, p) // 65536 < y25o(k, l, m, p) % 65536 else 0
@table(77544512)
def gpa_t(w_: Nat) -> Real:
    c_ = y25k(w_ // 64)
    return gpa_g(w_, c_ // 1 % 4, c_ // 4 % 8, c_ // 32 % 32, c_ // 1024 % 256)
def gpa(k: Nat, l: Nat, m: Nat, p: Nat, z: Nat) -> Real:
    o_ = y25o(k, l, m, p)
    w_ = o_ // 65536 + z
    c_ = y25k(w_ // 64)
    return gpa_t(w_) if z < o_ % 65536 and c_ // 1 % 4 == k and c_ // 4 % 8 == l and c_ // 32 % 32 == m and c_ // 1024 % 256 == p else gpa_f(k, l, m, p, z)
def gpb_f(f: Nat, k: Nat, v: Nat, t: Nat, l: Nat, m: Nat, p: Nat, q: Nat) -> Real:
    return sum((gc(f, k, v, t, r1)) * (gpa(k, l, m, p, 2 * dgn(k) * q + r1)) for r1 in range(gnn(k, t)))
def y26o(i0: Nat, i1: Nat, i2: Nat, i3: Nat, i4: Nat, i5: Nat, i6: Nat) -> Nat: ...
def y26k(i0: Nat) -> Nat: ...
def gpb_g(w_: Nat, f: Nat, k: Nat, v: Nat, t: Nat, l: Nat, m: Nat, p: Nat) -> Real:
    return gpb_f(f, k, v, t, l, m, p, w_ - y26o(f, k, v, t, l, m, p) // 65536) if w_ - y26o(f, k, v, t, l, m, p) // 65536 < y26o(f, k, v, t, l, m, p) % 65536 else 0
@table(2335552)
def gpb_t(w_: Nat) -> Real:
    c_ = y26k(w_ // 8)
    return gpb_g(w_, c_ // 1 % 2, c_ // 2 % 4, c_ // 8 % 2, c_ // 16 % 2, c_ // 32 % 8, c_ // 256 % 32, c_ // 8192 % 256)
def gpb(f: Nat, k: Nat, v: Nat, t: Nat, l: Nat, m: Nat, p: Nat, q: Nat) -> Real:
    o_ = y26o(f, k, v, t, l, m, p)
    w_ = o_ // 65536 + q
    c_ = y26k(w_ // 8)
    return gpb_t(w_) if q < o_ % 65536 and c_ // 1 % 2 == f and c_ // 2 % 4 == k and c_ // 8 % 2 == v and c_ // 16 % 2 == t and c_ // 32 % 8 == l and c_ // 256 % 32 == m and c_ // 8192 % 256 == p else gpb_f(f, k, v, t, l, m, p, q)
def gpc_f(f: Nat, k: Nat, v: Nat, t: Nat, l: Nat, m: Nat, j: Nat, p: Nat) -> Real:
    return sum((lc(dkl(k), m, j, r1)) * (gpb(f, k, v, t, l, m, p, r1)) for r1 in range(dnp(dkl(k), m)))
def y27o(i0: Nat, i1: Nat, i2: Nat, i3: Nat, i4: Nat, i5: Nat, i6: Nat) -> Nat: ...
def y27k(i0: Nat) -> Nat: ...
def gpc_g(w_: Nat, f: Nat, k: Nat, v: Nat, t: Nat, l: Nat, m: Nat, j: Nat) -> Real:
    return gpc_f(f, k, v, t, l, m, j, w_ - y27o(f, k, v, t, l, m, j) // 65536) if w_ - y27o(f, k, v, t, l, m, j) // 65536 < y27o(f, k, v, t, l, m, j) % 65536 else 0
@table(2347840)
def gpc_t(w_: Nat) -> Real:
    c_ = y27k(w_ // 8)
    return gpc_g(w_, c_ // 1 % 2, c_ // 2 % 4, c_ // 8 % 2, c_ // 16 % 2, c_ // 32 % 8, c_ // 256 % 32, c_ // 8192 % 256)
def gpc(f: Nat, k: Nat, v: Nat, t: Nat, l: Nat, m: Nat, j: Nat, p: Nat) -> Real:
    o_ = y27o(f, k, v, t, l, m, j)
    w_ = o_ // 65536 + p
    c_ = y27k(w_ // 8)
    return gpc_t(w_) if p < o_ % 65536 and c_ // 1 % 2 == f and c_ // 2 % 4 == k and c_ // 8 % 2 == v and c_ // 16 % 2 == t and c_ // 32 % 8 == l and c_ // 256 % 32 == m and c_ // 8192 % 256 == j else gpc_f(f, k, v, t, l, m, j, p)
def gpd_f(f: Nat, k: Nat, v: Nat, t: Nat, m: Nat, i: Nat, j: Nat) -> Real:
    return sum((lc(dkl(k), m, i, r1)) * (gpc(f, k, v, t, dkl(k), m, j, r1)) for r1 in range(dnp(dkl(k), m)))
def y28o(i0: Nat, i1: Nat, i2: Nat, i3: Nat, i4: Nat, i5: Nat) -> Nat: ...
def y28k(i0: Nat) -> Nat: ...
def gpd_g(w_: Nat, f: Nat, k: Nat, v: Nat, t: Nat, m: Nat, i: Nat) -> Real:
    return gpd_f(f, k, v, t, m, i, w_ - y28o(f, k, v, t, m, i) // 65536) if w_ - y28o(f, k, v, t, m, i) // 65536 < y28o(f, k, v, t, m, i) % 65536 else 0
@table(2187840)
def gpd_t(w_: Nat) -> Real:
    c_ = y28k(w_ // 8)
    return gpd_g(w_, c_ // 1 % 2, c_ // 2 % 4, c_ // 8 % 2, c_ // 16 % 2, c_ // 32 % 32, c_ // 1024 % 256)
def gpd(f: Nat, k: Nat, v: Nat, t: Nat, m: Nat, i: Nat, j: Nat) -> Real:
    o_ = y28o(f, k, v, t, m, i)
    w_ = o_ // 65536 + j
    c_ = y28k(w_ // 8)
    return gpd_t(w_) if j < o_ % 65536 and c_ // 1 % 2 == f and c_ // 2 % 4 == k and c_ // 8 % 2 == v and c_ // 16 % 2 == t and c_ // 32 % 32 == m and c_ // 1024 % 256 == i else gpd_f(f, k, v, t, m, i, j)
def gpy_f(f: Nat, k: Nat, m: Nat, i: Nat, j: Nat) -> Real:
    return sum((dyy(m, i, r1)) * (gpc(f, k, 1, 0, 5, m, j, r1)) for r1 in range(dnp(5, m)))
def y29o(i0: Nat, i1: Nat, i2: Nat, i3: Nat) -> Nat: ...
def y29k(i0: Nat) -> Nat: ...
def gpy_g(w_: Nat, f: Nat, k: Nat, m: Nat, i: Nat) -> Real:
    return gpy_f(f, k, m, i, w_ - y29o(f, k, m, i) // 65536) if w_ - y29o(f, k, m, i) // 65536 < y29o(f, k, m, i) % 65536 else 0
@table(72864)
def gpy_t(w_: Nat) -> Real:
    c_ = y29k(w_ // 8)
    return gpy_g(w_, c_ // 1 % 2, c_ // 2 % 4, c_ // 8 % 32, c_ // 256 % 64)
def gpy(f: Nat, k: Nat, m: Nat, i: Nat, j: Nat) -> Real:
    o_ = y29o(f, k, m, i)
    w_ = o_ // 65536 + j
    c_ = y29k(w_ // 8)
    return gpy_t(w_) if j < o_ % 65536 and c_ // 1 % 2 == f and c_ // 2 % 4 == k and c_ // 8 % 32 == m and c_ // 256 % 64 == i else gpy_f(f, k, m, i, j)
def gpm(f: Nat, k: Nat, v: Nat, t: Nat, m: Nat, i: Nat, j: Nat) -> Real:
    return sel(f, gpd(0, k, v, t, m, i, j), gpd(1, k, v, t, m, i, j))
def gmx(t: Nat, m: Nat, p: Real, y: Real, q: Real, z: Real, A: Real, B: Real, C: Real, u: Real, v: Real, k: Real) -> Real:
    return gek(t, m, A + p, B + q, C, u + p * y, v + q * z, k - p * y ** 2 - q * z ** 2)
def gma_f(t: Nat, k: Nat, m: Nat, p: Nat, q: Nat, j: Nat) -> Real:
    return gmx(t, m, pex(0, m, p), pce(0, m, p), pex(0, m, q), pce(0, m, q), gp(k, j, 0), gp(k, j, 1), gp(k, j, 2), gp(k, j, 3), gp(k, j, 4), gp(k, j, 5))
def y30o(i0: Nat, i1: Nat, i2: Nat, i3: Nat, i4: Nat) -> Nat: ...
def y30k(i0: Nat) -> Nat: ...
def gma_g(w_: Nat, t: Nat, k: Nat, m: Nat, p: Nat, q: Nat) -> Real:
    return gma_f(t, k, m, p, q, w_ - y30o(t, k, m, p, q) // 65536) if w_ - y30o(t, k, m, p, q) // 65536 < y30o(t, k, m, p, q) % 65536 else 0
@table(7227024)
def gma_t(w_: Nat) -> Real:
    c_ = y30k(w_ // 8)
    return gma_g(w_, c_ // 1 % 2, c_ // 2 % 4, c_ // 8 % 32, c_ // 256 % 128, c_ // 32768 % 128)
def gma(t: Nat, k: Nat, m: Nat, p: Nat, q: Nat, j: Nat) -> Real:
    o_ = y30o(t, k, m, p, q)
    w_ = o_ // 65536 + j
    c_ = y30k(w_ // 8)
    return gma_t(w_) if j < o_ % 65536 and c_ // 1 % 2 == t and c_ // 2 % 4 == k and c_ // 8 % 32 == m and c_ // 256 % 128 == p and c_ // 32768 % 128 == q else gma_f(t, k, m, p, q, j)
def gmb_f(t: Nat, f: Nat, k: Nat, m: Nat, p: Nat, q: Nat) -> Real:
    return sum((gc(f, k, t, t, r1)) * (gma(t, k, m, p, q, r1)) for r1 in range(gnn(k, t)))
def y31o(i0: Nat, i1: Nat, i2: Nat, i3: Nat, i4: Nat) -> Nat: ...
def y31k(i0: Nat) -> Nat: ...
def gmb_g(w_: Nat, t: Nat, f: Nat, k: Nat, m: Nat, p: Nat) -> Real:
    return gmb_f(t, f, k, m, p, w_ - y31o(t, f, k, m, p) // 65536) if w_ - y31o(t, f, k, m, p) // 65536 < y31o(t, f, k, m, p) % 65536 else 0
@table(219136)
def gmb_t(w_: Nat) -> Real:
    c_ = y31k(w_ // 8)
    return gmb_g(w_, c_ // 1 % 2, c_ // 2 % 4, c_ // 8 % 4, c_ // 32 % 32, c_ // 1024 % 128)
def gmb(t: Nat, f: Nat, k: Nat, m: Nat, p: Nat, q: Nat) -> Real:
    o_ = y31o(t, f, k, m, p)
    w_ = o_ // 65536 + q
    c_ = y31k(w_ // 8)
    return gmb_t(w_) if q < o_ % 65536 and c_ // 1 % 2 == t and c_ // 2 % 4 == f and c_ // 8 % 4 == k and c_ // 32 % 32 == m and c_ // 1024 % 128 == p else gmb_f(t, f, k, m, p, q)
def gmc_f(t: Nat, f: Nat, k: Nat, m: Nat, j: Nat, p: Nat) -> Real:
    return sum((c1(m, j, r1)) * (gmb(t, f, k, m, p, r1)) for r1 in range(dnp(0, m)))
def y32o(i0: Nat, i1: Nat, i2: Nat, i3: Nat, i4: Nat) -> Nat: ...
def y32k(i0: Nat) -> Nat: ...
def gmc_g(w_: Nat, t: Nat, f: Nat, k: Nat, m: Nat, j: Nat) -> Real:
    return gmc_f(t, f, k, m, j, w_ - y32o(t, f, k, m, j) // 65536) if w_ - y32o(t, f, k, m, j) // 65536 < y32o(t, f, k, m, j) % 65536 else 0
@table(147456)
def gmc_t(w_: Nat) -> Real:
    c_ = y32k(w_ // 8)
    return gmc_g(w_, c_ // 1 % 2, c_ // 2 % 4, c_ // 8 % 4, c_ // 32 % 32, c_ // 1024 % 64)
def gmc(t: Nat, f: Nat, k: Nat, m: Nat, j: Nat, p: Nat) -> Real:
    o_ = y32o(t, f, k, m, j)
    w_ = o_ // 65536 + p
    c_ = y32k(w_ // 8)
    return gmc_t(w_) if p < o_ % 65536 and c_ // 1 % 2 == t and c_ // 2 % 4 == f and c_ // 8 % 4 == k and c_ // 32 % 32 == m and c_ // 1024 % 64 == j else gmc_f(t, f, k, m, j, p)
def gmd_f(t: Nat, f: Nat, k: Nat, m: Nat, i: Nat, j: Nat) -> Real:
    return sum((c1(m, i, r1)) * (gmc(t, f, k, m, j, r1)) for r1 in range(dnp(0, m)))
def y33o(i0: Nat, i1: Nat, i2: Nat, i3: Nat, i4: Nat) -> Nat: ...
def y33k(i0: Nat) -> Nat: ...
def gmd_g(w_: Nat, t: Nat, f: Nat, k: Nat, m: Nat, i: Nat) -> Real:
    return gmd_f(t, f, k, m, i, w_ - y33o(t, f, k, m, i) // 65536) if w_ - y33o(t, f, k, m, i) // 65536 < y33o(t, f, k, m, i) % 65536 else 0
@table(105728)
def gmd_t(w_: Nat) -> Real:
    c_ = y33k(w_ // 8)
    return gmd_g(w_, c_ // 1 % 2, c_ // 2 % 4, c_ // 8 % 4, c_ // 32 % 32, c_ // 1024 % 64)
def gmd(t: Nat, f: Nat, k: Nat, m: Nat, i: Nat, j: Nat) -> Real:
    o_ = y33o(t, f, k, m, i)
    w_ = o_ // 65536 + j
    c_ = y33k(w_ // 8)
    return gmd_t(w_) if j < o_ % 65536 and c_ // 1 % 2 == t and c_ // 2 % 4 == f and c_ // 8 % 4 == k and c_ // 32 % 32 == m and c_ // 1024 % 64 == i else gmd_f(t, f, k, m, i, j)
def msm(t: Nat, f: Nat, k: Nat, m: Nat, i: Nat, j: Nat) -> Real:
    return sel(f, dsm(t, 0, k, m, i, j), dsm(t, 1, k, m, i, j)) if t == 0 else sel(f, dsm(t, 0, k, m, max(i, j), min(i, j)), dsm(t, 1, k, m, max(i, j), min(i, j)))
def mpd(t: Nat, f: Nat, k: Nat, m: Nat, i: Nat, j: Nat) -> Real:
    return msm(t, f, k, m, i, j) if i < dno(m) and j < dno(m) else 0
def muu_f(f: Nat, k: Nat, m: Nat, i: Nat, j: Nat) -> Real:
    return sel(f, duu(0, k, m, max(i, j), min(i, j)), duu(1, k, m, max(i, j), min(i, j))) if dn0(m) <= min(i, j) and dno(m) <= max(i, j) else 0
def y34o(i0: Nat, i1: Nat, i2: Nat, i3: Nat) -> Nat: ...
def y34k(i0: Nat) -> Nat: ...
def muu_g(w_: Nat, f: Nat, k: Nat, m: Nat, i: Nat) -> Real:
    return muu_f(f, k, m, i, w_ - y34o(f, k, m, i) // 65536) if w_ - y34o(f, k, m, i) // 65536 < y34o(f, k, m, i) % 65536 else 0
@table(1093920)
def muu_t(w_: Nat) -> Real:
    c_ = y34k(w_ // 8)
    return muu_g(w_, c_ // 1 % 4, c_ // 4 % 4, c_ // 16 % 32, c_ // 512 % 256)
def muu(f: Nat, k: Nat, m: Nat, i: Nat, j: Nat) -> Real:
    o_ = y34o(f, k, m, i)
    w_ = o_ // 65536 + j
    c_ = y34k(w_ // 8)
    return muu_t(w_) if j < o_ % 65536 and c_ // 1 % 4 == f and c_ // 4 % 4 == k and c_ // 16 % 32 == m and c_ // 512 % 256 == i else muu_f(f, k, m, i, j)
def mU_f(f: Nat, k: Nat, m: Nat, j: Nat, i: Nat) -> Real:
    return muu(f, k, m, i, j) + mpd(0, f, k, m, i, j)
def y35o(i0: Nat, i1: Nat, i2: Nat, i3: Nat) -> Nat: ...
def y35k(i0: Nat) -> Nat: ...
def mU_g(w_: Nat, f: Nat, k: Nat, m: Nat, j: Nat) -> Real:
    return mU_f(f, k, m, j, w_ - y35o(f, k, m, j) // 65536) if w_ - y35o(f, k, m, j) // 65536 < y35o(f, k, m, j) % 65536 else 0
@table(546960)
def mU_t(w_: Nat) -> Real:
    c_ = y35k(w_ // 8)
    return mU_g(w_, c_ // 1 % 4, c_ // 4 % 4, c_ // 16 % 32, c_ // 512 % 256)
def mU(f: Nat, k: Nat, m: Nat, j: Nat, i: Nat) -> Real:
    o_ = y35o(f, k, m, j)
    w_ = o_ // 65536 + i
    c_ = y35k(w_ // 8)
    return mU_t(w_) if i < o_ % 65536 and c_ // 1 % 4 == f and c_ // 4 % 4 == k and c_ // 16 % 32 == m and c_ // 512 % 256 == j else mU_f(f, k, m, j, i)
def mD_f(f: Nat, k: Nat, m: Nat, j: Nat, i: Nat) -> Real:
    return sel(f, ddm(0, k, m, i, j), ddm(1, k, m, i, j))
def mD_g(w_: Nat, f: Nat, k: Nat, m: Nat, j: Nat) -> Real:
    return mD_f(f, k, m, j, w_ - y35o(f, k, m, j) // 65536) if w_ - y35o(f, k, m, j) // 65536 < y35o(f, k, m, j) % 65536 else 0
@table(546960)
def mD_t(w_: Nat) -> Real:
    c_ = y35k(w_ // 8)
    return mD_g(w_, c_ // 1 % 4, c_ // 4 % 4, c_ // 16 % 32, c_ // 512 % 256)
def mD(f: Nat, k: Nat, m: Nat, j: Nat, i: Nat) -> Real:
    o_ = y35o(f, k, m, j)
    w_ = o_ // 65536 + i
    c_ = y35k(w_ // 8)
    return mD_t(w_) if i < o_ % 65536 and c_ // 1 % 4 == f and c_ // 4 % 4 == k and c_ // 16 % 32 == m and c_ // 512 % 256 == j else mD_f(f, k, m, j, i)
def mw_f(f: Nat, k: Nat, v: Nat, m: Nat, j: Nat, i: Nat) -> Real:
    return muu(f, k, m, i, j) + mpd(1, f, k, m, i, j) if v == 0 else mU(f, k, m, j, i) - mD(f, k, m, j, i)
def y36o(i0: Nat, i1: Nat, i2: Nat, i3: Nat, i4: Nat) -> Nat: ...
def y36k(i0: Nat) -> Nat: ...
def mw_g(w_: Nat, f: Nat, k: Nat, v: Nat, m: Nat, j: Nat) -> Real:
    return mw_f(f, k, v, m, j, w_ - y36o(f, k, v, m, j) // 65536) if w_ - y36o(f, k, v, m, j) // 65536 < y36o(f, k, v, m, j) % 65536 else 0
@table(1640880)
def mw_t(w_: Nat) -> Real:
    c_ = y36k(w_ // 8)
    return mw_g(w_, c_ // 1 % 4, c_ // 4 % 4, c_ // 16 % 2, c_ // 32 % 32, c_ // 1024 % 256)
def mw(f: Nat, k: Nat, v: Nat, m: Nat, j: Nat, i: Nat) -> Real:
    o_ = y36o(f, k, v, m, j)
    w_ = o_ // 65536 + i
    c_ = y36k(w_ // 8)
    return mw_t(w_) if i < o_ % 65536 and c_ // 1 % 4 == f and c_ // 4 % 4 == k and c_ // 16 % 2 == v and c_ // 32 % 32 == m and c_ // 1024 % 256 == j else mw_f(f, k, v, m, j, i)
def mwn(f: Nat, k: Nat, v: Nat) -> Real:
    return sum((real(1) if m == 0 else real(2)) * sum(mw(f, k, v, m, j, i) * mw(f, k, v, m, j, i) for j in range(dnp(dkl(k), m)) for i in range(dnp(dkl(k), m))) for m in range(20))
def mn2_f(f: Nat, k: Nat, v: Nat) -> Real:
    return mwn(f, k, v) - 2 * sum((real(1) if m == 0 else real(2)) * sum(mw(f, k, v, m, j, i) * gpm(f, k, v, 0, m, i, j) for j in range(dnp(dkl(k), m)) for i in range(dnp(dkl(k), m))) for m in range(20)) + lls(k, f, v, 0, f, v, 0)
def y37o(i0: Nat, i1: Nat) -> Nat: ...
def y37k(i0: Nat) -> Nat: ...
def mn2_g(w_: Nat, f: Nat, k: Nat) -> Real:
    return mn2_f(f, k, w_ - y37o(f, k) // 65536) if w_ - y37o(f, k) // 65536 < y37o(f, k) % 65536 else 0
@table(24)
def mn2_t(w_: Nat) -> Real:
    c_ = y37k(w_ // 1)
    return mn2_g(w_, c_ // 1 % 4, c_ // 4 % 4)
def mn2(f: Nat, k: Nat, v: Nat) -> Real:
    o_ = y37o(f, k)
    w_ = o_ // 65536 + v
    c_ = y37k(w_ // 1)
    return mn2_t(w_) if v < o_ % 65536 and c_ // 1 % 4 == f and c_ // 4 % 4 == k else mn2_f(f, k, v)
def mtt_f(f: Nat, k: Nat, v: Nat) -> Real:
    return sum((real(1) if m == 0 else real(2)) * sum(mw(f, k, v, m, j, i) * sum((lg(dkl(k), 1, m, i, r1)) * (mw(f, k, v, m, j, r1)) for r1 in range(dnp(dkl(k), m))) for j in range(dnp(dkl(k), m)) for i in range(dnp(dkl(k), m))) for m in range(20)) - 2 * sum((real(1) if m == 0 else real(2)) * sum(mw(f, k, v, m, j, i) * gpm(f, k, v, 1, m, i, j) for j in range(dnp(dkl(k), m)) for i in range(dnp(dkl(k), m))) for m in range(20)) + lls(k, f, v, 0, f, v, 1) + fde(f, k, v) * (sqrt(mwn(f, k, v)) + sqrt(mn2(f, k, v)))
def mtt_g(w_: Nat, f: Nat, k: Nat) -> Real:
    return mtt_f(f, k, w_ - y37o(f, k) // 65536) if w_ - y37o(f, k) // 65536 < y37o(f, k) % 65536 else 0
@table(24)
def mtt_t(w_: Nat) -> Real:
    c_ = y37k(w_ // 1)
    return mtt_g(w_, c_ // 1 % 4, c_ // 4 % 4)
def mtt(f: Nat, k: Nat, v: Nat) -> Real:
    o_ = y37o(f, k)
    w_ = o_ // 65536 + v
    c_ = y37k(w_ // 1)
    return mtt_t(w_) if v < o_ % 65536 and c_ // 1 % 4 == f and c_ // 4 % 4 == k else mtt_f(f, k, v)
def mvv_f(f: Nat, k: Nat) -> Real:
    return sum((real(1) if m == 0 else real(2)) * sum(mU(f, k, m, j, i) * sum((lgv(dkl(k), m, i, r1)) * (mU(f, k, m, j, r1)) for r1 in range(dnp(dkl(k), m))) for j in range(dnp(dkl(k), m)) for i in range(dnp(dkl(k), m))) for m in range(20))
def y38o(i0: Nat) -> Nat: ...
def y38k(i0: Nat) -> Nat: ...
def mvv_g(w_: Nat, f: Nat) -> Real:
    return mvv_f(f, w_ - y38o(f) // 65536) if w_ - y38o(f) // 65536 < y38o(f) % 65536 else 0
@table(8)
def mvv_t(w_: Nat) -> Real:
    c_ = y38k(w_ // 1)
    return mvv_g(w_, c_ // 1 % 4)
def mvv(f: Nat, k: Nat) -> Real:
    o_ = y38o(f)
    w_ = o_ // 65536 + k
    c_ = y38k(w_ // 1)
    return mvv_t(w_) if k < o_ % 65536 and c_ // 1 % 4 == f else mvv_f(f, k)
def mtd_f(f: Nat, k: Nat, m: Nat, i: Nat, j: Nat) -> Real:
    return sum((lg(dkl(k), 1, m, i, r1)) * (mD(f, k, m, j, r1)) for r1 in range(dnp(dkl(k), m)))
def mtd_g(w_: Nat, f: Nat, k: Nat, m: Nat, i: Nat) -> Real:
    return mtd_f(f, k, m, i, w_ - y35o(f, k, m, i) // 65536) if w_ - y35o(f, k, m, i) // 65536 < y35o(f, k, m, i) % 65536 else 0
@table(546960)
def mtd_t(w_: Nat) -> Real:
    c_ = y35k(w_ // 8)
    return mtd_g(w_, c_ // 1 % 4, c_ // 4 % 4, c_ // 16 % 32, c_ // 512 % 256)
def mtd(f: Nat, k: Nat, m: Nat, i: Nat, j: Nat) -> Real:
    o_ = y35o(f, k, m, i)
    w_ = o_ // 65536 + j
    c_ = y35k(w_ // 8)
    return mtd_t(w_) if j < o_ % 65536 and c_ // 1 % 4 == f and c_ // 4 % 4 == k and c_ // 16 % 32 == m and c_ // 512 % 256 == i else mtd_f(f, k, m, i, j)
def mzz_f(f: Nat, k: Nat, m: Nat, i: Nat, j: Nat) -> Real:
    return mtd(f, k, m, i, j) - sum((lvv(dkl(k), m, i, r1)) * (mU(f, k, m, j, r1)) for r1 in range(dnp(dkl(k), m))) + dep(k) / 2 * muu(f, k, m, i, j) - sel(f, 0, 1) * cLAM * (dgk(k) - cCO) / 2 * muu(0, k, m, i, j)
def mzz_g(w_: Nat, f: Nat, k: Nat, m: Nat, i: Nat) -> Real:
    return mzz_f(f, k, m, i, w_ - y35o(f, k, m, i) // 65536) if w_ - y35o(f, k, m, i) // 65536 < y35o(f, k, m, i) % 65536 else 0
@table(546960)
def mzz_t(w_: Nat) -> Real:
    c_ = y35k(w_ // 8)
    return mzz_g(w_, c_ // 1 % 4, c_ // 4 % 4, c_ // 16 % 32, c_ // 512 % 256)
def mzz(f: Nat, k: Nat, m: Nat, i: Nat, j: Nat) -> Real:
    o_ = y35o(f, k, m, i)
    w_ = o_ // 65536 + j
    c_ = y35k(w_ // 8)
    return mzz_t(w_) if j < o_ % 65536 and c_ // 1 % 4 == f and c_ // 4 % 4 == k and c_ // 16 % 32 == m and c_ // 512 % 256 == i else mzz_f(f, k, m, i, j)
def mzs(f: Nat, k: Nat, m: Nat, i: Nat, j: Nat) -> Real:
    return (mzz(f, k, m, i, j) + mzz(f, k, m, j, i)) / 2
def mzo(f: Nat, k: Nat, m: Nat, i: Nat, j: Nat) -> Real:
    return 0 if i < dno(m) and j < dno(m) else mzs(f, k, m, i, j)
def mze_f(f: Nat, k: Nat) -> Real:
    return sum((real(1) if m == 0 else real(2)) * sum(mD(f, k, m, j, i) * sum((lg(dkl(k), 2, m, i, r1)) * (mD(f, k, m, j, r1)) for r1 in range(dnp(dkl(k), m))) for j in range(dnp(dkl(k), m)) for i in range(dnp(dkl(k), m))) for m in range(20)) - sum((real(1) if m == 0 else real(2)) * sum(mtd(f, k, m, i, j) * mtd(f, k, m, i, j) for j in range(dnp(dkl(k), m)) for i in range(dnp(dkl(k), m))) for m in range(20)) + sum((real(1) if m == 0 else real(2)) * sum(mzo(f, k, m, i, j) * mzo(f, k, m, i, j) for j in range(dnp(dkl(k), m)) for i in range(dnp(dkl(k), m))) for m in range(20))
def mze_g(w_: Nat, f: Nat) -> Real:
    return mze_f(f, w_ - y38o(f) // 65536) if w_ - y38o(f) // 65536 < y38o(f) % 65536 else 0
@table(8)
def mze_t(w_: Nat) -> Real:
    c_ = y38k(w_ // 1)
    return mze_g(w_, c_ // 1 % 4)
def mze(f: Nat, k: Nat) -> Real:
    o_ = y38o(f)
    w_ = o_ // 65536 + k
    c_ = y38k(w_ // 1)
    return mze_t(w_) if k < o_ % 65536 and c_ // 1 % 4 == f else mze_f(f, k)
def mli_f(f: Nat, k: Nat, m: Nat, i: Nat, j: Nat) -> Real:
    return sum((lys(dkl(k), m, i, r1)) * (mw(f, k, 1, m, j, r1)) for r1 in range(dnp(dkl(k), m))) - sum((llv(dkl(k), m, i, r2)) * (mU(f, k, m, j, r2)) for r2 in range(dnp(dkl(k), m)))
def y39o(i0: Nat, i1: Nat, i2: Nat, i3: Nat) -> Nat: ...
def y39k(i0: Nat) -> Nat: ...
def mli_g(w_: Nat, f: Nat, k: Nat, m: Nat, i: Nat) -> Real:
    return mli_f(f, k, m, i, w_ - y39o(f, k, m, i) // 65536) if w_ - y39o(f, k, m, i) // 65536 < y39o(f, k, m, i) % 65536 else 0
@table(72864)
def mli_t(w_: Nat) -> Real:
    c_ = y39k(w_ // 8)
    return mli_g(w_, c_ // 1 % 4, c_ // 4 % 4, c_ // 16 % 32, c_ // 512 % 64)
def mli(f: Nat, k: Nat, m: Nat, i: Nat, j: Nat) -> Real:
    o_ = y39o(f, k, m, i)
    w_ = o_ // 65536 + j
    c_ = y39k(w_ // 8)
    return mli_t(w_) if j < o_ % 65536 and c_ // 1 % 4 == f and c_ // 4 % 4 == k and c_ // 16 % 32 == m and c_ // 512 % 64 == i else mli_f(f, k, m, i, j)
def mdq(k: Nat, j: Nat, m: Nat, p: Nat, a: Real, z: Real) -> Real:
    return sum(yga(m, p, q) * cnd(0, k, 5, m, q, j) * nss(m, a, z, cnd(1, k, 5, m, q, j), cnd(2, k, 5, m, q, j)) for q in range(dnp(5, m)))
def mdj_f(k: Nat, i: Nat, j: Nat) -> Real:
    return sum((real(1) if m == 0 else real(2)) * sum(cnd(0, k, 5, m, p, i) * mdq(k, j, m, p, cnd(1, k, 5, m, p, i), cnd(2, k, 5, m, p, i)) for p in range(dnp(5, m))) for m in range(20))
def y40o(i0: Nat, i1: Nat) -> Nat: ...
def y40k(i0: Nat) -> Nat: ...
def mdj_g(w_: Nat, k: Nat, i: Nat) -> Real:
    return mdj_f(k, i, w_ - y40o(k, i) // 65536) if w_ - y40o(k, i) // 65536 < y40o(k, i) % 65536 else 0
@table(21664)
def mdj_t(w_: Nat) -> Real:
    c_ = y40k(w_ // 8)
    return mdj_g(w_, c_ // 1 % 4, c_ // 4 % 256)
def mdj(k: Nat, i: Nat, j: Nat) -> Real:
    o_ = y40o(k, i)
    w_ = o_ // 65536 + j
    c_ = y40k(w_ // 8)
    return mdj_t(w_) if j < o_ % 65536 and c_ // 1 % 4 == k and c_ // 4 % 256 == i else mdj_f(k, i, j)
def mll_f(f: Nat, k: Nat) -> Real:
    return sum((real(1) if m == 0 else real(2)) * sum(dwq(m, i) ** 2 * sum((mli(f, k, m, i, r1)) * (mli(f, k, m, i, r1) - 2 * sel(f, gpy(0, k, m, i, r1), gpy(1, k, m, i, r1))) for r1 in range(dnp(dkl(k), m))) for i in range(dns(m))) for m in range(20)) + sum(gc0(f, k, 1, i) * sum((gc0(f, k, 1, r2)) * (mdj(k, i, r2) if r2 <= i else mdj(k, r2, i)) for r2 in range(dgn(k))) for i in range(dgn(k)))
def mll_g(w_: Nat, f: Nat) -> Real:
    return mll_f(f, w_ - y38o(f) // 65536) if w_ - y38o(f) // 65536 < y38o(f) % 65536 else 0
@table(8)
def mll_t(w_: Nat) -> Real:
    c_ = y38k(w_ // 1)
    return mll_g(w_, c_ // 1 % 4)
def mll(f: Nat, k: Nat) -> Real:
    o_ = y38o(f)
    w_ = o_ // 65536 + k
    c_ = y38k(w_ // 1)
    return mll_t(w_) if k < o_ % 65536 and c_ // 1 % 4 == f else mll_f(f, k)
def msl(f: Nat) -> Real:
    return sum((sqrt(show(mll(f, k))) + cOP * sqrt(mn2(f, k, 1))) ** 2 for k in range(4))
def mfl(f: Nat) -> Real:
    return sum(show((mtt(f, k, 1) + cLA * mn2(f, k, 1)) / cKAP + mvv(f, k) / cTH) for k in range(4)) + msl(f) / cDW
@table(4, 4, 4)
def mu2(f: Nat, g: Nat, k: Nat) -> Real:
    return sum((real(1) if m == 0 else real(2)) * sum(muu(f, k, m, i, j) * muu(g, k, m, i, j) for j in range(dnp(dkl(k), m)) for i in range(dnp(dkl(k), m))) for m in range(20))
@table(4, 4)
def mub(f: Nat, k: Nat) -> Real:
    return sum((real(1) if m == 0 else real(2)) * sum(muu(f, k, m, i, j) * sum((lg(dkl(k), 3, m, i, r1)) * (muu(f, k, m, r1, j)) for r1 in range(dnp(dkl(k), m))) for j in range(dnp(dkl(k), m)) for i in range(dnp(dkl(k), m))) for m in range(20))
def mhu_f(f: Nat, k: Nat, m: Nat, i: Nat, j: Nat) -> Real:
    return sum((lg(dkl(k), 1, m, i, r1) - lvv(dkl(k), m, i, r1)) * (muu(f, k, m, r1, j)) for r1 in range(dnp(dkl(k), m)))
def y41o(i0: Nat, i1: Nat, i2: Nat, i3: Nat) -> Nat: ...
def y41k(i0: Nat) -> Nat: ...
def mhu_g(w_: Nat, f: Nat, k: Nat, m: Nat, i: Nat) -> Real:
    return mhu_f(f, k, m, i, w_ - y41o(f, k, m, i) // 65536) if w_ - y41o(f, k, m, i) // 65536 < y41o(f, k, m, i) % 65536 else 0
@table(546960)
def mhu_t(w_: Nat) -> Real:
    c_ = y41k(w_ // 8)
    return mhu_g(w_, c_ // 1 % 2, c_ // 2 % 4, c_ // 8 % 32, c_ // 256 % 256)
def mhu(f: Nat, k: Nat, m: Nat, i: Nat, j: Nat) -> Real:
    o_ = y41o(f, k, m, i)
    w_ = o_ // 65536 + j
    c_ = y41k(w_ // 8)
    return mhu_t(w_) if j < o_ % 65536 and c_ // 1 % 2 == f and c_ // 2 % 4 == k and c_ // 8 % 32 == m and c_ // 256 % 256 == i else mhu_f(f, k, m, i, j)
assert all(0 <= dcn(k, i, p) for k in range(4) for i in range(dn0(0)) for p in range(dnp(6, 0)))
def nwt(t: Nat, k: Nat, m: Nat, i: Nat) -> Real:
    return sum(th(k, m, i, a) * sum((th(k, m, i, r1)) * (c1g(t, m, a, r1)) for r1 in range(dn0(m))) for a in range(dn0(m)))
def nwa(t: Nat, k: Nat, i: Nat) -> Real:
    return sum(dcn(k, i, p) * sum((dcn(k, i, r1)) * (nog(t, 0, pex(6, 0, p), rs(0), pex(6, 0, r1), rs(0))) for r1 in range(dnp(6, 0))) for p in range(dnp(6, 0)))
def nwc_f(t: Nat, a: Nat, p: Nat) -> Real:
    return sum((c1(0, a, r1)) * (nog(t, 0, pex(0, 0, r1), pce(0, 0, r1), pex(6, 0, p), rs(0))) for r1 in range(dnp(0, 0)))
def y42o(i0: Nat, i1: Nat) -> Nat: ...
def y42k(i0: Nat) -> Nat: ...
def nwc_g(w_: Nat, t: Nat, a: Nat) -> Real:
    return nwc_f(t, a, w_ - y42o(t, a) // 65536) if w_ - y42o(t, a) // 65536 < y42o(t, a) % 65536 else 0
@table(190)
def nwc_t(w_: Nat) -> Real:
    c_ = y42k(w_ // 1)
    return nwc_g(w_, c_ // 1 % 2, c_ // 2 % 32)
def nwc(t: Nat, a: Nat, p: Nat) -> Real:
    o_ = y42o(t, a)
    w_ = o_ // 65536 + p
    c_ = y42k(w_ // 1)
    return nwc_t(w_) if p < o_ % 65536 and c_ // 1 % 2 == t and c_ // 2 % 32 == a else nwc_f(t, a, p)
def nwd(t: Nat, k: Nat, m: Nat, i: Nat) -> Real:
    return nwt(t, k, m, i) - 2 * dsn(k, i) * sum(th(k, m, i, a) * sum((dcn(k, i, r1)) * (nwc(t, a, r1)) for r1 in range(dnp(6, 0))) for a in range(dn0(m))) + dsn(k, i) ** 2 * nwa(t, k, i) if m == 0 else nwt(t, k, m, i)
def kat(T: Real, n: Real) -> Real:
    return sqrt(sqrt(2 * T) * sqrt(n))
@table(4)
def chn(f: Nat) -> Real:
    return show(sqrt(sum((real(1) if m == 0 else real(2)) * sum(sum(kat(nwd(1, k, m, i), nwd(0, k, m, i)) * sqrt(mu2(f, f, k)) + (abs(dsn(k, i)) * sqrt(nwa(0, k, i)) * sqrt(mub(f, k)) if m == 0 else 0) for k in range(4)) ** 2 for i in range(dn0(m))) for m in range(20))))
# majtest
# eri
def nK_d() -> Nat: ...
nK = nK_d()
def nI_d() -> Nat: ...
nI = nI_d()
def ekl(i0: Nat, i1: Nat) -> Nat: ...
def eko(i0: Nat) -> Nat: ...
def eki(i0: Nat, i1: Nat, i2: Nat, i3: Nat, i4: Nat) -> Nat: ...
def eil(i0: Nat, i1: Nat) -> Nat: ...
def eio(i0: Nat) -> Nat: ...
def eii(i0: Nat, i1: Nat, i2: Nat, i3: Nat, i4: Nat) -> Nat: ...
def ehl(i0: Nat, i1: Nat, i2: Nat) -> Nat: ...
def ehi(i0: Nat, i1: Nat, i2: Nat, i3: Nat) -> Nat: ...
def ehs(i0: Nat) -> Nat: ...
def edp(m: Nat, p: Nat, n: Nat, q: Nat) -> Real:
    return pex(0, m, p) + pex(0, n, q)
def edc(m: Nat, p: Nat, n: Nat, q: Nat) -> Real:
    return (pex(0, m, p) * pce(0, m, p) + pex(0, n, q) * pce(0, n, q)) / (pex(0, m, p) + pex(0, n, q))
def edk(m: Nat, p: Nat, n: Nat, q: Nat) -> Real:
    return exp(-(pex(0, m, p) * pex(0, n, q) / (pex(0, m, p) + pex(0, n, q)) * (pce(0, m, p) - pce(0, n, q)) ** 2))
@table(nK)
def etp(K: Nat) -> Real:
    return edp(ekl(K, 1), ekl(K, 2), ekl(K, 3), ekl(K, 4))
@table(nK)
def etc(K: Nat) -> Real:
    return edc(ekl(K, 1), ekl(K, 2), ekl(K, 3), ekl(K, 4))
@table(nK)
def etk(K: Nat) -> Real:
    return edk(ekl(K, 1), ekl(K, 2), ekl(K, 3), ekl(K, 4))
def exx(K: Nat, J: Nat) -> Real:
    return etp(K) * etp(J) / (etp(K) + etp(J)) * (etc(K) - etc(J)) ** 2
def ef0_f(K: Nat, J: Nat) -> Real:
    return g00(exx(K, eko(ekl(K, 0)) + J))
def y43o(i0: Nat) -> Nat: ...
def y43k(i0: Nat) -> Nat: ...
def ef0_g(w_: Nat, K: Nat) -> Real:
    return ef0_f(K, w_ - y43o(K) // 65536) if w_ - y43o(K) // 65536 < y43o(K) % 65536 else 0
@table(13573504)
def ef0_t(w_: Nat) -> Real:
    c_ = y43k(w_ // 64)
    return ef0_g(w_, c_ // 1 % 16384)
def ef0(K: Nat, J: Nat) -> Real:
    o_ = y43o(K)
    w_ = o_ // 65536 + J
    c_ = y43k(w_ // 64)
    return ef0_t(w_) if J < o_ % 65536 and c_ // 1 % 16384 == K else ef0_f(K, J)
def epr(k: Nat, u: Nat, n: Nat, o: Nat, p: Real, q: Real, x: Real, f: Real) -> Real:
    return ee2(k, (n + o) // 2, (n + u) // 2, (n - u) // 2, (o - u) // 2, (o + u) // 2, q / (p + q), p * q / (p + q), x, p + q, f)
def epk(k: Nat, K: Nat, J: Nat, f: Real) -> Real:
    return etk(K) * etk(J) * epr(k, ekl(K, 0), ekl(K, 1) + ekl(K, 3), ekl(J, 1) + ekl(J, 3), etp(K), etp(J), exx(K, J), f)
def ea0_f(k: Nat, K: Nat, J: Nat) -> Real:
    return epk(k, K, eko(ekl(K, 0)) + J, ef0(K, J))
def y44o(i0: Nat, i1: Nat) -> Nat: ...
def y44k(i0: Nat) -> Nat: ...
def ea0_g(w_: Nat, k: Nat, K: Nat) -> Real:
    return ea0_f(k, K, w_ - y44o(k, K) // 65536) if w_ - y44o(k, K) // 65536 < y44o(k, K) % 65536 else 0
@table(27147008)
def ea0_t(w_: Nat) -> Real:
    c_ = y44k(w_ // 64)
    return ea0_g(w_, c_ // 1 % 2, c_ // 2 % 16384)
def ea0(k: Nat, K: Nat, J: Nat) -> Real:
    o_ = y44o(k, K)
    w_ = o_ // 65536 + J
    c_ = y44k(w_ // 64)
    return ea0_t(w_) if J < o_ % 65536 and c_ // 1 % 2 == k and c_ // 2 % 16384 == K else ea0_f(k, K, J)
def eas(k: Nat, o: Nat, K: Nat, J: Nat) -> Real:
    return ea0(k, K, J - o) if J <= K else ea0(k, J, K - o)
def ea1f(k: Nat, K: Nat, u: Nat, o: Nat, m: Nat, a: Nat, n: Nat, q: Nat) -> Real:
    return sum((c1(m, a, r1)) * (eas(k, o, K, eki(u, n, q, m, r1))) for r1 in range(dnp(0, m)))
def ea1_f(k: Nat, K: Nat, H: Nat) -> Real:
    return ea1f(k, K, ekl(K, 0), eko(ekl(K, 0)), ehl(ekl(K, 0), H, 0), ehl(ekl(K, 0), H, 1), ehl(ekl(K, 0), H, 2), ehl(ekl(K, 0), H, 3))
def y45o(i0: Nat, i1: Nat) -> Nat: ...
def y45k(i0: Nat) -> Nat: ...
def ea1_g(w_: Nat, k: Nat, K: Nat) -> Real:
    return ea1_f(k, K, w_ - y45o(k, K) // 65536) if w_ - y45o(k, K) // 65536 < y45o(k, K) % 65536 else 0
@table(56682112)
def ea1_t(w_: Nat) -> Real:
    c_ = y45k(w_ // 64)
    return ea1_g(w_, c_ // 1 % 2, c_ // 2 % 16384)
def ea1(k: Nat, K: Nat, H: Nat) -> Real:
    o_ = y45o(k, K)
    w_ = o_ // 65536 + H
    c_ = y45k(w_ // 64)
    return ea1_t(w_) if H < o_ % 65536 and c_ // 1 % 2 == k and c_ // 2 % 16384 == K else ea1_f(k, K, H)
def ea2f(k: Nat, K: Nat, h: Nat, s: Nat, n: Nat, b: Nat) -> Real:
    return sum((c1(n, b, r1)) * (ea1(k, K, h + r1 * s)) for r1 in range(dnp(0, n)))
def ehb(I: Nat) -> Nat:
    return ehi(eil(I, 0), eil(I, 1), eil(I, 2), eil(I, 3))
def ea2_f(k: Nat, K: Nat, I: Nat) -> Real:
    return ea2f(k, K, ehb(eio(ekl(K, 0)) + I), ehs(eio(ekl(K, 0)) + I), eil(eio(ekl(K, 0)) + I, 3), eil(eio(ekl(K, 0)) + I, 4))
def y46o(i0: Nat, i1: Nat) -> Nat: ...
def y46k(i0: Nat) -> Nat: ...
def ea2_g(w_: Nat, k: Nat, K: Nat) -> Real:
    return ea2_f(k, K, w_ - y46o(k, K) // 65536) if w_ - y46o(k, K) // 65536 < y46o(k, K) % 65536 else 0
@table(27279104)
def ea2_t(w_: Nat) -> Real:
    c_ = y46k(w_ // 64)
    return ea2_g(w_, c_ // 1 % 2, c_ // 2 % 16384)
def ea2(k: Nat, K: Nat, I: Nat) -> Real:
    o_ = y46o(k, K)
    w_ = o_ // 65536 + I
    c_ = y46k(w_ // 64)
    return ea2_t(w_) if I < o_ % 65536 and c_ // 1 % 2 == k and c_ // 2 % 16384 == K else ea2_f(k, K, I)
def ea3f(k: Nat, I: Nat, u: Nat, m: Nat, a: Nat, n: Nat, q: Nat) -> Real:
    return sum((c1(m, a, r1)) * (ea2(k, eki(u, n, q, m, r1), I)) for r1 in range(dnp(0, m)))
def ea3_f(k: Nat, I: Nat, H: Nat) -> Real:
    return ea3f(k, I - eio(eil(I, 0)), eil(I, 0), ehl(eil(I, 0), H, 0), ehl(eil(I, 0), H, 1), ehl(eil(I, 0), H, 2), ehl(eil(I, 0), H, 3))
def y47o(i0: Nat, i1: Nat) -> Nat: ...
def y47k(i0: Nat) -> Nat: ...
def ea3_g(w_: Nat, k: Nat, I: Nat) -> Real:
    return ea3_f(k, I, w_ - y47o(k, I) // 65536) if w_ - y47o(k, I) // 65536 < y47o(k, I) % 65536 else 0
@table(28607744)
def ea3_t(w_: Nat) -> Real:
    c_ = y47k(w_ // 64)
    return ea3_g(w_, c_ // 1 % 2, c_ // 2 % 8192)
def ea3(k: Nat, I: Nat, H: Nat) -> Real:
    o_ = y47o(k, I)
    w_ = o_ // 65536 + H
    c_ = y47k(w_ // 64)
    return ea3_t(w_) if H < o_ % 65536 and c_ // 1 % 2 == k and c_ // 2 % 8192 == I else ea3_f(k, I, H)
def ea4f(k: Nat, I: Nat, h: Nat, s: Nat, n: Nat, b: Nat) -> Real:
    return sum((c1(n, b, r1)) * (ea3(k, I, h + r1 * s)) for r1 in range(dnp(0, n)))
def ea4_f(k: Nat, I: Nat, J: Nat) -> Real:
    return ea4f(k, I, ehb(eio(eil(I, 0)) + J), ehs(eio(eil(I, 0)) + J), eil(eio(eil(I, 0)) + J, 3), eil(eio(eil(I, 0)) + J, 4))
def y48o(i0: Nat, i1: Nat) -> Nat: ...
def y48k(i0: Nat) -> Nat: ...
def ea4_g(w_: Nat, k: Nat, I: Nat) -> Real:
    return ea4_f(k, I, w_ - y48o(k, I) // 65536) if w_ - y48o(k, I) // 65536 < y48o(k, I) % 65536 else 0
@table(14172800)
def ea4_t(w_: Nat) -> Real:
    c_ = y48k(w_ // 64)
    return ea4_g(w_, c_ // 1 % 2, c_ // 2 % 8192)
def ea4(k: Nat, I: Nat, J: Nat) -> Real:
    o_ = y48o(k, I)
    w_ = o_ // 65536 + J
    c_ = y48k(w_ // 64)
    return ea4_t(w_) if J < o_ % 65536 and c_ // 1 % 2 == k and c_ // 2 % 8192 == I else ea4_f(k, I, J)
assert all(not (m + u == n or n + u == m or m + n == u) or all(eko(u) <= eki(u, m, p, n, q) and ekl(eki(u, m, p, n, q), 0) == u and (ekl(eki(u, m, p, n, q), 1) == m and ekl(eki(u, m, p, n, q), 2) == p and ekl(eki(u, m, p, n, q), 3) == n and ekl(eki(u, m, p, n, q), 4) == q or ekl(eki(u, m, p, n, q), 1) == n and ekl(eki(u, m, p, n, q), 2) == q and ekl(eki(u, m, p, n, q), 3) == m and ekl(eki(u, m, p, n, q), 4) == p) for p in range(dnp(0, m)) for q in range(dnp(0, n))) for u in range(9) for m in range(5) for n in range(5))
assert all(not (m + u == n or n + u == m or m + n == u) or all(eio(u) <= eii(u, m, p, n, q) and eii(u, m, p, n, q) < nI and eil(eii(u, m, p, n, q), 0) == u and (eil(eii(u, m, p, n, q), 1) == m and eil(eii(u, m, p, n, q), 2) == p and eil(eii(u, m, p, n, q), 3) == n and eil(eii(u, m, p, n, q), 4) == q or eil(eii(u, m, p, n, q), 1) == n and eil(eii(u, m, p, n, q), 2) == q and eil(eii(u, m, p, n, q), 3) == m and eil(eii(u, m, p, n, q), 4) == p) for p in range(dno(m)) for q in range(dno(n))) for u in range(9) for m in range(5) for n in range(5))
assert all(ehl(eil(I, 0), ehb(I) + q * ehs(I), 0) == eil(I, 1) and ehl(eil(I, 0), ehb(I) + q * ehs(I), 1) == eil(I, 2) and ehl(eil(I, 0), ehb(I) + q * ehs(I), 2) == eil(I, 3) and ehl(eil(I, 0), ehb(I) + q * ehs(I), 3) == q for I in range(nI) for q in range(dnp(0, eil(I, 3))))
def eru(k: Nat, u: Nat, a: Nat, b: Nat, c: Nat, d: Nat) -> Real:
    return ea4(k, eii(u, fam(b), fol(b), fam(d), fol(d)), eii(u, fam(a), fol(a), fam(c), fol(c)) - eio(u))
def eri(k: Nat, a: Nat, b: Nat, c: Nat, d: Nat) -> Real:
    return eru(k, (fom(a) - fom(c)) + (fom(c) - fom(a)), a, b, c, d) if fom(a) + fom(b) == fom(c) + fom(d) else 0
# sos
cXO = 3.399641
cXS = 6.611067
def syd(i0: Nat, i1: Nat, i2: Nat, i3: Nat) -> Real: ...
def sgg(i0: Nat, i1: Nat, i2: Nat, i3: Nat, i4: Nat) -> Real: ...
def scc(i0: Nat, i1: Nat) -> Real: ...
def sas(i0: Nat, i1: Nat) -> Real: ...
@table(n0M, n0M, n0M, n0M)
def syy(a: Nat, b: Nat, c: Nat, d: Nat) -> Real:
    return syd(a, b, c, d) / 16384 if fom(a) + fom(b) == fom(c) + fom(d) else 0
@table(n0M, n0M, n0M, n0M)
def srr(a: Nat, b: Nat, c: Nat, d: Nat) -> Real:
    return eri(1, a, b, c, d)
@table(n0M, n0M, n0M, n0M)
def syr(a: Nat, b: Nat, c: Nat, d: Nat) -> Real:
    return sum(sum(syy(a, b, e, foi(fom(a) + fom(b) + 16 - fom(e) - 16, r1)) * srr(c, d, e, foi(fom(a) + fom(b) + 16 - fom(e) - 16, r1)) for r1 in range(fn0(fom(a) + fom(b) + 16 - fom(e)))) for e in range(n0M)) if fom(a) + fom(b) == fom(c) + fom(d) else 0
@table(n0M, n0M, n0M, n0M)
def syv(a: Nat, b: Nat, c: Nat, d: Nat) -> Real:
    return sum(sum(syy(a, b, e, foi(fom(a) + fom(b) + 16 - fom(e) - 16, r1)) * syr(c, d, e, foi(fom(a) + fom(b) + 16 - fom(e) - 16, r1)) for r1 in range(fn0(fom(a) + fom(b) + 16 - fom(e)))) for e in range(n0M)) if fom(a) + fom(b) == fom(c) + fom(d) else 0
@table(n0M, n0M, n0M, n0M)
def sy2(a: Nat, b: Nat, c: Nat, d: Nat) -> Real:
    return sum(sum(syy(a, b, e, foi(fom(a) + fom(b) + 16 - fom(e) - 16, r1)) * syy(c, d, e, foi(fom(a) + fom(b) + 16 - fom(e) - 16, r1)) for r1 in range(fn0(fom(a) + fom(b) + 16 - fom(e)))) for e in range(n0M)) if fom(a) + fom(b) == fom(c) + fom(d) else 0
def sdl(a: Nat, b: Nat, c: Nat, d: Nat) -> Real:
    return real(1) if a == c and b == d else real(0)
def smm(a: Nat, b: Nat) -> Real:
    return 4 * (dml(fam(a), fol(a), fol(b)) if fom(a) == fom(b) else 0) + (4 * cB if a == b and a < 2 else 0)
@table(n0M, n0M)
def sao(a: Nat, b: Nat) -> Real:
    return smm(a, b) - sum(sgg(0, e, a, e, b) for e in range(n0M)) - sum(sgg(1, e, a, e, b) for e in range(n0M)) - sum(sgg(2, e, a, e, b) for e in range(n0M)) - sum((sgg(0, a, b, c, d) + sgg(0, c, d, a, b)) * scc(c, d) for c in range(n0M) for d in range(n0M)) - sas(a, b) + 2 * (cNU2 + cXO + cXS) * nid(a, b)
@table(n0M, n0M, n0M, n0M)
def sko(a: Nat, b: Nat, c: Nat, d: Nat) -> Real:
    return 4 * (2 * syy(c, d, a, b) - syv(a, b, c, d)) - 2 * sgg(0, c, a, b, d) + 2 * sgg(1, c, a, b, d) + 2 * sgg(2, d, a, b, c) + sao(a, c) * nid(b, d) + (cNU1 - cNU2 - cXO) * sdl(a, b, c, d)
@table(n0M, n0M, n0M, n0M)
def sks(a: Nat, b: Nat, c: Nat, d: Nat) -> Real:
    return 2 * (2 * syy(c, d, a, b) - syv(a, b, c, d)) - sgg(0, c, a, b, d) - sgg(1, c, a, b, d) + sas(a, c) * nid(b, d) - cXS * sdl(a, b, c, d)
def sp0(a: Nat, b: Nat, c: Nat, d: Nat) -> Real:
    return cCY ** 2 * sdl(a, b, c, d) - sy2(a, b, c, d)
def sp1(a: Nat, b: Nat, c: Nat, d: Nat) -> Real:
    return sko(a, b, c, d) + sko(b, a, d, c)
def sp2(a: Nat, b: Nat, c: Nat, d: Nat) -> Real:
    return sks(a, b, c, d) + sks(b, a, d, c) - sks(b, a, c, d) - sks(a, b, d, c) + sdl(a, b, c, d) + sdl(a, b, d, c)
assert all(psd(n0M * n0M, lambda i, j: sgg(t, i // n0M, i % n0M, j // n0M, j % n0M)) for t in range(3))
assert psd(n0M, lambda i, j: sao(i, j)) and psd(n0M, lambda i, j: sas(i, j))
assert psd(n0M * n0M, lambda i, j: sp0(i // n0M, i % n0M, j // n0M, j % n0M))
assert psd(n0M * n0M, lambda i, j: sp1(i // n0M, i % n0M, j // n0M, j % n0M))
assert psd(n0M * n0M, lambda i, j: sp2(i // n0M, i % n0M, j // n0M, j % n0M))
cEA = show(4 * cEPS - (sum(scc(a, b) * sgg(0, a, b, c, d) * scc(c, d) for a in range(n0M) for b in range(n0M) for c in range(n0M) for d in range(n0M)) / 4 + cNU1 + cNU2 + cXO + cXS))
# ten
def nP_d() -> Nat: ...
nP = nP_d()
def nL_d() -> Nat: ...
nL = nL_d()
def nX_d() -> Nat: ...
nX = nX_d()
def draw(i0: Nat, i1: Nat) -> Nat: ...
def rgi(i0: Nat, i1: Nat) -> Nat: ...
def rro(i0: Nat) -> Nat: ...
def qa(i0: Nat) -> Nat: ...
def qb(i0: Nat) -> Nat: ...
def qo(i0: Nat) -> Nat: ...
def fba(i0: Nat) -> Nat: ...
def lli(i0: Nat, i1: Nat, i2: Nat) -> Nat: ...
def lst(i0: Nat) -> Nat: ...
def lln(i0: Nat) -> Nat: ...
def lof(i0: Nat) -> Nat: ...
def lps(i0: Nat) -> Nat: ...
def lix(i0: Nat) -> Nat: ...
def lv16(i0: Nat, i1: Nat, i2: Nat) -> Real: ...
def lv32(i0: Nat, i1: Nat, i2: Nat) -> Real: ...
def dta(i0: Nat, i1: Nat) -> Real: ...
def rg(a: Nat, b: Nat) -> Nat:
    return rgi(max(a, b), min(a, b))
def rsel(f: Nat, x: Nat, y: Nat) -> Nat:
    return x + 268435456 if f == 0 else y + 268435456 if f == 1 else x + y if f == 2 else x + (536870912 - y)
def rat(f: Nat, p: Nat) -> Nat:
    return rsel(f, draw(0, p), min(draw(1, p), 536870912))
def rij(f: Nat, I: Nat, J: Nat) -> Nat:
    return rat(f, rro(max(I, J)) + min(I, J))
def rn(f: Nat, a: Nat, b: Nat, c: Nat, d: Nat) -> Nat:
    return rij(f, rg(a, b), rg(c, d)) if fom(a) + fom(b) + fom(c) + fom(d) == 16 else 536870912
def rr(x: Nat, y: Nat) -> Real:
    return 0 if x == y else (real(x) - y) * cQS
def rr2(x: Nat, y: Nat) -> Real:
    return 0 if x == y else (real(x) - y) * cQS / 2
def tP(f: Nat, a: Nat, b: Nat, c: Nat, d: Nat) -> Real:
    return rr(rn(f, a, b, c, d), 536870912)
def tF(f: Nat, a: Nat, b: Nat, c: Nat, d: Nat) -> Real:
    return rr(rn(f, a, b, c, d), rn(f, a, d, c, b))
def tFp(f: Nat, a: Nat, b: Nat, c: Nat, d: Nat) -> Real:
    return rr2(2 * rn(f, a, b, c, d), rn(f, a, d, c, b) + rn(f, b, d, c, a))
def tFm(f: Nat, a: Nat, b: Nat, c: Nat, d: Nat) -> Real:
    return rr2(rn(f, b, d, c, a), rn(f, a, d, c, b))
@table(4, nM, nM)
def tth(k: Nat, a: Nat, b: Nat) -> Real:
    return th(k, fam(a), fol(a), fol(b)) if a < n0M and b < n0M and fom(a) + fom(b) == 8 else 0
@table(4, 4, nM, nM)
def tgs(f: Nat, k: Nat, a: Nat, b: Nat) -> Real:
    return sum(tFp(f, a, b, c, d) * tth(k, c, d) for c in range(n0M) for d in range(n0M)) if fom(a) + fom(b) == 8 else 0
def xdn(f: Nat, s: Nat, c: Nat, d: Nat, a: Nat, b: Nat) -> Real:
    return tFp(f, a, b, c, d) - (sum(tgs(f, k, a, b) * tth(k, c, d) for k in range(4)) if c < n0M and d < n0M and fom(c) + fom(d) == 8 else 0) if s == 0 else tFm(f, a, b, c, d) if s == 1 else tgs(f, c, a, b) - (msm(1, f, c, fam(a), fol(a), fol(b)) if fom(a) + fom(b) == 8 else 0) if s == 2 else tth(c, a, b)
def sg(s: Nat, x: Real) -> Real:
    return -x if s == 1 else x
def xot(s: Nat, c: Nat, d: Nat) -> Nat:
    return fom(c) + fom(d) if s < 2 else 8
def ob(t: Nat, a: Nat) -> Nat:
    return fba(a) if 8 < t else a
def lv0(w: Nat, f: Nat, p: Nat) -> Real:
    return lv32(w, f, p) if p < nX else lv16(w, f, p) / 32768
def lv_f(w: Nat, f: Nat, l: Nat, j: Nat) -> Real:
    return sel(f, lv0(w, 0, lst(l) + j), lv0(w, 1, lst(l) + j))
def y49o(i0: Nat, i1: Nat, i2: Nat) -> Nat: ...
def y49k(i0: Nat) -> Nat: ...
def lv_g(w_: Nat, w: Nat, f: Nat, l: Nat) -> Real:
    return lv_f(w, f, l, w_ - y49o(w, f, l) // 65536) if w_ - y49o(w, f, l) // 65536 < y49o(w, f, l) % 65536 else 0
@table(12132864)
def lv_t(w_: Nat) -> Real:
    c_ = y49k(w_ // 64)
    return lv_g(w_, c_ // 1 % 2, c_ // 2 % 4, c_ // 8 % 16384)
def lv(w: Nat, f: Nat, l: Nat, j: Nat) -> Real:
    o_ = y49o(w, f, l)
    w_ = o_ // 65536 + j
    c_ = y49k(w_ // 64)
    return lv_t(w_) if j < o_ % 65536 and c_ // 1 % 2 == w and c_ // 2 % 4 == f and c_ // 8 % 16384 == l else lv_f(w, f, l, j)
def la(t: Nat, l: Nat, j: Nat) -> Nat:
    return ob(t, qa(lof(l) + lix(lst(l) + j)))
def lb(t: Nat, l: Nat, j: Nat) -> Nat:
    return ob(t, qb(lof(l) + lix(lst(l) + j)))
def lbs(n: Nat, l: Nat, I: Nat, j: Nat) -> Nat:
    return j if n == 0 else lbs(n - 1, l, I, j + 2 ** (n - 1) if j + 2 ** (n - 1) < lln(l) and lix(lst(l) + j + 2 ** (n - 1)) <= I else j)
@table(nL, 2048)
def lpo(l: Nat, I: Nat) -> Nat:
    return lbs(11, l, I, 0)
def lkj(w: Nat, f: Nat, t: Nat, l: Nat, a: Nat, b: Nat, j: Nat) -> Real:
    return lv(w, f, l, j) if j < lln(l) and la(t, l, j) == a and lb(t, l, j) == b else 0
def ldj(w: Nat, f: Nat, t: Nat, l: Nat, a: Nat, b: Nat, j: Nat) -> Real:
    return lkj(w, f, t, l, a, b, j) + sg(lps(l), lkj(w, f, t, l, b, a, j)) if j < lln(l) and la(t, l, j) + lb(t, l, j) == a + b else 0
def ld(w: Nat, f: Nat, t: Nat, l: Nat, a: Nat, b: Nat) -> Real:
    return 0 if lln(l) == 0 or fom(a) + fom(b) + t != 16 else ldj(w, f, t, l, a, b, lpo(l, rg(a, b) - lof(l)))
assert all(fba(a) < nM and fom(fba(a)) + fom(a) == 8 and fol(fba(a)) == fol(a) and fba(fba(a)) == a for a in range(nM))
def xn1(s: Nat) -> Nat:
    return nM if s < 2 else 4
assert all(lps(lli(s, c, d)) == (1 if s == 1 else 0) and all(qa(lof(lli(s, c, d)) + lix(lst(lli(s, c, d)) + j)) < nM and qb(lof(lli(s, c, d)) + lix(lst(lli(s, c, d)) + j)) < nM and qo(lof(lli(s, c, d)) + lix(lst(lli(s, c, d)) + j)) == lof(lli(s, c, d)) and fom(la(xot(s, c, d), lli(s, c, d), j)) + fom(lb(xot(s, c, d), lli(s, c, d), j)) + xot(s, c, d) == 16 and lpo(lli(s, c, d), rg(la(xot(s, c, d), lli(s, c, d), j), lb(xot(s, c, d), lli(s, c, d), j)) - lof(lli(s, c, d))) == j for j in range(lln(lli(s, c, d)))) and all(fom(a) + fom(b) + xot(s, c, d) != 16 or lof(lli(s, c, d)) <= rg(a, b) and qo(rg(a, b)) == lof(lli(s, c, d)) and qa(rg(a, b)) == ob(xot(s, c, d), a) and qb(rg(a, b)) == ob(xot(s, c, d), b) for a in range(n0M) for b in range(a + 1)) for s in range(4) for c in range(xn1(s)) for d in range(c + 1))
assert all(lln(lli(1, c, c)) == 0 for c in range(nM))
def wq_f(k: Nat, s: Nat, I: Nat, J: Nat) -> Real:
    return 2 * (eri(k, qa(I), qb(I), qa(qo(I) + J), qb(qo(I) + J)) + sg(s, eri(k, qa(I), qb(I), qb(qo(I) + J), qa(qo(I) + J))))
def y50o(i0: Nat, i1: Nat, i2: Nat) -> Nat: ...
def y50k(i0: Nat) -> Nat: ...
def wq_g(w_: Nat, k: Nat, s: Nat, I: Nat) -> Real:
    return wq_f(k, s, I, w_ - y50o(k, s, I) // 65536) if w_ - y50o(k, s, I) // 65536 < y50o(k, s, I) % 65536 else 0
@table(34310400)
def wq_t(w_: Nat) -> Real:
    c_ = y50k(w_ // 64)
    return wq_g(w_, c_ // 1 % 2, c_ // 2 % 2, c_ // 4 % 8192)
def wq(k: Nat, s: Nat, I: Nat, J: Nat) -> Real:
    o_ = y50o(k, s, I)
    w_ = o_ // 65536 + J
    c_ = y50k(w_ // 64)
    return wq_t(w_) if J < o_ % 65536 and c_ // 1 % 2 == k and c_ // 2 % 2 == s and c_ // 4 % 8192 == I else wq_f(k, s, I, J)
def lrw(k: Nat, f: Nat, l: Nat, s: Nat, p: Nat, I: Nat) -> Real:
    return sum((lv(k, f, l, r1)) * (wq(k, s, I, lix(p + r1))) for r1 in range(lln(l)))
def lmv_f(k: Nat, f: Nat, l: Nat, j: Nat) -> Real:
    return lrw(k, f, l, lps(l), lst(l), lof(l) + lix(lst(l) + j))
def y51o(i0: Nat, i1: Nat, i2: Nat) -> Nat: ...
def y51k(i0: Nat) -> Nat: ...
def lmv_g(w_: Nat, k: Nat, f: Nat, l: Nat) -> Real:
    return lmv_f(k, f, l, w_ - y51o(k, f, l) // 65536) if w_ - y51o(k, f, l) // 65536 < y51o(k, f, l) % 65536 else 0
@table(6066432)
def lmv_t(w_: Nat) -> Real:
    c_ = y51k(w_ // 64)
    return lmv_g(w_, c_ // 1 % 2, c_ // 2 % 2, c_ // 4 % 16384)
def lmv(k: Nat, f: Nat, l: Nat, j: Nat) -> Real:
    o_ = y51o(k, f, l)
    w_ = o_ // 65536 + j
    c_ = y51k(w_ // 64)
    return lmv_t(w_) if j < o_ % 65536 and c_ // 1 % 2 == k and c_ // 2 % 2 == f and c_ // 4 % 16384 == l else lmv_f(k, f, l, j)
def lrz_f(f: Nat, l: Nat, J: Nat) -> Real:
    return lrw(1, f, l, lps(l), lst(l), lof(l) + J) / 2
def y52o(i0: Nat, i1: Nat) -> Nat: ...
def y52k(i0: Nat) -> Nat: ...
def lrz_g(w_: Nat, f: Nat, l: Nat) -> Real:
    return lrz_f(f, l, w_ - y52o(f, l) // 65536) if w_ - y52o(f, l) // 65536 < y52o(f, l) % 65536 else 0
@table(3186032)
def lrz_t(w_: Nat) -> Real:
    c_ = y52k(w_ // 8)
    return lrz_g(w_, c_ // 1 % 2, c_ // 2 % 16384)
def lrz(f: Nat, l: Nat, J: Nat) -> Real:
    o_ = y52o(f, l)
    w_ = o_ // 65536 + J
    c_ = y52k(w_ // 8)
    return lrz_t(w_) if J < o_ % 65536 and c_ // 1 % 2 == f and c_ // 2 % 16384 == l else lrz_f(f, l, J)
def lq(k: Nat, f: Nat, g: Nat, l: Nat) -> Real:
    return sum((lv(k, f, l, r1)) * (sel(g, lmv(k, 0, l, r1), lmv(k, 1, l, r1))) for r1 in range(lln(l)))
assert all(psd(dno(m), lambda i, j: (dta(m, i) if i == j else 0) - c1g(1, m, i, j)) and all(0 <= dta(m, i) for i in range(dno(m))) for m in range(20))
@table(nM, nM)
def tkw(a: Nat, b: Nat) -> Real:
    return (dta(fam(a), fol(a)) + dta(fam(b), fol(b))) / 12 + 12
def xsq(w: Real, x: Real) -> Real:
    return w * (x * x)
def xms(f: Nat, s: Nat, c: Nat, d: Nat, t: Nat, l: Nat) -> Real:
    return sum(sum(xsq(tkw(a, foi(32 - t - fom(a) - 16, r1)), xdn(f, s, c, d, a, foi(32 - t - fom(a) - 16, r1)) - ld(0, f, t, l, a, foi(32 - t - fom(a) - 16, r1))) if foi(32 - t - fom(a) - 16, r1) <= a else 0 for r1 in range(fn1(32 - t - fom(a)))) for a in range(nM))
def xdl(f: Nat, s: Nat, c: Nat, d: Nat, a: Nat, b: Nat) -> Real:
    return tgs(f, c, a, b) + (gmd(1, f, c, fam(a), fol(a), fol(b)) if fom(a) + fom(b) == 8 else 0) + (gmd(1, f, c, fam(b), fol(b), fol(a)) if fom(b) + fom(a) == 8 else 0) if s == 2 else xdn(f, s, c, d, a, b)
def xlf(f: Nat, s: Nat, c: Nat, d: Nat, t: Nat, l: Nat) -> Real:
    return sum(sum(xsq(2, xdl(f, s, c, d, a, foi(32 - t - fom(a) - 16, r1)) - sel(f, lrz(0, l, rg(a, foi(32 - t - fom(a) - 16, r1)) - lof(l)), lrz(1, l, rg(a, foi(32 - t - fom(a) - 16, r1)) - lof(l)))) if foi(32 - t - fom(a) - 16, r1) <= a else 0 for r1 in range(fn0(32 - t - fom(a)))) for a in range(n0M))
def xlk_f(f: Nat, s: Nat, c: Nat, d: Nat) -> Real:
    return xlf(f, s, c, d, xot(s, c, d), lli(s, c, d))
def y53o(i0: Nat, i1: Nat, i2: Nat) -> Nat: ...
def y53k(i0: Nat) -> Nat: ...
def xlk_g(w_: Nat, f: Nat, s: Nat, c: Nat) -> Real:
    return xlk_f(f, s, c, w_ - y53o(f, s, c) // 65536) if w_ - y53o(f, s, c) // 65536 < y53o(f, s, c) % 65536 else 0
@table(43968)
def xlk_t(w_: Nat) -> Real:
    c_ = y53k(w_ // 8)
    return xlk_g(w_, c_ // 1 % 4, c_ // 4 % 4, c_ // 16 % 256)
def xlk(f: Nat, s: Nat, c: Nat, d: Nat) -> Real:
    o_ = y53o(f, s, c)
    w_ = o_ // 65536 + d
    c_ = y53k(w_ // 8)
    return xlk_t(w_) if d < o_ % 65536 and c_ // 1 % 4 == f and c_ // 4 % 4 == s and c_ // 16 % 256 == c else xlk_f(f, s, c, d)
def xde_f(f: Nat, s: Nat, c: Nat, d: Nat) -> Real:
    return sqrt(xms(f, s, c, d, xot(s, c, d), lli(s, c, d))) + (sqrt(mtt(f, c, 0) / dkk(c) + dkk(c) / 2 * mn2(f, c, 0)) if s == 2 else 0)
def y54o(i0: Nat, i1: Nat, i2: Nat) -> Nat: ...
def y54k(i0: Nat) -> Nat: ...
def xde_g(w_: Nat, f: Nat, s: Nat, c: Nat) -> Real:
    return xde_f(f, s, c, w_ - y54o(f, s, c) // 65536) if w_ - y54o(f, s, c) // 65536 < y54o(f, s, c) % 65536 else 0
@table(87808)
def xde_t(w_: Nat) -> Real:
    c_ = y54k(w_ // 8)
    return xde_g(w_, c_ // 1 % 4, c_ // 4 % 4, c_ // 16 % 256)
def xde(f: Nat, s: Nat, c: Nat, d: Nat) -> Real:
    o_ = y54o(f, s, c)
    w_ = o_ // 65536 + d
    c_ = y54k(w_ // 8)
    return xde_t(w_) if d < o_ % 65536 and c_ // 1 % 4 == f and c_ // 4 % 4 == s and c_ // 16 % 256 == c else xde_f(f, s, c, d)
def xvv(f: Nat, g: Nat, s: Nat, c: Nat, t: Nat, l: Nat) -> Real:
    return lq(0, f, g, l) + (sum(lv(0, f, l, r1) * ((gmd(0, g, c, fam(la(t, l, r1)), fol(la(t, l, r1)), fol(lb(t, l, r1))) if fom(la(t, l, r1)) + fom(lb(t, l, r1)) == 8 else 0) + sg(lps(l), (gmd(0, g, c, fam(lb(t, l, r1)), fol(lb(t, l, r1)), fol(la(t, l, r1))) if fom(lb(t, l, r1)) + fom(la(t, l, r1)) == 8 else 0))) for r1 in range(lln(l))) + sum(lv(0, g, l, r2) * ((gmd(0, f, c, fam(la(t, l, r2)), fol(la(t, l, r2)), fol(lb(t, l, r2))) if fom(la(t, l, r2)) + fom(lb(t, l, r2)) == 8 else 0) + sg(lps(l), (gmd(0, f, c, fam(lb(t, l, r2)), fol(lb(t, l, r2)), fol(la(t, l, r2))) if fom(lb(t, l, r2)) + fom(la(t, l, r2)) == 8 else 0))) for r2 in range(lln(l))) + llk(c, 0, f, g) if s == 2 else 0)
def xzz0(f: Nat, s: Nat, c: Nat, t: Nat, l: Nat) -> Real:
    return lq(1, f, f, l) + (4 * llk(c, 1, f, f) - 4 * sum(lv(1, f, l, r1) * ((gmd(1, f, c, fam(la(t, l, r1)), fol(la(t, l, r1)), fol(lb(t, l, r1))) if fom(la(t, l, r1)) + fom(lb(t, l, r1)) == 8 else 0) + sg(lps(l), (gmd(1, f, c, fam(lb(t, l, r1)), fol(lb(t, l, r1)), fol(la(t, l, r1))) if fom(lb(t, l, r1)) + fom(la(t, l, r1)) == 8 else 0))) for r1 in range(lln(l))) if s == 2 else 0)
def xzg0(f: Nat, g: Nat, s: Nat, c: Nat, t: Nat, l: Nat) -> Real:
    return sum(lv(1, f, l, r1) * (ld(0, g, t, l, la(t, l, r1), lb(t, l, r1)) + sg(lps(l), ld(0, g, t, l, lb(t, l, r1), la(t, l, r1)))) for r1 in range(lln(l))) + (sum(lv(1, f, l, r2) * ((gpm(g, c, 0, 0, fam(la(t, l, r2)), fol(la(t, l, r2)), fol(lb(t, l, r2))) if fom(la(t, l, r2)) + fom(lb(t, l, r2)) == 8 else 0) + sg(lps(l), (gpm(g, c, 0, 0, fam(lb(t, l, r2)), fol(lb(t, l, r2)), fol(la(t, l, r2))) if fom(lb(t, l, r2)) + fom(la(t, l, r2)) == 8 else 0))) for r2 in range(lln(l))) - 2 * sum(lv(0, g, l, r3) * ((gpm(f, c, 1, 1, fam(la(t, l, r3)), fol(la(t, l, r3)), fol(lb(t, l, r3))) if fom(la(t, l, r3)) + fom(lb(t, l, r3)) == 8 else 0) + sg(lps(l), (gpm(f, c, 1, 1, fam(lb(t, l, r3)), fol(lb(t, l, r3)), fol(la(t, l, r3))) if fom(lb(t, l, r3)) + fom(la(t, l, r3)) == 8 else 0))) for r3 in range(lln(l))) - 2 * lls(c, g, 0, 0, f, 1, 1) if s == 2 else 0)
def xzz(f: Nat, s: Nat, c: Nat, t: Nat, l: Nat) -> Real:
    return xzz0(f, s, c, t, l) + (2 * llx(c, f) - 2 * llk(c, 1, f, f) if s == 2 else 0)
def xzg(f: Nat, g: Nat, s: Nat, c: Nat, t: Nat, l: Nat) -> Real:
    return xzg0(f, g, s, c, t, l) + (lls(c, g, 0, 0, f, 1, 1) - lsx(c, g, f) if s == 2 else 0)
def xzG(f: Nat, g: Nat, s: Nat, c: Nat, d: Nat, t: Nat, l: Nat) -> Real:
    return sum(lv(1, f, l, r1) * (tgs(g, c, la(t, l, r1), lb(t, l, r1)) + sg(lps(l), tgs(g, c, lb(t, l, r1), la(t, l, r1)))) for r1 in range(lln(l))) - 2 * sum(tgs(g, c, a, b) * (gpm(f, c, 1, 1, fam(a), fol(a), fol(b)) if fom(a) + fom(b) == 8 else 0) for a in range(nM) for b in range(nM)) - 2 * sum((real(1) if m == 0 else real(2)) * sum(muu(g, c, m, j, i) * gpm(f, c, 1, 1, m, j, i) for i in range(dnp(dkl(c), m)) for j in range(dnp(dkl(c), m))) for m in range(20)) if s == 2 else sum(lv(1, f, l, r2) * (xdn(g, s, c, d, la(t, l, r2), lb(t, l, r2)) + sg(lps(l), xdn(g, s, c, d, lb(t, l, r2), la(t, l, r2)))) for r2 in range(lln(l)))
def xsg_f(f: Nat, s: Nat, c: Nat, d: Nat) -> Real:
    return sqrt(xvv(f, f, s, c, xot(s, c, d), lli(s, c, d)) - 2 * xzg(f, f, s, c, xot(s, c, d), lli(s, c, d)) + xzz(f, s, c, xot(s, c, d), lli(s, c, d)))
def xsg_g(w_: Nat, f: Nat, s: Nat, c: Nat) -> Real:
    return xsg_f(f, s, c, w_ - y54o(f, s, c) // 65536) if w_ - y54o(f, s, c) // 65536 < y54o(f, s, c) % 65536 else 0
@table(87808)
def xsg_t(w_: Nat) -> Real:
    c_ = y54k(w_ // 8)
    return xsg_g(w_, c_ // 1 % 4, c_ // 4 % 4, c_ // 16 % 256)
def xsg(f: Nat, s: Nat, c: Nat, d: Nat) -> Real:
    o_ = y54o(f, s, c)
    w_ = o_ // 65536 + d
    c_ = y54k(w_ // 8)
    return xsg_t(w_) if d < o_ % 65536 and c_ // 1 % 4 == f and c_ // 4 % 4 == s and c_ // 16 % 256 == c else xsg_f(f, s, c, d)
def xp1(g: Nat, s: Nat, c: Nat, d: Nat, t: Nat, l: Nat) -> Real:
    return xvv(0, g, s, c, t, l) + xzG(0, g, s, c, d, t, l) - xzg(0, g, s, c, t, l) + xzG(g, 0, s, c, d, t, l) - xzg(g, 0, s, c, t, l)
def xpv_f(g: Nat, s: Nat, c: Nat, d: Nat) -> Real:
    return xp1(g, s, c, d, xot(s, c, d), lli(s, c, d))
def y55o(i0: Nat, i1: Nat, i2: Nat) -> Nat: ...
def y55k(i0: Nat) -> Nat: ...
def xpv_g(w_: Nat, g: Nat, s: Nat, c: Nat) -> Real:
    return xpv_f(g, s, c, w_ - y55o(g, s, c) // 65536) if w_ - y55o(g, s, c) // 65536 < y55o(g, s, c) % 65536 else 0
@table(43840)
def xpv_t(w_: Nat) -> Real:
    c_ = y55k(w_ // 8)
    return xpv_g(w_, c_ // 1 % 2, c_ // 2 % 4, c_ // 8 % 256)
def xpv(g: Nat, s: Nat, c: Nat, d: Nat) -> Real:
    o_ = y55o(g, s, c)
    w_ = o_ // 65536 + d
    c_ = y55k(w_ // 8)
    return xpv_t(w_) if d < o_ % 65536 and c_ // 1 % 2 == g and c_ // 2 % 4 == s and c_ // 8 % 256 == c else xpv_f(g, s, c, d)
def xpe(g: Nat, s: Nat, c: Nat, d: Nat) -> Real:
    return xsg(0, s, c, d) * xde(g, s, c, d) + xde(0, s, c, d) * xsg(g, s, c, d) + xde(0, s, c, d) * xde(g, s, c, d)
def xnn(f: Nat, s: Nat, c: Nat, d: Nat) -> Real:
    return xsg(f, s, c, d) + xde(f, s, c, d)
@table(4, 2)
def xc0(f: Nat, s: Nat) -> Real:
    return sum(xnn(f, s, max(c, d), min(c, d)) ** 2 for c in range(n0M) for d in range(n0M))
@table(4, 2)
def xc1(f: Nat, s: Nat) -> Real:
    return sum(xnn(f, s, max(c, d), min(c, d)) ** 2 for c in range(nM) for d in range(nM)) - xc0(f, s)
def etD(f: Nat) -> Real:
    return show(4 * (show(sum(xnn(f, 2, k, 0) ** 2 for k in range(4))) + show(xc0(f, 0)) + show(xc0(f, 1)) + (sqrt(show(xc1(f, 0)) + show(xc1(f, 1))) + 1.415 * chn(f)) ** 2) + 2 * (4 * xc0(f, 1) + (2 * sqrt(xc1(f, 1)) + 2.83 * chn(f)) ** 2))
def etH(f: Nat) -> Real:
    return show(sum(xnn(0, 3, k, 0) * sqrt(mu2(f, f, k)) for k in range(4)))
def etL(f: Nat) -> Real:
    return show(cCY * (4 * sqrt(sum(xlk(f, 2, k, 0) for k in range(4)) + sum(xlk(f, 0, max(c, d), min(c, d)) for c in range(nM) for d in range(nM))) + 8 * sqrt(sum(xlk(f, 1, max(c, d), min(c, d)) for c in range(nM) for d in range(nM))) + 4 * sum(sqrt(xlk(0, 3, k, 0)) * sqrt(mu2(f, f, k)) for k in range(4))))
# res
def tda(i0: Nat, i1: Nat) -> Nat: ...
def tdb(i0: Nat, i1: Nat) -> Nat: ...
def tdi(i0: Nat, i1: Nat) -> Nat: ...
@table(4, 4, nM, nM)
def tH(f: Nat, k: Nat, a: Nat, b: Nat) -> Real:
    return (msm(0, f, k, fam(a), fol(a), fol(b)) if fom(a) + fom(b) == 8 else 0)
def tO(f: Nat, a: Nat, b: Nat, c: Nat, d: Nat) -> Real:
    return tF(f, a, b, c, d) - (sum(tH(f, k, a, b) * tth(k, c, d) for k in range(4)) if c < n0M and d < n0M and fom(c) + fom(d) == 8 else 0) + (sum(tH(f, k, a, d) * tth(k, c, b) for k in range(4)) if c < n0M and b < n0M and fom(c) + fom(b) == 8 else 0)
def tq1(f: Nat, b: Nat, c: Nat, d: Nat, u: Nat, m: Nat) -> Real:
    @table(fn1(u))
    def o(i: Nat) -> Real:
        return tO(f, foi(u - 16, i), b, c, d)
    return sum(0 if b == d or o(i) == 0 else o(i) * sum(dga(m, i, j) * o(j) for j in range(fn1(u))) for i in range(fn1(u)))
def tqO(f: Nat) -> Real:
    return show(sum(tq1(f, b, c, d, 32 - fom(b) - fom(c) - fom(d), fab(32 - fom(b) - fom(c) - fom(d) - 16)) for b in range(nM) for c in range(nM) for d in range(nM)))
def tqT(k: Nat) -> Real:
    return sum(tth(k, a, b) * sum(dga(fam(a), fol(a), r1) * tth(k, foi(fom(a), r1), b) for r1 in range(dno(fam(a)))) for a in range(nM) for b in range(nM))
def etT(f: Nat) -> Real:
    return show(sqrt(show(12 * mfl(f))) + 2 * sqrt(tqO(f)) + 4 * sum(sqrt(tqT(k)) * sqrt(mu2(f, f, k)) for k in range(4)))
@table(2, nM, nM, nM)
def tnz(g: Nat, b: Nat, c: Nat, d: Nat) -> Nat:
    return sum(0 if rn(g + 2, foi(32 - fom(b) - fom(c) - fom(d) - 16, r1), b, c, d) == 536870912 else 1 for r1 in range(fn1(32 - fom(b) - fom(c) - fom(d)))) if d <= c else 1
def thp_f(g: Nat, c: Nat, d: Nat, z: Nat) -> Real:
    return 0 if tnz(g, tdb(fom(c) + fom(d), z), c, d) == 0 else sum(dht(fam(tda(fom(c) + fom(d), z)), fol(tda(fom(c) + fom(d), z)), r1) * tP(g + 2, foi(fom(tda(fom(c) + fom(d), z)), r1), tdb(fom(c) + fom(d), z), c, d) for r1 in range(dno(fam(tda(fom(c) + fom(d), z)))))
def y56o(i0: Nat, i1: Nat, i2: Nat) -> Nat: ...
def y56k(i0: Nat) -> Nat: ...
def thp_g(w_: Nat, g: Nat, c: Nat, d: Nat) -> Real:
    return thp_f(g, c, d, w_ - y56o(g, c, d) // 65536) if w_ - y56o(g, c, d) // 65536 < y56o(g, c, d) % 65536 else 0
@table(52467712)
def thp_t(w_: Nat) -> Real:
    c_ = y56k(w_ // 64)
    return thp_g(w_, c_ // 1 % 2, c_ // 2 % 256, c_ // 512 % 256)
def thp(g: Nat, c: Nat, d: Nat, z: Nat) -> Real:
    o_ = y56o(g, c, d)
    w_ = o_ // 65536 + z
    c_ = y56k(w_ // 64)
    return thp_t(w_) if z < o_ % 65536 and c_ // 1 % 2 == g and c_ // 2 % 256 == c and c_ // 512 % 256 == d else thp_f(g, c, d, z)
assert all(tda(16 - fom(a) - fom(b), tdi(a, b)) == a and tdb(16 - fom(a) - fom(b), tdi(a, b)) == b for a in range(nM) for b in range(nM))
def thP(g: Nat, a: Nat, b: Nat, c: Nat, d: Nat) -> Real:
    return thp(g, max(c, d), min(c, d), tdi(a, b))
def tZ(f: Nat, s: Nat, a: Nat, b: Nat, c: Nat, d: Nat) -> Real:
    return ld(1, f, fom(c) + fom(d), lli(s, c, d), a, b) if d <= c else sg(s, ld(1, f, fom(d) + fom(c), lli(s, d, c), a, b))
@table(2, 4, nM, nM)
def tX(g: Nat, k: Nat, a: Nat, b: Nat) -> Real:
    return 4 * (ld(1, g + 2, 8, lli(2, k, 0), a, b) - sum(tZ(g + 2, 0, a, b, c, d) * tth(k, c, d) for c in range(n0M) for d in range(n0M))) + 8 * (mzs(g + 2, k, fam(a), fol(a), fol(b)) if fom(a) + fom(b) == 8 else 0) - 8 * sum(dht(fam(a), fol(a), r1) * tH(g + 2, k, foi(fom(a), r1), b) for r1 in range(dno(fam(a)))) if fom(a) + fom(b) == 8 else 0
def ty1(g: Nat, a: Nat, b: Nat, c: Nat, d: Nat) -> Real:
    return thP(g, a, b, c, d) + thP(g, b, a, c, d) + tZ(g + 2, 0, a, b, c, d) + (sum((tX(g, k, a, b) + tX(g, k, b, a)) / 8 * tth(k, c, d) for k in range(4)) if c < n0M and d < n0M and fom(c) + fom(d) == 8 else 0)
def ty2(g: Nat, a: Nat, b: Nat, c: Nat, d: Nat) -> Real:
    return 0 if rn(g + 2, a, b, c, d) == 536870912 and rn(0, a, b, c, d) == 536870912 else cE * tP(g + 2, a, b, c, d) + sel(g + 2, 0, 1) * cLAM * (dgd(a) + dgd(b) + dgd(c) + dgd(d) - cCO) * tP(0, a, b, c, d)
def tys(g: Nat, a: Nat, b: Nat, c: Nat, d: Nat) -> Real:
    return ty1(g, a, b, c, d) + ty1(g, c, d, a, b) - ty2(g, a, b, c, d)
def tzs(g: Nat, a: Nat, b: Nat, c: Nat, d: Nat) -> Real:
    return tZ(g + 2, 1, a, b, c, d) + tZ(g + 2, 1, c, d, a, b)
def tre(g: Nat, a: Nat, b: Nat, c: Nat, d: Nat) -> Real:
    return tys(g, a, b, c, d) - tys(g, a, d, c, b) + 2 * tzs(g, a, c, b, d) + tzs(g, a, d, b, c) + tzs(g, a, b, c, d)
def etR(g: Nat) -> Real:
    return show(sqrt(sum(sum(xsq(4, tre(g, a, b, c, foi(32 - fom(a) - fom(b) - fom(c) - 16, r1))) if foi(32 - fom(a) - fom(b) - fom(c) - 16, r1) < b else 0 for r1 in range(fn1(32 - fom(a) - fom(b) - fom(c)))) for a in range(nM) for b in range(nM) for c in range(a))))
@table(4, nM, nM)
def thh(k: Nat, a: Nat, b: Nat) -> Real:
    return sum(dht(fam(a), fol(a), r1) * tth(k, foi(fom(a), r1), b) for r1 in range(dno(fam(a))))
def et2(f: Nat) -> Real:
    return show(sum(sqrt(sum((4 * ld(1, 0, 8, lli(3, k, 0), a, b) + 4 * (thh(k, a, b) + thh(k, b, a)) - 4 * (cE + dep(k)) * tth(k, a, b)) ** 2 for a in range(nM) for b in range(nM))) * sqrt(mu2(f, f, k)) + 4 * cLAM * sqrt(sum(((dgd(a) + dgd(b) - dgk(k)) * tth(k, a, b)) ** 2 for a in range(nM) for b in range(nM))) * sqrt(mu2(0, 0, k)) for k in range(4)))
def etC(g: Nat) -> Real:
    return show(etL(g + 2) + etR(g) + 8 * sqrt(msl(g + 2)) + 8 * sqrt(sum(fde(g + 2, k, 1) ** 2 for k in range(4))))
cMU = 0.1135
@table(2)
def eta(g: Nat) -> Real:
    return show((sqrt(etD(g + 2)) + 2 * etH(g + 2)) ** 2 + etT(g + 2) ** 2 + show(64 * sum(mze(g + 2, k) for k in range(4)) / cNU1) + et2(g + 2) ** 2 / cNU2 + etC(g) ** 2 / cMU)
# pair
def hone_f(m: Nat, i: Nat, j: Nat) -> Real:
    return c1g(1, m, i, j) - sum(zs(A) * c1g(3 + A, m, i, j) for A in range(5))
def hone_g(w_: Nat, m: Nat, i: Nat) -> Real:
    return hone_f(m, i, w_ - y2o(m, i) // 65536) if w_ - y2o(m, i) // 65536 < y2o(m, i) % 65536 else 0
@table(3304)
def hone_t(w_: Nat) -> Real:
    c_ = y2k(w_ // 8)
    return hone_g(w_, c_ // 1 % 32, c_ // 32 % 64)
def hone(m: Nat, i: Nat, j: Nat) -> Real:
    o_ = y2o(m, i)
    w_ = o_ // 65536 + j
    c_ = y2k(w_ // 8)
    return hone_t(w_) if j < o_ % 65536 and c_ // 1 % 32 == m and c_ // 32 % 64 == i else hone_f(m, i, j)
def pNN(f: Nat, g: Nat) -> Real:
    return show(sum(sum(0 if rn(f, a, b, c, foi(32 - fom(a) - fom(b) - fom(c) - 16, r1)) == rn(f, a, foi(32 - fom(a) - fom(b) - fom(c) - 16, r1), c, b) else tF(f, a, b, c, foi(32 - fom(a) - fom(b) - fom(c) - 16, r1)) * (tF(g, a, b, c, foi(32 - fom(a) - fom(b) - fom(c) - 16, r1))) for r1 in range(fn1(32 - fom(a) - fom(b) - fom(c)))) for a in range(nM) for b in range(nM) for c in range(nM)) + 4 * sum(mu2(f, g, k) for k in range(4)))
@table(4, 4)
def pMH(k: Nat, l: Nat) -> Real:
    return 4 * sum(0 if fom(a) + fom(b) != 8 else tth(k, a, b) * sum(tth(l, c, d) * eri(0, a, b, c, d) for c in range(n0M) for d in range(n0M)) for a in range(n0M) for b in range(n0M)) + 8 * sum(tth(k, a, b) * sum(hone(fam(a), fol(a), r1) * tth(l, foi(fom(a), r1), b) for r1 in range(dno(fam(a)))) for a in range(nM) for b in range(nM))
@table(4, 4)
def pMG(k: Nat, l: Nat) -> Real:
    return 8 * sum(tth(k, a, b) * (dgd(a) * tth(l, a, b)) for a in range(nM) for b in range(nM))
pG = show(sum(sum(0 if rn(0, a, b, c, foi(32 - fom(a) - fom(b) - fom(c) - 16, r1)) == rn(0, a, foi(32 - fom(a) - fom(b) - fom(c) - 16, r1), c, b) else tF(0, a, b, c, foi(32 - fom(a) - fom(b) - fom(c) - 16, r1)) * (4 * dgd(a) * tF(0, a, b, c, foi(32 - fom(a) - fom(b) - fom(c) - 16, r1))) for r1 in range(fn1(32 - fom(a) - fom(b) - fom(c)))) for a in range(nM) for b in range(nM) for c in range(nM)) + sum(pMG(k, k) * mu2(0, 0, k) for k in range(4)))
pGe = show(sum(0 if k == l else abs(pMG(k, l)) * (sqrt(mu2(0, 0, k)) * sqrt(mu2(0, 0, l))) for k in range(4) for l in range(4)))
def phF(g: Nat, a: Nat, b: Nat, c: Nat, d: Nat) -> Real:
    return sum(hone(fam(a), fol(a), r1) * tF(g, foi(fom(a), r1), b, c, d) for r1 in range(dno(fam(a))))
def phu(f: Nat, g: Nat, k: Nat) -> Real:
    return sum(tgs(f, k, a, b) * (mhu(g, k, fam(a), fol(a), fol(b)) if fom(a) + fom(b) == 8 else 0) for a in range(nM) for b in range(nM))
@table(2)
def pH(g: Nat) -> Real:
    return show(4 * sum(sum(0 if rn(0, a, b, c, foi(32 - fom(a) - fom(b) - fom(c) - 16, r1)) == rn(0, a, foi(32 - fom(a) - fom(b) - fom(c) - 16, r1), c, b) else tF(0, a, b, c, foi(32 - fom(a) - fom(b) - fom(c) - 16, r1)) * (phF(g, a, b, c, foi(32 - fom(a) - fom(b) - fom(c) - 16, r1))) for r1 in range(fn1(32 - fom(a) - fom(b) - fom(c)))) for a in range(nM) for b in range(nM) for c in range(nM)) + 8 * sum(phu(g, 0, k) + phu(0, g, k) + sum((real(1) if m == 0 else real(2)) * sum(muu(0, k, m, i, j) * mhu(g, k, m, i, j) for j in range(dnp(dkl(k), m)) for i in range(dnp(dkl(k), m))) for m in range(20)) for k in range(4)) + sum(pMH(k, k) * mu2(0, g, k) for k in range(4)) + 4 * (sum(xpv(g, 2, k, 0) for k in range(4)) + sum(xpv(g, 0, max(c, d), min(c, d)) for c in range(nM) for d in range(nM))) + 12 * sum(xpv(g, 1, max(c, d), min(c, d)) for c in range(nM) for d in range(nM)))
def pcr(f: Nat) -> Real:
    return 5.66 * sqrt(xc1(f, 0) + xc1(f, 1)) + 11.32 * sqrt(xc1(f, 1))
@table(2)
def pHe(g: Nat) -> Real:
    return show(sum(0 if k == l else abs(pMH(k, l)) * (sqrt(mu2(0, 0, k)) * sqrt(mu2(g, g, l))) for k in range(4) for l in range(4)) + 4 * (sum(xpe(g, 2, k, 0) for k in range(4)) + sum(xpe(g, 0, max(c, d), min(c, d)) for c in range(nM) for d in range(nM))) + 12 * sum(xpe(g, 1, max(c, d), min(c, d)) for c in range(nM) for d in range(nM)) + (pcr(0) * chn(g) + pcr(g) * chn(0) + 24.03 * (chn(0) * chn(g))))
pN0 = pNN(0, 0)
pN1 = pNN(0, 1)
pN2 = pNN(1, 1)
@table(nM, nM)
def pga(a: Nat, e: Nat) -> Real:
    return 4 * sum(sum(tF(0, a, b, c, foi(32 - fom(a) - fom(b) - fom(c) - 16, r1)) * tF(0, e, b, c, foi(32 - fom(a) - fom(b) - fom(c) - 16, r1)) for r1 in range(fn0(32 - fom(a) - fom(b) - fom(c)))) for b in range(n0M) for c in range(n0M)) if fom(a) == fom(e) else 0
pg0 = show(sqrt(sum((pga(a, e) - (dgd(a) if a == e else 0)) ** 2 for a in range(nM) for e in range(nM))) + (4 * pN0 - sum(pga(a, a) for a in range(nM))))
assert 1.984 <= dgd(0) and dgd(0) <= 1.997 and 1.984 <= dgd(1) and dgd(1) <= 1.997 and all(a < 2 or 0 <= dgd(a) and dgd(a) <= 0.007 and (a < n0M or dgd(a) == 0) for a in range(nM))
assert 0.4975 <= show(tF(0, 0, 0, 1, 1)) and abs(pN0 - 1) <= 0.000001 and abs(pN1) <= 0.0001 and pN2 <= 0.0036
pOO = show(abs(pG - cCO * pN0) + pGe)
pR0 = show(abs(pH(0) - cE * pN0) + pHe(0))
pR1 = show(pH(1) - cE * pN1 - cLAM * (pG - cCO * pN0))
pRe = show(pHe(1) + cLAM * pGe)
pBase = show(8 + sum(dgd(a) ** 2 for a in range(nM)) - 2 * cCO)
# fin
pRM = sqrt(0.00118)
cSL = 0.000725
cLO = 0.06984
cHI = 0.08055
pER = show(pRe + cLAM * pOO / 2 + 0.0000013 + 1.003 * (pR0 + (eta(0) + eta(1)) / 2) * (0.000101 + 0.06 * pRM))
pLO = show(pBase + 4 / cLAM * (pR1 - pER - eta(0) / 4) - cSL)
pHI = show(pBase + 4 / cLAM * (pR1 + pER + eta(1) / 4))
assert pg0 <= 0.1 and 0 <= cMU and 0.3 <= cLAM and cLAM <= 1 and 0 < eta(0) and 0 < eta(1) and 0 <= pRM and pRM <= 0.037 and eta(0) + eta(1) + 0.000001 <= 7.92 * cLAM * pRM ** 2 and pR0 <= 0.0009 and abs(pR1) + pRe <= 0.0005 and pOO <= 0.001 and cLAM <= cB and 0.99 * cLAM + 0.001 <= cEA - cMU - cE - 3.01 * cB and 7.92 <= cCO and cCO <= 7.926
assert all((2.641 * (pRM * (real(i) + 1) / 100000) + 5.66 * (pRM * (real(i) + 1) / 100000) ** 2 + pg0 + 0.00001) ** 2 <= 7.76 * (pRM * i / 100000) ** 2 + cSL for i in range(100001))
assert cLO + 0.0000001 <= pLO and pHI + 0.0000001 < cHI
# one
def dcb(i0: Nat, i1: Nat, i2: Nat) -> Real: ...
def dai(i0: Nat, i1: Nat, i2: Nat) -> Real: ...
def oca_f(m: Nat, j: Nat, p: Nat) -> Real:
    return dcx(5, m, j, p) - (0 if j < dns(m) else cpad(m, j - dns(m), p))
def y57o(i0: Nat, i1: Nat) -> Nat: ...
def y57k(i0: Nat) -> Nat: ...
def oca_g(w_: Nat, m: Nat, j: Nat) -> Real:
    return oca_f(m, j, w_ - y57o(m, j) // 65536) if w_ - y57o(m, j) // 65536 < y57o(m, j) % 65536 else 0
@table(67184)
def oca_t(w_: Nat) -> Real:
    c_ = y57k(w_ // 8)
    return oca_g(w_, c_ // 1 % 32, c_ // 32 % 128)
def oca(m: Nat, j: Nat, p: Nat) -> Real:
    o_ = y57o(m, j)
    w_ = o_ // 65536 + p
    c_ = y57k(w_ // 8)
    return oca_t(w_) if p < o_ % 65536 and c_ // 1 % 32 == m and c_ // 32 % 128 == j else oca_f(m, j, p)
def och_f(m: Nat, j: Nat, p: Nat) -> Real:
    return 0 if j < dns(m) else sum((dht(m, r1, j - dns(m))) * (cpad(m, r1, p)) for r1 in range(dno(m)))
def och_g(w_: Nat, m: Nat, j: Nat) -> Real:
    return och_f(m, j, w_ - y57o(m, j) // 65536) if w_ - y57o(m, j) // 65536 < y57o(m, j) % 65536 else 0
@table(67184)
def och_t(w_: Nat) -> Real:
    c_ = y57k(w_ // 8)
    return och_g(w_, c_ // 1 % 32, c_ // 32 % 128)
def och(m: Nat, j: Nat, p: Nat) -> Real:
    o_ = y57o(m, j)
    w_ = o_ // 65536 + p
    c_ = y57k(w_ // 8)
    return och_t(w_) if p < o_ % 65536 and c_ // 1 % 32 == m and c_ // 32 % 128 == j else och_f(m, j, p)
def ocz_f(m: Nat, j: Nat, p: Nat) -> Real:
    return och(m, j, p) - cEPS * dcx(5, m, j, p) - sum(zs(A) * dcx(A, m, j, p) for A in range(5)) - sum((dcb(m, j, r1)) * (csrc(m, r1, p)) for r1 in range(dns(m)))
def ocz_g(w_: Nat, m: Nat, j: Nat) -> Real:
    return ocz_f(m, j, w_ - y57o(m, j) // 65536) if w_ - y57o(m, j) // 65536 < y57o(m, j) % 65536 else 0
@table(67184)
def ocz_t(w_: Nat) -> Real:
    c_ = y57k(w_ // 8)
    return ocz_g(w_, c_ // 1 % 32, c_ // 32 % 128)
def ocz(m: Nat, j: Nat, p: Nat) -> Real:
    o_ = y57o(m, j)
    w_ = o_ // 65536 + p
    c_ = y57k(w_ // 8)
    return ocz_t(w_) if p < o_ % 65536 and c_ // 1 % 32 == m and c_ // 32 % 128 == j else ocz_f(m, j, p)
def ohh_f(m: Nat, p: Nat, q: Nat) -> Real:
    return pgs(4, 1, m, p, q) - sum(zs(A) * pgs(4, 3 + A, m, p, q) for A in range(5))
def y58o(i0: Nat, i1: Nat) -> Nat: ...
def y58k(i0: Nat) -> Nat: ...
def ohh_g(w_: Nat, m: Nat, p: Nat) -> Real:
    return ohh_f(m, p, w_ - y58o(m, p) // 65536) if w_ - y58o(m, p) // 65536 < y58o(m, p) % 65536 else 0
@table(487096)
def ohh_t(w_: Nat) -> Real:
    c_ = y58k(w_ // 8)
    return ohh_g(w_, c_ // 1 % 32, c_ // 32 % 1024)
def ohh(m: Nat, p: Nat, q: Nat) -> Real:
    o_ = y58o(m, p)
    w_ = o_ // 65536 + q
    c_ = y58k(w_ // 8)
    return ohh_t(w_) if q < o_ % 65536 and c_ // 1 % 32 == m and c_ // 32 % 1024 == p else ohh_f(m, p, q)
def oxh_f(m: Nat, j: Nat, p: Nat) -> Real:
    return sum((dcx(5, m, j, r1)) * (ohh(m, p, r1)) for r1 in range(dnp(4, m)))
def oxh_g(w_: Nat, m: Nat, j: Nat) -> Real:
    return oxh_f(m, j, w_ - y57o(m, j) // 65536) if w_ - y57o(m, j) // 65536 < y57o(m, j) % 65536 else 0
@table(67184)
def oxh_t(w_: Nat) -> Real:
    c_ = y57k(w_ // 8)
    return oxh_g(w_, c_ // 1 % 32, c_ // 32 % 128)
def oxh(m: Nat, j: Nat, p: Nat) -> Real:
    o_ = y57o(m, j)
    w_ = o_ // 65536 + p
    c_ = y57k(w_ // 8)
    return oxh_t(w_) if p < o_ % 65536 and c_ // 1 % 32 == m and c_ // 32 % 128 == j else oxh_f(m, j, p)
def oxs_f(m: Nat, j: Nat, p: Nat) -> Real:
    return sum((dcx(5, m, j, r1)) * (pgs(4, 0, m, p, r1)) for r1 in range(dnp(4, m)))
def oxs_g(w_: Nat, m: Nat, j: Nat) -> Real:
    return oxs_f(m, j, w_ - y57o(m, j) // 65536) if w_ - y57o(m, j) // 65536 < y57o(m, j) % 65536 else 0
@table(67184)
def oxs_t(w_: Nat) -> Real:
    c_ = y57k(w_ // 8)
    return oxs_g(w_, c_ // 1 % 32, c_ // 32 % 128)
def oxs(m: Nat, j: Nat, p: Nat) -> Real:
    o_ = y57o(m, j)
    w_ = o_ // 65536 + p
    c_ = y57k(w_ // 8)
    return oxs_t(w_) if p < o_ % 65536 and c_ // 1 % 32 == m and c_ // 32 % 128 == j else oxs_f(m, j, p)
def oag_f(t: Nat, m: Nat, j: Nat, p: Nat) -> Real:
    return sum((oca(m, j, r1)) * (pgs(4, t, m, p, r1)) for r1 in range(dnp(4, m)))
def y59o(i0: Nat, i1: Nat, i2: Nat) -> Nat: ...
def y59k(i0: Nat) -> Nat: ...
def oag_g(w_: Nat, t: Nat, m: Nat, j: Nat) -> Real:
    return oag_f(t, m, j, w_ - y59o(t, m, j) // 65536) if w_ - y59o(t, m, j) // 65536 < y59o(t, m, j) % 65536 else 0
@table(537472)
def oag_t(w_: Nat) -> Real:
    c_ = y59k(w_ // 8)
    return oag_g(w_, c_ // 1 % 8, c_ // 8 % 32, c_ // 256 % 128)
def oag(t: Nat, m: Nat, j: Nat, p: Nat) -> Real:
    o_ = y59o(t, m, j)
    w_ = o_ // 65536 + p
    c_ = y59k(w_ // 8)
    return oag_t(w_) if p < o_ % 65536 and c_ // 1 % 8 == t and c_ // 8 % 32 == m and c_ // 256 % 128 == j else oag_f(t, m, j, p)
def ozs_f(m: Nat, j: Nat, p: Nat) -> Real:
    return sum((ocz(m, j, r1)) * (pgs(4, 0, m, p, r1)) for r1 in range(dnp(4, m)))
def ozs_g(w_: Nat, m: Nat, j: Nat) -> Real:
    return ozs_f(m, j, w_ - y57o(m, j) // 65536) if w_ - y57o(m, j) // 65536 < y57o(m, j) % 65536 else 0
@table(67184)
def ozs_t(w_: Nat) -> Real:
    c_ = y57k(w_ // 8)
    return ozs_g(w_, c_ // 1 % 32, c_ // 32 % 128)
def ozs(m: Nat, j: Nat, p: Nat) -> Real:
    o_ = y57o(m, j)
    w_ = o_ // 65536 + p
    c_ = y57k(w_ // 8)
    return ozs_t(w_) if p < o_ % 65536 and c_ // 1 % 32 == m and c_ // 32 % 128 == j else ozs_f(m, j, p)
def oyr_f(A: Nat, m: Nat, j: Nat, p: Nat) -> Real:
    return sum((dcx(A, m, j, r1)) * (pgs(4, 8 + A, m, p, r1)) for r1 in range(dnp(4, m)))
def y60o(i0: Nat, i1: Nat, i2: Nat) -> Nat: ...
def y60k(i0: Nat) -> Nat: ...
def oyr_g(w_: Nat, A: Nat, m: Nat, j: Nat) -> Real:
    return oyr_f(A, m, j, w_ - y60o(A, m, j) // 65536) if w_ - y60o(A, m, j) // 65536 < y60o(A, m, j) % 65536 else 0
@table(335920)
def oyr_t(w_: Nat) -> Real:
    c_ = y60k(w_ // 8)
    return oyr_g(w_, c_ // 1 % 8, c_ // 8 % 32, c_ // 256 % 128)
def oyr(A: Nat, m: Nat, j: Nat, p: Nat) -> Real:
    o_ = y60o(A, m, j)
    w_ = o_ // 65536 + p
    c_ = y60k(w_ // 8)
    return oyr_t(w_) if p < o_ % 65536 and c_ // 1 % 8 == A and c_ // 8 % 32 == m and c_ // 256 % 128 == j else oyr_f(A, m, j, p)
def oss_f(m: Nat, j: Nat, p: Nat) -> Real:
    return sum((csrc(m, j, r1)) * (pgs(4, 0, m, p, r1)) for r1 in range(dnp(4, m)))
def oss_g(w_: Nat, m: Nat, j: Nat) -> Real:
    return oss_f(m, j, w_ - y16o(m, j) // 65536) if w_ - y16o(m, j) // 65536 < y16o(m, j) % 65536 else 0
@table(29816)
def oss_t(w_: Nat) -> Real:
    c_ = y16k(w_ // 8)
    return oss_g(w_, c_ // 1 % 32, c_ // 32 % 64)
def oss(m: Nat, j: Nat, p: Nat) -> Real:
    o_ = y16o(m, j)
    w_ = o_ // 65536 + p
    c_ = y16k(w_ // 8)
    return oss_t(w_) if p < o_ % 65536 and c_ // 1 % 32 == m and c_ // 32 % 64 == j else oss_f(m, j, p)
def oat_f(m: Nat, j: Nat, i: Nat) -> Real:
    return sum((dcx(5, m, j, r1)) * (oss(m, i, r1)) for r1 in range(dnp(4, m)))
def y61o(i0: Nat, i1: Nat) -> Nat: ...
def y61k(i0: Nat) -> Nat: ...
def oat_g(w_: Nat, m: Nat, j: Nat) -> Real:
    return oat_f(m, j, w_ - y61o(m, j) // 65536) if w_ - y61o(m, j) // 65536 < y61o(m, j) % 65536 else 0
@table(4928)
def oat_t(w_: Nat) -> Real:
    c_ = y61k(w_ // 8)
    return oat_g(w_, c_ // 1 % 32, c_ // 32 % 128)
def oat(m: Nat, j: Nat, i: Nat) -> Real:
    o_ = y61o(m, j)
    w_ = o_ // 65536 + i
    c_ = y61k(w_ // 8)
    return oat_t(w_) if i < o_ % 65536 and c_ // 1 % 32 == m and c_ // 32 % 128 == j else oat_f(m, j, i)
def obt(m: Nat, j: Nat, i: Nat) -> Real:
    return nid(j, i) - (oat(m, j, i) if i < dn0(m) else 0)
def osf(m: Nat, j: Nat, i: Nat) -> Real:
    return 0 if j < dns(m) else nid(j - dns(m), i)
def opm_f(m: Nat, i: Nat, j: Nat) -> Real:
    return sum((2 * oca(m, i, r1) - dcx(5, m, i, r1)) * (oxh(m, j, r1)) for r1 in range(dnp(4, m))) + sum((2 * och(m, i, r2) - cEPS * dcx(5, m, i, r2)) * (oxs(m, j, r2)) for r2 in range(dnp(4, m))) - 1 / cOM * (sum((oca(m, i, r3)) * (oag(2, m, j, r3)) for r3 in range(dnp(4, m))) + 2 * sum((ocz(m, i, r4)) * (oag(1, m, j, r4)) for r4 in range(dnp(4, m))) + sum((ocz(m, i, r5)) * (ozs(m, j, r5)) for r5 in range(dnp(4, m)))) - 1 / cTH1 * sum(zs(A) * (sum((oca(m, i, r6)) * (oag(3 + A, m, j, r6)) for r6 in range(dnp(4, m))) - 2 * sum((dcx(A, m, i, r7)) * (oag(0, m, j, r7)) for r7 in range(dnp(4, m))) + sum((dcx(A, m, i, r8)) * (oyr(A, m, j, r8)) for r8 in range(dnp(4, m)))) for A in range(5)) - sum((oat(m, i, r9)) * (sum(oat(m, j, q) * dml(m, r9, q) for q in range(dn0(m)))) for r9 in range(dn0(m))) + sum((osf(m, i, r10)) * (sum(osf(m, j, q) * dga(m, r10, q) for q in range(dno(m)))) for r10 in range(dno(m))) - sum((obt(m, i, r11)) * (sum(obt(m, j, q) * (ddd(m, r11) if r11 == q else 0) for q in range(dns(m)))) for r11 in range(dns(m)))
def y62o(i0: Nat, i1: Nat) -> Nat: ...
def y62k(i0: Nat) -> Nat: ...
def opm_g(w_: Nat, m: Nat, i: Nat) -> Real:
    return opm_f(m, i, w_ - y62o(m, i) // 65536) if w_ - y62o(m, i) // 65536 < y62o(m, i) % 65536 else 0
@table(10280)
def opm_t(w_: Nat) -> Real:
    c_ = y62k(w_ // 8)
    return opm_g(w_, c_ // 1 % 32, c_ // 32 % 128)
def opm(m: Nat, i: Nat, j: Nat) -> Real:
    o_ = y62o(m, i)
    w_ = o_ // 65536 + j
    c_ = y62k(w_ // 8)
    return opm_t(w_) if j < o_ % 65536 and c_ // 1 % 32 == m and c_ // 32 % 128 == i else opm_f(m, i, j)
assert all(psd(dns(m), lambda i, j: sum((oat(m, r1, i)) * (dai(m, j, r1)) for r1 in range(dns(m))) - (0.5 if i == j else 0)) for m in range(20))
assert all(psd(dns(m) + dno(m), lambda i, j: opm(m, i, j)) for m in range(20))
assert all(0 < ddd(m, i) for m in range(20) for i in range(dns(m)))
# box
def nB_d() -> Nat: ...
nB = nB_d()
def nE_d() -> Nat: ...
nE = nE_d()
def nN_d() -> Nat: ...
nN = nN_d()
def nG_d() -> Nat: ...
nG = nG_d()
def nS_d() -> Nat: ...
nS = nS_d()
def nT_d() -> Nat: ...
nT = nT_d()
cK1 = 0.28
cK2 = 0.1
cC1 = 1.7
cC2 = 0.1
def bgp(i0: Nat) -> Real: ...
def bix(i0: Nat, i1: Nat, i2: Nat) -> Nat: ...
def bw(i0: Nat) -> Real: ...
def btr(i0: Nat, i1: Nat) -> Nat: ...
def btg(i0: Nat) -> Real: ...
def bka(i0: Nat) -> Real: ...
def bkb(i0: Nat) -> Real: ...
def bcap(i0: Nat) -> Real: ...
def bsm(i0: Nat) -> Nat: ...
def bsj(i0: Nat) -> Nat: ...
def bcc(i0: Nat, i1: Nat) -> Real: ...
def bcs(i0: Nat) -> Real: ...
def blo(b: Nat, k: Nat) -> Real:
    return bgp(bix(b, 0, k))
def bhi(b: Nat, k: Nat) -> Real:
    return bgp(bix(b, 1, k))
def bds(l: Real, u: Real, c: Real) -> Real:
    return max(max(l - c, c - u), 0) ** 2
def bvm(b: Nat) -> Real:
    return (1 + cTH + cTH1) * sum(zs(A) / max(sqrt(bds(blo(b, 0), bhi(b, 0), 0) + bds(blo(b, 1), bhi(b, 1), 0) + bds(blo(b, 2), bhi(b, 2), rs(A))), 1 / bcap(A)) for A in range(5))
assert all(0 < bcap(A) for A in range(5)) and cK1 + cK2 + cKAP + 2 * sum((1 + cTH + cTH1) * zs(A) / bcap(A) for A in range(5)) <= 1
assert all(0 < bw(b) and all(blo(b, k) < bhi(b, k) and bw(b) * (bhi(b, k) - blo(b, k)) ** 2 <= 4.93 * cK1 for k in range(3)) for b in range(nB))
assert all(bhi(i, 2) <= blo(j, 2) or bhi(j, 2) <= blo(i, 2) or bhi(i, 1) <= blo(j, 1) or bhi(j, 1) <= blo(i, 1) or bhi(i, 0) <= blo(j, 0) or bhi(j, 0) <= blo(i, 0) for i in range(nB) for j in range(i))
assert all(bvm(b) <= cC1 + bw(b) if b < nB else bvm(b) <= cC1 if b < nE else btr(b, 0) < 3 and btr(b, 1) < b and btr(b, 2) < b and bix(btr(b, 1), 1, btr(b, 0)) == bix(btr(b, 2), 0, btr(b, 0)) and all(bix(btr(b, 1), 0, k) == bix(b, 0, k) and bix(btr(b, 2), 1, k) == bix(b, 1, k) and (k == btr(b, 0) or bix(btr(b, 1), 1, k) == bix(b, 1, k) and bix(btr(b, 2), 0, k) == bix(b, 0, k)) for k in range(3)) for b in range(nN + 1))
assert blo(nN, 0) <= -5.7 and 5.7 <= bhi(nN, 0) and blo(nN, 1) <= -5.7 and 5.7 <= bhi(nN, 1) and blo(nN, 2) <= -7.49 and 7.49 <= bhi(nN, 2)
def bgm(T: Real) -> Real:
    return cK2 * T + cKAP * (T * cLA / (T + cLA)) + cC2
assert all(0 < bka(j) and 0 <= bkb(j) for j in range(9)) and 0 <= bkb(9) and btg(0) <= 0 and 0 <= btg(nT) and 1 <= bkb(9) * bgm(btg(nT)) and all(0 <= btg(i) and 1 <= (bkb(9) + sum(bkb(j) * (nm0(0, bka(j)) * exp(-btg(i + 1) / (2 * bka(j)))) for j in range(9))) * bgm(btg(i)) for i in range(nT))
def bmi(n: Nat, p: Real, x: Real) -> Real:
    return sqrt(PI) / (2 * sqrt(p)) * erf(sqrt(p) * x) if n == 0 else -exp(-p * x ** 2) / (2 * p) if n == 1 else ((n - 1) * bmi(n - 2, p, x) - x ** (n - 1) * exp(-p * x ** 2)) / (2 * p)
def bdd(p: Real, x: Real) -> Real:
    return x * bmi(0, p, x) - bmi(1, p, x)
@table(nG, nG, 9)
def bdt(g: Nat, h: Nat, j: Nat) -> Real:
    return bdd(bka(j), bgp(g) - bgp(h))
def bkk_f(i: Nat, b: Nat) -> Real:
    return bkb(9) * prod(max(min(bhi(i, k), bhi(b, k)) - max(blo(i, k), blo(b, k)), 0) for k in range(3)) + sum(bkb(j) * prod(bdt(bix(i, 1, k), bix(b, 0, k), j) - bdt(bix(i, 1, k), bix(b, 1, k), j) - (bdt(bix(i, 0, k), bix(b, 0, k), j) - bdt(bix(i, 0, k), bix(b, 1, k), j)) for k in range(3)) for j in range(9))
def y63o(i0: Nat) -> Nat: ...
def y63k(i0: Nat) -> Nat: ...
def bkk_g(w_: Nat, i: Nat) -> Real:
    return bkk_f(i, w_ - y63o(i) // 65536) if w_ - y63o(i) // 65536 < y63o(i) % 65536 else 0
@table(4681728)
def bkk_t(w_: Nat) -> Real:
    c_ = y63k(w_ // 64)
    return bkk_g(w_, c_ // 1 % 4096)
def bkk(i: Nat, b: Nat) -> Real:
    o_ = y63o(i)
    w_ = o_ // 65536 + b
    c_ = y63k(w_ // 64)
    return bkk_t(w_) if b < o_ % 65536 and c_ // 1 % 4096 == i else bkk_f(i, b)
def bse(j: Nat, p: Real) -> Real:
    return p if j == 9 else bka(j) * p / (bka(j) + p)
def bsc(j: Nat, m: Nat, p: Real) -> Real:
    return bkb(j) if j == 9 else bkb(j) * ((bka(j) / (bka(j) + p)) ** m * nm0(0, bka(j) + p))
def bam(u: Nat) -> Nat:
    return (u - 4) + (4 - u)
def bxt_f(m: Nat, p: Nat, j: Nat, n: Nat, g: Nat) -> Real:
    return bmi(n, bse(j, pex(4, m, p)), bgp(g))
def y64o(i0: Nat, i1: Nat, i2: Nat, i3: Nat) -> Nat: ...
def y64k(i0: Nat) -> Nat: ...
def bxt_g(w_: Nat, m: Nat, p: Nat, j: Nat, n: Nat) -> Real:
    return bxt_f(m, p, j, n, w_ - y64o(m, p, j, n) // 65536) if w_ - y64o(m, p, j, n) // 65536 < y64o(m, p, j, n) % 65536 else 0
@table(1171920)
def bxt_t(w_: Nat) -> Real:
    c_ = y64k(w_ // 8)
    return bxt_g(w_, c_ // 1 % 8, c_ // 8 % 256, c_ // 2048 % 16, c_ // 32768 % 8)
def bxt(m: Nat, p: Nat, j: Nat, n: Nat, g: Nat) -> Real:
    o_ = y64o(m, p, j, n)
    w_ = o_ // 65536 + g
    c_ = y64k(w_ // 8)
    return bxt_t(w_) if g < o_ % 65536 and c_ // 1 % 8 == m and c_ // 8 % 256 == p and c_ // 2048 % 16 == j and c_ // 32768 % 8 == n else bxt_f(m, p, j, n, g)
def bzt_f(m: Nat, p: Nat, j: Nat, g: Nat) -> Real:
    return bsc(j, m, pex(4, m, p)) * bmi(0, bse(j, pex(4, m, p)), bgp(g) - pce(4, m, p))
def y65o(i0: Nat, i1: Nat, i2: Nat) -> Nat: ...
def y65k(i0: Nat) -> Nat: ...
def bzt_g(w_: Nat, m: Nat, p: Nat, j: Nat) -> Real:
    return bzt_f(m, p, j, w_ - y65o(m, p, j) // 65536) if w_ - y65o(m, p, j) // 65536 < y65o(m, p, j) % 65536 else 0
@table(557840)
def bzt_t(w_: Nat) -> Real:
    c_ = y65k(w_ // 8)
    return bzt_g(w_, c_ // 1 % 8, c_ // 8 % 256, c_ // 2048 % 16)
def bzt(m: Nat, p: Nat, j: Nat, g: Nat) -> Real:
    o_ = y65o(m, p, j)
    w_ = o_ // 65536 + g
    c_ = y65k(w_ // 8)
    return bzt_t(w_) if g < o_ % 65536 and c_ // 1 % 8 == m and c_ // 8 % 256 == p and c_ // 2048 % 16 == j else bzt_f(m, p, j, g)
@table(9, 5)
def bhs(u: Nat, n: Nat) -> Real:
    return (-1) ** (n // 2) * ((-1) ** n if u < 4 else 1)
def bpp(b: Nat, u: Nat, m: Nat, p: Nat) -> Real:
    return sum(sum(ch(m, n) * bhs(u, n) * ((bxt(m, p, j, m - n, bix(b, 1, 0)) - bxt(m, p, j, m - n, bix(b, 0, 0))) * (bxt(m, p, j, n, bix(b, 1, 1)) - bxt(m, p, j, n, bix(b, 0, 1)))) for n in range(m + 1)) * (bzt(m, p, j, bix(b, 1, 2)) - bzt(m, p, j, bix(b, 0, 2))) for j in range(10))
def bpt_f(b: Nat, u: Nat, p: Nat) -> Real:
    return bpp(b, u, bam(u), p)
def y66o(i0: Nat, i1: Nat) -> Nat: ...
def y66k(i0: Nat) -> Nat: ...
def bpt_g(w_: Nat, b: Nat, u: Nat) -> Real:
    return bpt_f(b, u, w_ - y66o(b, u) // 65536) if w_ - y66o(b, u) // 65536 < y66o(b, u) % 65536 else 0
@table(1865248)
def bpt_t(w_: Nat) -> Real:
    c_ = y66k(w_ // 8)
    return bpt_g(w_, c_ // 1 % 4096, c_ // 4096 % 16)
def bpt(b: Nat, u: Nat, p: Nat) -> Real:
    o_ = y66o(b, u)
    w_ = o_ // 65536 + p
    c_ = y66k(w_ // 8)
    return bpt_t(w_) if p < o_ % 65536 and c_ // 1 % 4096 == b and c_ // 4096 % 16 == u else bpt_f(b, u, p)
@table(nB, nS)
def bbs(b: Nat, i: Nat) -> Real:
    return sum((csrc(bam(bsm(i)), bsj(i), r1)) * (bpt(b, bsm(i), r1)) for r1 in range(dnq(bam(bsm(i)))))
def bkp_f(m: Nat, p: Nat, q: Nat) -> Real:
    return sum(bsc(j, m, pex(4, m, q)) * nss(m, pex(4, m, p), pce(4, m, p), bse(j, pex(4, m, q)), pce(4, m, q)) for j in range(10))
def y67o(i0: Nat, i1: Nat) -> Nat: ...
def y67k(i0: Nat) -> Nat: ...
def bkp_g(w_: Nat, m: Nat, p: Nat) -> Real:
    return bkp_f(m, p, w_ - y67o(m, p) // 65536) if w_ - y67o(m, p) // 65536 < y67o(m, p) % 65536 else 0
@table(41848)
def bkp_t(w_: Nat) -> Real:
    c_ = y67k(w_ // 8)
    return bkp_g(w_, c_ // 1 % 32, c_ // 32 % 256)
def bkp(m: Nat, p: Nat, q: Nat) -> Real:
    o_ = y67o(m, p)
    w_ = o_ // 65536 + q
    c_ = y67k(w_ // 8)
    return bkp_t(w_) if q < o_ % 65536 and c_ // 1 % 32 == m and c_ // 32 % 256 == p else bkp_f(m, p, q)
def bkh_f(m: Nat, i: Nat, p: Nat) -> Real:
    return sum((csrc(m, i, r1)) * (bkp(m, p, r1)) for r1 in range(dnq(m)))
def y68o(i0: Nat, i1: Nat) -> Nat: ...
def y68k(i0: Nat) -> Nat: ...
def bkh_g(w_: Nat, m: Nat, i: Nat) -> Real:
    return bkh_f(m, i, w_ - y68o(m, i) // 65536) if w_ - y68o(m, i) // 65536 < y68o(m, i) % 65536 else 0
@table(9088)
def bkh_t(w_: Nat) -> Real:
    c_ = y68k(w_ // 8)
    return bkh_g(w_, c_ // 1 % 32, c_ // 32 % 64)
def bkh(m: Nat, i: Nat, p: Nat) -> Real:
    o_ = y68o(m, i)
    w_ = o_ // 65536 + p
    c_ = y68k(w_ // 8)
    return bkh_t(w_) if p < o_ % 65536 and c_ // 1 % 32 == m and c_ // 32 % 64 == i else bkh_f(m, i, p)
@table(nS, nS)
def bks(i: Nat, j: Nat) -> Real:
    return sum((csrc(bam(bsm(i)), bsj(i), r1)) * (bkh(bam(bsm(i)), bsj(j), r1)) for r1 in range(dnq(bam(bsm(i))))) if bsm(i) == bsm(j) else 0
@table(nB, nS)
def bco(b: Nat, i: Nat) -> Real:
    return bcs(b) * bcc(b, i)
@table(nB, nS)
def bee(b: Nat, i: Nat) -> Real:
    return sum((bks(i, r1)) * (bco(b, r1)) for r1 in range(nS)) - 2 * bbs(b, i)
assert all(bsm(i) < 9 and bsj(i) < dns(bam(bsm(i))) for i in range(nS)) and all(dnp(0, m) <= dnq(m) and dnq(m) <= dnp(4, m) for m in range(20))
assert psd(nB, lambda i, j: ((bhi(i, 0) - blo(i, 0)) * (bhi(i, 1) - blo(i, 1)) * (bhi(i, 2) - blo(i, 2)) / bw(i) if i == j else 0) - (bkk(i, j) if j <= i else bkk(j, i)) - sum((bco(i, r1)) * (bee(j, r1)) for r1 in range(nS)))
```

The certificate's arrays, by value or by size: dnp: 7 × 20; pex: 7 × 20 × 513; pce: 7 × 20 × 513; dno = [46, 25, 13, 7, 4, 0, 0, 0, 0, 0, 0, 0, 0, 0, 0, 0, 0, 0, 0, 0]; dn0 = [19, 8, 2, 0, 0, 0, 0, 0, 0, 0, 0, 0, 0, 0, 0, 0, 0, 0, 0, 0]; dns = [37, 20, 11, 5, 2, 0, 0, 0, 0, 0, 0, 0, 0, 0, 0, 0, 0, 0, 0, 0]; y0o: 7 × 13 × 20 × 513; y0k: 628338; dc0: 20 × 46 × 72; y1o: 20 × 46; y1k: 4672; y2o: 20 × 46; y2k: 4509; y3o: 8 × 20 × 46; y3k: 8704; y4o: 8 × 20 × 46; y4k: 7400; dml: 20 × 19 × 19; dht: 20 × 46 × 46; dga: 20 × 46 × 46; ddd: 20 × 37; dsrc: 20 × 37 × 161; dnq = [161, 101, 42, 33, 30, 0, 0, 0, 0, 0, 0, 0, 0, 0, 0, 0, 0, 0, 0, 0]; dcx_o: 6 × 5; dcx_w: 6 × 5; dcx_v: 397422; nM_d = 144; n0M_d = 39; fom: 144; fol: 144; foi: 9 × 46; dgd: 144; dth: 4 × 20 × 46 × 46; dkl = [1, 2, 3, 3]; dgn = [152, 104, 72, 36]; dgp: 4 × 152 × 6; dge: 4 × 152; dgc: 2 × 4 × 2 × 152; dep = [6.5, 15.0, 9.6, 18.3]; dgk = [3.985691581396948, 3.9401694111234438, 3.9807004836215154, 0.10306971336939194]; dkk = [25.0, 50.0, 20.0, 25.0]; dyy: 20 × 37 × 84; dwq: 20 × 37; dcn: 4 × 19 × 5; dsn: 4 × 19; dcb2_o: 4 × 17; dcb2_w: 4 × 17; dcb2_v: 251984; duu_o: 2 × 4 × 17; duu_w: 2 × 4 × 17; duu_v: 530750; ddm_o: 2 × 4 × 17; ddm_w: 2 × 4 × 17; ddm_v: 530750; dsm_o: 2 × 2 × 4 × 5; dsm_w: 2 × 2 × 4 × 5; dsm_v: 47600; y5o: 4 × 20 × 19; y5k: 4364; y6o: 4 × 20 × 214; y6k: 36517; y7o: 4 × 20 × 214; y7k: 21013; y8o: 4 × 13 × 20 × 214; y8k: 393148; y9o: 4 × 13 × 20 × 214; y9k: 207100; y10o: 4 × 5 × 20 × 214; y10k: 166201; y11o: 4 × 2 × 20 × 214; y11k: 133286; y12o: 4 × 2 × 20 × 37; y12k: 11888; y13o: 5 × 20 × 513; y13k: 21002; y14o: 5 × 20 × 37; y14k: 11719; y15o: 4 × 20 × 37; y15k: 7992; y16o: 20 × 37; ….

The calls to `show` printed:

```text
[0.001686410845661929028943391 +/- 1.60e-13]
[0.0001129937965350699617018705 +/- 3.70e-14]
[0.001716946126950563832695685 +/- 1.69e-13]
[0.001674956105825810678244114 +/- 1.52e-13]
[-20.92663141066589776762835 +/- 2.94e-24]
[1.429704237258044080998739e-8 +/- 6.23e-15]
[1.827689256078885676419592e-7 +/- 2.62e-10]
[8.543429557868733339385521e-8 +/- 1.17e-21]
[2.443960296828012879296298e-10 +/- 1.52e-23]
[0.0005002690097879963497668734 +/- 6.50e-14]
[0.001557427318735805467810790 +/- 2.64e-23]
[0.007376231608936439900823282 +/- 4.87e-6]
[0.005510855809195411869482603 +/- 4.82e-28]
[2.741861717936444620136172e-5 +/- 2.69e-8]
[1.424055228014819984971266e-5 +/- 3.76e-30]
[1.429704237258044080998739e-8 +/- 6.23e-15]
[1.827689256078885676419592e-7 +/- 2.62e-10]
[8.543429557868733339385521e-8 +/- 1.17e-21]
[2.443960296828012879296298e-10 +/- 1.52e-23]
[9.523939664791122294558272e-6 +/- 4.88e-12]
…
[0.001776540264348544020948270 +/- 7.30e-6]
[7.924270444765513974749627 +/- 4.82e-26]
[8.400508870715295277133487e-9 +/- 4.95e-34]
[-23.46880645197885425386796 +/- 1.42e-7]
[-1.374032271186514503556971e-5 +/- 1.99e-9]
[0.0001650495936083966449828480 +/- 1.09e-7]
[2.373212398996457451323509e-5 +/- 4.30e-9]
[1.000000000128733972462698 +/- 3.31e-25]
[3.479539735239966662845532e-7 +/- 1.19e-32]
[0.001422397980563613954405620 +/- 1.86e-29]
[0.001967942616700970903390838 +/- 1.66e-29]
[0.4976261130879490265974881 +/- 3e-30]
[8.655117709090533363479492e-9 +/- 3.96e-34]
[0.0006671465787614628489639883 +/- 2.50e-7]
[-5.573985523040912155942081e-6 +/- 1.99e-9]
[2.373535818587979990191678e-5 +/- 4.30e-9]
[0.07558596311533417070005699 +/- 4.37e-28]
[3.031424801660651709423672e-5 +/- 2.00e-8]
[0.06992651212966077578447777 +/- 1.76e-5]
[0.08045739510058821340317764 +/- 1.92e-5]
```

## Proof

Comments that start with `-->` or `/->` are Lean's own output: what is new in the first goal and its hypotheses before the next tactic, apart from very long entries. In them, … is a subterm that hasn't changed since that goal or hypothesis was last shown.

```lean
set_option autoImplicit false
noncomputable section
namespace QC
open Numerics
lemma pgt_eq : pgt = pgt_f := by
  funext l t m p q; /-> l t m p q : ℕ  ⊢ pgt l t m p q = pgt_f l t m p q -/ exact ite_eq_right_iff.2 fun h_ => by simp only [pgt_t, pgt_g, h_, Nat.add_sub_cancel_left, if_true]
lemma c0s_eq : c0s = c0s_f := by
  funext m i p; /-> m i p : ℕ  ⊢ c0s m i p = c0s_f m i p -/ exact ite_eq_right_iff.2 fun h_ => by simp only [c0s_t, c0s_g, h_, Nat.add_sub_cancel_left, if_true]
lemma c0g_eq : c0g = c0g_f := by
  funext m i j; /-> m i j : ℕ  ⊢ c0g m i j = c0g_f m i j -/ exact ite_eq_right_iff.2 fun h_ => by simp only [c0g_t, c0g_g, h_, Nat.add_sub_cancel_left, if_true]
lemma c1_eq : c1 = c1_f := by funext m i p; /-> m i p : ℕ  ⊢ c1 m i p = c1_f m i p -/ rw [c1]
lemma c1h_eq : c1h = c1h_f := by
  funext t m i p; /-> t m i p : ℕ  ⊢ c1h t m i p = c1h_f t m i p -/ exact ite_eq_right_iff.2 fun h_ => by simp only [c1h_t, c1h_g, h_, Nat.add_sub_cancel_left, if_true]
lemma c1g_eq : c1g = c1g_f := by
  funext t m i j; /-> t m i j : ℕ  ⊢ c1g t m i j = c1g_f t m i j -/ exact ite_eq_right_iff.2 fun h_ => by simp only [c1g_t, c1g_g, h_, Nat.add_sub_cancel_left, if_true]
lemma th_eq : th = th_f := by
  funext k m i j; /-> k m i j : ℕ  ⊢ th k m i j = th_f k m i j -/ exact ite_eq_right_iff.2 fun h_ => by simp only [th_t, th_g, h_, Nat.add_sub_cancel_left, if_true]
lemma lcs_eq : lcs = lcs_f := by
  funext l m i p; /-> l m i p : ℕ  ⊢ lcs l m i p = lcs_f l m i p -/ exact ite_eq_right_iff.2 fun h_ => by simp only [lcs_t, lcs_g, h_, Nat.add_sub_cancel_left, if_true]
lemma lcg_eq : lcg = lcg_f := by
  funext l m i j; /-> l m i j : ℕ  ⊢ lcg l m i j = lcg_f l m i j -/ exact ite_eq_right_iff.2 fun h_ => by simp only [lcg_t, lcg_g, h_, Nat.add_sub_cancel_left, if_true]
lemma lc_eq : lc = lc_f := by
  funext l m i p; /-> l m i p : ℕ  ⊢ lc l m i p = lc_f l m i p -/ exact ite_eq_right_iff.2 fun h_ => by simp only [lc_t, lc_g, h_, Nat.add_sub_cancel_left, if_true]
lemma lch_eq : lch = lch_f := by
  funext l t m i p; /-> l t m i p : ℕ  ⊢ lch l t m i p = lch_f l t m i p -/ exact ite_eq_right_iff.2 fun h_ => by simp only [lch_t, lch_g, h_, Nat.add_sub_cancel_left, if_true]
lemma lgt_eq : lgt = lgt_f := by
  funext l t m i j; /-> l t m i j : ℕ  ⊢ lgt l t m i j = lgt_f l t m i j -/ exact ite_eq_right_iff.2 fun h_ => by simp only [lgt_t, lgt_g, h_, Nat.add_sub_cancel_left, if_true]
lemma lg_eq : lg = lg_f := by
  funext l t m i j; /-> l t m i j : ℕ  ⊢ lg l t m i j = lg_f l t m i j -/ exact ite_eq_right_iff.2 fun h_ => by simp only [lg_t, lg_g, h_, Nat.add_sub_cancel_left, if_true]
lemma lvv_eq : lvv = lvv_f := by
  funext l m i j; /-> l m i j : ℕ  ⊢ lvv l m i j = lvv_f l m i j -/ exact ite_eq_right_iff.2 fun h_ => by simp only [lvv_t, lvv_g, h_, Nat.add_sub_cancel_left, if_true]
lemma lvr_eq : lvr = lvr_f := by
  funext l A m i j; /-> l A m i j : ℕ  ⊢ lvr l A m i j = lvr_f l A m i j -/ exact ite_eq_right_iff.2 fun h_ => by simp only [lvr_t, lvr_g, h_, Nat.add_sub_cancel_left, if_true]
lemma lgv_eq : lgv = lgv_f := by
  funext l m i j; /-> l m i j : ℕ  ⊢ lgv l m i j = lgv_f l m i j -/ exact ite_eq_right_iff.2 fun h_ => by simp only [lgv_t, lgv_g, h_, Nat.add_sub_cancel_left, if_true]
lemma lxp_eq : lxp = lxp_f := by
  funext l t m p q; /-> l t m p q : ℕ  ⊢ lxp l t m p q = lxp_f l t m p q -/ exact ite_eq_right_iff.2 fun h_ => by simp only [lxp_t, lxp_g, h_, Nat.add_sub_cancel_left, if_true]
lemma lxh_eq : lxh = lxh_f := by
  funext l t m i p; /-> l t m i p : ℕ  ⊢ lxh l t m i p = lxh_f l t m i p -/ exact ite_eq_right_iff.2 fun h_ => by simp only [lxh_t, lxh_g, h_, Nat.add_sub_cancel_left, if_true]
lemma lxg_eq : lxg = lxg_f := by
  funext l t m i j; /-> l t m i j : ℕ  ⊢ lxg l t m i j = lxg_f l t m i j -/ exact ite_eq_right_iff.2 fun h_ => by simp only [lxg_t, lxg_g, h_, Nat.add_sub_cancel_left, if_true]
lemma lyp_eq : lyp = lyp_f := …  -- left out, as it's much like another proof
lemma lyh_eq : lyh = lyh_f := …  -- left out, as it's much like another proof
lemma lys_eq : lys = lys_f := …  -- left out, as it's much like another proof
lemma llv_eq : llv = llv_f := …  -- left out, as it's much like another proof
lemma yxt_eq : yxt = yxt_f := by
  funext m i p; /-> m i p : ℕ  ⊢ yxt m i p = yxt_f m i p -/ exact ite_eq_right_iff.2 fun h_ => by simp only [yxt_t, yxt_g, h_, Nat.add_sub_cancel_left, if_true]
lemma yys_eq : yys = yys_f := by
  funext m i p; /-> m i p : ℕ  ⊢ yys m i p = yys_f m i p -/ exact ite_eq_right_iff.2 fun h_ => by simp only [yys_t, yys_g, h_, Nat.add_sub_cancel_left, if_true]
lemma yga_eq : yga = yga_f := by
  funext m p q; /-> m p q : ℕ  ⊢ yga m p q = yga_f m p q -/ exact ite_eq_right_iff.2 fun h_ => by simp only [yga_t, yga_g, h_, Nat.add_sub_cancel_left, if_true]
lemma gp_eq : gp = gp_f := by
  funext k j t; /-> k j t : ℕ  ⊢ gp k j t = gp_f k j t -/ exact ite_eq_right_iff.2 fun h_ => by simp only [gp_t, gp_g, h_, Nat.add_sub_cancel_left, if_true]
lemma gc_eq : gc = gc_f := …  -- left out, as it's much like another proof
lemma gss_eq : gss = gss_f := by
  funext k i j; /-> k i j : ℕ  ⊢ gss k i j = gss_f k i j -/ exact ite_eq_right_iff.2 fun h_ => by simp only [gss_t, gss_g, h_, Nat.add_sub_cancel_left, if_true]
lemma gsk_eq : gsk = gsk_f := …  -- left out, as it's much like another proof
lemma gfd_eq : gfd = gfd_f := by
  funext k j; /-> k j : ℕ  ⊢ gfd k j = gfd_f k j -/ exact ite_eq_right_iff.2 fun h_ => by simp only [gfd_t, gfd_g, h_, Nat.add_sub_cancel_left, if_true]
lemma cnd_eq : cnd = cnd_f := by
  funext t k l m p j; /-> t k l m p j : ℕ  ⊢ cnd t k l m p j = cnd_f t k l m p j -/ exact ite_eq_right_iff.2 fun h_ => by simp only [cnd_t, cnd_g, h_, Nat.add_sub_cancel_left, if_true]
lemma gpa_eq : gpa = gpa_f := …  -- left out, as it's much like another proof
lemma gpb_eq : gpb = gpb_f := by
  funext f k v t l m p q; /-> f k v t l m p q : ℕ  ⊢ gpb f k v t l m p q = gpb_f f k v t l m p q -/ exact ite_eq_right_iff.2 fun h_ => by simp only [gpb_t, gpb_g, h_, Nat.add_sub_cancel_left, if_true]
lemma gpc_eq : gpc = gpc_f := by
  funext f k v t l m j p; /-> f k v t l m j p : ℕ  ⊢ gpc f k v t l m j p = gpc_f f k v t l m j p -/ exact ite_eq_right_iff.2 fun h_ => by simp only [gpc_t, gpc_g, h_, Nat.add_sub_cancel_left, if_true]
lemma gpd_eq : gpd = gpd_f := by
  funext f k v t m i j; /-> f k v t m i j : ℕ  ⊢ gpd f k v t m i j = gpd_f f k v t m i j -/ exact ite_eq_right_iff.2 fun h_ => by simp only [gpd_t, gpd_g, h_, Nat.add_sub_cancel_left, if_true]
lemma gpy_eq : gpy = gpy_f := …  -- left out, as it's much like another proof
lemma gma_eq : gma = gma_f := by
  funext t k m p q j; /-> t k m p q j : ℕ  ⊢ gma t k m p q j = gma_f t k m p q j -/ exact ite_eq_right_iff.2 fun h_ => by simp only [gma_t, gma_g, h_, Nat.add_sub_cancel_left, if_true]
lemma gmb_eq : gmb = gmb_f := by
  funext t f k m p q; /-> t f k m p q : ℕ  ⊢ gmb t f k m p q = gmb_f t f k m p q -/ exact ite_eq_right_iff.2 fun h_ => by simp only [gmb_t, gmb_g, h_, Nat.add_sub_cancel_left, if_true]
lemma gmc_eq : gmc = gmc_f := by
  funext t f k m j p; /-> t f k m j p : ℕ  ⊢ gmc t f k m j p = gmc_f t f k m j p -/ exact ite_eq_right_iff.2 fun h_ => by simp only [gmc_t, gmc_g, h_, Nat.add_sub_cancel_left, if_true]
lemma gmd_eq : gmd = gmd_f := by
  funext t f k m i j; /-> t f k m i j : ℕ  ⊢ gmd t f k m i j = gmd_f t f k m i j -/ exact ite_eq_right_iff.2 fun h_ => by simp only [gmd_t, gmd_g, h_, Nat.add_sub_cancel_left, if_true]
lemma muu_eq : muu = muu_f := …  -- left out, as it's much like another proof
lemma mU_eq : mU = mU_f := …  -- left out, as it's much like another proof
lemma mD_eq : mD = mD_f := …  -- left out, as it's much like another proof
lemma mw_eq : mw = mw_f := by
  funext f k v m j i; /-> f k v m j i : ℕ  ⊢ mw f k v m j i = mw_f f k v m j i -/ exact ite_eq_right_iff.2 fun h_ => by simp only [mw_t, mw_g, h_, Nat.add_sub_cancel_left, if_true]
lemma mn2_eq : mn2 = mn2_f := by
  funext f k v; /-> f k v : ℕ  ⊢ mn2 f k v = mn2_f f k v -/ exact ite_eq_right_iff.2 fun h_ => by simp only [mn2_t, mn2_g, h_, Nat.add_sub_cancel_left, if_true]
lemma mtt_eq : mtt = mtt_f := …  -- left out, as it's much like another proof
lemma mvv_eq : mvv = mvv_f := by
  funext f k; /-> f k : ℕ  ⊢ mvv f k = mvv_f f k -/ exact ite_eq_right_iff.2 fun h_ => by simp only [mvv_t, mvv_g, h_, Nat.add_sub_cancel_left, if_true]
lemma mtd_eq : mtd = mtd_f := …  -- left out, as it's much like another proof
lemma mzz_eq : mzz = mzz_f := …  -- left out, as it's much like another proof
lemma mze_eq : mze = mze_f := by
  funext f k; /-> f k : ℕ  ⊢ mze f k = mze_f f k -/ exact ite_eq_right_iff.2 fun h_ => by simp only [mze_t, mze_g, h_, Nat.add_sub_cancel_left, if_true]
lemma mli_eq : mli = mli_f := …  -- left out, as it's much like another proof
lemma mdj_eq : mdj = mdj_f := …  -- left out, as it's much like another proof
lemma mll_eq : mll = mll_f := by
  funext f k; /-> f k : ℕ  ⊢ mll f k = mll_f f k -/ exact ite_eq_right_iff.2 fun h_ => by simp only [mll_t, mll_g, h_, Nat.add_sub_cancel_left, if_true]
lemma mhu_eq : mhu = mhu_f := …  -- left out, as it's much like another proof
lemma nwc_eq : nwc = nwc_f := …  -- left out, as it's much like another proof
lemma ef0_eq : ef0 = ef0_f := by
  funext K J; /-> K J : ℕ  ⊢ ef0 K J = ef0_f K J -/ exact ite_eq_right_iff.2 fun h_ => by simp only [ef0_t, ef0_g, h_, Nat.add_sub_cancel_left, if_true]

-- Left out here: 27 repetitive declarations (ea0_eq, ea1_eq, ea2_eq, …, opm_eq).
lemma bkk_eq : bkk = bkk_f := by
  funext i b; /-> i b : ℕ  ⊢ bkk i b = bkk_f i b -/ exact ite_eq_right_iff.2 fun h_ => by simp only [bkk_t, bkk_g, h_, Nat.add_sub_cancel_left, if_true]
lemma bxt_eq : bxt = bxt_f := …  -- left out, as it's much like another proof
lemma bzt_eq : bzt = bzt_f := …  -- left out, as it's much like another proof
lemma bpt_eq : bpt = bpt_f := …  -- left out, as it's much like another proof
lemma bkp_eq : bkp = bkp_f := …  -- left out, as it's much like another proof
lemma bkh_eq : bkh = bkh_f := …  -- left out, as it's much like another proof
noncomputable def F_pos [Fact Facts] := (Fact.out : Facts).1
noncomputable def F_pre [Fact Facts] := (Fact.out : Facts).2.1
noncomputable def F_siz [Fact Facts] := (Fact.out : Facts).2.2.1
noncomputable def F_gsa [Fact Facts] := (Fact.out : Facts).2.2.2.1
noncomputable def F_msz [Fact Facts] := (Fact.out : Facts).2.2.2.2.1
noncomputable def F_flat [Fact Facts] := (Fact.out : Facts).2.2.2.2.2.1
noncomputable def F_gst [Fact Facts] := (Fact.out : Facts).2.2.2.2.2.2.1
noncomputable def F_gsb [Fact Facts] := (Fact.out : Facts).2.2.2.2.2.2.2.1

-- Left out here: 33 repetitive declarations (F_yP, F_yW, F_gV, …, F_boxP).
end QC
namespace QC
open MeasureTheory ComplexConjugate Real
open scoped RealInnerProductSpace

class Sp (Y : Type) [NormedAddCommGroup Y] [NormedSpace ℝ Y] [MeasureSpace Y] : Prop where
  fd : FiniteDimensional ℝ Y
  bo : BorelSpace Y
  ha : (volume : Measure Y).IsAddHaarMeasure

variable {A Y Z : Type} [NormedAddCommGroup Y] [NormedSpace ℝ Y] [MeasureSpace Y] [Sp Y]
  [NormedAddCommGroup Z] [NormedSpace ℝ Z] [MeasureSpace Z] [Sp Z]
  [NormedAddCommGroup A] [NormedSpace ℝ A] [MeasureSpace A] [Sp A]

section inst
attribute [local instance] Sp.fd Sp.bo Sp.ha

noncomputable instance : Sp X := ⟨inferInstance, inferInstance, inferInstance⟩
noncomputable instance : Sp (A × Y) := ⟨inferInstance, inferInstance, Measure.prod.instIsAddHaarMeasure _ _⟩
noncomputable instance (priority := low) Sp.sf : SigmaFinite (volume : Measure Y) := inferInstance

noncomputable def Dec (f : Y → ℂ) : Prop := Measurable f ∧ ∀ c : ℝ, 0 ≤ c → ∃ C, 0 ≤ C ∧ ∀ x, ‖f x‖ ≤ C * exp (-c * ‖x‖)

lemma Dec.zero : Dec (fun _ : Y => (0:ℂ)) := ⟨measurable_const, fun c _ => ⟨0, le_rfl, by simp⟩⟩
lemma Dec.add {f g : Y → ℂ} (hf : Dec f) (hg : Dec g) : Dec (fun x => f x + g x) := by
  refine ⟨hf.1.add hg.1, fun c hc => ?_⟩
  --> c : ℝ;  hc : 0 ≤ c  ⊢ ∃ C, 0 ≤ C ∧ ∀ (x : Y), ‖(fun x => f x + g x) x‖ ≤ C * rexp (-c * ‖x‖)
  obtain ⟨C, h0, h⟩ := hf.2 c hc
  --> C : ℝ;  h0 : 0 ≤ C;  h : ∀ (x : Y), ‖f x‖ ≤ C * rexp (-c * ‖x‖)
  obtain ⟨D, k0, k⟩ := hg.2 c hc
  --> D : ℝ;  k0 : 0 ≤ D;  k : ∀ (x : Y), ‖g x‖ ≤ D * rexp (-c * ‖x‖)
  exact ⟨C + D, by positivity, fun x => by linarith [norm_add_le (f x) (g x), h x, k x]⟩
lemma Dec.mono {f g : Y → ℂ} (hf : Dec f) (hg : Measurable g) (K d : ℝ) (hK : 0 ≤ K) (hd : 0 ≤ d)
    (h : ∀ x, ‖g x‖ ≤ K * exp (d * ‖x‖) * ‖f x‖) : Dec g := by
  refine ⟨hg, fun c hc => ?_⟩
  --> c : ℝ;  hc : 0 ≤ c  ⊢ ∃ C, 0 ≤ C ∧ ∀ (x : Y), ‖g x‖ ≤ C * rexp (-c * ‖x‖)
  obtain ⟨C, h0, k⟩ := hf.2 (c + d) (by positivity)
  --> C : ℝ;  h0 : 0 ≤ C;  k : ∀ (x : Y), ‖f x‖ ≤ C * rexp (-(c + d) * ‖x‖)
  refine ⟨K * C, by positivity, fun x => (h x).trans ?_⟩
  --> x : Y  ⊢ K * rexp (d * ‖x‖) * ‖f x‖ ≤ K * C * rexp (-c * ‖x‖)
  calc _ ≤ K * exp (d * ‖x‖) * (C * exp (-(c + d) * ‖x‖)) := by gcongr; /-> ⊢ ‖f x‖ ≤ C * rexp (-(c + d) * ‖x‖) -/ exact k x
    _ = _ := by rw [mul_mul_mul_comm, ← exp_add]; congr 2; /-> ⊢ d * ‖x‖ + -(c + d) * ‖x‖ = -c * ‖x‖ -/ ring
lemma Dec.cmul {f : Y → ℂ} (hf : Dec f) (c : ℂ) : Dec (fun x => c * f x) :=
  hf.mono (hf.1.const_mul c) ‖c‖ 0 (by positivity) le_rfl (by simp)
lemma Dec.cj {f : Y → ℂ} (hf : Dec f) : Dec (fun x => conj (f x)) :=
  hf.mono (Complex.continuous_conj.measurable.comp hf.1) 1 0 (by positivity) le_rfl (by simp)
lemma Dec.bdd {f : Y → ℂ} (hf : Dec f) : ∃ C, 0 ≤ C ∧ ∀ x, ‖f x‖ ≤ C := by simpa using hf.2 0 le_rfl
lemma Dec.mul {f g : Y → ℂ} (hf : Dec f) (hg : Dec g) : Dec (fun x => f x * g x) := by
  obtain ⟨C, h0, h⟩ := hf.bdd
  --> C : ℝ;  h0 : 0 ≤ C;  h : ∀ (x : Y), ‖f x‖ ≤ C
  exact hg.mono (hf.1.mul hg.1) C 0 h0 le_rfl (fun x => by simp; gcongr; /-> x : Y  ⊢ ‖f x‖ ≤ C -/ exact h x)
lemma Dec.of_cs {f : Y → ℂ} (hm : Measurable f) (R C : ℝ) (h : ∀ x, ‖f x‖ ≤ C) (h2 : ∀ x, f x ≠ 0 → ‖x‖ ≤ R) : Dec f := by
  have h0 : 0 ≤ C := (norm_nonneg _).trans (h 0)
  refine ⟨hm, fun c hc => ⟨C * exp (c * R), by positivity, fun x => ?_⟩⟩
  --> c : ℝ;  hc : 0 ≤ c;  x : Y  ⊢ ‖f x‖ ≤ C * rexp (c * R) * rexp (-c * ‖x‖)
  by_cases hx : f x = 0
  --> hx : f x = 0
  · rw [hx, norm_zero]; /-> ⊢ 0 ≤ C * rexp (c * R) * rexp (-c * ‖x‖) -/ positivity
  --> hx : ¬f x = 0
  · rw [mul_assoc, ← exp_add]
    --> ⊢ ‖f x‖ ≤ C * rexp (c * R + -c * ‖x‖)
    exact (h x).trans (le_mul_of_one_le_right h0 (one_le_exp (by nlinarith [h2 x hx])))
lemma Dec.of_hcs {f : Y → ℂ} (hc : Continuous f) (h : HasCompactSupport f) : Dec f := by
  obtain ⟨C, hC⟩ := hc.bounded_above_of_compact_support h
  --> C : ℝ;  hC : ∀ (x : Y), ‖f x‖ ≤ C
  obtain ⟨R, hR⟩ := h.isCompact.isBounded.exists_norm_le
  --> R : ℝ;  hR : ∀ x ∈ tsupport f, ‖x‖ ≤ R
  exact Dec.of_cs hc.measurable R C hC fun x hx => hR x (subset_tsupport _ hx)
lemma Dec.temp {f g : Y → ℂ} (hf : Dec f) (hg : g.HasTemperateGrowth) : Dec (fun x => g x * f x) := by
  obtain ⟨k, C, h⟩ := hg.2 0
  --> k : ℕ;  C : ℝ;  h : ∀ (x : Y), ‖iteratedFDeriv ℝ 0 g x‖ ≤ C * (1 + ‖x‖) ^ k
  simp only [norm_iteratedFDeriv_zero] at h
  --> h : ∀ (x : Y), ‖g x‖ ≤ C * (1 + ‖x‖) ^ k
  refine hf.mono (hg.1.continuous.measurable.mul hf.1) |C| k (abs_nonneg _) (by positivity) fun x => ?_
  --> x : Y  ⊢ ‖g x * f x‖ ≤ |C| * rexp (↑k * ‖x‖) * ‖f x‖
  rw [norm_mul, exp_nat_mul]; gcongr; refine (h x).trans ?_
  --> ⊢ C * (1 + ‖x‖) ^ k ≤ |C| * rexp ‖x‖ ^ k
  gcongr
  --> ⊢ C ≤ |C|
  · exact le_abs_self _
  --> ⊢ 1 + ‖x‖ ≤ rexp ‖x‖
  · linarith [add_one_le_exp ‖x‖]
lemma Dec.gauss {q : Y → ℝ} (hq : Continuous q) (a b d : ℝ) (ha : 0 < a) (h : ∀ x, q x ≤ -a * ‖x‖ ^ 2 + b * ‖x‖ + d) :
    Dec (fun x => (exp (q x) : ℂ)) := by
  refine ⟨by fun_prop, fun c _ => ⟨exp (d + (b + c) ^ 2 / (4 * a)), by positivity, fun x => ?_⟩⟩
  --> c : ℝ;  x✝ : 0 ≤ c;  x : Y
  --> ⊢ ‖(fun x => ↑(rexp (q x))) x‖ ≤ rexp (d + (b + c) ^ 2 / (4 * a)) * rexp (-c * ‖x‖)
  rw [Complex.norm_real, norm_eq_abs, abs_exp, ← exp_add, exp_le_exp]
  --> ⊢ q x ≤ d + (b + c) ^ 2 / (4 * a) + -c * ‖x‖
  have : -a * ‖x‖ ^ 2 + (b + c) * ‖x‖ ≤ (b + c) ^ 2 / (4 * a) := by
    rw [le_div_iff₀ (by positivity)]; /-> ⊢ (-a * ‖x‖ ^ 2 + (b + c) * ‖x‖) * (4 * a) ≤ (b + c) ^ 2 -/ nlinarith [sq_nonneg (b + c - 2 * a * ‖x‖)]
  linarith [h x]

structure DF (Y : Type) [NormedAddCommGroup Y] [NormedSpace ℝ Y] [MeasureSpace Y] [Sp Y] where
  f : Y → ℂ
  dec : Dec f

noncomputable instance : FunLike (DF Y) Y ℂ := ⟨DF.f, fun ⟨_, _⟩ ⟨_, _⟩ h => by congr⟩
@[ext] lemma DF.ext {f g : DF Y} (h : ∀ x, f x = g x) : f = g := DFunLike.ext _ _ h
@[simp] lemma DF.mk_apply (f : Y → ℂ) (h x) : (DF.mk f h) x = f x := rfl
lemma DF.d (f : DF Y) : Dec (⇑f) := f.dec
noncomputable def DF.zer : DF Y := ⟨_, Dec.zero⟩
noncomputable def DF.pl (f g : DF Y) : DF Y := ⟨_, f.d.add g.d⟩
noncomputable def DF.ng (f : DF Y) : DF Y := ⟨fun x => -f x, by simpa using f.d.cmul (-1)⟩
noncomputable def DF.mi (f g : DF Y) : DF Y := ⟨fun x => f x - g x, (f.pl g.ng).d⟩
noncomputable instance : Zero (DF Y) := ⟨DF.zer⟩
noncomputable instance : Add (DF Y) := ⟨DF.pl⟩
noncomputable instance : Neg (DF Y) := ⟨DF.ng⟩
noncomputable instance : Sub (DF Y) := ⟨DF.mi⟩
noncomputable def cm (c : ℂ) (f : DF Y) : DF Y := ⟨_, f.d.cmul c⟩
noncomputable instance : SMul ℝ (DF Y) := ⟨fun c => cm c⟩
noncomputable instance : SMul ℕ (DF Y) := ⟨fun c => cm c⟩
noncomputable instance : SMul ℤ (DF Y) := ⟨fun c => cm c⟩
@[simp] lemma cm_apply (c) (f : DF Y) (x) : cm c f x = c * f x := rfl
@[simp] lemma DF.zero_apply (x : Y) : (0 : DF Y) x = 0 := rfl
@[simp] lemma DF.add_apply (f g : DF Y) (x) : (f + g) x = f x + g x := rfl
@[simp] lemma DF.sub_apply (f g : DF Y) (x) : (f - g) x = f x - g x := rfl
@[simp] lemma DF.neg_apply (f : DF Y) (x) : (-f) x = -f x := rfl
@[simp] lemma DF.smul_apply (c : ℝ) (f : DF Y) (x) : (c • f) x = c * f x := rfl
noncomputable instance : AddCommGroup (DF Y) := DFunLike.coe_injective.addCommGroup _ rfl (fun _ _ => rfl) (fun _ => rfl)
  (fun _ _ => rfl) (fun f n => by ext x; exact (nsmul_eq_mul _ _).symm) (fun f n => by ext x; /-> x : Y  ⊢ (n • f) x = (n • ⇑f) x -/ exact (zsmul_eq_mul _ _).symm)
noncomputable instance : Module ℝ (DF Y) := Function.Injective.module ℝ (⟨⟨fun f : DF Y => ⇑f, rfl⟩, fun _ _ => rfl⟩ : DF Y →+ (Y → ℂ))
  DFunLike.coe_injective (fun c f => funext fun x => Complex.real_smul.symm)
@[simp] lemma DF.sum_apply {ι} (s : Finset ι) (f : ι → DF Y) (x) : (∑ i ∈ s, f i) x = ∑ i ∈ s, f i x :=
  map_sum (⟨⟨fun f : DF Y => f x, rfl⟩, fun _ _ => rfl⟩ : DF Y →+ ℂ) f s

structure Wt (Y : Type) [NormedAddCommGroup Y] [NormedSpace ℝ Y] [MeasureSpace Y] [Sp Y] where
  w : Y → ℝ
  nn : ∀ x, 0 ≤ w x
  me : Measurable w
  int : ∃ c, 0 ≤ c ∧ Integrable (fun x => w x * exp (-c * ‖x‖))

lemma Wt.integ (w : Wt Y) {f : Y → ℂ} (hf : Dec f) : Integrable (fun x => w.w x * f x) := by
  obtain ⟨c, hc, h⟩ := w.int
  --> c : ℝ;  hc : 0 ≤ c;  h : Integrable (fun x => w.w x * rexp (-c * ‖x‖)) volume
  obtain ⟨C, -, k⟩ := hf.2 c hc
  --> C : ℝ;  k : ∀ (x : Y), ‖f x‖ ≤ C * rexp (-c * ‖x‖)
  refine (h.const_mul C).mono' ((Complex.measurable_ofReal.comp w.me).mul hf.1).aestronglyMeasurable (.of_forall fun x => ?_)
  --> x : Y  ⊢ ‖↑(w.w x) * f x‖ ≤ C * (w.w x * rexp (-c * ‖x‖))
  rw [norm_mul, Complex.norm_of_nonneg (w.nn x), mul_left_comm]
  --> ⊢ w.w x * ‖f x‖ ≤ w.w x * (C * rexp (-c * ‖x‖))
  exact mul_le_mul_of_nonneg_left (k x) (w.nn x)

noncomputable def w1 : Wt Y := ⟨fun _ => 1, by simp, measurable_const, Module.finrank ℝ Y + 1, by positivity, by
  --> ⊢ Integrable (fun x => 1 * rexp (-(↑(Module.finrank ℝ Y) + 1) * ‖x‖)) volume
  refine (integrable_one_add_norm (E := Y) (r := Module.finrank ℝ Y + 1) (by simp)).mono' (by fun_prop) (.of_forall fun x => ?_)
  --> x : Y  ⊢ ‖1 * rexp (-(↑(Module.finrank ℝ Y) + 1) * ‖x‖)‖ ≤ (1 + ‖x‖) ^ (-(↑(Module.finrank ℝ Y) + 1))
  rw [one_mul, norm_eq_abs, abs_exp, mul_comm, exp_mul]
  --> ⊢ rexp ‖x‖ ^ (-(↑(Module.finrank ℝ Y) + 1)) ≤ (1 + ‖x‖) ^ (-(↑(Module.finrank ℝ Y) + 1))
  exact rpow_le_rpow_of_nonpos (by positivity) (by linarith [add_one_le_exp ‖x‖]) (neg_nonpos.2 (by positivity))⟩
@[simp] lemma w1_w (x : Y) : (w1 : Wt Y).w x = 1 := rfl
lemma Dec.integ {f : Y → ℂ} (hf : Dec f) : Integrable f := by simpa using w1.integ hf

noncomputable def Wt.prod (u : Wt A) (w : Wt Y) : Wt (A × Y) := ⟨fun p => u.w p.1 * w.w p.2, fun p => mul_nonneg (u.nn _) (w.nn _),
  (u.me.comp measurable_fst).mul (w.me.comp measurable_snd), by
  --> ⊢ ∃ c, 0 ≤ c ∧ Integrable (fun x => u.w x.1 * w.w x.2 * rexp (-c * ‖x‖)) volume
  obtain ⟨c, hc, h⟩ := u.int
  --> c : ℝ;  hc : 0 ≤ c;  h : Integrable (fun x => u.w x * rexp (-c * ‖x‖)) volume
  obtain ⟨d, hd, k⟩ := w.int
  --> d : ℝ;  hd : 0 ≤ d;  k : Integrable (fun x => w.w x * rexp (-d * ‖x‖)) volume
  have := u.me; have := w.me
  --> this✝ : Measurable u.w;  this : Measurable w.w
  refine ⟨c + d, by positivity, (h.mul_prod k).mono' (Measurable.aestronglyMeasurable (by fun_prop)) (.of_forall fun p => ?_)⟩
  --> p : A × Y
  --> ⊢ ‖u.w p.1 * w.w p.2 * rexp (-(c + d) * ‖p‖)‖ ≤ u.w p.1 * rexp (-c * ‖p.1‖) * (w.w p.2 * rexp (-d * ‖p.2‖))
  have := u.nn p.1; have := w.nn p.2
  --> this✝ : 0 ≤ u.w p.1;  this : 0 ≤ w.w p.2
  rw [norm_of_nonneg (by positivity), mul_mul_mul_comm, ← exp_add]
  --> ⊢ u.w p.1 * w.w p.2 * rexp (-(c + d) * ‖p‖) ≤ u.w p.1 * w.w p.2 * rexp (-c * ‖p.1‖ + -d * ‖p.2‖)
  gcongr; /-> ⊢ -(c + d) * ‖p‖ ≤ -c * ‖p.1‖ + -d * ‖p.2‖ -/ nlinarith [norm_fst_le p, norm_snd_le p]⟩
@[simp] lemma Wt.prod_w (u : Wt A) (w : Wt Y) (p) : (u.prod w).w p = u.w p.1 * w.w p.2 := rfl

noncomputable def Wt.comp (w : Wt Z) (σ : Y → Z) (h : MeasurePreserving σ) (K : ℝ) (hn : ∀ x, ‖σ x‖ ≤ 2 * ‖x‖ + K) : Wt Y :=
  ⟨fun x => w.w (σ x), fun _ => w.nn _, w.me.comp h.measurable, by
  --> ⊢ ∃ c, 0 ≤ c ∧ Integrable (fun x => w.w (σ x) * rexp (-c * ‖x‖)) volume
  obtain ⟨c, hc, k⟩ := w.int
  --> c : ℝ;  hc : 0 ≤ c;  k : Integrable (fun x => w.w x * rexp (-c * ‖x‖)) volume
  have := w.me; have := h.measurable
  --> this✝ : Measurable w.w;  this : Measurable σ
  refine ⟨2 * c, by positivity, ((h.integrable_comp_of_integrable k).mul_const (exp (c * K))).mono'
    (Measurable.aestronglyMeasurable (by fun_prop)) (.of_forall fun x => ?_)⟩
  --> x : Y
  --> ⊢ ‖w.w (σ x) * rexp (-(2 * c) * ‖x‖)‖ ≤ ((fun x => w.w x * rexp (-c * ‖x‖)) ∘ σ) x * rexp (c * K)
  have := w.nn (σ x)
  --> this : 0 ≤ w.w (σ x)
  rw [norm_of_nonneg (by positivity), Function.comp, mul_assoc, ← exp_add]
  --> ⊢ w.w (σ x) * rexp (-(2 * c) * ‖x‖) ≤ w.w (σ x) * rexp (-c * ‖σ x‖ + c * K)
  gcongr; /-> ⊢ -(2 * c) * ‖x‖ ≤ -c * ‖σ x‖ + c * K -/ nlinarith [hn x]⟩
@[simp] lemma Wt.comp_w (w : Wt Z) (σ : Y → Z) (h K hn x) : (w.comp σ h K hn).w x = w.w (σ x) := rfl

noncomputable def cip (w : Wt Y) (f g : DF Y) : ℂ := ∫ x, w.w x * (conj (f x) * g x)
lemma cip_int (w : Wt Y) (f g : DF Y) : Integrable fun x => w.w x * (conj (f x) * g x) := w.integ (f.d.cj.mul g.d)
lemma cip_symm (w : Wt Y) (f g : DF Y) : cip w f g = conj (cip w g f) := by
  simp [cip, ← integral_conj, mul_comm]
lemma cip_add (w : Wt Y) (f g h : DF Y) : cip w f (g + h) = cip w f g + cip w f h := by
  simp [cip, ← integral_add (cip_int w f g) (cip_int w f h), mul_add]
lemma cip_cm (w : Wt Y) (c) (f g : DF Y) : cip w f (cm c g) = c * cip w f g := by
  simp only [cip, ← integral_const_mul, cm_apply]; congr 1; ext x; /-> x : Y  ⊢ ↑(w.w x) * ((starRingEnd ℂ) (f x) * (c * g x)) = c * (↑(w.w x) * ((starRingEnd ℂ) (f x) * g x)) -/ ring
lemma add_cip (w : Wt Y) (f g h : DF Y) : cip w (g + h) f = cip w g f + cip w h f := by
  simp [cip_symm w _ f, cip_add]
lemma cm_cip (w : Wt Y) (c) (f g : DF Y) : cip w (cm c g) f = conj c * cip w g f := by
  simp [cip_symm w _ f, cip_cm]
lemma cip_smul (w : Wt Y) (c : ℝ) (f g : DF Y) : cip w f (c • g) = c * cip w f g := cip_cm ..
lemma smul_cip (w : Wt Y) (c : ℝ) (f g : DF Y) : cip w (c • g) f = c * cip w g f := by
  simp [cip_symm w _ f, cip_smul]
lemma cip_sum {ι} (w : Wt Y) (s : Finset ι) (f : DF Y) (g : ι → DF Y) : cip w f (∑ i ∈ s, g i) = ∑ i ∈ s, cip w f (g i) :=
  map_sum (AddMonoidHom.mk' _ (cip_add w f)) g s
lemma sum_cip {ι} (w : Wt Y) (s : Finset ι) (f : DF Y) (g : ι → DF Y) : cip w (∑ i ∈ s, g i) f = ∑ i ∈ s, cip w (g i) f :=
  map_sum (AddMonoidHom.mk' (cip w · f) (add_cip w f)) g s
lemma cip_sub (w : Wt Y) (f g h : DF Y) : cip w f (g - h) = cip w f g - cip w f h :=
  map_sub (AddMonoidHom.mk' _ (cip_add w f)) g h
lemma sub_cip (w : Wt Y) (f g h : DF Y) : cip w (g - h) f = cip w g f - cip w h f :=
  map_sub (AddMonoidHom.mk' (cip w · f) (add_cip w f)) g h
lemma cip_self (w : Wt Y) (f : DF Y) : cip w f f = ((∫ x, w.w x * ‖f x‖ ^ 2 : ℝ) : ℂ) := by
  rw [← integral_complex_ofReal]; /-> ⊢ cip w f f = ∫ (x : Y), ↑(w.w x * ‖f x‖ ^ 2) -/ simp [cip, Complex.conj_mul']
lemma sq_int (w : Wt Y) (f : DF Y) : Integrable fun x => w.w x * ‖f x‖ ^ 2 := by
  simpa [abs_of_nonneg (w.nn _), sq] using (cip_int w f f).norm

@[reducible] noncomputable def core (w : Wt Y) : PreInnerProductSpace.Core ℝ (DF Y) where
  inner f g := (cip w f g).re
  conj_inner_symm f g := by simp [cip_symm w f g]
  re_inner_nonneg f := by
    --> ⊢ 0 ≤ RCLike.re (cip w f f).re
    simp only [cip_self, RCLike.re_to_real, Complex.ofReal_re]; /-> ⊢ 0 ≤ ∫ (x : Y), w.w x * ‖f x‖ ^ 2 -/ exact integral_nonneg fun x => mul_nonneg (w.nn x) (by positivity)
  add_left f g h := by simp [add_cip]
  smul_left f g c := by simp [smul_cip]

noncomputable def WS (w : Wt Y) := DF Y
noncomputable instance (w : Wt Y) : SeminormedAddCommGroup (WS w) := @InnerProductSpace.Core.toSeminormedAddCommGroup ℝ (DF Y) _ _ _ (core w)
noncomputable instance (w : Wt Y) : InnerProductSpace ℝ (WS w) := InnerProductSpace.ofCore (core w)
noncomputable instance : SeminormedAddCommGroup (DF Y) := @InnerProductSpace.Core.toSeminormedAddCommGroup ℝ (DF Y) _ _ _ (core w1)
noncomputable instance : InnerProductSpace ℝ (DF Y) := InnerProductSpace.ofCore (core w1)
noncomputable def io (w : Wt Y) : DF Y →ₗ[ℝ] WS w := ⟨⟨id, fun _ _ => rfl⟩, fun _ _ => rfl⟩
lemma io_inner (w : Wt Y) (f g) : ⟪io w f, io w g⟫ = (cip w f g).re := rfl
lemma df_inner (f g : DF Y) : ⟪f, g⟫ = (cip w1 f g).re := rfl
@[simp] lemma io1_inner (f g : DF Y) : ⟪io w1 f, io w1 g⟫ = ⟪f, g⟫ := rfl
@[simp] lemma io1_norm (f : DF Y) : ‖io w1 f‖ = ‖f‖ := rfl
lemma io_sq (w : Wt Y) (f) : ‖io w f‖ ^ 2 = ∫ x, w.w x * ‖f x‖ ^ 2 := by
  rw [← real_inner_self_eq_norm_sq, io_inner, cip_self]; /-> ⊢ (↑(∫ (x : Y), w.w x * ‖f x‖ ^ 2)).re = ∫ (x : Y), w.w x * ‖f x‖ ^ 2 -/ rfl
lemma df_sq (f : DF Y) : ‖f‖ ^ 2 = ∫ x, ‖f x‖ ^ 2 := by simpa using io_sq w1 f
lemma sq_int1 (f : DF Y) : Integrable fun x => ‖f x‖ ^ 2 := by simpa using sq_int w1 f
@[simp] lemma w1_prod : (w1 : Wt A).prod (w1 : Wt Y) = w1 := by simp [Wt.prod, w1]

noncomputable def tn : DF A →ₗ[ℝ] DF Y →ₗ[ℝ] DF (A × Y) := LinearMap.mk₂ ℝ (fun f g => ⟨fun p => f p.1 * g p.2,
  (f.d.1.comp measurable_fst).mul (g.d.1.comp measurable_snd), fun c hc => by
    --> ⊢ ∃ C, 0 ≤ C ∧ ∀ (x : A × Y), ‖(fun p => f p.1 * g p.2) x‖ ≤ C * rexp (-c * ‖x‖)
    obtain ⟨C, h0, h⟩ := f.d.2 c hc
    --> C : ℝ;  h0 : 0 ≤ C;  h : ∀ (x : A), ‖f x‖ ≤ C * rexp (-c * ‖x‖)
    obtain ⟨D, k0, k⟩ := g.d.2 c hc
    --> D : ℝ;  k0 : 0 ≤ D;  k : ∀ (x : Y), ‖g x‖ ≤ D * rexp (-c * ‖x‖)
    refine ⟨C * D, by positivity, fun p => ?_⟩
    --> p : A × Y  ⊢ ‖(fun p => f p.1 * g p.2) p‖ ≤ C * D * rexp (-c * ‖p‖)
    rw [norm_mul]; refine (mul_le_mul (h _) (k _) (by positivity) (by positivity)).trans ?_
    --> ⊢ C * rexp (-c * ‖p.1‖) * (D * rexp (-c * ‖p.2‖)) ≤ C * D * rexp (-c * ‖p‖)
    rw [mul_mul_mul_comm, ← exp_add]; gcongr
    --> ⊢ -c * ‖p.1‖ + -c * ‖p.2‖ ≤ -c * ‖p‖
    have : ‖p‖ ≤ ‖p.1‖ + ‖p.2‖ := by simp [Prod.norm_def]
    nlinarith⟩)
  (fun _ _ _ => DF.ext fun _ => add_mul _ _ _) (fun _ _ _ => DF.ext fun _ => mul_assoc _ _ _)
  (fun _ _ _ => DF.ext fun _ => mul_add _ _ _) (fun _ _ _ => DF.ext fun _ => mul_left_comm _ _ _)
@[simp] lemma tn_apply (f : DF A) (g : DF Y) (p) : tn f g p = f p.1 * g p.2 := rfl
lemma cip_tn (u : Wt A) (w : Wt Y) (f f' g g') : cip (u.prod w) (tn f g) (tn f' g') = cip u f f' * cip w g g' := by
  simp only [cip]; rw [← integral_prod_mul]; congr 1; ext p; simp; /-> p : A × Y  ⊢ ↑(u.w p.1) * ↑(w.w p.2) * ((starRingEnd ℂ) (f p.1) * (starRingEnd ℂ) (g p.2) * (f' p.1 * g' p.2)) = ↑(u.w p.1) * ((starRingEnd ℂ) (f p.1) * f' p.1) * (↑(w.w p.2) * ((starRingEnd ℂ) (g p.2) * g' p.2)) -/ ring

noncomputable def sl (e : DF (A × Y)) (y : Y) : DF A := ⟨fun x => e (x, y), e.d.1.comp measurable_prodMk_right, fun c hc => by
  --> ⊢ ∃ C, 0 ≤ C ∧ ∀ (x : A), ‖(fun x => e (x, y)) x‖ ≤ C * rexp (-c * ‖x‖)
  obtain ⟨C, h0, h⟩ := e.d.2 c hc
  --> C : ℝ;  h0 : 0 ≤ C;  h : ∀ (x : A × Y), ‖e x‖ ≤ C * rexp (-c * ‖x‖)
  refine ⟨C, h0, fun x => (h _).trans ?_⟩
  --> x : A  ⊢ C * rexp (-c * ‖(x, y)‖) ≤ C * rexp (-c * ‖x‖)
  gcongr _ * exp ?_; /-> ⊢ -c * ‖(x, y)‖ ≤ -c * ‖x‖ -/ nlinarith [norm_fst_le (x, y)]⟩
@[simp] lemma sl_apply (e : DF (A × Y)) (x y) : sl e y x = e (x, y) := rfl

lemma ct_dec (u : Wt A) (f : DF A) (e : DF (A × Y)) : Dec fun y => cip u f (sl e y) := by
  refine ⟨?_, fun c hc => ?_⟩
  --> ⊢ Measurable fun y => cip u f (sl e y)
  · have := u.me; have := f.d.cj.1; have := e.d.1
    --> this✝¹ : Measurable u.w;  this✝ : Measurable fun x => (starRingEnd ℂ) (f x);  this : Measurable ⇑e
    exact (StronglyMeasurable.integral_prod_left' (f := fun p : A × Y => u.w p.1 * (conj (f p.1) * e p))
      (((Complex.measurable_ofReal.comp u.me).comp measurable_fst).mul ((f.d.cj.1.comp measurable_fst).mul e.d.1)).stronglyMeasurable).measurable
  --> c : ℝ;  hc : 0 ≤ c  ⊢ ∃ C, 0 ≤ C ∧ ∀ (x : Y), ‖(fun y => cip u f (sl e y)) x‖ ≤ C * rexp (-c * ‖x‖)
  obtain ⟨C, h0, h⟩ := e.d.2 c hc
  --> C : ℝ;  h0 : 0 ≤ C;  h : ∀ (x : A × Y), ‖e x‖ ≤ C * rexp (-c * ‖x‖)
  refine ⟨(∫ x, ‖u.w x * conj (f x)‖) * C, by positivity, fun y => ?_⟩
  --> y : Y
  --> ⊢ ‖(fun y => cip u f (sl e y)) y‖ ≤ (∫ (x : A), ‖↑(u.w x) * (starRingEnd ℂ) (f x)‖) * C * rexp (-c * ‖y‖)
  rw [mul_assoc, ← integral_mul_const]
  --> ⊢ ‖(fun y => cip u f (sl e y)) y‖ ≤ ∫ (a : A), ‖↑(u.w a) * (starRingEnd ℂ) (f a)‖ * (C * rexp (-c * ‖y‖))
  refine norm_integral_le_of_norm_le ((u.integ f.d.cj).norm.mul_const _) (.of_forall fun x => ?_)
  --> x : A
  --> ⊢ ‖↑(u.w x) * ((starRingEnd ℂ) (f x) * (sl e y) x)‖ ≤ ‖↑(u.w x) * (starRingEnd ℂ) (f x)‖ * (C * rexp (-c * ‖y‖))
  rw [← mul_assoc, norm_mul]; gcongr; refine (h _).trans ?_
  --> ⊢ C * rexp (-c * ‖(x, y)‖) ≤ C * rexp (-c * ‖y‖)
  gcongr _ * exp ?_; /-> ⊢ -c * ‖(x, y)‖ ≤ -c * ‖y‖ -/ nlinarith [norm_snd_le (x, y)]

noncomputable def ctw (u : Wt A) : DF A →ₗ[ℝ] DF (A × Y) →ₗ[ℝ] DF Y := LinearMap.mk₂ ℝ (fun f e => ⟨_, ct_dec u f e⟩)
  (by intros; ext; exact add_cip ..) (by intros; ext; /-> c✝ : ℝ;  m✝ : DF A;  n✝ : DF (A × Y);  x✝ : Y  ⊢ { f := fun y => cip u (c✝ • m✝) (sl n✝ y), dec := ⋯ } x✝ = (c✝ • { f := fun y => cip u m✝ (sl n✝ y), dec := ⋯ }) x✝ -/ exact smul_cip ..)
  (by intro f a b; ext y; exact cip_add u f (sl a y) (sl b y)) (by intro c f a; ext y; /-> c : ℝ;  f : DF A;  a : DF (A × Y);  y : Y  ⊢ { f := fun y => cip u f (sl (c • a) y), dec := ⋯ } y = (c • { f := fun y => cip u f (sl a y), dec := ⋯ }) y -/ exact cip_smul u c f (sl a y))
lemma ctw_apply (u : Wt A) (f) (e : DF (A × Y)) (y) : ctw u f e y = cip u f (sl e y) := rfl
noncomputable abbrev ct : DF A →ₗ[ℝ] DF (A × Y) →ₗ[ℝ] DF Y := ctw w1
lemma cip_ct (u : Wt A) (w : Wt Y) (f g e) : cip (u.prod w) (tn f g) e = cip w g (ctw u f e) := by
  refine (integral_prod_symm _ (cip_int (u.prod w) (tn f g) e)).trans ?_
  --> ⊢ ∫ (y : Y) (x : A), ↑((u.prod w).w (x, y)) * ((starRingEnd ℂ) (((tn f) g) (x, y)) * e (x, y)) = cip w g (((ctw u) f) e)
  simp only [cip, ctw_apply, ← integral_const_mul]; congr 1; ext y; congr 1; ext x; simp; /-> y : Y;  x : A  ⊢ ↑(u.w x) * ↑(w.w y) * ((starRingEnd ℂ) (f x) * (starRingEnd ℂ) (g y) * e (x, y)) = ↑(w.w y) * ((starRingEnd ℂ) (g y) * (↑(u.w x) * ((starRingEnd ℂ) (f x) * e (x, y)))) -/ ring
lemma ctw_tn (u : Wt A) (f f') (g : DF Y) : ctw u f (tn f' g) = cm (cip u f f') g := by
  ext y; simp only [ctw_apply, cip, cm_apply, ← integral_mul_const]; congr 1; ext x; simp; /-> y : Y;  x : A  ⊢ ↑(u.w x) * ((starRingEnd ℂ) (f x) * (f' x * g y)) = ↑(u.w x) * ((starRingEnd ℂ) (f x) * f' x) * g y -/ ring
lemma sl_int (u : Wt A) (e : DF (A × Y)) : Integrable (fun y => ‖io u (sl e y)‖ ^ 2) ∧
    ∫ y, ‖io u (sl e y)‖ ^ 2 = ‖io (u.prod w1) e‖ ^ 2 := by
  have := sq_int (u.prod w1) e
  --> this : Integrable (fun x => (u.prod w1).w x * ‖e x‖ ^ 2) volume
  simp only [io_sq, Wt.prod_w, w1_w, mul_one] at this ⊢
  --> this : Integrable (fun x => u.w x.1 * ‖e x‖ ^ 2) volume
  --> ⊢ Integrable (fun y => ∫ (x : A), u.w x * ‖(sl e y) x‖ ^ 2) volume ∧ ∫ (y : Y) (x : A), u.w x * ‖(sl e y) x‖ ^ 2 = ∫ (x : A × Y), u.w x.1 * ‖e x‖ ^ 2
  exact ⟨this.integral_prod_right, (integral_prod_symm _ this).symm⟩

structure Iso (Y Z : Type) [NormedAddCommGroup Y] [MeasureSpace Y] [NormedAddCommGroup Z] [MeasureSpace Z] where
  e : Y ≃ᵐ Z
  mp : MeasurePreserving e
  no : ∀ x, ‖e x‖ = ‖x‖
noncomputable def Iso.trans (a : Iso A Y) (b : Iso Y Z) : Iso A Z := ⟨a.e.trans b.e, b.mp.comp a.mp, fun x => (b.no _).trans (a.no _)⟩
noncomputable def Iso.symm (a : Iso A Y) : Iso Y A := ⟨a.e.symm, a.mp.symm, fun x => by rw [← a.no]; /-> ⊢ ‖a.e (a.e.symm x)‖ = ‖x‖ -/ simp⟩
noncomputable def iSw : Iso (A × Y) (Y × A) := ⟨.prodComm, Measure.measurePreserving_swap, fun x => max_comm _ _⟩
noncomputable def iAs : Iso ((A × Y) × Z) (A × Y × Z) := ⟨.prodAssoc, volume_preserving_prodAssoc, fun x => (max_assoc _ _ _).symm⟩
noncomputable def iId : Iso A A := ⟨.refl _, .id _, fun _ => rfl⟩
noncomputable def Iso.l (a : Iso Y Z) : Iso (Y × A) (Z × A) := ⟨a.e.prodCongr (.refl _), a.mp.prod (.id _), fun x => congrArg (max · _) (a.no _)⟩
noncomputable def Iso.r (a : Iso Y Z) : Iso (A × Y) (A × Z) := (iSw.trans a.l).trans iSw
noncomputable def Iso.c (a : Iso Y Z) : DF Z →ₗ[ℝ] DF Y := ⟨⟨fun f => ⟨fun x => f (a.e x), f.d.1.comp a.e.measurable, fun c hc => by
  --> ⊢ ∃ C, 0 ≤ C ∧ ∀ (x : Y), ‖(fun x => f (a.e x)) x‖ ≤ C * rexp (-c * ‖x‖)
  obtain ⟨C, h0, h⟩ := f.d.2 c hc
  --> C : ℝ;  h0 : 0 ≤ C;  h : ∀ (x : Z), ‖f x‖ ≤ C * rexp (-c * ‖x‖)
  exact ⟨C, h0, fun x => by simpa [a.no] using h (a.e x)⟩⟩, fun _ _ => rfl⟩, fun _ _ => rfl⟩
noncomputable def Iso.w (a : Iso Y Z) (w : Wt Z) : Wt Y := w.comp a.e a.mp 0 fun x => by rw [a.no]; /-> ⊢ ‖x‖ ≤ 2 * ‖x‖ + 0 -/ linarith [norm_nonneg x]
lemma Iso.cip (a : Iso Y Z) (w' : Wt Y) (w : Wt Z) (h : ∀ x, w'.w x = w.w (a.e x)) (f g) :
    cip w' (a.c f) (a.c g) = cip w f g := by
  simp only [QC.cip, h]; /-> ⊢ ∫ (x : Y), ↑(w.w (a.e x)) * ((starRingEnd ℂ) ((a.c f) x) * (a.c g) x) = ∫ (x : Z), ↑(w.w x) * ((starRingEnd ℂ) (f x) * g x) -/ exact a.mp.integral_comp' (fun x => w.w x * (conj (f x) * g x))
lemma Iso.io (a : Iso Y Z) (w' : Wt Y) (w : Wt Z) (h : ∀ x, w'.w x = w.w (a.e x)) (f g) :
    ⟪io w' (a.c f), io w' (a.c g)⟫ = ⟪io w f, io w g⟫ := congrArg Complex.re (a.cip w' w h f g)
lemma Iso.ion (a : Iso Y Z) (w' : Wt Y) (w : Wt Z) (h : ∀ x, w'.w x = w.w (a.e x)) (f) :
    ‖QC.io w' (a.c f)‖ = ‖QC.io w f‖ := by simp only [norm_eq_sqrt_real_inner, a.io w' w h]
@[simp] lemma Iso.inner (a : Iso Y Z) (f g) : ⟪a.c f, a.c g⟫ = ⟪f, g⟫ := a.io w1 w1 (fun _ => rfl) f g
@[simp] lemma Iso.norm (a : Iso Y Z) (f) : ‖a.c f‖ = ‖f‖ := a.ion w1 w1 (fun _ => rfl) f

/-- A distance function and its inverse. -/
structure Ds (Y : Type) [NormedAddCommGroup Y] [NormedSpace ℝ Y] [MeasureSpace Y] [Sp Y] where
  V : Wt Y
  r : Y → ℝ
  inv : ∀ x, V.w x = (r x)⁻¹
  ae : ∀ᵐ x, r x ≠ 0
  le : ∃ K, 0 ≤ K ∧ ∀ x, r x ≤ K * (1 + ‖x‖)
lemma Ds.nn (d : Ds Y) (x) : 0 ≤ d.r x := by simpa [d.inv] using d.V.nn x
lemma Ds.me (d : Ds Y) : Measurable d.r := by simpa [d.inv, Pi.inv_def] using d.V.me.inv
lemma Ds.le' (d : Ds Y) : ∃ K, 0 ≤ K ∧ ∀ x, d.r x ≤ K * exp ‖x‖ := by
  obtain ⟨K, h0, h⟩ := d.le
  --> K : ℝ;  h0 : 0 ≤ K;  h : ∀ (x : Y), d.r x ≤ K * (1 + ‖x‖)
  exact ⟨K, h0, fun x => (h x).trans (by gcongr; /-> x : Y  ⊢ 1 + ‖x‖ ≤ rexp ‖x‖ -/ linarith [add_one_le_exp ‖x‖])⟩
noncomputable def Ds.R (d : Ds Y) : Wt Y := ⟨d.r, d.nn, d.me, by
  --> ⊢ ∃ c, 0 ≤ c ∧ Integrable (fun x => d.r x * rexp (-c * ‖x‖)) volume
  obtain ⟨K, h0, h⟩ := d.le'
  --> K : ℝ;  h0 : 0 ≤ K;  h : ∀ (x : Y), d.r x ≤ K * rexp ‖x‖
  obtain ⟨c, hc, k⟩ := (w1 : Wt Y).int
  --> c : ℝ;  hc : 0 ≤ c;  k : Integrable (fun x => w1.w x * rexp (-c * ‖x‖)) volume
  have := d.me
  --> this : Measurable d.r
  refine ⟨c + 1, by positivity, (k.const_mul K).mono' (Measurable.aestronglyMeasurable (by fun_prop)) (.of_forall fun x => ?_)⟩
  --> x : Y  ⊢ ‖d.r x * rexp (-(c + 1) * ‖x‖)‖ ≤ K * (w1.w x * rexp (-c * ‖x‖))
  have := d.nn x
  --> this : 0 ≤ d.r x
  rw [norm_of_nonneg (by positivity)]
  --> ⊢ d.r x * rexp (-(c + 1) * ‖x‖) ≤ K * (w1.w x * rexp (-c * ‖x‖))
  refine (mul_le_mul_of_nonneg_right (h x) (by positivity)).trans_eq ?_
  --> ⊢ K * rexp ‖x‖ * rexp (-(c + 1) * ‖x‖) = K * (w1.w x * rexp (-c * ‖x‖))
  rw [mul_assoc, ← exp_add, w1_w, one_mul]; congr 2; /-> ⊢ ‖x‖ + -(c + 1) * ‖x‖ = -c * ‖x‖ -/ ring⟩
@[simp] lemma Ds.R_w (d : Ds Y) (x) : d.R.w x = d.r x := rfl
noncomputable def Ds.m (d : Ds Y) : DF Y →ₗ[ℝ] DF Y := ⟨⟨fun f => ⟨fun x => d.r x * f x, by
  --> ⊢ Dec fun x => ↑(d.r x) * f x
  obtain ⟨K, h0, h⟩ := d.le'
  --> K : ℝ;  h0 : 0 ≤ K;  h : ∀ (x : Y), d.r x ≤ K * rexp ‖x‖
  refine f.d.mono ((Complex.measurable_ofReal.comp d.me).mul f.d.1) K 1 h0 zero_le_one fun x => ?_
  --> x : Y  ⊢ ‖↑(d.r x) * f x‖ ≤ K * rexp (1 * ‖x‖) * ‖f x‖
  rw [norm_mul, Complex.norm_of_nonneg (d.nn x), one_mul]; gcongr; /-> ⊢ d.r x ≤ K * rexp ‖x‖ -/ exact h x⟩,
  by intros; ext; simp; ring⟩, by intros; ext; simp; /-> m✝ : ℝ;  x✝¹ : DF Y;  x✝ : Y  ⊢ ↑(d.r x✝) * (↑m✝ * x✝¹ x✝) = ↑m✝ * (↑(d.r x✝) * x✝¹ x✝) -/ ring⟩
@[simp] lemma Ds.m_apply (d : Ds Y) (f x) : d.m f x = d.r x * f x := rfl
lemma Ds.Vm (d : Ds Y) (f g) : ⟪io d.V f, io d.V (d.m g)⟫ = ⟪f, g⟫ := by
  rw [io_inner]
  --> ⊢ (cip d.V f (d.m g)).re = ⟪f, g⟫
  refine congrArg Complex.re (integral_congr_ae (d.ae.mono fun x hx => ?_))
  --> x : Y;  hx : d.r x ≠ 0
  --> ⊢ (fun x => ↑(d.V.w x) * ((starRingEnd ℂ) (f x) * (d.m g) x)) x = (fun x => ↑(w1.w x) * ((starRingEnd ℂ) (f x) * g x)) x
  have : (d.r x : ℂ) ≠ 0 := by simpa
  simp [d.inv]; /-> ⊢ (↑(d.r x))⁻¹ * ((starRingEnd ℂ) (f x) * (↑(d.r x) * g x)) = (starRingEnd ℂ) (f x) * g x -/ field_simp
lemma Ds.cipm (d : Ds Y) (f g) : cip w1 f (d.m g) = cip d.R f g := by
  simp only [cip]; congr 1; ext x; simp; /-> x : Y  ⊢ (starRingEnd ℂ) (f x) * (↑(d.r x) * g x) = ↑(d.r x) * ((starRingEnd ℂ) (f x) * g x) -/ ring
lemma Ds.im (d : Ds Y) (f g) : ⟪f, d.m g⟫ = ⟪io d.R f, io d.R g⟫ := congrArg Complex.re (d.cipm f g)
lemma Ds.res (d : Ds Y) (f g f' g') : ⟪io d.V (f - d.m g), io d.V (f' - d.m g')⟫ =
    ⟪io d.V f, io d.V f'⟫ - ⟪f, g'⟫ - ⟪f', g⟫ + ⟪io d.R g, io d.R g'⟫ := by
  simp only [map_sub, inner_sub_left, inner_sub_right, d.Vm]
  --> ⊢ ⟪(io d.V) f, (io d.V) f'⟫ - ⟪(io d.V) (d.m g), (io d.V) f'⟫ - (⟪f, g'⟫ - ⟪d.m g, g'⟫) = …
  rw [real_inner_comm _ (io d.V (d.m g)), d.Vm, real_inner_comm _ (d.m g), d.im, real_inner_comm (io d.R g)]; /-> ⊢ ⟪(io d.V) f, (io d.V) f'⟫ - ⟪f', g⟫ - (⟪f, g'⟫ - ⟪(io d.R) g, (io d.R) g'⟫) = … -/ ring
noncomputable def Ds.comp (d : Ds Z) (σ : Y → Z) (h : MeasurePreserving σ) (K : ℝ) (hK : 0 ≤ K) (hn : ∀ x, ‖σ x‖ ≤ 2 * ‖x‖ + K) : Ds Y :=
  ⟨d.V.comp σ h K hn, fun x => d.r (σ x), fun x => d.inv _, h.quasiMeasurePreserving.ae d.ae, by
    --> ⊢ ∃ K, 0 ≤ K ∧ ∀ (x : Y), d.r (σ x) ≤ K * (1 + ‖x‖)
    obtain ⟨C, h0, k⟩ := d.le
    --> C : ℝ;  h0 : 0 ≤ C;  k : ∀ (x : Z), d.r x ≤ C * (1 + ‖x‖)
    refine ⟨C * (2 + K), by positivity, fun x => (k _).trans ?_⟩
    --> x : Y  ⊢ C * (1 + ‖σ x‖) ≤ C * (2 + K) * (1 + ‖x‖)
    rw [mul_assoc]; gcongr; /-> ⊢ 1 + ‖σ x‖ ≤ (2 + K) * (1 + ‖x‖) -/ nlinarith [hn x, norm_nonneg x]⟩
noncomputable def Ds.l (d : Ds A) : Ds (A × Y) := ⟨d.V.prod w1, fun p => d.r p.1, by simp [d.inv],
  Measure.quasiMeasurePreserving_fst.ae d.ae, by
    --> ⊢ ∃ K, 0 ≤ K ∧ ∀ (x : A × Y), d.r x.1 ≤ K * (1 + ‖x‖)
    obtain ⟨C, h0, k⟩ := d.le
    --> C : ℝ;  h0 : 0 ≤ C;  k : ∀ (x : A), d.r x ≤ C * (1 + ‖x‖)
    exact ⟨C, h0, fun x => (k _).trans (by gcongr; /-> x : A × Y  ⊢ ‖x.1‖ ≤ ‖x‖ -/ exact norm_fst_le x)⟩⟩
end inst

noncomputable def d0 : Ds X := ⟨⟨fun x => ‖x‖⁻¹, fun x => by positivity, by fun_prop, by
  --> ⊢ ∃ c, 0 ≤ c ∧ Integrable (fun x => ‖x‖⁻¹ * rexp (-c * ‖x‖)) volume
  obtain ⟨c, hc, k⟩ := (w1 : Wt X).int
  --> c : ℝ;  hc : 0 ≤ c;  k : Integrable (fun x => w1.w x * rexp (-c * ‖x‖)) volume
  refine ⟨c, hc, ?_⟩
  --> ⊢ Integrable (fun x => ‖x‖⁻¹ * rexp (-c * ‖x‖)) volume
  rw [← integrableOn_univ, ← Set.union_compl_self (Metric.ball 0 1)]
  --> ⊢ IntegrableOn (fun x => ‖x‖⁻¹ * rexp (-c * ‖x‖)) (Metric.ball 0 1 ∪ (Metric.ball 0 1)ᶜ) volume
  refine .union (integrableOn_ball_of_norm_le_rpow (C := 1) (α := 1) (by simp) (by simp) (.of_forall fun x => ?_)
    (Measurable.aestronglyMeasurable (by fun_prop))) (k.integrableOn.mono' (Measurable.aestronglyMeasurable (by fun_prop)) ?_)
  --> x : X  ⊢ ‖‖x‖⁻¹ * rexp (-c * ‖x‖)‖ ≤ 1 * ‖x‖ ^ (-1)
  · rw [norm_of_nonneg (by positivity), one_mul, rpow_neg_one]
    --> ⊢ ‖x‖⁻¹ * rexp (-c * ‖x‖) ≤ ‖x‖⁻¹
    exact mul_le_of_le_one_right (by positivity) (exp_le_one_iff.2 (by nlinarith [norm_nonneg x]))
  --> ⊢ ∀ᵐ (a : X) ∂volume.restrict (Metric.ball 0 1)ᶜ, ‖‖a‖⁻¹ * rexp (-c * ‖a‖)‖ ≤ w1.w a * rexp (-c * ‖a‖)
  · filter_upwards [ae_restrict_mem measurableSet_ball.compl] with x hx
    --> x : X;  hx : x ∈ (Metric.ball 0 1)ᶜ  ⊢ ‖‖x‖⁻¹ * rexp (-c * ‖x‖)‖ ≤ w1.w x * rexp (-c * ‖x‖)
    rw [norm_of_nonneg (by positivity)]; gcongr
    --> ⊢ ‖x‖⁻¹ ≤ w1.w x
    exact inv_le_one_of_one_le₀ (by simpa using hx)⟩, fun x => ‖x‖, fun _ => rfl,
  by simpa using Measure.ae_ne (volume : Measure X) 0, 1, zero_le_one, by simp⟩
noncomputable def ez (c : ℝ) : X := !₂[0, 0, c]
noncomputable def dN (c : ℝ) : Ds X := d0.comp (· - ez c) (measurePreserving_sub_right _ _) ‖ez c‖ (norm_nonneg _)
  fun x => by linarith [norm_sub_le x (ez c), norm_nonneg x]
noncomputable def dE : Ds (X × X) := (d0.l (Y := X)).comp (fun p : X × X => (p.1 - p.2, p.2)) (measurePreserving_sub_prod _ _) 0 le_rfl
  fun p => by
    --> ⊢ ‖(p.1 - p.2, p.2)‖ ≤ 2 * ‖p‖ + 0
    rw [Prod.norm_def]; /-> ⊢ max ‖(p.1 - p.2, p.2).1‖ ‖(p.1 - p.2, p.2).2‖ ≤ 2 * ‖p‖ + 0 -/ apply max_le <;> linarith [norm_sub_le p.1 p.2, norm_fst_le p, norm_snd_le p, norm_nonneg p]
@[simp] lemma dN_r (c x) : (dN c).r x = ‖x - ez c‖ := rfl
@[simp] lemma dN_V (c x) : (dN c).V.w x = ‖x - ez c‖⁻¹ := rfl
@[simp] lemma dE_r (p) : dE.r p = ‖p.1 - p.2‖ := rfl
@[simp] lemma dE_V (p) : dE.V.w p = ‖p.1 - p.2‖⁻¹ := dE.inv p

/-- `f` has integral `v`. -/
noncomputable def HI {α E} [MeasureSpace α] [NormedAddCommGroup E] [NormedSpace ℝ E] (f : α → E) (v : E) : Prop := Integrable f ∧ ∫ x, f x = v
section
variable {α K : Type} [MeasureSpace α] [RCLike K] {f g : α → K} {u v : K}
lemma HI.add (h : HI f u) (k : HI g v) : HI (fun x => f x + g x) (u + v) := ⟨h.1.add k.1, by rw [integral_add h.1 k.1, h.2, k.2]⟩
lemma HI.sub (h : HI f u) (k : HI g v) : HI (fun x => f x - g x) (u - v) := ⟨h.1.sub k.1, by rw [integral_sub h.1 k.1, h.2, k.2]⟩
lemma HI.cmul (h : HI f u) (c : K) : HI (fun x => c * f x) (c * u) := ⟨h.1.const_mul c, by rw [integral_const_mul, h.2]⟩
lemma HI.congr (h : HI f u) (h1 : ∀ x, f x = g x) (h2 : u = v) : HI g v := by rwa [← funext h1, ← h2]
lemma HI.sum {ι} (s : Finset ι) {f : ι → α → K} {u : ι → K} (h : ∀ i ∈ s, HI (f i) (u i)) : HI (fun x => ∑ i ∈ s, f i x) (∑ i ∈ s, u i) := …  -- left out, as it's much like another proof
lemma HI.le {f g : α → ℝ} {u v} (h : HI f u) (k : HI g v) (l : ∀ x, f x ≤ g x) : u ≤ v := by
  rw [← h.2, ← k.2]; exact integral_mono h.1 k.1 l
end
lemma hi_sq (f : DF Y) : HI (fun x => ‖f x‖ ^ 2) (‖f‖ ^ 2) := ⟨sq_int1 f, (df_sq f).symm⟩
lemma hi_wsq (w : Wt Y) (f : DF Y) : HI (fun x => w.w x * ‖f x‖ ^ 2) (‖io w f‖ ^ 2) := ⟨sq_int w f, (io_sq w f).symm⟩
lemma hi_slw (u : Wt A) (e : DF (A × Y)) : HI (fun y => ‖io u (sl e y)‖ ^ 2) (‖io (u.prod w1) e‖ ^ 2) := sl_int u e
lemma hi_sl (e : DF (A × Y)) : HI (fun y => ‖sl e y‖ ^ 2) (‖e‖ ^ 2) := by
  have := hi_slw w1 e; /-> this : HI (fun y => ‖(io w1) (sl e y)‖ ^ 2) (‖(io (w1.prod w1)) e‖ ^ 2) -/ rwa [w1_prod] at this
end QC
end

noncomputable section
namespace QC
open MeasureTheory ComplexConjugate Real Finset
open scoped RealInnerProductSpace Nat

noncomputable def wv (x : X) : ℂ := ⟨x 0, x 1⟩
lemma wv_eq (x : X) : wv x = x 0 + x 1 * Complex.I := by apply Complex.ext <;> simp [wv]
@[simp] lemma wv_add (x y : X) : wv (x + y) = wv x + wv y := rfl
@[simp] lemma wv_sub (x y : X) : wv (x - y) = wv x - wv y := rfl
@[simp] lemma wv_smul (c : ℝ) (x : X) : wv (c • x) = c * wv x := by apply Complex.ext <;> simp [wv]
@[simp] lemma ez0 (c) : ez c 0 = 0 := rfl
@[simp] lemma ez1 (c) : ez c 1 = 0 := rfl
@[simp] lemma ez2 (c) : ez c 2 = c := rfl
@[simp] lemma wv_ez (c) : wv (ez c) = 0 := rfl
lemma nsq (x : X) : ‖x‖ ^ 2 = x 0 ^ 2 + x 1 ^ 2 + x 2 ^ 2 := by
  simp [EuclideanSpace.norm_sq_eq, Fin.sum_univ_three]
lemma inn (x y : X) : ⟪x, y⟫ = x 0 * y 0 + x 1 * y 1 + x 2 * y 2 := by
  simp [PiLp.inner_apply, Fin.sum_univ_three, mul_comm]
lemma wv_sq (x : X) : ‖wv x‖ ^ 2 = x 0 ^ 2 + x 1 ^ 2 := by rw [Complex.sq_norm, Complex.normSq_apply]; /-> ⊢ (wv x).re * (wv x).re + (wv x).im * (wv x).im = x.ofLp 0 ^ 2 + x.ofLp 1 ^ 2 -/ simp [wv, sq]
macro "coords" : tactic => `(tactic| simp only [nsq, inn, wv_sq, PiLp.add_apply, PiLp.sub_apply, PiLp.smul_apply, smul_eq_mul, ez0, ez1, ez2])

noncomputable def e3 : X ≃ᵐ (ℝ × ℝ) × ℝ := (MeasurableEquiv.toLp 2 (Fin 3 → ℝ)).symm.trans
  ((MeasurableEquiv.piFinSuccAbove (fun _ => ℝ) 2).trans (MeasurableEquiv.prodComm.trans (MeasurableEquiv.finTwoArrow.prodCongr (.refl _))))
lemma e3_mp : MeasurePreserving e3 :=
  ((((volume_preserving_finTwoArrow ℝ).prod (.id _)).comp Measure.measurePreserving_swap).comp
    (volume_preserving_piFinSuccAbove (fun _ : Fin 3 => ℝ) 2)).comp (EuclideanSpace.volume_preserving_symm_measurableEquiv_toLp _)
lemma e3_apply (x : X) : e3 x = ((x 0, x 1), x 2) := rfl
lemma HI.cyl {f : ℂ → ℂ} {g : ℝ → ℂ} {u v} (h : HI f u) (k : HI g v) : HI (fun x : X => f (wv x) * g (x 2)) (u * v) := by
  have m : MeasurePreserving (e3.trans (Complex.measurableEquivRealProd.symm.prodCongr (.refl ℝ))) :=
    (Complex.volume_preserving_equiv_real_prod.symm.prod (.id _)).comp e3_mp
  refine ⟨m.integrable_comp_of_integrable (h.1.mul_prod k.1), ?_⟩
  --> ⊢ ∫ (x : X), (fun x => f (wv x) * g (x.ofLp 2)) x = u * v
  rw [← h.2, ← k.2, ← integral_prod_mul]; /-> ⊢ ∫ (x : X), (fun x => f (wv x) * g (x.ofLp 2)) x = ∫ (z : ℂ × ℝ), f z.1 * g z.2 ∂volume.prod volume -/ exact m.integral_comp' (fun p => f p.1 * g p.2)
lemma HI.ofReal {α} [MeasureSpace α] {f : α → ℝ} {u} (h : HI f u) : HI (fun x => (f x : ℂ)) (u : ℂ) :=
  ⟨h.1.ofReal, by rw [integral_complex_ofReal, h.2]⟩
lemma HI.toReal {α} [MeasureSpace α] {f : α → ℝ} {u : ℝ} (h : HI (fun x => (f x : ℂ)) (u : ℂ)) : HI f u :=
  ⟨by simpa using h.1.re, by have := h.2; rw [integral_complex_ofReal] at this; /-> this : ↑(∫ (x : α), f x) = ↑u  ⊢ ∫ (x : α), f x = u -/ exact_mod_cast this⟩
lemma HI.shift {K} [RCLike K] {f : X → K} {u} (h : HI f u) (c : X) : HI (fun x => f (x - c)) u :=
  ⟨h.1.comp_sub_right c, by rw [integral_sub_right_eq_self, h.2]⟩

lemma cmom0 (n : ℕ) {p : ℝ} (hp : 0 < p) : HI (fun w : ℂ => (‖w‖ ^ 2) ^ n * exp (-p * ‖w‖ ^ 2)) (π * n ! / p ^ (n + 1)) := by
  have h := Complex.integral_rpow_mul_exp_neg_mul_rpow (p := 2) (q := (2 * n : ℕ)) (by norm_num) (by linarith [(2 * n).cast_nonneg (α := ℝ)]) hp
  --> h : ∫ (x : ℂ), ‖x‖ ^ ↑(2 * n) * rexp (-p * ‖x‖ ^ 2) = 2 * π / 2 * p ^ (-(↑(2 * n) + 2) / 2) * Gamma ((↑(2 * n) + 2) / 2)
  have e : (((2 * n : ℕ) : ℝ) + 2) / 2 = n + 1 := by push_cast; /-> ⊢ (2 * ↑n + 2) / 2 = ↑n + 1 -/ ring
  rw [neg_div, e, Gamma_nat_eq_factorial, rpow_neg hp.le, ← Nat.cast_add_one] at h
  --> h : ∫ (x : ℂ), ‖x‖ ^ ↑(2 * n) * rexp (-p * ‖x‖ ^ 2) = 2 * π / 2 * (p ^ ↑(n + 1))⁻¹ * ↑n !
  simp only [rpow_natCast, rpow_two, pow_mul] at h
  --> h : ∫ (x : ℂ), (‖x‖ ^ 2) ^ n * rexp (-p * ‖x‖ ^ 2) = 2 * π / 2 * (p ^ (n + 1))⁻¹ * ↑n !
  exact ⟨.of_integral_ne_zero (by rw [h]; positivity), by rw [h]; /-> ⊢ 2 * π / 2 * (p ^ (n + 1))⁻¹ * ↑n ! = π * ↑n ! / p ^ (n + 1) -/ ring⟩
lemma cmom (a b : ℕ) {p : ℝ} (hp : 0 < p) : HI (fun w : ℂ => w ^ a * conj w ^ b * (exp (-p * ‖w‖ ^ 2) : ℝ))
    (if a = b then ((π * a ! / p ^ (a + 1) : ℝ) : ℂ) else 0) := by
  split_ifs with h
  --> h : a = b
  --> ⊢ HI (fun w => w ^ a * (starRingEnd ℂ) w ^ b * ↑(rexp (-p * ‖w‖ ^ 2))) ↑(π * ↑a ! / p ^ (a + 1))
  · subst h; /-> ⊢ HI (fun w => w ^ a * (starRingEnd ℂ) w ^ a * ↑(rexp (-p * ‖w‖ ^ 2))) ↑(π * ↑a ! / p ^ (a + 1)) -/ exact (cmom0 a hp).ofReal.congr (fun w => by rw [← mul_pow, Complex.mul_conj']; push_cast; rfl) rfl
  --> h : ¬a = b  ⊢ HI (fun w => w ^ a * (starRingEnd ℂ) w ^ b * ↑(rexp (-p * ‖w‖ ^ 2))) 0
  constructor
  --> ⊢ Integrable (fun w => w ^ a * (starRingEnd ℂ) w ^ b * ↑(rexp (-p * ‖w‖ ^ 2))) volume
  · refine ((cmom0 a hp).add (cmom0 b hp)).1.mono' (by fun_prop) (.of_forall fun w => ?_)
    --> w : ℂ  ⊢ ‖…‖ ≤ (‖w‖ ^ 2) ^ a * rexp (-p * ‖w‖ ^ 2) + (‖w‖ ^ 2) ^ b * rexp (-p * ‖w‖ ^ 2)
    simp only [norm_mul, norm_pow, Complex.norm_conj, Complex.norm_real, norm_eq_abs, abs_exp, ← add_mul]
    --> ⊢ ‖w‖ ^ a * ‖w‖ ^ b * rexp (-p * ‖w‖ ^ 2) ≤ ((‖w‖ ^ 2) ^ a + (‖w‖ ^ 2) ^ b) * rexp (-p * ‖w‖ ^ 2)
    gcongr; rw [pow_right_comm _ 2, pow_right_comm _ 2]; /-> ⊢ ‖w‖ ^ a * ‖w‖ ^ b ≤ (‖w‖ ^ a) ^ 2 + (‖w‖ ^ b) ^ 2 -/ nlinarith [sq_nonneg (‖w‖ ^ a - ‖w‖ ^ b)]
  --> ⊢ ∫ (x : ℂ), (fun w => w ^ a * (starRingEnd ℂ) w ^ b * ↑(rexp (-p * ‖w‖ ^ 2))) x = 0
  set u := Circle.exp (π / (a - b))
  have hu : (u : ℂ) ^ a * conj (u : ℂ) ^ b = -1 := by
    have : (a : ℂ) - b ≠ 0 := sub_ne_zero.2 (by exact_mod_cast h)
    rw [Circle.coe_exp, ← Complex.exp_conj, ← Complex.exp_nat_mul, ← Complex.exp_nat_mul, ← Complex.exp_add, ← Complex.exp_pi_mul_I]
    --> ⊢ Complex.exp (↑a * (↑(π / (↑a - ↑b)) * Complex.I) + ↑b * (starRingEnd ℂ) (↑(π / (↑a - ↑b)) * Complex.I)) = Complex.exp (↑π * Complex.I)
    congr 1; simp; field_simp; /-> ⊢ ↑a + -↑b = ↑a - ↑b -/ ring
  have k := (rotation u).measurePreserving.integral_comp (rotation u).toHomeomorph.measurableEmbedding
    (fun w : ℂ => w ^ a * conj w ^ b * (exp (-p * ‖w‖ ^ 2) : ℝ))
  --> k : ∫ (x : ℂ), (rotation u) x ^ a * (starRingEnd ℂ) ((rotation u) x) ^ b * ↑(rexp (-p * ‖(rotation u) x‖ ^ 2)) ∂volume = ∫ (y : ℂ), y ^ a * (starRingEnd ℂ) y ^ b * ↑(rexp (-p * ‖y‖ ^ 2)) ∂volume
  simp only [LinearIsometryEquiv.norm_map] at k
  --> k : ∫ (x : ℂ), … * ↑(rexp (-p * ‖x‖ ^ 2)) ∂volume = …
  have hv (x y : ℂ) : (u : ℂ) ^ a * x * (conj (u : ℂ) ^ b * y) = -(x * y) := by linear_combination x * y * hu
  simp only [rotation_apply, map_mul, mul_pow, hv] at k
  --> k : ∫ (x : ℂ), -(x ^ a * (starRingEnd ℂ) x ^ b) * ↑(rexp (-p * ‖x‖ ^ 2)) ∂volume = …
  simp only [neg_mul, integral_neg] at k ⊢
  --> k : -∫ (a_1 : ℂ), a_1 ^ a * (starRingEnd ℂ) a_1 ^ b * ↑(rexp (-(p * ‖a_1‖ ^ 2))) ∂volume = ∫ (y : ℂ), y ^ a * (starRingEnd ℂ) y ^ b * ↑(rexp (-(p * ‖y‖ ^ 2))) ∂volume
  --> ⊢ ∫ (x : ℂ), x ^ a * (starRingEnd ℂ) x ^ b * ↑(rexp (-(p * ‖x‖ ^ 2))) = 0
  linear_combination -k / 2
lemma rmom {p : ℝ} (hp : 0 < p) (c0 c1 c2 c3 c4 : ℝ) : HI (fun z : ℝ => (c0 + c1 * z + c2 * z ^ 2 + c3 * z ^ 3 + c4 * z ^ 4) * exp (-p * z ^ 2))
    ((c0 + c2 / (2 * p) + 3 * c4 / (4 * p ^ 2)) * √(π / p)) := by
  have i (n : ℕ) : HI (fun z : ℝ => z ^ n * exp (-p * z ^ 2)) (∫ z : ℝ, z ^ n * exp (-p * z ^ 2)) :=
    ⟨by simpa using integrable_rpow_mul_exp_neg_mul_sq hp (s := n) (by linarith [n.cast_nonneg (α := ℝ)]), rfl⟩
  have d (n : ℕ) : HI (fun z : ℝ => n * (z ^ (n - 1) * exp (-p * z ^ 2)) - 2 * p * (z ^ (n + 1) * exp (-p * z ^ 2))) 0 := by
    have j := (((i (n - 1)).cmul (n : ℝ)).sub ((i (n + 1)).cmul (2 * p))).1
    --> j : Integrable (fun x => ↑n * (x ^ (n - 1) * rexp (-p * x ^ 2)) - 2 * p * (x ^ (n + 1) * rexp (-p * x ^ 2))) volume
    refine ⟨j, integral_eq_zero_of_hasDerivAt_of_integrable (fun z => ?_) j (i n).1⟩
    --> z : ℝ  ⊢ HasDerivAt (fun z => z ^ n * rexp (-p * z ^ 2)) (… - …) z
    exact ((hasDerivAt_pow n z).mul ((hasDerivAt_pow 2 z).const_mul (-p)).exp).congr_deriv (by simp; /-> ⊢ ↑n * z ^ (n - 1) * rexp (-(p * z ^ 2)) + -(z ^ n * (rexp (-(p * z ^ 2)) * (p * (2 * z)))) = ↑n * (z ^ (n - 1) * rexp (-(p * z ^ 2))) - 2 * p * (z ^ (n + 1) * rexp (-(p * z ^ 2))) -/ ring)
  have g : HI (fun z : ℝ => exp (-p * z ^ 2)) √(π / p) := ⟨integrable_exp_neg_mul_sq hp, integral_gaussian p⟩
  refine (((((g.cmul (c0 + c2 / (2 * p) + 3 * c4 / (4 * p ^ 2))).sub ((d 3).cmul (c4 / (2 * p)))).sub ((d 2).cmul (c3 / (2 * p)))).sub
    ((d 1).cmul (c2 / (2 * p) + 3 * c4 / (4 * p ^ 2)))).sub ((d 0).cmul ((c1 + c3 / p) / (2 * p)))).congr (fun z => ?_) (by simp)
  --> z : ℝ  ⊢ (long)
  norm_num; field_simp; /-> ⊢ p * (c0 * 2 * p + c2) * 4 + 2 * 3 * c4 - p * c4 * 4 * z ^ 2 * (3 - 2 * p * z ^ 2) - 2 * p * 4 * z * c3 * (1 - p * z ^ 2) - (c2 * p * 4 + 2 * 3 * c4) * (1 - 2 * p * z ^ 2) + 2 * p * 4 * z * (p * c1 + c3) = 2 * p ^ 2 * 4 * (c0 + z * c1 + c2 * z ^ 2 + z ^ 3 * c3 + c4 * z ^ 4) -/ ring

noncomputable def gs (p : ℝ) (c x : X) : ℝ := exp (-p * ‖x - c‖ ^ 2)
noncomputable def m0 (n : ℕ) (p : ℝ) : ℝ := π * n ! / p ^ (n + 1) * √(π / p)
lemma m0_succ (n p) : m0 (n + 1) p = (n + 1) / p * m0 n p := by simp [m0, Nat.factorial_succ]; /-> ⊢ π * ((↑n + 1) * ↑n !) / p ^ (n + 1 + 1) * √(π / p) = (↑n + 1) / p * (π * ↑n ! / p ^ (n + 1) * √(π / p)) -/ ring
lemma gs_cyl (p c x) : gs p (ez c) x = exp (-p * ‖wv x‖ ^ 2) * exp (-p * (x 2 - c) ^ 2) := by
  rw [gs, ← exp_add]; coords; congr 1; /-> ⊢ -p * ((x.ofLp 0 - 0) ^ 2 + (x.ofLp 1 - 0) ^ 2 + (x.ofLp 2 - c) ^ 2) = -p * (x.ofLp 0 ^ 2 + x.ofLp 1 ^ 2) + -p * (x.ofLp 2 - c) ^ 2 -/ ring
lemma xmom (n : ℕ) {p : ℝ} (hp : 0 < p) (c c0 c1 c2 c3 c4 : ℝ) : HI (fun x : X => (‖wv x‖ ^ 2) ^ n *
    (c0 + c1 * (x 2 - c) + c2 * (x 2 - c) ^ 2 + c3 * (x 2 - c) ^ 3 + c4 * (x 2 - c) ^ 4) * gs p (ez c) x)
    ((c0 + c2 / (2 * p) + 3 * c4 / (4 * p ^ 2)) * m0 n p) := by
  refine .toReal ((((cmom0 n hp).ofReal.cyl (rmom hp c0 c1 c2 c3 c4).ofReal).shift (ez c)).congr (fun x => ?_) ?_)
  --> x : X
  --> ⊢ ↑((‖wv (x - ez c)‖ ^ 2) ^ n * rexp (-p * ‖wv (x - ez c)‖ ^ 2)) * ↑((c0 + c1 * (x - ez c).ofLp 2 + c2 * (x - ez c).ofLp 2 ^ 2 + c3 * (x - ez c).ofLp 2 ^ 3 + c4 * (x - ez c).ofLp 2 ^ 4) * rexp (-p * (x - ez c).ofLp 2 ^ 2)) = ↑(… * gs p (ez c) x)
  · rw [← Complex.ofReal_mul, gs_cyl]; congr 1; simp; /-> ⊢ (‖wv x‖ ^ 2) ^ n * rexp (-(p * ‖wv x‖ ^ 2)) * (… * rexp (-(p * (x.ofLp 2 - c) ^ 2))) = (‖wv x‖ ^ 2) ^ n * (c0 + c1 * (x.ofLp 2 - c) + c2 * (x.ofLp 2 - c) ^ 2 + c3 * (x.ofLp 2 - c) ^ 3 + c4 * (x.ofLp 2 - c) ^ 4) * (rexp (-(p * ‖wv x‖ ^ 2)) * rexp (-(p * (x.ofLp 2 - c) ^ 2))) -/ ring
  --> ⊢ ↑(π * ↑n ! / p ^ (n + 1)) * ↑(… * √(π / p)) = ↑((c0 + c2 / (2 * p) + 3 * c4 / (4 * p ^ 2)) * m0 n p)
  · rw [← Complex.ofReal_mul, m0]; congr 1; /-> ⊢ π * ↑n ! / p ^ (n + 1) * … = … * (π * ↑n ! / p ^ (n + 1) * √(π / p)) -/ ring
lemma xmom0 (n : ℕ) {p : ℝ} (hp : 0 < p) (c : ℝ) : HI (fun x : X => (‖wv x‖ ^ 2) ^ n * gs p (ez c) x) (m0 n p) := by
  simpa using xmom n hp c 1 0 0 0 0
noncomputable def mo (a b : ℕ) (x : X) : ℂ := wv x ^ a * conj (wv x) ^ b
lemma mo_self (n x) : mo n n x = ((‖wv x‖ ^ 2) ^ n : ℝ) := by rw [mo, ← mul_pow, Complex.mul_conj']; push_cast; /-> ⊢ (↑‖wv x‖ ^ 2) ^ n = (↑‖wv x‖ ^ 2) ^ n -/ rfl
lemma xcmom (a b : ℕ) {p : ℝ} (hp : 0 < p) (c : ℝ) : HI (fun x : X => mo a b x * gs p (ez c) x) (if a = b then (m0 a p : ℂ) else 0) := by
  refine (((cmom a b hp).cyl (rmom hp 1 0 0 0 0).ofReal).shift (ez c)).congr (fun x => ?_) ?_
  --> x : X
  --> ⊢ wv (x - ez c) ^ a * (starRingEnd ℂ) (wv (x - ez c)) ^ b * ↑(rexp (-p * ‖wv (x - ez c)‖ ^ 2)) * ↑((1 + 0 * (x - ez c).ofLp 2 + 0 * (x - ez c).ofLp 2 ^ 2 + 0 * (x - ez c).ofLp 2 ^ 3 + 0 * (x - ez c).ofLp 2 ^ 4) * rexp (-p * (x - ez c).ofLp 2 ^ 2)) = mo a b x * ↑(gs p (ez c) x)
  · simp [gs_cyl, mo, mul_assoc]
  --> ⊢ (if a = b then ↑(π * ↑a ! / p ^ (a + 1)) else 0) * ↑((1 + 0 / (2 * p) + 3 * 0 / (4 * p ^ 2)) * √(π / p)) = if a = b then ↑(m0 a p) else 0
  · simp [m0]
lemma gs_mul {p q : ℝ} (h : p + q ≠ 0) (a b x) : gs p (ez a) x * gs q (ez b) x =
    exp (-(p * q / (p + q) * (a - b) ^ 2)) * gs (p + q) (ez ((p * a + q * b) / (p + q))) x := by
  simp only [gs, ← exp_add]; coords; congr 1; field_simp; /-> ⊢ (-(p * ((x.ofLp 0 - 0) ^ 2 + (x.ofLp 1 - 0) ^ 2 + (x.ofLp 2 - a) ^ 2)) + -(q * ((x.ofLp 0 - 0) ^ 2 + (x.ofLp 1 - 0) ^ 2 + (x.ofLp 2 - b) ^ 2))) * (p + q) = -(p * q * (a - b) ^ 2) + -(((x.ofLp 0 - 0) ^ 2 + (x.ofLp 1 - 0) ^ 2) * (p + q) ^ 2 + (x.ofLp 2 * (p + q) - (p * a + q * b)) ^ 2) -/ ring
lemma xmom2 (n : ℕ) {p : ℝ} (hp : 0 < p) (c a b u v u' v' : ℝ) : HI (fun x : X => (‖wv x‖ ^ 2) ^ n *
    ((u + v * ‖x - ez a‖ ^ 2) * (u' + v' * ‖x - ez b‖ ^ 2)) * gs p (ez c) x)
    (((u + v * ((c - a) ^ 2 + (n + 3 / 2) / p)) * (u' + v' * ((c - b) ^ 2 + (n + 3 / 2) / p))
      + v * v' * ((n + 3 / 2) / p ^ 2 + 2 * (c - a) * (c - b) / p)) * m0 n p) := by
  set s := u + v * (c - a) ^ 2 with hs
  set s' := u' + v' * (c - b) ^ 2 with hs'
  refine (((xmom n hp c (s * s') (2 * v * (c - a) * s' + 2 * v' * (c - b) * s) (v * s' + v' * s + 4 * v * v' * (c - a) * (c - b))
    (2 * v * v' * (2 * c - a - b)) (v * v')).add (xmom (n + 1) hp c (v * s' + v' * s) (2 * v * v' * (2 * c - a - b)) (2 * v * v') 0 0)).add
    (xmom (n + 1 + 1) hp c (v * v') 0 0 0 0)).congr (fun x => ?_) ?_
  --> x : X  ⊢ (long)
  · rw [hs, hs', pow_succ _ (n + 1), pow_succ _ n]; generalize (‖wv x‖ ^ 2) ^ n = t; coords; /-> t : ℝ  ⊢ (long) -/ ring
  --> ⊢ (s * s' + (v * s' + v' * s + 4 * v * v' * (c - a) * (c - b)) / (2 * p) + 3 * (v * v') / (4 * p ^ 2)) * m0 n p + (v * s' + v' * s + 2 * v * v' / (2 * p) + 3 * 0 / (4 * p ^ 2)) * m0 (n + 1) p + (v * v' + 0 / (2 * p) + 3 * 0 / (4 * p ^ 2)) * m0 (n + 1 + 1) p = … * m0 n p
  · simp only [m0_succ, hs, hs']; push_cast; field_simp; ring

noncomputable def GN (n : ℕ) (x : ℝ) : ℝ := ∫ t in (0:ℝ)..1, (1 - t ^ 2) ^ n * exp (-x * t ^ 2)
lemma GN_rec (n : ℕ) (x : ℝ) : 2 * x * GN (n + 1) x = (2 * x - 2 * n - 1) * GN n x + 2 * n * GN (n - 1) x + 0 ^ n * exp (-x) := by
  have h := intervalIntegral.integral_eq_sub_of_hasDerivAt (a := 0) (b := 1) (f := fun t => t * (1 - t ^ 2) ^ n * exp (-x * t ^ 2))
    (f' := fun t => 2 * x * ((1 - t ^ 2) ^ (n + 1) * exp (-x * t ^ 2)) - (2 * x - 2 * n - 1) * ((1 - t ^ 2) ^ n * exp (-x * t ^ 2))
      - 2 * n * ((1 - t ^ 2) ^ (n - 1) * exp (-x * t ^ 2))) (fun t _ =>
      (((hasDerivAt_id' t).fun_mul (((hasDerivAt_pow 2 t).const_sub 1).fun_pow n)).fun_mul ((hasDerivAt_pow 2 t).const_mul (-x)).exp).congr_deriv
        (by cases n <;> simp [pow_succ] <;> ring)) (Continuous.intervalIntegrable (by fun_prop) _ _)
  --> h : ∫ (y : ℝ) in 0..1, 2 * x * ((1 - y ^ 2) ^ (n + 1) * rexp (-x * y ^ 2)) - (2 * x - 2 * ↑n - 1) * ((1 - y ^ 2) ^ n * rexp (-x * y ^ 2)) - 2 * ↑n * ((1 - y ^ 2) ^ (n - 1) * rexp (-x * y ^ 2)) = 1 * (1 - 1 ^ 2) ^ n * rexp (-x * 1 ^ 2) - 0 * (1 - 0 ^ 2) ^ n * rexp (-x * 0 ^ 2)
  rw [intervalIntegral.integral_sub, intervalIntegral.integral_sub] at h
  --> h : ((∫ (x_1 : ℝ) in 0..1, 2 * x * ((1 - x_1 ^ 2) ^ (n + 1) * rexp (-x * x_1 ^ 2))) - ∫ (x_1 : ℝ) in 0..1, (2 * x - 2 * ↑n - 1) * ((1 - x_1 ^ 2) ^ n * rexp (-x * x_1 ^ 2))) - ∫ (x_1 : ℝ) in 0..1, 2 * ↑n * ((1 - x_1 ^ 2) ^ (n - 1) * rexp (-x * x_1 ^ 2)) = …
  · simp only [intervalIntegral.integral_const_mul] at h; simp only [GN]; norm_num at h ⊢; linarith
  --> h : (∫ (x_1 : ℝ) in 0..1, 2 * x * ((1 - x_1 ^ 2) ^ (n + 1) * rexp (-x * x_1 ^ 2)) - (2 * x - 2 * ↑n - 1) * ((1 - x_1 ^ 2) ^ n * rexp (-x * x_1 ^ 2))) - ∫ (x_1 : ℝ) in 0..1, 2 * ↑n * ((1 - x_1 ^ 2) ^ (n - 1) * rexp (-x * x_1 ^ 2)) = …
  --> ⊢ IntervalIntegrable (fun x_1 => 2 * x * ((1 - x_1 ^ 2) ^ (n + 1) * rexp (-x * x_1 ^ 2))) volume 0 1
  all_goals exact Continuous.intervalIntegrable (by fun_prop) _ _
lemma usub (n : ℕ) {p : ℝ} (hp : 0 < p) (d : ℝ) :
    IntegrableOn (fun u => exp (-(p * u ^ 2 / (p + u ^ 2) * d ^ 2)) * m0 n (p + u ^ 2)) (Set.Ioi 0) ∧
    ∫ u in Set.Ioi 0, exp (-(p * u ^ 2 / (p + u ^ 2) * d ^ 2)) * m0 n (p + u ^ 2) = π * √π * n ! / p ^ (n + 1) * GN n (p * d ^ 2) := by
  set F := fun s => π * √π * n ! / p ^ (n + 1) * ∫ t in (0:ℝ)..s, (1 - t ^ 2) ^ n * exp (-(p * d ^ 2) * t ^ 2)
  have hF (s) : HasDerivAt F (π * √π * n ! / p ^ (n + 1) * ((1 - s ^ 2) ^ n * exp (-(p * d ^ 2) * s ^ 2))) s :=
    (Continuous.integral_hasStrictDerivAt (f := fun t : ℝ => (1 - t ^ 2) ^ n * exp (-(p * d ^ 2) * t ^ 2)) (by fun_prop) 0 s).hasDerivAt.const_mul _
  have hd (u) (_ : u ∈ Set.Ici (0:ℝ)) : HasDerivAt (fun u => F (u / √(p + u ^ 2))) (exp (-(p * u ^ 2 / (p + u ^ 2) * d ^ 2)) * m0 n (p + u ^ 2)) u := by
    have h0 : 0 < p + u ^ 2 := by positivity
    have h1 := sqrt_pos.2 h0
    --> h1 : 0 < √(p + u ^ 2)
    have h2 := sq_sqrt h0.le
    --> h2 : √(p + u ^ 2) ^ 2 = p + u ^ 2
    have : HasDerivAt (fun u => u / √(p + u ^ 2)) (p / ((p + u ^ 2) * √(p + u ^ 2))) u :=
      ((hasDerivAt_id' u).div (((hasDerivAt_pow 2 u).const_add p).sqrt h0.ne') h1.ne').congr_deriv (by rw [h2]; simp; field_simp; /-> ⊢ √(p + u ^ 2) ^ 2 - u ^ 2 = p -/ linarith)
    refine ((hF _).comp u this).congr_deriv ?_
    --> ⊢ π * √π * ↑n ! / p ^ (n + 1) * ((1 - (u / √(p + u ^ 2)) ^ 2) ^ n * rexp (-(p * d ^ 2) * (u / √(p + u ^ 2)) ^ 2)) * (p / ((p + u ^ 2) * √(p + u ^ 2))) = … * m0 n (p + u ^ 2)
    rw [div_pow, h2, m0, sqrt_div pi_pos.le, show 1 - u ^ 2 / (p + u ^ 2) = p / (p + u ^ 2) by field_simp; ring, div_pow,
      show -(p * d ^ 2) * (u ^ 2 / (p + u ^ 2)) = -(p * u ^ 2 / (p + u ^ 2) * d ^ 2) by ring, pow_succ _ n, pow_succ _ n]
    --> ⊢ π * √π * ↑n ! / (p ^ n * p) * (p ^ n / (p + u ^ 2) ^ n * …) * (p / ((p + u ^ 2) * √(p + u ^ 2))) = rexp (-(p * u ^ 2 / (p + u ^ 2) * d ^ 2)) * (π * ↑n ! / ((p + u ^ 2) ^ n * (p + u ^ 2)) * (√π / √(p + u ^ 2)))
    field_simp
  have ht : Filter.Tendsto (fun u => u / √(p + u ^ 2)) .atTop (nhds 1) := by
    have := (((Filter.tendsto_atTop_add_const_left _ p (Filter.tendsto_pow_atTop two_ne_zero)).const_div_atTop p).const_sub 1).sqrt
    --> this : Filter.Tendsto (fun x => √(1 - p / (p + x ^ 2))) Filter.atTop (nhds √(1 - 0))
    rw [sub_zero, sqrt_one] at this
    --> this : Filter.Tendsto (fun x => √(1 - p / (p + x ^ 2))) Filter.atTop (nhds 1)
    refine this.congr' ((Filter.eventually_ge_atTop 0).mono fun u hu => ?_)
    --> u : ℝ;  hu : 0 ≤ u  ⊢ √(1 - p / (p + u ^ 2)) = (fun u => u / √(p + u ^ 2)) u
    beta_reduce
    --> ⊢ √(1 - p / (p + u ^ 2)) = u / √(p + u ^ 2)
    rw [show 1 - p / (p + u ^ 2) = u ^ 2 / (p + u ^ 2) by field_simp; ring, sqrt_div (sq_nonneg _), sqrt_sq hu]
  have hl := (hF 1).continuousAt.tendsto.comp ht
  --> hl : Filter.Tendsto (F ∘ fun u => u / √(p + u ^ 2)) Filter.atTop (nhds (F 1))
  have hn (u) (_ : u ∈ Set.Ioi (0:ℝ)) : 0 ≤ exp (-(p * u ^ 2 / (p + u ^ 2) * d ^ 2)) * m0 n (p + u ^ 2) := by unfold m0; /-> ⊢ 0 ≤ rexp (-(p * u ^ 2 / (p + u ^ 2) * d ^ 2)) * (π * ↑n ! / (p + u ^ 2) ^ (n + 1) * √(π / (p + u ^ 2))) -/ positivity
  exact ⟨integrableOn_Ioi_deriv_of_nonneg' hd hn hl, by rw [integral_Ioi_of_hasDerivAt_of_nonneg' hd hn hl]; /-> ⊢ F 1 - F (0 / √(p + 0 ^ 2)) = π * √π * ↑n ! / p ^ (n + 1) * GN n (p * d ^ 2) -/ simp [F, GN]⟩

lemma gtrans (f : X → ℂ) (hf : Dec f) (c : ℝ) :
    ∫ x, (dN c).V.w x * f x = (2 / √π : ℝ) * ∫ u in Set.Ioi (0:ℝ), ∫ x, gs (u ^ 2) (ez c) x * f x := by
  have h (x) : ∫ u in Set.Ioi (0:ℝ), gs (u ^ 2) (ez c) x = √π / 2 * (dN c).V.w x := by
    have := integral_gaussian_Ioi (‖x - ez c‖ ^ 2)
    --> this : ∫ (x_1 : ℝ) in Set.Ioi 0, rexp (-‖x - ez c‖ ^ 2 * x_1 ^ 2) = √(π / ‖x - ez c‖ ^ 2) / 2
    rw [sqrt_div pi_pos.le, sqrt_sq (norm_nonneg _)] at this
    --> this : ∫ (x_1 : ℝ) in Set.Ioi 0, rexp (-‖x - ez c‖ ^ 2 * x_1 ^ 2) = √π / ‖x - ez c‖ / 2
    simp only [gs, neg_mul, mul_comm _ (‖x - ez c‖ ^ 2), dN_V] at this ⊢; simp only [mul_neg, this]; /-> this : ∫ (x_1 : ℝ) in Set.Ioi 0, rexp (-(‖x - ez c‖ ^ 2 * x_1 ^ 2)) = √π / ‖x - ez c‖ / 2  ⊢ √π / ‖x - ez c‖ / 2 = √π / 2 * ‖x - ez c‖⁻¹ -/ ring
  rw [← integral_integral_swap, ← integral_const_mul]
  --> ⊢ ∫ (x : X), ↑((dN c).V.w x) * f x = ∫ (a : X), ↑(2 / √π) * ∫ (y : ℝ) in Set.Ioi 0, ↑(gs (y ^ 2) (ez c) a) * f a
  · congr 1; ext x; rw [integral_mul_const, integral_complex_ofReal, h, ← mul_assoc, ← Complex.ofReal_mul]; congr 2; /-> x : X  ⊢ (dN c).V.w x = 2 / √π * (√π / 2 * (dN c).V.w x) -/ field_simp
  --> ⊢ Integrable (Function.uncurry fun x u => ↑(gs (u ^ 2) (ez c) x) * f x) (volume.prod (volume.restrict (Set.Ioi 0)))
  have := hf.1
  --> this : Measurable f
  refine (integrable_prod_iff (Measurable.aestronglyMeasurable (by unfold gs; fun_prop))).2 ⟨(dN c).ae.mono fun x hx => ?_, ?_⟩
  --> x : X;  hx : (dN c).r x ≠ 0
  --> ⊢ Integrable (fun y => Function.uncurry (fun x u => ↑(gs (u ^ 2) (ez c) x) * f x) (x, y)) (volume.restrict (Set.Ioi 0))
  · have := (integrable_exp_neg_mul_sq (b := ‖x - ez c‖ ^ 2) (by rw [dN_r] at hx; positivity)).integrableOn (s := Set.Ioi 0)
    --> this : IntegrableOn (fun x_1 => rexp (-‖x - ez c‖ ^ 2 * x_1 ^ 2)) (Set.Ioi 0) volume
    exact ((this.congr (.of_forall fun u => show _ = gs (u ^ 2) (ez c) x by simp only [gs]; congr 1; ring)).ofReal (𝕜 := ℂ)).mul_const (f x)
  --> ⊢ Integrable (fun x => ∫ (y : ℝ) in Set.Ioi 0, ‖Function.uncurry (fun x u => ↑(gs (u ^ 2) (ez c) x) * f x) (x, y)‖) volume
  · refine ((((dN c).V.integ hf).norm).const_mul (√π / 2)).congr (.of_forall fun x => ?_)
    --> x : X  ⊢ (fun x => √π / 2 * ‖↑((dN c).V.w x) * f x‖) x = … x
    have p (u : ℝ) : 0 ≤ gs (u ^ 2) (ez c) x := (exp_pos _).le
    simp only [Function.uncurry, norm_mul, Complex.norm_of_nonneg (p _), integral_mul_const, h, Complex.norm_of_nonneg (Wt.nn _ _), mul_assoc]

@[fun_prop] lemma co_temp (k : Fin 3) : (fun x : X => x k).HasTemperateGrowth := (EuclideanSpace.proj k : X →L[ℝ] ℝ).hasTemperateGrowth
@[fun_prop] lemma mo_temp (a b) : (mo a b).HasTemperateGrowth := by
  unfold mo; simp only [wv_eq, map_add, map_mul, Complex.conj_ofReal]; /-> ⊢ Function.HasTemperateGrowth fun x => (↑(x.ofLp 0) + ↑(x.ofLp 1) * Complex.I) ^ a * (↑(x.ofLp 0) + ↑(x.ofLp 1) * (starRingEnd ℂ) Complex.I) ^ b -/ fun_prop
lemma gs_dec {p : ℝ} (hp : 0 < p) (c : X) : Dec fun x => (gs p c x : ℂ) :=
  Dec.gauss (by fun_prop) p (2 * p * ‖c‖) 0 hp fun x => by
    --> ⊢ -p * ‖x - c‖ ^ 2 ≤ -p * ‖x‖ ^ 2 + 2 * p * ‖c‖ * ‖x‖ + 0
    rw [norm_sub_sq_real]; /-> ⊢ -p * (‖x‖ ^ 2 - 2 * ⟪x, c⟫ + ‖c‖ ^ 2) ≤ -p * ‖x‖ ^ 2 + 2 * p * ‖c‖ * ‖x‖ + 0 -/ nlinarith [real_inner_le_norm x c, mul_nonneg hp.le (sq_nonneg ‖c‖)]

/-- The kernel 1/r for `k = 0`, and r otherwise. -/
noncomputable def Ds.K {Y : Type} [NormedAddCommGroup Y] [NormedSpace ℝ Y] [MeasureSpace Y] [Sp Y] (d : Ds Y) (k : ℕ) : Wt Y := if k = 0 then d.V else d.R
noncomputable def KN (k n : ℕ) (p x : ℝ) : ℝ := if k = 0 then GN n x else (x * GN (n + 1) x + (n + 1) * GN n x) / p
lemma kmom (k a b : ℕ) {p : ℝ} (hp : 0 < p) (P c : ℝ) : HI (fun x : X => ((dN c).K k).w x * (mo a b x * gs p (ez P) x))
    (if a = b then ((2 * π * a ! / p ^ (a + 1) * KN k a p (p * (P - c) ^ 2) : ℝ) : ℂ) else 0) := by
  have hd := (gs_dec hp (ez P)).temp (mo_temp a b)
  --> hd : Dec fun x => mo a b x * ↑(gs p (ez P) x)
  refine ⟨Wt.integ _ hd, ?_⟩
  --> ⊢ ∫ (x : X), … x = if a = b then … else 0
  have sp : √π ≠ 0 := by positivity
  have e (u : ℝ) (x) : (gs (u ^ 2) (ez c) x : ℂ) * (mo a b x * gs p (ez P) x) = (exp (-(p * u ^ 2 / (p + u ^ 2) * (P - c) ^ 2)) : ℝ) *
      (mo a b x * gs (p + u ^ 2) (ez ((p * P + u ^ 2 * c) / (p + u ^ 2))) x) := by
    have := congrArg Complex.ofReal (gs_mul (p := p) (q := u ^ 2) (by positivity) P c x)
    --> this : ↑(gs p (ez P) x * gs (u ^ 2) (ez c) x) = ↑(rexp (-(p * u ^ 2 / (p + u ^ 2) * (P - c) ^ 2)) * gs (p + u ^ 2) (ez ((p * P + u ^ 2 * c) / (p + u ^ 2))) x)
    simp only [Complex.ofReal_mul] at this; /-> this : ↑(gs p (ez P) x) * ↑(gs (u ^ 2) (ez c) x) = ↑(rexp …) * ↑(gs (p + u ^ 2) … x) -/ linear_combination mo a b x * this
  by_cases hk : k = 0 <;> simp only [Ds.K, KN, hk, if_true, if_false]
  --> hk : k = 0
  --> ⊢ ∫ (x : X), ↑((dN c).V.w x) * (mo a b x * ↑(gs p (ez P) x)) = if a = b then ↑(2 * π * ↑a ! / p ^ (a + 1) * GN a (p * (P - c) ^ 2)) else 0
  · rw [gtrans _ hd]
    --> ⊢ ↑(2 / √π) * ∫ (u : ℝ) in Set.Ioi 0, ∫ (x : X), ↑(gs (u ^ 2) (ez c) x) * (mo a b x * ↑(gs p (ez P) x)) = …
    simp only [e, integral_const_mul, fun (u : ℝ) c => (xcmom a b (p := p + u ^ 2) (by positivity) c).2]
    --> ⊢ (↑(2 / √π) * ∫ (u : ℝ) in Set.Ioi 0, ↑(rexp (-(p * u ^ 2 / (p + u ^ 2) * (P - c) ^ 2))) * if a = b then ↑(m0 a (p + u ^ 2)) else 0) = …
    split_ifs
    --> h✝ : a = b  ⊢ ↑(2 / √π) * ∫ (u : ℝ) in Set.Ioi 0, … * ↑(m0 a (p + u ^ 2)) = …
    · simp only [← Complex.ofReal_mul, integral_complex_ofReal, (usub a hp _).2]; congr 1; /-> ⊢ 2 / √π * (π * √π * ↑a ! / p ^ (a + 1) * GN a (p * (P - c) ^ 2)) = 2 * π * ↑a ! / p ^ (a + 1) * GN a (p * (P - c) ^ 2) -/ field_simp
    --> h✝ : ¬a = b
    --> ⊢ ↑(2 / √π) * ∫ (u : ℝ) in Set.Ioi 0, ↑(rexp (-(p * u ^ 2 / (p + u ^ 2) * (P - c) ^ 2))) * 0 = 0
    · simp
  --> hk : ¬k = 0
  --> ⊢ ∫ (x : X), ↑((dN c).R.w x) * (mo a b x * ↑(gs p (ez P) x)) = if a = b then ↑(2 * π * ↑a ! / p ^ (a + 1) * ((p * (P - c) ^ 2 * GN (a + 1) (p * (P - c) ^ 2) + (↑a + 1) * GN a (p * (P - c) ^ 2)) / p)) else 0
  have q {q : ℝ} (hq : 0 < q) (Q) : ∫ x, (‖x - ez c‖ ^ 2 : ℝ) * (mo a b x * gs q (ez Q) x) =
      if a = b then ((((Q - c) ^ 2 + (a + 3 / 2) / q) * m0 a q : ℝ) : ℂ) else 0 := by
    refine (((((cmom a b hq).cyl (rmom hq ((Q - c) ^ 2) (2 * (Q - c)) 1 0 0).ofReal).shift (ez Q)).add
      (xcmom (a + 1) (b + 1) hq Q)).congr (fun x => ?_) ?_).2
    --> x : X
    --> ⊢ wv (x - ez Q) ^ a * (starRingEnd ℂ) (wv (x - ez Q)) ^ b * ↑(rexp (-q * ‖wv (x - ez Q)‖ ^ 2)) * ↑(((Q - c) ^ 2 + 2 * (Q - c) * (x - ez Q).ofLp 2 + 1 * (x - ez Q).ofLp 2 ^ 2 + 0 * (x - ez Q).ofLp 2 ^ 3 + 0 * (x - ez Q).ofLp 2 ^ 4) * rexp (-q * (x - ez Q).ofLp 2 ^ 2)) + mo (a + 1) (b + 1) x * ↑(gs q (ez Q) x) = …
    · have : mo (a + 1) (b + 1) x = mo a b x * mo 1 1 x := by simp [mo]; /-> ⊢ wv x ^ (a + 1) * (starRingEnd ℂ) (wv x) ^ (b + 1) = wv x ^ a * (starRingEnd ℂ) (wv x) ^ b * (wv x * (starRingEnd ℂ) (wv x)) -/ ring
      rw [this, mo_self, gs_cyl]; simp only [wv_sub, wv_ez, sub_zero, mo]; coords; push_cast; ring
    --> ⊢ ((if a = b then ↑(π * ↑a ! / q ^ (a + 1)) else 0) * ↑(((Q - c) ^ 2 + 1 / (2 * q) + 3 * 0 / (4 * q ^ 2)) * √(π / q)) + if a + 1 = b + 1 then ↑(m0 (a + 1) q) else 0) = …
    · by_cases h : a = b
      --> h : a = b
      · simp only [h, if_true, m0_succ]; simp only [m0]; push_cast; /-> ⊢ ↑π * ↑b ! / ↑q ^ (b + 1) * (((↑Q - ↑c) ^ 2 + 1 / (2 * ↑q) + 3 * 0 / (4 * ↑q ^ 2)) * ↑√(π / q)) + (↑b + 1) / ↑q * (↑π * ↑b ! / ↑q ^ (b + 1) * ↑√(π / q)) = ((↑Q - ↑c) ^ 2 + (↑b + 3 / 2) / ↑q) * (↑π * ↑b ! / ↑q ^ (b + 1) * ↑√(π / q)) -/ ring
      --> h : ¬a = b
      · simp [h]
  have := gtrans _ ((dN c).m ((dN c).m ⟨_, hd⟩)).d c
  --> this : ∫ (x : X), ↑((dN c).V.w x) * ((dN c).m ((dN c).m { f := fun x => mo a b x * ↑(gs p (ez P) x), dec := hd })) x = ↑(2 / √π) * ∫ (u : ℝ) in Set.Ioi 0, ∫ (x : X), ↑(gs (u ^ 2) (ez c) x) * ((dN c).m ((dN c).m { f := fun x => mo a b x * ↑(gs p (ez P) x), dec := hd })) x
  have r (x) (z : ℂ) : ((dN c).V.w x : ℂ) * ((dN c).r x * ((dN c).r x * z)) = (dN c).R.w x * z := by
    by_cases h : (‖x - ez c‖ : ℂ) = 0 <;> simp [h]
  have s (x) (g z : ℂ) : g * ((dN c).r x * ((dN c).r x * z)) = (‖x - ez c‖ ^ 2 : ℝ) * (g * z) := by simp; /-> ⊢ g * (↑‖x - ez c‖ * (↑‖x - ez c‖ * z)) = ↑‖x - ez c‖ ^ 2 * (g * z) -/ ring
  simp only [Ds.m_apply, DF.mk_apply, r] at this
  --> this : ∫ (x : X), ↑((dN c).R.w x) * (mo a b x * ↑(gs p (ez P) x)) = ↑(2 / √π) * ∫ (u : ℝ) in Set.Ioi 0, ∫ (x : X), ↑(gs (u ^ 2) (ez c) x) * (↑((dN c).r x) * (↑((dN c).r x) * (mo a b x * ↑(gs p (ez P) x))))
  rw [this]
  --> ⊢ ↑(2 / √π) * ∫ (u : ℝ) in Set.Ioi 0, ∫ (x : X), ↑(gs (u ^ 2) (ez c) x) * (↑((dN c).r x) * (↑((dN c).r x) * (mo a b x * ↑(gs p (ez P) x)))) = …
  simp only [s, e, mul_left_comm ((‖_‖ ^ 2 : ℝ) : ℂ) (Complex.ofReal (exp _)), integral_const_mul, fun (u : ℝ) => q (q := p + u ^ 2) (by positivity)]
  --> ⊢ (↑(2 / √π) * ∫ (u : ℝ) in Set.Ioi 0, ↑(rexp (-(p * u ^ 2 / (p + u ^ 2) * (P - c) ^ 2))) * if a = b then ↑((((p * P + u ^ 2 * c) / (p + u ^ 2) - c) ^ 2 + (↑a + 3 / 2) / (p + u ^ 2)) * m0 a (p + u ^ 2)) else 0) = …
  split_ifs
  --> h✝ : a = b  ⊢ ↑(2 / √π) * ∫ (u : ℝ) in Set.Ioi 0, … * … = …
  · simp only [← Complex.ofReal_mul, integral_complex_ofReal]; congr 1
    --> ⊢ 2 / √π * ∫ (x : ℝ) in Set.Ioi 0, rexp (-(p * x ^ 2 / (p + x ^ 2) * (P - c) ^ 2)) * ((((p * P + x ^ 2 * c) / (p + x ^ 2) - c) ^ 2 + (↑a + 3 / 2) / (p + x ^ 2)) * m0 a (p + x ^ 2)) = 2 * π * ↑a ! / p ^ (a + 1) * …
    have t := integral_add (((usub (a + 1) hp (P - c)).1).const_mul ((a + 3 / 2) / (a + 1)))
      (((usub (a + 1 + 1) hp (P - c)).1).const_mul ((p * (P - c)) ^ 2 / (a + 1) / (a + 1 + 1)))
    simp only [integral_const_mul, (usub _ hp _).2] at t
    refine (congrArg _ (Eq.trans ?_ t)).trans ?_
    --> ⊢ … = ∫ (a_1 : ℝ) in Set.Ioi 0, (↑a + 3 / 2) / (↑a + 1) * (rexp (-(p * a_1 ^ 2 / (p + a_1 ^ 2) * (P - c) ^ 2)) * m0 (a + 1) (p + a_1 ^ 2)) + (p * (P - c)) ^ 2 / (↑a + 1) / (↑a + 1 + 1) * (rexp (-(p * a_1 ^ 2 / (p + a_1 ^ 2) * (P - c) ^ 2)) * m0 (a + 1 + 1) (p + a_1 ^ 2))
    · congr 1; ext u; simp only [m0_succ]; push_cast; field_simp; /-> u : ℝ  ⊢ ((p * P + u ^ 2 * c - (p + u ^ 2) * c) ^ 2 * 2 + (p + u ^ 2) * (↑a * 2 + 3)) * m0 a (p + u ^ 2) = m0 a (p + u ^ 2) * ((p + u ^ 2) * (↑a * 2 + 3) + p ^ 2 * (P - c) ^ 2 * 2) -/ ring
    --> ⊢ 2 / √π * ((↑a + 3 / 2) / (↑a + 1) * (π * √π * ↑(a + 1)! / p ^ (a + 1 + 1) * GN (a + 1) (p * (P - c) ^ 2)) + (p * (P - c)) ^ 2 / (↑a + 1) / (↑a + 1 + 1) * (π * √π * ↑(a + 1 + 1)! / p ^ (a + 1 + 1 + 1) * GN (a + 1 + 1) (p * (P - c) ^ 2))) = …
    have := GN_rec (a + 1) (p * (P - c) ^ 2)
    --> this : 2 * (p * (P - c) ^ 2) * GN (a + 1 + 1) (p * (P - c) ^ 2) = (2 * (p * (P - c) ^ 2) - 2 * ↑(a + 1) - 1) * GN (a + 1) (p * (P - c) ^ 2) + 2 * ↑(a + 1) * GN (a + 1 - 1) (p * (P - c) ^ 2) + 0 ^ (a + 1) * rexp (-(p * (P - c) ^ 2))
    simp only [Nat.factorial_succ, pow_succ _ (a + 1 + 1), pow_succ _ (a + 1)]; push_cast; simp at this; field_simp; /-> this : … = (2 * (p * (P - c) ^ 2) - 2 * (↑a + 1) - 1) * GN (a + 1) (p * (P - c) ^ 2) + 2 * (↑a + 1) * GN a (p * (P - c) ^ 2)  ⊢ (2 * ↑a + 3) * GN (a + 1) (p * (P - c) ^ 2) + 2 * p * (P - c) ^ 2 * GN (a + 1 + 1) (p * (P - c) ^ 2) = 2 * … -/ linarith
  --> h✝ : ¬a = b
  --> ⊢ ↑(2 / √π) * ∫ (u : ℝ) in Set.Ioi 0, ↑(rexp (-(p * u ^ 2 / (p + u ^ 2) * (P - c) ^ 2))) * 0 = 0
  · simp

noncomputable def cf (a c n : ℕ) (u v : ℝ) : ℝ := ∑ i ∈ range (a + 1), ∑ j ∈ range (c + 1), if i + j = n then a.choose i * c.choose j * u ^ i * v ^ j else 0
lemma cf_sum (a c : ℕ) (u v : ℝ) (r R : ℂ) : (u * r + R) ^ a * (v * r + R) ^ c = ∑ n ∈ range (a + c + 1), cf a c n u v * (r ^ n * R ^ (a + c - n)) := by
  simp only [cf, Complex.ofReal_sum, add_pow, sum_mul]; simp only [mul_sum]
  --> ⊢ ∑ x ∈ range (a + 1), ∑ i ∈ range (c + 1), (↑u * r) ^ x * R ^ (a - x) * ↑(a.choose x) * ((↑v * r) ^ i * R ^ (c - i) * ↑(c.choose i)) = ∑ x ∈ range (a + c + 1), ∑ x_1 ∈ range (a + 1), ∑ i ∈ range (c + 1), ↑(if x_1 + i = x then ↑(a.choose x_1) * ↑(c.choose i) * u ^ x_1 * v ^ i else 0) * (r ^ x * R ^ (a + c - x))
  rw [sum_comm (s := range (a + c + 1))]; refine sum_congr rfl fun i hi => ?_
  --> i : ℕ;  hi : i ∈ range (a + 1)
  --> ⊢ ∑ i_1 ∈ range (c + 1), (↑u * r) ^ i * R ^ (a - i) * ↑(a.choose i) * ((↑v * r) ^ i_1 * R ^ (c - i_1) * ↑(c.choose i_1)) = ∑ x ∈ range (a + c + 1), ∑ i_1 ∈ range (c + 1), ↑(if i + i_1 = x then ↑(a.choose i) * ↑(c.choose i_1) * u ^ i * v ^ i_1 else 0) * (r ^ x * R ^ (a + c - x))
  rw [sum_comm]; refine sum_congr rfl fun j hj => ?_
  --> j : ℕ;  hj : j ∈ range (c + 1)
  --> ⊢ … * ((↑v * r) ^ j * R ^ (c - j) * ↑(c.choose j)) = ∑ x ∈ range (a + c + 1), ↑(if i + j = x then ↑(a.choose i) * ↑(c.choose j) * u ^ i * v ^ j else 0) * (r ^ x * R ^ (a + c - x))
  rw [mem_range] at hi hj
  --> hi : i < a + 1;  hj : j < c + 1
  rw [sum_eq_single_of_mem (i + j) (by simp; omega) (fun n _ h => by simp [h.symm]), show a + c - (i + j) = a - i + (c - j) by omega]
  --> ⊢ … = ↑(if i + j = i + j then … else 0) * (r ^ (i + j) * R ^ (a - i + (c - j)))
  simp; /-> ⊢ … = ↑(a.choose i) * ↑(c.choose j) * ↑u ^ i * ↑v ^ j * … -/ ring

noncomputable def E2 (k a b c d : ℕ) (ν ρ D s S : ℝ) : ℝ := ∑ n ∈ range (a + c + 1), cf a c n ν (ν - 1) * cf b d n ν (ν - 1) *
  (2 * π * n ! / ρ ^ (n + 1) * KN k n ρ (ρ * D ^ 2)) * m0 (a + c - n) s
lemma two_el (k a b c d : ℕ) (ν ρ D s S : ℝ) (hρ : 0 < ρ) (hs : 0 < s) :
    ∫ x : X × X, (dE.K k).w x * (mo a b x.1 * mo c d x.2 * (gs ρ (ez D) (x.1 - x.2) * gs s (ez S) (x.1 - ν • (x.1 - x.2)) : ℝ)) =
    if a + c = b + d then (E2 k a b c d ν ρ D s S : ℂ) else 0 := by
  have m1 : MeasurePreserving (fun x : X × X => (x.1, x.2 + (1 - ν) • x.1)) :=
    (MeasurePreserving.id volume).skew_product (g := fun x y : X => y + (1 - ν) • x) (by fun_prop) (.of_forall fun x => map_add_right_eq_self _ _)
  have m := m1.comp (measurePreserving_sub_prod (volume : Measure X) volume)
  --> m : MeasurePreserving ((fun x => (x.1, x.2 + (1 - ν) • x.1)) ∘ fun z => (z.1 - z.2, z.2)) (volume.prod volume) volume
  have H {f g : X → ℂ} {u v} (h : HI f u) (l : HI g v) : HI (fun x : X × X => f (x.1 - x.2) * g (x.1 - ν • (x.1 - x.2))) (u * v) := by
    have i := h.1.mul_prod l.1
    --> i : Integrable (fun z => f z.1 * g z.2) (volume.prod volume)
    have e (x : X × X) : x.1 - ν • (x.1 - x.2) = x.2 + (1 - ν) • (x.1 - x.2) := by module
    simp only [e]
    --> ⊢ HI (fun x => f (x.1 - x.2) * g (x.2 + (1 - ν) • (x.1 - x.2))) (u * v)
    refine ⟨m.integrable_comp_of_integrable i, ?_⟩
    --> ⊢ ∫ (x : X × X), (fun x => f (x.1 - x.2) * g (x.2 + (1 - ν) • (x.1 - x.2))) x = u * v
    have := integral_map m.aemeasurable (f := fun z : X × X => f z.1 * g z.2) (by rw [m.map_eq]; /-> ⊢ AEStronglyMeasurable (fun z => f z.1 * g z.2) volume -/ exact i.1)
    --> this : ∫ (y : X × X), f y.1 * g y.2 ∂Measure.map ((fun x => (x.1, x.2 + (1 - ν) • x.1)) ∘ fun z => (z.1 - z.2, z.2)) (volume.prod volume) = ∫ (x : X × X), f (((fun x => (x.1, x.2 + (1 - ν) • x.1)) ∘ fun z => (z.1 - z.2, z.2)) x).1 * g (((fun x => (x.1, x.2 + (1 - ν) • x.1)) ∘ fun z => (z.1 - z.2, z.2)) x).2 ∂volume.prod volume
    rw [m.map_eq] at this
    --> this : ∫ (y : X × X), f y.1 * g y.2 ∂volume = …
    rw [← h.2, ← l.2, ← integral_prod_mul]; /-> ⊢ … = ∫ (z : X × X), f z.1 * g z.2 ∂volume.prod volume -/ exact this.symm
  refine ((HI.sum (range (a + c + 1)) fun n _ => HI.sum (range (b + d + 1)) fun n' _ =>
    (H (kmom k n n' hρ D 0) (xcmom (a + c - n) (b + d - n') hs S)).cmul (cf a c n ν (ν - 1) * cf b d n' ν (ν - 1) : ℂ)).congr (fun x => ?_) ?_).2
  --> x : X × X
  --> ⊢ ∑ i ∈ range (a + c + 1), ∑ i_1 ∈ range (b + d + 1), ↑(cf a c i ν (ν - 1)) * ↑(cf b d i_1 ν (ν - 1)) * (↑(((dN 0).K k).w (x.1 - x.2)) * (mo i i_1 (x.1 - x.2) * ↑(gs ρ (ez D) (x.1 - x.2))) * (mo (a + c - i) (b + d - i_1) (x.1 - ν • (x.1 - x.2)) * ↑(gs s (ez S) (x.1 - ν • (x.1 - x.2))))) = …
  · have w : ((dN 0).K k).w (x.1 - x.2) = (dE.K k).w x := by
      have : ez 0 = 0 := by ext i; /-> i : Fin 3  ⊢ (ez 0).ofLp i = WithLp.ofLp 0 i -/ fin_cases i <;> rfl
      unfold Ds.K; /-> ⊢ (if k = 0 then (dN 0).V else (dN 0).R).w (x.1 - x.2) = (if k = 0 then dE.V else dE.R).w x -/ split_ifs <;> simp [this]
    have h1 : wv x.1 = ν * wv (x.1 - x.2) + wv (x.1 - ν • (x.1 - x.2)) := by simp
    have h2 : wv x.2 = (ν - 1 : ℝ) * wv (x.1 - x.2) + wv (x.1 - ν • (x.1 - x.2)) := by simp; /-> ⊢ wv x.2 = (↑ν - 1) * (wv x.1 - wv x.2) + (wv x.1 - ↑ν * (wv x.1 - wv x.2)) -/ ring
    simp only [w, mo]; rw [mul_mul_mul_comm (wv x.1 ^ a), h1, h2]
    simp only [map_add, map_mul, Complex.conj_ofReal]
    rw [cf_sum, cf_sum, sum_mul_sum]; simp only [sum_mul, mul_sum]
    refine sum_congr rfl fun n _ => sum_congr rfl fun n' _ => ?_
    --> n : ℕ;  x✝¹ : n ∈ range (a + c + 1);  n' : ℕ;  x✝ : n' ∈ range (b + d + 1)  ⊢ (long)
    push_cast; ring
  --> ⊢ ∑ i ∈ range (a + c + 1), ∑ i_1 ∈ range (b + d + 1), ↑(cf a c i ν (ν - 1)) * ↑(cf b d i_1 ν (ν - 1)) * ((if i = i_1 then ↑(2 * π * ↑i ! / ρ ^ (i + 1) * KN k i ρ (ρ * (D - 0) ^ 2)) else 0) * if a + c - i = b + d - i_1 then ↑(m0 (a + c - i) s) else 0) = …
  split_ifs with h
  --> h : a + c = b + d  ⊢ … = ↑(E2 k a b c d ν ρ D s S)
  · rw [E2, Complex.ofReal_sum, ← h]; refine sum_congr rfl fun n hn => ?_
    --> n : ℕ;  hn : n ∈ range (a + c + 1)
    --> ⊢ ∑ i ∈ range (a + c + 1), ↑(cf a c n ν (ν - 1)) * ↑(cf b d i ν (ν - 1)) * ((if n = i then ↑(2 * π * ↑n ! / ρ ^ (n + 1) * KN k n ρ (ρ * (D - 0) ^ 2)) else 0) * if a + c - n = a + c - i then ↑(m0 (a + c - n) s) else 0) = ↑(cf a c n ν (ν - 1) * cf b d n ν (ν - 1) * (2 * π * ↑n ! / ρ ^ (n + 1) * KN k n ρ (ρ * D ^ 2)) * m0 (a + c - n) s)
    rw [sum_eq_single_of_mem n hn (fun n' _ h => by simp [h.symm])]; simp; /-> ⊢ ↑(cf a c n ν (ν - 1)) * ↑(cf b d n ν (ν - 1)) * (2 * ↑π * ↑n ! / ↑ρ ^ (n + 1) * ↑(KN k n ρ (ρ * D ^ 2)) * ↑(m0 (a + c - n) s)) = ↑(cf a c n ν (ν - 1)) * ↑(cf b d n ν (ν - 1)) * (2 * ↑π * ↑n ! / ↑ρ ^ (n + 1) * ↑(KN k n ρ (ρ * D ^ 2))) * ↑(m0 (a + c - n) s) -/ ring
  --> h : ¬a + c = b + d
  --> ⊢ ∑ i ∈ range (a + c + 1), ∑ i_1 ∈ range (b + d + 1), ↑(cf a c i ν (ν - 1)) * ↑(cf b d i_1 ν (ν - 1)) * ((if i = i_1 then ↑(2 * π * ↑i ! / ρ ^ (i + 1) * KN k i ρ (ρ * (D - 0) ^ 2)) else 0) * if a + c - i = b + d - i_1 then ↑(m0 (a + c - i) s) else 0) = 0
  · refine sum_eq_zero fun n hn => sum_eq_zero fun n' hn' => ?_
    --> n : ℕ;  hn : n ∈ range (a + c + 1);  n' : ℕ;  hn' : n' ∈ range (b + d + 1)
    --> ⊢ ↑(cf a c n ν (ν - 1)) * ↑(cf b d n' ν (ν - 1)) * ((if n = n' then ↑(2 * π * ↑n ! / ρ ^ (n + 1) * KN k n ρ (ρ * (D - 0) ^ 2)) else 0) * if a + c - n = b + d - n' then ↑(m0 (a + c - n) s) else 0) = 0
    rw [mem_range] at hn hn'
    --> hn : n < a + c + 1;  hn' : n' < b + d + 1
    split_ifs <;> first | omega | simp

noncomputable def wm (m : ℤ) (x : X) : ℂ := mo m.toNat (-m).toNat x
lemma wm_mul (m n : ℤ) (x) : conj (wm m x) * wm n x = mo ((-m).toNat + n.toNat) (m.toNat + (-n).toNat) x := by
  simp [wm, mo]; /-> ⊢ (starRingEnd ℂ) (wv x) ^ m.toNat * wv x ^ (-m).toNat * (wv x ^ n.toNat * (starRingEnd ℂ) (wv x) ^ (-n).toNat) = wv x ^ ((-m).toNat + n.toNat) * (starRingEnd ℂ) (wv x) ^ (m.toNat + (-n).toNat) -/ ring
lemma wm_smul (m : ℤ) (c : ℝ) (x) : wm m (c • x) = c ^ m.natAbs * wm m x := by
  rw [show m.natAbs = m.toNat + (-m).toNat by omega]; simp only [wm, mo, wv_smul, map_mul, Complex.conj_ofReal]; /-> ⊢ (↑c * wv x) ^ m.toNat * (↑c * (starRingEnd ℂ) (wv x)) ^ (-m).toNat = ↑c ^ (m.toNat + (-m).toNat) * (wv x ^ m.toNat * (starRingEnd ℂ) (wv x) ^ (-m).toNat) -/ ring
lemma harm (m : ℤ) {p : ℝ} (hp : 0 < p) (c : X) : ∫ x, wm m x * gs p c x = wm m c * m0 0 p := by
  have z : ez 0 = 0 := by ext i; fin_cases i <;> rfl
  have h (n : ℕ) : ∫ x, wv x ^ n * gs p c x = wv c ^ n * m0 0 p := by
    refine ((HI.sum (range (n + 1)) fun i _ => ((xcmom i 0 hp 0).shift c).cmul (wv c ^ (n - i) * n.choose i)).congr (fun x => ?_) (by simp)).2
    --> x : X
    --> ⊢ ∑ i ∈ range (n + 1), wv c ^ (n - i) * ↑(n.choose i) * (mo i 0 (x - c) * ↑(gs p (ez 0) (x - c))) = wv x ^ n * ↑(gs p c x)
    conv_rhs => rw [← sub_add_cancel (wv x) (wv c), add_pow, sum_mul]
    --> ⊢ … = ∑ i ∈ range (n + 1), (wv x - wv c) ^ i * wv c ^ (n - i) * ↑(n.choose i) * ↑(gs p c x)
    refine sum_congr rfl fun i _ => ?_
    --> i : ℕ;  x✝ : i ∈ range (n + 1)
    --> ⊢ wv c ^ (n - i) * ↑(n.choose i) * (mo i 0 (x - c) * ↑(gs p (ez 0) (x - c))) = (wv x - wv c) ^ i * wv c ^ (n - i) * ↑(n.choose i) * ↑(gs p c x)
    simp [mo, gs, z]; /-> ⊢ wv c ^ (n - i) * ↑(n.choose i) * ((wv x - wv c) ^ i * Complex.exp (-(↑p * ↑‖x - c‖ ^ 2))) = … * Complex.exp (-(↑p * ↑‖x - c‖ ^ 2)) -/ ring
  obtain ⟨n, rfl | rfl⟩ := m.eq_nat_or_neg
  --> n : ℕ  ⊢ ∫ (x : X), wm (↑n) x * ↑(gs p c x) = wm (↑n) c * ↑(m0 0 p)
  · simpa [wm, mo] using h n
  --> n : ℕ  ⊢ ∫ (x : X), wm (-↑n) x * ↑(gs p c x) = wm (-↑n) c * ↑(m0 0 p)
  · simpa [wm, mo, ← integral_conj] using congrArg conj (h n)
end QC
end

noncomputable section
namespace QC
open MeasureTheory ComplexConjugate Real Finset
open scoped RealInnerProductSpace
local notation:10000 n "!" => Nat.factorial n

noncomputable def ek (k : Fin 3) : X := EuclideanSpace.single k 1
noncomputable def Gr (f : X → ℂ) (g : Fin 3 → X → ℂ) : Prop := ContDiff ℝ 1 f ∧ ∀ k x, fderiv ℝ f x (ek k) = g k x
lemma Gr.diff {f g} (h : Gr f g) : Differentiable ℝ f := h.1.differentiable one_ne_zero
lemma Gr.cont {f g} (h : Gr f g) (k) : Continuous (g k) := by
  rw [← funext (h.2 k)]; /-> ⊢ Continuous fun x => (fderiv ℝ f x) (ek k) -/ exact (h.1.continuous_fderiv one_ne_zero).clm_apply continuous_const
lemma Gr.zero : Gr (fun _ => 0) (fun _ _ => 0) := ⟨contDiff_const, by simp⟩
lemma Gr.add {f g f' g'} (h : Gr f g) (l : Gr f' g') : Gr (fun x => f x + f' x) (fun k x => g k x + g' k x) :=
  ⟨h.1.add l.1, fun k x => by rw [fderiv_fun_add (h.diff x) (l.diff x)]; /-> ⊢ (fderiv ℝ f x + fderiv ℝ f' x) (ek k) = (fun k x => g k x + g' k x) k x -/ simp [h.2, l.2]⟩
lemma Gr.mul {f g f' g'} (h : Gr f g) (l : Gr f' g') : Gr (fun x => f x * f' x) (fun k x => g k x * f' x + f x * g' k x) :=
  ⟨h.1.mul l.1, fun k x => by rw [fderiv_fun_mul (h.diff x) (l.diff x)]; simp [h.2, l.2]; /-> ⊢ f x * g' k x + f' x * g k x = g k x * f' x + f x * g' k x -/ ring⟩
lemma Gr.const (c : ℂ) : Gr (fun _ => c) (fun _ _ => 0) := ⟨contDiff_const, by simp⟩
lemma Gr.congr {f g f' g'} (h : Gr f g) (a : ∀ x, f x = f' x) (b : ∀ k x, g k x = g' k x) : Gr f' g' := by
  rwa [← funext a, ← funext₂ b]
lemma Gr.cmul {f g} (h : Gr f g) (c : ℂ) : Gr (fun x => c * f x) (fun k x => c * g k x) := by simpa using (Gr.const c).mul h
lemma Gr.pow {f g} (h : Gr f g) (n : ℕ) : Gr (fun x => f x ^ n) (fun k x => n * f x ^ (n - 1) * g k x) :=
  ⟨h.1.pow n, fun k x => by rw [((h.diff x).hasFDerivAt.pow n).fderiv]; /-> ⊢ ((n • f x ^ (n - 1)) • fderiv ℝ f x) (ek k) = (fun k x => ↑n * f x ^ (n - 1) * g k x) k x -/ simp [h.2]⟩
lemma Gr.cexp {f g} (h : Gr f g) : Gr (fun x => Complex.exp (f x)) (fun k x => Complex.exp (f x) * g k x) :=
  ⟨h.1.cexp, fun k x => by rw [(h.diff x).hasFDerivAt.cexp.fderiv]; /-> ⊢ (Complex.exp (f x) • fderiv ℝ f x) (ek k) = (fun k x => Complex.exp (f x) * g k x) k x -/ simp [h.2]⟩
lemma Gr.cj {f g} (h : Gr f g) : Gr (fun x => conj (f x)) (fun k x => conj (g k x)) :=
  ⟨Complex.conjCLE.contDiff.comp h.1, fun k x => by
    --> ⊢ (fderiv ℝ (fun x => (starRingEnd ℂ) (f x)) x) (ek k) = (fun k x => (starRingEnd ℂ) (g k x)) k x
    have := (Complex.conjCLE.hasFDerivAt.comp x (h.diff x).hasFDerivAt).fderiv
    --> this : fderiv ℝ (⇑Complex.conjCLE ∘ f) x = ↑Complex.conjCLE ∘SL fderiv ℝ f x
    refine (congrArg (· (ek k)) this).trans ?_; /-> ⊢ (↑Complex.conjCLE ∘SL fderiv ℝ f x) (ek k) = (fun k x => (starRingEnd ℂ) (g k x)) k x -/ simp [h.2]⟩
lemma Gr.co (i : Fin 3) : Gr (fun x => x i) (fun k _ => ek k i) := by
  let L : X →L[ℝ] ℂ := Complex.ofRealCLM.comp (EuclideanSpace.proj i)
  exact ⟨L.contDiff, fun k x => congrArg (· (ek k)) L.fderiv⟩
lemma Gr.w : Gr wv (fun k _ => wv (ek k)) := ((Gr.co 0).add ((Gr.co 1).cmul .I)).congr (by simp [wv_eq, mul_comm]) (by simp [wv_eq, mul_comm])
lemma Gr.int0 {f g} (h : Gr f g) (k) (a : Dec f) (b : Dec (g k)) : HI (g k) 0 := by
  refine ⟨b.integ, ?_⟩
  --> ⊢ ∫ (x : X), g k x = 0
  simpa [h.2] using integral_mul_fderiv_eq_neg_fderiv_mul_of_integrable (μ := volume) (f := fun _ => (1:ℂ)) (g := f) (v := ek k)
    (by simp) (by simpa [h.2] using b.integ) (by simpa using a.integ) (by simp) (fun x _ => h.diff x)

noncomputable def dmo (a b : ℕ) (k : Fin 3) (x : X) : ℂ := a * wv (ek k) * mo (a - 1) b x + b * conj (wv (ek k)) * mo a (b - 1) x
lemma Gr.mo (a b) : Gr (mo a b) (dmo a b) := ((Gr.w.pow a).mul (Gr.w.cj.pow b)).congr (fun _ => rfl) (by intros; simp [dmo, QC.mo]; /-> k✝ : Fin 3;  x✝ : X  ⊢ ↑a * wv x✝ ^ (a - 1) * wv (ek k✝) * (starRingEnd ℂ) (wv x✝) ^ b + wv x✝ ^ a * (↑b * (starRingEnd ℂ) (wv x✝) ^ (b - 1) * (starRingEnd ℂ) (wv (ek k✝))) = ↑a * wv (ek k✝) * (wv x✝ ^ (a - 1) * (starRingEnd ℂ) (wv x✝) ^ b) + ↑b * (starRingEnd ℂ) (wv (ek k✝)) * (wv x✝ ^ a * (starRingEnd ℂ) (wv x✝) ^ (b - 1)) -/ ring)
lemma Gr.gs (p : ℝ) (c : X) : Gr (fun x => gs p c x) (fun k x => -2 * p * (x k - c k) * gs p c x) := by
  have h (i) := ((Gr.co i).add (Gr.const (-c i))).pow 2
  --> h : ∀ (i : Fin 3), Gr (fun x => (↑(x.ofLp i) + -↑(c.ofLp i)) ^ 2) fun k x => ↑2 * (↑(x.ofLp i) + -↑(c.ofLp i)) ^ (2 - 1) * (↑((ek k).ofLp i) + 0)
  refine ((((h 0).add (h 1)).add (h 2)).cmul (-p)).cexp.congr (fun x => ?_) fun k x => ?_
  --> x : X
  --> ⊢ Complex.exp (-↑p * ((↑(x.ofLp 0) + -↑(c.ofLp 0)) ^ 2 + (↑(x.ofLp 1) + -↑(c.ofLp 1)) ^ 2 + (↑(x.ofLp 2) + -↑(c.ofLp 2)) ^ 2)) = ↑(QC.gs p c x)
  · unfold QC.gs; coords; /-> ⊢ … = ↑(rexp (-p * ((x.ofLp 0 - c.ofLp 0) ^ 2 + (x.ofLp 1 - c.ofLp 1) ^ 2 + (x.ofLp 2 - c.ofLp 2) ^ 2))) -/ simp [sub_eq_add_neg]
  --> k : Fin 3;  x : X
  --> ⊢ Complex.exp (-↑p * ((↑(x.ofLp 0) + -↑(c.ofLp 0)) ^ 2 + (↑(x.ofLp 1) + -↑(c.ofLp 1)) ^ 2 + (↑(x.ofLp 2) + -↑(c.ofLp 2)) ^ 2)) * (-↑p * (↑2 * (↑(x.ofLp 0) + -↑(c.ofLp 0)) ^ (2 - 1) * (↑((ek k).ofLp 0) + 0) + ↑2 * (↑(x.ofLp 1) + -↑(c.ofLp 1)) ^ (2 - 1) * (↑((ek k).ofLp 1) + 0) + ↑2 * (↑(x.ofLp 2) + -↑(c.ofLp 2)) ^ (2 - 1) * (↑((ek k).ofLp 2) + 0))) = …
  · unfold QC.gs; coords; /-> ⊢ … = … * ↑(rexp (-p * ((x.ofLp 0 - c.ofLp 0) ^ 2 + (x.ofLp 1 - c.ofLp 1) ^ 2 + (x.ofLp 2 - c.ofLp 2) ^ 2))) -/ fin_cases k <;> simp [sub_eq_add_neg, ek] <;> ring

/-- Functions with their gradient and their kinetic image. -/
noncomputable def Orb : Submodule ℝ (DF X × (Fin 3 → DF X) × DF X) where
  carrier := {φ | Gr φ.1 (fun k => φ.2.1 k) ∧ ∀ (f : DF X) (g : Fin 3 → DF X), Gr f (fun k => g k) →
    ∑ k, cip w1 (φ.2.1 k) (g k) = 2 * cip w1 φ.2.2 f}
  zero_mem' := ⟨Gr.zero, by simp [cip]⟩
  add_mem' a b := ⟨a.1.add b.1, fun f g h => by simp [add_cip, sum_add_distrib, a.2 f g h, b.2 f g h, mul_add]⟩
  smul_mem' c _ a := ⟨a.1.cmul c, fun f g h => by simp [smul_cip, ← mul_sum, a.2 f g h]; /-> ⊢ ↑c * (2 * cip w1 x✝.2.2 f) = 2 * (↑c * cip w1 x✝.2.2 f) -/ ring⟩
noncomputable def OB := ↥Orb
noncomputable instance : AddCommGroup OB := inferInstanceAs (AddCommGroup Orb)
noncomputable instance : Module ℝ OB := inferInstanceAs (Module ℝ Orb)
noncomputable def ov : OB →ₗ[ℝ] DF X := ⟨⟨fun φ => φ.1.1, fun _ _ => rfl⟩, fun _ _ => rfl⟩
noncomputable def og (k : Fin 3) : OB →ₗ[ℝ] DF X := ⟨⟨fun φ => φ.1.2.1 k, fun _ _ => rfl⟩, fun _ _ => rfl⟩
noncomputable def oT : OB →ₗ[ℝ] DF X := ⟨⟨fun φ => φ.1.2.2, fun _ _ => rfl⟩, fun _ _ => rfl⟩
lemma OB.gr (φ : OB) : Gr (ov φ) (fun k => og k φ) := φ.2.1
lemma OB.ibp (φ : OB) (f : DF X) (g : Fin 3 → DF X) (h : Gr f (fun k => g k)) : ∑ k, cip w1 (og k φ) (g k) = 2 * cip w1 (oT φ) f := φ.2.2 f g h

lemma ex_orb (m : ℤ) (p : ℝ) (c : X) : ∃ φ : OB, 0 < p → (m = 0 ∨ (c 0 = 0 ∧ c 1 = 0)) → ∀ x, ov φ x = wm m x * gs p c x ∧
    oT φ x = (p * (2 * m.natAbs + 3) + -2 * p ^ 2 * ‖x - c‖ ^ 2 : ℝ) * (wm m x * gs p c x) := by
  by_cases hp : 0 < p; swap; /-> hp : ¬0 < p -/ exact ⟨0, fun h => (hp h).elim⟩
  --> hp : 0 < p
  by_cases hc : m = 0 ∨ (c 0 = 0 ∧ c 1 = 0); swap; /-> hc : ¬(m = 0 ∨ c.ofLp 0 = 0 ∧ c.ofLp 1 = 0) -/ exact ⟨0, fun _ h => (hc h).elim⟩
  --> hc : m = 0 ∨ c.ofLp 0 = 0 ∧ c.ofLp 1 = 0
  have hab : m.toNat = 0 ∨ (-m).toNat = 0 := by omega
  replace hc : (m.toNat = 0 ∧ (-m).toNat = 0) ∨ (c 0 = 0 ∧ c 1 = 0) := hc.imp (by omega) id
  rw [show m.natAbs = m.toNat + (-m).toNat by omega]; unfold wm
  --> ⊢ ∃ φ, 0 < p → m = 0 ∨ c.ofLp 0 = 0 ∧ c.ofLp 1 = 0 → ∀ (x : X), (ov φ) x = mo m.toNat (-m).toNat x * ↑(gs p c x) ∧ (oT φ) x = ↑(p * (2 * ↑(m.toNat + (-m).toNat) + 3) + -2 * p ^ 2 * ‖x - c‖ ^ 2) * (mo m.toNat (-m).toNat x * ↑(gs p c x))
  generalize m.toNat = a at *; generalize (-m).toNat = b at *
  --> a b : ℕ;  hab : a = 0 ∨ b = 0;  hc : a = 0 ∧ b = 0 ∨ c.ofLp 0 = 0 ∧ c.ofLp 1 = 0
  --> ⊢ ∃ φ, 0 < p → m = 0 ∨ c.ofLp 0 = 0 ∧ c.ofLp 1 = 0 → ∀ (x : X), (ov φ) x = mo a b x * ↑(gs p c x) ∧ (oT φ) x = ↑(p * (2 * ↑(a + b) + 3) + -2 * p ^ 2 * ‖x - c‖ ^ 2) * (mo a b x * ↑(gs p c x))
  have D := gs_dec hp c
  --> D : Dec fun x => ↑(gs p c x)
  let P (k : Fin 3) (x : X) : ℂ := dmo a b k x + -2 * p * ((x k + -c k) * mo a b x)
  have tP (k) : (P k).HasTemperateGrowth := by simp only [P, dmo]; /-> ⊢ Function.HasTemperateGrowth fun x => ↑a * wv (ek k) * mo (a - 1) b x + ↑b * (starRingEnd ℂ) (wv (ek k)) * mo a (b - 1) x + -2 * ↑p * ((↑(x.ofLp k) + -↑(c.ofLp k)) * mo a b x) -/ fun_prop
  let G (k) : DF X := ⟨_, D.temp (tP k)⟩
  let P2 (k j : Fin 3) (x : X) : ℂ := a * wv (ek k) * dmo (a - 1) b j x + b * conj (wv (ek k)) * dmo a (b - 1) j x
    + -2 * p * (ek j k * mo a b x + (x k + -c k) * dmo a b j x) + -2 * p * (x j + -c j) * P k x
  have tP2 (k j) : (P2 k j).HasTemperateGrowth := by simp only [P2, P, dmo]; fun_prop
  let G2 (k j) : DF X := ⟨_, D.temp (tP2 k j)⟩
  have g2 (k) : Gr (G k) (fun j => G2 k j) := (((((Gr.mo (a - 1) b).cmul (a * wv (ek k))).add ((Gr.mo a (b - 1)).cmul (b * conj (wv (ek k))))).add
    ((((Gr.co k).add (Gr.const (-c k))).mul (Gr.mo a b)).cmul (-2 * p))).mul (Gr.gs p c)).congr (fun _ => rfl)
      (fun j x => by simp only [G2, P2, P, DF.mk_apply]; rw [dmo.eq_1 a b k]; /-> k j : Fin 3;  x : X  ⊢ (long) -/ ring)
  refine ⟨⟨(⟨_, D.temp (mo_temp a b)⟩, G, (-1/2 : ℝ) • ∑ k, G2 k k), ((Gr.mo a b).mul (Gr.gs p c)).congr (fun _ => rfl)
    (fun k x => by simp only [G, P, DF.mk_apply]; ring), fun f g h => ?_⟩, fun _ _ x => ⟨rfl, ?_⟩⟩
  --> f : DF X;  g : Fin 3 → DF X;  h : Gr ⇑f fun k => ⇑(g k)
  --> ⊢ ∑ k, cip w1 (({ f := fun x => mo a b x * ↑(gs p c x), dec := ⋯ }, G, (-1 / 2) • ∑ k, G2 k k).2.1 k) (g k) = 2 * cip w1 ({ f := fun x => mo a b x * ↑(gs p c x), dec := ⋯ }, G, (-1 / 2) • ∑ k, G2 k k).2.2 f
  · simp only [smul_cip, sum_cip, mul_sum]; refine sum_congr rfl fun k _ => ?_
    --> k : Fin 3;  x✝ : k ∈ univ  ⊢ cip w1 (G k) (g k) = 2 * (↑(-1 / 2) * cip w1 (G2 k k) f)
    have := (((g2 k).cj.mul h).int0 k ((G k).d.cj.mul f.d) (((G2 k k).d.cj.mul f.d).add ((G k).d.cj.mul (g k).d))).2
    --> this : ∫ (x : X), (fun x => (starRingEnd ℂ) ((G2 k k) x) * f x + (starRingEnd ℂ) ((G k) x) * (g k) x) x = 0
    rw [integral_add ((G2 k k).d.cj.mul f.d).integ ((G k).d.cj.mul (g k).d).integ] at this
    --> this : (∫ (a : X), (starRingEnd ℂ) ((G2 k k) a) * f a) + ∫ (a : X), (starRingEnd ℂ) ((G k) a) * (g k) a = 0
    simp only [cip, w1_w]; push_cast; simp only [one_mul]; /-> ⊢ ∫ (x : X), (starRingEnd ℂ) ((G k) x) * (g k) x = 2 * (-1 / 2 * ∫ (x : X), (starRingEnd ℂ) ((G2 k k) x) * f x) -/ linear_combination this
  --> x : X
  --> ⊢ (oT ⟨({ f := fun x => mo a b x * ↑(gs p c x), dec := ⋯ }, G, (-1 / 2) • ∑ k, G2 k k), ⋯⟩) x = …
  show ((-1/2 : ℝ) • ∑ k, G2 k k) x = _
  --> ⊢ ((-1 / 2) • ∑ k, G2 k k) x = ↑(p * (2 * ↑(a + b) + 3) + -2 * p ^ 2 * ‖x - c‖ ^ 2) * (mo a b x * ↑(gs p c x))
  have w0 : wv (ek 0) = 1 := by simp [wv_eq, ek]
  have w1 : wv (ek 1) = .I := by simp [wv_eq, ek]
  have w2 : wv (ek 2) = 0 := by simp [wv_eq, ek]
  have kk (k) : ek k k = 1 := by simp [ek]
  have e1 : a * ((x 0 - c 0) + (x 1 - c 1) * Complex.I) * mo (a - 1) b x = a * mo a b x := by
    cases a; simp; simp at hc; simp [hc, mo, ← wv_eq]; /-> hab : n✝ + 1 = 0 ∨ b = 0;  hc : c.ofLp 0 = 0 ∧ c.ofLp 1 = 0  ⊢ (↑n✝ + 1) * wv x * (wv x ^ n✝ * (starRingEnd ℂ) (wv x) ^ b) = (↑n✝ + 1) * (wv x ^ (n✝ + 1) * (starRingEnd ℂ) (wv x) ^ b) -/ ring
  have e2 : b * ((x 0 - c 0) - (x 1 - c 1) * Complex.I) * mo a (b - 1) x = b * mo a b x := by
    cases b; simp; simp at hc; simp [hc, mo, pow_succ, wv_eq]; ring
  have e3 : (a * b : ℂ) = 0 := by simpa using hab
  simp only [DF.smul_apply, DF.sum_apply, Fin.sum_univ_three, G2, DF.mk_apply, DF.add_apply, P2, P, dmo, w0, w1, w2, kk, map_one, map_zero, Complex.conj_I]
  coords; push_cast
  have := Complex.I_sq
  --> this : Complex.I ^ 2 = -1  ⊢ (long)
  grind

noncomputable def go (m : ℤ) (p z : ℝ) : OB := (ex_orb m p (ez z)).choose
lemma go_v (m) {p} (hp : 0 < p) (z x) : ov (go m p z) x = wm m x * gs p (ez z) x := ((ex_orb m p (ez z)).choose_spec hp (by simp) x).1
lemma go_T (m) {p} (hp : 0 < p) (z x) : oT (go m p z) x = (p * (2 * m.natAbs + 3) + -2 * p ^ 2 * ‖x - ez z‖ ^ 2 : ℝ) * ov (go m p z) x := by
  rw [go_v m hp]; /-> ⊢ (oT (go m p z)) x = ↑(p * (2 * ↑m.natAbs + 3) + -2 * p ^ 2 * ‖x - ez z‖ ^ 2) * (wm m x * ↑(gs p (ez z) x)) -/ exact ((ex_orb m p (ez z)).choose_spec hp (by simp) x).2

variable {p q : ℝ}
lemma go_mul (m n) (hp : 0 < p) (hq : 0 < q) (a b x) : conj (ov (go m p a) x) * ov (go n q b) x =
    (exp (-(p * q / (p + q) * (a - b) ^ 2)) : ℝ) * (mo ((-m).toNat + n.toNat) (m.toNat + (-n).toNat) x * gs (p + q) (ez ((p * a + q * b) / (p + q))) x) := by
  have := congrArg Complex.ofReal (gs_mul (p := p) (q := q) (by positivity) a b x)
  --> this : ↑(gs p (ez a) x * gs q (ez b) x) = ↑(rexp (-(p * q / (p + q) * (a - b) ^ 2)) * gs (p + q) (ez ((p * a + q * b) / (p + q))) x)
  simp only [Complex.ofReal_mul] at this
  --> this : ↑(gs p (ez a) x) * ↑(gs q (ez b) x) = ↑(rexp (-(p * q / (p + q) * (a - b) ^ 2))) * ↑(gs (p + q) (ez ((p * a + q * b) / (p + q))) x)
  rw [go_v m hp, go_v n hq, ← wm_mul, map_mul, Complex.conj_ofReal]; /-> ⊢ (starRingEnd ℂ) (wm m x) * ↑(gs p (ez a) x) * (wm n x * ↑(gs q (ez b) x)) = … * ((starRingEnd ℂ) (wm m x) * wm n x * …) -/ linear_combination conj (wm m x) * wm n x * this
lemma go_K (k m n) (hp : 0 < p) (hq : 0 < q) (a b c) : cip ((dN c).K k) (ov (go m p a)) (ov (go n q b)) =
    (if m = n then exp (-(p * q / (p + q) * (a - b) ^ 2)) * (2 * π * m.natAbs ! / (p + q) ^ (m.natAbs + 1) *
      KN k m.natAbs (p + q) ((p + q) * ((p * a + q * b) / (p + q) - c) ^ 2)) else 0 : ℝ) := by
  simp only [cip, go_mul m n hp hq, mul_left_comm (Complex.ofReal (Wt.w _ _)) (Complex.ofReal (exp _)), integral_const_mul,
    (kmom k _ _ (add_pos hp hq) _ _).2]
  --> ⊢ (↑(rexp (-(p * q / (p + q) * (a - b) ^ 2))) * if (-m).toNat + n.toNat = m.toNat + (-n).toNat then ↑(2 * π * ↑((-m).toNat + n.toNat)! / (p + q) ^ ((-m).toNat + n.toNat + 1) * KN k ((-m).toNat + n.toNat) (p + q) …) else 0) = ↑(if m = n then rexp (-(p * q / (p + q) * (a - b) ^ 2)) * (2 * π * ↑m.natAbs ! / (p + q) ^ (m.natAbs + 1) * KN k m.natAbs (p + q) ((p + q) * ((p * a + q * b) / (p + q) - c) ^ 2)) else 0)
  by_cases h : m = n
  --> h : m = n
  · subst h; rw [if_pos (by omega), if_pos rfl, show (-m).toNat + m.toNat = m.natAbs by omega]; /-> ⊢ … * ↑… = ↑(rexp (-(p * q / (p + q) * (a - b) ^ 2)) * (2 * π * ↑m.natAbs ! / (p + q) ^ (m.natAbs + 1) * KN k m.natAbs (p + q) ((p + q) * ((p * a + q * b) / (p + q) - c) ^ 2))) -/ norm_cast
  --> h : ¬m = n
  · rw [if_neg (by omega), if_neg h]; /-> ⊢ ↑(rexp (-(p * q / (p + q) * (a - b) ^ 2))) * 0 = ↑0 -/ simp
lemma go_Q (m n) (hp : 0 < p) (hq : 0 < q) (a b u v u' v' : ℝ) (f g : DF X) (hf : ∀ x, f x = (u + v * ‖x - ez a‖ ^ 2 : ℝ) * ov (go m p a) x)
    (hg : ∀ x, g x = (u' + v' * ‖x - ez b‖ ^ 2 : ℝ) * ov (go n q b) x) (r : ℝ)
    (hr : m = n → ∀ c, c = (p * a + q * b) / (p + q) → (u + v * ((c - a) ^ 2 + (m.natAbs + 3 / 2) / (p + q))) * (u' + v' * ((c - b) ^ 2 + (m.natAbs + 3 / 2) / (p + q)))
      + v * v' * ((m.natAbs + 3 / 2) / (p + q) ^ 2 + 2 * (c - a) * (c - b) / (p + q)) = r) :
    cip w1 f g = (if m = n then r * (exp (-(p * q / (p + q) * (a - b) ^ 2)) * m0 m.natAbs (p + q)) else 0 : ℝ) := by
  simp only [cip, hf, hg, map_mul, Complex.conj_ofReal, w1_w, Complex.ofReal_one, one_mul, mul_mul_mul_comm _ (conj _), go_mul m n hp hq]
  --> ⊢ ∫ (x : X), ↑(u + v * ‖x - ez a‖ ^ 2) * ↑(u' + v' * ‖x - ez b‖ ^ 2) * (↑(rexp (-(p * q / (p + q) * (a - b) ^ 2))) * (mo ((-m).toNat + n.toNat) (m.toNat + (-n).toNat) x * ↑(gs (p + q) (ez ((p * a + q * b) / (p + q))) x))) = …
  have hs := add_pos hp hq
  --> hs : 0 < p + q
  split_ifs with h
  --> h : m = n
  --> ⊢ ∫ (x : X), ↑(u + v * ‖x - ez a‖ ^ 2) * ↑(u' + v' * ‖x - ez b‖ ^ 2) * (↑(rexp (-(p * q / (p + q) * (a - b) ^ 2))) * (mo ((-m).toNat + n.toNat) (m.toNat + (-n).toNat) x * ↑(gs (p + q) (ez ((p * a + q * b) / (p + q))) x))) = ↑(r * (rexp (-(p * q / (p + q) * (a - b) ^ 2)) * m0 m.natAbs (p + q)))
  · rw [← hr h _ rfl]; subst h
    --> hg : ∀ (x : X), g x = ↑(u' + v' * ‖x - ez b‖ ^ 2) * (ov (go m q b)) x
    --> hr : m = m → ∀ (c : ℝ), c = (p * a + q * b) / (p + q) → (u + v * ((c - a) ^ 2 + (↑m.natAbs + 3 / 2) / (p + q))) * (u' + v' * ((c - b) ^ 2 + (↑m.natAbs + 3 / 2) / (p + q))) + v * v' * ((↑m.natAbs + 3 / 2) / (p + q) ^ 2 + 2 * (c - a) * (c - b) / (p + q)) = r
    --> ⊢ ∫ (x : X), … * (… * (mo ((-m).toNat + m.toNat) (m.toNat + (-m).toNat) x * …)) = ↑(((u + v * (((p * a + q * b) / (p + q) - a) ^ 2 + (↑m.natAbs + 3 / 2) / (p + q))) * (u' + v' * (((p * a + q * b) / (p + q) - b) ^ 2 + (↑m.natAbs + 3 / 2) / (p + q))) + v * v' * ((↑m.natAbs + 3 / 2) / (p + q) ^ 2 + 2 * ((p * a + q * b) / (p + q) - a) * ((p * a + q * b) / (p + q) - b) / (p + q))) * …)
    refine (((xmom2 m.natAbs hs ((p * a + q * b) / (p + q)) a b u v u' v').cmul (exp (-(p * q / (p + q) * (a - b) ^ 2)))).ofReal.congr (fun x => ?_) (by congr 1; ring)).2
    --> x : X
    --> ⊢ ↑(… * ((‖wv x‖ ^ 2) ^ m.natAbs * ((u + v * ‖x - ez a‖ ^ 2) * (u' + v' * ‖x - ez b‖ ^ 2)) * gs (p + q) (ez ((p * a + q * b) / (p + q))) x)) = ↑(u + v * ‖x - ez a‖ ^ 2) * ↑(u' + v' * ‖x - ez b‖ ^ 2) * (↑(rexp (-(p * q / (p + q) * (a - b) ^ 2))) * (mo ((-m).toNat + m.toNat) (m.toNat + (-m).toNat) x * ↑(gs (p + q) (ez ((p * a + q * b) / (p + q))) x)))
    rw [show (-m).toNat + m.toNat = m.natAbs by omega, show m.toNat + (-m).toNat = m.natAbs by omega, mo_self]; push_cast; /-> ⊢ Complex.exp (-(↑p * ↑q / (↑p + ↑q) * (↑a - ↑b) ^ 2)) * ((↑‖wv x‖ ^ 2) ^ m.natAbs * ((↑u + ↑v * ↑‖x - ez a‖ ^ 2) * (↑u' + ↑v' * ↑‖x - ez b‖ ^ 2)) * …) = (↑u + ↑v * ↑‖x - ez a‖ ^ 2) * (↑u' + ↑v' * ↑‖x - ez b‖ ^ 2) * (Complex.exp (-(↑p * ↑q / (↑p + ↑q) * (↑a - ↑b) ^ 2)) * ((↑‖wv x‖ ^ 2) ^ m.natAbs * ↑(gs (p + q) (ez ((p * a + q * b) / (p + q))) x))) -/ ring
  --> h : ¬m = n
  --> ⊢ ∫ (x : X), ↑(u + v * ‖x - ez a‖ ^ 2) * ↑(u' + v' * ‖x - ez b‖ ^ 2) * (↑(rexp (-(p * q / (p + q) * (a - b) ^ 2))) * (mo ((-m).toNat + n.toNat) (m.toNat + (-n).toNat) x * ↑(gs (p + q) (ez ((p * a + q * b) / (p + q))) x))) = ↑0
  generalize (p * a + q * b) / (p + q) = c
  --> c : ℝ  ⊢ ∫ (x : X), … * (… * (… * ↑(gs (p + q) (ez c) x))) = ↑0
  have ne : (-m).toNat + n.toNat ≠ m.toNat + (-n).toNat := by omega
  generalize (-m).toNat + n.toNat = i at *; generalize m.toNat + (-n).toNat = j at *
  --> i j : ℕ;  ne : i ≠ j  ⊢ ∫ (x : X), … * (… * (mo i j x * ↑(gs (p + q) (ez c) x))) = ↑0
  have H (l : ℕ) (c0 c1 c2 c3 c4) := ((cmom (i + l) (j + l) hs).cyl (rmom hs c0 c1 c2 c3 c4).ofReal).shift (ez c)
  set s := u + v * (c - a) ^ 2 with h1
  set s' := u' + v' * (c - b) ^ 2 with h2
  refine (((((H 0 (s * s') (2 * v * (c - a) * s' + 2 * v' * (c - b) * s) (v * s' + v' * s + 4 * v * v' * (c - a) * (c - b))
    (2 * v * v' * (2 * c - a - b)) (v * v')).add (H 1 (v * s' + v' * s) (2 * v * v' * (2 * c - a - b)) (2 * v * v') 0 0)).add
    (H 2 (v * v') 0 0 0 0)).cmul ((exp (-(p * q / (p + q) * (a - b) ^ 2)) : ℝ) : ℂ)).congr (fun x => ?_) (by simp [ne])).2
  --> x : X  ⊢ (long)
  have (l : ℕ) : wv x ^ (i + l) * conj (wv x) ^ (j + l) = mo i j x * ((x 0 ^ 2 + x 1 ^ 2) ^ l : ℝ) := by rw [← wv_sq, ← mo_self]; simp [mo]; /-> ⊢ … = wv x ^ i * (starRingEnd ℂ) (wv x) ^ j * (wv x ^ l * (starRingEnd ℂ) (wv x) ^ l) -/ ring
  simp only [wv_sub, wv_ez, sub_zero, this, gs_cyl, h1, h2]; coords; simp only [Complex.ofReal_mul _ (exp _)]
  generalize ((exp (-(p + q) * (x 2 - c) ^ 2) : ℝ) : ℂ) = A; generalize ((exp (-(p + q) * (x 0 ^ 2 + x 1 ^ 2)) : ℝ) : ℂ) = B
  --> A B : ℂ  ⊢ (long)
  generalize exp _ = C; push_cast; /-> C : ℝ  ⊢ (long) -/ ring
noncomputable def SS (n : ℕ) (p a q b : ℝ) := exp (-(p * q / (p + q) * (a - b) ^ 2)) * m0 n (p + q)
noncomputable def TF (k n : ℕ) (u e : ℝ) : ℝ := if k = 0 then 1 else if k = 1 then u * (2 * n + 3 - 2 * e) else u ^ 2 * ((2 * n + 3 - 2 * e) ^ 2 + 4 * n + 6 - 8 * e)
lemma go_S (m n) (hp : 0 < p) (hq : 0 < q) (a b) : cip w1 (ov (go m p a)) (ov (go n q b)) = (if m = n then SS m.natAbs p a q b else 0 : ℝ) := by
  rw [go_Q m n hp hq a b 1 0 1 0 _ _ (by simp) (by simp) 1 (by simp), one_mul, SS]
lemma go_TS (m n) (hp : 0 < p) (hq : 0 < q) (a b) : cip w1 (ov (go m p a)) (oT (go n q b)) =
    (if m = n then TF 1 m.natAbs (p * q / (p + q)) (p * q / (p + q) * (a - b) ^ 2) * SS m.natAbs p a q b else 0 : ℝ) :=
  go_Q m n hp hq a b 1 0 _ _ _ _ (by simp) (go_T n hq b) _ (by rintro rfl c rfl; simp only [TF, one_ne_zero, if_false, if_true]; field_simp; ring)
lemma go_TT (m n) (hp : 0 < p) (hq : 0 < q) (a b) : cip w1 (oT (go m p a)) (oT (go n q b)) =
    (if m = n then TF 2 m.natAbs (p * q / (p + q)) (p * q / (p + q) * (a - b) ^ 2) * SS m.natAbs p a q b else 0 : ℝ) :=
  go_Q m n hp hq a b _ _ _ _ _ _ (go_T m hp a) (go_T n hq b) _ (by rintro rfl c rfl; rw [TF, if_neg (by simp), if_neg (by simp)]; field_simp; ring)

/-- Explicitly correlated Gaussians. -/
noncomputable def eq (A B C u v k : ℝ) (x : X × X) : ℝ := -A * ‖x.1‖ ^ 2 - B * ‖x.2‖ ^ 2 - 2 * C * ⟪x.1, x.2⟫ + 2 * u * x.1 2 + 2 * v * x.2 2 + k
noncomputable def Val (A B C : ℝ) : Prop := 0 < A ∧ C ^ 2 < A * B
variable {A B C u v k : ℝ}
lemma Val.symm (h : Val A B C) : Val B A C := ⟨by nlinarith [h.1, h.2, sq_nonneg C], by linarith [h.2]⟩
lemma Val.pos (h : Val A B C) (t : ℝ) : 0 < A * t ^ 2 + 2 * C * t + B := by nlinarith [h.1, h.2, sq_nonneg (A * t + C)]
lemma Val.add {A' B' C'} (h : Val A B C) (l : Val A' B' C') : Val (A + A') (B + B') (C + C') := by
  have a := add_pos h.1 l.1
  refine ⟨a, ?_⟩
  have := mul_pos a (add_pos (h.pos (-(C + C') / (A + A'))) (l.pos (-(C + C') / (A + A'))))
  rw [← sub_pos]; refine this.trans_eq ?_; field_simp; ring
lemma ex_ecg (A B C u v k) : ∃ f : DF (X × X), Val A B C → ∀ x, f x = (exp (eq A B C u v k x) : ℝ) := by
  by_cases h : Val A B C; swap; /-> h : ¬Val A B C -/ exact ⟨0, fun l => (h l).elim⟩
  --> h : Val A B C
  have hA := h.1; have hB := h.symm.1; have hD := sub_pos.2 h.2
  --> hA : 0 < A;  hB : 0 < B;  hD : 0 < A * B - C ^ 2
  refine ⟨⟨_, Dec.gauss (q := eq A B C u v k) (by unfold eq; fun_prop) ((A * B - C ^ 2) / (A + B)) (2 * (|u| + |v|)) k (by positivity) fun x => ?_⟩, fun _ _ => rfl⟩
  --> x : X × X  ⊢ eq A B C u v k x ≤ -((A * B - C ^ 2) / (A + B)) * ‖x‖ ^ 2 + 2 * (|u| + |v|) * ‖x‖ + k
  have b (u : ℝ) (y : X) (hy : ‖y‖ ≤ ‖x‖) : u * y 2 ≤ |u| * ‖x‖ :=
    (le_abs_self _).trans (by rw [abs_mul]; gcongr; /-> y : X;  hy : ‖y‖ ≤ ‖x‖  ⊢ |y.ofLp 2| ≤ ‖x‖ -/ exact (PiLp.norm_apply_le y 2).trans hy)
  have n : ‖x‖ ^ 2 ≤ ‖x.1‖ ^ 2 + ‖x.2‖ ^ 2 := by rw [Prod.norm_def]; /-> ⊢ max ‖x.1‖ ‖x.2‖ ^ 2 ≤ ‖x.1‖ ^ 2 + ‖x.2‖ ^ 2 -/ rcases max_choice ‖x.1‖ ‖x.2‖ with h | h <;> simp [h]
  have : (A * B - C ^ 2) / (A + B) * (‖x.1‖ ^ 2 + ‖x.2‖ ^ 2) + (‖A • x.1 + C • x.2‖ ^ 2 + ‖C • x.1 + B • x.2‖ ^ 2) / (A + B) =
    A * ‖x.1‖ ^ 2 + B * ‖x.2‖ ^ 2 + 2 * C * ⟪x.1, x.2⟫ := by coords; field_simp; ring
  have z : 0 ≤ (‖A • x.1 + C • x.2‖ ^ 2 + ‖C • x.1 + B • x.2‖ ^ 2) / (A + B) := by positivity
  unfold eq; /-> ⊢ -A * ‖x.1‖ ^ 2 - B * ‖x.2‖ ^ 2 - 2 * C * ⟪x.1, x.2⟫ + 2 * u * x.1.ofLp 2 + 2 * v * x.2.ofLp 2 + k ≤ … -/ linarith [b u x.1 (norm_fst_le x), b v x.2 (norm_snd_le x), mul_le_mul_of_nonneg_left n (show 0 ≤ (A * B - C ^ 2) / (A + B) by positivity)]
noncomputable def ecg (A B C u v k : ℝ) : DF (X × X) := (ex_ecg A B C u v k).choose
lemma ecg_apply (h : Val A B C) (x) : ecg A B C u v k x = (exp (eq A B C u v k x) : ℝ) := (ex_ecg A B C u v k).choose_spec h x
noncomputable def sw : DF (X × X) →ₗ[ℝ] DF (X × X) := iSw.c
@[simp] lemma sw_apply (f x) : sw f x = f (x.2, x.1) := rfl
lemma ecg_sw (h : Val A B C) : sw (ecg A B C u v k) = ecg B A C v u k := by
  ext x; rw [sw_apply, ecg_apply h, ecg_apply h.symm]; congr 2; unfold eq; coords; /-> x : X × X  ⊢ (long) -/ ring
lemma ecg_mul {A' B' C' u' v' k'} (h : Val A B C) (l : Val A' B' C') (x) : conj (ecg A B C u v k x) * ecg A' B' C' u' v' k' x =
    (exp (eq (A + A') (B + B') (C + C') (u + u') (v + v') (k + k') x) : ℝ) := by
  rw [ecg_apply h, ecg_apply l, Complex.conj_ofReal, ← Complex.ofReal_mul, ← exp_add]; congr 2; unfold eq; /-> ⊢ -A * ‖x.1‖ ^ 2 - B * ‖x.2‖ ^ 2 - 2 * C * ⟪x.1, x.2⟫ + 2 * u * x.1.ofLp 2 + 2 * v * x.2.ofLp 2 + k + (-A' * ‖x.1‖ ^ 2 - B' * ‖x.2‖ ^ 2 - 2 * C' * ⟪x.1, x.2⟫ + 2 * u' * x.1.ofLp 2 + 2 * v' * x.2.ofLp 2 + k') = -(A + A') * ‖x.1‖ ^ 2 - (B + B') * ‖x.2‖ ^ 2 - 2 * (C + C') * ⟪x.1, x.2⟫ + 2 * (u + u') * x.1.ofLp 2 + 2 * (v + v') * x.2.ofLp 2 + (k + k') -/ ring
noncomputable def ES (A B C u v k : ℝ) := π ^ 3 / ((A * B - C ^ 2) * √(A * B - C ^ 2)) * exp (k + (B * u ^ 2 + A * v ^ 2 - 2 * C * u * v) / (A * B - C ^ 2))
lemma eq_cond (m : ℤ) (h : 0 < A) (y) : ∫ x, wm m x * (exp (eq A B C u v k (x, y)) : ℝ) =
    ((-C / A) ^ m.natAbs * m0 0 A * exp (k + u ^ 2 / A - (B - C ^ 2 / A) * ‖y‖ ^ 2 + 2 * (v - C * u / A) * y 2) : ℝ) * wm m y := by
  have this (x) : exp (eq A B C u v k (x, y)) = gs A ((-C / A) • y + ez (u / A)) x * exp (k + u ^ 2 / A - (B - C ^ 2 / A) * ‖y‖ ^ 2 + 2 * (v - C * u / A) * y 2) := by
    rw [gs, ← exp_add, eq]; congr 1; coords; field_simp; ring
  simp only [this, Complex.ofReal_mul, ← mul_assoc (wm m _), integral_mul_const, harm m h]
  --> ⊢ wm m ((-C / A) • y + ez (u / A)) * ↑(m0 0 A) * ↑(rexp …) = ↑((-C / A) ^ m.natAbs) * ↑(m0 0 A) * ↑(rexp (k + u ^ 2 / A - (B - C ^ 2 / A) * ‖y‖ ^ 2 + 2 * (v - C * u / A) * y.ofLp 2)) * wm m y
  rw [show wm m ((-C / A) • y + ez (u / A)) = wm m ((-C / A) • y) by simp only [wm, mo, wv_add, wv_ez, add_zero], wm_smul]; push_cast; /-> ⊢ (-↑C / ↑A) ^ m.natAbs * wm m y * ↑(m0 0 A) * Complex.exp (↑k + ↑u ^ 2 / ↑A - (↑B - ↑C ^ 2 / ↑A) * ↑‖y‖ ^ 2 + 2 * (↑v - ↑C * ↑u / ↑A) * ↑(y.ofLp 2)) = (-↑C / ↑A) ^ m.natAbs * ↑(m0 0 A) * Complex.exp (↑k + ↑u ^ 2 / ↑A - (↑B - ↑C ^ 2 / ↑A) * ↑‖y‖ ^ 2 + 2 * (↑v - ↑C * ↑u / ↑A) * ↑(y.ofLp 2)) * wm m y -/ ring
lemma Val.sch (h : Val A B C) : 0 < B - C ^ 2 / A := by rw [sub_pos, div_lt_iff₀' h.1]; exact h.2
lemma eq_cond' (m : ℤ) (h : Val A B C) (y) : ∫ x, wm m x * (exp (eq A B C u v k (x, y)) : ℝ) =
    ((-C / A) ^ m.natAbs * m0 0 A * exp (k + u ^ 2 / A + (v - C * u / A) ^ 2 / (B - C ^ 2 / A)) : ℝ) *
    (wm m y * gs (B - C ^ 2 / A) (ez ((v - C * u / A) / (B - C ^ 2 / A))) y) := by
  rw [eq_cond m h.1]; have hs := h.sch
  --> hs : 0 < B - C ^ 2 / A
  --> ⊢ ↑((-C / A) ^ m.natAbs * m0 0 A * rexp (k + u ^ 2 / A - (B - C ^ 2 / A) * ‖y‖ ^ 2 + 2 * (v - C * u / A) * y.ofLp 2)) * wm m y = …
  generalize B - C ^ 2 / A = s at *; generalize v - C * u / A = t
  --> s : ℝ;  hs : 0 < s;  t : ℝ
  --> ⊢ ↑((-C / A) ^ m.natAbs * m0 0 A * rexp (k + u ^ 2 / A - s * ‖y‖ ^ 2 + 2 * t * y.ofLp 2)) * wm m y = ↑((-C / A) ^ m.natAbs * m0 0 A * rexp (k + u ^ 2 / A + t ^ 2 / s)) * (wm m y * ↑(gs s (ez (t / s)) y))
  have : exp (k + u ^ 2 / A - s * ‖y‖ ^ 2 + 2 * t * y 2) = exp (k + u ^ 2 / A + t ^ 2 / s) * gs s (ez (t / s)) y := by
    rw [gs, ← exp_add]; congr 1; coords; field_simp; /-> ⊢ s * (k + u ^ 2 / A - s * (y.ofLp 0 ^ 2 + y.ofLp 1 ^ 2 + y.ofLp 2 ^ 2) + y.ofLp 2 * 2 * t) = (k + u ^ 2 / A) * s + t ^ 2 + -(s ^ 2 * ((y.ofLp 0 - 0) ^ 2 + (y.ofLp 1 - 0) ^ 2) + (s * y.ofLp 2 - t) ^ 2) -/ ring
  rw [this]; push_cast; /-> ⊢ (-↑C / ↑A) ^ m.natAbs * ↑(m0 0 A) * (Complex.exp (↑k + ↑u ^ 2 / ↑A + ↑t ^ 2 / ↑s) * ↑(gs s (ez (t / s)) y)) * wm m y = (-↑C / ↑A) ^ m.natAbs * ↑(m0 0 A) * Complex.exp (↑k + ↑u ^ 2 / ↑A + ↑t ^ 2 / ↑s) * (wm m y * ↑(gs s (ez (t / s)) y)) -/ ring
lemma eq_S (h : Val A B C) : ∫ x, ((exp (eq A B C u v k x) : ℝ) : ℂ) = ES A B C u v k := by
  have i := (ecg A B C u v k).d.integ; rw [funext (ecg_apply h)] at i
  --> i : Integrable (fun x => ↑(rexp (eq A B C u v k x))) volume
  refine (integral_prod_symm _ i).trans ?_
  --> ⊢ ∫ (y : X) (x : X), ↑(rexp (eq A B C u v k (x, y))) = ↑(ES A B C u v k)
  have w (x) : wm 0 x = 1 := by simp [wm, mo]
  have e := eq_cond' (u := u) (v := v) (k := k) 0 h
  --> e : ∀ (y : X), ∫ (x : X), wm 0 x * ↑(rexp (eq A B C u v k (x, y))) = ↑((-C / A) ^ Int.natAbs 0 * m0 0 A * rexp (k + u ^ 2 / A + (v - C * u / A) ^ 2 / (B - C ^ 2 / A))) * (wm 0 y * ↑(gs (B - C ^ 2 / A) (ez ((v - C * u / A) / (B - C ^ 2 / A))) y))
  conv at e => ext y; lhs; simp only [w, one_mul]
  --> e : ∀ (y : X), ∫ (x : X), ↑(rexp (eq A B C u v k (x, y))) = …
  simp only [e, integral_const_mul, harm 0 h.sch]; rw [w, one_mul, ← Complex.ofReal_mul, ES]; congr 1
  --> ⊢ (-C / A) ^ Int.natAbs 0 * m0 0 A * rexp (k + u ^ 2 / A + (v - C * u / A) ^ 2 / (B - C ^ 2 / A)) * m0 0 (B - C ^ 2 / A) = π ^ 3 / ((A * B - C ^ 2) * √(A * B - C ^ 2)) * rexp (k + (B * u ^ 2 + A * v ^ 2 - 2 * C * u * v) / (A * B - C ^ 2))
  have hA := h.1; have hD := sub_pos.2 h.2
  --> hA : 0 < A;  hD : 0 < A * B - C ^ 2
  rw [show B - C ^ 2 / A = (A * B - C ^ 2) / A by field_simp, mul_right_comm]; congr 1
  --> ⊢ (-C / A) ^ Int.natAbs 0 * m0 0 A * m0 0 ((A * B - C ^ 2) / A) = π ^ 3 / ((A * B - C ^ 2) * √(A * B - C ^ 2))
  · simp only [m0, sqrt_div pi_pos.le, sqrt_div hD.le]; simp; field_simp; /-> ⊢ √π ^ 2 = π -/ rw [sq_sqrt pi_pos.le]
  --> ⊢ rexp (k + u ^ 2 / A + (v - C * u / A) ^ 2 / ((A * B - C ^ 2) / A)) = …
  · congr 1; generalize hd : A * B - C ^ 2 = D at *; field_simp; subst hd; /-> ⊢ (k * A + u ^ 2) * (A * B - C ^ 2) + (A * v - u * C) ^ 2 = A * (k * (A * B - C ^ 2) + (u ^ 2 * B + A * v ^ 2 - u * v * C * 2)) -/ ring
noncomputable def EK (j a b c d : ℕ) (A B C u v k : ℝ) := exp (k + (B * u ^ 2 + A * v ^ 2 - 2 * C * u * v) / (A * B - C ^ 2)) *
  E2 j a b c d ((B + C) / (A + B + 2 * C)) ((A * B - C ^ 2) / (A + B + 2 * C)) (((B + C) * u - (A + C) * v) / (A * B - C ^ 2)) (A + B + 2 * C) 0
lemma eq_K (j a b c d) (h : Val A B C) : ∫ x : X × X, (dE.K j).w x * (mo a b x.1 * mo c d x.2 * (exp (eq A B C u v k x) : ℝ)) =
    if a + c = b + d then (EK j a b c d A B C u v k : ℂ) else 0 := by
  have hs : 0 < A + B + 2 * C := by linarith [h.pos 1]
  have hD := sub_pos.2 h.2
  --> hD : 0 < A * B - C ^ 2
  have := congrArg (((exp (k + (B * u ^ 2 + A * v ^ 2 - 2 * C * u * v) / (A * B - C ^ 2)) : ℝ) : ℂ) * ·)
    (two_el j a b c d ((B + C) / (A + B + 2 * C)) _ (((B + C) * u - (A + C) * v) / (A * B - C ^ 2)) _ ((u + v) / (A + B + 2 * C)) (div_pos hD hs) hs)
  simp only [← integral_const_mul, mul_ite, mul_zero] at this
  rw [EK, Complex.ofReal_mul]; refine Eq.trans ?_ this; congr 1; ext x
  --> x : X × X
  --> ⊢ … = ↑(rexp (k + (B * u ^ 2 + A * v ^ 2 - 2 * C * u * v) / (A * B - C ^ 2))) * (↑((dE.K j).w x) * (mo a b x.1 * mo c d x.2 * ↑(gs ((A * B - C ^ 2) / (A + B + 2 * C)) (ez (((B + C) * u - (A + C) * v) / (A * B - C ^ 2))) (x.1 - x.2) * gs (A + B + 2 * C) (ez ((u + v) / (A + B + 2 * C))) (x.1 - ((B + C) / (A + B + 2 * C)) • (x.1 - x.2)))))
  rw [mul_left_comm _ (Complex.ofReal (Wt.w _ _)), mul_left_comm (Complex.ofReal (exp _)), ← Complex.ofReal_mul]; congr 3
  --> ⊢ rexp (eq A B C u v k x) = rexp … * …
  simp only [gs, ← exp_add, eq]; congr 1; coords
  clear this; generalize hd : A * B - C ^ 2 = D at *; generalize hS : A + B + 2 * C = S at *; field_simp; subst hd hS; ring
lemma ecg_ct (m : ℤ) (hp : 0 < p) (z) (h : Val A B C) : Val (A + p) B C ∧ ct (ov (go m p z)) (ecg A B C u v k) =
    ((-C / (A + p)) ^ m.natAbs * m0 0 (A + p) * exp (k - p * z ^ 2 + (u + p * z) ^ 2 / (A + p) + (v - C * (u + p * z) / (A + p)) ^ 2 / (B - C ^ 2 / (A + p)))) •
    ov (go (-m) (B - C ^ 2 / (A + p)) ((v - C * (u + p * z) / (A + p)) / (B - C ^ 2 / (A + p)))) := by
  have l : Val (A + p) B C := ⟨add_pos h.1 hp, by nlinarith [h.2, h.symm.1]⟩
  refine ⟨l, ?_⟩; ext y
  --> y : X  ⊢ ((ct (ov (go m p z))) (ecg A B C u v k)) y = (… • …) y
  rw [DF.smul_apply, go_v _ l.sch, ← Int.natAbs_neg, ← eq_cond' (-m) l, ctw_apply, cip]; congr 1; ext x
  --> x : X
  --> ⊢ ↑(w1.w x) * ((starRingEnd ℂ) ((ov (go m p z)) x) * (sl (ecg A B C u v k) y) x) = wm (-m) x * ↑(rexp (eq (A + p) B C (u + p * z) v (k - p * z ^ 2) (x, y)))
  have : conj (wm m x) = wm (-m) x := by simp [wm, mo, mul_comm]
  simp only [w1_w, Complex.ofReal_one, one_mul, go_v m hp, map_mul, this, Complex.conj_ofReal, sl_apply, ecg_apply h, mul_assoc, ← Complex.ofReal_mul, gs, ← exp_add]
  --> ⊢ wm (-m) x * ↑(rexp (-p * ‖x - ez z‖ ^ 2 + eq A B C u v k (x, y))) = …
  congr 3; simp only [eq]; coords; ring
end QC
end

noncomputable section
namespace QC
open MeasureTheory ComplexConjugate Real Finset
open scoped RealInnerProductSpace
local notation:10000 n "!" => Nat.factorial n

lemma field_ineq (f : DF X) (g : Fin 3 → DF X) (h : Gr f (fun k => g k)) (c : X) (φ φ' : ℝ → ℝ) (K : ℝ)
    (hc : ∀ s, 0 ≤ s → ContDiffAt ℝ 1 φ s) (hd : ∀ s, 0 ≤ s → HasDerivAt φ (φ' s) s) (hb : ∀ s, 0 ≤ s → |φ s| ≤ K ∧ |φ' s| ≤ K)
    (U : X → ℝ) (hi : Integrable fun x => U x * ‖f x‖ ^ 2)
    (hU : ∀ x s, s = ‖x - c‖ ^ 2 → U x ≤ 3 * φ s + 2 * s * φ' s - s * φ s ^ 2) : ∫ x, U x * ‖f x‖ ^ 2 ≤ ∑ k, ‖g k‖ ^ 2 := by
  have K0 : 0 ≤ K := (abs_nonneg _).trans (hb 0 le_rfl).1
  have G : Gr (fun x => φ (‖x - c‖ ^ 2)) (fun k x => 2 * (x k - c k) * φ' (‖x - c‖ ^ 2)) := by
    refine ⟨Complex.ofRealCLM.contDiff.comp (contDiff_iff_contDiffAt.2 fun x => (hc _ (sq_nonneg _)).comp (f := fun x => ‖x - c‖ ^ 2) x
      ((contDiff_id.sub contDiff_const).norm_sq ℝ).contDiffAt), fun k x => ?_⟩
    --> k : Fin 3;  x : X  ⊢ (fderiv ℝ (fun x => ↑(φ (‖x - c‖ ^ 2))) x) (ek k) = (fun k x => …) k x
    have := (Complex.ofRealCLM.hasFDerivAt.comp x ((hd _ (sq_nonneg ‖x - c‖)).comp_hasFDerivAt x ((hasFDerivAt_id x).sub_const c).norm_sq)).fderiv
    --> this : fderiv ℝ (⇑Complex.ofRealCLM ∘ φ ∘ fun x => ‖id x - c‖ ^ 2) x = Complex.ofRealCLM ∘SL (φ' (‖x - c‖ ^ 2) • 2 • (innerSL ℝ) (id x - c) ∘SL ContinuousLinearMap.id ℝ X)
    refine (congrArg (· (ek k)) this).trans ?_
    --> ⊢ (Complex.ofRealCLM ∘SL (φ' (‖x - c‖ ^ 2) • 2 • (innerSL ℝ) (id x - c) ∘SL ContinuousLinearMap.id ℝ X)) (ek k) = …
    simp [ek, EuclideanSpace.inner_single_right]; /-> ⊢ ↑(φ' (‖x - c‖ ^ 2)) * (2 * (↑(x.ofLp k) - ↑(c.ofLp k))) = … -/ ring
  have m' : Measurable fun x : X => (φ' (‖x - c‖ ^ 2) : ℂ) := by
    simp only [← (hd _ (sq_nonneg _)).deriv]; have := measurable_deriv φ; /-> this : Measurable (deriv φ)  ⊢ Measurable fun x => ↑(deriv φ (‖x - c‖ ^ 2)) -/ fun_prop
  have D1 {u : X → ℂ} (hu : Dec u) : Dec fun x => φ (‖x - c‖ ^ 2) * u x := hu.mono (G.1.continuous.measurable.mul hu.1) K 0 K0 le_rfl
    fun x => by simp; gcongr; /-> u : X → ℂ;  hu : Dec u;  x : X  ⊢ |φ (‖x - c‖ ^ 2)| ≤ K -/ exact (hb _ (sq_nonneg _)).1
  have D2 {u : X → ℂ} (hu : Dec u) : Dec fun x => φ' (‖x - c‖ ^ 2) * u x := hu.mono (m'.mul hu.1) K 0 K0 le_rfl
    fun x => by simp; gcongr; /-> u : X → ℂ;  hu : Dec u;  x : X  ⊢ |φ' (‖x - c‖ ^ 2)| ≤ K -/ exact (hb _ (sq_nonneg _)).2
  have D3 (k : Fin 3) {u : X → ℂ} (hu : Dec u) : Dec fun x => (x k + -c k) * u x := hu.temp (by fun_prop)
  have ff := f.d.cj.mul f.d
  --> ff : Dec fun x => (starRingEnd ℂ) (f x) * f x
  have I (k : Fin 3) := (((Gr.co k).add (Gr.const (-c k))).mul (G.mul (h.cj.mul h))).int0 k (D3 k (D1 ff)) (by
    --> k : Fin 3
    --> ⊢ Dec fun x => (↑((ek k).ofLp k) + 0) * (↑(φ (‖x - c‖ ^ 2)) * ((starRingEnd ℂ) (f x) * f x)) + (↑(x.ofLp k) + -↑(c.ofLp k)) * (2 * (↑(x.ofLp k) - ↑(c.ofLp k)) * ↑(φ' (‖x - c‖ ^ 2)) * ((starRingEnd ℂ) (f x) * f x) + ↑(φ (‖x - c‖ ^ 2)) * ((starRingEnd ℂ) ((g k) x) * f x + (starRingEnd ℂ) (f x) * (g k) x))
    convert ((D1 ff).cmul (ek k k)).add (D3 k (((D3 k (D2 ff)).cmul 2).add (D1 (((g k).d.cj.mul f.d).add (f.d.cj.mul (g k).d))))) using 2; ring)
  --> I : ∀ (k : Fin 3), HI (fun x => (↑((ek k).ofLp k) + 0) * (↑(φ (‖x - c‖ ^ 2)) * ((starRingEnd ℂ) (f x) * f x)) + (↑(x.ofLp k) + -↑(c.ofLp k)) * (2 * (↑(x.ofLp k) - ↑(c.ofLp k)) * ↑(φ' (‖x - c‖ ^ 2)) * ((starRingEnd ℂ) (f x) * f x) + ↑(φ (‖x - c‖ ^ 2)) * ((starRingEnd ℂ) ((g k) x) * f x + (starRingEnd ℂ) (f x) * (g k) x))) 0
  have R {u : X → ℂ} (hu : HI u 0) : HI (fun x => (u x).re) 0 := ⟨hu.1.re, (integral_re hu.1).trans (by rw [hu.2]; /-> u : X → ℂ;  hu : HI u 0  ⊢ RCLike.re 0 = 0 -/ rfl)⟩
  refine (HI.le ⟨hi, rfl⟩ (HI.sum univ fun k _ => (hi_sq (g k)).add (R (I k))) fun x => ?_).trans (by simp)
  --> x : X
  --> ⊢ U x * ‖f x‖ ^ 2 ≤ ∑ i, (‖(g i) x‖ ^ 2 + ((↑((ek i).ofLp i) + 0) * (↑(φ (‖x - c‖ ^ 2)) * ((starRingEnd ℂ) (f x) * f x)) + (↑(x.ofLp i) + -↑(c.ofLp i)) * (2 * (↑(x.ofLp i) - ↑(c.ofLp i)) * ↑(φ' (‖x - c‖ ^ 2)) * ((starRingEnd ℂ) (f x) * f x) + ↑(φ (‖x - c‖ ^ 2)) * ((starRingEnd ℂ) ((g i) x) * f x + (starRingEnd ℂ) (f x) * (g i) x))).re)
  refine (mul_le_mul_of_nonneg_right (hU x _ rfl) (sq_nonneg _)).trans ?_
  --> ⊢ (3 * φ (‖x - c‖ ^ 2) + 2 * ‖x - c‖ ^ 2 * φ' (‖x - c‖ ^ 2) - ‖x - c‖ ^ 2 * φ (‖x - c‖ ^ 2) ^ 2) * ‖f x‖ ^ 2 ≤ …
  generalize φ (‖x - c‖ ^ 2) = a; generalize φ' (‖x - c‖ ^ 2) = b
  --> a b : ℝ
  --> ⊢ (3 * a + 2 * ‖x - c‖ ^ 2 * b - ‖x - c‖ ^ 2 * a ^ 2) * ‖f x‖ ^ 2 ≤ ∑ i, (‖(g i) x‖ ^ 2 + ((↑((ek i).ofLp i) + 0) * (↑a * ((starRingEnd ℂ) (f x) * f x)) + (↑(x.ofLp i) + -↑(c.ofLp i)) * (2 * (↑(x.ofLp i) - ↑(c.ofLp i)) * ↑b * ((starRingEnd ℂ) (f x) * f x) + ↑a * …)).re)
  have : (3 * a + 2 * ‖x - c‖ ^ 2 * b - ‖x - c‖ ^ 2 * a ^ 2) * ‖f x‖ ^ 2 = ∑ k, (a + (2 * b - a ^ 2) * (x k - c k) ^ 2) * ‖f x‖ ^ 2 := by
    rw [Fin.sum_univ_three]; coords; /-> ⊢ (3 * a + 2 * ((x.ofLp 0 - c.ofLp 0) ^ 2 + (x.ofLp 1 - c.ofLp 1) ^ 2 + (x.ofLp 2 - c.ofLp 2) ^ 2) * b - ((x.ofLp 0 - c.ofLp 0) ^ 2 + (x.ofLp 1 - c.ofLp 1) ^ 2 + (x.ofLp 2 - c.ofLp 2) ^ 2) * a ^ 2) * ‖f x‖ ^ 2 = (a + (2 * b - a ^ 2) * (x.ofLp 0 - c.ofLp 0) ^ 2) * ‖f x‖ ^ 2 + (a + (2 * b - a ^ 2) * (x.ofLp 1 - c.ofLp 1) ^ 2) * ‖f x‖ ^ 2 + (a + (2 * b - a ^ 2) * (x.ofLp 2 - c.ofLp 2) ^ 2) * ‖f x‖ ^ 2 -/ ring
  rw [this]; gcongr with k
  --> k : Fin 3;  a✝ : k ∈ univ
  --> ⊢ (a + (2 * b - a ^ 2) * (x.ofLp k - c.ofLp k) ^ 2) * ‖f x‖ ^ 2 ≤ ‖(g k) x‖ ^ 2 + ((↑((ek k).ofLp k) + 0) * … + (↑(x.ofLp k) + -↑(c.ofLp k)) * (2 * (↑(x.ofLp k) - ↑(c.ofLp k)) * ↑b * ((starRingEnd ℂ) (f x) * f x) + ↑a * ((starRingEnd ℂ) ((g k) x) * f x + (starRingEnd ℂ) (f x) * (g k) x))).re
  have kk : ek k k = 1 := by simp [ek]
  simp [Complex.sq_norm, Complex.normSq_apply, kk]
  --> ⊢ … * ((f x).re * (f x).re + (f x).im * (f x).im) ≤ ((g k) x).re * ((g k) x).re + ((g k) x).im * ((g k) x).im + (a * ((f x).re * (f x).re + (f x).im * (f x).im) + (x.ofLp k + -c.ofLp k) * (2 * (x.ofLp k - c.ofLp k) * b * ((f x).re * (f x).re + (f x).im * (f x).im) + a * (((g k) x).re * (f x).re + ((g k) x).im * (f x).im + ((f x).re * ((g k) x).re + (f x).im * ((g k) x).im))))
  nlinarith [sq_nonneg ((g k x).re + (x k - c k) * a * (f x).re), sq_nonneg ((g k x).im + (x k - c k) * a * (f x).im)]

lemma lim_ineq (f : DF X) (c : ℝ) (G : ℝ → ℝ) (hG : Continuous G) (a b T : ℝ) (ha : 0 ≤ a) (hb : ∀ s, 0 ≤ s → |G s| ≤ a * s + b)
    (h : ∀ ε > 0, Integrable (fun x => G (√(‖x - ez c‖ ^ 2 + ε))⁻¹ * ‖f x‖ ^ 2) → ∫ x, G (√(‖x - ez c‖ ^ 2 + ε))⁻¹ * ‖f x‖ ^ 2 ≤ T) :
    ∃ v, HI (fun x => G ‖x - ez c‖⁻¹ * ‖f x‖ ^ 2) v ∧ v ≤ T := by
  have B := (((hi_wsq (dN c).V f).cmul a).add ((hi_sq f).cmul b)).1
  --> B : Integrable (fun x => a * ((dN c).V.w x * ‖f x‖ ^ 2) + b * ‖f x‖ ^ 2) volume
  have fm := f.d.1
  --> fm : Measurable ⇑f
  have M (ε : ℝ) : AEStronglyMeasurable (fun x => G (√(‖x - ez c‖ ^ 2 + ε))⁻¹ * ‖f x‖ ^ 2) volume := Measurable.aestronglyMeasurable (by fun_prop)
  have L (ε : ℝ) (hε : 0 ≤ ε) : ∀ᵐ x, ‖G (√(‖x - ez c‖ ^ 2 + ε))⁻¹ * ‖f x‖ ^ 2‖ ≤ a * ((dN c).V.w x * ‖f x‖ ^ 2) + b * ‖f x‖ ^ 2 := by
    filter_upwards [(dN c).ae] with x hx
    --> x : X;  hx : (dN c).r x ≠ 0
    rw [dN_r] at hx
    --> hx : ‖x - ez c‖ ≠ 0
    rw [norm_mul, norm_of_nonneg (sq_nonneg _), ← mul_assoc, ← add_mul, dN_V]; gcongr
    --> ⊢ ‖G (√(‖x - ez c‖ ^ 2 + ε))⁻¹‖ ≤ a * ‖x - ez c‖⁻¹ + b
    refine (hb _ (by positivity)).trans ?_; gcongr; /-> ⊢ ‖x - ez c‖ ≤ √(‖x - ez c‖ ^ 2 + ε) -/ exact le_sqrt_of_sq_le (by linarith)
  refine ⟨_, ⟨by simpa using B.mono' (M 0) (L 0 le_rfl), rfl⟩, le_of_tendsto (x := nhdsWithin (0:ℝ) (Set.Ioi 0))
    (tendsto_integral_filter_of_dominated_convergence _ (.of_forall M) (eventually_nhdsWithin_of_forall fun ε hε => L ε (le_of_lt hε)) B ?_)
    (eventually_nhdsWithin_of_forall fun ε hε => h ε hε (B.mono' (M ε) (L ε (le_of_lt hε))))⟩
  --> ⊢ ∀ᵐ (a : X), Filter.Tendsto (fun n => G (√(‖a - ez c‖ ^ 2 + n))⁻¹ * ‖f a‖ ^ 2) (nhdsWithin 0 (Set.Ioi 0)) (nhds (G ‖a - ez c‖⁻¹ * ‖f a‖ ^ 2))
  filter_upwards [(dN c).ae] with x hx
  --> x : X;  hx : (dN c).r x ≠ 0
  --> ⊢ Filter.Tendsto (fun n => G (√(‖x - ez c‖ ^ 2 + n))⁻¹ * ‖f x‖ ^ 2) (nhdsWithin 0 (Set.Ioi 0)) (nhds (G ‖x - ez c‖⁻¹ * ‖f x‖ ^ 2))
  have : ContinuousAt (fun ε => G (√(‖x - ez c‖ ^ 2 + ε))⁻¹ * ‖f x‖ ^ 2) 0 := by
    have : √(‖x - ez c‖ ^ 2 + 0) ≠ 0 := by simpa using hx
    fun_prop (disch := assumption)
  simpa using this.tendsto.mono_left nhdsWithin_le_nhds

lemma kato1 (f : DF X) (g : Fin 3 → DF X) (h : Gr f (fun k => g k)) (k : ℝ) (hk : 0 ≤ k) :
    2 * k * ‖io (dN 0).V f‖ ^ 2 - k ^ 2 * ‖f‖ ^ 2 ≤ ∑ k, ‖g k‖ ^ 2 := by
  obtain ⟨v, hv, l⟩ := lim_ineq f 0 (fun s => 2 * k * s - k ^ 2) (by fun_prop) (2 * k) (k ^ 2) (∑ k, ‖g k‖ ^ 2) (by positivity)
    (fun s hs => by rw [abs_le]; constructor <;> nlinarith) fun ε hε hi => by
      --> ε : ℝ;  hε : ε > 0
      --> hi : Integrable (fun x => (2 * k * (√(‖x - ez 0‖ ^ 2 + ε))⁻¹ - k ^ 2) * ‖f x‖ ^ 2) volume
      --> ⊢ ∫ (x : X), (2 * k * (√(‖x - ez 0‖ ^ 2 + ε))⁻¹ - k ^ 2) * ‖f x‖ ^ 2 ≤ ∑ k, ‖g k‖ ^ 2
      refine field_ineq f g h (ez 0) (fun s => k / √(s + ε)) (fun s => -(k / (2 * √(s + ε) ^ 3))) (k / √ε + k / (2 * √ε ^ 3)) (fun s hs => ?_)
        (fun s hs => ?_) (fun s hs => ?_) _ hi fun x s hs => ?_
      --> s : ℝ;  hs : 0 ≤ s  ⊢ ContDiffAt ℝ 1 (fun s => k / √(s + ε)) s
      · exact contDiffAt_const.div ((contDiffAt_id.add contDiffAt_const).sqrt (by dsimp; positivity)) (by positivity)
      --> s : ℝ;  hs : 0 ≤ s  ⊢ HasDerivAt (fun s => k / √(s + ε)) (-(k / (2 * √(s + ε) ^ 3))) s
      · exact ((hasDerivAt_const s k).div (((hasDerivAt_id' s).add_const ε).sqrt (by positivity)) (by positivity)).congr_deriv (by ring)
      --> s : ℝ;  hs : 0 ≤ s
      --> ⊢ |k / √(s + ε)| ≤ k / √ε + k / (2 * √ε ^ 3) ∧ |(-(k / (2 * √(s + ε) ^ 3)))| ≤ k / √ε + k / (2 * √ε ^ 3)
      · rw [abs_neg, abs_of_nonneg (by positivity), abs_of_nonneg (by positivity)]
        --> ⊢ k / √(s + ε) ≤ k / √ε + k / (2 * √ε ^ 3) ∧ k / (2 * √(s + ε) ^ 3) ≤ k / √ε + k / (2 * √ε ^ 3)
        exact ⟨le_add_of_le_of_nonneg (by gcongr; linarith) (by positivity), le_add_of_nonneg_of_le (by positivity) (by gcongr; /-> ⊢ ε ≤ s + ε -/ linarith)⟩
      --> x : X;  s : ℝ;  hs : s = ‖x - ez 0‖ ^ 2
      --> ⊢ 2 * k * (√(‖x - ez 0‖ ^ 2 + ε))⁻¹ - k ^ 2 ≤ 3 * (k / √(s + ε)) + 2 * s * -(k / (2 * √(s + ε) ^ 3)) - s * (k / √(s + ε)) ^ 2
      · rw [← hs]; have s0 : 0 ≤ s := by rw [hs]; /-> ⊢ 0 ≤ ‖x - ez 0‖ ^ 2 -/ positivity
        --> ⊢ 2 * k * (√(s + ε))⁻¹ - k ^ 2 ≤ 3 * (k / √(s + ε)) + 2 * s * -(k / (2 * √(s + ε) ^ 3)) - s * (k / √(s + ε)) ^ 2
        have a : 0 < √(s + ε) := by positivity
        have b : s = √(s + ε) ^ 2 - ε := by rw [sq_sqrt (by positivity)]; /-> ⊢ s = s + ε - ε -/ ring
        generalize √(s + ε) = t at *; rw [b, ← sub_nonneg]
        --> t : ℝ;  a : 0 < t;  b : s = t ^ 2 - ε
        --> ⊢ 0 ≤ 3 * (k / t) + 2 * (t ^ 2 - ε) * -(k / (2 * t ^ 3)) - (t ^ 2 - ε) * (k / t) ^ 2 - (2 * k * t⁻¹ - k ^ 2)
        refine le_of_le_of_eq (b := k * ε / t ^ 3 + k ^ 2 * ε / t ^ 2) (by positivity) (by field_simp; /-> ⊢ k * ε * (1 + k * t) = k * (t ^ 2 * 3 + -(t ^ 2 - ε) - k * t * (t ^ 2 - ε) - t ^ 2 * (2 - k * t)) -/ ring)
  --> v : ℝ;  hv : HI (fun x => (2 * k * ‖x - ez 0‖⁻¹ - k ^ 2) * ‖f x‖ ^ 2) v;  l : v ≤ ∑ k, ‖g k‖ ^ 2
  exact ((((hi_wsq (dN 0).V f).cmul (2 * k)).sub ((hi_sq f).cmul (k ^ 2))).le hv fun x => by rw [dN_V]; linarith).trans l

lemma hardy (f : DF X) (g : Fin 3 → DF X) (h : Gr f (fun k => g k)) (c b : ℝ) (hb : 0 ≤ b) :
    ∃ v, HI (fun x => b * max (‖x - ez c‖⁻¹ - b) 0 * ‖f x‖ ^ 2) v ∧ v ≤ ∑ k, ‖g k‖ ^ 2 := by
  refine lim_ineq f c (fun s => b * max (s - b) 0) (by fun_prop) b 0 _ hb
    (fun s hs => by rw [abs_of_nonneg (by positivity), add_zero]; gcongr; simp [*]) fun ε hε hi => ?_
  --> ε : ℝ;  hε : ε > 0
  --> hi : Integrable (fun x => b * max ((√(‖x - ez c‖ ^ 2 + ε))⁻¹ - b) 0 * ‖f x‖ ^ 2) volume
  --> ⊢ ∫ (x : X), b * max ((√(‖x - ez c‖ ^ 2 + ε))⁻¹ - b) 0 * ‖f x‖ ^ 2 ≤ ∑ k, ‖g k‖ ^ 2
  refine field_ineq f g h (ez c) (fun s => 1 / 2 / (s + ε)) (fun s => -(1 / 2 / (s + ε) ^ 2)) (1 / 2 / ε + 1 / 2 / ε ^ 2) (fun s hs => ?_)
    (fun s hs => ?_) (fun s hs => ?_) _ hi fun x s hs => ?_
  --> s : ℝ;  hs : 0 ≤ s  ⊢ ContDiffAt ℝ 1 (fun s => 1 / 2 / (s + ε)) s
  · exact contDiffAt_const.div (contDiffAt_id.add contDiffAt_const) (by positivity)
  --> s : ℝ;  hs : 0 ≤ s  ⊢ HasDerivAt (fun s => 1 / 2 / (s + ε)) (-(1 / 2 / (s + ε) ^ 2)) s
  · exact ((hasDerivAt_const s (1 / 2 : ℝ)).div ((hasDerivAt_id' s).add_const ε) (by positivity)).congr_deriv (by ring)
  --> s : ℝ;  hs : 0 ≤ s
  --> ⊢ |1 / 2 / (s + ε)| ≤ 1 / 2 / ε + 1 / 2 / ε ^ 2 ∧ |(-(1 / 2 / (s + ε) ^ 2))| ≤ 1 / 2 / ε + 1 / 2 / ε ^ 2
  · rw [abs_neg, abs_of_nonneg (by positivity), abs_of_nonneg (by positivity)]
    --> ⊢ 1 / 2 / (s + ε) ≤ 1 / 2 / ε + 1 / 2 / ε ^ 2 ∧ 1 / 2 / (s + ε) ^ 2 ≤ 1 / 2 / ε + 1 / 2 / ε ^ 2
    exact ⟨le_add_of_le_of_nonneg (by gcongr; linarith) (by positivity), le_add_of_nonneg_of_le (by positivity) (by gcongr; linarith)⟩
  --> x : X;  s : ℝ;  hs : s = ‖x - ez c‖ ^ 2
  --> ⊢ … ≤ 3 * (1 / 2 / (s + ε)) + 2 * s * -(1 / 2 / (s + ε) ^ 2) - s * (1 / 2 / (s + ε)) ^ 2
  · rw [← hs]; have s0 : 0 ≤ s := by rw [hs]; /-> ⊢ 0 ≤ ‖x - ez c‖ ^ 2 -/ positivity
    --> ⊢ b * max ((√(s + ε))⁻¹ - b) 0 ≤ …
    have a : 0 < √(s + ε) := by positivity
    have e : s = √(s + ε) ^ 2 - ε := by rw [sq_sqrt (by positivity)]; ring
    generalize √(s + ε) = t at *; rw [e]
    --> t : ℝ;  a : 0 < t;  e : s = t ^ 2 - ε
    --> ⊢ b * max (t⁻¹ - b) 0 ≤ 3 * (1 / 2 / (t ^ 2 - ε + ε)) + 2 * (t ^ 2 - ε) * -(1 / 2 / (t ^ 2 - ε + ε) ^ 2) - (t ^ 2 - ε) * (1 / 2 / (t ^ 2 - ε + ε)) ^ 2
    refine le_of_le_of_eq (b := t⁻¹ ^ 2 / 4 + 5 / 4 * ε / t ^ 4) (le_add_of_le_of_nonneg ?_ (by positivity)) (by field_simp; /-> ⊢ (t ^ 2 + 5 * ε) * 2 ^ 2 * (t ^ 2 - ε + ε) ^ 2 = t ^ 4 * 4 * (2 * (3 * (t ^ 2 - ε + ε) + -(2 * (t ^ 2 - ε))) - (t ^ 2 - ε)) -/ ring)
    --> ⊢ b * max (t⁻¹ - b) 0 ≤ t⁻¹ ^ 2 / 4
    rcases max_choice (t⁻¹ - b) 0 with h | h <;> rw [h] <;> nlinarith [sq_nonneg (t⁻¹ - 2 * b), sq_nonneg t⁻¹]

noncomputable def shf (c : X) (f : DF X) : DF X := ⟨fun x => f (x + c), f.d.1.comp (by fun_prop), fun a ha => by
  --> ⊢ ∃ C, 0 ≤ C ∧ ∀ (x : X), ‖(fun x => f (x + c)) x‖ ≤ C * rexp (-a * ‖x‖)
  obtain ⟨C, h0, h⟩ := f.d.2 a ha
  --> C : ℝ;  h0 : 0 ≤ C;  h : ∀ (x : X), ‖f x‖ ≤ C * rexp (-a * ‖x‖)
  refine ⟨C * exp (a * ‖c‖), by positivity, fun x => (h _).trans ?_⟩
  --> x : X  ⊢ C * rexp (-a * ‖x + c‖) ≤ C * rexp (a * ‖c‖) * rexp (-a * ‖x‖)
  rw [mul_assoc, ← exp_add]; gcongr; /-> ⊢ -a * ‖x + c‖ ≤ a * ‖c‖ + -a * ‖x‖ -/ nlinarith [norm_le_add_norm_add x c]⟩
lemma ez_zero : ez 0 = 0 := by ext i; fin_cases i <;> rfl
lemma kato2 (f : DF X) (g : Fin 3 → DF X) (h : Gr f (fun k => g k)) (k : ℝ) (hk : 0 ≤ k) (c : X) :
    2 * k * (∫ x, ‖x - c‖⁻¹ * ‖f x‖ ^ 2) - k ^ 2 * ‖f‖ ^ 2 ≤ ∑ k, ‖g k‖ ^ 2 := by
  have n (f : DF X) : ‖shf c f‖ ^ 2 = ‖f‖ ^ 2 := by simp only [df_sq]; /-> ⊢ ∫ (x : X), ‖(shf c f) x‖ ^ 2 = ∫ (x : X), ‖f x‖ ^ 2 -/ exact integral_add_right_eq_self (fun x => ‖f x‖ ^ 2) c
  have := kato1 (shf c f) (fun k => shf c (g k)) ⟨h.1.comp (contDiff_id.add contDiff_const), fun k x => by
    --> hk : 0 ≤ k✝;  k : Fin 3;  x : X  ⊢ (fderiv ℝ (⇑(shf c f)) x) (ek k) = (fun k => ⇑(shf c (g k))) k x
    show fderiv ℝ (fun x => f (x + c)) x _ = _
    --> ⊢ (fderiv ℝ (fun x => f (x + c)) x) (ek k) = (fun k => ⇑(shf c (g k))) k x
    rw [fderiv_comp_add_right]; exact h.2 k _⟩ k hk
  --> this : 2 * k * ‖(io (dN 0).V) (shf c f)‖ ^ 2 - k ^ 2 * ‖shf c f‖ ^ 2 ≤ ∑ k, ‖shf c (g k)‖ ^ 2
  simp only [n, io_sq, dN_V, ez_zero, sub_zero] at this
  --> this : (2 * k * ∫ (x : X), ‖x‖⁻¹ * ‖(shf c f) x‖ ^ 2) - k ^ 2 * ‖f‖ ^ 2 ≤ ∑ x, ‖g x‖ ^ 2
  rw [← integral_add_right_eq_self _ c]; simp only [add_sub_cancel_right]; /-> ⊢ 2 * k * ∫ (x : X), ‖x‖⁻¹ * ‖f (x + c)‖ ^ 2 ∂volume - k ^ 2 * ‖f‖ ^ 2 ≤ ∑ k, ‖g k‖ ^ 2 -/ exact this

variable {Y : Type} [NormedAddCommGroup Y] [NormedSpace ℝ Y] [MeasureSpace Y] [Sp Y]
/-- Functions with their gradient in the first variable. -/
noncomputable def H1s (Y : Type) [NormedAddCommGroup Y] [NormedSpace ℝ Y] [MeasureSpace Y] [Sp Y] : Submodule ℝ (DF (X × Y) × (Fin 3 → DF (X × Y))) where
  carrier := {e | ∀ y, Gr (sl e.1 y) (fun k => sl (e.2 k) y)}
  zero_mem' _ := Gr.zero
  add_mem' a b y := (a y).add (b y)
  smul_mem' c _ a y := (a y).cmul c
noncomputable def H1 (Y : Type) [NormedAddCommGroup Y] [NormedSpace ℝ Y] [MeasureSpace Y] [Sp Y] := ↥(H1s Y)
noncomputable instance : AddCommGroup (H1 Y) := inferInstanceAs (AddCommGroup (H1s Y))
noncomputable instance : Module ℝ (H1 Y) := inferInstanceAs (Module ℝ (H1s Y))
noncomputable def hv : H1 Y →ₗ[ℝ] DF (X × Y) := ⟨⟨fun φ => φ.1.1, fun _ _ => rfl⟩, fun _ _ => rfl⟩
noncomputable def hg (k : Fin 3) : H1 Y →ₗ[ℝ] DF (X × Y) := ⟨⟨fun φ => φ.1.2 k, fun _ _ => rfl⟩, fun _ _ => rfl⟩
lemma H1.gr (e : H1 Y) (y) : Gr (sl (hv e) y) (fun k => sl (hg k e) y) := e.2 y
lemma H1.ext {e f : H1 Y} (h : hv e = hv f) : e = f := Subtype.ext (Prod.ext h (funext fun k => DF.ext fun x =>
  ((e.gr x.2).2 k x.1).symm.trans (by rw [h]; /-> ⊢ (fderiv ℝ (⇑(sl (hv f) x.2)) x.1) (ek k) = ((↑f).2 k) x -/ exact (f.gr x.2).2 k x.1)))
noncomputable def ht0 (φ : OB) (u : DF Y) : H1 Y := ⟨(tn (ov φ) u, fun k => tn (og k φ) u), fun y =>
  (φ.gr.cmul (u y)).congr (fun _ => mul_comm _ _) (fun _ _ => mul_comm _ _)⟩
lemma hv_ht0 (φ) (u : DF Y) : hv (ht0 φ u) = tn (ov φ) u := rfl
noncomputable def ht : OB →ₗ[ℝ] DF Y →ₗ[ℝ] H1 Y := LinearMap.mk₂ ℝ ht0 (by intros; apply H1.ext; simp [hv_ht0]) (by intros; apply H1.ext; /-> c✝ : ℝ;  m✝ : OB;  n✝ : DF Y  ⊢ hv (ht0 (c✝ • m✝) n✝) = hv (c✝ • ht0 m✝ n✝) -/ simp [hv_ht0])
  (by intros; apply H1.ext; simp [hv_ht0]) (by intros; apply H1.ext; /-> c✝ : ℝ;  m✝ : OB;  n✝ : DF Y  ⊢ hv (ht0 m✝ (c✝ • n✝)) = hv (c✝ • ht0 m✝ n✝) -/ simp [hv_ht0])
@[simp] lemma hv_ht (φ) (u : DF Y) : hv (ht φ u) = tn (ov φ) u := rfl
@[simp] lemma hg_ht (k φ) (u : DF Y) : hg k (ht φ u) = tn (og k φ) u := rfl
noncomputable def TT : H1 Y →ₗ[ℝ] H1 Y →ₗ[ℝ] ℝ := LinearMap.mk₂ ℝ (fun e f => (∑ k, ⟪hg k e, hg k f⟫) / 2)
  (by intros; simp [inner_add_left, sum_add_distrib, add_div]) (by intros; /-> c✝ : ℝ;  m✝ n✝ : H1 Y  ⊢ (∑ k, ⟪(hg k) (c✝ • m✝), (hg k) n✝⟫) / 2 = c✝ • ((∑ k, ⟪(hg k) m✝, (hg k) n✝⟫) / 2) -/ simp [inner_smul_left, ← mul_sum, mul_div_assoc])
  (by intros; simp [inner_add_right, sum_add_distrib, add_div]) (by intros; /-> c✝ : ℝ;  m✝ n✝ : H1 Y  ⊢ (∑ k, ⟪(hg k) m✝, (hg k) (c✝ • n✝)⟫) / 2 = c✝ • ((∑ k, ⟪(hg k) m✝, (hg k) n✝⟫) / 2) -/ simp [inner_smul_right, ← mul_sum, mul_div_assoc])
lemma TT_def (e f : H1 Y) : TT e f = (∑ k, ⟪hg k e, hg k f⟫) / 2 := rfl
lemma TT_symm (e f : H1 Y) : TT e f = TT f e := by simp only [TT_def, real_inner_comm]
lemma TT_self (e : H1 Y) : TT e e = (∑ k, ‖hg k e‖ ^ 2) / 2 := by simp only [TT_def, real_inner_self_eq_norm_sq]
lemma TT_nn (e : H1 Y) : 0 ≤ TT e e := by rw [TT_self]; /-> ⊢ 0 ≤ (∑ k, ‖(hg k) e‖ ^ 2) / 2 -/ positivity
section
variable {A : Type} [NormedAddCommGroup A] [NormedSpace ℝ A] [MeasureSpace A] [Sp A]
lemma tn_ctw (w : Wt A) (f) (u : DF Y) (e) : ⟪io (w.prod w1) (tn f u), io (w.prod w1) e⟫ = ⟪u, ctw w f e⟫ := congrArg Complex.re (cip_ct w w1 f u e)
lemma tn_ct (f : DF A) (u : DF Y) (e) : ⟪tn f u, e⟫ = ⟪u, ct f e⟫ := by have := tn_ctw w1 f u e; /-> this : ⟪(io (w1.prod w1)) ((tn f) u), (io (w1.prod w1)) e⟫ = ⟪u, ((ctw w1) f) e⟫ -/ rwa [w1_prod] at this
lemma ctw_tnr {w : Wt A} {f f'} {r : ℝ} (h : cip w f f' = r) (u : DF Y) : ctw w f (tn f' u) = r • u := by rw [ctw_tn, h]; /-> ⊢ cm (↑r) u = r • u -/ rfl
lemma tn_tnw {w : Wt A} {f f'} {r : ℝ} (h : cip w f f' = r) (u v : DF Y) : ⟪io (w.prod w1) (tn f u), io (w.prod w1) (tn f' v)⟫ = r * ⟪u, v⟫ := by
  rw [tn_ctw, ctw_tnr h, inner_smul_right]
lemma tn_tn {f f' : DF A} {r : ℝ} (h : cip w1 f f' = r) (u v : DF Y) : ⟪tn f u, tn f' v⟫ = r * ⟪u, v⟫ := by
  rw [tn_ct, ctw_tnr h, inner_smul_right]
lemma tn_tnw' (w : Wt A) (f f') {u v : DF Y} {r : ℝ} (h : cip w1 u v = r) : ⟪io (w.prod w1) (tn f u), io (w.prod w1) (tn f' v)⟫ = r * ⟪io w f, io w f'⟫ := by
  simp [io_inner, cip_tn, h, mul_comm]
lemma tn_tn' (f f' : DF A) {u v : DF Y} {r : ℝ} (h : cip w1 u v = r) : ⟪tn f u, tn f' v⟫ = r * ⟪f, f'⟫ := by
  have := tn_tnw' w1 f f' h; /-> this : ⟪(io (w1.prod w1)) ((tn f) u), (io (w1.prod w1)) ((tn f') v)⟫ = r * ⟪(io w1) f, (io w1) f'⟫ -/ rwa [w1_prod] at this
lemma cip_sq (u : DF Y) : cip w1 u u = (‖u‖ ^ 2 : ℝ) := by rw [cip_self, ← io_sq]; /-> ⊢ ↑(‖(io w1) u‖ ^ 2) = ↑(‖u‖ ^ 2) -/ rfl
lemma tn_normw (w : Wt A) (f) (u : DF Y) : ‖io (w.prod w1) (tn f u)‖ = ‖io w f‖ * ‖u‖ := by
  rw [← sq_eq_sq₀ (by positivity) (by positivity), ← real_inner_self_eq_norm_sq, tn_tnw' w f f (cip_sq u), real_inner_self_eq_norm_sq]; /-> ⊢ ‖u‖ ^ 2 * ‖(io w) f‖ ^ 2 = (‖(io w) f‖ * ‖u‖) ^ 2 -/ ring
lemma tn_norm (f : DF A) (u : DF Y) : ‖tn f u‖ = ‖f‖ * ‖u‖ := by have := tn_normw w1 f u; /-> this : ‖(io (w1.prod w1)) ((tn f) u)‖ = ‖(io w1) f‖ * ‖u‖ -/ rwa [w1_prod] at this
end
lemma TT_ht (φ) (u : DF Y) (e) : TT (ht φ u) e = ⟪tn (oT φ) u, hv e⟫ := by
  have : ∑ k, ct (og k φ) (hg k e) = (2:ℝ) • ct (oT φ) (hv e) := by
    ext y; /-> y : Y  ⊢ (∑ k, (ct ((og k) φ)) ((hg k) e)) y = (2 • (ct (oT φ)) (hv e)) y -/ simpa [ctw_apply] using φ.ibp _ _ (e.gr y)
  simp only [TT_def, hg_ht, tn_ct, ← inner_sum, this, inner_smul_right]; /-> ⊢ 2 * ⟪u, (ct (oT φ)) (hv e)⟫ / 2 = ⟪u, (ct (oT φ)) (hv e)⟫ -/ ring
lemma hi_TT (e : H1 Y) : HI (fun y => ∑ k, ‖sl (hg k e) y‖ ^ 2) (2 * TT e e) :=
  (HI.sum univ fun k _ => hi_sl (hg k e)).congr (fun _ => rfl) (by rw [TT_self]; /-> ⊢ ∑ i, ‖(hg i) e‖ ^ 2 = 2 * ((∑ k, ‖(hg k) e‖ ^ 2) / 2) -/ ring)
lemma kato (e : H1 X) (k : ℝ) (hk : 0 < k) : ‖io dE.V (hv e)‖ ^ 2 ≤ TT e e / k + k / 2 * ‖hv e‖ ^ 2 := by
  have i := sq_int dE.V (hv e)
  --> i : Integrable (fun x => dE.V.w x * ‖(hv e) x‖ ^ 2) volume
  have a : HI (fun y => ∫ x, dE.V.w (x, y) * ‖hv e (x, y)‖ ^ 2) (‖io dE.V (hv e)‖ ^ 2) :=
    ⟨i.integral_prod_right, by rw [io_sq]; /-> ⊢ ∫ (x : X), (fun y => ∫ (x : X), dE.V.w (x, y) * ‖(hv e) (x, y)‖ ^ 2) x = ∫ (x : X × X), dE.V.w x * ‖(hv e) x‖ ^ 2 -/ exact (integral_prod_symm _ i).symm⟩
  have := ((a.cmul (2 * k)).sub ((hi_sl (hv e)).cmul (k ^ 2))).le (hi_TT e) fun y => by
    --> y : X
    --> ⊢ (2 * k * ∫ (x : X), dE.V.w (x, y) * ‖(hv e) (x, y)‖ ^ 2) - k ^ 2 * ‖sl (hv e) y‖ ^ 2 ≤ ∑ k, ‖sl ((hg k) e) y‖ ^ 2
    simpa using kato2 _ _ (e.gr y) k hk.le y
  --> this : 2 * k * ‖(io dE.V) (hv e)‖ ^ 2 - k ^ 2 * ‖hv e‖ ^ 2 ≤ 2 * (TT e) e
  rw [← sub_le_iff_le_add, le_div_iff₀ hk]; /-> ⊢ (‖(io dE.V) (hv e)‖ ^ 2 - k / 2 * ‖hv e‖ ^ 2) * k ≤ (TT e) e -/ linarith

lemma ex_hecg (A B C u v k : ℝ) : ∃ (W : H1 X) (t : DF (X × X)), Val A B C → hv W = ecg A B C u v k ∧ (∀ y f (g : Fin 3 → DF X), Gr (f : DF X) (fun k => g k) →
    ∑ k, cip w1 (sl (hg k W) y) (g k) = 2 * cip w1 (sl t y) f) ∧
    ∀ x, t x = eq (2 * A ^ 2) (2 * C ^ 2) (2 * A * C) (2 * A * u) (2 * C * u) (3 * A - 2 * u ^ 2) x * ecg A B C u v k x := by
  by_cases h : Val A B C; swap; exact ⟨0, 0, fun l => (h l).elim⟩
  --> h : Val A B C
  have hA := h.1
  --> hA : 0 < A
  have t1 (i : Fin 3) : (fun x : X × X => x.1 i).HasTemperateGrowth := (co_temp i).comp (ContinuousLinearMap.fst ℝ X X).hasTemperateGrowth
  have t2 (i : Fin 3) : (fun x : X × X => x.2 i).HasTemperateGrowth := (co_temp i).comp (ContinuousLinearMap.snd ℝ X X).hasTemperateGrowth
  let G (i : Fin 3) : DF (X × X) := ⟨fun x => (-2 * (A * x.1 i + C * x.2 i - ez u i) : ℝ) * ecg A B C u v k x, (DF.d _).temp (by have := t1 i; have := t2 i; /-> i : Fin 3;  this✝ : Function.HasTemperateGrowth fun x => x.1.ofLp i;  this : Function.HasTemperateGrowth fun x => x.2.ofLp i  ⊢ Function.HasTemperateGrowth fun x => ↑(-2 * (A * x.1.ofLp i + C * x.2.ofLp i - (ez u).ofLp i)) -/ fun_prop)⟩
  have s (y) : ∃ K : ℂ, ∀ x, ecg A B C u v k (x, y) = K * gs A ((-C / A) • y + ez (u / A)) x := by
    refine ⟨(exp (k + u ^ 2 / A - (B - C ^ 2 / A) * ‖y‖ ^ 2 + 2 * (v - C * u / A) * y 2) : ℝ), fun x => ?_⟩
    --> x : X
    --> ⊢ (ecg A B C u v k) (x, y) = ↑(rexp (k + u ^ 2 / A - (B - C ^ 2 / A) * ‖y‖ ^ 2 + 2 * (v - C * u / A) * y.ofLp 2)) * …
    rw [ecg_apply h, ← Complex.ofReal_mul, gs, ← exp_add, eq]; congr 2; coords; field_simp; ring
  have gr (y) : Gr (sl (ecg A B C u v k) y) (fun i => sl (G i) y) := by
    obtain ⟨K, hK⟩ := s y
    --> K : ℂ;  hK : ∀ (x : X), (ecg A B C u v k) (x, y) = K * ↑(gs A ((-C / A) • y + ez (u / A)) x)
    refine ((Gr.gs A ((-C / A) • y + ez (u / A))).cmul K).congr (fun x => (hK x).symm) fun i x => ?_
    --> i : Fin 3;  x : X
    --> ⊢ K * (-2 * ↑A * (↑(x.ofLp i) - ↑(((-C / A) • y + ez (u / A)).ofLp i)) * ↑(gs A ((-C / A) • y + ez (u / A)) x)) = (sl (G i) y) x
    have : (A : ℂ) ≠ 0 := by simpa using hA.ne'
    simp only [sl_apply, G, DF.mk_apply, hK]; /-> ⊢ … = ↑(-2 * (A * x.ofLp i + C * y.ofLp i - (ez u).ofLp i)) * (K * ↑(gs A ((-C / A) • y + ez (u / A)) x)) -/ fin_cases i <;> simp <;> field_simp <;> ring
  refine ⟨⟨(_, G), gr⟩, ⟨fun x => eq (2 * A ^ 2) (2 * C ^ 2) (2 * A * C) (2 * A * u) (2 * C * u) (3 * A - 2 * u ^ 2) x * ecg A B C u v k x,
    (DF.d _).temp (by unfold eq; coords; have := t1 0; have := t1 1; have := t1 2; have := t2 0; have := t2 1; have := t2 2; fun_prop)⟩, fun _ => ⟨rfl, fun y f g l => ?_, fun _ => rfl⟩⟩
  --> y : X;  f : DF X;  g : Fin 3 → DF X;  l : Gr ⇑f fun k => ⇑(g k)
  --> ⊢ ∑ k_1, cip w1 (sl ((hg k_1) ⟨((Classical.indefiniteDescription (fun f => Val A B C → ∀ (x : X × X), f x = ↑(rexp (eq A B C u v k x))) ⋯).1, G), gr⟩) y) (g k_1) = 2 * cip w1 (sl { f := fun x => …, dec := ⋯ } y) f
  obtain ⟨K, hK⟩ := s y
  --> K : ℂ;  hK : ∀ (x : X), (ecg A B C u v k) (x, y) = K * ↑(gs A ((-C / A) • y + ez (u / A)) x)
  obtain ⟨φ, hφ⟩ := ex_orb 0 A ((-C / A) • y + ez (u / A))
  --> φ : OB
  --> hφ : 0 < A → 0 = 0 ∨ ((-C / A) • y + ez (u / A)).ofLp 0 = 0 ∧ ((-C / A) • y + ez (u / A)).ofLp 1 = 0 → ∀ (x : X), (ov φ) x = wm 0 x * ↑(gs A ((-C / A) • y + ez (u / A)) x) ∧ (oT φ) x = ↑(A * (2 * ↑(Int.natAbs 0) + 3) + -2 * A ^ 2 * ‖x - ((-C / A) • y + ez (u / A))‖ ^ 2) * (wm 0 x * ↑(gs A ((-C / A) • y + ez (u / A)) x))
  replace hφ := hφ hA (.inl rfl)
  --> hφ : ∀ (x : X), (ov φ) x = wm 0 x * ↑(gs A ((-C / A) • y + ez (u / A)) x) ∧ (oT φ) x = ↑(A * (2 * ↑(Int.natAbs 0) + 3) + -2 * A ^ 2 * ‖x - ((-C / A) • y + ez (u / A))‖ ^ 2) * (wm 0 x * ↑(gs A ((-C / A) • y + ez (u / A)) x))
  have w (x) : wm 0 x = 1 := by simp [wm, mo]
  simp only [w, one_mul] at hφ
  --> hφ : ∀ (x : X), (ov φ) x = … ∧ (oT φ) x = … * …
  have a (i) : sl (G i) y = cm K (og i φ) := by
    ext x; refine ((gr y).2 i x).symm.trans (Eq.trans ?_ ((φ.gr.cmul K).2 i x)); congr 2; ext x; /-> x : X  ⊢ (sl (ecg A B C u v k) y) x = K * (ov φ) x -/ simp [hK, (hφ x).1]
  show ∑ i, cip w1 (sl (G i) y) (g i) = _
  --> ⊢ ∑ i, cip w1 (sl (G i) y) (g i) = …
  simp only [a, cm_cip, ← mul_sum, φ.ibp f g l]; rw [mul_left_comm, ← cm_cip]; congr 2; ext x
  --> x : X  ⊢ (cm K (oT φ)) x = … x
  simp only [cm_apply, (hφ x).2, sl_apply, DF.mk_apply, hK]; rw [mul_left_comm]; congr 2; unfold eq; coords; simp; field_simp; /-> ⊢ A * 3 + -(2 * ((A * x.ofLp 0 - -(C * y.ofLp 0)) ^ 2 + (A * x.ofLp 1 - -(C * y.ofLp 1)) ^ 2 + (A * x.ofLp 2 - (-(C * y.ofLp 2) + u)) ^ 2)) = 2 * (-(A ^ 2 * (x.ofLp 0 ^ 2 + x.ofLp 1 ^ 2 + x.ofLp 2 ^ 2)) - C ^ 2 * (y.ofLp 0 ^ 2 + y.ofLp 1 ^ 2 + y.ofLp 2 ^ 2) - A * 2 * C * (x.ofLp 0 * y.ofLp 0 + x.ofLp 1 * y.ofLp 1 + x.ofLp 2 * y.ofLp 2) + A * 2 * x.ofLp 2 * u + 2 * C * y.ofLp 2 * u) + (A * 3 - 2 * u ^ 2) -/ ring
end QC
end

noncomputable section
namespace QC
open MeasureTheory ComplexConjugate Real Finset
open scoped RealInnerProductSpace FourierTransform

noncomputable def ft (f : DF X) : X → ℂ := 𝓕 (⇑f : X → ℂ)
lemma DF.l2 (f : DF X) : MemLp (⇑f) 2 := (memLp_two_iff_integrable_sq_norm f.d.1.aestronglyMeasurable).2 (sq_int1 f)
lemma ft_ae (f : DF X) : (𝓕 (f.l2.toLp) : Lp ℂ 2 (volume : Measure X)) =ᵐ[volume] ft f := by
  have hc : Continuous (ft f) := VectorFourier.fourierIntegral_continuous continuous_fourierChar continuous_inner f.d.integ
  refine ae_eq_of_integral_contDiff_smul_eq ((Lp.memLp _).locallyIntegrable (by norm_num)) hc.locallyIntegrable fun g hg hs => ?_
  --> g : X → ℝ;  hg : ContDiff ℝ (↑⊤) g;  hs : HasCompactSupport g
  --> ⊢ ∫ (x : X), g x • ↑↑(𝓕 (MemLp.toLp ⇑f ⋯)) x = ∫ (x : X), g x • ft f x
  let G : SchwartzMap X ℂ := (hs.comp_left (g := Complex.ofReal) rfl).toSchwartzMap (Complex.ofRealCLM.contDiff.comp hg)
  have := congrArg (· G) (Lp.fourier_toTemperedDistribution_eq f.l2.toLp)
  --> this : (𝓕 (Lp.toTemperedDistribution (MemLp.toLp ⇑f ⋯))) G = (Lp.toTemperedDistribution (𝓕 (MemLp.toLp ⇑f ⋯))) G
  simp only [TemperedDistribution.fourier_apply, Lp.toTemperedDistribution_apply] at this
  --> this : ∫ (x : X), (𝓕 G) x • ↑↑(MemLp.toLp ⇑f ⋯) x = ∫ (x : X), G x • ↑↑(𝓕 (MemLp.toLp ⇑f ⋯)) x
  refine this.symm.trans ((integral_congr_ae (f.l2.coeFn_toLp.mono fun x hx => congrArg (_ • ·) hx)).trans ?_)
  --> ⊢ ∫ (a : X), (𝓕 G) a • f a = ∫ (x : X), g x • ft f x
  have := VectorFourier.integral_fourierIntegral_smul_eq_flip (L := innerₗ X) (μ := volume) continuous_fourierChar continuous_inner G.integrable f.d.integ
  --> this : ∫ (ξ : X), VectorFourier.fourierIntegral 𝐞 volume (innerₗ X) (⇑G) ξ • f ξ ∂volume = ∫ (x : X), G x • VectorFourier.fourierIntegral 𝐞 volume (innerₗ X).flip (⇑f) x
  rw [flip_innerₗ] at this; /-> this : … = ∫ (x : X), G x • VectorFourier.fourierIntegral 𝐞 volume (innerₗ X) (⇑f) x -/ exact this
lemma planch (f g : DF X) : HI (fun k => ⟪ft f k, ft g k⟫) ⟪f, g⟫ := by
  have e : (fun k => inner ℂ ((𝓕 (f.l2.toLp) : Lp ℂ 2 (volume : Measure X)) k) ((𝓕 (g.l2.toLp) : Lp ℂ 2 (volume : Measure X)) k)) =ᵐ[volume] fun k => inner ℂ (ft f k) (ft g k) := by
    filter_upwards [ft_ae f, ft_ae g] with k a b; /-> k : X;  a : ↑↑(𝓕 (MemLp.toLp ⇑f ⋯)) k = ft f k;  b : ↑↑(𝓕 (MemLp.toLp ⇑g ⋯)) k = ft g k  ⊢ inner ℂ (↑↑(𝓕 (MemLp.toLp ⇑f ⋯)) k) (↑↑(𝓕 (MemLp.toLp ⇑g ⋯)) k) = inner ℂ (ft f k) (ft g k) -/ rw [a, b]
  have i := (L2.integrable_inner _ _).congr e
  --> i : Integrable (fun k => inner ℂ (ft f k) (ft g k)) volume
  refine ⟨i.re, (integral_re i).trans ?_⟩
  --> ⊢ RCLike.re (∫ (x : X), inner ℂ (ft f x) (ft g x)) = ⟪f, g⟫
  rw [← integral_congr_ae e, ← L2.inner_def, Lp.inner_fourier_eq, L2.inner_def, df_inner]
  --> ⊢ RCLike.re (∫ (a : X), inner ℂ (↑↑(MemLp.toLp ⇑f ⋯) a) (↑↑(MemLp.toLp ⇑g ⋯) a)) = (cip w1 f g).re
  refine congrArg Complex.re (integral_congr_ae ?_)
  --> ⊢ (fun a => …) =ᵐ[volume] fun x => ↑(w1.w x) * ((starRingEnd ℂ) (f x) * g x)
  filter_upwards [f.l2.coeFn_toLp, g.l2.coeFn_toLp] with k a b; /-> k : X;  a : ↑↑(MemLp.toLp ⇑f ⋯) k = f k;  b : ↑↑(MemLp.toLp ⇑g ⋯) k = g k  ⊢ inner ℂ (↑↑(MemLp.toLp ⇑f ⋯) k) (↑↑(MemLp.toLp ⇑g ⋯) k) = ↑(w1.w k) * ((starRingEnd ℂ) (f k) * g k) -/ simp [a, b, mul_comm]
lemma planch2 (f : DF X) : HI (fun k => ‖ft f k‖ ^ 2) (‖f‖ ^ 2) := by simpa only [real_inner_self_eq_norm_sq] using planch f f
lemma ft_sub (f g : DF X) (k) : ft (f - g) k = ft f k - ft g k := by
  simp only [ft, Real.fourier_eq, DF.sub_apply, smul_sub]
  --> ⊢ ∫ (v : X), 𝐞 (-⟪v, k⟫) • f v - 𝐞 (-⟪v, k⟫) • g v = (∫ (v : X), 𝐞 (-⟪v, k⟫) • f v) - ∫ (v : X), 𝐞 (-⟪v, k⟫) • g v
  exact integral_sub ((Real.fourierIntegral_convergent_iff k).2 f.d.integ) ((Real.fourierIntegral_convergent_iff k).2 g.d.integ)
lemma planchT (f : DF X) (g : Fin 3 → DF X) (h : Gr f (fun k => g k)) : HI (fun k => 2 * π ^ 2 * ‖k‖ ^ 2 * ‖ft f k‖ ^ 2) ((∑ i, ‖g i‖ ^ 2) / 2) := by
  have hi : Integrable (fderiv ℝ f) := by
    refine (integrable_finsetSum univ fun i _ => (g i).d.integ.norm).mono' (h.1.continuous_fderiv one_ne_zero).aestronglyMeasurable (.of_forall fun x => ?_)
    --> x : X  ⊢ ‖fderiv ℝ (⇑f) x‖ ≤ ∑ i, ‖(g i) x‖
    refine ContinuousLinearMap.opNorm_le_bound _ (by positivity) fun v => ?_
    --> v : X  ⊢ ‖(fderiv ℝ (⇑f) x) v‖ ≤ (∑ i, ‖(g i) x‖) * ‖v‖
    have : v = ∑ i, v i • ek i := by ext j; /-> j : Fin 3  ⊢ v.ofLp j = (∑ i, v.ofLp i • ek i).ofLp j -/ fin_cases j <;> simp [ek, Fin.sum_univ_three]
    conv_lhs => rw [this]
    --> ⊢ ‖(fderiv ℝ (⇑f) x) (∑ i, v.ofLp i • ek i)‖ ≤ (∑ i, ‖(g i) x‖) * ‖v‖
    rw [map_sum, sum_mul]; refine norm_sum_le_of_le _ fun i _ => ?_
    --> i : Fin 3;  x✝ : i ∈ univ  ⊢ ‖(fderiv ℝ (⇑f) x) (v.ofLp i • ek i)‖ ≤ ‖(g i) x‖ * ‖v‖
    rw [map_smul, h.2, norm_smul, mul_comm]; gcongr; /-> ⊢ ‖v.ofLp i‖ ≤ ‖v‖ -/ exact PiLp.norm_apply_le v i
  have e (i k) : ‖ft (g i) k‖ ^ 2 = 4 * π ^ 2 * k i ^ 2 * ‖ft f k‖ ^ 2 := by
    have := congrArg (· k (ek i)) (Real.fourier_fderiv f.d.integ h.diff hi)
    --> this : (𝓕 (fderiv ℝ ⇑f) k) (ek i) = (VectorFourier.fourierSMulRight (-innerSL ℝ) (𝓕 ⇑f) k) (ek i)
    simp only [Real.fourier_continuousLinearMap_apply hi, h.2] at this
    --> this : 𝓕 (fun x => (g i) x) k = (VectorFourier.fourierSMulRight (-innerSL ℝ) (𝓕 ⇑f) k) (ek i)
    have z : innerSL ℝ k (ek i) = k i := by show ⟪k, ek i⟫ = _; /-> ⊢ ⟪k, ek i⟫ = k.ofLp i -/ simp [ek, EuclideanSpace.inner_single_right]
    rw [ft, this]; simp [z, ft, mul_pow, abs_of_pos pi_pos]; /-> ⊢ 2 ^ 2 * π ^ 2 * (k.ofLp i ^ 2 * ‖𝓕 (⇑f) k‖ ^ 2) = 4 * π ^ 2 * k.ofLp i ^ 2 * ‖𝓕 (⇑f) k‖ ^ 2 -/ ring
  refine ((HI.sum univ fun i _ => planch2 (g i)).cmul (1 / 2)).congr (fun k => ?_) (by ring)
  --> k : X  ⊢ 1 / 2 * ∑ i, ‖ft (g i) k‖ ^ 2 = 2 * π ^ 2 * ‖k‖ ^ 2 * ‖ft f k‖ ^ 2
  simp only [e, Fin.sum_univ_three]; coords; /-> ⊢ 1 / 2 * (4 * π ^ 2 * k.ofLp 0 ^ 2 * ‖ft f k‖ ^ 2 + 4 * π ^ 2 * k.ofLp 1 ^ 2 * ‖ft f k‖ ^ 2 + 4 * π ^ 2 * k.ofLp 2 ^ 2 * ‖ft f k‖ ^ 2) = 2 * π ^ 2 * (k.ofLp 0 ^ 2 + k.ofLp 1 ^ 2 + k.ofLp 2 ^ 2) * ‖ft f k‖ ^ 2 -/ ring

noncomputable def cv (a : ℝ) (ha : 0 < a) (f : DF X) : DF X := ⟨fun x => ∫ y, gs a y x * f y, by
  --> ⊢ Dec fun x => ∫ (y : X), ↑(gs a y x) * f y
  refine ⟨(StronglyMeasurable.integral_prod_right' (f := fun p : X × X => gs a p.2 p.1 * f p.2)
    (Measurable.stronglyMeasurable (by have := f.d.1; unfold gs; fun_prop))).measurable, fun c hc => ?_⟩
  --> c : ℝ;  hc : 0 ≤ c
  --> ⊢ ∃ C, 0 ≤ C ∧ ∀ (x : X), ‖(fun x => ∫ (y : X), ↑(gs a y x) * f y) x‖ ≤ C * rexp (-c * ‖x‖)
  obtain ⟨C, h0, h⟩ := (gs_dec ha 0).2 c hc
  --> C : ℝ;  h0 : 0 ≤ C;  h : ∀ (x : X), ‖(fun x => ↑(gs a 0 x)) x‖ ≤ C * rexp (-c * ‖x‖)
  have D : Dec fun y => (exp (c * ‖y‖) : ℝ) * f y := f.d.mono (by have := f.d.1; fun_prop) 1 c zero_le_one hc fun y => by
    --> y : X  ⊢ ‖↑(rexp (c * ‖y‖)) * f y‖ ≤ 1 * rexp (c * ‖y‖) * ‖f y‖
    rw [norm_mul, Complex.norm_of_nonneg (by positivity), one_mul]
  refine ⟨(∫ y, ‖(exp (c * ‖y‖) : ℝ) * f y‖) * C, by positivity, fun x => ?_⟩
  --> x : X
  --> ⊢ ‖(fun x => ∫ (y : X), ↑(gs a y x) * f y) x‖ ≤ (∫ (y : X), ‖↑(rexp (c * ‖y‖)) * f y‖) * C * rexp (-c * ‖x‖)
  rw [mul_assoc, ← integral_mul_const]
  --> ⊢ ‖(fun x => ∫ (y : X), ↑(gs a y x) * f y) x‖ ≤ ∫ (a : X), ‖↑(rexp (c * ‖a‖)) * f a‖ * (C * rexp (-c * ‖x‖))
  refine norm_integral_le_of_norm_le (D.integ.norm.mul_const _) (.of_forall fun y => ?_)
  --> y : X  ⊢ ‖↑(gs a y x) * f y‖ ≤ ‖↑(rexp (c * ‖y‖)) * f y‖ * (C * rexp (-c * ‖x‖))
  rw [norm_mul, norm_mul, mul_right_comm]; gcongr
  --> ⊢ ‖↑(gs a y x)‖ ≤ ‖↑(rexp (c * ‖y‖))‖ * (C * rexp (-c * ‖x‖))
  refine le_trans (by simp only [gs, sub_zero, le_rfl]) ((h (x - y)).trans ?_)
  --> ⊢ C * rexp (-c * ‖x - y‖) ≤ ‖↑(rexp (c * ‖y‖))‖ * (C * rexp (-c * ‖x‖))
  rw [Complex.norm_of_nonneg (by positivity), mul_left_comm, ← exp_add]; gcongr; /-> ⊢ -c * ‖x - y‖ ≤ c * ‖y‖ + -c * ‖x‖ -/ nlinarith [norm_le_norm_add_norm_sub' x y]⟩
lemma cv_apply (a ha f x) : cv a ha f x = ∫ y, gs a y x * f y := rfl
lemma gs_symm (a x y) : gs a x y = gs a y x := by rw [gs, gs, norm_sub_rev]
lemma cv_cip (a ha f x) : cv a ha f x = cip w1 ⟨_, gs_dec ha x⟩ f := by simp [cv_apply, cip, gs_symm a x]
lemma ft_cv (a ha f k) : ft (cv a ha f) k = (m0 0 a * exp (-(2 * π ^ 2 * ‖k‖ ^ 2) / (2 * a))) • ft f k := by
  have : ⇑(cv a ha f) = MeasureTheory.convolution (⇑f) (fun x : X => Complex.exp (-a * ‖x‖ ^ 2)) (ContinuousLinearMap.mul ℂ ℂ) volume := by
    ext x; /-> x : X  ⊢ (cv a ha f) x = MeasureTheory.convolution (⇑f) … (ContinuousLinearMap.mul ℂ ℂ) volume x -/ simp [cv_apply, MeasureTheory.convolution, gs, mul_comm]
  rw [ft, this, Real.fourier_mul_convolution_eq f.d.integ (by simpa [gs] using (gs_dec ha 0).integ), fourier_gaussian_innerProductSpace (by simpa),
    mul_comm, Complex.real_smul, Complex.ofReal_mul]; congr 2
  --> ⊢ (↑π / ↑a) ^ (↑(Module.finrank ℝ X) / 2) = ↑(m0 0 a)
  · have : m0 0 a = (π / a) ^ (1 + 1 / 2 : ℝ) := by rw [rpow_add (by positivity), ← sqrt_eq_rpow]; /-> ⊢ m0 0 a = (π / a) ^ 1 * √(π / a) -/ simp [m0]
    rw [this, Complex.ofReal_cpow (by positivity)]; /-> ⊢ (↑π / ↑a) ^ (↑(Module.finrank ℝ X) / 2) = ↑(π / a) ^ ↑(1 + 1 / 2) -/ norm_num
  --> ⊢ Complex.exp (-↑π ^ 2 * ↑‖k‖ ^ 2 / ↑a) = ↑(rexp (-(2 * π ^ 2 * ‖k‖ ^ 2) / (2 * a)))
  · push_cast; congr 1; /-> ⊢ -↑π ^ 2 * ↑‖k‖ ^ 2 / ↑a = -(2 * ↑π ^ 2 * ↑‖k‖ ^ 2) / (2 * ↑a) -/ ring
lemma cv_symm (a ha f g) : ⟪f, cv a ha g⟫ = ⟪g, cv a ha f⟫ := by
  rw [← (planch _ _).2, ← (planch _ _).2]; /-> ⊢ ∫ (x : X), (fun k => ⟪ft f k, ft (cv a ha g) k⟫) x = ∫ (x : X), (fun k => ⟪ft g k, ft (cv a ha f) k⟫) x -/ simp only [ft_cv, real_inner_smul_right, real_inner_comm (ft f _)]

noncomputable def Kop (n : ℕ) (a b : ℕ → ℝ) (b0 : ℝ) (ha : ∀ j < n, 0 < a j) : DF X →ₗ[ℝ] DF X :=
  ⟨⟨fun f => b0 • f + ∑ j : Fin n, b j • cv (a j) (ha j j.2) f, by intros; ext; simp [cv_cip, cip_add, mul_add, sum_add_distrib]; /-> x✝¹ y✝ : DF X;  x✝ : X  ⊢ ↑b0 * x✝¹ x✝ + ↑b0 * y✝ x✝ + (∑ x, ↑(b ↑x) * cip w1 { f := fun x_1 => ↑(gs (a ↑x) x✝ x_1), dec := ⋯ } x✝¹ + ∑ x, ↑(b ↑x) * cip w1 { f := fun x_1 => ↑(gs (a ↑x) x✝ x_1), dec := ⋯ } y✝) = ↑b0 * x✝¹ x✝ + ∑ x, ↑(b ↑x) * cip w1 { f := fun x_1 => ↑(gs (a ↑x) x✝ x_1), dec := ⋯ } x✝¹ + (↑b0 * y✝ x✝ + ∑ x, ↑(b ↑x) * cip w1 { f := fun x_1 => ↑(gs (a ↑x) x✝ x_1), dec := ⋯ } y✝) -/ ring⟩,
   by intros; ext; /-> x✝¹ : DF X;  x✝ : X  ⊢ ({ toFun := fun f => b0 • f + ∑ j, b ↑j • cv (a ↑j) ⋯ f, map_add' := ⋯ }.toFun (m✝ • x✝¹)) x✝ = ((RingHom.id ℝ) m✝ • { toFun := fun f => b0 • f + ∑ j, b ↑j • cv (a ↑j) ⋯ f, map_add' := ⋯ }.toFun x✝¹) x✝ -/ simp [cv_cip, cip_smul, mul_sum, mul_left_comm]⟩
lemma Kop_apply (n a b b0 ha f) : Kop n a b b0 ha f = b0 • f + ∑ j : Fin n, b j • cv (a j) (ha j j.2) f := rfl
lemma Kop_cm (n a b b0 ha c f) : Kop n a b b0 ha (cm c f) = cm c (Kop n a b b0 ha f) := by
  ext; /-> x✝ : X  ⊢ ((Kop n a b b0 ha) (cm c f)) x✝ = (cm c ((Kop n a b b0 ha) f)) x✝ -/ simp [Kop_apply, cv_cip, cip_cm, mul_sum, mul_add, mul_left_comm]
lemma green (n a b b0 ha) (κ2 κ Λ c : ℝ) (h1 : 0 ≤ κ2) (h2 : 0 ≤ κ) (h3 : 0 < Λ) (h4 : 0 < c)
    (H : ∀ T, 0 ≤ T → 1 ≤ (b0 + ∑ j ∈ range n, b j * (m0 0 (a j) * exp (-T / (2 * a j)))) * (κ2 * T + κ * (T * Λ / (T + Λ)) + c))
    (f : DF X) (g : Fin 3 → DF X) (h : Gr f (fun k => g k)) (u : DF X) (v : Fin 3 → DF X) (l : Gr u (fun k => v k)) (ρ : DF X) :
    2 * ⟪ρ, f⟫ ≤ κ2 * ((∑ i, ‖g i‖ ^ 2) / 2) + κ * ((∑ i, ‖v i‖ ^ 2) / 2) + κ * Λ * ‖f - u‖ ^ 2 + c * ‖f‖ ^ 2 + ⟪ρ, Kop n a b b0 ha ρ⟫ := by
  simp only [Kop_apply, inner_add_right, inner_smul_right, inner_sum]
  --> ⊢ 2 * ⟪ρ, f⟫ ≤ … + (b0 * ⟪ρ, ρ⟫ + ∑ x, b ↑x * ⟪ρ, cv (a ↑x) ⋯ ρ⟫)
  refine ((planch ρ f).cmul 2).le ((((((planchT f g h).cmul κ2).add ((planchT u v l).cmul κ)).add ((planch2 (f - u)).cmul _)).add ((planch2 f).cmul c)).add
    (((planch ρ ρ).cmul b0).add (HI.sum univ fun (j : Fin n) _ => (planch ρ _).cmul (b j)))) fun k => ?_
  --> k : X
  --> ⊢ 2 * ⟪ft ρ k, ft f k⟫ ≤ κ2 * (2 * π ^ 2 * ‖k‖ ^ 2 * ‖ft f k‖ ^ 2) + κ * (2 * π ^ 2 * ‖k‖ ^ 2 * ‖ft u k‖ ^ 2) + κ * Λ * ‖ft (f - u) k‖ ^ 2 + c * ‖ft f k‖ ^ 2 + (b0 * ⟪ft ρ k, ft ρ k⟫ + ∑ i, b ↑i * ⟪ft ρ k, ft (cv (a ↑i) ⋯ ρ) k⟫)
  simp only [ft_cv, ft_sub, real_inner_smul_right, real_inner_self_eq_norm_sq, ← mul_assoc (b _) _ (‖_‖ ^ 2), ← sum_mul, ← add_mul b0]
  --> ⊢ 2 * ⟪ft ρ k, ft f k⟫ ≤ … + κ * Λ * ‖ft f k - ft u k‖ ^ 2 + c * ‖ft f k‖ ^ 2 + (b0 + ∑ i, b ↑i * (m0 0 (a ↑i) * rexp (-(2 * π ^ 2 * ‖k‖ ^ 2) / (2 * a ↑i)))) * ‖ft ρ k‖ ^ 2
  have T0 : 0 ≤ 2 * π ^ 2 * ‖k‖ ^ 2 := by positivity
  generalize 2 * π ^ 2 * ‖k‖ ^ 2 = T at *
  --> T : ℝ;  T0 : 0 ≤ T
  --> ⊢ 2 * ⟪ft ρ k, ft f k⟫ ≤ κ2 * (T * ‖ft f k‖ ^ 2) + κ * (T * ‖ft u k‖ ^ 2) + κ * Λ * ‖ft f k - ft u k‖ ^ 2 + c * ‖ft f k‖ ^ 2 + (b0 + ∑ i, b ↑i * (m0 0 (a ↑i) * rexp (-T / (2 * a ↑i)))) * ‖ft ρ k‖ ^ 2
  specialize H T T0; rw [sum_range] at H
  --> H : 1 ≤ (b0 + ∑ i, b ↑i * (m0 0 (a ↑i) * rexp (-T / (2 * a ↑i)))) * (κ2 * T + κ * (T * Λ / (T + Λ)) + c)
  generalize b0 + ∑ j : Fin n, b j * (m0 0 (a j) * exp (-T / (2 * a j))) = F at *
  --> F : ℝ;  H : 1 ≤ F * (κ2 * T + κ * (T * Λ / (T + Λ)) + c)
  --> ⊢ 2 * ⟪ft ρ k, ft f k⟫ ≤ … + F * ‖ft ρ k‖ ^ 2
  generalize ft f k = x; generalize ft u k = y; generalize ft ρ k = r
  --> x y r : ℂ
  --> ⊢ 2 * ⟪r, x⟫ ≤ κ2 * (T * ‖x‖ ^ 2) + κ * (T * ‖y‖ ^ 2) + κ * Λ * ‖x - y‖ ^ 2 + c * ‖x‖ ^ 2 + F * ‖r‖ ^ 2
  have A : T * Λ / (T + Λ) * ‖x‖ ^ 2 ≤ T * ‖y‖ ^ 2 + Λ * ‖x - y‖ ^ 2 := by
    have : ‖x‖ ^ 2 ≤ (‖y‖ + ‖x - y‖) ^ 2 := by gcongr; /-> ⊢ ‖x‖ ≤ ‖y‖ + ‖x - y‖ -/ exact norm_le_norm_add_norm_sub' x y
    rw [div_mul_eq_mul_div, div_le_iff₀ (by positivity)]
    --> ⊢ T * Λ * ‖x‖ ^ 2 ≤ (T * ‖y‖ ^ 2 + Λ * ‖x - y‖ ^ 2) * (T + Λ)
    nlinarith [sq_nonneg (T * ‖y‖ - Λ * ‖x - y‖), mul_le_mul_of_nonneg_left this (mul_nonneg T0 h3.le)]
  have G0 : 0 < κ2 * T + κ * (T * Λ / (T + Λ)) + c := by positivity
  suffices 2 * (‖r‖ * ‖x‖) ≤ (κ2 * T + κ * (T * Λ / (T + Λ)) + c) * ‖x‖ ^ 2 + F * ‖r‖ ^ 2 by
    --> this : 2 * (‖r‖ * ‖x‖) ≤ (κ2 * T + κ * (T * Λ / (T + Λ)) + c) * ‖x‖ ^ 2 + F * ‖r‖ ^ 2
    linarith [real_inner_le_norm r x, mul_le_mul_of_nonneg_left A h2]
  generalize κ2 * T + κ * (T * Λ / (T + Λ)) + c = G at *
  --> G : ℝ;  H : 1 ≤ F * G;  G0 : 0 < G  ⊢ 2 * (‖r‖ * ‖x‖) ≤ G * ‖x‖ ^ 2 + F * ‖r‖ ^ 2
  refine le_of_mul_le_mul_left ?_ G0
  --> ⊢ G * (2 * (‖r‖ * ‖x‖)) ≤ G * (G * ‖x‖ ^ 2 + F * ‖r‖ ^ 2)
  linarith [sq_nonneg (G * ‖x‖ - ‖r‖), mul_le_mul_of_nonneg_left H (sq_nonneg ‖r‖)]

section
variable {α β : Type} [MeasurableSpace α] [MeasurableSpace β] {μ : Measure α} {ν : Measure β} [IsFiniteMeasure μ] [IsFiniteMeasure ν]
noncomputable def BM (f : α → ℂ) := Measurable f ∧ ∃ C, ∀ x, ‖f x‖ ≤ C
lemma BM.l2 {f : α → ℂ} (h : BM f) : MemLp f 2 μ := h.2.elim fun C k => .of_bound h.1.aestronglyMeasurable C (.of_forall k)
lemma BM.i {f : α → ℂ} (h : BM f) : Integrable f μ := h.l2.integrable (by norm_num)
lemma BM.i2 {f : α → ℂ} (h : BM f) : Integrable (fun x => ‖f x‖ ^ 2) μ := h.l2.integrable_norm_pow two_ne_zero
lemma BM.comp {f : α → ℂ} (h : BM f) {g : β → α} (k : Measurable g) : BM fun x => f (g x) := ⟨h.1.comp k, h.2.imp fun _ h _ => h _⟩
noncomputable def va (μ : Measure α) (f : α → ℂ) := ∫ x, ‖f x‖ ^ 2 ∂μ - ‖∫ x, f x ∂μ‖ ^ 2 / μ.real .univ
lemma va_eq {f : α → ℂ} (h : BM f) (m : 0 < μ.real .univ) (c : ℂ) :
    ∫ x, ‖f x - c‖ ^ 2 ∂μ = va μ f + μ.real .univ * ‖(μ.real .univ)⁻¹ • ∫ x, f x ∂μ - c‖ ^ 2 := by
  simp only [norm_sub_sq_real, real_inner_comm c]
  --> ⊢ ∫ (x : α), ‖f x‖ ^ 2 - 2 * ⟪c, f x⟫ + ‖c‖ ^ 2 ∂μ = va μ f + μ.real Set.univ * (‖…‖ ^ 2 - 2 * ⟪c, (μ.real Set.univ)⁻¹ • ∫ (x : α), f x ∂μ⟫ + ‖c‖ ^ 2)
  have i := ((h.i (μ := μ)).const_inner (𝕜 := ℝ) c).const_mul 2
  --> i : Integrable (fun x => 2 * ⟪c, f x⟫) μ
  rw [integral_add (by exact h.i2.sub i) (integrable_const _), integral_sub h.i2 i, integral_const_mul, integral_inner h.i, integral_const, va,
    real_inner_smul_right, norm_smul, norm_of_nonneg (inv_pos.2 m).le, smul_eq_mul]; field_simp; /-> ⊢ μ.real Set.univ * (∫ (a : α), ‖f a‖ ^ 2 ∂μ - 2 * ⟪c, ∫ (x : α), f x ∂μ⟫ + μ.real Set.univ * ‖c‖ ^ 2) = (∫ (a : α), ‖f a‖ ^ 2 ∂μ) * μ.real Set.univ - ‖∫ (x : α), f x ∂μ‖ ^ 2 + (‖∫ (x : α), f x ∂μ‖ ^ 2 - 2 * ⟪c, ∫ (x : α), f x ∂μ⟫ * μ.real Set.univ + μ.real Set.univ ^ 2 * ‖c‖ ^ 2) -/ ring
lemma va_prod {f : α × β → ℂ} (h : BM f) (m : 0 < μ.real .univ) (n : 0 < ν.real .univ) {a b : α × β → ℝ} (ia : Integrable a (μ.prod ν)) (ib : Integrable b (μ.prod ν))
    (ha : ∀ y, va μ (fun x => f (x, y)) ≤ ∫ x, a (x, y) ∂μ) (hb : ∀ x, va ν (fun y => f (x, y)) ≤ ∫ y, b (x, y) ∂ν) :
    va (μ.prod ν) f ≤ ∫ p, a p + b p ∂μ.prod ν := by
  obtain ⟨C, hC⟩ := h.2
  --> C : ℝ;  hC : ∀ (x : α × β), ‖f x‖ ≤ C
  have G : BM fun x => ∫ y, f (x, y) ∂ν := ⟨h.1.stronglyMeasurable.integral_prod_right'.measurable, _, fun x => norm_integral_le_of_norm_le_const (.of_forall fun y => hC _)⟩
  set M := fun y => (μ.real .univ)⁻¹ • ∫ x, f (x, y) ∂μ
  have hM : BM M := ⟨(h.1.stronglyMeasurable.integral_prod_left' (μ := μ)).measurable.const_smul (μ.real .univ)⁻¹, ‖(μ.real .univ)⁻¹‖ * (C * μ.real .univ), fun y => by
    --> y : β  ⊢ ‖M y‖ ≤ ‖(μ.real Set.univ)⁻¹‖ * (C * μ.real Set.univ)
    rw [norm_smul]; gcongr; /-> ⊢ ‖∫ (x : α), f (x, y) ∂μ‖ ≤ C * μ.real Set.univ -/ exact norm_integral_le_of_norm_le_const (.of_forall fun x => hC _)⟩
  have D : BM fun p => f p - M p.2 := ⟨h.1.sub (hM.1.comp measurable_snd), hM.2.elim fun K k => ⟨C + K, fun p => norm_sub_le_of_le (hC _) (k _)⟩⟩
  have s1 : ∫ p, ‖f p‖ ^ 2 ∂μ.prod ν - (∫ x, ‖∫ y, f (x, y) ∂ν‖ ^ 2 ∂μ) / ν.real .univ ≤ ∫ p, b p ∂μ.prod ν := by
    rw [integral_prod _ h.i2, integral_prod _ ib, ← integral_div, ← integral_sub h.i2.integral_prod_left (G.i2.div_const _)]
    --> ⊢ ∫ (a : α), ∫ (y : β), ‖f (a, y)‖ ^ 2 ∂ν - ‖∫ (y : β), f (a, y) ∂ν‖ ^ 2 / ν.real Set.univ ∂μ ≤ ∫ (x : α), ∫ (y : β), b (x, y) ∂ν ∂μ
    exact integral_mono (h.i2.integral_prod_left.sub (G.i2.div_const _)) ib.integral_prod_left hb
  have s2 : ∫ p, ‖f p - M p.2‖ ^ 2 ∂μ.prod ν ≤ ∫ p, a p ∂μ.prod ν := by
    rw [integral_prod_symm _ D.i2, integral_prod_symm _ ia]
    --> ⊢ ∫ (y : β), ∫ (x : α), ‖f (x, y) - M (x, y).2‖ ^ 2 ∂μ ∂ν ≤ ∫ (y : β), ∫ (x : α), a (x, y) ∂μ ∂ν
    refine integral_mono D.i2.integral_prod_right ia.integral_prod_right fun y => ?_
    --> y : β  ⊢ ∫ (x : α), ‖f (x, y) - M (x, y).2‖ ^ 2 ∂μ ≤ ∫ (x : α), a (x, y) ∂μ
    beta_reduce; rw [va_eq (h.comp measurable_prodMk_right) m (M y), sub_self]; /-> ⊢ (va μ fun x => f (x, y)) + μ.real Set.univ * ‖0‖ ^ 2 ≤ ∫ (x : α), a (x, y) ∂μ -/ simpa using ha y
  have s3 : (∫ x, ‖∫ y, f (x, y) ∂ν - ∫ y, M y ∂ν‖ ^ 2 ∂μ) / ν.real .univ ≤ ∫ p, ‖f p - M p.2‖ ^ 2 ∂μ.prod ν := by
    rw [integral_prod _ D.i2, ← integral_div]
    --> ⊢ ∫ (a : α), ‖∫ (y : β), f (a, y) ∂ν - ∫ (y : β), M y ∂ν‖ ^ 2 / ν.real Set.univ ∂μ ≤ ∫ (x : α), ∫ (y : β), ‖f (x, y) - M (x, y).2‖ ^ 2 ∂ν ∂μ
    refine integral_mono_of_nonneg (.of_forall fun x => by positivity) D.i2.integral_prod_left (.of_forall fun x => ?_)
    --> x : α  ⊢ (fun a => …) x ≤ (fun x => …) x
    beta_reduce; rw [← integral_sub (h.comp measurable_prodMk_left).i hM.i, ← sub_nonneg]
    --> ⊢ 0 ≤ ∫ (y : β), ‖f (x, y) - M (x, y).2‖ ^ 2 ∂ν - ‖∫ (a : β), f (x, a) - M a ∂ν‖ ^ 2 / ν.real Set.univ
    have := va_eq (D.comp (measurable_prodMk_left (x := x))) n ((ν.real .univ)⁻¹ • ∫ y, f (x, y) - M y ∂ν)
    --> this : ∫ (x_1 : β), ‖f (x, x_1) - M (x, x_1).2 - (ν.real Set.univ)⁻¹ • ∫ (y : β), f (x, y) - M y ∂ν‖ ^ 2 ∂ν = (va ν fun x_1 => f (x, x_1) - M (x, x_1).2) + ν.real Set.univ * ‖(ν.real Set.univ)⁻¹ • ∫ (x_1 : β), f (x, x_1) - M (x, x_1).2 ∂ν - (ν.real Set.univ)⁻¹ • ∫ (y : β), f (x, y) - M y ∂ν‖ ^ 2
    rw [sub_self, norm_zero, zero_pow two_ne_zero, mul_zero, add_zero] at this
    --> this : ∫ (x_1 : β), ‖f (x, x_1) - M (x, x_1).2 - (ν.real Set.univ)⁻¹ • ∫ (y : β), f (x, y) - M y ∂ν‖ ^ 2 ∂ν = va ν fun x_1 => f (x, x_1) - M (x, x_1).2
    exact le_of_le_of_eq (by positivity) this
  rw [va_eq G m] at s3
  --> s3 : ((va μ fun x => ∫ (y : β), f (x, y) ∂ν) + μ.real Set.univ * ‖(μ.real Set.univ)⁻¹ • ∫ (x : α), ∫ (y : β), f (x, y) ∂ν ∂μ - ∫ (y : β), M y ∂ν‖ ^ 2) / ν.real Set.univ ≤ …
  replace s3 := (div_le_div_of_nonneg_right (le_add_of_nonneg_right (by positivity)) n.le).trans s3
  --> s3 : (va μ fun x => ∫ (y : β), f (x, y) ∂ν) / ν.real Set.univ ≤ ∫ (p : α × β), ‖f p - M p.2‖ ^ 2 ∂μ.prod ν
  rw [va, sub_div, div_div] at s3
  --> s3 : (∫ (x : α), ‖∫ (y : β), f (x, y) ∂ν‖ ^ 2 ∂μ) / ν.real Set.univ - ‖∫ (x : α), ∫ (y : β), f (x, y) ∂ν ∂μ‖ ^ 2 / (μ.real Set.univ * ν.real Set.univ) ≤ …
  rw [integral_add ia ib, va, ← Set.univ_prod_univ, measureReal_prod_prod, integral_prod _ h.i]; /-> ⊢ ∫ (x : α × β), ‖f x‖ ^ 2 ∂μ.prod ν - ‖∫ (x : α), ∫ (y : β), f (x, y) ∂ν ∂μ‖ ^ 2 / (μ.real Set.univ * ν.real Set.univ) ≤ ∫ (a_1 : α × β), a a_1 ∂μ.prod ν + ∫ (a : α × β), b a ∂μ.prod ν -/ linarith
end

lemma ico_int {E} [NormedAddCommGroup E] [NormedSpace ℝ E] {l u : ℝ} (h : l < u) (f : ℝ → E) : ∫ x in Set.Ico l u, f x = ∫ x in l..u, f x := by
  rw [intervalIntegral.integral_of_le h.le, integral_Ico_eq_integral_Ioo, integral_Ioc_eq_integral_Ioo]
noncomputable instance (l u : ℝ) : IsFiniteMeasure (volume.restrict (Set.Ico l u)) := ⟨by simp⟩
lemma poin1 {l u : ℝ} (h : l < u) (f g : ℝ → ℂ) (hb : BM f) (hd : ∀ x, HasDerivAt f (g x) x) (hg : Continuous g) {k : ℝ} (hk : 0 < k) (hl : k * (u - l) < π) :
    va (volume.restrict (Set.Ico l u)) f ≤ ∫ x in Set.Ico l u, ‖g x‖ ^ 2 / k ^ 2 := by
  have m : (volume.restrict (Set.Ico l u)).real .univ = u - l := by simp [h.le]
  set c := (u - l)⁻¹ • ∫ x in Set.Ico l u, f x with hc
  have e := va_eq hb (m ▸ sub_pos.2 h) c
  --> e : ∫ (x : ℝ) in Set.Ico l u, ‖f x - c‖ ^ 2 ∂volume = va (volume.restrict (Set.Ico l u)) f + (volume.restrict (Set.Ico l u)).real Set.univ * ‖((volume.restrict (Set.Ico l u)).real Set.univ)⁻¹ • ∫ (x : ℝ) in Set.Ico l u, f x ∂volume - c‖ ^ 2
  rw [m, ← hc, sub_self, norm_zero, zero_pow two_ne_zero, mul_zero, add_zero] at e
  --> e : ∫ (x : ℝ) in Set.Ico l u, ‖f x - c‖ ^ 2 ∂volume = va (volume.restrict (Set.Ico l u)) f
  have hf : Continuous f := continuous_iff_continuousAt.2 fun x => (hd x).continuousAt
  obtain ⟨F, dF, F0, F1⟩ : ∃ F : ℝ → ℂ, (∀ x, HasDerivAt F (f x - c) x) ∧ F l = 0 ∧ F u = 0 := by
    refine ⟨fun x => ∫ t in l..x, f t - c, fun x => ((hf.sub continuous_const).integral_hasStrictDerivAt l x).hasDerivAt, by simp, ?_⟩
    --> ⊢ (fun x => ∫ (t : ℝ) in l..x, f t - c) u = 0
    beta_reduce; rw [intervalIntegral.integral_sub (hf.intervalIntegrable _ _) intervalIntegrable_const, intervalIntegral.integral_const, hc,
      smul_inv_smul₀ (sub_pos.2 h).ne', ico_int h, sub_self]
  have cp (x) (hx : x ∈ Set.Icc l u) : cos (k * (x - (l + u) / 2)) ≠ 0 := (cos_pos_of_mem_Ioo ⟨by nlinarith [hx.1], by nlinarith [hx.2]⟩).ne'
  have dt (x) (hx : x ∈ Set.Icc l u) : HasDerivAt (fun x => k * tan (k * (x - (l + u) / 2))) (k ^ 2 + (k * tan (k * (x - (l + u) / 2))) ^ 2) x := by
    refine (((hasDerivAt_tan (cp x hx)).comp x (((hasDerivAt_id' x).sub_const _).const_mul k)).const_mul k).congr_deriv ?_
    --> ⊢ k * (1 / cos (k * (x - (l + u) / 2)) ^ 2 * (k * 1)) = k ^ 2 + (k * tan (k * (x - (l + u) / 2))) ^ 2
    rw [← inv_one_add_tan_sq (cp x hx), one_div, inv_inv]; /-> ⊢ k * ((1 + tan (k * (x - (l + u) / 2)) ^ 2) * (k * 1)) = k ^ 2 + (k * tan (k * (x - (l + u) / 2))) ^ 2 -/ ring
  have D (x hx) := ((((dF x).inner ℝ ((hd x).sub_const c)).const_mul 2).fun_add ((dt x hx).fun_mul (dF x).norm_sq)).fun_neg
  --> D : ∀ x ∈ Set.Icc l u, HasDerivAt (fun i => -(2 * ⟪F i, f i - c⟫ + k * tan (k * (i - (l + u) / 2)) * ‖F i‖ ^ 2)) (-(2 * (⟪F x, g x⟫ + ⟪f x - c, f x - c⟫) + ((k ^ 2 + (k * tan (k * (x - (l + u) / 2))) ^ 2) * ‖F x‖ ^ 2 + k * tan (k * (x - (l + u) / 2)) * (2 * ⟪F x, f x - c⟫)))) x
  have := intervalIntegral.sub_le_integral_of_hasDeriv_right_of_le (φ := fun x => ‖g x‖ ^ 2 / k ^ 2 - ‖f x - c‖ ^ 2) h.le
    (fun x hx => (D x hx).continuousAt.continuousWithinAt) (fun x hx => (D x (Set.Ioo_subset_Icc_self hx)).hasDerivWithinAt)
    (Continuous.integrableOn_Icc (by fun_prop)) fun x _ => by
      --> x : ℝ;  x✝ : x ∈ Set.Ioo l u
      --> ⊢ -(2 * (⟪F x, g x⟫ + ⟪f x - c, f x - c⟫) + ((k ^ 2 + (k * tan (k * (x - (l + u) / 2))) ^ 2) * ‖F x‖ ^ 2 + k * tan (k * (x - (l + u) / 2)) * (2 * ⟪F x, f x - c⟫))) ≤ ‖g x‖ ^ 2 / k ^ 2 - ‖f x - c‖ ^ 2
      generalize k * tan _ = a; generalize f x - c = v
      --> a : ℝ;  v : ℂ
      --> ⊢ -(2 * (⟪F x, g x⟫ + ⟪v, v⟫) + ((k ^ 2 + a ^ 2) * ‖F x‖ ^ 2 + a * (2 * ⟪F x, v⟫))) ≤ ‖g x‖ ^ 2 / k ^ 2 - ‖v‖ ^ 2
      have A := sq_nonneg ‖k • F x + k⁻¹ • g x‖
      --> A : 0 ≤ ‖k • F x + k⁻¹ • g x‖ ^ 2
      have B := sq_nonneg ‖a • F x + v‖
      --> B : 0 ≤ ‖a • F x + v‖ ^ 2
      simp only [norm_add_sq_real, norm_smul, mul_pow, norm_eq_abs, sq_abs, real_inner_smul_left, real_inner_smul_right, inv_mul_cancel_left₀ hk.ne', mul_inv_cancel_left₀ hk.ne', inv_pow] at A B
      --> A : 0 ≤ k ^ 2 * ‖F x‖ ^ 2 + 2 * ⟪F x, g x⟫ + (k ^ 2)⁻¹ * ‖g x‖ ^ 2
      --> B : 0 ≤ a ^ 2 * ‖F x‖ ^ 2 + 2 * (a * ⟪F x, v⟫) + ‖v‖ ^ 2
      rw [real_inner_self_eq_norm_sq, div_eq_inv_mul]; /-> ⊢ -(2 * (⟪F x, g x⟫ + ‖v‖ ^ 2) + …) ≤ (k ^ 2)⁻¹ * ‖g x‖ ^ 2 - ‖v‖ ^ 2 -/ linarith
  --> this : -(2 * ⟪F u, f u - c⟫ + k * tan (k * (u - (l + u) / 2)) * ‖F u‖ ^ 2) - -(2 * ⟪F l, f l - c⟫ + k * tan (k * (l - (l + u) / 2)) * ‖F l‖ ^ 2) ≤ ∫ (y : ℝ) in l..u, ‖g y‖ ^ 2 / k ^ 2 - ‖f y - c‖ ^ 2
  rw [intervalIntegral.integral_sub (Continuous.intervalIntegrable (by fun_prop) _ _) (Continuous.intervalIntegrable (by fun_prop) _ _)] at this
  --> this : … ≤ (∫ (x : ℝ) in l..u, ‖g x‖ ^ 2 / k ^ 2) - ∫ (x : ℝ) in l..u, ‖f x - c‖ ^ 2
  rw [← e, ico_int h, ico_int h]; /-> ⊢ ∫ (x : ℝ) in l..u, ‖f x - c‖ ^ 2 ≤ ∫ (x : ℝ) in l..u, ‖g x‖ ^ 2 / k ^ 2 -/ simpa [F0, F1] using this

noncomputable def bset (l u : Fin 3 → ℝ) : Set X := {x | ∀ k, l k ≤ x k ∧ x k < u k}
lemma bset_eq (l u) : bset l u = e3 ⁻¹' ((Set.Ico (l 0) (u 0) ×ˢ Set.Ico (l 1) (u 1)) ×ˢ Set.Ico (l 2) (u 2)) := by
  ext x; /-> x : X  ⊢ x ∈ bset l u ↔ x ∈ ⇑e3 ⁻¹' (Set.Ico (l 0) (u 0) ×ˢ Set.Ico (l 1) (u 1)) ×ˢ Set.Ico (l 2) (u 2) -/ simp [bset, e3_apply, Fin.forall_fin_succ, and_assoc]
lemma bset_me (l u) : MeasurableSet (bset l u) := by rw [bset_eq]; /-> ⊢ MeasurableSet (⇑e3 ⁻¹' (Set.Ico (l 0) (u 0) ×ˢ Set.Ico (l 1) (u 1)) ×ˢ Set.Ico (l 2) (u 2)) -/ exact e3.measurable (by measurability)
lemma bset_int {E} [NormedAddCommGroup E] [NormedSpace ℝ E] (l u) (f : X → E) : ∫ x in bset l u, f x =
    ∫ p, f !₂[p.1.1, p.1.2, p.2] ∂((volume.restrict (Set.Ico (l 0) (u 0))).prod (volume.restrict (Set.Ico (l 1) (u 1)))).prod (volume.restrict (Set.Ico (l 2) (u 2))) := by
  rw [Measure.prod_restrict, Measure.prod_restrict, bset_eq]
  --> ⊢ ∫ (x : X) in ⇑e3 ⁻¹' (Set.Ico (l 0) (u 0) ×ˢ Set.Ico (l 1) (u 1)) ×ˢ Set.Ico (l 2) (u 2), f x = ∫ (p : (ℝ × ℝ) × ℝ) in (Set.Ico (l 0) (u 0) ×ˢ Set.Ico (l 1) (u 1)) ×ˢ Set.Ico (l 2) (u 2), f !₂[p.1.1, p.1.2, p.2] ∂(volume.prod volume).prod volume
  refine Eq.trans ?_ (e3_mp.setIntegral_preimage_emb e3.measurableEmbedding _ _)
  --> ⊢ … = ∫ (x : X) in ⇑e3 ⁻¹' …, f !₂[(e3 x).1.1, (e3 x).1.2, (e3 x).2] ∂volume
  congr 1; ext x; congr 1; ext i; /-> x : X;  i : Fin 3  ⊢ x.ofLp i = !₂[(e3 x).1.1, (e3 x).1.2, (e3 x).2].ofLp i -/ fin_cases i <;> rfl
noncomputable def bvol (l u : Fin 3 → ℝ) := (u 0 - l 0) * (u 1 - l 1) * (u 2 - l 2)
lemma poin3 (l u : Fin 3 → ℝ) (hl : ∀ i, l i < u i) (f : DF X) (g : Fin 3 → DF X) (h : Gr f (fun k => g k)) {k : ℝ} (hk : 0 < k) (hp : ∀ i, k * (u i - l i) < π) :
    ∫ x in bset l u, ‖f x‖ ^ 2 ≤ ‖∫ x in bset l u, f x‖ ^ 2 / bvol l u + (∫ x in bset l u, ∑ i, ‖g i x‖ ^ 2) / k ^ 2 := by
  have B (f : DF X) : BM fun p : (ℝ × ℝ) × ℝ => f !₂[p.1.1, p.1.2, p.2] :=
    BM.comp ⟨f.d.1, f.d.bdd.imp fun _ h => h.2⟩ (Continuous.measurable (by fun_prop))
  have m (i) : (volume.restrict (Set.Ico (l i) (u i))).real .univ = u i - l i := by simp [(hl i).le]
  have m0 (i) : 0 < (volume.restrict (Set.Ico (l i) (u i))).real .univ := m i ▸ sub_pos.2 (hl i)
  have P (i) (γ : ℝ → X) (hγ : ∀ t, γ t = γ 0 + t • ek i) := poin1 (hl i) (fun t => f (γ t)) (fun t => g i (γ t))
    (BM.comp ⟨f.d.1, f.d.bdd.imp fun _ h => h.2⟩ (by rw [funext hγ]; /-> i : Fin 3;  γ : ℝ → X;  hγ : ∀ (t : ℝ), γ t = γ 0 + t • ek i  ⊢ Measurable fun x => γ 0 + x • ek i -/ fun_prop))
    (fun t => ((h.diff (γ t)).hasFDerivAt.comp_hasDerivAt t (f' := ek i) (by
      --> i : Fin 3;  γ : ℝ → X;  hγ : ∀ (t : ℝ), γ t = γ 0 + t • ek i;  t : ℝ  ⊢ HasDerivAt γ (ek i) t
      rw [funext hγ]; simpa using ((hasDerivAt_id' t).smul_const (ek i)))).congr_deriv (h.2 _ _)) ((h.cont i).comp (by rw [funext hγ]; fun_prop)) hk (hp i)
  --> P : ∀ (i : Fin 3) (γ : ℝ → X), (∀ (t : ℝ), γ t = γ 0 + t • ek i) → (va (volume.restrict (Set.Ico (l i) (u i))) fun t => f (γ t)) ≤ ∫ (x : ℝ) in Set.Ico (l i) (u i), ‖(g i) (γ x)‖ ^ 2 / k ^ 2
  rw [← sub_le_iff_le_add', ← integral_div]; simp only [bset_int, Fin.sum_univ_three, add_div]
  refine le_trans (le_of_eq ?_) (va_prod (B f) ?_ (m0 2) (((B (g 0)).i2.div_const _).add ((B (g 1)).i2.div_const _)) ((B (g 2)).i2.div_const _)
    (fun z => va_prod ((B f).comp measurable_prodMk_right) (m0 0) (m0 1) (((B (g 0)).comp (measurable_prodMk_right (y := z))).i2.div_const _)
      (((B (g 1)).comp (measurable_prodMk_right (y := z))).i2.div_const _) (fun y => P 0 (fun t => !₂[t, y, z]) ?_) (fun x => P 1 (fun t => !₂[x, t, z]) ?_))
    fun x => P 2 (fun t => !₂[x.1, x.2, t]) ?_)
  · simp only [va, ← Set.univ_prod_univ, measureReal_prod_prod, m, bvol]
  --> ⊢ 0 < ((volume.restrict (Set.Ico (l 0) (u 0))).prod (volume.restrict (Set.Ico (l 1) (u 1)))).real Set.univ
  · rw [← Set.univ_prod_univ, measureReal_prod_prod]; /-> ⊢ 0 < ….real Set.univ * ….real Set.univ -/ exact mul_pos (m0 0) (m0 1)
  --> z y : ℝ  ⊢ ∀ (t : ℝ), !₂[t, y, z] = !₂[0, y, z] + t • ek 0
  all_goals intro t; ext i; fin_cases i <;> simp [ek]

noncomputable def bx (l u : Fin 3 → ℝ) : DF X := ⟨(bset l u).indicator 1, Dec.of_cs (measurable_one.indicator (bset_me l u)) √(∑ i, (|l i| + |u i|) ^ 2) 1
  (fun x => (norm_indicator_le_norm_self _ _).trans (by simp)) fun x hx => by
    --> ⊢ ‖x‖ ≤ √(∑ i, (|l i| + |u i|) ^ 2)
    have h := Set.mem_of_indicator_ne_zero hx
    --> h : x ∈ bset l u
    rw [EuclideanSpace.norm_eq]; gcongr with i
    --> i : Fin 3;  a✝ : i ∈ univ  ⊢ ‖x.ofLp i‖ ≤ |l i| + |u i|
    rw [norm_eq_abs, abs_le]; /-> ⊢ -(|l i| + |u i|) ≤ x.ofLp i ∧ x.ofLp i ≤ |l i| + |u i| -/ constructor <;> linarith [(h i).1, (h i).2, le_abs_self (u i), neg_abs_le (l i), abs_nonneg (u i), abs_nonneg (l i)]⟩
lemma bx_apply (l u x) : bx l u x = (bset l u).indicator 1 x := rfl
lemma bx_cip (l u f) : cip w1 (bx l u) f = ∫ x in bset l u, f x := by
  rw [← integral_indicator (bset_me l u), cip]; congr 1; ext x; /-> x : X  ⊢ ↑(w1.w x) * ((starRingEnd ℂ) ((bx l u) x) * f x) = (bset l u).indicator (⇑f) x -/ by_cases h : x ∈ bset l u <;> simp [bx_apply, h]

noncomputable def BaseIneq (s : Set (DF X)) (Z R : ℕ → ℝ) (lam κ Λ c : ℝ) : Prop :=
  ∀ (Y : Type) [NormedAddCommGroup Y] [NormedSpace ℝ Y] [MeasureSpace Y] [Sp Y] (e w : H1 Y), (∀ i ∈ s, ct i (hv e) = 0) →
    lam * ∑ A ∈ range 5, Z A * ‖io ((dN (R A)).V.prod w1) (hv e)‖ ^ 2 ≤ (1 - κ) * TT e e + κ * TT (e - w) (e - w) + κ * Λ * ‖hv w‖ ^ 2 + c * ‖hv e‖ ^ 2

lemma base (n a b b0 ha) (κ1 κ2 κ Λ c1 c2 lam : ℝ) (h0 : 0 < κ1) (h1 : 0 ≤ κ2) (h2 : 0 ≤ κ) (h3 : 0 < Λ) (h4 : 0 < c2) (h5 : 0 ≤ lam)
    (H : ∀ T, 0 ≤ T → 1 ≤ (b0 + ∑ j ∈ range n, b j * (m0 0 (a j) * exp (-T / (2 * a j)))) * (κ2 * T + κ * (T * Λ / (T + Λ)) + c2))
    (s : Set (DF X)) (σ : ℕ → DF X) (Z R cap : ℕ → ℝ) (hZ : ∀ A < 5, 0 ≤ Z A ∧ 0 < cap A) (hτ : κ1 + κ2 + κ + 2 * ∑ A ∈ range 5, lam * Z A / cap A ≤ 1)
    (N : ℕ) (l u : ℕ → Fin 3 → ℝ) (W : ℕ → ℝ) (hB : ∀ j < N, 0 < W j ∧ ∀ k, l j k < u j k ∧ W j * (u j k - l j k) ^ 2 ≤ 4.93 * κ1)
    (hD : ∀ i < N, ∀ j < i, ∃ k, u i k ≤ l j k ∨ u j k ≤ l i k)
    (hP : ∀ x, ∀ v, v = lam * ∑ A ∈ range 5, Z A * min ‖x - ez (R A)‖⁻¹ (cap A) → v ≤ c1 ∨ ∃ j < N, x ∈ bset (l j) (u j) ∧ v ≤ c1 + W j)
    (hσ : ∀ f, (∀ i ∈ s, cip w1 i f = 0) → ∀ j < N, cip w1 (σ j) f = 0) (G : ℕ → ℕ → ℝ)
    (hG : ∀ i < N, ∀ j < N, cip w1 (bx (l i) (u i) - σ i) (Kop n a b b0 ha (bx (l j) (u j) - σ j)) = G i j)
    (hpsd : ∀ x : ℕ → ℝ, ∑ i ∈ range N, ∑ j ∈ range N, x i * G i j * x j ≤ ∑ j ∈ range N, bvol (l j) (u j) / W j * x j ^ 2) :
    BaseIneq s Z R lam κ Λ (c1 + c2) := by
  intro Y _ _ _ _ e w he
  --> Y : Type;  e w : H1 Y;  he : ∀ i ∈ s, (ct i) (hv e) = 0
  --> ⊢ lam * ∑ A ∈ range 5, Z A * ‖(io ((dN (R A)).V.prod w1)) (hv e)‖ ^ 2 ≤ (1 - κ) * (TT e) e + κ * (TT (e - w)) (e - w) + κ * Λ * ‖hv w‖ ^ 2 + (c1 + c2) * ‖hv e‖ ^ 2
  refine (((HI.sum (range 5) fun A _ => (hi_slw (dN (R A)).V (hv e)).cmul (Z A)).cmul lam).le
    (((((hi_TT e).cmul ((1 - κ) / 2)).add ((hi_TT (e - w)).cmul (κ / 2))).add ((hi_sl (hv w)).cmul (κ * Λ))).add ((hi_sl (hv e)).cmul (c1 + c2))) fun y => ?_).trans_eq (by ring)
  --> y : Y
  --> ⊢ lam * ∑ i ∈ range 5, Z i * ‖(io (dN (R i)).V) (sl (hv e) y)‖ ^ 2 ≤ (1 - κ) / 2 * ∑ k, ‖sl ((hg k) e) y‖ ^ 2 + κ / 2 * ∑ k, ‖sl ((hg k) (e - w)) y‖ ^ 2 + κ * Λ * ‖sl (hv w) y‖ ^ 2 + (c1 + c2) * ‖sl (hv e) y‖ ^ 2
  replace hσ := hσ (sl (hv e) y) fun i hi => congrArg (· y) (he i hi)
  --> hσ : ∀ j < N, cip w1 (σ j) (sl (hv e) y) = 0
  have gr := green n a b b0 ha κ2 κ Λ c2 h1 h2 h3 h4 H _ _ (e.gr y) _ _ ((e - w).gr y)
  --> gr : ∀ (ρ : DF X), 2 * ⟪ρ, sl (hv e) y⟫ ≤ κ2 * ((∑ i, ‖sl ((hg i) e) y‖ ^ 2) / 2) + κ * ((∑ i, ‖sl ((hg i) (e - w)) y‖ ^ 2) / 2) + κ * Λ * ‖sl (hv e) y - sl (hv (e - w)) y‖ ^ 2 + c2 * ‖sl (hv e) y‖ ^ 2 + ⟪ρ, (Kop n a b b0 ha) ρ⟫
  rw [show sl (hv e) y - sl (hv (e - w)) y = sl (hv w) y by ext; simp] at gr
  --> gr : ∀ (ρ : DF X), 2 * ⟪ρ, sl (hv e) y⟫ ≤ … + κ * Λ * ‖sl (hv w) y‖ ^ 2 + c2 * ‖sl (hv e) y‖ ^ 2 + ⟪ρ, (Kop n a b b0 ha) ρ⟫
  obtain ⟨g, hg'⟩ : ∃ g : Fin 3 → DF X, ∀ k, sl (hg k e) y = g k := ⟨_, fun _ => rfl⟩
  have h := e.gr y; simp only [hg'] at h gr ⊢
  --> h : Gr ⇑(sl (hv e) y) fun k => ⇑(g k)
  --> gr : ∀ (ρ : DF X), 2 * ⟪ρ, sl (hv e) y⟫ ≤ κ2 * ((∑ x, ‖g x‖ ^ 2) / 2) + … + κ * Λ * ‖sl (hv w) y‖ ^ 2 + c2 * ‖sl (hv e) y‖ ^ 2 + ⟪ρ, (Kop n a b b0 ha) ρ⟫
  --> ⊢ … ≤ (1 - κ) / 2 * ∑ x, ‖g x‖ ^ 2 + … + κ * Λ * ‖sl (hv w) y‖ ^ 2 + (c1 + c2) * ‖sl (hv e) y‖ ^ 2
  generalize sl (hv e) y = f at *
  --> f : DF X;  hσ : ∀ j < N, cip w1 (σ j) f = 0;  h : Gr ⇑f fun k => ⇑(g k)
  --> gr : ∀ (ρ : DF X), 2 * ⟪ρ, f⟫ ≤ … + c2 * ‖f‖ ^ 2 + ⟪ρ, (Kop n a b b0 ha) ρ⟫
  --> ⊢ lam * ∑ i ∈ range 5, Z i * ‖(io (dN (R i)).V) f‖ ^ 2 ≤ … + (c1 + c2) * ‖f‖ ^ 2
  have T0 : 0 ≤ ∑ k, ‖g k‖ ^ 2 := by positivity
  have vp (j) (hj : j < N) : 0 < bvol (l j) (u j) := by have := fun k => sub_pos.2 ((hB j hj).2 k).1; /-> this : ∀ (k : Fin 3), 0 < u j k - l j k -/ exact mul_pos (mul_pos (this 0) (this 1)) (this 2)
  have ind (j) {F : X → ℝ} (hF : Integrable F) : HI ((bset (l j) (u j)).indicator F) (∫ x in bset (l j) (u j), F x) := ⟨hF.indicator (bset_me _ _), integral_indicator (bset_me _ _)⟩
  choose! v hv1 hv2 using fun A (hA : A < 5) => hardy f g h (R A) (cap A) (hZ A hA).2.le
  --> v : ℕ → ℝ;  hv1 : ∀ A < 5, HI (fun x => cap A * max (‖x - ez (R A)‖⁻¹ - cap A) 0 * ‖f x‖ ^ 2) (v A)
  --> hv2 : ∀ A < 5, v A ≤ ∑ k, ‖g k‖ ^ 2
  have s1 := ((HI.sum (range 5) fun A _ => (hi_wsq (dN (R A)).V f).cmul (Z A)).cmul lam).le
    ((HI.sum (range 5) fun A hA => (hv1 A (mem_range.1 hA)).cmul (lam * Z A / cap A)).add
      (((hi_sq f).cmul c1).add (HI.sum (range N) fun j _ => (ind j (sq_int1 f)).cmul (W j)))) fun x => by
    --> x : X
    --> ⊢ lam * ∑ i ∈ range 5, Z i * ((dN (R i)).V.w x * ‖f x‖ ^ 2) ≤ ∑ i ∈ range 5, lam * Z i / cap i * (cap i * max (‖x - ez (R i)‖⁻¹ - cap i) 0 * ‖f x‖ ^ 2) + (c1 * ‖f x‖ ^ 2 + ∑ i ∈ range N, W i * (bset (l i) (u i)).indicator (fun x => ‖f x‖ ^ 2) x)
    have nn : ∀ j ∈ range N, 0 ≤ W j * (bset (l j) (u j)).indicator (fun x => ‖f x‖ ^ 2) x := fun j hj =>
      mul_nonneg (hB j (mem_range.1 hj)).1.le (Set.indicator_nonneg (fun _ _ => sq_nonneg _) _)
    rw [← sub_le_iff_le_add']
    --> ⊢ … - … ≤ c1 * ‖f x‖ ^ 2 + …
    refine le_of_eq_of_le (b := (lam * ∑ A ∈ range 5, Z A * min ‖x - ez (R A)‖⁻¹ (cap A)) * ‖f x‖ ^ 2) ?_ ?_
    --> ⊢ … = (lam * ∑ A ∈ range 5, Z A * min ‖x - ez (R A)‖⁻¹ (cap A)) * ‖f x‖ ^ 2
    · simp only [mul_sum, sum_mul, ← sum_sub_distrib, dN_V]; refine sum_congr rfl fun A hA => ?_
      --> A : ℕ;  hA : A ∈ range 5
      --> ⊢ lam * (Z A * (‖x - ez (R A)‖⁻¹ * ‖f x‖ ^ 2)) - lam * Z A / cap A * (cap A * max (‖x - ez (R A)‖⁻¹ - cap A) 0 * ‖f x‖ ^ 2) = lam * (Z A * min ‖x - ez (R A)‖⁻¹ (cap A)) * ‖f x‖ ^ 2
      have := (hZ A (mem_range.1 hA)).2; generalize ‖x - ez (R A)‖⁻¹ = t
      --> this : 0 < cap A;  t : ℝ
      --> ⊢ lam * (Z A * (t * ‖f x‖ ^ 2)) - lam * Z A / cap A * (cap A * max (t - cap A) 0 * ‖f x‖ ^ 2) = lam * (Z A * min t (cap A)) * ‖f x‖ ^ 2
      rw [show min t (cap A) = t - max (t - cap A) 0 by grind]; /-> ⊢ … = lam * (Z A * (t - max (t - cap A) 0)) * ‖f x‖ ^ 2 -/ field_simp
    --> ⊢ (lam * ∑ A ∈ range 5, Z A * min ‖x - ez (R A)‖⁻¹ (cap A)) * ‖f x‖ ^ 2 ≤ …
    rcases hP x _ rfl with k | ⟨j, hj, hx, k⟩
    --> k : lam * ∑ A ∈ range 5, Z A * min ‖x - ez (R A)‖⁻¹ (cap A) ≤ c1
    · linarith [sum_nonneg nn, mul_le_mul_of_nonneg_right k (sq_nonneg ‖f x‖)]
    --> j : ℕ;  hj : j < N;  hx : x ∈ bset (l j) (u j)
    --> k : lam * ∑ A ∈ range 5, Z A * min ‖x - ez (R A)‖⁻¹ (cap A) ≤ c1 + W j
    · have := single_le_sum nn (mem_range.2 hj); rw [Set.indicator_of_mem hx] at this
      --> this : W j * ‖f x‖ ^ 2 ≤ ∑ x_1 ∈ range N, W x_1 * (bset (l x_1) (u x_1)).indicator (fun x => ‖f x‖ ^ 2) x
      linarith [mul_le_mul_of_nonneg_right k (sq_nonneg ‖f x‖)]
  --> s1 : lam * ∑ i ∈ range 5, Z i * ‖(io (dN (R i)).V) f‖ ^ 2 ≤ ∑ i ∈ range 5, lam * Z i / cap i * v i + (c1 * ‖f‖ ^ 2 + ∑ i ∈ range N, W i * ∫ (x : X) in bset (l i) (u i), ‖f x‖ ^ 2)
  have s2 : ∑ A ∈ range 5, lam * Z A / cap A * v A ≤ (∑ A ∈ range 5, lam * Z A / cap A) * ∑ k, ‖g k‖ ^ 2 := by
    rw [sum_mul]; refine sum_le_sum fun A hA => ?_; rw [mem_range] at hA; obtain ⟨_, _⟩ := hZ A hA; gcongr; /-> A : ℕ;  hA : A < 5;  left✝ : 0 ≤ Z A;  right✝ : 0 < cap A  ⊢ v A ≤ ∑ k, ‖g k‖ ^ 2 -/ exact hv2 A hA
  have gi := HI.sum univ fun k _ => hi_sq (g k)
  --> gi : HI (fun x => ∑ i, ‖(g i) x‖ ^ 2) (∑ i, ‖g i‖ ^ 2)
  have s3 := (HI.sum (range N) fun j _ => ind j gi.1).le gi fun x => by
    --> x : X
    --> ⊢ ∑ i ∈ range N, (bset (l i) (u i)).indicator (fun x => ∑ i, ‖(g i) x‖ ^ 2) x ≤ ∑ i, ‖(g i) x‖ ^ 2
    by_cases k : ∃ j ∈ range N, x ∈ bset (l j) (u j)
    --> k : ∃ j ∈ range N, x ∈ bset (l j) (u j)
    · obtain ⟨j, hj, hx⟩ := k
      --> j : ℕ;  hj : j ∈ range N;  hx : x ∈ bset (l j) (u j)
      rw [sum_eq_single_of_mem j hj, Set.indicator_of_mem hx]
      --> ⊢ ∀ b ∈ range N, b ≠ j → (bset (l b) (u b)).indicator (fun x => ∑ i, ‖(g i) x‖ ^ 2) x = 0
      refine fun i hi ne => Set.indicator_of_notMem (fun hy => ?_) _
      --> i : ℕ;  hi : i ∈ range N;  ne : i ≠ j;  hy : x ∈ bset (l i) (u i)  ⊢ False
      rcases ne.lt_or_gt with t | t
      --> t : i < j
      · obtain ⟨k, hk | hk⟩ := hD j (mem_range.1 hj) i t <;> linarith [hx k, hy k]
      --> t : j < i
      · obtain ⟨k, hk | hk⟩ := hD i (mem_range.1 hi) j t <;> linarith [hx k, hy k]
    --> k : ¬∃ j ∈ range N, x ∈ bset (l j) (u j)
    · rw [sum_eq_zero fun j hj => Set.indicator_of_notMem (fun hx => k ⟨j, hj, hx⟩) _]; /-> ⊢ 0 ≤ ∑ i, ‖(g i) x‖ ^ 2 -/ positivity
  --> s3 : ∑ i ∈ range N, ∫ (x : X) in bset (l i) (u i), ∑ i, ‖(g i) x‖ ^ 2 ≤ ∑ i, ‖g i‖ ^ 2
  obtain ⟨x, hx⟩ : ∃ x : ℕ → ℂ, ∀ j < N, ∫ x in bset (l j) (u j), f x = (bvol (l j) (u j) / W j) • x j :=
    ⟨fun j => (bvol (l j) (u j) / W j)⁻¹ • ∫ x in bset (l j) (u j), f x, fun j hj => (smul_inv_smul₀ (div_pos (vp j hj) (hB j hj).1).ne' _).symm⟩
  have s4 : ∑ j ∈ range N, W j * ∫ x in bset (l j) (u j), ‖f x‖ ^ 2 ≤ ∑ j ∈ range N, bvol (l j) (u j) / W j * ‖x j‖ ^ 2 +
      κ1 / 2 * ∑ j ∈ range N, ∫ x in bset (l j) (u j), ∑ k, ‖g k x‖ ^ 2 := by
    rw [mul_sum, ← sum_add_distrib]; refine sum_le_sum fun j hj => ?_; rw [mem_range] at hj
    --> j : ℕ;  hj : j < N  ⊢ … ≤ bvol (l j) (u j) / W j * ‖x j‖ ^ 2 + κ1 / 2 * …
    obtain ⟨w0, hb⟩ := hB j hj; have := vp j hj
    --> w0 : 0 < W j;  hb : ∀ (k : Fin 3), l j k < u j k ∧ W j * (u j k - l j k) ^ 2 ≤ 4.93 * κ1
    --> this : 0 < bvol (l j) (u j)
    have k2 := sq_sqrt (x := 2 * W j / κ1) (by positivity)
    --> k2 : √(2 * W j / κ1) ^ 2 = 2 * W j / κ1
    have p := poin3 (l j) (u j) (fun k => (hb k).1) f g h (k := √(2 * W j / κ1)) (by positivity) fun i => lt_of_pow_lt_pow_left₀ 2 pi_pos.le (by
      --> i : Fin 3  ⊢ (√(2 * W j / κ1) * (u j i - l j i)) ^ 2 < π ^ 2
      have : 9.86 < π ^ 2 := by nlinarith [pi_gt_d4]
      rw [mul_pow, k2, div_mul_eq_mul_div, div_lt_iff₀ h0]; /-> ⊢ 2 * W j * (u j i - l j i) ^ 2 < π ^ 2 * κ1 -/ nlinarith [(hb i).2])
    --> p : ∫ (x : X) in bset (l j) (u j), ‖f x‖ ^ 2 ≤ ‖∫ (x : X) in bset (l j) (u j), f x‖ ^ 2 / bvol (l j) (u j) + (∫ (x : X) in bset (l j) (u j), ∑ i, ‖(g i) x‖ ^ 2) / √(2 * W j / κ1) ^ 2
    rw [k2, hx j hj, norm_smul, norm_of_nonneg (by positivity)] at p
    --> p : … ≤ (bvol (l j) (u j) / W j * ‖x j‖) ^ 2 / bvol (l j) (u j) + … / (2 * W j / κ1)
    refine (mul_le_mul_of_nonneg_left p w0.le).trans_eq ?_; /-> ⊢ W j * ((bvol (l j) (u j) / W j * ‖x j‖) ^ 2 / bvol (l j) (u j) + (∫ (x : X) in bset (l j) (u j), ∑ i, ‖(g i) x‖ ^ 2) / (2 * W j / κ1)) = … -/ field_simp
  have s5 := gr (∑ j ∈ range N, cm (x j) (bx (l j) (u j) - σ j))
  --> s5 : 2 * ⟪∑ j ∈ range N, cm (x j) (bx (l j) (u j) - σ j), f⟫ ≤ κ2 * ((∑ x, ‖g x‖ ^ 2) / 2) + κ * ((∑ i, ‖sl ((hg i) (e - w)) y‖ ^ 2) / 2) + κ * Λ * ‖sl (hv w) y‖ ^ 2 + c2 * ‖f‖ ^ 2 + ⟪∑ j ∈ range N, cm (x j) (bx (l j) (u j) - σ j), (Kop n a b b0 ha) (∑ j ∈ range N, cm (x j) (bx (l j) (u j) - σ j))⟫
  have e1 : ⟪∑ j ∈ range N, cm (x j) (bx (l j) (u j) - σ j), f⟫ = ∑ j ∈ range N, bvol (l j) (u j) / W j * ‖x j‖ ^ 2 := by
    rw [df_inner, sum_cip, Complex.re_sum]; refine sum_congr rfl fun j hj => ?_; rw [mem_range] at hj
    --> j : ℕ;  hj : j < N
    --> ⊢ (cip w1 (cm (x j) (bx (l j) (u j) - σ j)) f).re = bvol (l j) (u j) / W j * ‖x j‖ ^ 2
    rw [cm_cip, sub_cip, hσ j hj, bx_cip, hx j hj]; generalize bvol (l j) (u j) / W j = t; simp [Complex.sq_norm, Complex.normSq_apply]; /-> t : ℝ  ⊢ (x j).re * (t * (x j).re) + (x j).im * (t * (x j).im) = t * ((x j).re * (x j).re + (x j).im * (x j).im) -/ ring
  have e2 : ⟪∑ j ∈ range N, cm (x j) (bx (l j) (u j) - σ j), Kop n a b b0 ha (∑ j ∈ range N, cm (x j) (bx (l j) (u j) - σ j))⟫ ≤ ∑ j ∈ range N, bvol (l j) (u j) / W j * ‖x j‖ ^ 2 := by
    refine le_of_eq_of_le ?_ ((add_le_add (hpsd fun j => (x j).re) (hpsd fun j => (x j).im)).trans_eq ?_) <;> rw [← sum_add_distrib]
    --> ⊢ … = ∑ x_1 ∈ range N, (∑ j ∈ range N, (x x_1).re * G x_1 j * (x j).re + ∑ j ∈ range N, (x x_1).im * G x_1 j * (x j).im)
    · rw [df_inner, sum_cip, Complex.re_sum]; refine sum_congr rfl fun i hi => ?_
      --> i : ℕ;  hi : i ∈ range N
      --> ⊢ (cip w1 (cm (x i) (bx (l i) (u i) - σ i)) ((Kop n a b b0 ha) …)).re = ∑ j ∈ range N, (x i).re * G i j * (x j).re + ∑ j ∈ range N, (x i).im * G i j * (x j).im
      rw [map_sum, cip_sum, Complex.re_sum, ← sum_add_distrib]; refine sum_congr rfl fun j hj => ?_
      --> j : ℕ;  hj : j ∈ range N
      --> ⊢ (cip w1 (cm (x i) (bx (l i) (u i) - σ i)) ((Kop n a b b0 ha) (cm (x j) (bx (l j) (u j) - σ j)))).re = (x i).re * G i j * (x j).re + (x i).im * G i j * (x j).im
      rw [Kop_cm, cm_cip, cip_cm, hG i (mem_range.1 hi) j (mem_range.1 hj)]; simp; /-> ⊢ (x i).re * ((x j).re * G i j) + (x i).im * ((x j).im * G i j) = … -/ ring
    --> ⊢ ∑ x_1 ∈ range N, (bvol (l x_1) (u x_1) / W x_1 * (x x_1).re ^ 2 + bvol (l x_1) (u x_1) / W x_1 * (x x_1).im ^ 2) = …
    · refine sum_congr rfl fun j _ => ?_; simp [Complex.sq_norm, Complex.normSq_apply]; /-> j : ℕ;  x✝ : j ∈ range N  ⊢ bvol (l j) (u j) / W j * (x j).re ^ 2 + bvol (l j) (u j) / W j * (x j).im ^ 2 = bvol (l j) (u j) / W j * ((x j).re * (x j).re + (x j).im * (x j).im) -/ ring
  linarith [mul_le_mul_of_nonneg_right hτ T0, mul_le_mul_of_nonneg_left s3 h0.le]
end QC
end

noncomputable section
namespace QC
open MeasureTheory ComplexConjugate Real Finset
open scoped RealInnerProductSpace
variable {A Y Z : Type} [NormedAddCommGroup Y] [NormedSpace ℝ Y] [MeasureSpace Y] [Sp Y]
  [NormedAddCommGroup Z] [NormedSpace ℝ Z] [MeasureSpace Z] [Sp Z]
  [NormedAddCommGroup A] [NormedSpace ℝ A] [MeasureSpace A] [Sp A]
  {ι κ : Type} {V W : Type} [AddCommGroup V] [Module ℝ V] [AddCommGroup W] [Module ℝ W] {E : Type} [SeminormedAddCommGroup E] [InnerProductSpace ℝ E]

lemma amgm (x y : E) {c : ℝ} (h : 0 < c) : 2 * ⟪x, y⟫ ≤ c * ‖x‖ ^ 2 + ‖y‖ ^ 2 / c := by
  rw [← sub_le_iff_le_add', le_div_iff₀ h]; /-> ⊢ (2 * ⟪x, y⟫ - c * ‖x‖ ^ 2) * c ≤ ‖y‖ ^ 2 -/ nlinarith [real_inner_le_norm x y, sq_nonneg (c * ‖x‖ - ‖y‖)]
lemma amgm' (x y : E) {c : ℝ} (h : 0 < c) : -(2 * ⟪x, y⟫) ≤ c * ‖x‖ ^ 2 + ‖y‖ ^ 2 / c := by simpa using amgm x (-y) h
noncomputable def qf (s : Finset ι) (u v : ι → E) : (ι → ι → ℝ) →ₗ[ℝ] ℝ := ⟨⟨fun G => ∑ i ∈ s, ∑ j ∈ s, G i j * ⟪u i, v j⟫,
  by intros; simp [add_mul, sum_add_distrib]⟩, by intros; /-> m✝ : ℝ;  x✝ : ι → ι → ℝ  ⊢ { toFun := fun G => ∑ i ∈ s, ∑ j ∈ s, G i j * ⟪u i, v j⟫, map_add' := ⋯ }.toFun (m✝ • x✝) = (RingHom.id ℝ) m✝ • { toFun := fun G => ∑ i ∈ s, ∑ j ∈ s, G i j * ⟪u i, v j⟫, map_add' := ⋯ }.toFun x✝ -/ simp [mul_sum, mul_assoc]⟩
lemma qf_def (s : Finset ι) (u v : ι → E) (G) : qf s u v G = ∑ i ∈ s, ∑ j ∈ s, G i j * ⟪u i, v j⟫ := rfl
noncomputable def PSD (s : Finset ι) (G : ι → ι → ℝ) := ∀ x : ι → ℝ, 0 ≤ ∑ i ∈ s, ∑ j ∈ s, x i * G i j * x j
lemma hi_inner (w : Wt Y) (f g) : HI (fun x => w.w x * ((f x).re * (g x).re + (f x).im * (g x).im)) ⟪io w f, io w g⟫ :=
  HI.congr ⟨(cip_int w f g).re, integral_re (cip_int w f g)⟩ (by simp) rfl
lemma PSD.qf {s : Finset ι} {G} (h : PSD s G) (u : ι → DF Y) : 0 ≤ qf s u u G := by
  refine le_of_le_of_eq (integral_nonneg fun x => ?_) (HI.sum s fun i _ => HI.sum s fun j _ => (hi_inner w1 (u i) (u j)).cmul (G i j)).2
  --> x : Y
  --> ⊢ 0 x ≤ ∑ i ∈ s, ∑ i_1 ∈ s, G i i_1 * (w1.w x * (((u i) x).re * ((u i_1) x).re + ((u i) x).im * ((u i_1) x).im))
  refine (add_nonneg (h fun i => (u i x).re) (h fun i => (u i x).im)).trans_eq ?_
  --> ⊢ ∑ i ∈ s, ∑ j ∈ s, ((u i) x).re * G i j * ((u j) x).re + ∑ i ∈ s, ∑ j ∈ s, ((u i) x).im * G i j * ((u j) x).im = …
  simp only [← sum_add_distrib, w1_w]; congr! 2; /-> x✝¹ : ι;  a✝¹ : x✝¹ ∈ s;  x✝ : ι;  a✝ : x✝ ∈ s  ⊢ ((u x✝¹) x).re * G x✝¹ x✝ * ((u x✝) x).re + ((u x✝¹) x).im * G x✝¹ x✝ * ((u x✝) x).im = G x✝¹ x✝ * (1 * (((u x✝¹) x).re * ((u x✝) x).re + ((u x✝¹) x).im * ((u x✝) x).im)) -/ ring
lemma inner_ss (s : Finset ι) (t : Finset κ) (u : ι → E) (v : κ → E) : ⟪∑ i ∈ s, u i, ∑ j ∈ t, v j⟫ = ∑ i ∈ s, ∑ j ∈ t, ⟪u i, v j⟫ := by
  rw [sum_inner]; /-> ⊢ ∑ i ∈ s, ⟪u i, ∑ j ∈ t, v j⟫ = ∑ i ∈ s, ∑ j ∈ t, ⟪u i, v j⟫ -/ simp only [inner_sum]
lemma sum2_congr {s : Finset ι} {t : Finset κ} {f g : ι → κ → V} (h : ∀ i ∈ s, ∀ j ∈ t, f i j = g i j) : ∑ i ∈ s, ∑ j ∈ t, f i j = ∑ i ∈ s, ∑ j ∈ t, g i j :=
  sum_congr rfl fun i hi => sum_congr rfl (h i hi)
noncomputable def ON [DecidableEq ι] (s : Finset ι) (φ : ι → DF A) := ∀ i ∈ s, ∀ j ∈ s, cip w1 (φ i) (φ j) = (if i = j then 1 else 0 : ℝ)
section
variable [DecidableEq ι] [DecidableEq κ] {s : Finset ι} {φ : ι → DF A}
lemma ON.mono {t} (h : ON s φ) (k : t ⊆ s) : ON t φ := fun i hi j hj => h i (k hi) j (k hj)
lemma ON.ct (h : ON s φ) (u : ι → DF Y) {i} (hi : i ∈ s) : ct (φ i) (∑ j ∈ s, tn (φ j) (u j)) = u i := by
  rw [map_sum, sum_congr rfl fun j hj => ctw_tnr (h i hi j hj) _]; /-> ⊢ ∑ j ∈ s, (if i = j then 1 else 0) • u j = u i -/ simp [hi]
lemma ON.inner (h : ON s φ) (u v : ι → DF Y) : ⟪∑ i ∈ s, tn (φ i) (u i), ∑ i ∈ s, tn (φ i) (v i)⟫ = ∑ i ∈ s, ⟪u i, v i⟫ := by
  rw [sum_inner]; /-> ⊢ ∑ i ∈ s, ⟪(tn (φ i)) (u i), ∑ i ∈ s, (tn (φ i)) (v i)⟫ = ∑ i ∈ s, ⟪u i, v i⟫ -/ exact sum_congr rfl fun i hi => by rw [tn_ct, h.ct v hi]
lemma ON.inner2 (h : ON s φ) (w : Wt Y) (u v : ι → DF Y) :
    ⟪io (w.prod w1) (∑ i ∈ s, tn (u i) (φ i)), io (w.prod w1) (∑ i ∈ s, tn (v i) (φ i))⟫ = ∑ i ∈ s, ⟪io w (u i), io w (v i)⟫ := by
  rw [map_sum, map_sum, inner_ss, sum2_congr fun i hi j hj => tn_tnw' w _ _ (h i hi j hj)]; /-> ⊢ ∑ i ∈ s, ∑ j ∈ s, (if i = j then 1 else 0) * ⟪(io w) (u i), (io w) (v j)⟫ = … -/ simp +contextual
lemma ON.norm2 (h : ON s φ) (w : Wt Y) (u : ι → DF Y) : ‖io (w.prod w1) (∑ i ∈ s, tn (u i) (φ i))‖ ^ 2 = ∑ i ∈ s, ‖io w (u i)‖ ^ 2 := by
  simp only [← real_inner_self_eq_norm_sq, h.inner2]
lemma ON.norm21 (h : ON s φ) (u : ι → DF Y) : ‖∑ i ∈ s, tn (u i) (φ i)‖ ^ 2 = ∑ i ∈ s, ‖u i‖ ^ 2 := by
  have := h.norm2 w1 u; /-> this : ‖(io (w1.prod w1)) (∑ i ∈ s, (tn (u i)) (φ i))‖ ^ 2 = ∑ i ∈ s, ‖(io w1) (u i)‖ ^ 2 -/ rwa [w1_prod] at this
lemma cip_tn1 (f f' : DF A) (g g' : DF Y) : cip w1 (tn f g) (tn f' g') = cip w1 f f' * cip w1 g g' := by rw [← cip_tn, w1_prod]
lemma cip_ct1 (f : DF A) (g : DF Y) (e) : cip w1 (tn f g) e = cip w1 g (ct f e) := by rw [← cip_ct, w1_prod]
lemma ON.prod {t : Finset κ} {ψ : κ → DF Y} (h : ON s φ) (k : ON t ψ) : ON (s ×ˢ t) fun p => tn (φ p.1) (ψ p.2) := by
  intro i hi j hj; rw [mem_product] at hi hj; rw [cip_tn1, h _ hi.1 _ hj.1, k _ hi.2 _ hj.2]
  --> i : ι × κ;  hi : i.1 ∈ s ∧ i.2 ∈ t;  j : ι × κ;  hj : j.1 ∈ s ∧ j.2 ∈ t
  --> ⊢ ↑(if i.1 = j.1 then 1 else 0) * ↑(if i.2 = j.2 then 1 else 0) = ↑(if i = j then 1 else 0)
  by_cases a : i.1 = j.1 <;> simp [a, Prod.ext_iff]
lemma ON.cip (h : ON s φ) (c : ι → ℝ) {i} (hi : i ∈ s) : cip w1 (φ i) (∑ j ∈ s, c j • φ j) = c i := by
  rw [cip_sum, sum_eq_single_of_mem i hi fun j hj n => by simp [cip_smul, h i hi j hj, n.symm]]; /-> ⊢ QC.cip w1 (φ i) (c i • φ i) = ↑(c i) -/ simp [cip_smul, h i hi i hi]
lemma ON.cip2 (h : ON s φ) (b c : ι → ℝ) : QC.cip w1 (∑ j ∈ s, b j • φ j) (∑ j ∈ s, c j • φ j) = (∑ i ∈ s, b i * c i : ℝ) := by
  rw [sum_cip]; push_cast; /-> ⊢ ∑ i ∈ s, QC.cip w1 (b i • φ i) (∑ j ∈ s, c j • φ j) = ∑ x ∈ s, ↑(b x) * ↑(c x) -/ exact sum_congr rfl fun i hi => by rw [smul_cip, h.cip c hi]
lemma ON.dot (h : ON s φ) (b c : ι → ℝ) : ⟪∑ j ∈ s, b j • φ j, ∑ j ∈ s, c j • φ j⟫ = ∑ i ∈ s, b i * c i := by rw [df_inner, h.cip2]; /-> ⊢ (↑(∑ i ∈ s, b i * c i)).re = ∑ i ∈ s, b i * c i -/ rfl
lemma ON.nsq (h : ON s φ) (c : ι → ℝ) : ‖∑ j ∈ s, c j • φ j‖ ^ 2 = ∑ i ∈ s, c i ^ 2 := by rw [← real_inner_self_eq_norm_sq, h.dot]; /-> ⊢ ∑ i ∈ s, c i * c i = ∑ i ∈ s, c i ^ 2 -/ simp only [sq]
noncomputable def Pr (s : Finset ι) (φ : ι → DF A) : DF (A × Y) →ₗ[ℝ] DF (A × Y) := ∑ i ∈ s, tn (φ i) ∘ₗ ct (φ i)
omit [DecidableEq ι] in
lemma Pr_def (e : DF (A × Y)) : Pr s φ e = ∑ i ∈ s, tn (φ i) (ct (φ i) e) := by simp [Pr]
omit [DecidableEq ι] in
lemma Pr_inner (e f : DF (A × Y)) : ⟪Pr s φ e, f⟫ = ∑ i ∈ s, ⟪ct (φ i) e, ct (φ i) f⟫ := by simp only [Pr_def, sum_inner, tn_ct]
omit [DecidableEq ι] in
lemma Pr_adj (e f : DF (A × Y)) : ⟪Pr s φ e, f⟫ = ⟪e, Pr s φ f⟫ := by rw [real_inner_comm _ e]; /-> ⊢ ⟪(Pr s φ) e, f⟫ = ⟪(Pr s φ) f, e⟫ -/ simp only [Pr_inner, real_inner_comm (ct _ e)]
lemma ON.idem (h : ON s φ) (e : DF (A × Y)) : Pr s φ (Pr s φ e) = Pr s φ e := by
  rw [Pr_def, Pr_def]; /-> ⊢ ∑ i ∈ s, (tn (φ i)) ((QC.ct (φ i)) (∑ i ∈ s, (tn (φ i)) ((QC.ct (φ i)) e))) = ∑ i ∈ s, (tn (φ i)) ((QC.ct (φ i)) e) -/ exact sum_congr rfl fun i hi => by rw [h.ct _ hi]
lemma ON.prn (h : ON s φ) (e : DF (A × Y)) : ‖Pr s φ e‖ ^ 2 = ∑ i ∈ s, ‖QC.ct (φ i) e‖ ^ 2 := by
  simp only [← real_inner_self_eq_norm_sq, Pr_def, h.inner]
lemma ON.pyth (h : ON s φ) (e : DF (A × Y)) : ‖e - Pr s φ e‖ ^ 2 = ‖e‖ ^ 2 - ‖Pr s φ e‖ ^ 2 := by
  rw [norm_sub_sq_real, real_inner_comm, Pr_inner, h.prn]; simp only [real_inner_self_eq_norm_sq]; /-> ⊢ ‖e‖ ^ 2 - 2 * ∑ x ∈ s, ‖(QC.ct (φ x)) e‖ ^ 2 + ∑ x ∈ s, ‖(QC.ct (φ x)) e‖ ^ 2 = ‖e‖ ^ 2 - ∑ x ∈ s, ‖(QC.ct (φ x)) e‖ ^ 2 -/ ring
lemma ON.bessel (h : ON s φ) (e : DF (A × Y)) : ∑ i ∈ s, ‖QC.ct (φ i) e‖ ^ 2 ≤ ‖e‖ ^ 2 := by
  linarith [h.pyth e, h.prn e, sq_nonneg ‖e - Pr s φ e‖]
end

noncomputable def ct2 : DF Y →ₗ[ℝ] DF (A × Y) →ₗ[ℝ] DF A := (ct (A := Y) (Y := A)).compl₂ iSw.c
lemma iSw_tn (f : DF A) (g : DF Y) : iSw.c (tn f g) = tn g f := DF.ext fun _ => mul_comm _ _
lemma ct2_tn (u v : DF Y) (f : DF A) : ct2 u (tn f v) = cm (cip w1 u v) f := by rw [← ctw_tn, ← iSw_tn f]; /-> ⊢ (ct2 u) ((tn f) v) = ((ctw w1) u) (iSw.c ((tn f) v)) -/ rfl
lemma ct2_tnr {u v : DF Y} {r : ℝ} (h : cip w1 u v = r) (f : DF A) : ct2 u (tn f v) = r • f := by rw [ct2_tn, h]; /-> ⊢ cm (↑r) f = r • f -/ rfl
lemma cip_ct2 (w : Wt A) (f) (u : DF Y) (e) : cip (w.prod w1) (tn f u) e = cip w f (ct2 u e) := by
  rw [← iSw.cip (w1.prod w) (w.prod w1) (fun _ => mul_comm _ _), iSw_tn, cip_ct]; /-> ⊢ cip w f (((ctw w1) u) (iSw.c e)) = cip w f ((ct2 u) e) -/ rfl
lemma tn_ct2w (w : Wt A) (f) (u : DF Y) (e) : ⟪io (w.prod w1) (tn f u), io (w.prod w1) e⟫ = ⟪io w f, io w (ct2 u e)⟫ := congrArg Complex.re (cip_ct2 w f u e)
lemma tn_ct2 (f : DF A) (u : DF Y) (e) : ⟪tn f u, e⟫ = ⟪f, ct2 u e⟫ := by have := tn_ct2w w1 f u e; /-> this : ⟪(io (w1.prod w1)) ((tn f) u), (io (w1.prod w1)) e⟫ = ⟪(io w1) f, (io w1) ((ct2 u) e)⟫ -/ rwa [w1_prod] at this
noncomputable def un : DF ((A × Y) × Z) →ₗ[ℝ] DF (A × Y × Z) := iAs.symm.c
noncomputable def nu : DF (A × Y × Z) →ₗ[ℝ] DF ((A × Y) × Z) := iAs.c
@[simp] lemma un_apply (e : DF ((A × Y) × Z)) (x) : un e x = e ((x.1, x.2.1), x.2.2) := rfl
@[simp] lemma nu_apply (e : DF (A × Y × Z)) (x) : nu e x = e (x.1.1, x.1.2, x.2) := rfl
@[simp] lemma un_nu (e : DF (A × Y × Z)) : un (nu e) = e := rfl
@[simp] lemma un_inner (e f : DF ((A × Y) × Z)) : ⟪un e, un f⟫ = ⟪e, f⟫ := Iso.inner ..
@[simp] lemma un_norm (e : DF ((A × Y) × Z)) : ‖un e‖ = ‖e‖ := Iso.norm ..
lemma un_tn (f : DF A) (g : DF Y) (h : DF Z) : un (tn (tn f g) h) = tn f (tn g h) := DF.ext fun _ => mul_assoc _ _ _
lemma un_io (w : Wt A) (e f : DF ((A × Y) × Z)) : ⟪io (w.prod w1) (un e), io (w.prod w1) (un f)⟫ = ⟪io ((w.prod w1).prod w1) e, io ((w.prod w1).prod w1) f⟫ :=
  Iso.io _ _ _ (fun _ => (mul_one _).symm) _ _
lemma ct_ct (f : DF A) (g : DF Y) (e : DF ((A × Y) × Z)) : ct g (ct f (un e)) = ct (tn f g) e := DF.ext fun z => (cip_ct1 f g (sl e z)).symm

noncomputable def Pp (S : Submodule ℝ (DF A)) : Submodule ℝ (DF A) where
  carrier := {f | ∀ g ∈ S, cip w1 g f = 0}
  zero_mem' := by simp [cip]
  add_mem' a b g h := by rw [cip_add, a g h, b g h, add_zero]
  smul_mem' c _ a g h := by rw [cip_smul, a g h, mul_zero]
lemma le_Pp {S : Submodule ℝ (DF A)} : S ≤ Pp (Pp S) := fun f h g k => by rw [cip_symm, k f h, map_zero]
lemma Pp_span {s : Set (DF A)} {f} (h : ∀ g ∈ s, cip w1 g f = 0) : f ∈ Pp (.span ℝ s) := fun g k => by
  --> ⊢ cip w1 g f = 0
  induction k using Submodule.span_induction with
  --> x : DF A;  k : x ∈ s  ⊢ cip w1 x f = 0
  | mem x k => exact h x k
  --> ⊢ cip w1 0 f = 0
  | zero => simp [cip]
  --> x y : DF A;  hx✝ : x ∈ Submodule.span ℝ s;  hy✝ : y ∈ Submodule.span ℝ s;  a : cip w1 x f = 0
  --> b : cip w1 y f = 0  ⊢ cip w1 (x + y) f = 0
  | add x y _ _ a b => simp [add_cip, a, b]
  --> c : ℝ;  x : DF A;  hx✝ : x ∈ Submodule.span ℝ s;  a : cip w1 x f = 0  ⊢ cip w1 (c • x) f = 0
  | smul c x _ a => simp [smul_cip, a]
noncomputable def S2 (S : Submodule ℝ (DF A)) (T : Submodule ℝ (DF Y)) : Submodule ℝ (DF (A × Y)) := Submodule.map₂ tn S T
section
variable {S S' : Submodule ℝ (DF A)} {T T' : Submodule ℝ (DF Y)}
lemma S2_mem {f g} (a : f ∈ S) (b : g ∈ T) : tn f g ∈ S2 S T := Submodule.apply_mem_map₂ _ a b
lemma S2_ind {x} (h : x ∈ S2 S T) (L : DF (A × Y) →ₗ[ℝ] V) (U : Submodule ℝ V) (k : ∀ f ∈ S, ∀ g ∈ T, L (tn f g) ∈ U) : L x ∈ U :=
  (Submodule.map₂_le (r := U.comap L)).2 k h
lemma S2_zero {x} (h : x ∈ S2 S T) (L : DF (A × Y) →ₗ[ℝ] V) (k : ∀ f ∈ S, ∀ g ∈ T, L (tn f g) = 0) : L x = 0 := S2_ind h L ⊥ k
lemma S2_mono {x} (h : x ∈ S2 S T) (a : S ≤ S') (b : T ≤ T') : x ∈ S2 S' T' := Submodule.map₂_le_map₂ a b h
lemma S2_perp (k : S' ≤ Pp S ∨ T' ≤ Pp T) : S2 S' T' ≤ Pp (S2 S T) := Submodule.map₂_le.2 fun f hf g hg => by
  --> ⊢ (tn f) g ∈ Pp (S2 S T)
  rw [S2, Submodule.map₂_eq_span_image2]; refine Pp_span ?_; rintro _ ⟨a, ha, b, hb, rfl⟩
  --> a : DF A;  ha : a ∈ ↑S;  b : DF Y;  hb : b ∈ ↑T  ⊢ cip w1 ((fun m n => (tn m) n) a b) ((tn f) g) = 0
  rcases k with k | k
  --> k : S' ≤ Pp S
  · simp [cip_tn1, k hf a ha]
  --> k : T' ≤ Pp T
  · simp [cip_tn1, k hg b hb]
lemma S2_ct2 {x u} (h : x ∈ S2 S T) (k : u ∈ Pp T) : ct2 u x = 0 := S2_zero h _ fun f _ g hg => by
  --> ⊢ (ct2 u) ((tn f) g) = 0
  rw [ct2_tnr (r := 0) (by simpa using le_Pp hg u k), zero_smul]
lemma S2_orth (w : Wt A) {x y} (h : x ∈ S2 S T) (k : y ∈ S2 S' T') (l : T' ≤ Pp T) : ⟪io (w.prod w1) x, io (w.prod w1) y⟫ = 0 :=
  S2_zero k (innerₗ _ (io (w.prod w1) x) ∘ₗ io _) fun f _ g hg => by
    --> ⊢ ((innerₗ (WS (w.prod w1))) ((io (w.prod w1)) x) ∘ₗ io (w.prod w1)) ((tn f) g) = 0
    show ⟪io (w.prod w1) x, io (w.prod w1) (tn f g)⟫ = 0; rw [real_inner_comm, tn_ct2w, S2_ct2 h (l hg)]; /-> ⊢ ⟪(io w) f, (io w) 0⟫ = 0 -/ simp
lemma S2_sw {x} (h : x ∈ S2 S T) : iSw.c x ∈ S2 T S := S2_ind h _ _ fun f a g b => iSw_tn f g ▸ S2_mem b a
end

noncomputable abbrev Ix := ℤ × ℕ
noncomputable abbrev Mat := ℕ → ℕ → ℕ → ℝ
noncomputable def ms : Finset ℤ := Icc (-19) 19
@[simp] lemma mem_ms {m} : m ∈ ms ↔ m.natAbs < 20 := by simp [ms]; /-> ⊢ -19 ≤ m ∧ m ≤ 19 ↔ m.natAbs < 20 -/ omega
noncomputable def ix (n : ℕ → ℕ) : Finset Ix := (ms.sigma fun m => range (n m.natAbs)).map (Equiv.sigmaEquivProd _ _).toEmbedding
lemma mem_ix {n i} : i ∈ ix n ↔ i.1.natAbs < 20 ∧ i.2 < n i.1.natAbs := by simp [ix]
lemma sum_ix (n) (F : Ix → V) : ∑ i ∈ ix n, F i = ∑ m ∈ ms, ∑ i ∈ range (n m.natAbs), F (m, i) := by rw [ix, sum_map, sum_sigma]; /-> ⊢ ∑ a ∈ ms, ∑ s ∈ range (n a.natAbs), F ((Equiv.sigmaEquivProd ℤ ℕ).toEmbedding ⟨a, s⟩) = … -/ rfl
noncomputable def sm (F : ℕ → ℝ) : ℝ := ∑ m ∈ range 20, (if m = 0 then 1 else 2) * F m
lemma sum_ms (F : ℕ → ℝ) : ∑ m ∈ ms, F m.natAbs = sm F := by
  rw [sum_comp, show ms.image Int.natAbs = range 20 by decide]; refine sum_congr rfl fun m hm => ?_
  --> m : ℕ;  hm : m ∈ range 20  ⊢ #({a ∈ ms | a.natAbs = m}) • F m = (if m = 0 then 1 else 2) * F m
  have : ∀ m ∈ range 20, #{a ∈ ms | a.natAbs = m} = if m = 0 then 1 else 2 := by decide
  simp [this m hm]
lemma sum_ix' (n) (F : ℕ → ℕ → ℝ) : ∑ i ∈ ix n, F i.1.natAbs i.2 = sm fun m => ∑ i ∈ range (n m), F m i := by rw [sum_ix, ← sum_ms]
attribute [irreducible] ms ix
noncomputable def bd (g : Mat) (i j : Ix) : ℝ := if i.1 = j.1 then g i.1.natAbs i.2 j.2 else 0
noncomputable def mu (n : ℕ → ℕ) (C : Mat) (φ : Ix → V) (i : Ix) : V := ∑ p ∈ range (n i.1.natAbs), C i.1.natAbs i.2 p • φ (i.1, p)
noncomputable def mm (n : ℕ → ℕ) (A B : Mat) : Mat := fun m i j => ∑ p ∈ range (n m), A m i p * B m j p
noncomputable def tp (A : Mat) : Mat := fun m i j => A m j i
noncomputable def idm : Mat := fun _ i j => if i = j then 1 else 0
noncomputable def dot (n n' : ℕ → ℕ) (A B : Mat) : ℝ := sm fun m => ∑ i ∈ range (n m), ∑ j ∈ range (n' m), A m i j * B m i j
lemma map_mu (L : V →ₗ[ℝ] W) (n C φ i) : L (mu n C φ i) = mu n C (fun j => L (φ j)) i := by simp [mu]
lemma sum_bd (n g) (v : Ix → V) {i : Ix} (h : i.1.natAbs < 20) : ∑ j ∈ ix n, bd g i j • v j = mu n g v i := by
  rw [sum_ix, sum_eq_single_of_mem i.1 (mem_ms.2 h) fun m _ k => by simp [bd, k.symm]]; /-> ⊢ ∑ i_1 ∈ range (n i.1.natAbs), bd g i (i.1, i_1) • v (i.1, i_1) = mu n g v i -/ simp [bd, mu]
lemma mu_mu (n n' A B) (φ : Ix → V) (i) : mu n A (mu n' B φ) i = mu n' (mm n A (tp B)) φ i := by
  simp only [mu, mm, tp, smul_sum, sum_smul, mul_smul]; /-> ⊢ ∑ x ∈ range (n i.1.natAbs), ∑ x_1 ∈ range (n' i.1.natAbs), A i.1.natAbs i.2 x • B i.1.natAbs x x_1 • φ (i.1, x_1) = ∑ p ∈ range (n' i.1.natAbs), ∑ x ∈ range (n i.1.natAbs), A i.1.natAbs i.2 x • B i.1.natAbs x p • φ (i.1, p) -/ exact sum_comm
lemma mu_adj {U : Type} [AddCommGroup U] [Module ℝ U] (B : V →ₗ[ℝ] W →ₗ[ℝ] U) (n n' C φ u) :
    ∑ i ∈ ix n, B (mu n' C φ i) (u i) = ∑ p ∈ ix n', B (φ p) (mu n (tp C) u p) := by
  simp only [sum_ix, mu, map_sum, map_smul, LinearMap.sum_apply, LinearMap.smul_apply, tp]; /-> ⊢ ∑ x ∈ ms, ∑ x_1 ∈ range (n x.natAbs), ∑ x_2 ∈ range (n' x.natAbs), C x.natAbs x_1 x_2 • (B (φ (x, x_2))) (u (x, x_1)) = ∑ x ∈ ms, ∑ x_1 ∈ range (n' x.natAbs), ∑ x_2 ∈ range (n x.natAbs), C x.natAbs x_2 x_1 • (B (φ (x, x_1))) (u (x, x_2)) -/ exact sum_congr rfl fun _ _ => sum_comm
noncomputable def Gm (w : Wt X) (n n' : ℕ → ℕ) (φ ψ : Ix → DF X) (g : Mat) := ∀ i ∈ ix n, ∀ j ∈ ix n', cip w (φ i) (ψ j) = bd g i j
section
variable {w : Wt X} {n n' : ℕ → ℕ} {φ ψ : Ix → DF X} {g g' : Mat}
lemma Gm.symm (h : Gm w n n' φ ψ g) : Gm w n' n ψ φ (tp g) := fun i hi j hj => by
  --> ⊢ cip w (ψ i) (φ j) = ↑(bd (tp g) i j)
  rw [cip_symm, h j hj i hi, Complex.conj_ofReal]; congr 1; simp only [bd, tp]; /-> ⊢ (if j.1 = i.1 then g j.1.natAbs j.2 i.2 else 0) = if i.1 = j.1 then g i.1.natAbs j.2 i.2 else 0 -/ grind
lemma Gm.congr (h : Gm w n n' φ ψ g) (k : ∀ m < 20, ∀ i < n m, ∀ j < n' m, g m i j = g' m i j) : Gm w n n' φ ψ g' := fun i hi j hj => by
  --> ⊢ cip w (φ i) (ψ j) = ↑(bd g' i j)
  rw [h i hi j hj]; congr 1; rw [mem_ix] at hi hj; simp only [bd]; /-> hi : i.1.natAbs < 20 ∧ i.2 < n i.1.natAbs;  hj : j.1.natAbs < 20 ∧ j.2 < n' j.1.natAbs  ⊢ (if i.1 = j.1 then g i.1.natAbs i.2 j.2 else 0) = if i.1 = j.1 then g' i.1.natAbs i.2 j.2 else 0 -/ grind
lemma Gm.mul (h : Gm w n n' φ ψ g) (k C) : Gm w k n (mu n' C ψ) φ (mm n' C g) := fun i hi j hj => by
  --> ⊢ cip w (mu n' C ψ i) (φ j) = ↑(bd (mm n' C g) i j)
  rw [mu, sum_cip, sum_congr rfl fun p hp => by rw [smul_cip, h.symm (i.1, p) (mem_ix.2 ⟨(mem_ix.1 hi).1, mem_range.1 hp⟩) j hj]]
  --> ⊢ ∑ p ∈ range (n' i.1.natAbs), ↑(C i.1.natAbs i.2 p) * ↑(bd (tp g) (i.1, p) j) = ↑(bd (mm n' C g) i j)
  by_cases e : i.1 = j.1 <;> simp [bd, e, mm, tp]
lemma Gm.mul2 (h : Gm w n n' φ ψ g) (k k' C C') : Gm w k k' (mu n C φ) (mu n' C' ψ) (mm n C (mm n' C' g)) := (h.mul k' C').mul k C
lemma ix_mono (h : ∀ m < 20, n m ≤ n' m) : ix n ⊆ ix n' := fun i => by simp only [mem_ix]; /-> ⊢ i.1.natAbs < 20 ∧ i.2 < n i.1.natAbs → i.1.natAbs < 20 ∧ i.2 < n' i.1.natAbs -/ grind
lemma Gm.on (h : Gm w1 n n φ φ idm) : ON (ix n) φ := fun i hi j hj => by rw [h i hi j hj]; congr 1; simp only [bd, idm, Prod.ext_iff]; /-> ⊢ (if i.1 = j.1 then if i.2 = j.2 then 1 else 0 else 0) = if i.1 = j.1 ∧ i.2 = j.2 then 1 else 0 -/ grind
noncomputable def bq (n : ℕ → ℕ) (u v : Ix → DF Y) : Mat →ₗ[ℝ] ℝ := qf (ix n) u v ∘ₗ ⟨⟨bd, by intros; ext; simp only [bd, Pi.add_apply]; grind⟩, by intros; ext; /-> m✝ : ℝ;  x✝¹ x✝ : Ix  ⊢ { toFun := bd, map_add' := ⋯ }.toFun (m✝ • x✝²) x✝¹ x✝ = ((RingHom.id ℝ) m✝ • { toFun := bd, map_add' := ⋯ }.toFun x✝²) x✝¹ x✝ -/ simp [bd]⟩
lemma bq_def (u v : Ix → DF Y) : bq n u v g = ∑ i ∈ ix n, ∑ j ∈ ix n, bd g i j * ⟪u i, v j⟫ := rfl
lemma bq_mu (u v : Ix → DF Y) : bq n u v g = ∑ i ∈ ix n, ⟪u i, mu n g v i⟫ := sum_congr rfl fun i hi => by
  --> ⊢ ∑ j ∈ ix n, { toFun := bd, map_add' := bq._proof_1, map_smul' := bq._proof_3 } g i j * ⟪u i, v j⟫ = ⟪u i, mu n g v i⟫
  rw [← sum_bd _ _ _ (mem_ix.1 hi).1]; /-> ⊢ … = ⟪u i, ∑ j ∈ ix n, bd g i j • v j⟫ -/ simp [inner_sum, inner_smul_right]
lemma Gm.bq (h : Gm w n n φ ψ g) (u v : Ix → DF Y) :
    ⟪io (w.prod w1) (∑ i ∈ ix n, tn (φ i) (u i)), io (w.prod w1) (∑ i ∈ ix n, tn (ψ i) (v i))⟫ = bq n u v g := by
  rw [map_sum, map_sum, inner_ss]; /-> ⊢ ∑ i ∈ ix n, ∑ j ∈ ix n, ⟪(io (w.prod w1)) ((tn (φ i)) (u i)), (io (w.prod w1)) ((tn (ψ j)) (v j))⟫ = (QC.bq n u v) g -/ exact sum2_congr fun i hi j hj => tn_tnw (h i hi j hj) _ _
lemma Gm.bq1 (h : Gm w1 n n φ ψ g) (u v : Ix → DF Y) : ⟪∑ i ∈ ix n, tn (φ i) (u i), ∑ i ∈ ix n, tn (ψ i) (v i)⟫ = QC.bq n u v g := by
  have := h.bq u v; /-> this : ⟪(io (w1.prod w1)) (∑ i ∈ ix n, (tn (φ i)) (u i)), (io (w1.prod w1)) (∑ i ∈ ix n, (tn (ψ i)) (v i))⟫ = (QC.bq n u v) g -/ rwa [w1_prod] at this
lemma Gm.ct (h : Gm w n n' φ ψ g) (v : Ix → DF Y) {i} (hi : i ∈ ix n) : ctw w (φ i) (∑ j ∈ ix n', tn (ψ j) (v j)) = mu n' g v i := by
  rw [map_sum, ← sum_bd _ _ _ (mem_ix.1 hi).1]; /-> ⊢ ∑ x ∈ ix n', ((ctw w) (φ i)) ((tn (ψ x)) (v x)) = ∑ j ∈ ix n', bd g i j • v j -/ exact sum_congr rfl fun j hj => ctw_tnr (h i hi j hj) _
lemma bq_psd (h : ∀ m < 20, PSD (range (n m)) (g m)) (u : Ix → DF Y) : 0 ≤ bq n u u g := by
  rw [bq_mu, sum_ix]; refine sum_nonneg fun m hm => ?_
  --> m : ℤ;  hm : m ∈ ms  ⊢ 0 ≤ ∑ i ∈ range (n m.natAbs), ⟪u (m, i), mu n g u (m, i)⟫
  simp only [mu, inner_sum, inner_smul_right]; /-> ⊢ 0 ≤ ∑ x ∈ range (n m.natAbs), ∑ x_1 ∈ range (n m.natAbs), g m.natAbs x x_1 * ⟪u (m, x), u (m, x_1)⟫ -/ exact (h _ (mem_ms.1 hm)).qf fun i => u (m, i)
lemma bq_mumu (k C C') (u v : Ix → DF Y) : bq k (mu n (tp C) u) (mu n (tp C') v) g = bq n u v (mm k C (mm k C' g)) := by
  rw [bq_mu, bq_mu]; refine (mu_adj (innerₗ (DF Y)) _ _ _ _ _).trans (sum_congr rfl fun i _ => ?_)
  --> i : Ix;  x✝ : i ∈ ix n
  --> ⊢ ((innerₗ (DF Y)) (u i)) (mu k (tp (tp C)) (mu k g (mu n (tp C') v)) i) = ⟪u i, mu n (mm k C (mm k C' g)) v i⟫
  rw [funext (mu_mu k n g _ v), mu_mu, innerₗ_apply_apply]; congr 2; ext; /-> x✝² x✝¹ x✝ : ℕ  ⊢ mm k (tp (tp C)) (tp (mm k g (tp (tp C')))) x✝² x✝¹ x✝ = mm k C (mm k C' g) x✝² x✝¹ x✝ -/ simp only [mm, tp, mul_comm (g _ _ _)]
lemma bq_congr {u u' : Ix → DF Y} (h : ∀ i ∈ ix n, u i = u' i) : bq n u u g = bq n u' u' g := by
  rw [bq_def, bq_def]; /-> ⊢ ∑ i ∈ ix n, ∑ j ∈ ix n, bd g i j * ⟪u i, u j⟫ = ∑ i ∈ ix n, ∑ j ∈ ix n, bd g i j * ⟪u' i, u' j⟫ -/ exact sum2_congr fun i hi j hj => by rw [h i hi, h j hj]
end

noncomputable def Zs (A : ℕ) : ℝ := if A = 0 then 4 else if A = 1 then 2 else 1
noncomputable def Rs (A : ℕ) : ℝ := if A = 0 then -1.292 else if A = 1 then 0.843 else if A = 2 then 3.079 else if A = 3 then -4.462 else 4.866
lemma Zs_pos (A) : 0 < Zs A := by unfold Zs; split_ifs <;> norm_num
noncomputable abbrev wN (A : ℕ) : Wt (X × Y) := (dN (Rs A)).V.prod w1
noncomputable def hf : H1 Y →ₗ[ℝ] H1 Y →ₗ[ℝ] ℝ := TT - ∑ A ∈ range 5, Zs A • (innerₗ _).compl₁₂ (io (wN A) ∘ₗ hv) (io (wN A) ∘ₗ hv)
lemma hf_def (e f : H1 Y) : hf e f = TT e f - ∑ A ∈ range 5, Zs A * ⟪io (wN A) (hv e), io (wN A) (hv f)⟫ := by simp [hf]
lemma hf_symm (e f : H1 Y) : hf e f = hf f e := by simp only [hf_def, TT_symm e, real_inner_comm]
noncomputable def hr (a : Iso Y Z) (e : H1 Z) : H1 Y := ⟨(a.r.c (hv e), fun k => a.r.c (hg k e)), fun y => e.gr (a.e y)⟩
@[simp] lemma hv_hr (a : Iso Y Z) (e) : hv (hr a e) = a.r.c (hv e) := rfl
lemma TT_hr (a : Iso Y Z) (e f) : TT (hr a e) (hr a f) = TT e f := by
  simp only [TT_def]; congr! 2; /-> x✝ : Fin 3;  a✝ : x✝ ∈ univ  ⊢ ⟪(hg x✝) (hr a e), (hg x✝) (hr a f)⟫ = ⟪(hg x✝) e, (hg x✝) f⟫ -/ exact Iso.inner a.r (hg _ e) (hg _ f)
lemma wN_r (a : Iso Y Z) (A e f) : ⟪io (wN A) (a.r.c e), io (wN A) (a.r.c f)⟫ = ⟪io (wN A) e, io (wN A) f⟫ := Iso.io _ _ _ (fun _ => rfl) _ _
lemma hf_hr (a : Iso Y Z) (e f) : hf (hr a e) (hr a f) = hf e f := by simp only [hf_def, TT_hr, hv_hr, wN_r]

/-- A family of orbitals with all its one-electron matrices. -/
structure Bas (n : ℕ → ℕ) (φ : Ix → OB) (S T T2 : Mat) (V R : ℕ → Mat) : Prop where
  hS : Gm w1 n n (fun i => ov (φ i)) (fun i => ov (φ i)) S
  hT : Gm w1 n n (fun i => ov (φ i)) (fun i => oT (φ i)) T
  hT2 : Gm w1 n n (fun i => oT (φ i)) (fun i => oT (φ i)) T2
  hV : ∀ A < 5, Gm (dN (Rs A)).V n n (fun i => ov (φ i)) (fun i => ov (φ i)) (V A)
  hR : ∀ A < 5, Gm (dN (Rs A)).R n n (fun i => ov (φ i)) (fun i => ov (φ i)) (R A)
lemma TT_sum (s : Finset ι) (φ : ι → OB) (u : ι → DF Y) (e) : TT e (∑ i ∈ s, ht (φ i) (u i)) = ⟪hv e, ∑ i ∈ s, tn (oT (φ i)) (u i)⟫ := by
  rw [map_sum]; /-> ⊢ ∑ x ∈ s, (TT e) ((ht (φ x)) (u x)) = ⟪hv e, ∑ i ∈ s, (tn (oT (φ i))) (u i)⟫ -/ simp only [TT_symm e, TT_ht, inner_sum, real_inner_comm (hv e)]
lemma hv_sum (s : Finset ι) (φ : ι → OB) (u : ι → DF Y) : hv (∑ i ∈ s, ht (φ i) (u i)) = ∑ i ∈ s, tn (ov (φ i)) (u i) := by simp
lemma wN_res (A) (f g : DF (X × Y)) : ‖io (wN A) (f - (dN (Rs A)).l.m g)‖ ^ 2 =
    ⟪io (wN A) f, io (wN A) f⟫ - 2 * ⟪f, g⟫ + ⟪io ((dN (Rs A)).R.prod w1) g, io ((dN (Rs A)).R.prod w1) g⟫ := by
  rw [← real_inner_self_eq_norm_sq]; refine ((dN (Rs A)).l.res f g f g).trans ?_
  --> ⊢ ⟪(io (dN (Rs A)).l.V) f, (io (dN (Rs A)).l.V) f⟫ - ⟪f, g⟫ - ⟪f, g⟫ + ⟪(io (dN (Rs A)).l.R) g, (io (dN (Rs A)).l.R) g⟫ = …
  rw [show ((dN (Rs A)).l (Y := Y)).R = (dN (Rs A)).R.prod w1 by simp [Ds.R, Ds.l, Wt.prod]]
  --> ⊢ … + … = ⟪(io (wN A)) f, (io (wN A)) f⟫ - 2 * ⟪f, g⟫ + ⟪(io ((dN (Rs A)).R.prod w1)) g, (io ((dN (Rs A)).R.prod w1)) g⟫
  show ⟪io (wN A) f, io (wN A) f⟫ - _ - _ + _ = _; /-> ⊢ ⟪(io (wN A)) f, (io (wN A)) f⟫ - ⟪f, g⟫ - ⟪f, g⟫ + … = … -/ ring
lemma wN_m (A) (f g : DF (X × Y)) : ⟪io (wN A) f, io (wN A) ((dN (Rs A)).l.m g)⟫ = ⟪f, g⟫ := (dN (Rs A)).l.Vm f g

/-- Smooth functions with decaying derivatives. -/
noncomputable def Sm (Y : Type) [NormedAddCommGroup Y] [NormedSpace ℝ Y] [MeasureSpace Y] [Sp Y] : Submodule ℝ (DF Y) where
  carrier := {f | ContDiff ℝ (⊤ : ℕ∞) f ∧ ∀ v, Dec fun x => fderiv ℝ f x v}
  zero_mem' := ⟨contDiff_const, fun v => by show Dec fun x => fderiv ℝ (fun _ => (0:ℂ)) x v; /-> ⊢ Dec fun x => (fderiv ℝ (fun x => 0) x) v -/ simpa using Dec.zero⟩
  add_mem' {f g} a b := ⟨a.1.add b.1, fun v => by
    --> ⊢ Dec fun x => (fderiv ℝ (⇑(f + g)) x) v
    show Dec fun x => fderiv ℝ (fun x => f x + g x) x v
    simp only [fun x => fderiv_fun_add (a.1.differentiable (by simp) x) (b.1.differentiable (by simp) x)]; /-> ⊢ Dec fun x => (fderiv ℝ (⇑f) x + fderiv ℝ (⇑g) x) v -/ exact (a.2 v).add (b.2 v)⟩
  smul_mem' c f a := ⟨contDiff_const.mul a.1, fun v => by
    --> ⊢ Dec fun x => (fderiv ℝ (⇑(c • f)) x) v
    show Dec fun x => fderiv ℝ (fun x => c * f x) x v
    simp only [fun x => fderiv_const_mul (a.1.differentiable (by simp) x) (c : ℂ)]; /-> ⊢ Dec fun x => (↑c • fderiv ℝ (⇑f) x) v -/ exact (a.2 v).cmul c⟩
lemma Sm_tn {f : DF A} {g : DF Y} (a : f ∈ Sm A) (b : g ∈ Sm Y) : tn f g ∈ Sm _ := by
  refine ⟨(a.1.comp contDiff_fst).mul (b.1.comp contDiff_snd), fun v => ?_⟩
  --> v : A × Y  ⊢ Dec fun x => (fderiv ℝ (⇑((tn f) g)) x) v
  convert (tn f ⟨_, b.2 v.2⟩ + tn ⟨_, a.2 v.1⟩ g).d with x
  --> x : A × Y
  --> ⊢ (fderiv ℝ (⇑((tn f) g)) x) v = ((tn f) { f := fun x => (fderiv ℝ (⇑g) x) v.2, dec := ⋯ } + (tn { f := fun x => (fderiv ℝ (⇑f) x) v.1, dec := ⋯ }) g) x
  have := (((a.1.differentiable (by simp) x.1).hasFDerivAt.comp x hasFDerivAt_fst).mul ((b.1.differentiable (by simp) x.2).hasFDerivAt.comp x hasFDerivAt_snd)).fderiv
  --> this : fderiv ℝ (⇑f ∘ Prod.fst * ⇑g ∘ Prod.snd) x = (⇑f ∘ Prod.fst) x • fderiv ℝ (⇑g) x.2 ∘SL ContinuousLinearMap.snd ℝ A Y + (⇑g ∘ Prod.snd) x • fderiv ℝ (⇑f) x.1 ∘SL ContinuousLinearMap.fst ℝ A Y
  refine (congrArg (· v) this).trans ?_; /-> ⊢ ((⇑f ∘ Prod.fst) x • fderiv ℝ (⇑g) x.2 ∘SL ContinuousLinearMap.snd ℝ A Y + (⇑g ∘ Prod.snd) x • fderiv ℝ (⇑f) x.1 ∘SL ContinuousLinearMap.fst ℝ A Y) v = … -/ simp [mul_comm]
lemma Sm_iso (a : Iso Y Z) (l : IsLinearMap ℝ a.e) {f} (h : f ∈ Sm Z) : a.c f ∈ Sm Y := by
  let L : Y →L[ℝ] Z := (l.mk' _).mkContinuous 1 (by simp [a.no])
  refine ⟨h.1.comp L.contDiff, fun v => ?_⟩
  --> v : Y  ⊢ Dec fun x => (fderiv ℝ (⇑(a.c f)) x) v
  convert (a.c ⟨_, h.2 (L v)⟩).d with x
  --> x : Y  ⊢ (fderiv ℝ (⇑(a.c f)) x) v = (a.c { f := fun x => (fderiv ℝ (⇑f) x) (L v), dec := ⋯ }) x
  exact congrArg (· v) ((h.1.differentiable (by simp) (L x)).hasFDerivAt.comp x L.hasFDerivAt).fderiv
noncomputable def up : DF (X × Y) →ₗ[ℝ] H1 Y := (hv.exists_leftInverse_of_injective (LinearMap.ker_eq_bot.2 fun _ _ => H1.ext)).choose
@[simp] lemma up_hv (e : H1 Y) : up (hv e) = e := LinearMap.congr_fun (hv.exists_leftInverse_of_injective (LinearMap.ker_eq_bot.2 fun _ _ => H1.ext)).choose_spec e
lemma Sm_up {f : DF (X × Y)} (h : f ∈ Sm _) : hv (up f) = f ∧ ∀ k x, hg k (up f) x = fderiv ℝ f x (ek k, 0) := by
  let e : H1 Y := ⟨(f, fun k => ⟨_, h.2 (ek k, 0)⟩), fun y => ⟨(h.1.of_le (by simp)).comp (contDiff_id.prodMk contDiff_const), fun k x => by
    --> y : Y;  k : Fin 3;  x : X
    --> ⊢ (fderiv ℝ (⇑(sl (f, fun k => { f := fun x => (fderiv ℝ (⇑f) x) (ek k, 0), dec := ⋯ }).1 y)) x) (ek k) = (fun k => ⇑(sl ((f, fun k => { f := fun x => (fderiv ℝ (⇑f) x) (ek k, 0), dec := ⋯ }).2 k) y)) k x
    have := ((h.1.differentiable (by simp) (x, y)).hasFDerivAt.comp x (hasFDerivAt_prodMk_left (𝕜 := ℝ) x y)).fderiv
    --> this : fderiv ℝ (⇑f ∘ fun e => (e, y)) x = fderiv ℝ ⇑f (x, y) ∘SL ContinuousLinearMap.inl ℝ X Y
    exact congrArg (· (ek k)) this⟩⟩
  rw [show up f = e from up_hv e]; /-> ⊢ hv e = f ∧ ∀ (k : Fin 3) (x : X × Y), ((hg k) e) x = (fderiv ℝ (⇑f) x) (ek k, 0) -/ exact ⟨rfl, fun _ _ => rfl⟩
end QC
end

noncomputable section
namespace QC
open MeasureTheory ComplexConjugate Real Finset
open scoped RealInnerProductSpace
set_option maxHeartbeats 1600000
variable {Y : Type} [NormedAddCommGroup Y] [NormedSpace ℝ Y] [MeasureSpace Y] [Sp Y]

lemma solve_psd {V : Type} [AddCommGroup V] [Module ℝ V] (n : ℕ) (A : ℕ → ℕ → ℝ) (h : PSD (range n) fun i j => A i j - if i = j then 0.5 else 0) (b : ℕ → V) :
    ∃ x : ℕ → V, ∀ i < n, ∑ j ∈ range n, A i j • x j = b i := by
  let M : Matrix (Fin n) (Fin n) ℝ := .of fun i j => A i j
  have d : M.det ≠ 0 := fun k => by
    --> k : M.det = 0  ⊢ False
    obtain ⟨v, v0, hv⟩ := Matrix.exists_mulVec_eq_zero_iff.2 k
    --> v : Fin n → ℝ;  v0 : v ≠ 0;  hv : M.mulVec v = 0
    have := h fun i => if k : i < n then v ⟨i, k⟩ else 0
    --> this : 0 ≤ ∑ i ∈ range n, ∑ j ∈ range n, (if k : i < n then v ⟨i, k⟩ else 0) * (fun i j => A i j - if i = j then 0.5 else 0) i j * if k : j < n then v ⟨j, k⟩ else 0
    have e (i : Fin n) : ∑ j : Fin n, A i j * v j = 0 := congrFun hv i
    simp only [sum_range] at this
    --> this : 0 ≤ ∑ i, ∑ i_1, (if k : ↑i < n then v ⟨↑i, k⟩ else 0) * (A ↑i ↑i_1 - if ↑i = ↑i_1 then 0.5 else 0) * if k : ↑i_1 < n then v ⟨↑i_1, k⟩ else 0
    simp only [Fin.is_lt, dite_true, mul_assoc, ← mul_sum, sub_mul, sum_sub_distrib, Fin.eta, e, Fin.val_inj, ite_mul, zero_mul, sum_ite_eq, mem_univ, if_true] at this
    --> this : 0 ≤ ∑ x, v x * (0 - 0.5 * v x)
    obtain ⟨i, hi⟩ := Function.ne_iff.1 v0
    --> i : Fin n;  hi : v i ≠ 0 i
    exact this.not_gt (sum_neg' (fun i _ => by nlinarith [sq_nonneg (v i)]) ⟨i, mem_univ _, by nlinarith [mul_self_pos.2 hi]⟩)
  refine ⟨fun j => if k : j < n then ∑ l, M⁻¹ ⟨j, k⟩ l • b l else 0, fun i hi => ?_⟩
  --> i : ℕ;  hi : i < n
  --> ⊢ ∑ j ∈ range n, A i j • (fun j => if k : j < n then ∑ l, M⁻¹ ⟨j, k⟩ l • b ↑l else 0) j = b i
  simp only [sum_range, Fin.is_lt, dite_true, smul_sum, smul_smul]; rw [sum_comm]; simp only [← sum_smul]
  --> ⊢ ∑ x, (∑ i_1, A i ↑i_1 * M⁻¹ ⟨↑i_1, ⋯⟩ x) • b ↑x = b i
  show ∑ l, (M * M⁻¹) ⟨i, hi⟩ l • b l = _
  --> ⊢ ∑ l, (M * M⁻¹) ⟨i, hi⟩ l • b ↑l = b i
  simp [M.mul_nonsing_inv d.isUnit, Matrix.one_apply]

/-- What remains of the one-electron energy after its finite model is removed. -/
noncomputable def tr1 (n0 : ℕ → ℕ) (φ : Ix → OB) (ε : ℝ) (ml : Mat) (e : H1 Y) : ℝ :=
  hf e e - ε * ‖hv e‖ ^ 2 - bq n0 (fun i => ct (ov (φ i)) (hv e)) (fun i => ct (ov (φ i)) (hv e)) ml
noncomputable def LL (χ : OB) (w : DF (X × Y)) (σ : ℕ → DF (X × Y)) : DF Y := ct (oT χ) w - ∑ A ∈ range 5, Zs A • ctw (dN (Rs A)).V (ov χ) (σ A)
structure OneEl (Y : Type) [NormedAddCommGroup Y] [NormedSpace ℝ Y] [MeasureSpace Y] [Sp Y]
    (n0 no ns : ℕ → ℕ) (φ χ : Ix → OB) (ε κ Λ θ : ℝ) (ml h Γ : Mat) (d : ℕ → ℕ → ℝ) : Prop where
  a : ∀ (e : H1 Y) (y : Ix → DF Y), 2 * (hf e (∑ i ∈ ix no, ht (φ i) (y i)) - ⟪hv e, ∑ i ∈ ix no, tn (ov (φ i)) (mu no h y i)⟫) ≤ tr1 n0 φ ε ml e + bq no y y Γ
  b : ∀ (e w : H1 Y) (σ : ℕ → DF (X × Y)), 2 * (TT e w - ∑ A ∈ range 5, Zs A * ⟪io (wN A) (hv e), io (wN A) (σ A)⟫ -
    ⟪hv e, ∑ i ∈ ix n0, tn (ov (φ i)) (LL (χ i) (hv w) σ)⟫) ≤ tr1 n0 φ ε ml e + (TT w w + Λ * ‖hv w‖ ^ 2) / κ +
    (∑ A ∈ range 5, Zs A * ‖io (wN A) (σ A)‖ ^ 2) / θ + ∑ i ∈ ix ns, ‖LL (χ i) (hv w) σ‖ ^ 2 / d i.1.natAbs i.2

noncomputable def dg (d : ℕ → ℕ → ℝ) : Mat := fun m i j => if i = j then d m i else 0
noncomputable def sft (ns : ℕ → ℕ) (C : Mat) : Mat := fun m j p => if j < ns m then 0 else C m (j - ns m) p

lemma one_el {np pr S T T2 V R} (B : Bas np pr S T T2 V R) (n0 no ns : ℕ → ℕ) (ε κ Λ θ θ1 ω : ℝ) (hκ : 0 < κ) (hθ : 0 < θ) (hθ1 : 0 < θ1) (hω : 0 < ω)
    (ml h Γ Cp Cs Cx Cb Ai : Mat) (CY : ℕ → Mat) (d : ℕ → ℕ → ℝ) (hd : ∀ m < 20, ∀ i < ns m, 0 < d m i) (h0 : ∀ m < 20, n0 m ≤ ns m) (hs : ∀ m, ∀ i < n0 m, Cs m i = Cp m i)
    (hb : BaseIneq ((fun i => ov (mu np Cs pr i)) '' ix ns) Zs Rs (1 + θ + θ1) κ Λ (-ε - ω))
    (H Ca Ch Cz At Bt : Mat) (eH : H = T - ∑ A ∈ range 5, Zs A • V A) (ea : Ca = Cx - sft ns Cp) (eh : Ch = sft ns (mm no (tp h) (tp Cp)))
    (ez : Cz = Ch - ε • Cx - ∑ A ∈ range 5, Zs A • CY A - mm ns Cb (tp Cs)) (eA : At = mm np Cx (mm np Cs S))
    (eB : Bt = fun m j i => idm m j i - if i < n0 m then At m j i else 0)
    (hA : ∀ m < 20, PSD (range (ns m)) fun i j => mm ns (tp At) Ai m i j - if i = j then 0.5 else 0)
    (hP : ∀ m < 20, PSD (range (ns m + no m)) ((mm np ((2:ℝ) • Ca - Cx) (mm np Cx H) + mm np ((2:ℝ) • Ch - ε • Cx) (mm np Cx S)
      - ω⁻¹ • (mm np Ca (mm np Ca T2) + (2:ℝ) • mm np Cz (mm np Ca T) + mm np Cz (mm np Cz S))
      - θ1⁻¹ • ∑ A ∈ range 5, Zs A • (mm np Ca (mm np Ca (V A)) - (2:ℝ) • mm np (CY A) (mm np Ca S) + mm np (CY A) (mm np (CY A) (R A)))
      - mm n0 At (mm n0 At ml) + mm no (sft ns idm) (mm no (sft ns idm) Γ) - mm ns Bt (mm ns Bt (dg d))) m)) :
    OneEl Y n0 no ns (mu np Cp pr) (mu np Cx pr) ε κ Λ θ ml h Γ d := by
  set φ := mu np Cp pr with hφ
  --> ⊢ OneEl Y n0 no ns φ (mu np Cx pr) ε κ Λ θ ml h Γ d
  set nv := fun m => ns m + no m with hnv
  have key (e : H1 Y) (y : Ix → DF Y) : ∃ u : Ix → DF Y, (∀ m i, u (m, ns m.natAbs + i) = y (m, i)) ∧ ∀ e', e' = e - ∑ j ∈ ix nv, ht (mu np Cx pr j) (u j) → ∀ w,
      2 * (hf e (∑ i ∈ ix no, ht (φ i) (y i)) - ⟪hv e, ∑ i ∈ ix no, tn (ov (φ i)) (mu no h y i)⟫) + κ * (2 * TT e' w - TT w w - Λ * ‖hv w‖ ^ 2)
      + θ * ∑ A ∈ range 5, Zs A * ‖io (wN A) (hv e')‖ ^ 2 + ∑ i ∈ ix ns, d i.1.natAbs i.2 * ‖u i - if i ∈ ix n0 then ct (ov (φ i)) (hv e) else 0‖ ^ 2
      ≤ tr1 n0 φ ε ml e + bq no y y Γ := by
    choose! x hx using fun (m : ℤ) (hm : m.natAbs < 20) => solve_psd _ _ (hA _ hm) fun i =>
      ct (ov (mu np Cs pr (m, i))) (hv e) - ∑ a ∈ range (no m.natAbs), At m.natAbs (ns m.natAbs + a) i • y (m, a)
    --> x : ℤ → ℕ → DF Y
    --> hx : ∀ (m : ℤ), m.natAbs < 20 → ∀ i < ns m.natAbs, ∑ j ∈ range (ns m.natAbs), mm ns (tp At) Ai m.natAbs i j • x m j = (ct (ov (mu np Cs pr (m, i)))) (hv e) - ∑ a ∈ range (no m.natAbs), At m.natAbs (ns m.natAbs + a) i • y (m, a)
    obtain ⟨u, uy, up⟩ : ∃ u : Ix → DF Y, (∀ m i, u (m, ns m.natAbs + i) = y (m, i)) ∧ ∀ i ∈ ix ns, mu nv (tp At) u i = ct (ov (mu np Cs pr i)) (hv e) := by
      refine ⟨fun j => if j.2 < ns j.1.natAbs then mu ns (tp Ai) (fun k => x k.1 k.2) j else y (j.1, j.2 - ns j.1.natAbs), by simp, fun i hi => ?_⟩
      --> i : Ix;  hi : i ∈ ix ns
      --> ⊢ mu nv (tp At) (fun j => if j.2 < ns j.1.natAbs then mu ns (tp Ai) (fun k => x k.1 k.2) j else y (j.1, j.2 - ns j.1.natAbs)) i = (ct (ov (mu np Cs pr i))) (hv e)
      rw [mem_ix] at hi; rw [mu, sum_range_add, ← eq_sub_iff_add_eq]
      --> hi : i.1.natAbs < 20 ∧ i.2 < ns i.1.natAbs  ⊢ (long)
      refine Eq.trans ?_ ((hx i.1 hi.1 i.2 hi.2).trans (by simp [tp]))
      --> ⊢ (∑ x_1 ∈ range (ns i.1.natAbs), tp At i.1.natAbs i.2 x_1 • if (i.1, x_1).2 < ns (i.1, x_1).1.natAbs then mu ns (tp Ai) (fun k => x k.1 k.2) (i.1, x_1) else y ((i.1, x_1).1, (i.1, x_1).2 - ns (i.1, x_1).1.natAbs)) = ∑ j ∈ range (ns i.1.natAbs), mm ns (tp At) Ai i.1.natAbs i.2 j • x i.1 j
      refine Eq.trans (sum_congr rfl fun j hj => ?_) (mu_mu ns ns (tp At) (tp Ai) (fun k => x k.1 k.2) i)
      --> j : ℕ;  hj : j ∈ range (ns i.1.natAbs)
      --> ⊢ (tp At i.1.natAbs i.2 j • if (i.1, j).2 < ns (i.1, j).1.natAbs then mu ns (tp Ai) (fun k => x k.1 k.2) (i.1, j) else y ((i.1, j).1, (i.1, j).2 - ns (i.1, j).1.natAbs)) = tp At i.1.natAbs i.2 j • mu ns (tp Ai) (fun k => x k.1 k.2) (i.1, j)
      simp [mem_range.1 hj]
    refine ⟨u, uy, fun e' he w => ?_⟩
    --> e' : H1 Y;  he : e' = e - ∑ j ∈ ix nv, (ht (mu np Cx pr j)) (u j);  w : H1 Y
    let Φ : Mat →ₗ[ℝ] H1 Y := ⟨⟨fun C => ∑ j ∈ ix nv, ht (mu np C pr j) (u j), by intros; simp [mu, add_smul, sum_add_distrib]⟩, by intros; /-> ⊢ { toFun := fun C => ∑ j ∈ ix nv, (ht (mu np C pr j)) (u j), map_add' := ⋯ }.toFun (m✝ • x✝) = (RingHom.id ℝ) m✝ • { toFun := fun C => ∑ j ∈ ix nv, (ht (mu np C pr j)) (u j), map_add' := ⋯ }.toFun x✝ -/ simp [mu, mul_smul, smul_sum]⟩
    have Φd (C) : Φ C = ∑ j ∈ ix nv, ht (mu np C pr j) (u j) := rfl
    clear_value Φ
    have Φv (C) : hv (Φ C) = ∑ j ∈ ix nv, tn (mu np C (fun i => ov (pr i)) j) (u j) := by simp only [Φd, hv_sum, map_mu ov]
    have ΦT (C e) : TT e (Φ C) = ⟪hv e, ∑ j ∈ ix nv, tn (mu np C (fun i => oT (pr i)) j) (u j)⟫ := by simp only [Φd, TT_sum, map_mu oT]
    have Φs (C) : Φ (sft ns C) = ∑ i ∈ ix no, ht (mu np C pr i) (y i) := by
      rw [Φd, sum_ix, sum_ix]; refine sum_congr rfl fun m _ => ?_
      --> m : ℤ;  x✝ : m ∈ ms
      --> ⊢ ∑ i ∈ range (nv m.natAbs), (ht (mu np (sft ns C) pr (m, i))) (u (m, i)) = ∑ i ∈ range (no m.natAbs), (ht (mu np C pr (m, i))) (y (m, i))
      rw [sum_range_add, sum_eq_zero fun i hi => by simp [mu, sft, mem_range.1 hi]]; /-> ⊢ 0 + ∑ x ∈ range (no m.natAbs), (ht (mu np (sft ns C) pr (m, ns m.natAbs + x))) (u (m, ns m.natAbs + x)) = … -/ simp [mu, sft, uy]
    have gS (C C') : bq nv u u (mm np C (mm np C' S)) = ⟪hv (Φ C), hv (Φ C')⟫ := by rw [Φv, Φv, (B.hS.mul2 nv nv C C').bq1]
    have gV (C C') (A) (hA : A ∈ range 5) : bq nv u u (mm np C (mm np C' (V A))) = ⟪io (wN A) (hv (Φ C)), io (wN A) (hv (Φ C'))⟫ := by
      rw [Φv, Φv, ((B.hV A (mem_range.1 hA)).mul2 nv nv C C').bq]
    have gT (C C') : bq nv u u (mm np C (mm np C' T)) = TT (Φ C) (Φ C') := by rw [ΦT, Φv, (B.hT.mul2 nv nv C C').bq1]
    have gH (C C') : bq nv u u (mm np C (mm np C' H)) = hf (Φ C) (Φ C') := by
      let L : Mat →ₗ[ℝ] Mat := ⟨⟨fun G => mm np C (mm np C' G), by intros; ext; simp [mm, mul_add, sum_add_distrib]⟩, by intros; ext; /-> x✝² x✝¹ x✝ : ℕ  ⊢ { toFun := fun G => mm np C (mm np C' G), map_add' := ⋯ }.toFun (m✝ • x✝³) x✝² x✝¹ x✝ = ((RingHom.id ℝ) m✝ • { toFun := fun G => mm np C (mm np C' G), map_add' := ⋯ }.toFun x✝³) x✝² x✝¹ x✝ -/ simp [mm, mul_sum, mul_left_comm]⟩
      show bq nv u u (L H) = _
      --> ⊢ (bq nv u u) (L H) = (hf (Φ C)) (Φ C')
      simp only [eH, map_sub, map_sum, map_smul, hf_def]; congr 1; exact gT C C'; /-> ⊢ ∑ x ∈ range 5, Zs x • (bq nv u u) (L (V x)) = ∑ A ∈ range 5, Zs A * ⟪(io (wN A)) (hv (Φ C)), (io (wN A)) (hv (Φ C'))⟫ -/ exact sum_congr rfl fun A hA => congrArg _ (gV C C' A hA)
    rw [← Φd] at he
    --> he : e' = e - Φ Cx
    have orth (i) (hi : i ∈ ix ns) : ct (ov (mu np Cs pr i)) (hv e') = 0 := by
      rw [he, map_sub, map_sub, ← up i hi, Φv, map_mu ov, (B.hS.mul2 nv ns Cx Cs).symm.ct u hi, eA, sub_self]
    have b := hb Y e' w (by rintro _ ⟨i, hi, rfl⟩; /-> i : Ix;  hi : i ∈ ↑(ix ns)  ⊢ (ct ((fun i => ov (mu np Cs pr i)) i)) (hv e') = 0 -/ exact orth i hi)
    --> b : (1 + θ + θ1) * ∑ A ∈ range 5, Zs A * ‖(io ((dN (Rs A)).V.prod w1)) (hv e')‖ ^ 2 ≤ (1 - κ) * (TT e') e' + κ * (TT (e' - w)) (e' - w) + κ * Λ * ‖hv w‖ ^ 2 + (-ε - ω) * ‖hv e'‖ ^ 2
    have o2 : ⟪hv e', hv (Φ (mm ns Cb (tp Cs)))⟫ = 0 := by
      rw [real_inner_comm, Φd]; simp only [← mu_mu]; rw [mu_adj ht, hv_sum, sum_inner]
      --> ⊢ ∑ i ∈ ix ns, ⟪(tn (ov (mu np Cs pr i))) (mu nv (tp Cb) u i), hv e'⟫ = 0
      exact sum_eq_zero fun i hi => by rw [tn_ct, orth i hi, inner_zero_right]
    have p0 (i) (hi : i ∈ ix n0) : mu nv (tp At) u i = ct (ov (φ i)) (hv e) := by rw [up i (ix_mono h0 hi), hφ, mu, mu, hs _ _ (mem_ix.1 hi).2]
    have P := bq_psd (n := nv) hP u
    --> P : 0 ≤ (bq nv u u) (mm np (2 • Ca - Cx) (mm np Cx H) + mm np (2 • Ch - ε • Cx) (mm np Cx S) - ω⁻¹ • (mm np Ca (mm np Ca T2) + 2 • mm np Cz (mm np Ca T) + mm np Cz (mm np Cz S)) - θ1⁻¹ • ∑ A ∈ range 5, Zs A • (mm np Ca (mm np Ca (V A)) - 2 • mm np (CY A) (mm np Ca S) + mm np (CY A) (mm np (CY A) (R A))) - mm n0 At (mm n0 At ml) + mm no (sft ns idm) (mm no (sft ns idm) Γ) - mm ns Bt (mm ns Bt (dg d)))
    simp only [map_sub, map_add, map_smul, map_sum, smul_eq_mul] at P
    rw [← bq_mumu n0, ← bq_mumu no, ← bq_mumu ns, bq_congr p0, bq_congr (n := no) (u' := y) (fun i hi => by
      --> i : Ix;  hi : i ∈ ix no  ⊢ mu nv (tp (sft ns idm)) u i = y i
      rw [mu, sum_range_add, sum_eq_zero fun i hi => by simp [tp, sft, mem_range.1 hi]]; simp [tp, sft, uy, idm, (mem_ix.1 hi).2])] at P
    have e1 : bq ns (mu nv (tp Bt) u) (mu nv (tp Bt) u) (dg d) = ∑ i ∈ ix ns, d i.1.natAbs i.2 * ‖u i - if i ∈ ix n0 then ct (ov (φ i)) (hv e) else 0‖ ^ 2 := by
      rw [bq_mu]; refine sum_congr rfl fun i hi => ?_; rw [mem_ix] at hi
      --> i : Ix;  hi : i.1.natAbs < 20 ∧ i.2 < ns i.1.natAbs
      --> ⊢ ⟪mu nv (tp Bt) u i, mu ns (dg d) (mu nv (tp Bt) u) i⟫ = …
      have : mu nv (tp Bt) u i = u i - if i ∈ ix n0 then ct (ov (φ i)) (hv e) else 0 := by
        have l : i.2 < nv i.1.natAbs := Nat.lt_add_right _ hi.2
        split_ifs with k
        --> k : i ∈ ix n0  ⊢ mu nv (tp Bt) u i = u i - (ct (ov (φ i))) (hv e)
        · rw [← p0 i k]; /-> ⊢ mu nv (tp Bt) u i = u i - mu nv (tp At) u i -/ simp [mu, tp, eB, (mem_ix.1 k).2, sub_smul, idm, l]
        --> k : i ∉ ix n0  ⊢ mu nv (tp Bt) u i = u i - 0
        · simp only [mem_ix, hi.1, true_and] at k; /-> k : ¬i.2 < n0 i.1.natAbs -/ simp [mu, tp, eB, k, idm, l]
      rw [← this, mu.eq_1 ns]; /-> ⊢ ⟪mu nv (tp Bt) u i, ∑ p ∈ range (ns i.1.natAbs), dg d i.1.natAbs i.2 p • mu nv (tp Bt) u (i.1, p)⟫ = d i.1.natAbs i.2 * ‖mu nv (tp Bt) u i‖ ^ 2 -/ simp [dg, hi.2, inner_smul_right]
    have e2 : -(2 * (TT e' (Φ Ca) + ⟪hv e', hv (Φ Cz)⟫)) ≤ ω * ‖hv e'‖ ^ 2 +
        (bq nv u u (mm np Ca (mm np Ca T2)) + 2 * bq nv u u (mm np Cz (mm np Ca T)) + bq nv u u (mm np Cz (mm np Cz S))) / ω := by
      rw [gS, gT, ← (B.hT2.mul2 nv nv Ca Ca).bq1, ΦT, ΦT, ← inner_add_right, real_inner_comm _ (hv (Φ Cz)), ← real_inner_add_add_self, real_inner_self_eq_norm_sq]
      --> ⊢ -(2 * ⟪hv e', ∑ j ∈ ix nv, (tn (mu np Ca (fun i => oT (pr i)) j)) (u j) + hv (Φ Cz)⟫) ≤ ω * ‖hv e'‖ ^ 2 + ‖∑ i ∈ ix nv, (tn (mu np Ca (fun i => oT (pr i)) i)) (u i) + hv (Φ Cz)‖ ^ 2 / ω
      exact amgm' _ _ hω
    have e3 : 2 * (∑ A ∈ range 5, Zs A * ⟪io (wN A) (hv e'), io (wN A) (hv (Φ Ca))⟫ - ∑ A ∈ range 5, Zs A * ⟪hv e', hv (Φ (CY A))⟫) ≤ θ1 * ∑ A ∈ range 5, Zs A * ‖io (wN A) (hv e')‖ ^ 2 +
        θ1⁻¹ * ∑ A ∈ range 5, Zs A * (bq nv u u (mm np Ca (mm np Ca (V A))) - 2 * bq nv u u (mm np (CY A) (mm np Ca S)) + bq nv u u (mm np (CY A) (mm np (CY A) (R A)))) := by
      simp only [← sum_sub_distrib, mul_sum, ← sum_add_distrib]; refine sum_le_sum fun A hA => ?_
      --> A : ℕ;  hA : A ∈ range 5
      --> ⊢ 2 * (… - Zs A * ⟪hv e', hv (Φ (CY A))⟫) ≤ θ1 * (Zs A * ‖(io (wN A)) (hv e')‖ ^ 2) + θ1⁻¹ * (Zs A * …)
      have := mul_le_mul_of_nonneg_left (amgm (io (wN A) (hv e')) (io (wN A) (hv (Φ Ca) - (dN (Rs A)).l.m (hv (Φ (CY A))))) hθ1) (Zs_pos A).le
      --> this : Zs A * (2 * ⟪(io (wN A)) (hv e'), (io (wN A)) (hv (Φ Ca) - (dN (Rs A)).l.m (hv (Φ (CY A))))⟫) ≤ Zs A * (θ1 * ‖(io (wN A)) (hv e')‖ ^ 2 + ‖(io (wN A)) (hv (Φ Ca) - (dN (Rs A)).l.m (hv (Φ (CY A))))‖ ^ 2 / θ1)
      rw [wN_res, map_sub, inner_sub_right, wN_m, real_inner_comm _ (hv (Φ Ca)), div_eq_inv_mul] at this
      --> this : Zs A * (2 * (⟪(io (wN A)) (hv e'), (io (wN A)) (hv (Φ Ca))⟫ - ⟪hv e', hv (Φ (CY A))⟫)) ≤ Zs A * (θ1 * ‖(io (wN A)) (hv e')‖ ^ 2 + θ1⁻¹ * (⟪(io (wN A)) (hv (Φ Ca)), (io (wN A)) (hv (Φ Ca))⟫ - 2 * ⟪hv (Φ (CY A)), hv (Φ Ca)⟫ + ⟪(io ((dN (Rs A)).R.prod w1)) (hv (Φ (CY A))), (io ((dN (Rs A)).R.prod w1)) (hv (Φ (CY A)))⟫))
      rw [gV _ _ A hA, gS, ← ((B.hR A (mem_range.1 hA)).mul2 nv nv (CY A) (CY A)).bq, ← Φv]; /-> ⊢ … ≤ … + θ1⁻¹ * (Zs A * (⟪(io (wN A)) (hv (Φ Ca)), (io (wN A)) (hv (Φ Ca))⟫ - 2 * ⟪hv (Φ (CY A)), hv (Φ Ca)⟫ + ⟪(io ((dN (Rs A)).R.prod w1)) (hv (Φ (CY A))), (io ((dN (Rs A)).R.prod w1)) (hv (Φ (CY A)))⟫)) -/ linarith
    have e4 : ∑ i ∈ ix no, ht (φ i) (y i) = Φ Cx - Φ Ca := by rw [ea, map_sub, sub_sub_cancel, Φs]
    have e5 : ∑ i ∈ ix no, tn (ov (φ i)) (mu no h y i) = hv (Φ Ch) := by rw [eh, Φs]; simp only [← mu_mu]; rw [mu_adj ht, hv_sum]; /-> ⊢ ∑ i ∈ ix no, (tn (ov (φ i))) (mu no h y i) = ∑ i ∈ ix no, (tn (ov (mu np Cp pr i))) (mu no (tp (tp h)) y i) -/ rfl
    have e6 := congrArg (fun C => ⟪hv e', hv (Φ C)⟫) ez
    --> e6 : ⟪hv e', hv (Φ Cz)⟫ = ⟪hv e', hv (Φ (Ch - ε • Cx - ∑ A ∈ range 5, Zs A • CY A - mm ns Cb (tp Cs)))⟫
    simp only [map_sub, map_smul, map_sum, inner_sub_right, inner_sum, inner_smul_right, o2] at e6
    --> e6 : ⟪hv e', hv (Φ Cz)⟫ = ⟪hv e', hv (Φ Ch)⟫ - ε * ⟪hv e', hv (Φ Cx)⟫ - ∑ x ∈ range 5, Zs x * ⟪hv e', hv (Φ (CY x))⟫ - 0
    rw [gH, gS, e1] at P; rw [e4, e5, tr1]
    --> ⊢ 2 * ((hf e) (Φ Cx - Φ Ca) - ⟪hv e, hv (Φ Ch)⟫) + … + … + … ≤ (hf e) e - ε * ‖hv e‖ ^ 2 - (bq n0 (fun i => (ct (ov (φ i))) (hv e)) fun i => (ct (ov (φ i))) (hv e)) ml + (bq no y y) Γ
    generalize (fun i => ct (ov (φ i)) (hv e)) = m1 at *; generalize ∑ i ∈ ix ns, d i.1.natAbs i.2 * ‖u i - if i ∈ ix n0 then ct (ov (φ i)) (hv e) else 0‖ ^ 2 = m2 at *
    --> m1 : Ix → DF Y;  m2 : ℝ;  e1 : (bq ns (mu nv (tp Bt) u) (mu nv (tp Bt) u)) (dg d) = m2
    --> P : 0 ≤ (hf (Φ (2 • Ca - Cx))) (Φ Cx) + ⟪hv (Φ (2 • Ch - ε • Cx)), hv (Φ Cx)⟫ - ω⁻¹ * ((bq nv u u) (mm np Ca (mm np Ca T2)) + 2 * (bq nv u u) (mm np Cz (mm np Ca T)) + (bq nv u u) (mm np Cz (mm np Cz S))) - θ1⁻¹ * ∑ x ∈ range 5, Zs x * ((bq nv u u) (mm np Ca (mm np Ca (V x))) - 2 * (bq nv u u) (mm np (CY x) (mm np Ca S)) + (bq nv u u) (mm np (CY x) (mm np (CY x) (R x)))) - (bq n0 m1 m1) ml + (bq no y y) Γ - m2
    --> ⊢ … + m2 ≤ (hf e) e - ε * ‖hv e‖ ^ 2 - (bq n0 m1 m1) ml + (bq no y y) Γ
    rw [show e = e' + Φ Cx by rw [he]; /-> ⊢ e = e - Φ Cx + Φ Cx -/ abel]
    --> ⊢ 2 * ((hf (e' + Φ Cx)) (Φ Cx - Φ Ca) - ⟪hv (e' + Φ Cx), hv (Φ Ch)⟫) + … + … + m2 ≤ (hf (e' + Φ Cx)) (e' + Φ Cx) - ε * ‖hv (e' + Φ Cx)‖ ^ 2 - (bq n0 m1 m1) ml + (bq no y y) Γ
    have f1 := hf_def e' e'; have f2 := hf_def e' (Φ Ca)
    --> f1 : (hf e') e' = (TT e') e' - ∑ A ∈ range 5, Zs A * ⟪(io (wN A)) (hv e'), (io (wN A)) (hv e')⟫
    --> f2 : (hf e') (Φ Ca) = (TT e') (Φ Ca) - ∑ A ∈ range 5, Zs A * ⟪(io (wN A)) (hv e'), (io (wN A)) (hv (Φ Ca))⟫
    simp only [map_sub, map_add, map_smul, LinearMap.add_apply, LinearMap.sub_apply, LinearMap.smul_apply, smul_eq_mul, inner_add_left, inner_sub_left,
      real_inner_smul_left, norm_add_sq_real, real_inner_self_eq_norm_sq] at P b f1 ⊢
    --> P : 0 ≤ 2 * (hf (Φ Ca)) (Φ Cx) - (hf (Φ Cx)) (Φ Cx) + (2 * ⟪hv (Φ Ch), hv (Φ Cx)⟫ - ε * ‖hv (Φ Cx)‖ ^ 2) - … - … - (bq n0 m1 m1) ml + (bq no y y) Γ - m2
    --> b : … ≤ (1 - κ) * (TT e') e' + κ * ((TT e') e' - (TT w) e' - ((TT e') w - (TT w) w)) + κ * Λ * ‖hv w‖ ^ 2 + (-ε - ω) * ‖hv e'‖ ^ 2
    --> f1 : (hf e') e' = (TT e') e' - ∑ x ∈ range 5, Zs x * ‖(io (wN x)) (hv e')‖ ^ 2
    --> ⊢ 2 * ((hf e') (Φ Cx) + (hf (Φ Cx)) (Φ Cx) - ((hf e') (Φ Ca) + (hf (Φ Cx)) (Φ Ca)) - (⟪hv e', hv (Φ Ch)⟫ + ⟪hv (Φ Cx), hv (Φ Ch)⟫)) + … + … + m2 ≤ (hf e') e' + (hf (Φ Cx)) e' + ((hf e') (Φ Cx) + (hf (Φ Cx)) (Φ Cx)) - ε * (‖hv e'‖ ^ 2 + 2 * ⟪hv e', hv (Φ Cx)⟫ + ‖hv (Φ Cx)‖ ^ 2) - (bq n0 m1 m1) ml + (bq no y y) Γ
    rw [div_eq_inv_mul] at e2; rw [TT_symm w e'] at b
    --> e2 : … ≤ ω * ‖hv e'‖ ^ 2 + ω⁻¹ * …
    --> b : … ≤ (1 - κ) * (TT e') e' + κ * ((TT e') e' - (TT e') w - ((TT e') w - (TT w) w)) + κ * Λ * ‖hv w‖ ^ 2 + (-ε - ω) * ‖hv e'‖ ^ 2
    linarith [hf_symm (Φ Cx) e', hf_symm (Φ Cx) (Φ Ca), real_inner_comm (hv (Φ Cx)) (hv (Φ Ch))]
  have dp (i) (hi : i ∈ ix ns) : 0 < d i.1.natAbs i.2 := hd _ (mem_ix.1 hi).1 _ (mem_ix.1 hi).2
  constructor
  --> ⊢ ∀ (e : H1 Y) (y : Ix → DF Y), 2 * ((hf e) (∑ i ∈ ix no, (ht (φ i)) (y i)) - ⟪hv e, ∑ i ∈ ix no, (tn (ov (φ i))) (mu no h y i)⟫) ≤ tr1 n0 φ ε ml e + (bq no y y) Γ
  · intro e y; obtain ⟨u, -, k⟩ := key e y
    --> e : H1 Y;  y u : Ix → DF Y
    --> k : ∀ (e' : H1 Y), e' = e - ∑ j ∈ ix nv, (ht (mu np Cx pr j)) (u j) → ∀ (w : H1 Y), 2 * ((hf e) (∑ i ∈ ix no, (ht (φ i)) (y i)) - ⟪hv e, ∑ i ∈ ix no, (tn (ov (φ i))) (mu no h y i)⟫) + κ * (2 * (TT e') w - (TT w) w - Λ * ‖hv w‖ ^ 2) + θ * ∑ A ∈ range 5, Zs A * ‖(io (wN A)) (hv e')‖ ^ 2 + ∑ i ∈ ix ns, d i.1.natAbs i.2 * ‖u i - if i ∈ ix n0 then (ct (ov (φ i))) (hv e) else 0‖ ^ 2 ≤ tr1 n0 φ ε ml e + (bq no y y) Γ
    refine le_trans ?_ (k _ rfl 0)
    --> ⊢ … ≤ 2 * ((hf e) (∑ i ∈ ix no, (ht (φ i)) (y i)) - ⟪hv e, ∑ i ∈ ix no, (tn (ov (φ i))) (mu no h y i)⟫) + κ * (2 * (TT (e - ∑ j ∈ ix nv, (ht (mu np Cx pr j)) (u j))) 0 - (TT 0) 0 - Λ * ‖hv 0‖ ^ 2) + θ * ∑ A ∈ range 5, Zs A * ‖(io (wN A)) (hv (e - ∑ j ∈ ix nv, (ht (mu np Cx pr j)) (u j)))‖ ^ 2 + ∑ i ∈ ix ns, d i.1.natAbs i.2 * ‖u i - if i ∈ ix n0 then (ct (ov (φ i))) (hv e) else 0‖ ^ 2
    exact le_add_of_le_of_nonneg (le_add_of_le_of_nonneg (by simp) (mul_nonneg hθ.le (sum_nonneg fun A _ => mul_nonneg (Zs_pos A).le (sq_nonneg _))))
      (sum_nonneg fun i hi => mul_nonneg (dp i hi).le (sq_nonneg _))
  --> ⊢ ∀ (e w : H1 Y) (σ : ℕ → DF (X × Y)), 2 * ((TT e) w - ∑ A ∈ range 5, Zs A * ⟪(io (wN A)) (hv e), (io (wN A)) (σ A)⟫ - ⟪hv e, ∑ i ∈ ix n0, (tn (ov (φ i))) (LL (mu np Cx pr i) (hv w) σ)⟫) ≤ tr1 n0 φ ε ml e + ((TT w) w + Λ * ‖hv w‖ ^ 2) / κ + (∑ A ∈ range 5, Zs A * ‖(io (wN A)) (σ A)‖ ^ 2) / θ + ∑ i ∈ ix ns, ‖LL (mu np Cx pr i) (hv w) σ‖ ^ 2 / d i.1.natAbs i.2
  intro e w σ; obtain ⟨u, uy, k⟩ := key e 0
  --> e w : H1 Y;  σ : ℕ → DF (X × Y);  u : Ix → DF Y
  --> uy : ∀ (m : ℤ) (i : ℕ), u (m, ns m.natAbs + i) = 0 (m, i)
  --> k : ∀ (e' : H1 Y), e' = e - ∑ j ∈ ix nv, (ht (mu np Cx pr j)) (u j) → ∀ (w : H1 Y), 2 * ((hf e) (∑ i ∈ ix no, (ht (φ i)) (0 i)) - ⟪hv e, ∑ i ∈ ix no, (tn (ov (φ i))) (mu no h 0 i)⟫) + κ * (2 * (TT e') w - (TT w) w - Λ * ‖hv w‖ ^ 2) + θ * ∑ A ∈ range 5, Zs A * ‖(io (wN A)) (hv e')‖ ^ 2 + ∑ i ∈ ix ns, d i.1.natAbs i.2 * ‖u i - if i ∈ ix n0 then (ct (ov (φ i))) (hv e) else 0‖ ^ 2 ≤ tr1 n0 φ ε ml e + (bq no 0 0) Γ
  have s : ∑ j ∈ ix ns, ht (mu np Cx pr j) (u j) = ∑ j ∈ ix nv, ht (mu np Cx pr j) (u j) := by simp [sum_ix, nv, sum_range_add, uy]
  obtain ⟨e', he⟩ : ∃ e', e' = e - ∑ j ∈ ix ns, ht (mu np Cx pr j) (u j) := ⟨_, rfl⟩
  specialize k e' (s ▸ he) (κ⁻¹ • w)
  --> k : … + κ * (2 * (TT e') (κ⁻¹ • w) - (TT (κ⁻¹ • w)) (κ⁻¹ • w) - Λ * ‖hv (κ⁻¹ • w)‖ ^ 2) + … + … ≤ tr1 n0 φ ε ml e + (bq no 0 0) Γ
  have z (i) : mu no h (0 : Ix → DF Y) i = 0 := by simp [mu]
  simp only [z, Pi.zero_apply, map_zero, sum_const_zero, inner_zero_right, bq_def (n := no), mul_zero] at k
  --> k : 2 * (0 - 0) + … + … + … ≤ tr1 n0 φ ε ml e + 0
  rw [show κ * (2 * TT e' (κ⁻¹ • w) - TT (κ⁻¹ • w) (κ⁻¹ • w) - Λ * ‖hv (κ⁻¹ • w)‖ ^ 2) = 2 * TT e' w - (TT w w + Λ * ‖hv w‖ ^ 2) / κ by
    simp [norm_smul, abs_of_pos hκ]; field_simp; ring] at k
  --> k : 2 * (0 - 0) + (2 * (TT e') w - ((TT w) w + Λ * ‖hv w‖ ^ 2) / κ) + … + … ≤ tr1 n0 φ ε ml e + 0
  have a1 := sum_le_sum fun A (_ : A ∈ range 5) => mul_le_mul_of_nonneg_left (amgm' (io (wN A) (hv e')) (io (wN A) (σ A)) hθ) (Zs_pos A).le
  --> a1 : ∑ i ∈ range 5, Zs i * -(2 * ⟪(io (wN i)) (hv e'), (io (wN i)) (σ i)⟫) ≤ ∑ i ∈ range 5, Zs i * (θ * ‖(io (wN i)) (hv e')‖ ^ 2 + ‖(io (wN i)) (σ i)‖ ^ 2 / θ)
  have a2 := sum_le_sum fun i (hi : i ∈ ix ns) => amgm (u i - if i ∈ ix n0 then ct (ov (φ i)) (hv e) else 0) (LL (mu np Cx pr i) (hv w) σ) (dp i hi)
  --> a2 : ∑ i ∈ ix ns, 2 * ⟪u i - if i ∈ ix n0 then (ct (ov (φ i))) (hv e) else 0, LL (mu np Cx pr i) (hv w) σ⟫ ≤ ∑ i ∈ ix ns, (d i.1.natAbs i.2 * ‖u i - if i ∈ ix n0 then (ct (ov (φ i))) (hv e) else 0‖ ^ 2 + ‖LL (mu np Cx pr i) (hv w) σ‖ ^ 2 / d i.1.natAbs i.2)
  simp only [mul_add, mul_neg, mul_left_comm (Zs _), ← mul_div_assoc, sum_add_distrib, sum_neg_distrib, ← mul_sum, ← sum_div, inner_sub_left, sum_sub_distrib] at a1 a2
  --> a1 : -(2 * ∑ i ∈ range 5, Zs i * …) ≤ θ * ∑ i ∈ range 5, Zs i * ‖(io (wN i)) (hv e')‖ ^ 2 + (∑ i ∈ range 5, Zs i * ‖(io (wN i)) (σ i)‖ ^ 2) / θ
  --> a2 : 2 * (∑ x ∈ ix ns, ⟪u x, LL (mu np Cx pr x) (hv w) σ⟫ - ∑ x ∈ ix ns, ⟪if x ∈ ix n0 then (ct (ov (φ x))) (hv e) else 0, LL (mu np Cx pr x) (hv w) σ⟫) ≤ ∑ x ∈ ix ns, d x.1.natAbs x.2 * ‖u x - if x ∈ ix n0 then (ct (ov (φ x))) (hv e) else 0‖ ^ 2 + ∑ x ∈ ix ns, ‖LL (mu np Cx pr x) (hv w) σ‖ ^ 2 / d x.1.natAbs x.2
  have a3 : ⟪hv e, ∑ i ∈ ix n0, tn (ov (φ i)) (LL (mu np Cx pr i) (hv w) σ)⟫ = ∑ i ∈ ix ns, ⟪if i ∈ ix n0 then ct (ov (φ i)) (hv e) else 0, LL (mu np Cx pr i) (hv w) σ⟫ := by
    rw [inner_sum]; refine sum_subset_zero_on_sdiff (ix_mono h0) (fun i hi => by simp [(mem_sdiff.1 hi).2]) fun i hi => ?_
    --> i : Ix;  hi : i ∈ ix n0  ⊢ ⟪hv e, …⟫ = …
    rw [if_pos hi, real_inner_comm, tn_ct, real_inner_comm]
  have a4 : TT (e - e') w - ∑ A ∈ range 5, Zs A * ⟪io (wN A) (hv (e - e')), io (wN A) (σ A)⟫ = ∑ i ∈ ix ns, ⟪u i, LL (mu np Cx pr i) (hv w) σ⟫ := by
    simp only [he, sub_sub_cancel, map_sum, LinearMap.sum_apply, TT_ht, hv_ht, sum_inner, tn_ct, tn_ctw, LL, inner_sub_right, inner_sum, inner_smul_right, sum_sub_distrib, mul_sum]
    --> ⊢ ∑ x ∈ ix ns, ⟪u x, (ct (oT (mu np Cx pr x))) (hv w)⟫ - ∑ x ∈ range 5, ∑ i ∈ ix ns, Zs x * ⟪u i, ((ctw (dN (Rs x)).V) (ov (mu np Cx pr i))) (σ x)⟫ = ∑ x ∈ ix ns, ⟪u x, (ct (oT (mu np Cx pr x))) (hv w)⟫ - ∑ x ∈ ix ns, ∑ x_1 ∈ range 5, Zs x_1 * ⟪u x, ((ctw (dN (Rs x_1)).V) (ov (mu np Cx pr x))) (σ x_1)⟫
    rw [sum_comm]
  simp only [map_sub, LinearMap.sub_apply, inner_sub_left, mul_sub, sum_sub_distrib] at a4
  --> a4 : (TT e) w - (TT e') w - (∑ x ∈ range 5, Zs x * ⟪(io (wN x)) (hv e), (io (wN x)) (σ x)⟫ - ∑ x ∈ range 5, Zs x * ⟪(io (wN x)) (hv e'), (io (wN x)) (σ x)⟫) = …
  linarith
end QC
end

noncomputable section
namespace QC
open MeasureTheory ComplexConjugate Real Finset
open scoped RealInnerProductSpace
set_option maxHeartbeats 1600000
noncomputable abbrev P2 := X × X
noncomputable abbrev Om := P2 × P2
noncomputable abbrev Y3 := X × P2
variable {ι κ : Type}

noncomputable def Iso.copy {Y : Type} [NormedAddCommGroup Y] [MeasureSpace Y] (a : Iso Y Y) (f : Y → Y) (h : f = a.e) : Iso Y Y :=
  ⟨⟨⟨f, a.e.symm, by subst h; exact a.e.left_inv, by subst h; exact a.e.right_inv⟩, by subst h; exact a.e.measurable, a.e.symm.measurable⟩, by subst h; exact a.mp, by subst h; /-> ⊢ ∀ (x : Y), ‖{ toFun := ⇑a.e, invFun := ⇑a.e.symm, left_inv := ⋯, right_inv := ⋯, measurable_toFun := ⋯, measurable_invFun := ⋯ } x‖ = ‖x‖ -/ exact a.no⟩
noncomputable def iMid : Iso Y3 Y3 := ((iAs.symm.trans iSw.l).trans iAs).copy (fun x => (x.2.1, x.1, x.2.2)) rfl
noncomputable def iLift (a : Iso Y3 Y3) : Iso Om Om := ((iAs.trans a.r).trans iAs.symm).copy (fun x => ((x.1.1, (a.e (x.1.2, x.2)).1), (a.e (x.1.2, x.2)).2)) rfl
noncomputable def pa : DF Om →ₗ[ℝ] DF Om := iSw.l.c
noncomputable def pb : DF Om →ₗ[ℝ] DF Om := (iLift iMid).c
noncomputable def pc : DF Om →ₗ[ℝ] DF Om := (iLift iSw.r).c
noncomputable def i24 : Iso Y3 Y3 := ((iMid.trans iSw.r).trans iMid).copy (fun x => (x.2.2, x.2.1, x.1)) rfl
noncomputable def pt : DF Om →ₗ[ℝ] DF Om := (iLift i24).c
noncomputable def ps : DF Om →ₗ[ℝ] DF Om := iSw.c
@[simp] lemma pa_apply (e x) : pa e x = e ((x.1.2, x.1.1), x.2) := (rfl)
@[simp] lemma pb_apply (e x) : pb e x = e ((x.1.1, x.2.1), (x.1.2, x.2.2)) := (rfl)
@[simp] lemma pc_apply (e x) : pc e x = e (x.1, (x.2.2, x.2.1)) := (rfl)
@[simp] lemma pt_apply (e x) : pt e x = e ((x.1.1, x.2.2), (x.2.1, x.1.2)) := (rfl)
@[simp] lemma ps_apply (e x) : ps e x = e (x.2, x.1) := (rfl)
lemma pa_inner (e f) : ⟪pa e, pa f⟫ = ⟪e, f⟫ := Iso.inner ..
lemma pb_inner (e f) : ⟪pb e, pb f⟫ = ⟪e, f⟫ := Iso.inner ..
lemma pc_inner (e f) : ⟪pc e, pc f⟫ = ⟪e, f⟫ := Iso.inner ..
lemma pt_inner (e f) : ⟪pt e, pt f⟫ = ⟪e, f⟫ := Iso.inner ..
lemma ps_inner (e f) : ⟪ps e, ps f⟫ = ⟪e, f⟫ := Iso.inner ..
lemma sw_inner (e f) : ⟪sw e, sw f⟫ = ⟪e, f⟫ := Iso.inner ..
lemma pa_pa (e) : pa (pa e) = e := by ext; /-> x✝ : Om  ⊢ (pa (pa e)) x✝ = e x✝ -/ simp
lemma pa_adj (e f) : ⟪pa e, f⟫ = ⟪e, pa f⟫ := by rw [← pa_inner, pa_pa]
lemma pa_norm (e) : ‖pa e‖ = ‖e‖ := by simp only [norm_eq_sqrt_real_inner, pa_inner]
lemma pb_pb (e) : pb (pb e) = e := by ext; /-> x✝ : Om  ⊢ (pb (pb e)) x✝ = e x✝ -/ simp
lemma pb_adj (e f) : ⟪pb e, f⟫ = ⟪e, pb f⟫ := by rw [← pb_inner, pb_pb]
lemma pb_norm (e) : ‖pb e‖ = ‖e‖ := by simp only [norm_eq_sqrt_real_inner, pb_inner]
lemma pc_pc (e) : pc (pc e) = e := by ext; /-> x✝ : Om  ⊢ (pc (pc e)) x✝ = e x✝ -/ simp
lemma pc_adj (e f) : ⟪pc e, f⟫ = ⟪e, pc f⟫ := by rw [← pc_inner, pc_pc]
lemma pc_norm (e) : ‖pc e‖ = ‖e‖ := by simp only [norm_eq_sqrt_real_inner, pc_inner]
lemma pt_pt (e) : pt (pt e) = e := by ext; /-> x✝ : Om  ⊢ (pt (pt e)) x✝ = e x✝ -/ simp
lemma pt_adj (e f) : ⟪pt e, f⟫ = ⟪e, pt f⟫ := by rw [← pt_inner, pt_pt]
lemma pt_norm (e) : ‖pt e‖ = ‖e‖ := by simp only [norm_eq_sqrt_real_inner, pt_inner]
lemma ps_ps (e) : ps (ps e) = e := by ext; /-> x✝ : Om  ⊢ (ps (ps e)) x✝ = e x✝ -/ simp
lemma ps_adj (e f) : ⟪ps e, f⟫ = ⟪e, ps f⟫ := by rw [← ps_inner, ps_ps]
lemma ps_norm (e) : ‖ps e‖ = ‖e‖ := by simp only [norm_eq_sqrt_real_inner, ps_inner]
lemma pa_tn (f g) : pa (tn f g) = tn (sw f) g := (rfl)
lemma pc_tn (f g) : pc (tn f g) = tn f (sw g) := (rfl)
lemma ps_tn (f g) : ps (tn f g) = tn g f := iSw_tn f g
lemma sw_tn (f g) : sw (tn f g) = tn g f := iSw_tn f g
@[simp] lemma sw_sw (f) : sw (sw f) = f := rfl
lemma pb_tn (a b c d) : pb (tn (tn a b) (tn c d)) = tn (tn a c) (tn b d) := by ext; simp; /-> x✝ : Om  ⊢ a x✝.1.1 * b x✝.2.1 * (c x✝.1.2 * d x✝.2.2) = a x✝.1.1 * c x✝.1.2 * (b x✝.2.1 * d x✝.2.2) -/ ring
lemma pt_tn (a b c d) : pt (tn (tn a b) (tn c d)) = tn (tn a d) (tn c b) := by ext; simp; /-> x✝ : Om  ⊢ a x✝.1.1 * b x✝.2.2 * (c x✝.2.1 * d x✝.1.2) = a x✝.1.1 * d x✝.1.2 * (c x✝.2.1 * b x✝.2.2) -/ ring
noncomputable abbrev wV : Wt Om := dE.V.prod w1
lemma pa_V (e f) : ⟪io wV (pa e), io wV (pa f)⟫ = ⟪io wV e, io wV f⟫ :=
  Iso.io _ _ _ (fun x => by show dE.V.w x.1 * 1 = dE.V.w (x.1.2, x.1.1) * 1; simp [norm_sub_rev]) _ _
lemma pc_V (e f) : ⟪io wV (pc e), io wV (pc f)⟫ = ⟪io wV e, io wV f⟫ := Iso.io _ _ _ (fun _ => rfl) _ _
lemma sw_K (k e f) : ⟪io (dE.K k) (sw e), io (dE.K k) (sw f)⟫ = ⟪io (dE.K k) e, io (dE.K k) f⟫ :=
  Iso.io _ _ _ (fun x => by show _ = (dE.K k).w (x.2, x.1); unfold Ds.K; split_ifs <;> simp [norm_sub_rev]) _ _
section
variable {e f : DF Om}
lemma Sm_pa (h : e ∈ Sm _) : pa e ∈ Sm _ := Sm_iso _ ⟨fun _ _ => rfl, fun _ _ => rfl⟩ h
lemma Sm_pb (h : e ∈ Sm _) : pb e ∈ Sm _ := Sm_iso _ ⟨fun _ _ => rfl, fun _ _ => rfl⟩ h
lemma Sm_pc (h : e ∈ Sm _) : pc e ∈ Sm _ := Sm_iso _ ⟨fun _ _ => rfl, fun _ _ => rfl⟩ h
lemma Sm_pt (h : e ∈ Sm _) : pt e ∈ Sm _ := by
  rw [show pt e = pb (pc (pb e)) by ext; simp]; /-> ⊢ pb (pc (pb e)) ∈ Sm Om -/ exact Sm_pb (Sm_pc (Sm_pb h))
lemma Sm_ps (h : e ∈ Sm _) : ps e ∈ Sm _ := Sm_iso _ ⟨fun _ _ => rfl, fun _ _ => rfl⟩ h
lemma Sm_un (h : e ∈ Sm _) : un e ∈ Sm _ := Sm_iso _ ⟨fun _ _ => rfl, fun _ _ => rfl⟩ h
noncomputable def U1 : DF Om →ₗ[ℝ] H1 Y3 := up ∘ₗ un
lemma hv_U1 (h : e ∈ Sm _) : hv (U1 e) = un e := (Sm_up (Sm_un h)).1
lemma U1_eq {x} (h : un e = hv x) : U1 e = x := by simp [U1, h]
noncomputable def h1 : DF Om →ₗ[ℝ] DF Om →ₗ[ℝ] ℝ := hf.compl₁₂ U1 U1
lemma h1_def : h1 e f = hf (U1 e) (U1 f) := rfl
lemma h1_symm (e f) : h1 e f = h1 f e := hf_symm _ _
lemma h1_lift (a) (h : e ∈ Sm _) (k : f ∈ Sm _) : h1 ((iLift a).c e) ((iLift a).c f) = h1 e f := by
  have t {e} (h : e ∈ Sm _) : U1 ((iLift a).c e) = hr a (U1 e) := U1_eq (by rw [hv_hr, hv_U1 h]; /-> h✝ : e✝ ∈ Sm Om  ⊢ un ((iLift a).c e) = a.r.c (un e) -/ rfl)
  rw [h1_def, t h, t k, hf_hr]; /-> ⊢ (hf (U1 e)) (U1 f) = (h1 e) f -/ rfl
lemma h1_pb (h : e ∈ Sm _) (k : f ∈ Sm _) : h1 (pb e) (pb f) = h1 e f := h1_lift _ h k
lemma h1_pc (h : e ∈ Sm _) (k : f ∈ Sm _) : h1 (pc e) (pc f) = h1 e f := h1_lift _ h k
lemma h1_pt (h : e ∈ Sm _) (k : f ∈ Sm _) : h1 (pt e) (pt f) = h1 e f := h1_lift _ h k
noncomputable def HH : DF Om →ₗ[ℝ] DF Om →ₗ[ℝ] ℝ := (4:ℝ) • h1 + (4:ℝ) • (innerₗ _).compl₁₂ (io wV) (io wV) + (2:ℝ) • (innerₗ _).compl₁₂ (io wV ∘ₗ pb) (io wV ∘ₗ pb)
lemma HH_def (e f) : HH e f = 4 * h1 e f + 4 * ⟪io wV e, io wV f⟫ + 2 * ⟪io wV (pb e), io wV (pb f)⟫ := rfl
lemma HH_symm (e f) : HH e f = HH f e := by rw [HH_def, HH_def, h1_symm, real_inner_comm (io wV e), real_inner_comm (io wV (pb e))]
attribute [irreducible] HH h1 U1

/-- Smooth Pauli functions with spin-flip parity `s`. -/
noncomputable def Pa (s : ℝ) : Submodule ℝ (DF Om) where
  carrier := {e | e ∈ Sm _ ∧ pt e = -e ∧ pa e = s • pc e}
  zero_mem' := by simp
  add_mem' a b := ⟨add_mem a.1 b.1, by simp [a.2.1, b.2.1, add_comm], by simp [a.2.2, b.2.2]⟩
  smul_mem' c _ a := ⟨Submodule.smul_mem _ _ a.1, by simp [a.2.1], by simp [a.2.2, smul_comm c s]⟩
noncomputable def Sg : Submodule ℝ (DF Om) where
  carrier := {e | e ∈ Pa 1 ∧ pb e = e - pc e}
  zero_mem' := by simp
  add_mem' a b := ⟨add_mem a.1 b.1, by simp [a.2, b.2]; /-> ⊢ a✝ - pc a✝ + (b✝ - pc b✝) = a✝ + b✝ - (pc a✝ + pc b✝) -/ abel⟩
  smul_mem' c _ a := ⟨Submodule.smul_mem _ _ a.1, by simp [a.2, smul_sub]⟩
lemma Sg_sm (h : e ∈ Sg) : e ∈ Sm _ := h.1.1
lemma Sg_t (h : e ∈ Sg) : pt e = -e := h.1.2.1
lemma Sg_a (h : e ∈ Sg) : pa e = pc e := by simpa using h.1.2.2
lemma Sg_b (h : e ∈ Sg) : pb e = e - pc e := h.2
lemma Pa_pt {s} (h : e ∈ Pa s) : (∀ a b c d, e ((a, d), (c, b)) = -e ((a, b), (c, d))) ∧ (∀ a b c d, e ((b, a), (d, c)) = s * e ((a, b), (c, d))) ∧
    ∀ a b c d, e ((c, b), (a, d)) = -e ((a, b), (c, d)) := by
  have A (a b c d) : e ((a, d), (c, b)) = -e ((a, b), (c, d)) := congrArg (· ((a, b), (c, d))) h.2.1
  have B (a b c d) : e ((b, a), (d, c)) = s * e ((a, b), (c, d)) := congrArg (· ((a, b), (d, c))) h.2.2
  exact ⟨A, B, fun a b c d => by rw [B, A, B b a]; /-> a b c d : X  ⊢ ↑s * -e ((b, a), d, c) = -(↑s * e ((b, a), d, c)) -/ ring⟩
lemma Pa_s {s} (h : e ∈ Pa s) : ps e = e := by
  obtain ⟨A, -, C⟩ := Pa_pt h; ext ⟨⟨a, b⟩, c, d⟩; /-> A : ∀ (a b c d : X), e ((a, d), c, b) = -e ((a, b), c, d);  C : ∀ (a b c d : X), e ((c, b), a, d) = -e ((a, b), c, d);  a b c d : X  ⊢ (ps e) ((a, b), c, d) = e ((a, b), c, d) -/ rw [ps_apply, A, C, neg_neg]
lemma Pa_ab {s} (h : e ∈ Pa s) : pa (pb e) = -pb e := DF.ext fun _ => (Pa_pt h).2.2 ..
lemma Sg_s (h : e ∈ Sg) : ps e = e := Pa_s h.1
lemma Sg_mk {P : DF Om} (h : P ∈ Sm _) (a : pa P = P) (s : ps P = P) : P - pt P ∈ Sg := by
  have A (a' b c) : P ((b, a'), c) = P ((a', b), c) := congrArg (· ((a', b), c)) a
  have S (a b) : P (b, a) = P (a, b) := congrArg (· (a, b)) s
  have B (c a b) : P (c, (b, a)) = P (c, (a, b)) := by rw [S, A, S]
  refine ⟨⟨sub_mem h (Sm_pt h), ?_, ?_⟩, ?_⟩ <;> ext ⟨⟨a, b⟩, c, d⟩ <;> simp
  --> a b c d : X  ⊢ P ((b, a), c, d) - P ((b, d), c, a) = P ((a, b), d, c) - P ((a, c), d, b)
  · rw [A a b, B _ c d, S (c, a), A a c, B _ d b]
  --> a b c d : X
  --> ⊢ P ((a, c), b, d) - P ((a, d), b, c) = P ((a, b), c, d) - P ((a, d), c, b) - (P ((a, b), d, c) - P ((a, c), d, b))
  · rw [B _ c d, B _ d b, B _ c b]; /-> ⊢ P ((a, c), d, b) - P ((a, d), c, b) = P ((a, b), c, d) - P ((a, d), c, b) - (P ((a, b), c, d) - P ((a, c), d, b)) -/ ring
end

/-- The electron repulsion against a finite model of it. -/
noncomputable def rm : DF Om →ₗ[ℝ] DF Om := (dE.l (Y := P2)).m
lemma rm_tn (f g) : rm (tn f g) = tn (dE.m f) g := DF.ext fun _ => (mul_assoc _ _ _).symm
lemma V_rm (e f) : ⟪io wV e, io wV (rm f)⟫ = ⟪e, f⟫ := dE.l.Vm e f
noncomputable def Yop (s : Finset ι) (b : ι → DF P2) (Y : ι → ι → ℝ) (e : DF Om) : DF Om := ∑ i ∈ s, tn (b i) (∑ j ∈ s, Y i j • ct (b j) e)
noncomputable def L2 (s : Finset ι) (b : ι → DF P2) (e : DF Om) := qf s (fun i => ct (b i) e) (fun i => ct (b i) e)
noncomputable def Dl (s : Finset ι) (b : ι → DF P2) (Y : ι → ι → ℝ) (e : DF Om) := ‖io wV (e - rm (Yop s b Y e))‖ ^ 2
lemma Yop_inner (s : Finset ι) (b Y e f) : ⟪Yop s b Y e, f⟫ = qf s (fun i => ct (b i) f) (fun i => ct (b i) e) Y := by
  rw [Yop, sum_inner, qf_def]; /-> ⊢ ∑ i ∈ s, ⟪(tn (b i)) (∑ j ∈ s, Y i j • (ct (b j)) e), f⟫ = ∑ i ∈ s, ∑ j ∈ s, Y i j * ⟪(ct (b i)) f, (ct (b j)) e⟫ -/ simp only [tn_ct, inner_sum, real_inner_smul_right, real_inner_comm (ct _ f)]
lemma Dl_eq (s : Finset ι) (b Y e) (R : ι → ι → ℝ) (hR : ∀ i ∈ s, ∀ j ∈ s, cip dE.R (b i) (b j) = R i j) :
    Dl s b Y e = ⟪io wV e, io wV e⟫ - L2 s b e fun i j => 2 * Y i j - ∑ k ∈ s, Y k i * ∑ l ∈ s, Y l j * R k l := by
  rw [Dl, map_sub, norm_sub_sq_real, ← real_inner_self_eq_norm_sq, ← real_inner_self_eq_norm_sq, V_rm, V_rm, real_inner_comm _ e, Yop_inner, real_inner_comm _ (rm _)]
  --> ⊢ ⟪(io wV) e, (io wV) e⟫ - 2 * (qf s (fun i => (ct (b i)) e) fun i => (ct (b i)) e) Y + ⟪Yop s b Y e, rm (Yop s b Y e)⟫ = …
  have : ⟪Yop s b Y e, rm (Yop s b Y e)⟫ = L2 s b e fun i j => ∑ k ∈ s, Y k i * ∑ l ∈ s, Y l j * R k l := by
    rw [Yop, map_sum, inner_ss, sum2_congr fun i hi j hj => by rw [rm_tn, tn_tn ((dE.cipm _ _).trans (hR i hi j hj)), inner_ss]]
    --> ⊢ ∑ i ∈ s, ∑ j ∈ s, R i j * ∑ i_1 ∈ s, ∑ j_1 ∈ s, ⟪Y i i_1 • (ct (b i_1)) e, Y j j_1 • (ct (b j_1)) e⟫ = …
    simp only [L2, qf_def, real_inner_smul_left, real_inner_smul_right, mul_sum, sum_mul]
    --> ⊢ ∑ x ∈ s, ∑ x_1 ∈ s, ∑ x_2 ∈ s, ∑ i ∈ s, R x x_1 * (Y x_1 i * (Y x x_2 * ⟪(ct (b x_2)) e, (ct (b i)) e⟫)) = ∑ x ∈ s, ∑ x_1 ∈ s, ∑ x_2 ∈ s, ∑ i ∈ s, Y x_2 x * (Y i x_1 * R x_2 i) * ⟪(ct (b x)) e, (ct (b x_1)) e⟫
    rw [sum_comm_cycle]; refine sum_congr rfl fun i _ => ?_; rw [sum_comm_cycle]; congr! 3; /-> i : ι;  x✝³ : i ∈ s;  x✝² : ι;  a✝² : x✝² ∈ s;  x✝¹ : ι;  a✝¹ : x✝¹ ∈ s;  x✝ : ι;  a✝ : x✝ ∈ s  ⊢ R x✝¹ x✝ * (Y x✝ x✝² * (Y x✝¹ i * ⟪(ct (b i)) e, (ct (b x✝²)) e⟫)) = Y x✝¹ i * (Y x✝ x✝² * R x✝¹ x✝) * ⟪(ct (b i)) e, (ct (b x✝²)) e⟫ -/ ring
  rw [this]; simp only [L2, qf_def, sub_mul, sum_sub_distrib, mul_assoc (2:ℝ), ← mul_sum]; /-> ⊢ ⟪(io wV) e, (io wV) e⟫ - 2 * ∑ i ∈ s, ∑ j ∈ s, Y i j * ⟪(ct (b i)) e, (ct (b j)) e⟫ + ∑ i ∈ s, ∑ j ∈ s, (∑ k ∈ s, Y k i * ∑ l ∈ s, Y l j * R k l) * ⟪(ct (b i)) e, (ct (b j)) e⟫ = ⟪(io wV) e, (io wV) e⟫ - (2 * ∑ i ∈ s, ∑ i_1 ∈ s, Y i i_1 * ⟪(ct (b i)) e, (ct (b i_1)) e⟫ - ∑ x ∈ s, ∑ x_1 ∈ s, (∑ k ∈ s, Y k x * ∑ l ∈ s, Y l x_1 * R k l) * ⟪(ct (b x)) e, (ct (b x_1)) e⟫) -/ ring
lemma Dl_le (s : Finset ι) [DecidableEq ι] (b Y) (hb : ON s b) (C : ℝ) (hC : 0 < C)
    (hY : PSD s fun i j => (if i = j then C ^ 2 else 0) - ∑ k ∈ s, Y k i * Y k j) (e σ : DF Om) :
    |⟪io wV e, io wV σ⟫| ≤ √(Dl s b Y e) * ‖io wV σ‖ + ‖e‖ * (C * ‖Pr s b σ‖) := by
  have a : ‖Yop s b Y e‖ ≤ C * ‖e‖ := by
    refine le_of_sq_le_sq ?_ (by positivity)
    --> ⊢ ‖Yop s b Y e‖ ^ 2 ≤ (C * ‖e‖) ^ 2
    have := hY.qf fun i => ct (b i) e
    --> this : 0 ≤ (qf s (fun i => (ct (b i)) e) fun i => (ct (b i)) e) fun i j => (if i = j then C ^ 2 else 0) - ∑ k ∈ s, Y k i * Y k j
    simp +contextual only [qf_def, sub_mul, sum_sub_distrib, ite_mul, zero_mul, sum_ite_eq, if_true, ← mul_sum, real_inner_self_eq_norm_sq, sub_nonneg] at this
    --> this : ∑ x ∈ s, ∑ x_1 ∈ s, (∑ k ∈ s, Y k x * Y k x_1) * ⟪(ct (b x)) e, (ct (b x_1)) e⟫ ≤ C ^ 2 * ∑ i ∈ s, ‖(ct (b i)) e‖ ^ 2
    refine le_trans (le_of_eq ?_) (this.trans (by rw [mul_pow]; gcongr; /-> ⊢ ∑ i ∈ s, ‖(ct (b i)) e‖ ^ 2 ≤ ‖e‖ ^ 2 -/ exact hb.bessel e))
    --> ⊢ ‖Yop s b Y e‖ ^ 2 = ∑ x ∈ s, ∑ x_1 ∈ s, (∑ k ∈ s, Y k x * Y k x_1) * ⟪(ct (b x)) e, (ct (b x_1)) e⟫
    rw [← real_inner_self_eq_norm_sq, Yop, hb.inner]; simp only [inner_ss, sum_mul, real_inner_smul_left, real_inner_smul_right]
    --> ⊢ ∑ x ∈ s, ∑ x_1 ∈ s, ∑ x_2 ∈ s, Y x x_2 * (Y x x_1 * ⟪(ct (b x_1)) e, (ct (b x_2)) e⟫) = ∑ x ∈ s, ∑ x_1 ∈ s, ∑ i ∈ s, Y i x * Y i x_1 * ⟪(ct (b x)) e, (ct (b x_1)) e⟫
    symm; rw [sum_comm_cycle]; congr! 3; /-> x✝² : ι;  a✝² : x✝² ∈ s;  x✝¹ : ι;  a✝¹ : x✝¹ ∈ s;  x✝ : ι;  a✝ : x✝ ∈ s  ⊢ Y x✝² x✝¹ * Y x✝² x✝ * ⟪(ct (b x✝¹)) e, (ct (b x✝)) e⟫ = Y x✝² x✝ * (Y x✝² x✝¹ * ⟪(ct (b x✝¹)) e, (ct (b x✝)) e⟫) -/ ring
  have : ⟪io wV e, io wV σ⟫ = ⟪io wV (e - rm (Yop s b Y e)), io wV σ⟫ + ⟪Yop s b Y e, Pr s b σ⟫ := by
    rw [map_sub, inner_sub_left, real_inner_comm _ (io wV (rm _)), V_rm, ← Pr_adj, real_inner_comm _ σ]
    --> ⊢ ⟪(io wV) e, (io wV) σ⟫ = ⟪(io wV) e, (io wV) σ⟫ - ⟪Yop s b Y e, σ⟫ + ⟪(Pr s b) (Yop s b Y e), σ⟫
    have : Pr s b (Yop s b Y e) = Yop s b Y e := by rw [Pr_def]; /-> ⊢ ∑ i ∈ s, (tn (b i)) ((ct (b i)) (Yop s b Y e)) = Yop s b Y e -/ exact sum_congr rfl fun i hi => by rw [Yop, hb.ct _ hi]
    rw [this]; /-> ⊢ ⟪(io wV) e, (io wV) σ⟫ = ⟪(io wV) e, (io wV) σ⟫ - ⟪Yop s b Y e, σ⟫ + ⟪Yop s b Y e, σ⟫ -/ ring
  rw [this, Dl, sqrt_sq (norm_nonneg _)]
  --> ⊢ |⟪(io wV) (e - rm (Yop s b Y e)), (io wV) σ⟫ + ⟪Yop s b Y e, (Pr s b) σ⟫| ≤ ‖(io wV) (e - rm (Yop s b Y e))‖ * ‖(io wV) σ‖ + ‖e‖ * (C * ‖(Pr s b) σ‖)
  refine (abs_add_le _ _).trans (add_le_add (abs_real_inner_le_norm _ _) ((abs_real_inner_le_norm _ _).trans ?_))
  --> ⊢ ‖Yop s b Y e‖ * ‖(Pr s b) σ‖ ≤ ‖e‖ * (C * ‖(Pr s b) σ‖)
  exact (mul_le_mul_of_nonneg_right a (norm_nonneg _)).trans_eq (by ring)

noncomputable def pp (φ : ι → DF X) (i : ι × ι) : DF P2 := tn (φ i.1) (φ i.2)
noncomputable def L1 (s : Finset ι) (φ : ι → DF X) (e : DF Om) := qf s (fun i => ct (φ i) (un e)) (fun i => ct (φ i) (un e))
lemma ct_pa (f : DF P2) (e) : ct f (pa e) = ct (sw f) e := DF.ext fun y => iSw.cip w1 w1 (fun _ => rfl) (sw f) (sl e y)
lemma ct_pc (f : DF P2) (e) : ct f (pc e) = sw (ct f e) := (rfl)
/-- The operator |a⟩⟨b| on the first electron. -/
noncomputable def EE (a b : DF X) : DF Om →ₗ[ℝ] DF Om := nu ∘ₗ tn a ∘ₗ ct b ∘ₗ un
lemma EE_inner (a b e f) : ⟪EE a b e, f⟫ = ⟪ct b (un e), ct a (un f)⟫ := by rw [← un_inner, ← tn_ct]; /-> ⊢ ⟪un ((EE a b) e), un f⟫ = ⟪(tn a) ((ct b) (un e)), un f⟫ -/ rfl
lemma EE_pb (a b e) : EE a b (pb e) = pb (EE a b e) := (rfl)
lemma EE_pc (a b e) : EE a b (pc e) = pc (EE a b e) := (rfl)
lemma EE_pt (a b e) : EE a b (pt e) = pt (EE a b e) := (rfl)
lemma EE_ct (a c d e) : ct a (un (pa (EE c d e))) = tn c (ct (tn d a) e) := by
  rw [← ct_ct]; ext ⟨x, y⟩; /-> x : X;  y : P2  ⊢ ((ct a) (un (pa ((EE c d) e)))) (x, y) = ((tn c) ((ct a) ((ct d) (un e)))) (x, y) -/ exact cip_cm w1 (c x) a (sl (ct d (un e)) y)
lemma EE_two (a b c d e f) : ⟪EE a b e, pa (EE c d f)⟫ = ⟪ct (tn b c) e, ct (tn d a) f⟫ := by
  rw [EE_inner, EE_ct, real_inner_comm, tn_ct, ct_ct, real_inner_comm]
noncomputable def P1 (s : Finset ι) (φ : ι → DF X) : DF Om →ₗ[ℝ] DF Om := ∑ i ∈ s, EE (φ i) (φ i)
section
variable {s : Finset ι} {φ : ι → DF X}
lemma P1_def (e) : P1 s φ e = ∑ i ∈ s, EE (φ i) (φ i) e := by simp [P1]
lemma P1_un (e) : un (P1 s φ e) = Pr s φ (un e) := by rw [P1_def, map_sum, Pr_def]; /-> ⊢ ∑ x ∈ s, un ((EE (φ x) (φ x)) e) = ∑ i ∈ s, (tn (φ i)) ((ct (φ i)) (un e)) -/ rfl
lemma P1_adj (e f) : ⟪P1 s φ e, f⟫ = ⟪e, P1 s φ f⟫ := by rw [← un_inner, P1_un, Pr_adj, ← P1_un, un_inner]
lemma P1_pb (e) : P1 s φ (pb e) = pb (P1 s φ e) := by simp only [P1_def, map_sum, EE_pb]
lemma P1_pc (e) : P1 s φ (pc e) = pc (P1 s φ e) := by simp only [P1_def, map_sum, EE_pc]
lemma P12 (e) : P1 s φ (pa (P1 s φ (pa e))) = Pr (s ×ˢ s) (pp φ) e := by
  simp only [P1_def, map_sum, Pr_def, sum_product]; rw [sum_comm]; refine sum2_congr fun i _ j _ => ?_
  --> i : ι;  x✝¹ : i ∈ s;  j : ι;  x✝ : j ∈ s
  --> ⊢ (EE (φ i) (φ i)) (pa ((EE (φ j) (φ j)) (pa e))) = (tn (pp φ (i, j))) ((ct (pp φ (i, j))) e)
  show nu (tn (φ i) (ct (φ i) (un (pa (EE _ _ _))))) = _
  --> ⊢ nu ((tn (φ i)) ((ct (φ i)) (un (pa ((EE (φ j) (φ j)) (pa e)))))) = (tn (pp φ (i, j))) ((ct (pp φ (i, j))) e)
  rw [EE_ct, ct_pa, sw_tn, ← un_tn]; /-> ⊢ nu (un ((tn ((tn (φ i)) (φ j))) ((ct ((tn (φ i)) (φ j))) e))) = (tn (pp φ (i, j))) ((ct (pp φ (i, j))) e) -/ rfl
lemma Pr_pa (e) : Pr (s ×ˢ s) (pp φ) (pa e) = pa (Pr (s ×ˢ s) (pp φ) e) := by
  simp only [Pr_def, map_sum, sum_product, pa_tn, ct_pa, pp, sw_tn]; /-> ⊢ ∑ x ∈ s, ∑ x_1 ∈ s, (tn ((tn (φ x)) (φ x_1))) ((ct ((tn (φ x_1)) (φ x))) e) = ∑ x ∈ s, ∑ x_1 ∈ s, (tn ((tn (φ x_1)) (φ x))) ((ct ((tn (φ x)) (φ x_1))) e) -/ exact sum_comm
lemma P1_comm (e) : P1 s φ (pa (P1 s φ (pa e))) = pa (P1 s φ (pa (P1 s φ e))) := by
  rw [P12]; /-> ⊢ (Pr (s ×ˢ s) (pp φ)) e = pa ((P1 s φ) (pa ((P1 s φ) e))) -/ exact (Pr_pa (pa e)).trans (congrArg pa (P12 (pa e)).symm)
variable [DecidableEq ι]
lemma ON.p1 (h : ON s φ) (e) : P1 s φ (P1 s φ e) = P1 s φ e := by
  have := h.idem (un e); rw [← P1_un, ← P1_un] at this; /-> this : un ((P1 s φ) ((P1 s φ) e)) = un ((P1 s φ) e) -/ exact congrArg nu this
lemma ON.p1n (h : ON s φ) (e) : ‖e - P1 s φ e‖ ^ 2 = ‖e‖ ^ 2 - ⟪P1 s φ e, e⟫ := by
  rw [norm_sub_sq_real, ← real_inner_self_eq_norm_sq (P1 s φ e), P1_adj, h.p1, P1_adj]; /-> ⊢ ‖e‖ ^ 2 - 2 * ⟪e, (P1 s φ) e⟫ + ⟪e, (P1 s φ) e⟫ = ‖e‖ ^ 2 - ⟪e, (P1 s φ) e⟫ -/ ring
noncomputable def QQ (s : Finset ι) (φ : ι → DF X) (e : DF Om) := (e - pa (P1 s φ (pa e))) - P1 s φ (e - pa (P1 s φ (pa e)))
lemma ON.qq (h : ON s φ) (e) : ‖QQ s φ e‖ ^ 2 = ‖e‖ ^ 2 - ⟪P1 s φ e, e⟫ - ⟪P1 s φ (pa e), pa e⟫ + ⟪Pr (s ×ˢ s) (pp φ) e, e⟫ := by
  have : ‖e - pa (P1 s φ (pa e))‖ = ‖pa e - P1 s φ (pa e)‖ := Iso.norm iSw.l (pa e - P1 s φ (pa e))
  rw [QQ, h.p1n, this, h.p1n, show ‖pa e‖ = ‖e‖ from Iso.norm ..]
  --> ⊢ ‖e‖ ^ 2 - ⟪(P1 s φ) (pa e), pa e⟫ - ⟪(P1 s φ) (e - pa ((P1 s φ) (pa e))), e - pa ((P1 s φ) (pa e))⟫ = …
  have a : ⟪P1 s φ (e - pa (P1 s φ (pa e))), pa (P1 s φ (pa e))⟫ = 0 := by
    rw [map_sub, P1_comm, inner_sub_left, pa_inner, P1_adj (pa _), h.p1, pa_adj, sub_self]
  rw [inner_sub_right, a, map_sub, inner_sub_left, P12]; /-> ⊢ ‖e‖ ^ 2 - ⟪(P1 s φ) (pa e), pa e⟫ - (⟪(P1 s φ) e, e⟫ - ⟪(Pr (s ×ˢ s) (pp φ)) e, e⟫ - 0) = … -/ ring

noncomputable def dl (i j : ι) : ℝ := if i = j then 1 else 0
lemma L1_dl (e) : L1 s φ e dl = ⟪P1 s φ e, e⟫ := by simp +contextual [L1, qf_def, dl, P1_def, sum_inner, EE_inner]
lemma L2_dl (e) : L2 (s ×ˢ s) (pp φ) e dl = ⟪Pr (s ×ˢ s) (pp φ) e, e⟫ := by
  rw [Pr_inner, L2, qf_def]; /-> ⊢ ∑ i ∈ s ×ˢ s, ∑ j ∈ s ×ˢ s, dl i j * ⟪(ct (pp φ i)) e, (ct (pp φ j)) e⟫ = ∑ i ∈ s ×ˢ s, ⟪(ct (pp φ i)) e, (ct (pp φ i)) e⟫ -/ exact sum_congr rfl fun i hi => by simp only [dl, ite_mul, zero_mul, one_mul, sum_ite_eq, hi, if_true]
lemma L1_pb (e) : L1 s φ (pb e) = L1 s φ e := by
  ext A; /-> A : ι → ι → ℝ  ⊢ (L1 s φ (pb e)) A = (L1 s φ e) A -/ exact sum2_congr fun i _ j _ => congrArg _ (iMid.inner (ct (φ i) (un e)) (ct (φ j) (un e)))
lemma L1_pc (e) : L1 s φ (pc e) = L1 s φ e := by
  ext A; /-> A : ι → ι → ℝ  ⊢ (L1 s φ (pc e)) A = (L1 s φ e) A -/ exact sum2_congr fun i _ j _ => congrArg _ (iSw.r.inner (ct (φ i) (un e)) (ct (φ j) (un e)))
end
lemma un_pt (e) : un (pt e) = i24.r.c (un e) := (rfl)
lemma un_pc (e) : un (pc e) = iSw.r.r.c (un e) := (rfl)
lemma un_pb (e) : un (pb e) = iMid.r.c (un e) := (rfl)
lemma ct2_ps (f e) : ct2 f e = ct f (ps e) := rfl
attribute [irreducible] pa pb pc pt ps
end QC
end

noncomputable section
namespace QC
open MeasureTheory ComplexConjugate Real Finset
open scoped RealInnerProductSpace
set_option maxHeartbeats 3000000
section
variable {ι : Type} {s : Finset ι} {φ : ι → DF X} [DecidableEq ι]
lemma PQ_cond (h : ON s φ) (e) {A} (hA : PSD s A) : L2 (s ×ˢ s) (pp φ) e (fun i j => A i.1 j.1 * dl i.2 j.2) ≤ L1 s φ e A := by
  have := hA.qf fun i => ct (φ i) (un e) - Pr s φ (ct (φ i) (un e))
  --> this : 0 ≤ (qf s (fun i => (ct (φ i)) (un e) - (Pr s φ) ((ct (φ i)) (un e))) fun i => (ct (φ i)) (un e) - (Pr s φ) ((ct (φ i)) (un e))) A
  have t (x y : DF Y3) : ⟪x - Pr s φ x, y - Pr s φ y⟫ = ⟪x, y⟫ - ⟪Pr s φ x, y⟫ := by
    simp only [inner_sub_left, inner_sub_right, Pr_adj, h.idem]; /-> ⊢ ⟪x, y⟫ - ⟪x, (Pr s φ) y⟫ - (⟪x, (Pr s φ) y⟫ - ⟪x, (Pr s φ) y⟫) = ⟪x, y⟫ - ⟪x, (Pr s φ) y⟫ -/ ring
  simp only [qf_def, t, Pr_inner, ct_ct, mul_sub, sum_sub_distrib, sub_nonneg] at this
  --> this : ∑ x ∈ s, ∑ x_1 ∈ s, A x x_1 * ∑ x_2 ∈ s, ⟪(ct ((tn (φ x)) (φ x_2))) e, (ct ((tn (φ x_1)) (φ x_2))) e⟫ ≤ ∑ x ∈ s, ∑ x_1 ∈ s, A x x_1 * ⟪(ct (φ x)) (un e), (ct (φ x_1)) (un e)⟫
  refine le_of_eq_of_le ?_ this
  --> ⊢ … = ∑ x ∈ s, ∑ x_1 ∈ s, A x x_1 * ∑ x_2 ∈ s, ⟪(ct ((tn (φ x)) (φ x_2))) e, (ct ((tn (φ x_1)) (φ x_2))) e⟫
  simp +contextual only [L2, qf_def, sum_product, dl, mul_ite, ite_mul, mul_zero, zero_mul, mul_one, sum_ite_eq, if_true, mul_sum, pp]
  --> ⊢ ∑ x ∈ s, ∑ x_1 ∈ s, ∑ x_2 ∈ s, A x x_2 * ⟪(ct ((tn (φ x)) (φ x_1))) e, (ct ((tn (φ x_2)) (φ x_1))) e⟫ = ∑ x ∈ s, ∑ x_1 ∈ s, ∑ i ∈ s, A x x_1 * ⟪(ct ((tn (φ x)) (φ i))) e, (ct ((tn (φ x_1)) (φ i))) e⟫
  exact sum_congr rfl fun _ _ => sum_comm
lemma sum4_perm (F G : (ι × ι) → (ι × ι) → ℝ) (σ τ : (ι × ι) × ι × ι → (ι × ι) × ι × ι) (a : ∀ x, σ (τ x) = x) (b : ∀ x, τ (σ x) = x)
    (c : ∀ x, x ∈ (s ×ˢ s) ×ˢ s ×ˢ s ↔ σ x ∈ (s ×ˢ s) ×ˢ s ×ˢ s) (d : ∀ x, F x.1 x.2 = G (σ x).1 (σ x).2) :
    ∑ i ∈ s ×ˢ s, ∑ j ∈ s ×ˢ s, F i j = ∑ i ∈ s ×ˢ s, ∑ j ∈ s ×ˢ s, G i j := by
  rw [← sum_product', ← sum_product']; /-> ⊢ ∑ x ∈ (s ×ˢ s) ×ˢ s ×ˢ s, F x.1 x.2 = ∑ x ∈ (s ×ˢ s) ×ˢ s ×ˢ s, G x.1 x.2 -/ exact sum_equiv ⟨σ, τ, b, a⟩ c fun x _ => d x
lemma G_cond (h : ON s φ) {e : DF Om} {σ : ℝ} (he : e ∈ Pa σ) (hσ : σ ^ 2 = 1) :
    (∀ G, PSD (s ×ˢ s) G → 0 ≤ L1 s φ e (fun b d => ∑ a ∈ s, G (a, b) (a, d)) - 2 * L2 (s ×ˢ s) (pp φ) e fun i j => G (j.2, i.1) (i.2, j.1)) ∧
    ∀ G (t : ℝ) (c : ι × ι → ℝ), PSD (s ×ˢ s) G → t = 1 ∨ (t = -1 ∧ c = 0) → 0 ≤ L1 s φ e (fun b d => ∑ a ∈ s, G (a, b) (a, d)) +
      L2 (s ×ˢ s) (pp φ) (pb e) (fun i j => G (j.1, i.1) (i.2, j.2)) + 2 * t * L2 (s ×ˢ s) (pp φ) e (fun i j => G (j.1, i.1) (i.2, j.2))
      + L1 s φ e (fun a b => ∑ j ∈ s ×ˢ s, (G (a, b) j + G j (a, b)) * c j) + (∑ i ∈ s ×ˢ s, ∑ j ∈ s ×ˢ s, c i * G i j * c j) / 4 * ‖e‖ ^ 2 := by
  obtain ⟨x, hx⟩ : ∃ x : ι × ι → DF Om, ∀ i, x i = EE (φ i.1) (φ i.2) e := ⟨_, fun _ => rfl⟩
  have xt (i) : pt (x i) = -x i := by rw [hx, ← EE_pt, he.2.1, map_neg]
  have one (G) : qf (s ×ˢ s) x x G = L1 s φ e fun b d => ∑ a ∈ s, G (a, b) (a, d) := by
    rw [qf_def, sum2_congr fun i hi j hj => congrArg _ (show ⟪x i, x j⟫ = (if i.1 = j.1 then 1 else 0) * ⟪ct (φ i.2) (un e), ct (φ j.2) (un e)⟫ from by
      --> i : ι × ι;  hi : i ∈ s ×ˢ s;  j : ι × ι;  hj : j ∈ s ×ˢ s
      --> ⊢ ⟪x i, x j⟫ = (if i.1 = j.1 then 1 else 0) * ⟪(ct (φ i.2)) (un e), (ct (φ j.2)) (un e)⟫
      rw [hx, hx, ← un_inner]; /-> ⊢ ⟪un ((EE (φ i.1) (φ i.2)) e), un ((EE (φ j.1) (φ j.2)) e)⟫ = … -/ exact tn_tn (h _ (mem_product.1 hi).1 _ (mem_product.1 hj).1) (ct (φ i.2) (un e)) (ct (φ j.2) (un e)))]
    --> ⊢ ∑ i ∈ s ×ˢ s, ∑ j ∈ s ×ˢ s, G i j * ((if i.1 = j.1 then 1 else 0) * ⟪(ct (φ i.2)) (un e), (ct (φ j.2)) (un e)⟫) = …
    simp +contextual only [L1, qf_def, sum_product, mul_ite, ite_mul, mul_zero, zero_mul, one_mul, sum_ite_irrel, sum_const_zero, sum_ite_eq, if_true, sum_mul]
    --> ⊢ ∑ x ∈ s, ∑ x_1 ∈ s, ∑ x_2 ∈ s, G (x, x_1) (x, x_2) * ⟪(ct (φ x_1)) (un e), (ct (φ x_2)) (un e)⟫ = ∑ x ∈ s, ∑ x_1 ∈ s, ∑ i ∈ s, G (i, x) (i, x_1) * ⟪(ct (φ x)) (un e), (ct (φ x_1)) (un e)⟫
    exact sum_comm_cycle.symm
  constructor
  --> ⊢ ∀ (G : ι × ι → ι × ι → ℝ), …
  · intro G hG
    --> G : ι × ι → ι × ι → ℝ;  hG : PSD (s ×ˢ s) G
    have := hG.qf (Y := Om) fun i => x i - pa (x i) + pt (pa (x i))
    --> this : 0 ≤ (qf (s ×ˢ s) (fun i => x i - pa (x i) + pt (pa (x i))) fun i => x i - pa (x i) + pt (pa (x i))) G
    have t (i j) : ⟪x i - pa (x i) + pt (pa (x i)), x j - pa (x j) + pt (pa (x j))⟫ = 3 * (⟪x i, x j⟫ - 2 * ⟪x i, pa (x j)⟫) := by
      have ta := pt_adj
      --> ta : ∀ (e f : DF Om), ⟪pt e, f⟫ = ⟪e, pt f⟫
      have a : ⟪pa (x i), pt (pa (x j))⟫ = ⟪x i, pa (x j)⟫ := by
        rw [pa_adj, show pa (pt (pa (x j))) = pt (pa (pt (x j))) by ext; simp, ← ta, xt, xt]; /-> ⊢ ⟪-x i, pa (-x j)⟫ = ⟪x i, pa (x j)⟫ -/ simp
      simp only [inner_add_left, inner_add_right, inner_sub_left, inner_sub_right, pt_inner, pa_inner]
      --> ⊢ ⟪x i, x j⟫ - ⟪pa (x i), x j⟫ + ⟪pt (pa (x i)), x j⟫ - (⟪x i, pa (x j)⟫ - ⟪x i, x j⟫ + ⟪pt (pa (x i)), pa (x j)⟫) + (⟪x i, pt (pa (x j))⟫ - ⟪pa (x i), pt (pa (x j))⟫ + ⟪x i, x j⟫) = …
      rw [ta, ta, a, ← ta (x i), xt, xt]; simp only [inner_neg_left, inner_neg_right, pa_adj]; /-> ⊢ ⟪x i, x j⟫ - ⟪x i, pa (x j)⟫ + -⟪x i, pa (x j)⟫ - (⟪x i, pa (x j)⟫ - ⟪x i, x j⟫ + ⟪x i, pa (x j)⟫) + (-⟪x i, pa (x j)⟫ - ⟪x i, pa (x j)⟫ + ⟪x i, x j⟫) = … -/ ring
    simp only [qf_def, t, mul_left_comm (G _ _), mul_sub (G _ _), ← mul_sum, sum_sub_distrib] at this
    --> this : 0 ≤ 3 * (∑ x_1 ∈ s ×ˢ s, ∑ x_2 ∈ s ×ˢ s, G x_1 x_2 * ⟪x x_1, x x_2⟫ - 2 * ∑ i ∈ s ×ˢ s, ∑ i_1 ∈ s ×ˢ s, G i i_1 * ⟪x i, pa (x i_1)⟫)
    rw [← one, qf_def, L2, qf_def, ← sum4_perm (fun i j => G i j * ⟪x i, pa (x j)⟫) (fun i j => G (j.2, i.1) (i.2, j.1) * _)
      (fun x => ((x.1.2, x.2.1), x.2.2, x.1.1)) (fun x => ((x.2.2, x.1.1), x.1.2, x.2.1))
      (fun _ => rfl) (fun _ => rfl) (by simp; tauto) fun _ => by simp only [hx, EE_two, pp]]
    --> ⊢ 0 ≤ ∑ i ∈ s ×ˢ s, ∑ j ∈ s ×ˢ s, G i j * ⟪x i, x j⟫ - 2 * ∑ i ∈ s ×ˢ s, ∑ j ∈ s ×ˢ s, G i j * ⟪x i, pa (x j)⟫
    linarith
  --> ⊢ ∀ (G : ι × ι → ι × ι → ℝ) (t : ℝ) (c : ι × ι → ℝ), PSD (s ×ˢ s) G → t = 1 ∨ t = -1 ∧ c = 0 → 0 ≤ (((((L1 s φ e) fun b d => ∑ a ∈ s, G (a, b) (a, d)) + (L2 (s ×ˢ s) (pp φ) (pb e)) fun i j => G (j.1, i.1) (i.2, j.2)) + 2 * t * (L2 (s ×ˢ s) (pp φ) e) fun i j => G (j.1, i.1) (i.2, j.2)) + (L1 s φ e) fun a b => ∑ j ∈ s ×ˢ s, (G (a, b) j + G j (a, b)) * c j) + (∑ i ∈ s ×ˢ s, ∑ j ∈ s ×ˢ s, c i * G i j * c j) / 4 * ‖e‖ ^ 2
  intro G t c hG ht
  --> G : ι × ι → ι × ι → ℝ;  t : ℝ;  c : ι × ι → ℝ;  hG : PSD (s ×ˢ s) G;  ht : t = 1 ∨ t = -1 ∧ c = 0
  obtain ⟨fl, hfl⟩ : ∃ fl : DF Om →ₗ[ℝ] DF Om, ∀ e, fl e = pa (pc e) := ⟨pa ∘ₗ pc, fun _ => rfl⟩
  have fi (e f) : ⟪fl e, f⟫ = ⟪e, fl f⟫ := by rw [hfl, hfl, pa_adj, pc_adj, show pc (pa f) = pa (pc f) by ext; /-> x✝ : Om  ⊢ (pc (pa f)) x✝ = (pa (pc f)) x✝ -/ simp]
  have si := ps_adj
  --> si : ∀ (e f : DF Om), ⟪ps e, f⟫ = ⟪e, ps f⟫
  have fe : fl e = σ • e := by ext ⟨⟨a, b⟩, c, d⟩; /-> ht : t = 1 ∨ t = -1 ∧ c✝ = 0;  a b c d : X  ⊢ (fl e) ((a, b), c, d) = (σ • e) ((a, b), c, d) -/ simpa [hfl] using (Pa_pt he).2.1 a b c d
  have := hG.qf (Y := Om) fun i => x i + ps (x i) + (t * σ : ℝ) • fl (x i + ps (x i)) + c i • e
  --> this : 0 ≤ (qf (s ×ˢ s) (fun i => x i + ps (x i) + (t * σ) • fl (x i + ps (x i)) + c i • e) fun i => x i + ps (x i) + (t * σ) • fl (x i + ps (x i)) + c i • e) G
  have k (i j : ι × ι) : ⟪x i + ps (x i) + (t * σ : ℝ) • fl (x i + ps (x i)) + c i • e, x j + ps (x j) + (t * σ : ℝ) • fl (x j + ps (x j)) + c j • e⟫ =
      4 * (⟪x i, x j⟫ + ⟪ct (pp φ (i.2, j.1)) (pb e), ct (pp φ (i.1, j.2)) (pb e)⟫ + 2 * t * ⟪ct (pp φ (i.2, j.1)) e, ct (pp φ (i.1, j.2)) e⟫
        + (c j * ⟪ct (φ i.1) (un e), ct (φ i.2) (un e)⟫ + c i * ⟪ct (φ j.1) (un e), ct (φ j.2) (un e)⟫) + c i * c j / 4 * ‖e‖ ^ 2) := by
    have a1 : ⟪x i, ps (x j)⟫ = ⟪ct (pp φ (i.2, j.1)) (pb e), ct (pp φ (i.1, j.2)) (pb e)⟫ := by
      rw [← pb_inner, show pb (ps (x j)) = pa (pb (pt (x j))) by ext; simp, hx, hx, ← EE_pt, ← EE_pb, ← EE_pb, EE_two, he.2.1, map_neg, ← Pa_ab he, ct_pa, sw_tn]; /-> ⊢ ⟪(ct ((tn (φ i.2)) (φ j.1))) (pb e), (ct ((tn (φ i.1)) (φ j.2))) (pb e)⟫ = … -/ rfl
    have a2 : σ * ⟪x i, fl (x j)⟫ = ⟪ct (pp φ (i.2, j.1)) e, ct (pp φ (i.1, j.2)) e⟫ := by
      rw [hfl, hx, hx, ← EE_pc, EE_two, ← inner_smul_right, ← map_smul, ← he.2.2, ct_pa, sw_tn]; /-> ⊢ ⟪(ct ((tn (φ i.2)) (φ j.1))) e, (ct ((tn (φ i.1)) (φ j.2))) e⟫ = … -/ rfl
    have a3 : ⟪x i, fl (ps (x j))⟫ = ⟪x i, fl (x j)⟫ := by
      rw [← pt_inner, show pt (fl (ps (x j))) = fl (pt (x j)) by ext; simp [hfl], xt, xt]; /-> ⊢ ⟪-x i, fl (-x j)⟫ = ⟪x i, fl (x j)⟫ -/ simp
    have a4 (i) : ⟪ct (φ i.1) (un e), ct (φ i.2) (un e)⟫ = ⟪x i, e⟫ := by rw [hx, EE_inner, real_inner_comm]
    have b1 (y) : ps (ps y) = y := by ext; /-> x✝ : Om  ⊢ (ps (ps y)) x✝ = y x✝ -/ simp
    have b2 (y) : fl (fl y) = y := by ext; /-> x✝ : Om  ⊢ (fl (fl y)) x✝ = y x✝ -/ simp [hfl]
    have b3 (y) : ps (fl y) = fl (ps y) := by ext; /-> x✝ : Om  ⊢ (ps (fl y)) x✝ = (fl (ps y)) x✝ -/ simp [hfl]
    have b4 (y) : ⟪e, fl y⟫ = σ * ⟪e, y⟫ := by rw [← fi, fe, real_inner_smul_left]
    have b5 (y) : ⟪e, ps y⟫ = ⟪e, y⟫ := by rw [← si, Pa_s he]
    rw [← a1, ← a2, a4 i, a4 j, real_inner_comm e (x j)]
    --> ⊢ … = 4 * (⟪x i, x j⟫ + ⟪x i, ps (x j)⟫ + 2 * t * (σ * ⟪x i, fl (x j)⟫) + (c j * ⟪x i, e⟫ + c i * ⟪e, x j⟫) + c i * c j / 4 * ‖e‖ ^ 2)
    simp only [map_add, inner_add_left, inner_add_right, real_inner_smul_left, real_inner_smul_right]
    simp only [fi, si, b1, b2, b3, b4, b5, a3, fe, map_smul, Pa_s he, real_inner_smul_right, real_inner_self_eq_norm_sq]
    rcases ht with rfl | ⟨rfl, rfl⟩ <;> rcases sq_eq_one_iff.1 hσ with rfl | rfl <;> (try simp only [Pi.zero_apply]) <;> ring
  simp only [qf_def, k, mul_left_comm (G _ _) 4, mul_left_comm (G _ _) (2 * t), mul_add (G _ _), ← mul_sum, sum_add_distrib] at this
  have p (e) : L2 (s ×ˢ s) (pp φ) e (fun i j => G (j.1, i.1) (i.2, j.2)) = ∑ i ∈ s ×ˢ s, ∑ j ∈ s ×ˢ s, G i j * ⟪ct (pp φ (i.2, j.1)) e, ct (pp φ (i.1, j.2)) e⟫ := by
    rw [L2, qf_def]
    --> ⊢ ∑ i ∈ s ×ˢ s, ∑ j ∈ s ×ˢ s, G (j.1, i.1) (i.2, j.2) * ⟪(ct (pp φ i)) e, (ct (pp φ j)) e⟫ = …
    exact sum4_perm (fun i j => G (j.1, i.1) (i.2, j.2) * ⟪ct (pp φ i) e, ct (pp φ j) e⟫) (fun i j => G i j * ⟪ct (pp φ (i.2, j.1)) e, ct (pp φ (i.1, j.2)) e⟫) (fun x => ((x.2.1, x.1.1), x.1.2, x.2.2)) (fun x => ((x.1.2, x.2.1), x.1.1, x.2.2)) (fun _ => rfl) (fun _ => rfl) (by simp; tauto) fun ⟨⟨_, _⟩, _, _⟩ => by dsimp only
  rw [p, p, ← one, qf_def, L1, qf_def, ← sum_product' s s]
  --> ⊢ 0 ≤ ∑ i ∈ s ×ˢ s, ∑ j ∈ s ×ˢ s, G i j * ⟪x i, x j⟫ + ∑ i ∈ s ×ˢ s, ∑ j ∈ s ×ˢ s, G i j * ⟪(ct (pp φ (i.2, j.1))) (pb e), (ct (pp φ (i.1, j.2))) (pb e)⟫ + 2 * t * ∑ i ∈ s ×ˢ s, ∑ j ∈ s ×ˢ s, G i j * ⟪(ct (pp φ (i.2, j.1))) e, (ct (pp φ (i.1, j.2))) e⟫ + ∑ x ∈ s ×ˢ s, (∑ j ∈ s ×ˢ s, (G (x.1, x.2) j + G j (x.1, x.2)) * c j) * ⟪(ct (φ x.1)) (un e), (ct (φ x.2)) (un e)⟫ + …
  refine le_of_le_of_eq (nonneg_of_mul_nonneg_right this (by norm_num)) ?_
  congr 1
  · congr 1; rw [sum_comm (f := fun i j => G i j * (c i * _))]; simp only [← sum_add_distrib, sum_mul]; congr! 2; /-> x✝¹ : ι × ι;  a✝¹ : x✝¹ ∈ s ×ˢ s;  x✝ : ι × ι;  a✝ : x✝ ∈ s ×ˢ s  ⊢ G x✝¹ x✝ * (c x✝ * ⟪(ct (φ x✝¹.1)) (un e), (ct (φ x✝¹.2)) (un e)⟫) + G x✝ x✝¹ * (c x✝ * ⟪(ct (φ x✝¹.1)) (un e), (ct (φ x✝¹.2)) (un e)⟫) = (G (x✝¹.1, x✝¹.2) x✝ + G x✝ (x✝¹.1, x✝¹.2)) * c x✝ * ⟪(ct (φ x✝¹.1)) (un e), (ct (φ x✝¹.2)) (un e)⟫ -/ ring
  --> ⊢ ∑ x ∈ s ×ˢ s, ∑ x_1 ∈ s ×ˢ s, G x x_1 * (c x * c x_1 / 4 * ‖e‖ ^ 2) = …
  · simp only [sum_div, sum_mul]; congr! 2; /-> x✝¹ : ι × ι;  a✝¹ : x✝¹ ∈ s ×ˢ s;  x✝ : ι × ι;  a✝ : x✝ ∈ s ×ˢ s  ⊢ G x✝¹ x✝ * (c x✝¹ * c x✝ / 4 * ‖e‖ ^ 2) = c x✝¹ * G x✝¹ x✝ * c x✝ / 4 * ‖e‖ ^ 2 -/ ring

lemma sos (h : ON s φ) (Gp Gm Gf VL Ko Ks : ι × ι → ι × ι → ℝ) (c : ι × ι → ℝ) (m Ao As : ι → ι → ℝ) (ν1 ν2 xo xs : ℝ) (h1 : 0 ≤ xo) (h2 : 0 ≤ xs)
    (p1 : PSD (s ×ˢ s) Gp) (p2 : PSD (s ×ˢ s) Gm) (p3 : PSD (s ×ˢ s) Gf) (p4 : PSD s Ao) (p5 : PSD s As)
    (eA : Ao = m - (fun b d : ι => ∑ a ∈ s, Gp (a, b) (a, d)) - (fun b d : ι => ∑ a ∈ s, Gm (a, b) (a, d)) - (fun b d : ι => ∑ a ∈ s, Gf (a, b) (a, d))
      - (fun a b : ι => ∑ j ∈ s ×ˢ s, (Gp (a, b) j + Gp j (a, b)) * c j) - As + (2 * (ν2 + xo + xs) : ℝ) • (dl : ι → ι → ℝ))
    (eo : Ko = (4:ℝ) • VL - (2:ℝ) • (fun i j : ι × ι => Gp (j.1, i.1) (i.2, j.2)) + (2:ℝ) • (fun i j : ι × ι => Gm (j.1, i.1) (i.2, j.2)) + (2:ℝ) • (fun i j : ι × ι => Gf (j.2, i.1) (i.2, j.1))
      + (fun i j : ι × ι => Ao i.1 j.1 * dl i.2 j.2) + (ν1 - ν2 - xo : ℝ) • (dl : ι × ι → ι × ι → ℝ))
    (es : Ks = (2:ℝ) • VL - (fun i j : ι × ι => Gp (j.1, i.1) (i.2, j.2)) - (fun i j : ι × ι => Gm (j.1, i.1) (i.2, j.2)) + (fun i j : ι × ι => As i.1 j.1 * dl i.2 j.2) - xs • (dl : ι × ι → ι × ι → ℝ))
    (p6 : PSD (s ×ˢ s) (Ko + fun i j : ι × ι => Ko i.swap j.swap))
    (p7 : PSD (s ×ˢ s) (Ks + (fun i j : ι × ι => Ks i.swap j.swap) - (fun i j : ι × ι => Ks i.swap j) - (fun i j : ι × ι => Ks i j.swap) + (dl : ι × ι → ι × ι → ℝ) + fun i j : ι × ι => dl i j.swap))
    {e : DF Om} {σ : ℝ} (he : e ∈ Pa σ) (hσ : σ ^ 2 = 1) :
    ν1 * ‖e - Pr (s ×ˢ s) (pp φ) e‖ ^ 2 + ν2 * ‖QQ s φ e‖ ^ 2 ≤ L1 s φ e m + 4 * L2 (s ×ˢ s) (pp φ) e VL + 2 * L2 (s ×ˢ s) (pp φ) (pb e) VL
      + ((∑ i ∈ s ×ˢ s, ∑ j ∈ s ×ˢ s, c i * Gp i j * c j) / 4 + ν1 + ν2 + xo + xs) * ‖e‖ ^ 2 := by
  obtain ⟨gf, gg⟩ := G_cond h he hσ
  --> gf : ∀ (G : ι × ι → ι × ι → ℝ), PSD (s ×ˢ s) G → 0 ≤ ((L1 s φ e) fun b d => ∑ a ∈ s, G (a, b) (a, d)) - 2 * (L2 (s ×ˢ s) (pp φ) e) fun i j => G (j.2, i.1) (i.2, j.1)
  --> gg : ∀ (G : ι × ι → ι × ι → ℝ) (t : ℝ) (c : ι × ι → ℝ), PSD (s ×ˢ s) G → t = 1 ∨ t = -1 ∧ c = 0 → 0 ≤ (((((L1 s φ e) fun b d => ∑ a ∈ s, G (a, b) (a, d)) + (L2 (s ×ˢ s) (pp φ) (pb e)) fun i j => G (j.1, i.1) (i.2, j.2)) + 2 * t * (L2 (s ×ˢ s) (pp φ) e) fun i j => G (j.1, i.1) (i.2, j.2)) + (L1 s φ e) fun a b => ∑ j ∈ s ×ˢ s, (G (a, b) j + G j (a, b)) * c j) + (∑ i ∈ s ×ˢ s, ∑ j ∈ s ×ˢ s, c i * G i j * c j) / 4 * ‖e‖ ^ 2
  have a1 := gg Gp 1 c p1 (.inl rfl); have a2 := gg Gm (-1) 0 p2 (.inr ⟨rfl, rfl⟩); have a3 := gf Gf p3
  --> a1 : 0 ≤ (((((L1 s φ e) fun b d => ∑ a ∈ s, Gp (a, b) (a, d)) + (L2 (s ×ˢ s) (pp φ) (pb e)) fun i j => Gp (j.1, i.1) (i.2, j.2)) + 2 * 1 * (L2 (s ×ˢ s) (pp φ) e) fun i j => Gp (j.1, i.1) (i.2, j.2)) + (L1 s φ e) fun a b => ∑ j ∈ s ×ˢ s, (Gp (a, b) j + Gp j (a, b)) * c j) + (∑ i ∈ s ×ˢ s, ∑ j ∈ s ×ˢ s, c i * Gp i j * c j) / 4 * ‖e‖ ^ 2
  --> a2 : 0 ≤ (((((L1 s φ e) fun b d => ∑ a ∈ s, Gm (a, b) (a, d)) + (L2 (s ×ˢ s) (pp φ) (pb e)) fun i j => Gm (j.1, i.1) (i.2, j.2)) + 2 * -1 * (L2 (s ×ˢ s) (pp φ) e) fun i j => Gm (j.1, i.1) (i.2, j.2)) + (L1 s φ e) fun a b => ∑ j ∈ s ×ˢ s, (Gm (a, b) j + Gm j (a, b)) * 0 j) + (∑ i ∈ s ×ˢ s, ∑ j ∈ s ×ˢ s, 0 i * Gm i j * 0 j) / 4 * ‖e‖ ^ 2
  --> a3 : 0 ≤ ((L1 s φ e) fun b d => ∑ a ∈ s, Gf (a, b) (a, d)) - 2 * (L2 (s ×ˢ s) (pp φ) e) fun i j => Gf (j.2, i.1) (i.2, j.1)
  have a4 := PQ_cond h e p4; have a5 := PQ_cond h (pb e) p5
  --> a4 : ((L2 (s ×ˢ s) (pp φ) e) fun i j => Ao i.1 j.1 * dl i.2 j.2) ≤ (L1 s φ e) Ao
  --> a5 : ((L2 (s ×ˢ s) (pp φ) (pb e)) fun i j => As i.1 j.1 * dl i.2 j.2) ≤ (L1 s φ (pb e)) As
  have a6 : 0 ≤ L2 (s ×ˢ s) (pp φ) e _ := p6.qf _
  --> a6 : 0 ≤ (L2 (s ×ˢ s) (pp φ) e) (Ko + fun i j => Ko i.swap j.swap)
  have a7 : 0 ≤ L2 (s ×ˢ s) (pp φ) (pb e) _ := p7.qf _
  --> a7 : 0 ≤ (L2 (s ×ˢ s) (pp φ) (pb e)) ((((Ks + fun i j => Ks i.swap j.swap) - fun i j => Ks i.swap j) - fun i j => Ks i j.swap) + dl + fun i j => dl i j.swap)
  have sm (c : ℝ) (e : DF Om) (A) : L1 s φ (c • e) A = c ^ 2 * L1 s φ e A := by
    simp only [L1, qf_def, map_smul, real_inner_smul_left, real_inner_smul_right, mul_sum]; congr! 2; /-> x✝¹ : ι;  a✝¹ : x✝¹ ∈ s;  x✝ : ι;  a✝ : x✝ ∈ s  ⊢ A x✝¹ x✝ * (c * (c * ⟪(ct (φ x✝¹)) (un e), (ct (φ x✝)) (un e)⟫)) = c ^ 2 * (A x✝¹ x✝ * ⟪(ct (φ x✝¹)) (un e), (ct (φ x✝)) (un e)⟫) -/ ring
  have q1 := h.qq e; have q2 := h.qq (pb e)
  --> q1 : ‖QQ s φ e‖ ^ 2 = ‖e‖ ^ 2 - ⟪(P1 s φ) e, e⟫ - ⟪(P1 s φ) (pa e), pa e⟫ + ⟪(Pr (s ×ˢ s) (pp φ)) e, e⟫
  --> q2 : ‖QQ s φ (pb e)‖ ^ 2 = ‖pb e‖ ^ 2 - ⟪(P1 s φ) (pb e), pb e⟫ - ⟪(P1 s φ) (pa (pb e)), pa (pb e)⟫ + ⟪(Pr (s ×ˢ s) (pp φ)) (pb e), pb e⟫
  rw [Pa_ab he, ← neg_one_smul ℝ, pb_norm] at q2
  --> q2 : ‖QQ s φ (pb e)‖ ^ 2 = ‖e‖ ^ 2 - ⟪(P1 s φ) (pb e), pb e⟫ - ⟪(P1 s φ) (-1 • pb e), -1 • pb e⟫ + ⟪(Pr (s ×ˢ s) (pp φ)) (pb e), pb e⟫
  simp only [← L1_dl, ← L2_dl, he.2.2, sm, hσ, L1_pb, L1_pc] at q1 q2 a5
  --> q1 : ‖QQ s φ e‖ ^ 2 = ‖e‖ ^ 2 - (L1 s φ e) dl - 1 * (L1 s φ e) dl + (L2 (s ×ˢ s) (pp φ) e) dl
  --> q2 : ‖QQ s φ (pb e)‖ ^ 2 = ‖e‖ ^ 2 - (L1 s φ e) dl - (-1) ^ 2 * (L1 s φ e) dl + (L2 (s ×ˢ s) (pp φ) (pb e)) dl
  --> a5 : ((L2 (s ×ˢ s) (pp φ) (pb e)) fun i j => As i.1 j.1 * dl i.2 j.2) ≤ (L1 s φ e) As
  have q3 : ‖e - Pr (s ×ˢ s) (pp φ) e‖ ^ 2 = ‖e‖ ^ 2 - L2 (s ×ˢ s) (pp φ) e dl := by
    have k : ON (s ×ˢ s) (pp φ) := h.prod h
    rw [k.pyth, k.prn, L2_dl, Pr_inner]; /-> ⊢ ‖e‖ ^ 2 - ∑ i ∈ s ×ˢ s, ‖(ct (pp φ i)) e‖ ^ 2 = ‖e‖ ^ 2 - ∑ i ∈ s ×ˢ s, ⟪(ct (pp φ i)) e, (ct (pp φ i)) e⟫ -/ simp only [real_inner_self_eq_norm_sq]
  have sp (F : ι × ι → ℝ) : ∑ i ∈ s ×ˢ s, F i = ∑ i ∈ s ×ˢ s, F i.swap := by rw [sum_product, sum_product_right]; /-> ⊢ ∑ x ∈ s, ∑ y ∈ s, F (x, y) = ∑ y ∈ s, ∑ x ∈ s, F (x, y).swap -/ rfl
  have cs (e) (i : ι × ι) : ct (pp φ i.swap) e = ct (pp φ i) (pa e) := by rw [ct_pa, pp, pp, sw_tn]; /-> ⊢ (ct ((tn (φ i.swap.1)) (φ i.swap.2))) e = (ct ((tn (φ i.2)) (φ i.1))) e -/ rfl
  have s1 : L2 (s ×ˢ s) (pp φ) e (fun i j => Ko i.swap j.swap) = L2 (s ×ˢ s) (pp φ) e Ko := by
    refine (sp _).trans (sum_congr rfl fun i _ => (sp _).trans (sum_congr rfl fun j _ => ?_))
    --> i : ι × ι;  x✝¹ : i ∈ s ×ˢ s;  j : ι × ι;  x✝ : j ∈ s ×ˢ s
    --> ⊢ (fun i j => Ko i.swap j.swap) i.swap j.swap * ⟪(fun i => (ct (pp φ i)) e) i.swap, (fun i => (ct (pp φ i)) e) j.swap⟫ = Ko i j * ⟪(fun i => (ct (pp φ i)) e) i, (fun i => (ct (pp φ i)) e) j⟫
    simp only [cs, he.2.2, map_smul, ct_pc, real_inner_smul_left, real_inner_smul_right, sw_inner, Prod.swap_swap, ← mul_assoc σ, ← sq, hσ, one_mul]
  have s2 (K : ι × ι → ι × ι → ℝ) : L2 (s ×ˢ s) (pp φ) (pb e) (fun i j => K i.swap j) = -L2 (s ×ˢ s) (pp φ) (pb e) K := by
    refine (sp _).trans ?_; /-> ⊢ ∑ i ∈ s ×ˢ s, ∑ j ∈ s ×ˢ s, (fun i j => K i.swap j) i.swap j * ⟪(fun i => (ct (pp φ i)) (pb e)) i.swap, (fun i => (ct (pp φ i)) (pb e)) j⟫ = -(L2 (s ×ˢ s) (pp φ) (pb e)) K -/ simp [cs, Pa_ab he, L2, qf_def]
  have s3 (K : ι × ι → ι × ι → ℝ) : L2 (s ×ˢ s) (pp φ) (pb e) (fun i j => K i j.swap) = -L2 (s ×ˢ s) (pp φ) (pb e) K := by
    refine (sum_congr rfl fun i _ => sp _).trans ?_; /-> ⊢ ∑ i ∈ s ×ˢ s, ∑ i_1 ∈ s ×ˢ s, (fun i j => K i j.swap) i i_1.swap * ⟪(fun i => (ct (pp φ i)) (pb e)) i, (fun i => (ct (pp φ i)) (pb e)) i_1.swap⟫ = -(L2 (s ×ˢ s) (pp φ) (pb e)) K -/ simp [cs, Pa_ab he, L2, qf_def]
  have b1 := congrArg (L1 s φ e) eA; have b2 := congrArg (L2 (s ×ˢ s) (pp φ) e) eo; have b3 := congrArg (L2 (s ×ˢ s) (pp φ) (pb e)) es
  --> b1 : (L1 s φ e) Ao = (L1 s φ e) (((((m - fun b d => ∑ a ∈ s, Gp (a, b) (a, d)) - fun b d => ∑ a ∈ s, Gm (a, b) (a, d)) - fun b d => ∑ a ∈ s, Gf (a, b) (a, d)) - fun a b => ∑ j ∈ s ×ˢ s, (Gp (a, b) j + Gp j (a, b)) * c j) - As + (2 * (ν2 + xo + xs)) • dl)
  --> b2 : (L2 (s ×ˢ s) (pp φ) e) Ko = (L2 (s ×ˢ s) (pp φ) e) (((((4 • VL - 2 • fun i j => Gp (j.1, i.1) (i.2, j.2)) + 2 • fun i j => Gm (j.1, i.1) (i.2, j.2)) + 2 • fun i j => Gf (j.2, i.1) (i.2, j.1)) + fun i j => Ao i.1 j.1 * dl i.2 j.2) + (ν1 - ν2 - xo) • dl)
  --> b3 : (L2 (s ×ˢ s) (pp φ) (pb e)) Ks = (L2 (s ×ˢ s) (pp φ) (pb e)) ((((2 • VL - fun i j => Gp (j.1, i.1) (i.2, j.2)) - fun i j => Gm (j.1, i.1) (i.2, j.2)) + fun i j => As i.1 j.1 * dl i.2 j.2) - xs • dl)
  simp only [map_add, map_sub, map_smul, smul_eq_mul] at b1 b2 b3 a6 a7
  --> b1 : (L1 s φ e) Ao = (((((L1 s φ e) m - (L1 s φ e) …) - (L1 s φ e) …) - (L1 s φ e) …) - (L1 s φ e) …) - (L1 s φ e) As + 2 * (ν2 + xo + xs) * (L1 s φ e) dl
  --> b2 : (L2 (s ×ˢ s) (pp φ) e) Ko = ((((4 * (L2 (s ×ˢ s) (pp φ) e) VL - 2 * (L2 (s ×ˢ s) (pp φ) e) fun i j => Gp (j.1, i.1) (i.2, j.2)) + 2 * (L2 (s ×ˢ s) (pp φ) e) fun i j => Gm (j.1, i.1) (i.2, j.2)) + 2 * (L2 (s ×ˢ s) (pp φ) e) fun i j => Gf (j.2, i.1) (i.2, j.1)) + (L2 (s ×ˢ s) (pp φ) e) fun i j => Ao i.1 j.1 * dl i.2 j.2) + (ν1 - ν2 - xo) * (L2 (s ×ˢ s) (pp φ) e) dl
  --> b3 : (L2 (s ×ˢ s) (pp φ) (pb e)) Ks = (((2 * (L2 (s ×ˢ s) (pp φ) (pb e)) VL - (L2 (s ×ˢ s) (pp φ) (pb e)) fun i j => Gp (j.1, i.1) (i.2, j.2)) - (L2 (s ×ˢ s) (pp φ) (pb e)) fun i j => Gm (j.1, i.1) (i.2, j.2)) + (L2 (s ×ˢ s) (pp φ) (pb e)) fun i j => As i.1 j.1 * dl i.2 j.2) - xs * (L2 (s ×ˢ s) (pp φ) (pb e)) dl
  --> a6 : 0 ≤ (L2 (s ×ˢ s) (pp φ) e) Ko + (L2 (s ×ˢ s) (pp φ) e) fun i j => Ko i.swap j.swap
  --> a7 : 0 ≤ ((((L2 (s ×ˢ s) (pp φ) (pb e)) Ks + (L2 (s ×ˢ s) (pp φ) (pb e)) fun i j => Ks i.swap j.swap) - (L2 (s ×ˢ s) (pp φ) (pb e)) fun i j => Ks i.swap j) - (L2 (s ×ˢ s) (pp φ) (pb e)) fun i j => Ks i j.swap) + (L2 (s ×ˢ s) (pp φ) (pb e)) dl + (L2 (s ×ˢ s) (pp φ) (pb e)) fun i j => dl i j.swap
  rw [s1] at a6; rw [s2 fun i j => Ks i j.swap, s2 Ks, s3 Ks, s3 dl] at a7
  --> a6 : 0 ≤ (L2 (s ×ˢ s) (pp φ) e) Ko + (L2 (s ×ˢ s) (pp φ) e) Ko
  --> a7 : 0 ≤ (L2 (s ×ˢ s) (pp φ) (pb e)) Ks + - -(L2 (s ×ˢ s) (pp φ) (pb e)) Ks - -(L2 (s ×ˢ s) (pp φ) (pb e)) Ks - -(L2 (s ×ˢ s) (pp φ) (pb e)) Ks + (L2 (s ×ˢ s) (pp φ) (pb e)) dl + -(L2 (s ×ˢ s) (pp φ) (pb e)) dl
  simp only [Pi.zero_apply, mul_zero, sum_const_zero] at a2; rw [show L1 s φ e (fun _ _ => 0) = 0 from map_zero _] at a2
  --> a2 : 0 ≤ … + 0 + 0 / 4 * ‖e‖ ^ 2
  have c1 := mul_nonneg h1 (sq_nonneg ‖QQ s φ e‖); have c2 := mul_nonneg h2 (sq_nonneg ‖QQ s φ (pb e)‖)
  --> c1 : 0 ≤ xo * ‖QQ s φ e‖ ^ 2;  c2 : 0 ≤ xs * ‖QQ s φ (pb e)‖ ^ 2
  rw [q1] at c1 ⊢; rw [q2] at c2; rw [q3]; /-> c1 : 0 ≤ xo * (‖e‖ ^ 2 - (L1 s φ e) dl - 1 * (L1 s φ e) dl + (L2 (s ×ˢ s) (pp φ) e) dl);  c2 : 0 ≤ xs * (‖e‖ ^ 2 - (L1 s φ e) dl - (-1) ^ 2 * (L1 s φ e) dl + (L2 (s ×ˢ s) (pp φ) (pb e)) dl)  ⊢ ν1 * (‖e‖ ^ 2 - (L2 (s ×ˢ s) (pp φ) e) dl) + ν2 * (‖e‖ ^ 2 - (L1 s φ e) dl - 1 * (L1 s φ e) dl + (L2 (s ×ˢ s) (pp φ) e) dl) ≤ … -/ linarith
end
end QC
end

noncomputable section
namespace QC
open MeasureTheory ComplexConjugate Real Finset
open scoped RealInnerProductSpace
set_option maxHeartbeats 1200000
section
variable {Y Z : Type} [NormedAddCommGroup Y] [NormedSpace ℝ Y] [MeasureSpace Y] [Sp Y] [NormedAddCommGroup Z] [NormedSpace ℝ Z] [MeasureSpace Z] [Sp Z]
attribute [local instance] Sp.bo
lemma sq_imp {a b : ℝ} (h : a ^ 2 ≤ a * b) (k : 0 ≤ b) : a ≤ b := by by_contra! l; /-> l : b < a  ⊢ False -/ nlinarith
noncomputable def cj (f : DF Y) : DF Y := ⟨_, f.d.cj⟩
@[simp] lemma cj_apply (f : DF Y) (x) : cj f x = conj (f x) := rfl
lemma cip_cj (f g : DF Y) : cip w1 (cj f) (cj g) = cip w1 g f := by simp [cip, mul_comm]
lemma cj_norm (f : DF Y) : ‖cj f‖ = ‖f‖ := by simp only [norm_eq_sqrt_real_inner, df_inner, cip_cj]
noncomputable def sr (e : DF (X × Y)) (u : X) : DF Y := sl (iSw.c e) u
@[simp] lemma sr_apply (e : DF (X × Y)) (u y) : sr e u y = e (u, y) := rfl
lemma gk_dec (f g : DF (X × Y)) : Dec fun p : P2 => cip w1 (sr g p.2) (sr f p.1) := by
  refine ⟨?_, fun c hc => ?_⟩
  --> ⊢ Measurable fun p => cip w1 (sr g p.2) (sr f p.1)
  · simp only [cip, w1_w, Complex.ofReal_one, one_mul, sr_apply]
    --> ⊢ Measurable fun p => ∫ (x : Y), (starRingEnd ℂ) (g (p.2, x)) * f (p.1, x)
    exact (StronglyMeasurable.integral_prod_right' (f := fun p : P2 × Y => conj (g (p.1.2, p.2)) * f (p.1.1, p.2))
      ((g.d.cj.1.comp (by fun_prop)).mul (f.d.1.comp (by fun_prop))).stronglyMeasurable).measurable
  --> c : ℝ;  hc : 0 ≤ c
  --> ⊢ ∃ C, 0 ≤ C ∧ ∀ (x : P2), ‖(fun p => cip w1 (sr g p.2) (sr f p.1)) x‖ ≤ C * rexp (-c * ‖x‖)
  obtain ⟨d, hd, i⟩ := (w1 : Wt Y).int
  --> d : ℝ;  hd : 0 ≤ d;  i : Integrable (fun x => w1.w x * rexp (-d * ‖x‖)) volume
  obtain ⟨C, h0, h⟩ := f.d.2 (c + d) (by positivity)
  --> C : ℝ;  h0 : 0 ≤ C;  h : ∀ (x : X × Y), ‖f x‖ ≤ C * rexp (-(c + d) * ‖x‖)
  obtain ⟨D, k0, k⟩ := g.d.2 c hc
  --> D : ℝ;  k0 : 0 ≤ D;  k : ∀ (x : X × Y), ‖g x‖ ≤ D * rexp (-c * ‖x‖)
  simp only [w1_w, one_mul] at i
  --> i : Integrable (fun x => rexp (-d * ‖x‖)) volume
  refine ⟨(∫ y : Y, exp (-d * ‖y‖)) * (D * C), by positivity, fun p => ?_⟩
  --> p : P2
  --> ⊢ ‖(fun p => cip w1 (sr g p.2) (sr f p.1)) p‖ ≤ (∫ (y : Y), rexp (-d * ‖y‖)) * (D * C) * rexp (-c * ‖p‖)
  rw [mul_assoc, ← integral_mul_const]
  --> ⊢ ‖(fun p => cip w1 (sr g p.2) (sr f p.1)) p‖ ≤ ∫ (a : Y), rexp (-d * ‖a‖) * (D * C * rexp (-c * ‖p‖))
  refine norm_integral_le_of_norm_le (i.mul_const _) (.of_forall fun y => ?_)
  --> y : Y
  --> ⊢ ‖↑(w1.w y) * ((starRingEnd ℂ) ((sr g p.2) y) * (sr f p.1) y)‖ ≤ rexp (-d * ‖y‖) * (D * C * rexp (-c * ‖p‖))
  simp only [w1_w, Complex.ofReal_one, one_mul, sr_apply, norm_mul, Complex.norm_conj]
  --> ⊢ ‖g (p.2, y)‖ * ‖f (p.1, y)‖ ≤ rexp (-d * ‖y‖) * (D * C * rexp (-c * ‖p‖))
  refine (mul_le_mul (k _) (h _) (by positivity) (by positivity)).trans ?_
  --> ⊢ D * rexp (-c * ‖(p.2, y)‖) * (C * rexp (-(c + d) * ‖(p.1, y)‖)) ≤ rexp (-d * ‖y‖) * (D * C * rexp (-c * ‖p‖))
  rw [mul_mul_mul_comm, mul_left_comm (exp _), ← exp_add, ← exp_add]; gcongr _ * exp ?_
  --> ⊢ -c * ‖(p.2, y)‖ + -(c + d) * ‖(p.1, y)‖ ≤ -d * ‖y‖ + -c * ‖p‖
  have : ‖p‖ ≤ ‖p.1‖ + ‖p.2‖ := by simp [Prod.norm_def]
  nlinarith [norm_fst_le (p.1, y), norm_snd_le (p.1, y), norm_fst_le (p.2, y)]
noncomputable def gk : DF (X × Y) →ₗ[ℝ] DF (X × Y) →ₗ[ℝ] DF P2 := LinearMap.mk₂ ℝ (fun f g => ⟨_, gk_dec f g⟩)
  (fun a b g => DF.ext fun p => cip_add w1 _ (sr a p.1) (sr b p.1)) (fun c a g => DF.ext fun p => cip_smul w1 c _ (sr a p.1))
  (fun g a b => DF.ext fun p => add_cip w1 _ (sr a p.2) (sr b p.2)) (fun c g a => DF.ext fun p => smul_cip w1 c _ (sr a p.2))
lemma gk_apply (f g : DF (X × Y)) (p) : gk f g p = cip w1 (sr g p.2) (sr f p.1) := rfl
lemma gk_symm (f g : DF (X × Y)) : gk f g = cj (sw (gk g f)) := DF.ext fun p => cip_symm ..
lemma gk_norm (f g : DF (X × Y)) : ‖gk f g‖ = ‖gk g f‖ := by rw [gk_symm, cj_norm]; /-> ⊢ ‖sw ((gk g) f)‖ = ‖(gk g) f‖ -/ exact Iso.norm ..
lemma gk_iso (a : Iso Y Z) (f g) : gk (a.r.c f) (a.r.c g) = gk f g := DF.ext fun p => a.cip w1 w1 (fun _ => rfl) (sr g p.2) (sr f p.1)
lemma gk_tn (f : DF (X × Y)) (a y) : gk f (tn a y) = tn (ct2 y f) (cj a) := DF.ext fun p => (cm_cip w1 (a p.2) (sr f p.1) y).trans (mul_comm _ _)
lemma gk_sl (f g : DF (X × Y)) (v) : sl (gk f g) v = ct2 (sr g v) f := rfl
lemma cip_ct21 (f : DF Z) (u : DF Y) (e) : cip w1 (tn f u) e = cip w1 f (ct2 u e) := by rw [← cip_ct2, w1_prod]
lemma gk_occ (a) (f g : DF (X × Y)) : ⟪tn a (cj a), gk f g⟫ = ⟪ct a g, ct a f⟫ := by
  have : ct a (gk f g) = cj (ct2 (ct a f) g) := by ext v; rw [ctw_apply, gk_sl, ← cip_ct21, cip_ct1, cip_symm]; /-> v : X  ⊢ (starRingEnd ℂ) (cip w1 ((ct a) f) (sr g v)) = (cj ((ct2 ((ct a) f)) g)) v -/ rfl
  rw [tn_ct, this, df_inner, cip_cj, ← df_inner, real_inner_comm, ← tn_ct2, tn_ct, real_inner_comm]
lemma gk_le (f g : DF (X × Y)) (c : ℝ) (hc : 0 ≤ c) (h : ∀ a, ‖ct a f‖ ≤ c * ‖a‖) : ‖gk f g‖ ≤ c * ‖g‖ := by
  have k (y) : ‖ct2 y f‖ ≤ c * ‖y‖ := by
    have := real_inner_self_eq_norm_sq (ct2 y f)
    --> this : ⟪(ct2 y) f, (ct2 y) f⟫ = ‖(ct2 y) f‖ ^ 2
    rw [← tn_ct2, tn_ct] at this
    --> this : ⟪y, (ct ((ct2 y) f)) f⟫ = ‖(ct2 y) f‖ ^ 2
    have := (this.symm.trans_le (real_inner_le_norm _ _)).trans (mul_le_mul_of_nonneg_left (h _) (norm_nonneg _))
    --> this : ‖(ct2 y) f‖ ^ 2 ≤ ‖y‖ * (c * ‖(ct2 y) f‖)
    exact sq_imp (this.trans_eq (by ring)) (mul_nonneg hc (norm_nonneg y))
  refine le_of_sq_le_sq ?_ (by positivity)
  --> ⊢ ‖(gk f) g‖ ^ 2 ≤ (c * ‖g‖) ^ 2
  rw [mul_pow, ← iSw.norm g]
  --> ⊢ ‖(gk f) g‖ ^ 2 ≤ c ^ 2 * ‖iSw.c g‖ ^ 2
  exact (hi_sl _).le ((hi_sl _).cmul _) fun v => by rw [gk_sl, ← mul_pow]; gcongr; /-> v : X  ⊢ ‖(ct2 (sr g v)) f‖ ≤ c * ‖sl (iSw.c g) v‖ -/ exact k _
end
noncomputable def ga : DF Om →ₗ[ℝ] DF Om →ₗ[ℝ] DF P2 := (4:ℝ) • gk.compl₁₂ un un
lemma ga_def (f g) : ga f g = (4:ℝ) • gk (un f) (un g) := rfl
attribute [irreducible] ga gk
lemma ga_norm (f g) : ‖ga f g‖ = ‖ga g f‖ := by simp only [ga_def, norm_smul, gk_norm (un f)]
lemma ga_le {f σ} (h : f ∈ Pa σ) (g) : ‖ga f g‖ ≤ 2.829 * ‖f‖ * ‖g‖ := by
  have := gk_le (un f) (un g) (0.7072 * ‖f‖) (by positivity) fun a => by
    --> a : DF X  ⊢ ‖(ct a) (un f)‖ ≤ 0.7072 * ‖f‖ * ‖a‖
    have l := real_inner_le_norm (EE a a (pb f) - pa (EE a a (pb f))) (pb f)
    --> l : ⟪(EE a a) (pb f) - pa ((EE a a) (pb f)), pb f⟫ ≤ ‖(EE a a) (pb f) - pa ((EE a a) (pb f))‖ * ‖pb f‖
    have n : ‖ct a (un (pb f))‖ = ‖ct a (un f)‖ := by rw [un_pb]; /-> ⊢ ‖(ct a) (iMid.r.c (un f))‖ = ‖(ct a) (un f)‖ -/ exact iMid.norm (ct a (un f))
    have z : ⟪ct (tn a a) (pb f), ct (tn a a) (pb f)⟫ = 0 := by
      have := congrArg (⟪·, ct (tn a a) (pb f)⟫) (ct_pa (tn a a) (pb f))
      --> this : ⟪(ct ((tn a) a)) (pa (pb f)), (ct ((tn a) a)) (pb f)⟫ = ⟪(ct (sw ((tn a) a))) (pb f), (ct ((tn a) a)) (pb f)⟫
      simp only [Pa_ab h, sw_tn, map_neg, inner_neg_left] at this; /-> this : -⟪(ct ((tn a) a)) (pb f), (ct ((tn a) a)) (pb f)⟫ = ⟪(ct ((tn a) a)) (pb f), (ct ((tn a) a)) (pb f)⟫ -/ linarith
    have m : ‖EE a a (pb f)‖ = ‖a‖ * ‖ct a (un f)‖ := by rw [← n, ← tn_norm, ← un_norm]; /-> ⊢ ‖un ((EE a a) (pb f))‖ = ‖(tn a) ((ct a) (un (pb f)))‖ -/ rfl
    have k : ‖EE a a (pb f) - pa (EE a a (pb f))‖ ≤ 1.4144 * (‖a‖ * ‖ct a (un f)‖) := le_of_sq_le_sq (by
      --> ⊢ ‖(EE a a) (pb f) - pa ((EE a a) (pb f))‖ ^ 2 ≤ (1.4144 * (‖a‖ * ‖(ct a) (un f)‖)) ^ 2
      rw [norm_sub_sq_real, EE_two, z, pa_norm, m]; linarith only [sq_nonneg (‖a‖ * ‖ct a (un f)‖)]) (by positivity)
    rw [inner_sub_left, pa_adj, Pa_ab h, inner_neg_right, EE_inner, real_inner_self_eq_norm_sq, n] at l
    --> l : ‖(ct a) (un f)‖ ^ 2 - -‖(ct a) (un f)‖ ^ 2 ≤ ‖(EE a a) (pb f) - pa ((EE a a) (pb f))‖ * ‖pb f‖
    replace l := l.trans (mul_le_mul_of_nonneg_right k (norm_nonneg _)); rw [pb_norm] at l
    --> l : ‖(ct a) (un f)‖ ^ 2 - -‖(ct a) (un f)‖ ^ 2 ≤ 1.4144 * (‖a‖ * ‖(ct a) (un f)‖) * ‖f‖
    exact sq_imp (by linarith only [l]) (by positivity)
  --> this : ‖(gk (un f)) (un g)‖ ≤ 0.7072 * ‖f‖ * ‖un g‖
  rw [ga_def, norm_smul, norm_ofNat]; rw [un_norm] at this; /-> this : ‖(gk (un f)) (un g)‖ ≤ 0.7072 * ‖f‖ * ‖g‖  ⊢ 4 * ‖(gk (un f)) (un g)‖ ≤ 2.829 * ‖f‖ * ‖g‖ -/ linarith only [this, mul_nonneg (norm_nonneg f) (norm_nonneg g)]

noncomputable def n1 (φ : ℕ → DF X) (e : DF Om) := ‖ct (φ 0) (un e)‖ ^ 2 + ‖ct (φ 1) (un e)‖ ^ 2
noncomputable def p4 (φ : ℕ → DF X) (a b c d : ℕ) : DF Om := tn (tn (φ a) (φ b)) (tn (φ c) (φ d))
noncomputable def Ph0 (φ : ℕ → DF X) : DF Om := (1/2:ℝ) • ((p4 φ 0 0 1 1 + p4 φ 1 1 0 0) - pt (p4 φ 0 0 1 1 + p4 φ 1 1 0 0))
lemma cip_pt (f g) : cip w1 (pt f) (pt g) = cip w1 f g := by unfold pt; /-> ⊢ cip w1 ((iLift i24).c f) ((iLift i24).c g) = cip w1 f g -/ exact Iso.cip _ w1 w1 (fun _ => rfl) _ _
lemma cip_ps (f g) : cip w1 (ps f) (ps g) = cip w1 f g := by unfold ps; /-> ⊢ cip w1 (iSw.c f) (iSw.c g) = cip w1 f g -/ exact Iso.cip _ w1 w1 (fun _ => rfl) _ _
lemma cip_pa (f g) : cip w1 (pa f) (pa g) = cip w1 f g := by unfold pa; /-> ⊢ cip w1 (iSw.l.c f) (iSw.l.c g) = cip w1 f g -/ exact Iso.cip _ w1 w1 (fun _ => rfl) _ _
lemma cip_pc (f g) : cip w1 (pc f) (pc g) = cip w1 f g := by unfold pc; /-> ⊢ cip w1 ((iLift iSw.r).c f) ((iLift iSw.r).c g) = cip w1 f g -/ exact Iso.cip _ w1 w1 (fun _ => rfl) _ _
lemma pauli {φ} (h : ON (range 2) φ) {e σ} (he : e ∈ Pa σ) (hσ : σ ^ 2 = 1) :
    4 * n1 φ e ≤ 3 * ‖e‖ ^ 2 + 4 * ‖cip w1 (p4 φ 0 0 1 1) e‖ ^ 2 ∧ (cj (φ 0) = φ 0 → cj (φ 1) = φ 1 →
    ‖ga e (Ph0 φ) + ga (Ph0 φ) e‖ ^ 2 ≤ 4 * ‖e‖ ^ 2 + 112 * ‖cip w1 (p4 φ 0 0 1 1) e‖ ^ 2) := by
  have ct' (a b c d) : cip w1 (p4 φ a d c b) e = -cip w1 (p4 φ a b c d) e := by
    rw [← cip_pt, he.2.1, p4, pt_tn, ← neg_one_smul ℝ e, cip_smul]; /-> ⊢ ↑(-1) * cip w1 ((tn ((tn (φ a)) (φ b))) ((tn (φ c)) (φ d))) e = -cip w1 (p4 φ a b c d) e -/ simp [p4]
  have cs' (a b c d) : cip w1 (p4 φ c d a b) e = cip w1 (p4 φ a b c d) e := by rw [← cip_ps, Pa_s he, p4, ps_tn]; /-> ⊢ cip w1 ((tn ((tn (φ a)) (φ b))) ((tn (φ c)) (φ d))) e = cip w1 (p4 φ a b c d) e -/ rfl
  have z1 (a b c) : cip w1 (p4 φ a b c b) e = 0 := by linear_combination ct' a b c b / 2
  have z2 (a b c) : cip w1 (p4 φ b a b c) e = 0 := by linear_combination ct' b a b c / 2 - cs' b a b c / 2
  obtain ⟨A, hA⟩ : ∃ A, A = P1 (range 2) φ := ⟨_, rfl⟩
  obtain ⟨K, hK⟩ : ∃ K : (X → ℂ) → X → ℂ, ∀ f x, A f x = K (fun y => f ((y, x.1.2), x.2)) x.1.1 :=
    ⟨fun f x => ∑ i ∈ range 2, φ i x * ∫ y, (w1 : Wt X).w y * (conj (φ i y) * f y), fun f x => by rw [hA, P1_def, DF.sum_apply]; /-> f : DF Om;  x : Om  ⊢ ∑ i ∈ range 2, ((EE (φ i) (φ i)) f) x = (fun f x => ∑ i ∈ range 2, (φ i) x * ∫ (y : X), ↑(w1.w y) * ((starRingEnd ℂ) ((φ i) y) * f y)) (fun y => f ((y, x.1.2), x.2)) x.1.1 -/ rfl⟩
  obtain ⟨B, hB⟩ : ∃ B : DF Om →ₗ[ℝ] DF Om, ∀ f, B f = pa (A (pa f)) := ⟨pa ∘ₗ A ∘ₗ pa, fun _ => rfl⟩
  obtain ⟨C, hC⟩ : ∃ C : DF Om →ₗ[ℝ] DF Om, ∀ f, C f = pb (B (pb f)) := ⟨pb ∘ₗ B ∘ₗ pb, fun _ => rfl⟩
  obtain ⟨D, hD⟩ : ∃ D : DF Om →ₗ[ℝ] DF Om, ∀ f, D f = pc (C (pc f)) := ⟨pc ∘ₗ C ∘ₗ pc, fun _ => rfl⟩
  have ai (f) : ‖A f‖ ^ 2 = ⟪A f, f⟫ := by rw [← real_inner_self_eq_norm_sq, hA, ← P1_adj, h.p1]
  have py (f) : ‖f - A f‖ ^ 2 = ‖f‖ ^ 2 - ‖A f‖ ^ 2 := by rw [ai, hA, h.p1n]
  have lA (f) : ‖A f‖ ^ 2 ≤ ‖f‖ ^ 2 := by linarith [py f, sq_nonneg ‖f - A f‖]
  have lB (f) : ‖B f‖ ^ 2 ≤ ‖f‖ ^ 2 := by rw [hB, pa_norm, ← pa_norm f]; /-> ⊢ ‖A (pa f)‖ ^ 2 ≤ ‖pa f‖ ^ 2 -/ apply lA
  have lC (f) : ‖C f‖ ^ 2 ≤ ‖f‖ ^ 2 := by rw [hC, pb_norm, ← pb_norm f]; /-> ⊢ ‖B (pb f)‖ ^ 2 ≤ ‖pb f‖ ^ 2 -/ apply lB
  have lD (f) : ‖D f‖ ^ 2 ≤ ‖f‖ ^ 2 := by rw [hD, pc_norm, ← pc_norm f]; /-> ⊢ ‖C (pc f)‖ ^ 2 ≤ ‖pc f‖ ^ 2 -/ apply lC
  have cB (f) : B (A f) = A (B f) := by rw [hB, hB, hA, P1_comm]
  have cC (f) : C (A f) = A (C f) := by rw [hC, hC, hA, ← P1_pb, ← hA, cB, hA, P1_pb]
  have cD (f) : D (A f) = A (D f) := by rw [hD, hD, hA, ← P1_pc, ← hA, cC, hA, P1_pc]
  have bc (f) : B (C f) = C (B f) := by ext ⟨⟨a, b⟩, c, d⟩; /-> a b c d : X  ⊢ (B (C f)) ((a, b), c, d) = (C (B f)) ((a, b), c, d) -/ simpa [hC, hB, hK] using congrArg (· ((c, b), (a, d))) (cB (pa (pb (pa f))))
  have q1 := lB (e - A e); have q2 := lC (B e - A (B e)); have q3 := lD (C (B e) - A (C (B e)))
  --> q1 : ‖B (e - A e)‖ ^ 2 ≤ ‖e - A e‖ ^ 2;  q2 : ‖C (B e - A (B e))‖ ^ 2 ≤ ‖B e - A (B e)‖ ^ 2
  --> q3 : ‖D (C (B e) - A (C (B e)))‖ ^ 2 ≤ ‖C (B e) - A (C (B e))‖ ^ 2
  rw [map_sub, cB, py, py] at q1; rw [map_sub, cC, py, py] at q2; rw [map_sub, cD, py, py] at q3
  --> q1 : ‖B e‖ ^ 2 - ‖A (B e)‖ ^ 2 ≤ ‖e‖ ^ 2 - ‖A e‖ ^ 2
  --> q2 : ‖C (B e)‖ ^ 2 - ‖A (C (B e))‖ ^ 2 ≤ ‖B e‖ ^ 2 - ‖A (B e)‖ ^ 2
  --> q3 : ‖D (C (B e))‖ ^ 2 - ‖A (D (C (B e)))‖ ^ 2 ≤ ‖C (B e)‖ ^ 2 - ‖A (C (B e))‖ ^ 2
  have ns (f : DF Om) : ‖σ • f‖ = ‖f‖ := by rcases sq_eq_one_iff.1 hσ with rfl | rfl <;> simp
  have m1 : ‖B e‖ = ‖A e‖ := by rw [hB, pa_norm, he.2.2, map_smul, ns, hA, P1_pc, pc_norm]
  have m2 : ‖C (B e)‖ = ‖A (B e)‖ := by
    rw [show C (B e) = ps (pt (A (B (pt (ps e))))) by ext; simp [hC, hB, hK], ps_norm, pt_norm, Pa_s he, he.2.1]; /-> ⊢ ‖A (B (-e))‖ = ‖A (B e)‖ -/ simp
  have m3 : ‖D (C (B e))‖ = ‖A (C (B e))‖ := by
    rw [show D (C (B e)) = ps (pa (pc (A (B (C (pc (pa (ps e)))))))) by ext; simp [hD, hC, hB, hK], ps_norm, pa_norm, pc_norm, Pa_s he, he.2.2, bc]
    --> ⊢ ‖A (C (B (pc (σ • pc e))))‖ = ‖A (C (B e))‖
    simp only [map_smul, pc_pc, ns]
  have m0 : ‖A e‖ ^ 2 = n1 φ e := by rw [ai, hA, P1_def, sum_inner]; /-> ⊢ ∑ i ∈ range 2, ⟪(EE (φ i) (φ i)) e, e⟫ = n1 φ e -/ simp [EE_inner, n1, sum_range_succ]
  have m4 : ‖A (D (C (B e)))‖ ^ 2 = 4 * ‖cip w1 (p4 φ 0 0 1 1) e‖ ^ 2 := by
    have k : ON (range 2 ×ˢ range 2) (pp φ) := h.prod h
    have ab (f) : B (A f) = Pr (range 2 ×ˢ range 2) (pp φ) f := by rw [cB, hB, hA, P12]
    rw [← cD, ← cC, ← cB, ab, show ∀ f, D (C f) = ps (B (A (ps f))) from fun f => by ext; simp [hD, hC, hB, hK], ps_norm, ab, k.prn]
    --> ⊢ ∑ i ∈ range 2 ×ˢ range 2, ‖(ct (pp φ i)) (ps ((Pr (range 2 ×ˢ range 2) (pp φ)) e))‖ ^ 2 = 4 * ‖cip w1 (p4 φ 0 0 1 1) e‖ ^ 2
    have t (i) : ‖ct (pp φ i) (ps (Pr (range 2 ×ˢ range 2) (pp φ) e))‖ ^ 2 = ∑ j ∈ range 2 ×ˢ range 2, ‖cip w1 (p4 φ j.1 j.2 i.1 i.2) e‖ ^ 2 := by
      rw [← ct2_ps, Pr_def, map_sum, ← real_inner_self_eq_norm_sq, df_inner, sum_cip, Complex.re_sum]; simp only [ct2_tn, ← cip_ct1]
      --> ⊢ ∑ x ∈ range 2 ×ˢ range 2, (cip w1 (cm (cip w1 ((tn (pp φ x)) (pp φ i)) e) (pp φ x)) (∑ x ∈ range 2 ×ˢ range 2, cm (cip w1 ((tn (pp φ x)) (pp φ i)) e) (pp φ x))).re = …
      refine sum_congr rfl fun j hj => ?_
      --> j : ℕ × ℕ;  hj : j ∈ range 2 ×ˢ range 2
      --> ⊢ (cip w1 (cm (cip w1 ((tn (pp φ j)) (pp φ i)) e) (pp φ j)) …).re = …
      rw [cip_sum, sum_eq_single_of_mem j hj fun l hl n => by simp [cm_cip, cip_cm, k j hj l hl, n.symm], cm_cip, cip_cm, k j hj j hj]
      --> ⊢ ((starRingEnd ℂ) (cip w1 ((tn (pp φ j)) (pp φ i)) e) * (cip w1 ((tn (pp φ j)) (pp φ i)) e * ↑(if j = j then 1 else 0))).re = …
      simp [p4, pp, Complex.sq_norm, Complex.normSq_apply]
    simp only [t]; simp [sum_product, sum_range_succ, z1, z2, ct' 0 0 1 1, ct' 1 1 0 0, cs' 0 0 1 1]; /-> ⊢ ‖cip w1 (p4 φ 0 0 1 1) e‖ ^ 2 + ‖cip w1 (p4 φ 0 0 1 1) e‖ ^ 2 + (‖cip w1 (p4 φ 0 0 1 1) e‖ ^ 2 + ‖cip w1 (p4 φ 0 0 1 1) e‖ ^ 2) = 4 * ‖cip w1 (p4 φ 0 0 1 1) e‖ ^ 2 -/ ring
  rw [m1] at q1 q2; rw [m2] at q2 q3; rw [m3, m4] at q3
  --> q1 : ‖A e‖ ^ 2 - ‖A (B e)‖ ^ 2 ≤ ‖e‖ ^ 2 - ‖A e‖ ^ 2
  --> q2 : ‖A (B e)‖ ^ 2 - ‖A (C (B e))‖ ^ 2 ≤ ‖A e‖ ^ 2 - ‖A (B e)‖ ^ 2
  --> q3 : ‖A (C (B e))‖ ^ 2 - 4 * ‖cip w1 (p4 φ 0 0 1 1) e‖ ^ 2 ≤ ‖A (B e)‖ ^ 2 - ‖A (C (B e))‖ ^ 2
  refine ⟨by linarith, fun r0 r1 => ?_⟩
  --> r0 : cj (φ 0) = φ 0;  r1 : cj (φ 1) = φ 1
  --> ⊢ ‖(ga e) (Ph0 φ) + (ga (Ph0 φ)) e‖ ^ 2 ≤ 4 * ‖e‖ ^ 2 + 112 * ‖cip w1 (p4 φ 0 0 1 1) e‖ ^ 2
  have o (i j) (a : i < 2) (b : j < 2) := h i (mem_range.2 a) j (mem_range.2 b)
  --> o : ∀ (i j : ℕ), i < 2 → j < 2 → cip w1 (φ i) (φ j) = ↑(if i = j then 1 else 0)
  obtain ⟨u, hu⟩ : ∃ u, u = ct2 (tn (φ 0) (tn (φ 1) (φ 1))) (un e) := ⟨_, rfl⟩
  obtain ⟨v, hv⟩ : ∃ u, u = ct2 (tn (φ 1) (tn (φ 0) (φ 0))) (un e) := ⟨_, rfl⟩
  have cu (f b c d) : cip w1 f (ct2 (tn (φ b) (tn (φ c) (φ d))) (un e)) = cip w1 (tn (tn f (φ b)) (tn (φ c) (φ d))) e := by
    rw [← cip_ct21, ← un_tn]; /-> ⊢ cip w1 (un …) (un e) = cip w1 ((tn ((tn f) (φ b))) ((tn (φ c)) (φ d))) e -/ exact Iso.cip _ w1 w1 (fun _ => rfl) _ _
  have g1 : gk (un e) (un (Ph0 φ)) = tn u (φ 0) + tn v (φ 1) := by
    have t (f) : gk (un e) (un (pt f)) = -gk (un e) (un f) := by rw [← gk_iso i24, ← un_pt, ← un_pt, pt_pt, he.2.1]; /-> ⊢ (gk (un (-e))) (un f) = -(gk (un e)) (un f) -/ simp
    rw [Ph0, map_smul, map_smul, map_sub, map_sub, t]; simp only [p4, map_add, un_tn, gk_tn, r0, r1, ← hu, ← hv]; /-> ⊢ (1 / 2) • ((tn u) (φ 0) + (tn v) (φ 1) - -((tn u) (φ 0) + (tn v) (φ 1))) = (tn u) (φ 0) + (tn v) (φ 1) -/ module
  have g2 : gk (un (Ph0 φ)) (un e) = tn (cj (φ 0)) (cj u) + tn (cj (φ 1)) (cj v) := by rw [gk_symm, g1]; ext; /-> x✝ : X × X  ⊢ (cj (sw ((tn u) (φ 0) + (tn v) (φ 1)))) x✝ = ((tn (cj (φ 0))) (cj u) + (tn (cj (φ 1))) (cj v)) x✝ -/ simp [mul_comm]
  have g3 : ‖gk (un e) (un (Ph0 φ))‖ ^ 2 = ‖u‖ ^ 2 + ‖v‖ ^ 2 := by
    rw [g1]; simp only [← real_inner_self_eq_norm_sq, df_inner]; /-> ⊢ (cip w1 ((tn u) (φ 0) + (tn v) (φ 1)) ((tn u) (φ 0) + (tn v) (φ 1))).re = (cip w1 u u).re + (cip w1 v v).re -/ simp [cip_add, add_cip, cip_tn1, o]
  have g4 : ⟪gk (un e) (un (Ph0 φ)), gk (un (Ph0 φ)) (un e)⟫ ≤ 2 * ‖cip w1 (p4 φ 0 0 1 1) e‖ ^ 2 := by
    have a (f) : cip w1 (cj f) (φ 0) = cip w1 (φ 0) f := by rw [← cip_cj f, r0]
    have b (f) : cip w1 (cj f) (φ 1) = cip w1 (φ 1) f := by rw [← cip_cj f, r1]
    rw [real_inner_comm, g1, g2, df_inner]; simp only [cip_add, add_cip, cip_tn1, r0, r1, a, b, hu, hv, cu, ← p4.eq_1, z2, cs' 0 0 1 1]
    --> ⊢ (cip w1 (p4 φ 0 0 1 1) e * cip w1 (p4 φ 0 0 1 1) e + 0 * 0 + (0 * 0 + cip w1 (p4 φ 0 0 1 1) e * cip w1 (p4 φ 0 0 1 1) e)).re ≤ 2 * ‖cip w1 (p4 φ 0 0 1 1) e‖ ^ 2
    simp [Complex.sq_norm, Complex.normSq_apply]; /-> ⊢ (cip w1 (p4 φ 0 0 1 1) e).re * (cip w1 (p4 φ 0 0 1 1) e).re - (cip w1 (p4 φ 0 0 1 1) e).im * (cip w1 (p4 φ 0 0 1 1) e).im + ((cip w1 (p4 φ 0 0 1 1) e).re * (cip w1 (p4 φ 0 0 1 1) e).re - (cip w1 (p4 φ 0 0 1 1) e).im * (cip w1 (p4 φ 0 0 1 1) e).im) ≤ 2 * ((cip w1 (p4 φ 0 0 1 1) e).re * (cip w1 (p4 φ 0 0 1 1) e).re + (cip w1 (p4 φ 0 0 1 1) e).im * (cip w1 (p4 φ 0 0 1 1) e).im) -/ linarith only [mul_self_nonneg (cip w1 (p4 φ 0 0 1 1) e).im]
  obtain ⟨z, hz⟩ : ∃ z, z = tn (tn u (φ 0)) (tn (φ 1) (φ 1)) + tn (tn v (φ 1)) (tn (φ 0) (φ 0)) := ⟨_, rfl⟩
  have b1 : ‖z - pt z‖ ^ 2 = 2 * (‖u‖ ^ 2 + ‖v‖ ^ 2) := by
    simp only [← real_inner_self_eq_norm_sq, df_inner]; simp [hz, pt_tn, cip_add, add_cip, cip_sub, sub_cip, cip_tn1, o]; /-> ⊢ (cip w1 u u).re + (cip w1 v v).re - (-(cip w1 u u).re + -(cip w1 v v).re) = 2 * ((cip w1 u u).re + (cip w1 v v).re) -/ ring
  have b2 : ⟪z - pt z, D (C (B e))⟫ = 2 * (‖u‖ ^ 2 + ‖v‖ ^ 2) := by
    have a (i) (hi : i < 2) (f g x) : ⟪tn (tn (φ i) f) g, A x⟫ = ⟪tn (tn (φ i) f) g, x⟫ := by
      rw [← un_inner, ← un_inner _ x, hA, P1_un, un_tn, tn_ct, tn_ct, tn_ct, tn_ct, Pr_def, h.ct _ (mem_range.2 hi)]
    have : ⟪z - pt z, D (C (B e))⟫ = ⟪z - pt z, e⟫ := by
      simp only [hz, map_add, pt_tn, inner_sub_left, inner_add_left, hD, hC, hB, ← pc_adj, ← pb_adj, ← pa_adj, pc_tn, pa_tn, pb_tn, sw_tn, a 0 (by simp), a 1 (by simp)]
    rw [this, inner_sub_left, pt_adj, he.2.1, inner_neg_right, hz, inner_add_left, df_inner, df_inner, ← cu, ← cu, ← hu, ← hv, ← df_inner, ← df_inner]
    --> ⊢ ⟪u, u⟫ + ⟪v, v⟫ - -(⟪u, u⟫ + ⟪v, v⟫) = 2 * (‖u‖ ^ 2 + ‖v‖ ^ 2)
    simp only [real_inner_self_eq_norm_sq]; /-> ⊢ ‖u‖ ^ 2 + ‖v‖ ^ 2 - -(‖u‖ ^ 2 + ‖v‖ ^ 2) = 2 * (‖u‖ ^ 2 + ‖v‖ ^ 2) -/ ring
  have b3 := sq_nonneg ‖(z - pt z) - D (C (B e))‖
  --> b3 : 0 ≤ ‖z - pt z - D (C (B e))‖ ^ 2
  rw [norm_sub_sq_real, b1, b2, m3] at b3
  --> b3 : 0 ≤ 2 * (‖u‖ ^ 2 + ‖v‖ ^ 2) - 2 * (2 * (‖u‖ ^ 2 + ‖v‖ ^ 2)) + ‖A (C (B e))‖ ^ 2
  rw [ga_def, ga_def, ← smul_add, norm_smul, norm_ofNat, mul_pow, norm_add_sq_real, gk_norm _ (un e), g3]; /-> ⊢ 4 ^ 2 * (‖u‖ ^ 2 + ‖v‖ ^ 2 + 2 * ⟪(gk (un e)) (un (Ph0 φ)), (gk (un (Ph0 φ))) (un e)⟫ + (‖u‖ ^ 2 + ‖v‖ ^ 2)) ≤ … -/ linarith
end QC
end

noncomputable section
namespace QC
open MeasureTheory ComplexConjugate Real Finset
open scoped RealInnerProductSpace
set_option maxHeartbeats 600000
noncomputable def GG (n : ℕ) (φ : ℕ → DF X) (g : ℕ → ℝ) : DF Om →ₗ[ℝ] DF Om →ₗ[ℝ] ℝ := ∑ a ∈ range n, (4 * g a) • (innerₗ (DF Y3)).compl₁₂ (ct (φ a) ∘ₗ un) (ct (φ a) ∘ₗ un)
lemma GG_def (n φ g e f) : GG n φ g e f = ∑ a ∈ range n, 4 * g a * ⟪ct (φ a) (un e), ct (φ a) (un f)⟫ := by simp [GG]
attribute [irreducible] GG
lemma GG_symm (n φ g e f) : GG n φ g e f = GG n φ g f e := by simp only [GG_def, real_inner_comm (ct _ (un e))]
noncomputable def Gam (n : ℕ) (φ : ℕ → DF X) (g : ℕ → ℝ) : DF P2 := ∑ a ∈ range n, g a • tn (φ a) (cj (φ a))
end QC
end

noncomputable section
namespace QC
open MeasureTheory ComplexConjugate Real Finset
open scoped RealInnerProductSpace
set_option maxHeartbeats 3000000
noncomputable abbrev Cf := Fin 4 → X
noncomputable def mC (x : Cf) : Om := ((x 0, x 2), (x 1, x 3))
noncomputable def mO (x : Om) : Cf := ![x.1.1, x.2.1, x.1.2, x.2.2]
@[simp] lemma mO_mC (x) : mO (mC x) = x := by funext i; /-> i : Fin 4  ⊢ mO (mC x) i = x i -/ fin_cases i <;> rfl
noncomputable def mL (p : Equiv.Perm (Fin 4)) : Cf →L[ℝ] Om := LinearMap.toContinuousLinearMap ⟨⟨fun x => mC (x ∘ p), fun _ _ => rfl⟩, fun _ _ => rfl⟩
lemma mL_apply (p x) : mL p x = ((x (p 0), x (p 2)), (x (p 1), x (p 3))) := rfl
lemma mL_mp (p) : MeasurePreserving (mL p) := by
  have a := ((MeasurePreserving.id (volume : Measure X)).prod (((MeasurePreserving.id (volume : Measure X)).prod (volume_preserving_finTwoArrow X)).comp
    (volume_preserving_piFinSuccAbove (fun _ : Fin 3 => X) 0))).comp (volume_preserving_piFinSuccAbove (fun _ : Fin 4 => X) 0)
  --> a : MeasurePreserving (Prod.map id (Prod.map id ⇑MeasurableEquiv.finTwoArrow ∘ ⇑(MeasurableEquiv.piFinSuccAbove (fun x => X) 0)) ∘ ⇑(MeasurableEquiv.piFinSuccAbove (fun x => X) 0)) volume (volume.prod (volume.prod volume))
  exact ((iAs (A := X) (Y := X) (Z := P2)).symm.mp.comp a).comp (volume_measurePreserving_piCongrLeft (fun _ : Fin 4 => X) (p * Equiv.swap 1 2)).symm
lemma HI.mp {α β K : Type} [MeasureSpace α] [MeasureSpace β] [RCLike K] {f : β → K} {v} (h : HI f v) {g : α → β} (m : MeasurePreserving g) : HI (fun x => f (g x)) v :=
  ⟨m.integrable_comp_of_integrable h.1, by rw [← h.2, ← m.map_eq, integral_map m.aemeasurable (by rw [m.map_eq]; /-> ⊢ AEStronglyMeasurable f volume -/ exact h.1.1)]⟩
noncomputable def vn (x : X) : ℝ := ∑ A ∈ range 5, Zs A * ‖x - ez (Rs A)‖⁻¹
noncomputable def v1 (k : Fin 3) : Om := ((ek k, 0), 0)
lemma hi_vn (f : DF Om) : HI (fun x : Om => vn x.1.1 * ‖f x‖ ^ 2) (∑ A ∈ range 5, Zs A * ‖io (wN A) (un f)‖ ^ 2) :=
  ((HI.sum (range 5) fun A _ => (hi_wsq (wN A) (un f)).cmul (Zs A)).mp iAs.mp).congr (fun x => by
    --> ⊢ ∑ i ∈ range 5, Zs i * ((wN i).w (iAs.e x) * ‖(un f) (iAs.e x)‖ ^ 2) = vn x.1.1 * ‖f x‖ ^ 2
    rw [show iAs.e x = (x.1.1, x.1.2, x.2) from rfl]; simp [vn, sum_mul, mul_assoc]) rfl
lemma hi_h1 {f : DF Om} (h : f ∈ Sm _) : HI (fun x => (∑ k, ‖fderiv ℝ f x (v1 k)‖ ^ 2) / 2 - vn x.1.1 * ‖f x‖ ^ 2) (h1 f f) := by
  refine ((((HI.sum univ fun k _ => hi_sq (hg k (U1 f))).cmul (1 / 2)).mp iAs.mp).sub (hi_vn f)).congr (fun x => ?_) ?_
  --> x : (X × X) × P2  ⊢ 1 / 2 * ∑ i, ‖((hg i) (U1 f)) (iAs.e x)‖ ^ 2 - vn x.1.1 * ‖f x‖ ^ 2 = …
  · have t (k) : hg k (U1 f) (iAs.e x) = fderiv ℝ f x (v1 k) := by
      unfold U1; refine ((Sm_up (Sm_un h)).2 k _).trans ?_
      --> ⊢ (fderiv ℝ (⇑(un f)) (iAs.e x)) (ek k, 0) = (fderiv ℝ (⇑f) x) (v1 k)
      have := ((h.1.differentiable (by simp) x).hasFDerivAt.comp (iAs.e x) (ContinuousLinearEquiv.prodAssoc ℝ X X P2).symm.hasFDerivAt).fderiv
      --> this : fderiv ℝ (⇑f ∘ ⇑(ContinuousLinearEquiv.prodAssoc ℝ X X P2).symm) (iAs.e x) = fderiv ℝ (⇑f) x ∘SL ↑(ContinuousLinearEquiv.prodAssoc ℝ X X P2).symm
      exact congrArg (· (ek k, 0)) this
    simp only [t]; /-> ⊢ 1 / 2 * ∑ x_1, ‖(fderiv ℝ (⇑f) x) (v1 x_1)‖ ^ 2 - vn x.1.1 * ‖f x‖ ^ 2 = (∑ x_1, ‖(fderiv ℝ (⇑f) x) (v1 x_1)‖ ^ 2) / 2 - vn x.1.1 * ‖f x‖ ^ 2 -/ ring
  --> ⊢ 1 / 2 * ∑ i, ‖(hg i) (U1 f)‖ ^ 2 - ∑ A ∈ range 5, Zs A * ‖(io (wN A)) (un f)‖ ^ 2 = (h1 f) f
  · rw [h1_def, hf_def, TT_self, hv_U1 h]; simp only [real_inner_self_eq_norm_sq]; /-> ⊢ … = (∑ i, ‖(hg i) (U1 f)‖ ^ 2) / 2 - ∑ x ∈ range 5, Zs x * ‖(io (wN x)) (un f)‖ ^ 2 -/ ring
lemma hi_V (f : DF Om) : HI (fun x : Om => ‖x.1.1 - x.1.2‖⁻¹ * ‖f x‖ ^ 2) ⟪io wV f, io wV f⟫ := by simpa using hi_wsq wV f
noncomputable def fl (e : DF Om) := pa (pc e)
@[simp] lemma fl_apply (e x) : fl e x = e ((x.1.2, x.1.1), (x.2.2, x.2.1)) := by simp [fl]
noncomputable abbrev Mol := molecule 4 2 nuclei
structure Rep (ψ : Cf → ℝ) (e : DF Om) : Prop where
  sm : e ∈ Sm _
  eq : ∀ x, e (mC x) = ψ x
  t : ∀ a b c d, e ((a, d), (c, b)) = -e ((a, b), (c, d))
  u : ∀ a b c d, e ((c, b), (a, d)) = -e ((a, b), (c, d))
section
variable {ψ : Cf → ℝ} {e : DF Om}
lemma Rep.norm (r : Rep ψ e) : HI (fun x => ψ x ^ 2) (‖e‖ ^ 2) := ((hi_sq e).mp (mL_mp 1)).congr (fun x => by rw [show mL 1 x = mC x from rfl, r.eq]; simp) rfl
noncomputable def pq : Fin 4 → Equiv.Perm (Fin 4) := ![1, .swap 0 1 * .swap 2 3, .swap 0 2 * .swap 1 3, .swap 0 3 * .swap 1 2]
lemma pq0 : ∀ i, pq i 0 = i := by decide
lemma Rep.pq (r : Rep ψ e) (i x) : ![e, e, fl e, fl e] i (mL (pq i) x) = ψ x := by
  have : e ((x 1, x 3), x 0, x 2) = e (mC x) := by rw [r.t, r.u, neg_neg]; /-> ⊢ e ((x 0, x 2), x 1, x 3) = e (mC x) -/ rfl
  rw [← r.eq]; fin_cases i
  --> ⊢ (![e, e, fl e, fl e] ((fun i => i) ⟨0, ⋯⟩)) ((mL (QC.pq ((fun i => i) ⟨0, ⋯⟩))) x) = e (mC x)
  · rfl
  --> ⊢ (![e, e, fl e, fl e] ((fun i => i) ⟨1, ⋯⟩)) ((mL (QC.pq ((fun i => i) ⟨1, ⋯⟩))) x) = e (mC x)
  · exact this
  --> ⊢ (![e, e, fl e, fl e] ((fun i => i) ⟨2, ⋯⟩)) ((mL (QC.pq ((fun i => i) ⟨2, ⋯⟩))) x) = e (mC x)
  · exact fl_apply _ _
  --> ⊢ (![e, e, fl e, fl e] ((fun i => i) ⟨3, ⋯⟩)) ((mL (QC.pq ((fun i => i) ⟨3, ⋯⟩))) x) = e (mC x)
  · exact (fl_apply _ _).trans this
lemma Rep.energy (r : Rep ψ e) : Mol.energy ψ = (HH e e + HH (fl e) (fl e)) / 2 + nuclearRepulsion nuclei * ‖e‖ ^ 2 := by
  have A (p) {f : DF Om} (h : f ∈ Sm _) (k : ∀ x, f (mL p x) = ψ x) :
      HI (fun x => (∑ k, fderiv ℝ ψ x (Pi.single (p 0) (ek k)) ^ 2) / 2 - vn (x (p 0)) * ψ x ^ 2) (h1 f f) := by
    refine ((hi_h1 h).mp (mL_mp p)).congr (fun x => ?_) rfl
    --> x : Cf
    --> ⊢ (∑ k, ‖(fderiv ℝ (⇑f) ((mL p) x)) (v1 k)‖ ^ 2) / 2 - vn ((mL p) x).1.1 * ‖f ((mL p) x)‖ ^ 2 = …
    have d := (h.1.differentiable (by simp) (mL p x)).hasFDerivAt.comp x (mL p).hasFDerivAt
    --> d : HasFDerivAt (⇑f ∘ ⇑(mL p)) (fderiv ℝ (⇑f) ((mL p) x) ∘SL mL p) x
    rw [show f ∘ mL p = Complex.ofRealCLM ∘ ψ from funext k] at d
    --> d : HasFDerivAt (⇑Complex.ofRealCLM ∘ ψ) (fderiv ℝ (⇑f) ((mL p) x) ∘SL mL p) x
    have d2 : DifferentiableAt ℝ ψ x := (Complex.reCLM.hasFDerivAt.comp x d).differentiableAt
    have t (j) : fderiv ℝ f (mL p x) (v1 j) = fderiv ℝ ψ x (Pi.single (p 0) (ek j)) := by
      rw [show v1 j = mL p (Pi.single (p 0) (ek j)) by simp [mL_apply, v1, Pi.single_apply]; /-> ⊢ 0 = (0, 0) -/ rfl]
      --> ⊢ (fderiv ℝ (⇑f) ((mL p) x)) ((mL p) (Pi.single (p 0) (ek j))) = ↑((fderiv ℝ ψ x) (Pi.single (p 0) (ek j)))
      exact congrArg (· (Pi.single (p 0) (ek j))) (d.unique (Complex.ofRealCLM.hasFDerivAt.comp x d2.hasFDerivAt))
    simp only [t, k]; /-> ⊢ (∑ x_1, ‖↑((fderiv ℝ ψ x) (Pi.single (p 0) (ek x_1)))‖ ^ 2) / 2 - vn ((mL p) x).1.1 * ‖↑(ψ x)‖ ^ 2 = … -/ simp [mL_apply]
  have B (p : Equiv.Perm (Fin 4)) (i j) (f : DF Om) (hi : p 0 = i ∧ p 2 = j) (k : ∀ x, ‖f (mL p x)‖ = ‖e (mC x)‖) : HI (fun x : Cf => ‖x i - x j‖⁻¹ * ψ x ^ 2) ⟪io wV f, io wV f⟫ :=
    ((hi_V f).mp (mL_mp p)).congr (fun x => by rw [k, r.eq]; simp [mL_apply, hi]) rfl
  have a := HI.sum univ fun i _ => A (QC.pq i) (f := ![e, e, fl e, fl e] i) (by have := r.sm; have := Sm_pa (Sm_pc this); fin_cases i <;> assumption) (r.pq i)
  --> a : HI (fun x => ∑ i, ((∑ k, (fderiv ℝ ψ x) (Pi.single ((QC.pq i) 0) (ek k)) ^ 2) / 2 - vn (x ((QC.pq i) 0)) * ψ x ^ 2)) (∑ i, (h1 (![e, e, fl e, fl e] i)) (![e, e, fl e, fl e] i))
  have b1 := B 1 0 2 e (by decide) fun x => rfl
  --> b1 : HI (fun x => ‖x 0 - x 2‖⁻¹ * ψ x ^ 2) ⟪(io wV) e, (io wV) e⟫
  have b2 := B (.swap 2 3) 0 3 e (by decide) fun x => by rw [mL_apply, r.t, norm_neg]; /-> x : Cf  ⊢ ‖e ((x ((Equiv.swap 2 3) 0), x ((Equiv.swap 2 3) 3)), x ((Equiv.swap 2 3) 1), x ((Equiv.swap 2 3) 2))‖ = ‖e (mC x)‖ -/ rfl
  --> b2 : HI (fun x => ‖x 0 - x 3‖⁻¹ * ψ x ^ 2) ⟪(io wV) e, (io wV) e⟫
  have b3 := B (.swap 0 1) 1 2 e (by decide) fun x => by rw [mL_apply, r.u, norm_neg]; /-> x : Cf  ⊢ ‖e ((x ((Equiv.swap 0 1) 1), x ((Equiv.swap 0 1) 2)), x ((Equiv.swap 0 1) 0), x ((Equiv.swap 0 1) 3))‖ = ‖e (mC x)‖ -/ rfl
  --> b3 : HI (fun x => ‖x 1 - x 2‖⁻¹ * ψ x ^ 2) ⟪(io wV) e, (io wV) e⟫
  have b4 := B (.swap 0 1 * .swap 2 3) 1 3 e (by decide) fun x => by rw [mL_apply, r.u, r.t, neg_neg]; /-> x : Cf  ⊢ ‖e ((x ((Equiv.swap 0 1 * Equiv.swap 2 3) 1), x ((Equiv.swap 0 1 * Equiv.swap 2 3) 3)), x ((Equiv.swap 0 1 * Equiv.swap 2 3) 0), x ((Equiv.swap 0 1 * Equiv.swap 2 3) 2))‖ = ‖e (mC x)‖ -/ rfl
  --> b4 : HI (fun x => ‖x 1 - x 3‖⁻¹ * ψ x ^ 2) ⟪(io wV) e, (io wV) e⟫
  have b5 := B (.swap 1 2) 0 1 (pb e) (by decide) fun x => by rw [pb_apply]; /-> x : Cf  ⊢ ‖e ((((mL (Equiv.swap 1 2)) x).1.1, ((mL (Equiv.swap 1 2)) x).2.1), ((mL (Equiv.swap 1 2)) x).1.2, ((mL (Equiv.swap 1 2)) x).2.2)‖ = ‖e (mC x)‖ -/ rfl
  --> b5 : HI (fun x => ‖x 0 - x 1‖⁻¹ * ψ x ^ 2) ⟪(io wV) (pb e), (io wV) (pb e)⟫
  have b6 := B (QC.pq 2 * .swap 1 2) 2 3 (pb (fl e)) (by decide) fun x => by rw [pb_apply, fl_apply]; /-> x : Cf  ⊢ (long) -/ rfl
  --> b6 : HI (fun x => ‖x 2 - x 3‖⁻¹ * ψ x ^ 2) ⟪(io wV) (pb (fl e)), (io wV) (pb (fl e))⟫
  refine ((((((((a.add b1).add b2).add b3).add b4).add b5).add b6).add (r.norm.cmul (nuclearRepulsion nuclei))).congr (fun x => ?_) ?_).2
  --> x : Cf
  --> ⊢ ∑ i, ((∑ k, (fderiv ℝ ψ x) (Pi.single ((QC.pq i) 0) (ek k)) ^ 2) / 2 - vn (x ((QC.pq i) 0)) * ψ x ^ 2) + ‖x 0 - x 2‖⁻¹ * ψ x ^ 2 + ‖x 0 - x 3‖⁻¹ * ψ x ^ 2 + ‖x 1 - x 2‖⁻¹ * ψ x ^ 2 + ‖x 1 - x 3‖⁻¹ * ψ x ^ 2 + ‖x 0 - x 1‖⁻¹ * ψ x ^ 2 + ‖x 2 - x 3‖⁻¹ * ψ x ^ 2 + nuclearRepulsion nuclei * ψ x ^ 2 = kinetic Mol.mass ψ x + Mol.potential x * ψ x ^ 2
  · have t (y : X) : (nuclei.map fun n => n.1 / ‖y - n.2‖).sum = vn y := by simp [nuclei, vn, sum_range_succ, Zs, Rs, ez, div_eq_mul_inv, add_assoc]
    simp only [pq0]; simp only [molecule, coulomb, kinetic, t, Fin.sum_univ_four, ← sum_div, ek,
      show Iio (0 : Fin 4) = ∅ by decide, show Iio (1 : Fin 4) = {0} by decide, show Iio (2 : Fin 4) = {0, 1} by decide, show Iio (3 : Fin 4) = {0, 1, 2} by decide]
    simp [norm_sub_rev (x 0), norm_sub_rev (x 1) (x 2), norm_sub_rev (x 1) (x 3), norm_sub_rev (x 2) (x 3)]; ring
  --> ⊢ ∑ i, (h1 (![e, e, fl e, fl e] i)) (![e, e, fl e, fl e] i) + ⟪(io wV) e, (io wV) e⟫ + ⟪(io wV) e, (io wV) e⟫ + ⟪(io wV) e, (io wV) e⟫ + ⟪(io wV) e, (io wV) e⟫ + ⟪(io wV) (pb e), (io wV) (pb e)⟫ + ⟪(io wV) (pb (fl e)), (io wV) (pb (fl e))⟫ + nuclearRepulsion nuclei * ‖e‖ ^ 2 = …
  · simp only [Fin.sum_univ_four, HH_def, Matrix.cons_val, show ⟪io wV (fl e), io wV (fl e)⟫ = _ from (pa_V _ _).trans (pc_V e e)]; ring
set_option synthInstance.maxSize 4000 in
set_option synthInstance.maxHeartbeats 200000 in
lemma Rep.unp (r : Rep ψ e) : unpaired ψ = 8 - ‖(1/2:ℝ) • (ga e e + ga (fl e) (fl e))‖ ^ 2 := by
  have A (p q) (f g : DF Om) (h : ∀ x, f (mL p x) = ψ x) (k : ∀ x, g (mL q x) = ψ x) :
      ∫ x, ∫ y, ψ x * ψ y * ψ (Function.update x (p 0) (y (q 0))) * ψ (Function.update y (q 0) (x (p 0))) = ⟪gk (un f) (un f), gk (un g) (un g)⟫ := by
    let I : Iso ((X × Y3) × X × Y3) (P2 × Y3 × Y3) := (iAs.trans ((iAs.symm.trans iSw.l).trans iAs).r).trans iAs.symm
    let F (z : P2 × Y3 × Y3) := (un f (z.1.2, z.2.1) * conj (un f (z.1.1, z.2.1))) * (conj (un g (z.1.2, z.2.2)) * un g (z.1.1, z.2.2))
    have i : Integrable F := by
      refine ((I.symm.c (tn (un f) (un g))).d.cj.mul (iSw.l.c (I.symm.c (tn (un f) (un g)))).d).integ.congr (.of_forall fun z => Eq.symm ?_)
      --> z : P2 × Y3 × Y3
      --> ⊢ F z = (fun x => (starRingEnd ℂ) ((I.symm.c ((tn (un f)) (un g))) x) * (iSw.l.c (I.symm.c ((tn (un f)) (un g)))) x) z
      show _ = conj (un f (z.1.1, z.2.1) * un g (z.1.2, z.2.2)) * (un f (z.1.2, z.2.1) * un g (z.1.1, z.2.2))
      --> ⊢ F z = (starRingEnd ℂ) ((un f) (z.1.1, z.2.1) * (un g) (z.1.2, z.2.2)) * ((un f) (z.1.2, z.2.1) * (un g) (z.1.1, z.2.2))
      simp only [F, map_mul]; /-> ⊢ (un f) (z.1.2, z.2.1) * (starRingEnd ℂ) ((un f) (z.1.1, z.2.1)) * ((starRingEnd ℂ) ((un g) (z.1.2, z.2.2)) * (un g) (z.1.1, z.2.2)) = (starRingEnd ℂ) ((un f) (z.1.1, z.2.1)) * (starRingEnd ℂ) ((un g) (z.1.2, z.2.2)) * … -/ ring
    have j : HI F (cip w1 (gk (un f) (un f)) (gk (un g) (un g))) := by
      refine ⟨i, (integral_prod _ i).trans ?_⟩; rw [cip]; congr 1; ext z
      --> z : P2
      --> ⊢ ∫ (y : Y3 × Y3), F (z, y) = ↑(w1.w z) * ((starRingEnd ℂ) (((gk (un f)) (un f)) z) * ((gk (un g)) (un g)) z)
      simp only [gk_apply, cip, w1_w, Complex.ofReal_one, one_mul, sr_apply, ← integral_conj, map_mul, Complex.conj_conj]; /-> ⊢ ∫ (y : Y3 × Y3), F (z, y) = (∫ (x : X × P2), (un f) (z.2, x) * (starRingEnd ℂ) ((un f) (z.1, x))) * ∫ (x : X × P2), (starRingEnd ℂ) ((un g) (z.2, x)) * (un g) (z.1, x) -/ exact integral_prod_mul (L := ℂ) (fun y => un f (z.2, y) * conj (un f (z.1, y))) fun y => conj (un g (z.2, y)) * un g (z.1, y)
    have l := (j.mp I.mp).mp (g := Prod.map (iAs.e ∘ mL p) (iAs.e ∘ mL q)) ((iAs.mp.comp (mL_mp p)).prod (iAs.mp.comp (mL_mp q)))
    --> l : HI (fun x => F (I.e (Prod.map (⇑iAs.e ∘ ⇑(mL p)) (⇑iAs.e ∘ ⇑(mL q)) x))) (cip w1 ((gk (un f)) (un f)) ((gk (un g)) (un g)))
    have u (p) (f : DF Om) (h : ∀ x, f (mL p x) = ψ x) (x v) : un f (v, (iAs.e (mL p x)).2) = ψ (Function.update x (p 0) v) := by
      rw [← h, mL_apply p (Function.update _ _ _)]; simp [Function.update_apply]; /-> ⊢ f ((v, (iAs.e ((mL p) x)).2.1), (iAs.e ((mL p) x)).2.2) = f ((v, x (p 2)), x (p 1), x (p 3)) -/ rfl
    replace l := l.congr (g := fun z : Cf × Cf => ((ψ z.1 * ψ z.2 * ψ (Function.update z.1 (p 0) (z.2 (q 0))) * ψ (Function.update z.2 (q 0) (z.1 (p 0))) : ℝ) : ℂ)) (fun z => by
      --> z : Cf × Cf
      --> ⊢ F (I.e (Prod.map (⇑iAs.e ∘ ⇑(mL p)) (⇑iAs.e ∘ ⇑(mL q)) z)) = ↑(ψ z.1 * ψ z.2 * ψ (Function.update z.1 (p 0) (z.2 (q 0))) * ψ (Function.update z.2 (q 0) (z.1 (p 0))))
      show (un f (z.2 (q 0), (iAs.e (mL p z.1)).2) * conj (un f (z.1 (p 0), (iAs.e (mL p z.1)).2))) * (conj (un g (z.2 (q 0), (iAs.e (mL q z.2)).2)) * un g (z.1 (p 0), (iAs.e (mL q z.2)).2)) = _
      --> ⊢ (un f) (z.2 (q 0), (iAs.e ((mL p) z.1)).2) * (starRingEnd ℂ) ((un f) (z.1 (p 0), (iAs.e ((mL p) z.1)).2)) * ((starRingEnd ℂ) ((un g) (z.2 (q 0), (iAs.e ((mL q) z.2)).2)) * (un g) (z.1 (p 0), (iAs.e ((mL q) z.2)).2)) = …
      simp only [u p f h, u q g k]; simp; ring) rfl
    --> l : HI (fun z => ↑(ψ z.1 * ψ z.2 * ψ (Function.update z.1 (p 0) (z.2 (q 0))) * ψ (Function.update z.2 (q 0) (z.1 (p 0))))) …
    rw [df_inner, ← l.2, integral_complex_ofReal]; /-> ⊢ … = (↑(∫ (x : Cf × Cf), ψ x.1 * ψ x.2 * ψ (Function.update x.1 (p 0) (x.2 (q 0))) * ψ (Function.update x.2 (q 0) (x.1 (p 0))))).re -/ exact (integral_prod _ l.1.re).symm
  have this (i j) := A _ _ _ _ (r.pq i) (r.pq j)
  --> this : ∀ (i j : Fin (Nat.succ 0).succ.succ.succ), ∫ (x : Cf) (y : Cf), ψ x * ψ y * ψ (Function.update x ((QC.pq i) 0) (y ((QC.pq j) 0))) * ψ (Function.update y ((QC.pq j) 0) (x ((QC.pq i) 0))) = ⟪(gk (un (![e, e, fl e, fl e] i))) (un (![e, e, fl e, fl e] i)), (gk (un (![e, e, fl e, fl e] j))) (un (![e, e, fl e, fl e] j))⟫
  simp only [pq0] at this; simp only [unpaired, this]
  --> this : ∀ (i j : Fin (Nat.succ 0).succ.succ.succ), ∫ (x : Cf) (y : Cf), ψ x * ψ y * ψ (Function.update x i (y j)) * ψ (Function.update y j (x i)) = …
  --> ⊢ 2 * ↑4 - ∑ x, ∑ x_1, ⟪(gk (un (![e, e, fl e, fl e] x))) (un (![e, e, fl e, fl e] x)), (gk (un (![e, e, fl e, fl e] x_1))) (un (![e, e, fl e, fl e] x_1))⟫ = …
  rw [← inner_ss, real_inner_self_eq_norm_sq]; congr 1; norm_num; congr 2
  --> ⊢ ∑ i, (gk (un (![e, e, fl e, fl e] i))) (un (![e, e, fl e, fl e] i)) = …
  simp only [Fin.sum_univ_four, Matrix.cons_val, ga_def]; /-> ⊢ (gk (un e)) (un e) + (gk (un e)) (un e) + (gk (un (fl e))) (un (fl e)) + (gk (un (fl e))) (un (fl e)) = (1 / 2) • (4 • (gk (un e)) (un e) + 4 • (gk (un (fl e))) (un (fl e))) -/ module
noncomputable def mH : Cf ≃L[ℝ] Om := LinearEquiv.toContinuousLinearEquiv ⟨⟨⟨mC, fun _ _ => rfl⟩, fun _ _ => rfl⟩, mO, mO_mC, fun _ => rfl⟩
lemma ex_rep (h : Mol.IsState ψ) : ∃ e, Rep ψ e ∧ ∀ x, (e x).im = 0 := by
  have c : ContDiff ℝ (⊤ : ℕ∞) fun x => (ψ (mO x) : ℂ) := Complex.ofRealCLM.contDiff.comp (h.1.comp mH.symm.contDiff)
  have s : HasCompactSupport fun x => (ψ (mO x) : ℂ) := (h.2.1.comp_homeomorph mH.symm.toHomeomorph).comp_left (g := Complex.ofReal) rfl
  refine ⟨⟨_, Dec.of_hcs c.continuous s⟩, ⟨⟨c, fun v => Dec.of_hcs ((c.continuous_fderiv (by simp)).clm_apply continuous_const) (s.fderiv_apply ℝ v)⟩,
    by simp, fun a b c d => ?_, fun a b c d => ?_⟩, fun _ => rfl⟩ <;> simp only [DF.mk_apply, ← Complex.ofReal_neg]
  --> a b c d : X  ⊢ ↑(ψ (mO ((a, d), c, b))) = ↑(-ψ (mO ((a, b), c, d)))
  · rw [← h.2.2.1 2 3 (by decide) (by decide)]; congr 2; funext i; /-> i : Fin 4  ⊢ mO ((a, d), c, b) i = (mO ((a, b), c, d) ∘ ⇑(Equiv.swap 2 3)) i -/ fin_cases i <;> rfl
  --> a b c d : X  ⊢ ↑(ψ (mO ((c, b), a, d))) = ↑(-ψ (mO ((a, b), c, d)))
  · rw [← h.2.2.1 0 1 (by decide) (by decide)]; congr 2; funext i; /-> i : Fin 4  ⊢ mO ((c, b), a, d) i = (mO ((a, b), c, d) ∘ ⇑(Equiv.swap 0 1)) i -/ fin_cases i <;> rfl
end

lemma variational (E : ℝ) (hE : ∀ ψ, Mol.IsState ψ → E + nuclearRepulsion nuclei ≤ Mol.energy ψ) {f} (hf : f ∈ Pa 1) : E * ‖f‖ ^ 2 ≤ HH f f := by
  obtain ⟨U, hU, iU⟩ : ∃ U : Om → ℝ, (∀ f ∈ Sm Om, HI (fun x => 2 * ∑ k, ‖fderiv ℝ f x (v1 k)‖ ^ 2 + U x * ‖f x‖ ^ 2) (HH f f - E * ‖f‖ ^ 2)) ∧
      ∀ f : DF Om, Integrable fun x => U x * ‖f x‖ ^ 2 := by
    have t (f) : HI (fun x : Om => ‖x.1.1 - x.2.1‖⁻¹ * ‖f x‖ ^ 2) ⟪io wV (pb f), io wV (pb f)⟫ :=
      ((hi_V (pb f)).mp (iLift iMid).mp).congr (fun x => by rw [pb_apply]; rfl) rfl
    have u (f) := (((hi_V f).cmul 4).add ((t f).cmul 2)).sub ((hi_sq f).cmul E)
    --> u : ∀ (f : DF Om), HI (fun x => 4 * (‖x.1.1 - x.1.2‖⁻¹ * ‖f x‖ ^ 2) + 2 * (‖x.1.1 - x.2.1‖⁻¹ * ‖f x‖ ^ 2) - E * ‖f x‖ ^ 2) (4 * ⟪(io wV) f, (io wV) f⟫ + 2 * ⟪(io wV) (pb f), (io wV) (pb f)⟫ - E * ‖f‖ ^ 2)
    exact ⟨fun x => 4 * ‖x.1.1 - x.1.2‖⁻¹ + 2 * ‖x.1.1 - x.2.1‖⁻¹ - 4 * vn x.1.1 - E,
      fun f h => (((hi_h1 h).cmul 4).add (u f)).congr (fun x => by ring) (by rw [HH_def]; ring), fun f => (((u f).sub ((hi_vn f).cmul 4)).congr (fun x => by ring) rfl).1⟩
  have R (g : Om → ℝ) (c : ContDiff ℝ (⊤ : ℕ∞) g) (s : HasCompactSupport g) (t : ∀ a b c d, g ((a, d), (c, b)) = -g ((a, b), (c, d)))
      (u : ∀ a b c d, g ((b, a), (d, c)) = g ((a, b), (c, d))) : ∃ v, 0 ≤ v ∧ HI (fun x => 2 * ∑ k, fderiv ℝ g x (v1 k) ^ 2 + U x * g x ^ 2) v := by
    have c' : ContDiff ℝ (⊤ : ℕ∞) fun x => (g x : ℂ) := Complex.ofRealCLM.contDiff.comp c
    have s' : HasCompactSupport fun x => (g x : ℂ) := s.comp_left (g := Complex.ofReal) rfl
    obtain ⟨e, he, sm⟩ : ∃ e : DF Om, ⇑e = (fun x => (g x : ℂ)) ∧ e ∈ Sm _ := ⟨⟨_, Dec.of_hcs c'.continuous s'⟩, rfl, c',
      fun v => Dec.of_hcs ((c'.continuous_fderiv (by simp)).clm_apply continuous_const) (s'.fderiv_apply ℝ v)⟩
    --> e : DF Om;  he : ⇑e = fun x => ↑(g x);  sm : e ∈ Sm Om
    refine ⟨_, ?_, (hU e sm).congr (fun x => by
      --> x : Om
      --> ⊢ 2 * ∑ k, ‖(fderiv ℝ (⇑e) x) (v1 k)‖ ^ 2 + U x * ‖e x‖ ^ 2 = 2 * ∑ k, (fderiv ℝ g x) (v1 k) ^ 2 + U x * g x ^ 2
      rw [he, show fderiv ℝ (fun x => (g x : ℂ)) x = _ from (Complex.ofRealCLM.hasFDerivAt.comp x (c.differentiable (by simp) x).hasFDerivAt).fderiv]; simp) rfl⟩
    --> ⊢ 0 ≤ (HH e) e - E * ‖e‖ ^ 2
    by_cases z : ‖e‖ = 0
    --> z : ‖e‖ = 0
    · have := (integral_eq_zero_iff_of_nonneg (fun x => sq_nonneg ‖e x‖) (sq_int1 e)).1 (by rw [← df_sq, z]; /-> ⊢ 0 ^ 2 = 0 -/ simp)
      --> this : (fun x => ‖e x‖ ^ 2) =ᵐ[volume] 0
      have _ := (Sp.ha : (volume : Measure Om).IsAddHaarMeasure)
      --> x✝ : volume.IsAddHaarMeasure
      have := ((sm.1.continuous.norm.pow 2).ae_eq_iff_eq volume continuous_const).1 this
      --> this : (fun x => ‖e x‖) ^ 2 = fun x => Real.zero✝
      rw [show e = 0 from DF.ext fun x => norm_eq_zero.1 (pow_eq_zero_iff two_ne_zero |>.1 (congrFun this x))]; /-> ⊢ 0 ≤ (HH 0) 0 - E * ‖0‖ ^ 2 -/ simp
    --> z : ¬‖e‖ = 0
    have w (a b c d) : g ((c, b), (a, d)) = -g ((a, b), (c, d)) := by rw [u, t, u]
    have r : Rep (fun x => ‖e‖⁻¹ * g (mC x)) (‖e‖⁻¹ • e) := ⟨Submodule.smul_mem _ _ sm, by simp [he], fun a b c d => by simp [he, t a b c d], fun a b c d => by simp [he, w a b c d]⟩
    have n : ‖‖e‖⁻¹ • e‖ = 1 := by simp [norm_smul, z]
    have := hE _ ⟨contDiff_const.mul (c.comp mH.contDiff), (s.comp_homeomorph mH.toHomeomorph).mul_left (f := fun _ => ‖e‖⁻¹), fun i j a b x => by
      --> i j : Fin 4;  a : i ≠ j;  b : ↑i < 2 ↔ ↑j < 2;  x : Fin 4 → X
      --> ⊢ (fun x => ‖e‖⁻¹ * (g ∘ ⇑mH) x) (x ∘ ⇑(Equiv.swap i j)) = -(fun x => ‖e‖⁻¹ * (g ∘ ⇑mH) x) x
      rcases (by decide : ∀ i j : Fin 4, i ≠ j → (i.val < 2 ↔ j.val < 2) → Equiv.swap i j = .swap 0 1 ∨ Equiv.swap i j = .swap 2 3) i j a b with h | h <;> rw [h, ← mul_neg]
      --> h : Equiv.swap i j = Equiv.swap 0 1
      --> ⊢ (fun x => ‖e‖⁻¹ * (g ∘ ⇑mH) x) (x ∘ ⇑(Equiv.swap 0 1)) = ‖e‖⁻¹ * -(g ∘ ⇑mH) x
      · exact congrArg _ (w (x 0) (x 2) (x 1) (x 3))
      --> h : Equiv.swap i j = Equiv.swap 2 3
      --> ⊢ (fun x => ‖e‖⁻¹ * (g ∘ ⇑mH) x) (x ∘ ⇑(Equiv.swap 2 3)) = ‖e‖⁻¹ * -(g ∘ ⇑mH) x
      · exact congrArg _ (t (x 0) (x 2) (x 1) (x 3)), r.norm.2.trans (by simp [n])⟩
    --> this : E + nuclearRepulsion nuclei ≤ Mol.energy fun x => ‖e‖⁻¹ * (g ∘ ⇑mH) x
    replace this := this.trans_eq r.energy
    --> this : E + nuclearRepulsion nuclei ≤ ((HH (‖e‖⁻¹ • e)) (‖e‖⁻¹ • e) + (HH (fl (‖e‖⁻¹ • e))) (fl (‖e‖⁻¹ • e))) / 2 + nuclearRepulsion nuclei * ‖‖e‖⁻¹ • e‖ ^ 2
    rw [n, show fl (‖e‖⁻¹ • e) = ‖e‖⁻¹ • e by ext ⟨⟨a, b⟩, c, d⟩; simp [he, u a b c d]] at this
    --> this : E + nuclearRepulsion nuclei ≤ ((HH (‖e‖⁻¹ • e)) (‖e‖⁻¹ • e) + (HH (‖e‖⁻¹ • e)) (‖e‖⁻¹ • e)) / 2 + nuclearRepulsion nuclei * 1 ^ 2
    simp only [map_smul, LinearMap.smul_apply, smul_eq_mul] at this
    --> this : E + nuclearRepulsion nuclei ≤ (‖e‖⁻¹ * (‖e‖⁻¹ * (HH e) e) + ‖e‖⁻¹ * (‖e‖⁻¹ * (HH e) e)) / 2 + nuclearRepulsion nuclei * 1 ^ 2
    rw [sub_nonneg, ← le_div_iff₀ (by positivity), div_eq_mul_inv, ← inv_pow]; /-> ⊢ E ≤ (HH e) e * ‖e‖⁻¹ ^ 2 -/ linarith
  obtain ⟨c, c1, c2, c3, c4, c5⟩ : ∃ c : Om → ℝ, ContDiff ℝ (⊤ : ℕ∞) c ∧ HasCompactSupport c ∧ c 0 = 1 ∧ (∀ a b c' d, c ((a, d), (c', b)) = c ((a, b), (c', d))) ∧
      ∀ a b c' d, c ((b, a), (d, c')) = c ((a, b), (c', d)) := by
    let b : ContDiffBump (0 : X) := default
    have d : ContDiff ℝ (⊤ : ℕ∞) b := b.contDiff
    have k := IsCompact.prod b.hasCompactSupport b.hasCompactSupport
    --> k : IsCompact (tsupport ↑b ×ˢ tsupport ↑b)
    refine ⟨fun x => b x.1.1 * b x.1.2 * b x.2.1 * b x.2.2, by fun_prop, .intro (k.prod k) fun x hx => ?_, ?_, by intros; ring, by intros; /-> a✝ b✝ c'✝ d✝ : X  ⊢ (fun x => ↑b x.1.1 * ↑b x.1.2 * ↑b x.2.1 * ↑b x.2.2) ((b✝, a✝), d✝, c'✝) = (fun x => ↑b x.1.1 * ↑b x.1.2 * ↑b x.2.1 * ↑b x.2.2) ((a✝, b✝), c'✝, d✝) -/ ring⟩
    --> x : Om;  hx : x ∉ (tsupport ↑b ×ˢ tsupport ↑b) ×ˢ tsupport ↑b ×ˢ tsupport ↑b
    --> ⊢ ↑b x.1.1 * ↑b x.1.2 * ↑b x.2.1 * ↑b x.2.2 = 0
    · contrapose! hx; simp only [mul_ne_zero_iff] at hx
      --> hx : ((↑b x.1.1 ≠ 0 ∧ ↑b x.1.2 ≠ 0) ∧ ↑b x.2.1 ≠ 0) ∧ ↑b x.2.2 ≠ 0
      --> ⊢ x ∈ (tsupport ↑b ×ˢ tsupport ↑b) ×ˢ tsupport ↑b ×ˢ tsupport ↑b
      exact ⟨⟨subset_tsupport _ hx.1.1.1, subset_tsupport _ hx.1.1.2⟩, subset_tsupport _ hx.1.2, subset_tsupport _ hx.2⟩
    --> ⊢ (fun x => ↑b x.1.1 * ↑b x.1.2 * ↑b x.2.1 * ↑b x.2.2) 0 = 1
    · simp [b.one_of_mem_closedBall (Metric.mem_closedBall_self b.rIn_pos.le)]
  obtain ⟨C, hC⟩ := c1.continuous.bounded_above_of_compact_support c2
  --> C : ℝ;  hC : ∀ (x : Om), ‖c x‖ ≤ C
  have cd := c1.continuous_fderiv (by simp); have cc := c1.continuous
  --> cd : Continuous (fderiv ℝ c);  cc : Continuous c
  obtain ⟨D, hD⟩ := cd.bounded_above_of_compact_support (c2.fderiv ℝ)
  --> D : ℝ;  hD : ∀ (x : Om), ‖fderiv ℝ c x‖ ≤ D
  obtain ⟨p1, p2, -⟩ := Pa_pt hf
  --> p1 : ∀ (a b c d : X), f ((a, d), c, b) = -f ((a, b), c, d)
  --> p2 : ∀ (a b c d : X), f ((b, a), d, c) = ↑1 * f ((a, b), c, d)
  let F (t : ℝ) (x : Om) := 2 * ∑ k, ‖c (t • x) • fderiv ℝ f x (v1 k) + (t * fderiv ℝ c (t • x) (v1 k)) • f x‖ ^ 2 + c (t • x) ^ 2 * (U x * ‖f x‖ ^ 2)
  have pos (t : ℝ) (ht : t ≠ 0) : 0 ≤ ∫ x, F t x := by
    have Q (L : ℂ →L[ℝ] ℝ) := R (fun x => c (t • x) * L (f x)) ((c1.comp (contDiff_const_smul t)).mul (L.contDiff.comp hf.1.1)) (c2.comp_smul ht).mul_right
      (fun a b c d => by simp [p1 a b c d, c4 (t • a) (t • b)]) (fun a b c d => by simp [p2 a b c d, c5 (t • a) (t • b)])
    --> Q : ∀ (L : ℂ →L[ℝ] ℝ), ∃ v, 0 ≤ v ∧ HI (fun x => 2 * ∑ k, (fderiv ℝ (fun x => c (t • x) * L (f x)) x) (v1 k) ^ 2 + U x * (c (t • x) * L (f x)) ^ 2) v
    obtain ⟨u, u0, hu⟩ := Q Complex.reCLM; obtain ⟨v, v0, hv⟩ := Q Complex.imCLM
    --> u : ℝ;  u0 : 0 ≤ u
    --> hu : HI (fun x => 2 * ∑ k, (fderiv ℝ (fun x => c (t • x) * Complex.reCLM (f x)) x) (v1 k) ^ 2 + U x * (c (t • x) * Complex.reCLM (f x)) ^ 2) u
    --> v : ℝ;  v0 : 0 ≤ v
    --> hv : HI (fun x => 2 * ∑ k, (fderiv ℝ (fun x => c (t • x) * Complex.imCLM (f x)) x) (v1 k) ^ 2 + U x * (c (t • x) * Complex.imCLM (f x)) ^ 2) v
    have d (L : ℂ →L[ℝ] ℝ) (x v) : fderiv ℝ (fun x => c (t • x) * L (f x)) x v = L (c (t • x) • fderiv ℝ f x v + (t * fderiv ℝ c (t • x) v) • f x) := by
      have := (((c1.differentiable (by simp) (t • x)).hasFDerivAt.comp x ((hasFDerivAt_id x).const_smul t)).mul (L.hasFDerivAt.comp x (hf.1.1.differentiable (by simp) x).hasFDerivAt)).fderiv
      --> this : fderiv ℝ (c ∘ HSMul.hSMul t * ⇑L ∘ ⇑f) x = (c ∘ HSMul.hSMul t) x • L ∘SL fderiv ℝ (⇑f) x + (⇑L ∘ ⇑f) x • fderiv ℝ c (t • x) ∘SL (t • ContinuousLinearMap.id ℝ Om)
      refine (congrArg (· v) this).trans ?_; simp only [map_add, map_smul]; simp; /-> ⊢ L (f x) * (t * (fderiv ℝ c (t • x)) v) = t * (fderiv ℝ c (t • x)) v * L (f x) -/ ring
    refine (add_nonneg u0 v0).trans_eq ((hu.add hv).congr (fun x => ?_) rfl).2.symm
    --> x : Om
    --> ⊢ 2 * ∑ k, (fderiv ℝ (fun x => c (t • x) * Complex.reCLM (f x)) x) (v1 k) ^ 2 + U x * (c (t • x) * Complex.reCLM (f x)) ^ 2 + (2 * ∑ k, (fderiv ℝ (fun x => c (t • x) * Complex.imCLM (f x)) x) (v1 k) ^ 2 + U x * (c (t • x) * Complex.imCLM (f x)) ^ 2) = F t x
    simp only [d]; simp only [F, Fin.sum_univ_three, Complex.sq_norm, Complex.normSq_apply, Complex.reCLM_apply, Complex.imCLM_apply]; ring
  have fc := hf.1.1.continuous; have fd := hf.1.1.continuous_fderiv (by simp)
  --> fc : Continuous ⇑f;  fd : Continuous (fderiv ℝ ⇑f)
  have cont : ContinuousAt (fun t => ∫ x, F t x) 0 := by
    refine continuousAt_of_dominated (.of_forall fun t => (Continuous.aestronglyMeasurable (by fun_prop)).add ((Continuous.aestronglyMeasurable (by fun_prop)).mul (iU f).1)) ?_
      ((((HI.sum univ fun k _ => ((hi_sq ⟨_, hf.1.2 (v1 k)⟩).cmul (2 * C ^ 2)).add ((hi_sq f).cmul (2 * (D * ‖v1 k‖) ^ 2))).cmul 2).1).add ((iU f).norm.const_mul (C ^ 2)))
      (.of_forall fun x => Continuous.continuousAt (by simp only [F]; /-> x : Om  ⊢ Continuous fun x_1 => 2 * ∑ k, ‖c (x_1 • x) • (fderiv ℝ (⇑f) x) (v1 k) + (x_1 * (fderiv ℝ c (x_1 • x)) (v1 k)) • f x‖ ^ 2 + c (x_1 • x) ^ 2 * (U x * ‖f x‖ ^ 2) -/ fun_prop))
    --> ⊢ ∀ᶠ (x : ℝ) in nhds 0, ∀ᵐ (a : Om), ‖F x a‖ ≤ ((fun x => 2 * ∑ i, (2 * C ^ 2 * ‖{ f := fun x => (fderiv ℝ (⇑f) x) (v1 i), dec := ⋯ } x‖ ^ 2 + 2 * (D * ‖v1 i‖) ^ 2 * ‖f x‖ ^ 2)) + fun x => C ^ 2 * ‖U x * ‖f x‖ ^ 2‖) a
    filter_upwards [Metric.closedBall_mem_nhds (0:ℝ) one_pos] with t ht
    --> t : ℝ;  ht : t ∈ Metric.closedBall 0 1  ⊢ ∀ᵐ (a : Om), ‖F t a‖ ≤ …
    refine .of_forall fun x => norm_add_le_of_le ?_ (by rw [norm_mul, norm_pow]; /-> x : Om  ⊢ ‖c (t • x)‖ ^ 2 * ‖U x * ‖f x‖ ^ 2‖ ≤ (fun x => C ^ 2 * ‖U x * ‖f x‖ ^ 2‖) x -/ exact mul_le_mul_of_nonneg_right (pow_le_pow_left₀ (norm_nonneg _) (hC _) 2) (norm_nonneg _))
    --> x : Om
    --> ⊢ ‖2 * ∑ k, ‖c (t • x) • (fderiv ℝ (⇑f) x) (v1 k) + (t * (fderiv ℝ c (t • x)) (v1 k)) • f x‖ ^ 2‖ ≤ … x
    rw [norm_of_nonneg (by positivity)]; beta_reduce; gcongr 2 * ∑ k, ?_ with k
    --> k : Fin 3;  a✝ : k ∈ univ
    --> ⊢ … ≤ 2 * C ^ 2 * ‖{ f := fun x => (fderiv ℝ (⇑f) x) (v1 k), dec := ⋯ } x‖ ^ 2 + 2 * (D * ‖v1 k‖) ^ 2 * ‖f x‖ ^ 2
    have a : ‖c (t • x) • fderiv ℝ f x (v1 k) + (t * fderiv ℝ c (t • x) (v1 k)) • f x‖ ≤ C * ‖fderiv ℝ f x (v1 k)‖ + 1 * (D * ‖v1 k‖) * ‖f x‖ := by
      refine norm_add_le_of_le ?_ ?_ <;> simp only [norm_smul, norm_mul] <;> gcongr
      --> ⊢ ‖c (t • x)‖ ≤ C
      exacts [hC _, by simpa using ht, ContinuousLinearMap.le_of_opNorm_le _ (hD _) _]
    simp only [DF.mk_apply]; /-> ⊢ … ≤ 2 * C ^ 2 * ‖(fderiv ℝ (⇑f) x) (v1 k)‖ ^ 2 + 2 * (D * ‖v1 k‖) ^ 2 * ‖f x‖ ^ 2 -/ linarith [pow_le_pow_left₀ (norm_nonneg _) a 2, sq_nonneg (C * ‖fderiv ℝ f x (v1 k)‖ - D * ‖v1 k‖ * ‖f x‖)]
  have := ge_of_tendsto (cont.tendsto.mono_left (nhdsWithin_le_nhds (s := {0}ᶜ))) (eventually_nhdsWithin_of_forall pos)
  --> this : 0 ≤ ∫ (x : Om), F 0 x
  simp only [F, zero_smul, c3, one_smul, zero_mul, add_zero, one_pow, one_mul, (hU f hf.1).2] at this; /-> this : 0 ≤ (HH f) f - E * ‖f‖ ^ 2 -/ linarith
end QC
end

noncomputable section
namespace QC
open MeasureTheory ComplexConjugate Real Finset
open scoped RealInnerProductSpace
set_option maxHeartbeats 3000000
lemma ball_le {R η q s : ℝ} (h : R ^ 2 ≤ η * q) (hη : 0 < η) : -(s * R) ≤ q + s ^ 2 * η / 4 :=
  le_of_mul_le_mul_left (by nlinarith [sq_nonneg (R + s * η / 2)]) hη
lemma abs_ml {a b A B : ℝ} (h : |a| ≤ A) (k : |b| ≤ B) : -(A * B) ≤ a * b ∧ a * b ≤ A * B :=
  abs_le.1 (by rw [abs_mul]; exact mul_le_mul h k (abs_nonneg _) ((abs_nonneg _).trans h))
lemma core_ar (s r Q δ re se r0 ρ Oe O0 c n M lam ηp ηm rm R0 ρc ρe oo : ℝ) (hr : 0 ≤ r) (l1 : 0.3 ≤ lam) (l2 : lam ≤ 1) (hp : 0 < ηp) (hm : 0 < ηm)
    (rm0 : 0 ≤ rm) (rm1 : rm ≤ 0.037) (hrm : ηp + ηm + 0.000001 ≤ 7.92 * lam * rm ^ 2) (hR0 : |r0| ≤ R0) (R1 : R0 ≤ 0.0009) (hρ : |ρ - ρc| ≤ ρe) (ρ1 : |ρc| + ρe ≤ 0.0005)
    (ho : |O0| ≤ oo) (o1 : oo ≤ 0.001) (hn : |n - 1| ≤ 0.000001) (hψ : |s ^ 2 * n + r ^ 2 - 1| ≤ 1e-9) (hδ : δ * n ≤ r0)
    (hM : 0.99 * lam * r ^ 2 ≤ M - 0.001 * r ^ 2) (mp : (re + se) ^ 2 ≤ ηp * (Q - M)) (mm : (re - se) ^ 2 ≤ ηm * (Q - M))
    (e1 : |s ^ 2 * (r0 - δ * n) + 2 * s * re + Q - δ * r ^ 2| ≤ 1e-9) (e2 : |s * (r0 - δ * n) + re| ≤ 1e-9)
    (e3 : |s * ρ + se + lam * (s * O0 + Oe) - δ * c| ≤ 1e-9) (hc : |c| ≤ |s| * 0.0001 + 0.06 * r) :
    r ≤ rm ∧ |s| ≤ 1.000001 ∧ |s ^ 2 - 1| ≤ r ^ 2 + 0.000002 ∧ ∀ er, er = ρe + lam * oo / 2 + 0.0000013 + 1.003 * (R0 + (ηp + ηm) / 2) * (0.000101 + 0.06 * rm) →
    -(lam * (s ^ 2 * O0 / 2 + s * Oe)) ≤ ρc + er + ηm / 4 - (M - 0.001 * r ^ 2) ∧ ρc - er - ηp / 4 + (M - 0.001 * r ^ 2) ≤ -(lam * (s ^ 2 * O0 / 2 + s * Oe)) := by
  have r2 := sq_nonneg r; have s2 := sq_nonneg s
  --> r2 : 0 ≤ r ^ 2;  s2 : 0 ≤ s ^ 2
  obtain ⟨n1, n2⟩ := abs_ml (abs_of_nonneg s2).le hn
  --> n1 : -(s ^ 2 * 1e-6) ≤ s ^ 2 * (n - 1);  n2 : s ^ 2 * (n - 1) ≤ s ^ 2 * 1e-6
  rw [abs_le] at hψ hn e1
  --> hn : -1e-6 ≤ n - 1 ∧ n - 1 ≤ 1e-6;  hψ : -1e-9 ≤ s ^ 2 * n + r ^ 2 - 1 ∧ s ^ 2 * n + r ^ 2 - 1 ≤ 1e-9
  --> e1 : -1e-9 ≤ … ∧ s ^ 2 * (r0 - δ * n) + 2 * s * re + Q - δ * r ^ 2 ≤ 1e-9
  have s1 : s ^ 2 ≤ 1.0000011 := by linarith
  have sa : |s| ≤ 1.000001 := abs_le_of_sq_le_sq (by linarith) (by norm_num)
  have d1 : δ ≤ 0.001 := by have := (abs_le.1 hR0).2; /-> this : r0 ≤ R0 -/ nlinarith only [this, hδ, hn.1, R1]
  have d2 := mul_le_mul_of_nonneg_right d1 r2
  --> d2 : δ * r ^ 2 ≤ 1e-3 * r ^ 2
  obtain ⟨a1, a2⟩ := abs_ml sa e2
  --> a1 : -(1.000001 * 1e-9) ≤ s * (s * (r0 - δ * n) + re)
  --> a2 : s * (s * (r0 - δ * n) + re) ≤ 1.000001 * 1e-9
  obtain ⟨a3, a4⟩ := abs_ml sa e3
  --> a3 : -(1.000001 * 1e-9) ≤ s * (s * ρ + se + lam * (s * O0 + Oe) - δ * c)
  --> a4 : s * (s * ρ + se + lam * (s * O0 + Oe) - δ * c) ≤ 1.000001 * 1e-9
  have rm2 : rm ^ 2 ≤ 0.001369 := by nlinarith only [rm0, rm1]
  have eb : ηp + ηm ≤ 0.011 := by nlinarith only [hrm, rm2, l2, sq_nonneg rm]
  have p1 := mul_le_mul_of_nonneg_right s1 hp.le; have p2 := mul_le_mul_of_nonneg_right s1 hm.le
  --> p1 : s ^ 2 * ηp ≤ 1.0000011 * ηp;  p2 : s ^ 2 * ηm ≤ 1.0000011 * ηm
  have b1 := ball_le (s := s) mp hp; have b2 := ball_le (s := s) mm hm
  --> b1 : -(s * (re + se)) ≤ Q - M + s ^ 2 * ηp / 4;  b2 : -(s * (re - se)) ≤ Q - M + s ^ 2 * ηm / 4
  have b3 := ball_le (s := 2 * s) mp hp; have b4 := ball_le (s := 2 * s) mm hm; have b5 := ball_le (s := 0) mm hm
  --> b3 : -(2 * s * (re + se)) ≤ Q - M + (2 * s) ^ 2 * ηp / 4
  --> b4 : -(2 * s * (re - se)) ≤ Q - M + (2 * s) ^ 2 * ηm / 4
  --> b5 : -(0 * (re - se)) ≤ Q - M + 0 ^ 2 * ηm / 4
  have M0 : 0 ≤ lam * r ^ 2 := by positivity
  have rr : r ^ 2 ≤ rm ^ 2 := le_of_mul_le_mul_left (a := lam) (by linarith) (by linarith)
  have rr' := le_of_sq_le_sq rr rm0
  --> rr' : r ≤ rm
  have ss : |s ^ 2 - 1| ≤ r ^ 2 + 0.000002 := by rw [abs_le]; /-> ⊢ -(r ^ 2 + 2e-6) ≤ s ^ 2 - 1 ∧ s ^ 2 - 1 ≤ r ^ 2 + 2e-6 -/ constructor <;> linarith
  refine ⟨rr', sa, ss, fun er her => ?_⟩
  --> er : ℝ;  her : er = ρe + lam * oo / 2 + 13e-7 + 1.003 * (R0 + (ηp + ηm) / 2) * (101e-6 + 6e-2 * rm)
  have R00 := (abs_nonneg _).trans hR0
  --> R00 : 0 ≤ R0
  obtain ⟨t1, t2⟩ := abs_ml ((abs_of_nonneg s2).trans_le s1) hR0
  --> t1 : -(1.0000011 * R0) ≤ s ^ 2 * r0;  t2 : s ^ 2 * r0 ≤ 1.0000011 * R0
  have da : |δ| ≤ 1.002 * (R0 + (ηp + ηm) / 2) + 1e-8 := by
    have : |δ * (s ^ 2 * n)| ≤ 1.000002 * (R0 + (ηp + ηm) / 2) + 9e-9 := by rw [abs_le]; /-> ⊢ -(1.000002 * (R0 + (ηp + ηm) / 2) + 9e-9) ≤ δ * (s ^ 2 * n) ∧ δ * (s ^ 2 * n) ≤ … -/ constructor <;> linarith
    rw [abs_mul] at this
    --> this : |δ| * |s ^ 2 * n| ≤ 1.000002 * (R0 + (ηp + ηm) / 2) + 9e-9
    linarith [mul_le_mul_of_nonneg_left (show 0.9986 ≤ |s ^ 2 * n| by linarith [le_abs_self (s ^ 2 * n)]) (abs_nonneg δ)]
  obtain ⟨c1, c2⟩ := abs_ml da (show |s * c| ≤ 1.000001 * (0.000101 + 0.06 * rm) from abs_le.2 (abs_ml sa (by linarith)))
  --> c1 : -((1.002 * (R0 + (ηp + ηm) / 2) + 1e-8) * (1.000001 * (101e-6 + 6e-2 * rm))) ≤ δ * (s * c)
  --> c2 : δ * (s * c) ≤ (1.002 * (R0 + (ηp + ηm) / 2) + 1e-8) * (1.000001 * (101e-6 + 6e-2 * rm))
  obtain ⟨c3, c4⟩ := abs_ml (ss.trans (show _ ≤ 0.00138 by linarith)) (show |ρ| ≤ 0.0005 by linarith [abs_sub_abs_le_abs_sub ρ ρc])
  --> c3 : -(138e-5 * 5e-4) ≤ (s ^ 2 - 1) * ρ;  c4 : (s ^ 2 - 1) * ρ ≤ 138e-5 * 5e-4
  obtain ⟨c5, c6⟩ := abs_ml (abs_of_nonneg (show 0 ≤ lam by linarith)).le (abs_le.2 (abs_ml ((abs_of_nonneg s2).trans_le s1) ho))
  --> c5 : -(lam * (1.0000011 * oo)) ≤ lam * (s ^ 2 * O0);  c6 : lam * (s ^ 2 * O0) ≤ lam * (1.0000011 * oo)
  have c7 : lam * oo ≤ 0.001 := by nlinarith only [l1, l2, o1]
  have c8 : 0 ≤ (R0 + (ηp + ηm) / 2) * (0.000101 + 0.06 * rm) := by positivity
  rw [abs_le] at hρ; subst her; constructor
  --> hρ : -ρe ≤ ρ - ρc ∧ ρ - ρc ≤ ρe
  --> ⊢ -(lam * (s ^ 2 * O0 / 2 + s * Oe)) ≤ ρc + (ρe + lam * oo / 2 + 13e-7 + 1.003 * (R0 + (ηp + ηm) / 2) * (101e-6 + 6e-2 * rm)) + ηm / 4 - (M - 1e-3 * r ^ 2)
  · linarith only [b2, p2, e1.2, a1, d2, a3, c1, c4, c6, c7, c8, hρ.2, eb, hp, rm1]
  --> hρ : -ρe ≤ ρ - ρc ∧ ρ - ρc ≤ ρe
  --> ⊢ ρc - (ρe + lam * oo / 2 + 13e-7 + 1.003 * (R0 + (ηp + ηm) / 2) * (101e-6 + 6e-2 * rm)) - ηp / 4 + (M - 1e-3 * r ^ 2) ≤ -(lam * (s ^ 2 * O0 / 2 + s * Oe))
  · linarith only [b1, p1, e1.2, a1, d2, a4, c2, c3, c5, c7, c8, hρ.1, eb, hm, rm1]

lemma ga_near {φ} (h : ON (range 2) φ) (r0 : cj (φ 0) = φ 0) (r1 : cj (φ 1) = φ 1) (s0 : φ 0 ∈ Sm _) (s1 : φ 1 ∈ Sm _) {f e : DF Om} (hf : f ∈ Sg) (he : e ∈ Sg)
    (c : ℝ) (hc : cip w1 (p4 φ 0 0 1 1) f = c) (c1 : 0.4975 ≤ c) (hn : |‖f‖ ^ 2 - 1| ≤ 0.000001) (ho : ⟪f, e⟫ = 0) (hi : (cip w1 (p4 φ 0 0 1 1) e).im = 0) :
    4 * n1 φ e ≤ 3.01 * ‖e‖ ^ 2 ∧ ‖ga e f + ga f e‖ ≤ 2.64 * ‖e‖ := by
  have P : Ph0 φ ∈ Sg := Submodule.smul_mem _ _ (Sg_mk (add_mem (Sm_tn (Sm_tn s0 s0) (Sm_tn s1 s1)) (Sm_tn (Sm_tn s1 s1) (Sm_tn s0 s0)))
    (by simp only [map_add, p4, pa_tn, sw_tn]) (by simp only [map_add, p4, ps_tn]; /-> ⊢ (tn ((tn (φ 1)) (φ 1))) ((tn (φ 0)) (φ 0)) + (tn ((tn (φ 0)) (φ 0))) ((tn (φ 1)) (φ 1)) = (tn ((tn (φ 0)) (φ 0))) ((tn (φ 1)) (φ 1)) + (tn ((tn (φ 1)) (φ 1))) ((tn (φ 0)) (φ 0)) -/ exact add_comm _ _))
  have I {x} (hx : x ∈ Sg) : ⟪Ph0 φ, x⟫ = 2 * (cip w1 (p4 φ 0 0 1 1) x).re := by
    have : ⟪p4 φ 1 1 0 0, x⟫ = ⟪p4 φ 0 0 1 1, x⟫ := by rw [← ps_inner, Sg_s hx, p4, ps_tn]; /-> ⊢ ⟪(tn ((tn (φ 0)) (φ 0))) ((tn (φ 1)) (φ 1)), x⟫ = ⟪p4 φ 0 0 1 1, x⟫ -/ rfl
    rw [Ph0, real_inner_smul_left, inner_sub_left, pt_adj, Sg_t hx, inner_neg_right, inner_add_left, this, df_inner]; /-> ⊢ 1 / 2 * ((cip w1 (p4 φ 0 0 1 1) x).re + (cip w1 (p4 φ 0 0 1 1) x).re - -((cip w1 (p4 φ 0 0 1 1) x).re + (cip w1 (p4 φ 0 0 1 1) x).re)) = 2 * (cip w1 (p4 φ 0 0 1 1) x).re -/ ring
  have o (i j) (a : i < 2) (b : j < 2) := h i (mem_range.2 a) j (mem_range.2 b)
  --> o : ∀ (i j : ℕ), i < 2 → j < 2 → cip w1 (φ i) (φ j) = ↑(if i = j then 1 else 0)
  have N : ‖Ph0 φ‖ ^ 2 = 1 := by rw [← real_inner_self_eq_norm_sq, I P]; /-> ⊢ 2 * (cip w1 (p4 φ 0 0 1 1) (Ph0 φ)).re = 1 -/ simp [Ph0, p4, pt_tn, cip_smul, cip_sub, cip_add, cip_tn1, o]
  have D : ‖Ph0 φ - f‖ ≤ 0.1001 := le_of_sq_le_sq (by rw [norm_sub_sq_real, N, I hf, hc, Complex.ofReal_re]; linarith [(abs_le.1 hn).2]) (by norm_num)
  have D2 : ‖Ph0 φ - (0.995:ℝ) • f‖ ^ 2 ≤ 0.01 := by
    rw [norm_sub_sq_real, N, inner_smul_right, I hf, hc, Complex.ofReal_re, norm_smul, mul_pow, norm_eq_abs, sq_abs]; /-> ⊢ 1 - 2 * (0.995 * (2 * c)) + 0.995 ^ 2 * ‖f‖ ^ 2 ≤ 1e-2 -/ linarith [(abs_le.1 hn).2]
  have K : 4 * ‖cip w1 (p4 φ 0 0 1 1) e‖ ^ 2 ≤ 0.01 * ‖e‖ ^ 2 := by
    have := real_inner_mul_inner_self_le (Ph0 φ - (0.995:ℝ) • f) e
    --> this : ⟪Ph0 φ - 0.995 • f, e⟫ * ⟪Ph0 φ - 0.995 • f, e⟫ ≤ ⟪Ph0 φ - 0.995 • f, Ph0 φ - 0.995 • f⟫ * ⟪e, e⟫
    rw [real_inner_self_eq_norm_sq, real_inner_self_eq_norm_sq, inner_sub_left, real_inner_smul_left, ho, I he] at this
    --> this : (2 * (cip w1 (p4 φ 0 0 1 1) e).re - 0.995 * 0) * (2 * (cip w1 (p4 φ 0 0 1 1) e).re - 0.995 * 0) ≤ ‖Ph0 φ - 0.995 • f‖ ^ 2 * ‖e‖ ^ 2
    rw [Complex.sq_norm, Complex.normSq_apply, hi]; /-> ⊢ 4 * ((cip w1 (p4 φ 0 0 1 1) e).re * (cip w1 (p4 φ 0 0 1 1) e).re + 0 * 0) ≤ 1e-2 * ‖e‖ ^ 2 -/ linarith only [this, mul_le_mul_of_nonneg_right D2 (sq_nonneg ‖e‖)]
  obtain ⟨a, b⟩ := pauli h he.1 (by norm_num)
  --> a : 4 * n1 φ e ≤ 3 * ‖e‖ ^ 2 + 4 * ‖cip w1 (p4 φ 0 0 1 1) e‖ ^ 2
  --> b : cj (φ 0) = φ 0 → cj (φ 1) = φ 1 → ‖(ga e) (Ph0 φ) + (ga (Ph0 φ)) e‖ ^ 2 ≤ 4 * ‖e‖ ^ 2 + 112 * ‖cip w1 (p4 φ 0 0 1 1) e‖ ^ 2
  have A : ‖ga e (Ph0 φ) + ga (Ph0 φ) e‖ ≤ 2.07 * ‖e‖ := le_of_sq_le_sq (by linarith only [b r0 r1, K, sq_nonneg ‖e‖]) (by positivity)
  have B : ‖ga (Ph0 φ - f) e‖ ≤ 2.829 * 0.1001 * ‖e‖ := (ga_le (sub_mem P hf).1 e).trans (by gcongr)
  refine ⟨by linarith only [a, K], ?_⟩
  --> ⊢ ‖(ga e) f + (ga f) e‖ ≤ 2.64 * ‖e‖
  rw [show ga e f + ga f e = (ga e (Ph0 φ) + ga (Ph0 φ) e) - (ga e (Ph0 φ - f) + ga (Ph0 φ - f) e) by simp only [map_sub, LinearMap.sub_apply]; /-> ⊢ (ga e) f + (ga f) e = (ga e) (Ph0 φ) + (ga (Ph0 φ)) e - ((ga e) (Ph0 φ) - (ga e) f + ((ga (Ph0 φ)) e - (ga f) e)) -/ abel]
  --> ⊢ ‖(ga e) (Ph0 φ) + (ga (Ph0 φ)) e - ((ga e) (Ph0 φ - f) + (ga (Ph0 φ - f)) e)‖ ≤ 2.64 * ‖e‖
  exact (norm_sub_le_of_le A (norm_add_le_of_le ((ga_norm _ _).trans_le B) B)).trans (by linarith only [norm_nonneg e])

lemma spin_split {ψ e} (r : Rep ψ e) (re : ∀ x, (e x).im = 0) (φ) : ∃ x ∈ Sg, ∃ y ∈ Pa 1, ∃ z ∈ Pa (-1), (∀ p, (x p).im = 0) ∧ cip w1 (p4 φ 0 0 1 1) y = 0 ∧ cip w1 (p4 φ 0 0 1 1) z = 0 ∧
    ‖e‖ ^ 2 = ‖x‖ ^ 2 + ‖y‖ ^ 2 + ‖z‖ ^ 2 ∧ (HH e e + HH (fl e) (fl e)) / 2 = HH x x + HH y y + HH z z ∧
    (1/2:ℝ) • (ga e e + ga (fl e) (fl e)) = ga x x + (ga x y + ga y x + ga y y + ga z z) := by
  have sf : fl e ∈ Sm _ := Sm_pa (Sm_pc r.sm)
  --> sf : fl e ∈ Sm Om
  obtain ⟨p, z, hp, hz, pr, e1, e2⟩ : ∃ p z, p ∈ Pa 1 ∧ z ∈ Pa (-1) ∧ (∀ x, (p x).im = 0) ∧ e = p + z ∧ fl e = p - z := by
    refine ⟨(1/2:ℝ) • (e + fl e), (1/2:ℝ) • (e - fl e), ⟨Submodule.smul_mem _ _ (add_mem r.sm sf), ?_, ?_⟩, ⟨Submodule.smul_mem _ _ (sub_mem r.sm sf), ?_, ?_⟩, by simp [re], by module, by module⟩
    --> ⊢ pt ((1 / 2) • (e + fl e)) = -((1 / 2) • (e + fl e))
    all_goals ext ⟨⟨a, b⟩, c, d⟩; simp [r.t a b c d, r.u b a d c]; try ring
  obtain ⟨t, f, u⟩ := Pa_pt hp
  --> t : ∀ (a b c d : X), p ((a, d), c, b) = -p ((a, b), c, d)
  --> f : ∀ (a b c d : X), p ((b, a), d, c) = ↑1 * p ((a, b), c, d)
  --> u : ∀ (a b c d : X), p ((c, b), a, d) = -p ((a, b), c, d)
  simp only [Complex.ofReal_one, one_mul] at f
  --> f : ∀ (a b c d : X), p ((b, a), d, c) = p ((a, b), c, d)
  obtain ⟨y, hy⟩ : ∃ y, y = (1/3:ℝ) • (p - pc p - pb p) := ⟨_, rfl⟩
  have yb : pb y = -y := by ext ⟨⟨a, b⟩, c, d⟩; simp [hy, t a b d c]; /-> a b c d : X  ⊢ 3⁻¹ * (p ((a, c), b, d) + p ((a, b), d, c) - p ((a, b), c, d)) = -(3⁻¹ * (p ((a, b), c, d) - p ((a, b), d, c) - p ((a, c), b, d))) -/ ring
  have yc : pc y = -y := by ext ⟨⟨a, b⟩, c, d⟩; simp [hy, t a c b d]; /-> a b c d : X  ⊢ 3⁻¹ * (p ((a, b), d, c) - p ((a, b), c, d) + p ((a, c), b, d)) = -(3⁻¹ * (p ((a, b), c, d) - p ((a, b), d, c) - p ((a, c), b, d))) -/ ring
  have ya : pa y = -y := by ext ⟨⟨a, b⟩, c, d⟩; simp [hy, f a b, u a c b d]; ring
  have yP : y ∈ Pa 1 := ⟨hy ▸ Submodule.smul_mem _ _ (sub_mem (sub_mem hp.1 (Sm_pc hp.1)) (Sm_pb hp.1)),
    by rw [show pt y = pb (pc (pb y)) by ext; simp]; simp [yb, yc], by simp [ya, yc]⟩
  obtain ⟨x, hx, xr, e3⟩ : ∃ x ∈ Sg, (∀ p, (x p).im = 0) ∧ p = x + y := ⟨p - y, ⟨sub_mem hp yP, by rw [map_sub, map_sub, yb, yc, hy]; module⟩, by simp [hy, pr], by abel⟩
  refine ⟨x, hx, y, yP, z, hz, xr, ?_, ?_, ?_, ?_, ?_⟩
  --> ⊢ cip w1 (p4 φ 0 0 1 1) y = 0
  · have := cip_pc (p4 φ 0 0 1 1) y
    --> this : cip w1 (pc (p4 φ 0 0 1 1)) (pc y) = cip w1 (p4 φ 0 0 1 1) y
    rw [yc, p4, pc_tn, sw_tn, ← neg_one_smul ℝ y, cip_smul, ← p4] at this; push_cast at this; /-> this : -1 * cip w1 (p4 φ 0 0 1 1) y = cip w1 (p4 φ 0 0 1 1) y -/ linear_combination -this / 2
  --> ⊢ cip w1 (p4 φ 0 0 1 1) z = 0
  · have := cip_pa (p4 φ 0 0 1 1) z
    --> this : cip w1 (pa (p4 φ 0 0 1 1)) (pa z) = cip w1 (p4 φ 0 0 1 1) z
    rw [hz.2.2, cip_smul, ← cip_pc, pc_pc, p4, pa_tn, pc_tn, sw_tn, sw_tn, ← p4] at this; push_cast at this; /-> this : -1 * cip w1 (p4 φ 0 0 1 1) z = cip w1 (p4 φ 0 0 1 1) z -/ linear_combination -this / 2
  --> ⊢ ‖e‖ ^ 2 = ‖x‖ ^ 2 + ‖y‖ ^ 2 + ‖z‖ ^ 2
  · have a : ‖fl e‖ ^ 2 = ‖e‖ ^ 2 := by rw [fl, pa_norm, pc_norm]
    rw [e2, e1, norm_sub_sq_real, norm_add_sq_real] at a
    --> a : ‖p‖ ^ 2 - 2 * ⟪p, z⟫ + ‖z‖ ^ 2 = ‖p‖ ^ 2 + 2 * ⟪p, z⟫ + ‖z‖ ^ 2
    have b := pb_inner x y; rw [Sg_b hx, yb, inner_neg_right, inner_sub_left, pc_adj, yc, inner_neg_right] at b
    --> b : -(⟪x, y⟫ - -⟪x, y⟫) = ⟪x, y⟫
    have c := norm_add_sq_real x y; rw [← e3] at c
    --> c : ‖p‖ ^ 2 = ‖x‖ ^ 2 + 2 * ⟪x, y⟫ + ‖y‖ ^ 2
    rw [e1, norm_add_sq_real]; /-> ⊢ ‖p‖ ^ 2 + 2 * ⟪p, z⟫ + ‖z‖ ^ 2 = ‖x‖ ^ 2 + ‖y‖ ^ 2 + ‖z‖ ^ 2 -/ linear_combination c - a / 2 - 2 / 3 * b
  --> ⊢ ((HH e) e + (HH (fl e)) (fl e)) / 2 = (HH x) x + (HH y) y + (HH z) z
  · have a1 := h1_pb (Sg_sm hx) yP.1; have a2 := h1_pc (Sg_sm hx) yP.1; have a3 := pc_V x y
    --> a1 : (h1 (pb x)) (pb y) = (h1 x) y;  a2 : (h1 (pc x)) (pc y) = (h1 x) y
    --> a3 : ⟪(io wV) (pc x), (io wV) (pc y)⟫ = ⟪(io wV) x, (io wV) y⟫
    have a4 := HH_def x y
    --> a4 : (HH x) y = 4 * (h1 x) y + 4 * ⟪(io wV) x, (io wV) y⟫ + 2 * ⟪(io wV) (pb x), (io wV) (pb y)⟫
    simp only [Sg_b hx, yb, yc, map_sub, map_neg, LinearMap.sub_apply, inner_neg_right, inner_sub_left] at a1 a2 a3 a4
    --> a1 : -((h1 x) y - (h1 (pc x)) y) = (h1 x) y;  a2 : -(h1 (pc x)) y = (h1 x) y
    --> a3 : -⟪(io wV) (pc x), (io wV) y⟫ = ⟪(io wV) x, (io wV) y⟫
    --> a4 : (HH x) y = … + 2 * -(⟪(io wV) x, (io wV) y⟫ - ⟪(io wV) (pc x), (io wV) y⟫)
    rw [e2, e1, e3]; simp only [map_add, map_sub, LinearMap.add_apply, LinearMap.sub_apply]
    --> ⊢ ((HH x) x + (HH y) x + (HH z) x + ((HH x) y + (HH y) y + (HH z) y) + ((HH x) z + (HH y) z + (HH z) z) + ((HH x) x + (HH y) x - (HH z) x + ((HH x) y + (HH y) y - (HH z) y) - ((HH x) z + (HH y) z - (HH z) z))) / 2 = (HH x) x + (HH y) y + (HH z) z
    linear_combination 2 * (a4 - 4 / 3 * (a1 + a2) - 2 * a3) - HH_symm x y
  --> ⊢ (1 / 2) • ((ga e) e + (ga (fl e)) (fl e)) = (ga x) x + ((ga x) y + (ga y) x + (ga y) y + (ga z) z)
  · rw [e2, e1, e3]; simp only [map_add, map_sub, LinearMap.add_apply, LinearMap.sub_apply]; /-> ⊢ (1 / 2) • ((ga x) x + (ga y) x + (ga z) x + ((ga x) y + (ga y) y + (ga z) y) + ((ga x) z + (ga y) z + (ga z) z) + ((ga x) x + (ga y) x - (ga z) x + ((ga x) y + (ga y) y - (ga z) y) - ((ga x) z + (ga y) z - (ga z) z))) = … -/ module

lemma ground_val {A : (Cf → ℝ) → ℝ} {lo hi hi' : ℝ} (hh : hi < hi') (ne : ∃ ψ, Mol.IsState ψ)
    (h : ∃ ε > 0, ∀ ψ, Mol.IsState ψ → Mol.energy ψ ≤ Mol.groundEnergy + ε → lo ≤ A ψ ∧ A ψ ≤ hi) : lo ≤ Mol.groundValue A ∧ ¬ hi' ≤ Mol.groundValue A := by
  obtain ⟨ε, e0, h⟩ := h
  --> ε : ℝ;  e0 : ε > 0
  --> h : ∀ (ψ : (Fin 4 → X) → ℝ), Mol.IsState ψ → Mol.energy ψ ≤ Mol.groundEnergy + ε → lo ≤ A ψ ∧ A ψ ≤ hi
  have ub (a) (ha : a ∈ {a | ∃ ε > 0, ∀ ψ, Mol.IsState ψ → Mol.energy ψ ≤ Mol.groundEnergy + ε → a ≤ A ψ}) : a ≤ hi := by
    obtain ⟨δ, d0, k⟩ := ha
    --> δ : ℝ;  d0 : δ > 0
    --> k : ∀ (ψ : (Fin 4 → X) → ℝ), Mol.IsState ψ → Mol.energy ψ ≤ Mol.groundEnergy + δ → a ≤ A ψ
    obtain ⟨_, ⟨ψ, s, rfl⟩, l⟩ := exists_lt_of_csInf_lt (Set.Nonempty.image Mol.energy (s := {ψ | Mol.IsState ψ}) ne) (lt_add_of_pos_right Mol.groundEnergy (lt_min e0 d0))
    --> ψ : (Fin 4 → X) → ℝ;  s : ψ ∈ {ψ | Mol.IsState ψ};  l : Mol.energy ψ < Mol.groundEnergy + min ε δ
    exact (k ψ s (by linarith [min_le_right ε δ])).trans (h ψ s (by linarith [min_le_left ε δ])).2
  have m : lo ∈ {a | ∃ ε > 0, ∀ ψ, Mol.IsState ψ → Mol.energy ψ ≤ Mol.groundEnergy + ε → a ≤ A ψ} := ⟨ε, e0, fun ψ a b => (h ψ a b).1⟩
  exact ⟨le_csSup ⟨hi, ub⟩ m, not_le.2 ((csSup_le ⟨lo, m⟩ ub).trans_lt hh)⟩

theorem final (n : ℕ) (φ : ℕ → DF X) (g : ℕ → ℝ) (f0 f1 : DF Om) (E Ea b μ lam cO ηp ηm rm R0 ρc ρe oo γ0 sl c lo hi : ℝ)
    (n2 : 2 ≤ n) (h : ON (range n) φ) (r0 : cj (φ 0) = φ 0) (r1 : cj (φ 1) = φ 1) (s0 : φ 0 ∈ Sm _) (s1 : φ 1 ∈ Sm _) (hf0 : f0 ∈ Sg) (hf1 : f1 ∈ Sg)
    (hg : ∀ a < n, if a < 2 then 1.984 ≤ g a ∧ g a ≤ 1.997 else 0 ≤ g a ∧ g a ≤ 0.007)
    (M1 : ∀ σ, σ ^ 2 = 1 → ∀ e ∈ Pa σ, Ea * ‖e‖ ^ 2 - 4 * b * n1 φ e ≤ HH e e)
    (Mp : ∀ e ∈ Sg, ((HH e f0 - E * ⟪e, f0⟫) + (HH e f1 - E * ⟪e, f1⟫ - lam * (GG n φ g e f0 - cO * ⟪e, f0⟫))) ^ 2 ≤ ηp * (HH e e - (Ea - μ) * ‖e‖ ^ 2 + 4 * b * n1 φ e))
    (Mm : ∀ e ∈ Sg, ((HH e f0 - E * ⟪e, f0⟫) - (HH e f1 - E * ⟪e, f1⟫ - lam * (GG n φ g e f0 - cO * ⟪e, f0⟫))) ^ 2 ≤ ηm * (HH e e - (Ea - μ) * ‖e‖ ^ 2 + 4 * b * n1 φ e))
    (hR0 : |HH f0 f0 - E * ‖f0‖ ^ 2| ≤ R0) (hρ : |HH f0 f1 - E * ⟪f0, f1⟫ - lam * (GG n φ g f0 f0 - cO * ‖f0‖ ^ 2) - ρc| ≤ ρe)
    (ho : |GG n φ g f0 f0 - cO * ‖f0‖ ^ 2| ≤ oo) (hγ : ‖ga f0 f0 - Gam n φ g‖ ≤ γ0)
    (hc : cip w1 (p4 φ 0 0 1 1) f0 = c) (c1 : 0.4975 ≤ c) (hn : |‖f0‖ ^ 2 - 1| ≤ 0.000001) (h01 : |⟪f0, f1⟫| ≤ 0.0001) (h11 : ‖f1‖ ^ 2 ≤ 0.0036)
    (num : γ0 ≤ 0.1 ∧ 0 ≤ μ ∧ 0.3 ≤ lam ∧ lam ≤ 1 ∧ 0 < ηp ∧ 0 < ηm ∧ 0 ≤ rm ∧ rm ≤ 0.037 ∧ ηp + ηm + 0.000001 ≤ 7.92 * lam * rm ^ 2 ∧ R0 ≤ 0.0009 ∧ |ρc| + ρe ≤ 0.0005 ∧ oo ≤ 0.001 ∧
      lam ≤ b ∧ 0.99 * lam + 0.001 ≤ Ea - μ - E - 3.01 * b ∧ 7.92 ≤ cO ∧ cO ≤ 7.926)
    (hsl : ∀ r, 0 ≤ r → r ≤ rm → (2.641 * r + 5.66 * r ^ 2 + γ0 + 0.00001) ^ 2 ≤ 7.76 * r ^ 2 + sl)
    (er : ℝ) (her : er = ρe + lam * oo / 2 + 0.0000013 + 1.003 * (R0 + (ηp + ηm) / 2) * (0.000101 + 0.06 * rm))
    (hlo : lo + 0.0000001 ≤ 8 + ∑ a ∈ range n, g a ^ 2 - 2 * cO + 4 / lam * (ρc - er - ηp / 4) - sl)
    (hhi : 8 + ∑ a ∈ range n, g a ^ 2 - 2 * cO + 4 / lam * (ρc + er + ηm / 4) + 0.0000001 < hi) : Claim lo ∧ ¬ Claim hi := by
  obtain ⟨γ1, μ0, l1, l2, hp, hm, rm0, rm1, hrm, R1, ρ1, o1, lb, gap, cO1, cO2⟩ := num
  --> γ1 : γ0 ≤ 0.1;  μ0 : 0 ≤ μ;  l1 : 0.3 ≤ lam;  l2 : lam ≤ 1;  hp : 0 < ηp;  hm : 0 < ηm;  rm0 : 0 ≤ rm
  --> rm1 : rm ≤ 37e-3;  hrm : ηp + ηm + 1e-6 ≤ 7.92 * lam * rm ^ 2;  R1 : R0 ≤ 9e-4;  ρ1 : |ρc| + ρe ≤ 5e-4
  --> o1 : oo ≤ 1e-3;  lb : lam ≤ b;  gap : 0.99 * lam + 1e-3 ≤ Ea - μ - E - 3.01 * b;  cO1 : 7.92 ≤ cO
  --> cO2 : cO ≤ 7.926
  have l0 : 0 < lam := by linarith only [l1]
  have h2 : ON (range 2) φ := h.mono (range_mono n2)
  have ne : ∃ ψ, Mol.IsState ψ := by
    by_contra! k
    --> k : ∀ (ψ : (Fin 4 → X) → ℝ), ¬Mol.IsState ψ  ⊢ False
    have := variational ((HH f0 f0 + 1) / ‖f0‖ ^ 2) (fun ψ s => (k ψ s).elim) hf0.1
    --> this : ((HH f0) f0 + 1) / ‖f0‖ ^ 2 * ‖f0‖ ^ 2 ≤ (HH f0) f0
    rw [div_mul_cancel₀ _ (by linarith only [(abs_le.1 hn).1])] at this; /-> this : (HH f0) f0 + 1 ≤ (HH f0) f0 -/ linarith only [this]
  have nb (e) : n1 φ e ≤ ‖e‖ ^ 2 := by simpa [sum_range_succ, n1] using h2.bessel (un e)
  have b0 : 0 ≤ b := l0.le.trans lb
  have far {σ e} (hσ : σ ^ 2 = 1) (he : e ∈ Pa σ) (z : cip w1 (p4 φ 0 0 1 1) e = 0) : (Ea - 3 * b) * ‖e‖ ^ 2 ≤ HH e e := by
    have := mul_le_mul_of_nonneg_left (pauli h2 he hσ).1 b0; rw [z, norm_zero] at this; /-> this : b * (4 * n1 φ e) ≤ b * (3 * ‖e‖ ^ 2 + 4 * 0 ^ 2) -/ linarith only [this, M1 σ hσ e he]
  obtain ⟨δ, hδ⟩ : ∃ δ, Mol.groundEnergy = E + δ + nuclearRepulsion nuclei := ⟨Mol.groundEnergy - E - nuclearRepulsion nuclei, by ring⟩
  have var {f} (k : f ∈ Sg) : (E + δ) * ‖f‖ ^ 2 ≤ HH f f := by
    refine variational _ (fun ψ s => hδ ▸ csInf_le ⟨Ea - 4 * b + nuclearRepulsion nuclei, ?_⟩ ⟨ψ, s, rfl⟩) k.1
    --> ψ : (Fin 4 → X) → ℝ;  s : Mol.IsState ψ
    --> ⊢ Ea - 4 * b + nuclearRepulsion nuclei ∈ lowerBounds (Mol.energy '' {ψ | Mol.IsState ψ})
    rintro _ ⟨ψ, s, rfl⟩; obtain ⟨e, r, re⟩ := ex_rep s
    --> s✝ : Mol.IsState ψ✝;  s : ψ ∈ {ψ | Mol.IsState ψ};  e : DF Om;  r : Rep ψ e
    --> re : ∀ (x : Om), (e x).im = 0  ⊢ Ea - 4 * b + nuclearRepulsion nuclei ≤ Mol.energy ψ
    obtain ⟨x, hx, y, hy, z, hz, -, -, -, a, c, -⟩ := spin_split r re φ
    --> hc : cip w1 (p4 φ 0 0 1 1) f0 = ↑c✝;  c1 : 0.4975 ≤ c✝;  x : DF Om;  hx : x ∈ Sg;  y : DF Om
    --> hy : y ∈ Pa 1;  z : DF Om;  hz : z ∈ Pa (-1);  a : ‖e‖ ^ 2 = ‖x‖ ^ 2 + ‖y‖ ^ 2 + ‖z‖ ^ 2
    --> c : ((HH e) e + (HH (fl e)) (fl e)) / 2 = (HH x) x + (HH y) y + (HH z) z
    have t {σ e} (hσ : σ ^ 2 = 1) (he : e ∈ Pa σ) : (Ea - 4 * b) * ‖e‖ ^ 2 ≤ HH e e := by linarith only [mul_le_mul_of_nonneg_left (nb e) b0, M1 σ hσ e he]
    have := add_le_add (add_le_add (t (by norm_num) hx.1) (t (by norm_num) hy)) (t (by norm_num) hz)
    --> this : (Ea - 4 * b) * ‖x‖ ^ 2 + (Ea - 4 * b) * ‖y‖ ^ 2 + (Ea - 4 * b) * ‖z‖ ^ 2 ≤ (HH x) x + (HH y) y + (HH z) z
    rw [← mul_add, ← mul_add, ← a, ← c] at this; rw [r.energy]; rw [← r.norm.2, s.2.2.2] at this ⊢; /-> this : (Ea - 4 * b) * 1 ≤ ((HH e) e + (HH (fl e)) (fl e)) / 2  ⊢ Ea - 4 * b + nuclearRepulsion nuclei ≤ ((HH e) e + (HH (fl e)) (fl e)) / 2 + nuclearRepulsion nuclei * 1 -/ linarith only [this]
  have d0 : δ * ‖f0‖ ^ 2 ≤ HH f0 f0 - E * ‖f0‖ ^ 2 := by linarith only [var hf0]
  have d1 : δ ≤ 0.001 := by
    have a := (d0.trans (abs_le.1 hR0).2).trans R1; have b := (abs_le.1 hn).1; clear * - a b; generalize ‖f0‖ ^ 2 = t at *; /-> t : ℝ;  a : δ * t ≤ 9e-4;  b : -1e-6 ≤ t - 1 -/ nlinarith only [a, b]
  have stat {f} (k : f ∈ Sg) : ∃ ε > 0, ∀ x ∈ Sg, HH x x - (E + δ) * ‖x‖ ^ 2 ≤ ε → |HH x f - (E + δ) * ⟪x, f⟫| ≤ 1e-9 := by
    obtain ⟨K, hK⟩ : ∃ K, K = HH f f - (E + δ) * ‖f‖ ^ 2 := ⟨_, rfl⟩
    have K0 : 0 ≤ K := hK ▸ sub_nonneg.2 (var k)
    refine ⟨1e-18 / (K + 1), by positivity, fun x hx l => abs_le_of_sq_le_sq ?_ (by norm_num)⟩
    --> x : DF Om;  hx : x ∈ Sg;  l : (HH x) x - (E + δ) * ‖x‖ ^ 2 ≤ 1e-18 / (K + 1)
    --> ⊢ ((HH x) f - (E + δ) * ⟪x, f⟫) ^ 2 ≤ 1e-9 ^ 2
    have := discrim_le_zero (a := K) (b := 2 * (HH x f - (E + δ) * ⟪x, f⟫)) (c := HH x x - (E + δ) * ‖x‖ ^ 2) fun t => by
      --> t : ℝ  ⊢ 0 ≤ K * (t * t) + 2 * ((HH x) f - (E + δ) * ⟪x, f⟫) * t + ((HH x) x - (E + δ) * ‖x‖ ^ 2)
      have := var (add_mem hx (Submodule.smul_mem _ t k))
      --> this : (E + δ) * ‖x + t • f‖ ^ 2 ≤ (HH (x + t • f)) (x + t • f)
      simp only [norm_add_sq_real, inner_smul_right, norm_smul, mul_pow, norm_eq_abs, sq_abs, map_add, map_smul, LinearMap.add_apply, LinearMap.smul_apply, smul_eq_mul, HH_symm f x] at this
      --> this : (E + δ) * (‖x‖ ^ 2 + 2 * (t * ⟪x, f⟫) + t ^ 2 * ‖f‖ ^ 2) ≤ (HH x) x + t * (HH x) f + t * ((HH x) f + t * (HH f) f)
      rw [hK]; /-> ⊢ 0 ≤ ((HH f) f - (E + δ) * ‖f‖ ^ 2) * (t * t) + … + ((HH x) x - (E + δ) * ‖x‖ ^ 2) -/ linarith only [this]
    --> this : discrim K (2 * ((HH x) f - (E + δ) * ⟪x, f⟫)) ((HH x) x - (E + δ) * ‖x‖ ^ 2) ≤ 0
    rw [le_div_iff₀ (by positivity)] at l; rw [discrim] at this; /-> l : ((HH x) x - (E + δ) * ‖x‖ ^ 2) * (K + 1) ≤ 1e-18;  this : (2 * ((HH x) f - (E + δ) * ⟪x, f⟫)) ^ 2 - 4 * K * ((HH x) x - (E + δ) * ‖x‖ ^ 2) ≤ 0 -/ linarith only [l, this, var hx]
  obtain ⟨ε0, p0, st0⟩ := stat hf0; obtain ⟨ε1, p1, st1⟩ := stat hf1
  --> ε0 : ℝ;  p0 : ε0 > 0
  --> st0 : ∀ x ∈ Sg, (HH x) x - (E + δ) * ‖x‖ ^ 2 ≤ ε0 → |(HH x) f0 - (E + δ) * ⟪x, f0⟫| ≤ 1e-9;  ε1 : ℝ
  --> p1 : ε1 > 0
  --> st1 : ∀ x ∈ Sg, (HH x) x - (E + δ) * ‖x‖ ^ 2 ≤ ε1 → |(HH x) f1 - (E + δ) * ⟪x, f1⟫| ≤ 1e-9
  refine ground_val hhi ne ⟨min 1e-21 (min ε0 ε1), by positivity, fun ψ st en => ?_⟩
  --> ψ : (Fin 4 → X) → ℝ;  st : Mol.IsState ψ
  --> en : Mol.energy ψ ≤ Mol.groundEnergy + min 1e-21 (min ε0 ε1)
  --> ⊢ lo ≤ unpaired ψ ∧ unpaired ψ ≤ 8 + ∑ a ∈ range n, g a ^ 2 - 2 * cO + 4 / lam * (ρc + er + ηm / 4) + 1e-7
  obtain ⟨w, r, re⟩ := ex_rep st
  --> w : DF Om;  r : Rep ψ w;  re : ∀ (x : Om), (w x).im = 0
  obtain ⟨x, hx, y, hy, z, hz, xr, y0, z0, a1, a2, a3⟩ := spin_split r re φ
  --> x : DF Om;  hx : x ∈ Sg;  y : DF Om;  hy : y ∈ Pa 1;  z : DF Om;  hz : z ∈ Pa (-1)
  --> xr : ∀ (p : Om), (x p).im = 0;  y0 : cip w1 (p4 φ 0 0 1 1) y = 0;  z0 : cip w1 (p4 φ 0 0 1 1) z = 0
  --> a1 : ‖w‖ ^ 2 = ‖x‖ ^ 2 + ‖y‖ ^ 2 + ‖z‖ ^ 2
  --> a2 : ((HH w) w + (HH (fl w)) (fl w)) / 2 = (HH x) x + (HH y) y + (HH z) z
  --> a3 : (1 / 2) • ((ga w) w + (ga (fl w)) (fl w)) = (ga x) x + ((ga x) y + (ga y) x + (ga y) y + (ga z) z)
  rw [r.energy, a2, hδ] at en; rw [← r.norm.2, st.2.2.2] at a1 en; rw [r.unp, a3]
  --> en : (HH x) x + (HH y) y + (HH z) z + nuclearRepulsion nuclei * 1 ≤ E + δ + nuclearRepulsion nuclei + min 1e-21 (min ε0 ε1)
  --> a1 : 1 = ‖x‖ ^ 2 + ‖y‖ ^ 2 + ‖z‖ ^ 2
  --> ⊢ lo ≤ 8 - ‖(ga x) x + ((ga x) y + (ga y) x + (ga y) y + (ga z) z)‖ ^ 2 ∧ 8 - ‖(ga x) x + ((ga x) y + (ga y) x + (ga y) y + (ga z) z)‖ ^ 2 ≤ …
  have G (e : DF Om) : (E + δ + 0.2) * ‖e‖ ^ 2 ≤ (Ea - 3 * b) * ‖e‖ ^ 2 := mul_le_mul_of_nonneg_right (by linarith only [gap, μ0, b0, l1, d1]) (sq_nonneg _)
  have en' : HH x x - (E + δ) * ‖x‖ ^ 2 + 0.2 * (‖y‖ ^ 2 + ‖z‖ ^ 2) ≤ min 1e-21 (min ε0 ε1) := by
    linear_combination en + (G y).trans (far (by norm_num) hy y0) + (G z).trans (far (by norm_num) hz z0) + (E + δ) * a1
  simp only [le_min_iff] at en'
  --> en' : … ≤ 1e-21 ∧ (HH x) x - (E + δ) * ‖x‖ ^ 2 + 0.2 * (‖y‖ ^ 2 + ‖z‖ ^ 2) ≤ ε0 ∧ (HH x) x - (E + δ) * ‖x‖ ^ 2 + 0.2 * (‖y‖ ^ 2 + ‖z‖ ^ 2) ≤ ε1
  have y2 := sq_nonneg ‖y‖; have z2 := sq_nonneg ‖z‖; have vx := var hx
  --> y2 : 0 ≤ ‖y‖ ^ 2;  z2 : 0 ≤ ‖z‖ ^ 2;  vx : (E + δ) * ‖x‖ ^ 2 ≤ (HH x) x
  replace st0 := st0 x hx (by linarith only [en'.2.1, y2, z2]); replace st1 := st1 x hx (by linarith only [en'.2.2, y2, z2])
  --> st0 : |(HH x) f0 - (E + δ) * ⟪x, f0⟫| ≤ 1e-9;  st1 : |(HH x) f1 - (E + δ) * ⟪x, f1⟫| ≤ 1e-9
  have st2 : |HH x x - (E + δ) * ‖x‖ ^ 2| ≤ 1e-9 := by rw [abs_le]; /-> ⊢ -1e-9 ≤ (HH x) x - (E + δ) * ‖x‖ ^ 2 ∧ (HH x) x - (E + δ) * ‖x‖ ^ 2 ≤ 1e-9 -/ constructor <;> linarith only [en'.1, y2, z2, vx]
  have nx : |‖x‖ ^ 2 - 1| ≤ 1e-9 := by rw [abs_le]; /-> ⊢ -1e-9 ≤ ‖x‖ ^ 2 - 1 ∧ ‖x‖ ^ 2 - 1 ≤ 1e-9 -/ constructor <;> linarith only [en'.1, y2, z2, vx, a1]
  have sm : ‖ga x y + ga y x + ga y y + ga z z‖ ≤ 1e-9 := by
    have a : ‖x‖ ≤ 1 := le_of_sq_le_sq (by linarith only [a1, y2, z2]) (by norm_num)
    have b : ‖y‖ ≤ 1e-10 := le_of_sq_le_sq (by linarith only [en'.1, vx, z2]) (by norm_num)
    have c : ‖z‖ ≤ 1e-10 := le_of_sq_le_sq (by linarith only [en'.1, vx, y2]) (by norm_num)
    have t {f g σ A B} (h : f ∈ Pa σ) (a : ‖f‖ ≤ A) (b : ‖g‖ ≤ B) : ‖ga f g‖ ≤ 2.829 * A * B :=
      (ga_le h g).trans (by have := (norm_nonneg _).trans a; gcongr)
    exact (norm_add_le_of_le (norm_add_le_of_le (norm_add_le_of_le (t hx.1 a b) (t hy b a)) (t hy b b)) (t hz c c)).trans (by norm_num)
  generalize ga x y + ga y x + ga y y + ga z z = ξ at sm ⊢
  --> ξ : DF P2;  sm : ‖ξ‖ ≤ 1e-9  ⊢ lo ≤ 8 - ‖(ga x) x + ξ‖ ^ 2 ∧ 8 - ‖(ga x) x + ξ‖ ^ 2 ≤ …
  clear a1 a2 a3 en en' y2 z2 vx hy hz y0 z0 r re st G stat var far M1
  obtain ⟨s, e, he, oe, xe⟩ : ∃ (s : ℝ) (e : DF Om), e ∈ Sg ∧ ⟪f0, e⟫ = 0 ∧ x = s • f0 + e :=
    ⟨⟪f0, x⟫ / ‖f0‖ ^ 2, x - (⟪f0, x⟫ / ‖f0‖ ^ 2) • f0, sub_mem hx (Submodule.smul_mem _ _ hf0), by
      --> ⊢ ⟪f0, x - (⟪f0, x⟫ / ‖f0‖ ^ 2) • f0⟫ = 0
      rw [inner_sub_right, inner_smul_right, real_inner_self_eq_norm_sq, div_mul_cancel₀ _ (by linarith only [(abs_le.1 hn).1]), sub_self], (add_sub_cancel _ _).symm⟩
  obtain ⟨N1, gn⟩ := ga_near h2 r0 r1 s0 s1 hf0 he c hc c1 hn oe (by
    --> ⊢ (cip w1 (p4 φ 0 0 1 1) e).im = 0
    have : conj (cip w1 (p4 φ 0 0 1 1) x) = cip w1 (p4 φ 0 0 1 1) x := by
      rw [← cip_symm, ← cip_cj]; congr 1
      --> ⊢ cj (p4 φ 0 0 1 1) = p4 φ 0 0 1 1
      · have a (p) : conj (φ 0 p) = φ 0 p := congrArg (· p) r0
        have b (p) : conj (φ 1 p) = φ 1 p := congrArg (· p) r1
        ext; /-> x✝ : Om  ⊢ (cj (p4 φ 0 0 1 1)) x✝ = (p4 φ 0 0 1 1) x✝ -/ simp [p4, a, b]
      --> ⊢ cj x = x
      · exact DF.ext fun p => Complex.conj_eq_iff_im.2 (xr p)
    simpa [xe, cip_add, cip_smul, hc] using Complex.conj_eq_iff_im.1 this)
  --> N1 : 4 * n1 φ e ≤ 3.01 * ‖e‖ ^ 2;  gn : ‖(ga e) f0 + (ga f0) e‖ ≤ 2.64 * ‖e‖
  have oe' : ⟪e, f0⟫ = 0 := by rwa [real_inner_comm]
  have x2 : ‖x‖ ^ 2 = s ^ 2 * ‖f0‖ ^ 2 + ‖e‖ ^ 2 := by simp [xe, norm_add_sq_real, real_inner_smul_left, oe, norm_smul, mul_pow]
  obtain ⟨M, hM⟩ : ∃ M, M = (Ea - μ - E) * ‖e‖ ^ 2 - 4 * b * n1 φ e := ⟨_, rfl⟩
  have MM : lam * (4 * ‖e‖ ^ 2 - 4 * n1 φ e) ≤ M - 0.001 * ‖e‖ ^ 2 := by
    rw [hM]; /-> ⊢ lam * (4 * ‖e‖ ^ 2 - 4 * n1 φ e) ≤ (Ea - μ - E) * ‖e‖ ^ 2 - 4 * b * n1 φ e - 1e-3 * ‖e‖ ^ 2 -/ linarith only [mul_le_mul_of_nonneg_right gap (sq_nonneg ‖e‖), mul_le_mul_of_nonneg_left N1 (sub_nonneg.2 lb)]
  obtain ⟨er1, sa, ss, k⟩ := core_ar s ‖e‖ (HH e e - E * ‖e‖ ^ 2) δ (HH e f0 - E * ⟪e, f0⟫) (HH e f1 - E * ⟪e, f1⟫ - lam * (GG n φ g e f0 - cO * ⟪e, f0⟫)) _ _
    (GG n φ g e f0) _ ⟪x, f1⟫ _ M lam ηp ηm rm R0 ρc ρe oo (norm_nonneg _) l1 l2 hp hm rm0 rm1 hrm hR0 R1 hρ ρ1 ho o1 hn (x2 ▸ nx) d0
    (by linarith only [MM, mul_le_mul_of_nonneg_left N1 l0.le]) ((Mp e he).trans_eq (by rw [hM]; ring)) ((Mm e he).trans_eq (by rw [hM]; /-> ⊢ ηm * ((HH e) e - (Ea - μ) * ‖e‖ ^ 2 + 4 * b * n1 φ e) = ηm * ((HH e) e - E * ‖e‖ ^ 2 - ((Ea - μ - E) * ‖e‖ ^ 2 - 4 * b * n1 φ e)) -/ ring))
    (le_of_eq_of_le (congrArg _ (by rw [x2]; simp only [xe, oe', map_add, map_smul, LinearMap.add_apply, LinearMap.smul_apply, smul_eq_mul, HH_symm f0 e]; ring)) st2)
    (le_of_eq_of_le (congrArg _ (by simp only [xe, oe', map_add, map_smul, LinearMap.add_apply, LinearMap.smul_apply, smul_eq_mul, inner_add_left, real_inner_smul_left, real_inner_self_eq_norm_sq]; ring)) st0)
    (le_of_eq_of_le (congrArg _ (by simp only [xe, oe', map_add, map_smul, LinearMap.add_apply, LinearMap.smul_apply, smul_eq_mul, inner_add_left, real_inner_smul_left]; ring)) st1)
    (by rw [xe, inner_add_left, real_inner_smul_left, real_inner_comm f1 e]
        --> ⊢ |s * ⟪f0, f1⟫ + ⟪f1, e⟫| ≤ |s| * 1e-4 + 6e-2 * ‖e‖
        exact (abs_add_le _ _).trans (add_le_add (abs_le.2 (abs_ml le_rfl h01)) ((abs_real_inner_le_norm _ _).trans
          (mul_le_mul_of_nonneg_right (le_of_sq_le_sq (h11.trans (by norm_num)) (by norm_num)) (norm_nonneg _)))))
  --> er1 : ‖e‖ ≤ rm;  sa : |s| ≤ 1.000001;  ss : |s ^ 2 - 1| ≤ ‖e‖ ^ 2 + 2e-6
  --> k : ∀ (er : ℝ), er = ρe + lam * oo / 2 + 13e-7 + 1.003 * (R0 + (ηp + ηm) / 2) * (101e-6 + 6e-2 * rm) → -(lam * (s ^ 2 * (((GG n φ g) f0) f0 - cO * ‖f0‖ ^ 2) / 2 + s * ((GG n φ g) e) f0)) ≤ ρc + er + ηm / 4 - (M - 1e-3 * ‖e‖ ^ 2) ∧ ρc - er - ηp / 4 + (M - 1e-3 * ‖e‖ ^ 2) ≤ -(lam * (s ^ 2 * (((GG n φ g) f0) f0 - cO * ‖f0‖ ^ 2) / 2 + s * ((GG n φ g) e) f0))
  obtain ⟨k1, k2⟩ := k er her
  --> k1 : -(lam * (s ^ 2 * (((GG n φ g) f0) f0 - cO * ‖f0‖ ^ 2) / 2 + s * ((GG n φ g) e) f0)) ≤ ρc + er + ηm / 4 - (M - 1e-3 * ‖e‖ ^ 2)
  --> k2 : ρc - er - ηp / 4 + (M - 1e-3 * ‖e‖ ^ 2) ≤ -(lam * (s ^ 2 * (((GG n φ g) f0) f0 - cO * ‖f0‖ ^ 2) / 2 + s * ((GG n φ g) e) f0))
  have Gb : 1.984 * (4 * n1 φ e) ≤ GG n φ g e e ∧ GG n φ g e e ≤ 1.99 * (4 * n1 φ e) + 0.028 * ‖e‖ ^ 2 := by
    have B := h.bessel (un e); rw [un_norm] at B
    --> B : ∑ i ∈ range n, ‖(ct (φ i)) (un e)‖ ^ 2 ≤ ‖e‖ ^ 2
    simp only [GG_def, real_inner_self_eq_norm_sq, n1]
    --> ⊢ 1.984 * (4 * (‖(ct (φ 0)) (un e)‖ ^ 2 + ‖(ct (φ 1)) (un e)‖ ^ 2)) ≤ ∑ x ∈ range n, 4 * g x * ‖(ct (φ x)) (un e)‖ ^ 2 ∧ ∑ x ∈ range n, 4 * g x * ‖(ct (φ x)) (un e)‖ ^ 2 ≤ 1.99 * (4 * (‖(ct (φ 0)) (un e)‖ ^ 2 + ‖(ct (φ 1)) (un e)‖ ^ 2)) + 28e-3 * ‖e‖ ^ 2
    obtain ⟨v, hv, v0⟩ : ∃ v : ℕ → ℝ, (∀ a, ‖ct (φ a) (un e)‖ ^ 2 = v a) ∧ ∀ a, 0 ≤ v a := ⟨_, fun _ => rfl, fun _ => sq_nonneg _⟩
    simp only [hv] at B ⊢
    --> B : ∑ x ∈ range n, v x ≤ ‖e‖ ^ 2
    --> ⊢ 1.984 * (4 * (v 0 + v 1)) ≤ ∑ x ∈ range n, 4 * g x * v x ∧ ∑ x ∈ range n, 4 * g x * v x ≤ 1.99 * (4 * (v 0 + v 1)) + 28e-3 * ‖e‖ ^ 2
    have : v 0 + v 1 = ∑ a ∈ range n, if a < 2 then v a else 0 := by
      rw [← sum_subset (range_mono n2) (fun a _ h => if_neg (by simpa using h))]; /-> ⊢ v 0 + v 1 = ∑ x ∈ range 2, if x < 2 then v x else 0 -/ simp [sum_range_succ]
    refine ⟨?_, le_trans ?_ (add_le_add le_rfl (mul_le_mul_of_nonneg_left B (by norm_num)))⟩ <;> simp only [this, mul_sum, ← sum_add_distrib] <;>
      refine sum_le_sum fun a ha => ?_ <;> have t := hg a (mem_range.1 ha) <;> split_ifs at t ⊢ <;> nlinarith only [t.1, t.2, v0 a]
  have GI : ⟪Gam n φ g, ga x x⟫ = s ^ 2 * GG n φ g f0 f0 + 2 * s * GG n φ g e f0 + GG n φ g e e := by
    trans GG n φ g x x
    --> ⊢ ⟪Gam n φ g, (ga x) x⟫ = ((GG n φ g) x) x
    · rw [Gam, sum_inner, GG_def]; /-> ⊢ ∑ i ∈ range n, ⟪g i • (tn (φ i)) (cj (φ i)), (ga x) x⟫ = ∑ a ∈ range n, 4 * g a * ⟪(ct (φ a)) (un x), (ct (φ a)) (un x)⟫ -/ simp only [ga_def, real_inner_smul_left, inner_smul_right, gk_occ, mul_assoc]
    --> ⊢ ((GG n φ g) x) x = s ^ 2 * ((GG n φ g) f0) f0 + 2 * s * ((GG n φ g) e) f0 + ((GG n φ g) e) e
    · simp only [xe, map_add, map_smul, LinearMap.add_apply, LinearMap.smul_apply, smul_eq_mul, GG_symm n φ g f0 e]; /-> ⊢ s * (s * ((GG n φ g) f0) f0 + ((GG n φ g) e) f0) + (s * ((GG n φ g) e) f0 + ((GG n φ g) e) e) = … -/ ring
  have GN : ‖Gam n φ g‖ ^ 2 = ∑ a ∈ range n, g a ^ 2 := ON.nsq (φ := fun a => tn (φ a) (cj (φ a))) (fun i hi j hj => by
    --> hhi : 8 + ∑ a ∈ range n, g a ^ 2 - 2 * cO + 4 / lam * (ρc + er + ηm / 4) + 1e-7 < hi✝;  i : ℕ
    --> hi : i ∈ range n;  j : ℕ;  hj : j ∈ range n
    --> ⊢ cip w1 ((fun a => (tn (φ a)) (cj (φ a))) i) ((fun a => (tn (φ a)) (cj (φ a))) j) = ↑(if i = j then 1 else 0)
    rw [cip_tn1, cip_cj, h i hi j hj, h j hj i hi]; by_cases k : i = j <;> simp [k]) g
  have G0 : ‖ga f0 f0‖ ≤ 2.83 := by linarith only [ga_le hf0.1 f0, (abs_le.1 hn).2]
  have Gd : ‖Gam n φ g - (ga x x + ξ)‖ ≤ 2.641 * ‖e‖ + 5.66 * ‖e‖ ^ 2 + γ0 + 0.00001 := by
    rw [norm_sub_rev, show ga x x + ξ - Gam n φ g = (ga f0 f0 - Gam n φ g) + (s ^ 2 - 1) • ga f0 f0 + s • (ga e f0 + ga f0 e) + ga e e + ξ by
      simp only [xe, map_add, map_smul, LinearMap.add_apply, LinearMap.smul_apply]; /-> ⊢ s • (s • (ga f0) f0 + (ga e) f0) + (s • (ga f0) e + (ga e) e) + ξ - Gam n φ g = … -/ module]
    --> ⊢ ‖(ga f0) f0 - Gam n φ g + (s ^ 2 - 1) • (ga f0) f0 + s • ((ga e) f0 + (ga f0) e) + (ga e) e + ξ‖ ≤ …
    have t {a : ℝ} {f : DF P2} {A B} (h : |a| ≤ A) (k : ‖f‖ ≤ B) : ‖a • f‖ ≤ A * B := by rw [norm_smul]; /-> ⊢ ‖a‖ * ‖f‖ ≤ A * B -/ exact mul_le_mul h k (norm_nonneg _) ((abs_nonneg _).trans h)
    exact (norm_add_le_of_le (norm_add_le_of_le (norm_add_le_of_le (norm_add_le_of_le hγ (t ss G0)) (t sa gn)) (ga_le he.1 e)) sm).trans (by linarith only [norm_nonneg e, sq_nonneg ‖e‖])
  have Gs := (pow_le_pow_left₀ (norm_nonneg _) Gd 2).trans (hsl _ (norm_nonneg _) er1)
  --> Gs : ‖Gam n φ g - ((ga x) x + ξ)‖ ^ 2 ≤ 7.76 * ‖e‖ ^ 2 + sl
  have Gp := sq_nonneg ‖Gam n φ g - (ga x x + ξ)‖
  --> Gp : 0 ≤ ‖Gam n φ g - ((ga x) x + ξ)‖ ^ 2
  have Gx := abs_le.1 ((abs_real_inner_le_norm (Gam n φ g) ξ).trans (mul_le_mul (show _ ≤ (3:ℝ) by linarith only [norm_le_insert (ga f0 f0) (Gam n φ g), G0, hγ, γ1]) sm (norm_nonneg _) (by norm_num)))
  --> Gx : -(3 * 1e-9) ≤ ⟪Gam n φ g, ξ⟫ ∧ ⟪Gam n φ g, ξ⟫ ≤ 3 * 1e-9
  rw [norm_sub_sq_real, GN, inner_add_right, GI] at Gs Gp
  --> Gs : ∑ a ∈ range n, g a ^ 2 - 2 * (s ^ 2 * ((GG n φ g) f0) f0 + 2 * s * ((GG n φ g) e) f0 + ((GG n φ g) e) e + ⟪Gam n φ g, ξ⟫) + ‖(ga x) x + ξ‖ ^ 2 ≤ 7.76 * ‖e‖ ^ 2 + sl
  --> Gp : 0 ≤ ∑ a ∈ range n, g a ^ 2 - 2 * (s ^ 2 * ((GG n φ g) f0) f0 + 2 * s * ((GG n φ g) e) f0 + ((GG n φ g) e) e + ⟪Gam n φ g, ξ⟫) + ‖(ga x) x + ξ‖ ^ 2
  obtain ⟨c1, c2⟩ := abs_ml (show |cO| ≤ 8 by rw [abs_le]; constructor <;> linarith only [cO1, cO2]) (x2 ▸ nx)
  --> c1 : -(8 * 1e-9) ≤ cO * (s ^ 2 * ‖f0‖ ^ 2 + ‖e‖ ^ 2 - 1)
  --> c2 : cO * (s ^ 2 * ‖f0‖ ^ 2 + ‖e‖ ^ 2 - 1) ≤ 8 * 1e-9
  have u1 : -(s ^ 2 * (GG n φ g f0 f0 - cO * ‖f0‖ ^ 2) / 2 + s * GG n φ g e f0) + (4 * ‖e‖ ^ 2 - 4 * n1 φ e) ≤ (ρc + er + ηm / 4) / lam := by rw [le_div_iff₀ l0]; /-> ⊢ (… + (4 * ‖e‖ ^ 2 - 4 * n1 φ e)) * lam ≤ ρc + er + ηm / 4 -/ linarith only [k1, MM]
  have u2 : (ρc - er - ηp / 4) / lam ≤ -(s ^ 2 * (GG n φ g f0 f0 - cO * ‖f0‖ ^ 2) / 2 + s * GG n φ g e f0) - (4 * ‖e‖ ^ 2 - 4 * n1 φ e) := by rw [div_le_iff₀ l0]; /-> ⊢ ρc - er - ηp / 4 ≤ (… - (4 * ‖e‖ ^ 2 - 4 * n1 φ e)) * lam -/ linarith only [k2, MM]
  rw [div_mul_eq_mul_div, mul_div_assoc] at hlo ⊢; constructor
  --> hlo : lo + 1e-7 ≤ 8 + ∑ a ∈ range n, g a ^ 2 - 2 * cO + 4 * ((ρc - er - ηp / 4) / lam) - sl
  --> ⊢ lo ≤ 8 - ‖(ga x) x + ξ‖ ^ 2
  · linarith only [hlo, u2, Gs, Gx.2, c2, Gb.2, N1, mul_le_mul_of_nonneg_right cO1 (sq_nonneg ‖e‖), sq_nonneg ‖e‖]
  --> hlo : lo + 1e-7 ≤ 8 + ∑ a ∈ range n, g a ^ 2 - 2 * cO + 4 * ((ρc - er - ηp / 4) / lam) - sl
  --> ⊢ 8 - ‖(ga x) x + ξ‖ ^ 2 ≤ 8 + ∑ a ∈ range n, g a ^ 2 - 2 * cO + 4 * ((ρc + er + ηm / 4) / lam) + 1e-7
  · linarith only [u1, Gp, Gx.1, c1, Gb.1, N1, mul_le_mul_of_nonneg_right cO2 (sq_nonneg ‖e‖), sq_nonneg ‖e‖]
end QC
end

noncomputable section
namespace QC
open MeasureTheory ComplexConjugate Real Finset
open scoped RealInnerProductSpace
set_option maxHeartbeats 600000
variable {ι : Type} {n n' : ℕ → ℕ}
noncomputable def wt (t : ℕ) : Wt X := if t < 3 then w1 else (dN (Rs ((t - 3) % 5))).K ((t - 3) / 5)
noncomputable def lf (t : ℕ) : OB →ₗ[ℝ] DF X := if t = 2 then oT else ov
noncomputable def rt (t : ℕ) : OB →ₗ[ℝ] DF X := if t = 1 ∨ t = 2 then oT else ov
noncomputable def GT (t : ℕ) (n n' : ℕ → ℕ) (φ ψ : Ix → OB) (g : Mat) := Gm (wt t) n n' (fun i => lf t (φ i)) (fun i => rt t (ψ i)) g
lemma T_symm (a b : OB) : cip w1 (oT a) (ov b) = cip w1 (ov a) (oT b) := by
  have h := congrArg conj (b.ibp _ _ a.gr); simp only [map_sum, map_mul, ← cip_symm, a.ibp _ _ b.gr, map_ofNat] at h; /-> h : 2 * cip w1 (oT a) (ov b) = 2 * cip w1 (ov a) (oT b) -/ simpa using h
section
variable {t : ℕ} {φ ψ : Ix → OB} {g g' : Mat}
lemma GT.symm (h : GT t n n' φ ψ g) : GT t n' n ψ φ (tp g) := fun i hi j hj => Eq.trans (by
  --> ⊢ cip (wt t) ((fun i => (lf t) (ψ i)) i) ((fun i => (rt t) (φ i)) j) = cip (wt t) ((rt t) (ψ i)) ((lf t) (φ j))
  by_cases k : t = 1
  --> k : t = 1
  · subst k; /-> h : GT 1 n n' φ ψ g  ⊢ cip (wt 1) ((fun i => (lf 1) (ψ i)) i) ((fun i => (rt 1) (φ i)) j) = cip (wt 1) ((rt 1) (ψ i)) ((lf 1) (φ j)) -/ exact (T_symm _ _).symm
  --> k : ¬t = 1
  · simp only [lf, rt, k, false_or]) (Gm.symm h i hi j hj)
lemma GT.mul (h : GT t n n' φ ψ g) (k C) : GT t k n (mu n' C ψ) φ (mm n' C g) := by
  simp only [GT, map_mu (lf t)]; /-> ⊢ Gm (wt t) k n (fun i => mu n' C (fun j => (lf t) (ψ j)) i) (fun i => (rt t) (φ i)) (mm n' C g) -/ exact (Gm.symm h.symm).mul k C
lemma GT.mul2 (h : GT t n n' φ ψ g) (k k' C C') : GT t k k' (mu n C φ) (mu n' C' ψ) (mm n C (mm n' C' g)) := (h.mul k' C').mul k C
lemma GT.sy (h : GT t n n φ φ g) {m i j} (hm : m < 20) (hi : i < n m) (hj : j < n m) : g m i j = g m j i := by
  have a : ((m : ℤ), i) ∈ ix n := mem_ix.2 ⟨hm, hi⟩
  have b : ((m : ℤ), j) ∈ ix n := mem_ix.2 ⟨hm, hj⟩
  simpa [bd, tp] using (h _ a _ b).symm.trans (h.symm _ a _ b)
lemma GT.tri (h : GT t n n φ φ g) : GT t n n φ φ fun m i j => if j ≤ i then g m i j else g m j i :=
  Gm.congr h fun m hm i hi j hj => by rw [h.sy hm hi hj, ite_self]
lemma GT.S (h : GT 0 n n' φ ψ g) : Gm w1 n n' (fun i => ov (φ i)) (fun i => ov (ψ i)) g := h
lemma GT.T (h : GT 1 n n' φ ψ g) : Gm w1 n n' (fun i => ov (φ i)) (fun i => oT (ψ i)) g := h
lemma GT.T2 (h : GT 2 n n' φ ψ g) : Gm w1 n n' (fun i => oT (φ i)) (fun i => oT (ψ i)) g := h
lemma GT.V {A} (hA : A < 5) (h : GT (3 + A) n n' φ ψ g) : Gm (dN (Rs A)).V n n' (fun i => ov (φ i)) (fun i => ov (ψ i)) g := by interval_cases A <;> exact h
lemma GT.R {A} (hA : A < 5) (h : GT (8 + A) n n' φ ψ g) : Gm (dN (Rs A)).R n n' (fun i => ov (φ i)) (fun i => ov (ψ i)) g := by interval_cases A <;> exact h
end
lemma bd_sub (g g' : Mat) (i j) : bd (g - g') i j = bd g i j - bd g' i j := by simp only [bd]; /-> ⊢ (if i.1 = j.1 then (g - g') i.1.natAbs i.2 j.2 else 0) = (if i.1 = j.1 then g i.1.natAbs i.2 j.2 else 0) - if i.1 = j.1 then g' i.1.natAbs i.2 j.2 else 0 -/ split_ifs <;> simp
lemma Gm.sub {w φ ψ ψ' g g'} (h : Gm w n n' φ ψ g) (k : Gm w n n' φ ψ' g') : Gm w n n' φ (fun i => ψ i - ψ' i) (g - g') := fun i hi j hj => by
  --> ⊢ cip w (φ i) ((fun i => ψ i - ψ' i) j) = ↑(bd (g - g') i j)
  rw [cip_sub, h i hi j hj, k i hi j hj, bd_sub]; /-> ⊢ ↑(bd g i j) - ↑(bd g' i j) = ↑(bd g i j - bd g' i j) -/ simp

section
variable {Y : Type} [NormedAddCommGroup Y] [NormedSpace ℝ Y] [MeasureSpace Y] [Sp Y]
lemma gram_schmidt (n : ℕ) (e : ℕ → DF Y) (G : ℕ → ℕ → ℝ) (hG : ∀ i < n, ∀ j < n, cip w1 (e i) (e j) = G i j) (s : ℕ → ℕ → ℕ → ℝ) (pos : ∀ i < n, 0 < G i i - ∑ p ∈ range i, s i 0 p ^ 2)
    (hs : ∀ i h j, s i h j = if n ≤ i ∨ i < j then 0 else if h = 0 then (if j < i then ∑ p ∈ range (j + 1), G i p * s j 1 p else 0)
      else (((if j = i then 1 else 0 : ℕ) : ℝ) - ∑ p ∈ range i, s i 0 p * s p 1 j) / √(G i i - ∑ p ∈ range i, s i 0 p ^ 2)) :
    ON (range n) (fun i => ∑ p ∈ range n, s i 1 p • e p) ∧ ∀ k ≤ n, ON (range k) e → ∀ i < k, ∀ j, s i 1 j = if j = i then 1 else 0 := by
  have z {i j} (h : i < j) : s i 1 j = 0 := by rw [hs]; /-> ⊢ (if n ≤ i ∨ i < j then 0 else if 1 = 0 then if j < i then ∑ p ∈ range (j + 1), G i p * s j 1 p else 0 else (↑(if j = i then 1 else 0) - ∑ p ∈ range i, s i 0 p * s p 1 j) / √(G i i - ∑ p ∈ range i, s i 0 p ^ 2)) = 0 -/ simp [h]
  have l {i j} (h : i < n) (k : j < i) : s i 0 j = ∑ p ∈ range n, G i p * s j 1 p := by
    rw [hs, if_neg (by omega), if_pos rfl, if_pos k]; /-> ⊢ ∑ p ∈ range (j + 1), G i p * s j 1 p = ∑ p ∈ range n, G i p * s j 1 p -/ exact sum_subset (range_mono (by omega)) fun p _ hp => by rw [z (by simpa using hp), mul_zero]
  have c {i} (h : i < n) (j) : s i 1 j = (√(G i i - ∑ p ∈ range i, s i 0 p ^ 2))⁻¹ * ((if j = i then 1 else 0) - ∑ p ∈ range i, s i 0 p * s p 1 j) := by
    by_cases k : i < j
    --> k : i < j
    · rw [z k, sum_eq_zero (f := fun p => s i 0 p * s p 1 j) fun p hp => by rw [z ((mem_range.1 hp).trans k), mul_zero]]; /-> ⊢ 0 = (√(G i i - ∑ p ∈ range i, s i 0 p ^ 2))⁻¹ * ((if j = i then 1 else 0) - 0) -/ simp [k.ne']
    --> k : ¬i < j
    · rw [hs, if_neg (by omega)]; /-> ⊢ (if 1 = 0 then if j < i then ∑ p ∈ range (j + 1), G i p * s j 1 p else 0 else (↑(if j = i then 1 else 0) - ∑ p ∈ range i, s i 0 p * s p 1 j) / √…) = (√(G i i - ∑ p ∈ range i, s i 0 p ^ 2))⁻¹ * … -/ simp [div_eq_inv_mul]
  constructor
  --> ⊢ ON (range n) fun i => ∑ p ∈ range n, s i 1 p • e p
  · obtain ⟨φ, hφ⟩ : ∃ φ : ℕ → DF Y, ∀ i, ∑ p ∈ range n, s i 1 p • e p = φ i := ⟨_, fun _ => rfl⟩
    simp only [hφ]
    --> ⊢ ON (range n) fun i => φ i
    suffices ∀ i ≤ n, ON (range i) φ from this n le_rfl
    intro i; induction i with
    --> ⊢ 0 ≤ n → ON (range 0) φ
    | zero => simp [ON]
    | succ i ih =>
      --> i : ℕ;  ih : i ≤ n → ON (range i) φ  ⊢ i + 1 ≤ n → ON (range (i + 1)) φ
      intro h; have o := ih (by omega)
      --> h : i + 1 ≤ n;  o : ON (range i) φ
      have e1 : φ i = (√(G i i - ∑ p ∈ range i, s i 0 p ^ 2))⁻¹ • (e i - ∑ p ∈ range i, s i 0 p • φ p) := by
        simp only [← hφ, c h, mul_smul, ← smul_sum, sub_smul, sum_sub_distrib, sum_smul]; rw [sum_comm]; /-> ⊢ … • (∑ x ∈ range n, (if x = i then 1 else 0) • e x - ∑ y ∈ range i, ∑ x ∈ range n, s i 0 y • s y 1 x • e x) = (√(G i i - ∑ p ∈ range i, s i 0 p ^ 2))⁻¹ • (e i - ∑ x ∈ range i, s i 0 x • ∑ p ∈ range n, s x 1 p • e p) -/ simp [smul_sum, show i < n from h]
      have e2 (j) (hj : j ∈ range i) : cip w1 (φ j) (e i) = s i 0 j := by
        rw [l h (mem_range.1 hj), ← hφ, sum_cip]; push_cast; refine sum_congr rfl fun p hp => ?_
        --> p : ℕ;  hp : p ∈ range n  ⊢ cip w1 (s j 1 p • e p) (e i) = ↑(G i p) * ↑(s j 1 p)
        rw [smul_cip, cip_symm, hG i h p (mem_range.1 hp)]; /-> ⊢ ↑(s j 1 p) * (starRingEnd ℂ) ↑(G i p) = ↑(G i p) * ↑(s j 1 p) -/ simp [mul_comm]
      have e3 (j) (hj : j ∈ range i) : cip w1 (φ j) (φ i) = 0 := by rw [e1, cip_smul, cip_sub, e2 j hj, o.cip _ hj]; /-> ⊢ ↑(√(G i i - ∑ p ∈ range i, s i 0 p ^ 2))⁻¹ * (↑(s i 0 j) - ↑(s i 0 j)) = 0 -/ simp
      have e4 (j) (hj : j ∈ range i) : cip w1 (φ i) (φ j) = 0 := by rw [cip_symm, e3 j hj, map_zero]
      have e5 : cip w1 (φ i) (φ i) = 1 := by
        nth_rw 2 [e1]; rw [cip_smul, cip_sub, cip_sum, sum_eq_zero (M := ℂ) fun j hj => by rw [cip_smul, e4 j hj, mul_zero], e1, smul_cip, sub_cip, sum_cip, hG i h i h,
          sum_congr (M := ℂ) rfl fun j hj => by rw [smul_cip, e2 j hj, ← sq]]
        --> ⊢ ↑(√(G i i - ∑ p ∈ range i, s i 0 p ^ 2))⁻¹ * (↑(√(G i i - ∑ p ∈ range i, s i 0 p ^ 2))⁻¹ * (↑(G i i) - ∑ j ∈ range i, ↑(s i 0 j) ^ 2) - 0) = 1
        have p := pos i h
        --> p : 0 < G i i - ∑ p ∈ range i, s i 0 p ^ 2
        rw [sub_zero]; norm_cast; /-> ⊢ … * (… * (G i i - ∑ p ∈ range i, s i 0 p ^ 2)) = 1 -/ rw [← mul_assoc, ← mul_inv, mul_self_sqrt p.le, inv_mul_cancel₀ p.ne']
      intro a ha b hb; rw [range_add_one, mem_insert] at ha hb
      --> a : ℕ;  ha : a = i ∨ a ∈ range i;  b : ℕ;  hb : b = i ∨ b ∈ range i
      --> ⊢ cip w1 (φ a) (φ b) = ↑(if a = b then 1 else 0)
      rcases ha with rfl | ha <;> rcases hb with rfl | hb
      --> ih : b ≤ n → ON (range b) φ;  h : b + 1 ≤ n;  o : ON (range b) φ
      --> e1 : φ b = (√(G b b - ∑ p ∈ range b, s b 0 p ^ 2))⁻¹ • (e b - ∑ p ∈ range b, s b 0 p • φ p)
      --> e2 : ∀ j ∈ range b, cip w1 (φ j) (e b) = ↑(s b 0 j);  e3 : ∀ j ∈ range b, cip w1 (φ j) (φ b) = 0
      --> e4 : ∀ j ∈ range b, cip w1 (φ b) (φ j) = 0;  e5 : cip w1 (φ b) (φ b) = 1
      --> ⊢ cip w1 (φ b) (φ b) = ↑(if b = b then 1 else 0)
      · simp [e5]
      --> ih : a ≤ n → ON (range a) φ;  h : a + 1 ≤ n;  o : ON (range a) φ
      --> e1 : φ a = (√(G a a - ∑ p ∈ range a, s a 0 p ^ 2))⁻¹ • (e a - ∑ p ∈ range a, s a 0 p • φ p)
      --> e2 : ∀ j ∈ range a, cip w1 (φ j) (e a) = ↑(s a 0 j);  e3 : ∀ j ∈ range a, cip w1 (φ j) (φ a) = 0
      --> e4 : ∀ j ∈ range a, cip w1 (φ a) (φ j) = 0;  e5 : cip w1 (φ a) (φ a) = 1;  hb : b ∈ range a
      · simp [e4 b hb, (mem_range.1 hb).ne']
      --> ih : b ≤ n → ON (range b) φ;  h : b + 1 ≤ n;  o : ON (range b) φ
      --> e1 : φ b = (√(G b b - ∑ p ∈ range b, s b 0 p ^ 2))⁻¹ • (e b - ∑ p ∈ range b, s b 0 p • φ p)
      --> e2 : ∀ j ∈ range b, cip w1 (φ j) (e b) = ↑(s b 0 j);  e3 : ∀ j ∈ range b, cip w1 (φ j) (φ b) = 0
      --> e4 : ∀ j ∈ range b, cip w1 (φ b) (φ j) = 0;  e5 : cip w1 (φ b) (φ b) = 1;  ha : a ∈ range b
      · simp [e3 a ha, (mem_range.1 ha).ne]
      --> ha : a ∈ range i;  hb : b ∈ range i
      · exact o a ha b hb
  --> ⊢ ∀ k ≤ n, ON (range k) e → ∀ i < k, ∀ (j : ℕ), s i 1 j = if j = i then 1 else 0
  intro k hk o i; induction i using Nat.strong_induction_on with | _ i ih =>
  --> k : ℕ;  hk : k ≤ n;  o : ON (range k) e;  i : ℕ
  --> ih : ∀ m < i, m < k → ∀ (j : ℕ), s m 1 j = if j = m then 1 else 0
  --> ⊢ i < k → ∀ (j : ℕ), s i 1 j = if j = i then 1 else 0
  intro hi j; have h : i < n := by omega
  --> hi : i < k;  j : ℕ
  have g (j) (hj : j ≤ i) : G i j = if i = j then 1 else 0 := Complex.ofReal_injective ((hG i h j (by omega)).symm.trans (o i (mem_range.2 hi) j (mem_range.2 (by omega))))
  have t (p) (hp : p ∈ range i) : s i 0 p = 0 := by rw [mem_range] at hp; /-> hp : p < i -/ simp [l h hp, ih p hp (by omega), g p hp.le, hp.ne']
  rw [c h, g i le_rfl, sum_eq_zero fun p hp => by simp [t p hp], sum_eq_zero fun p hp => by simp [t p hp]]; /-> ⊢ (√((if i = i then 1 else 0) - 0))⁻¹ * ((if j = i then 1 else 0) - 0) = if j = i then 1 else 0 -/ simp
end

noncomputable def bar (i : Ix) : Ix := (-i.1, i.2)
@[simp] lemma bar_bar (i) : bar (bar i) = i := by simp [bar]
@[simp] lemma bar_mem {i} : bar i ∈ ix n ↔ i ∈ ix n := by simp [mem_ix, bar]
lemma sum_bar {V} [AddCommMonoid V] (F : Ix → V) : ∑ i ∈ ix n, F (bar i) = ∑ i ∈ ix n, F i := sum_equiv ⟨bar, bar, bar_bar, bar_bar⟩ (by simp) (by simp)
lemma ON.bar {φ : Ix → DF X} (h : ON (ix n) φ) : ON (ix n) fun i => φ (bar i) := fun i hi j hj => by
  --> ⊢ QC.cip w1 ((fun i => φ (QC.bar i)) i) ((fun i => φ (QC.bar i)) j) = ↑(if i = j then 1 else 0)
  rw [h _ (bar_mem.2 hi) _ (bar_mem.2 hj)]; /-> ⊢ ↑(if QC.bar i = QC.bar j then 1 else 0) = ↑(if i = j then 1 else 0) -/ simp [QC.bar, Prod.ext_iff]
noncomputable def PF (n : ℕ → ℕ) (φ ψ : Ix → DF X) : Mat →ₗ[ℝ] DF (X × X) := ⟨⟨fun U => ∑ j ∈ ix n, tn (mu n (tp U) φ j) (ψ (bar j)),
  by intros; simp [mu, tp, add_smul, sum_add_distrib]⟩, by intros; /-> m✝ : ℝ;  x✝ : Mat  ⊢ { toFun := fun U => ∑ j ∈ ix n, (tn (mu n (tp U) φ j)) (ψ (bar j)), map_add' := ⋯ }.toFun (m✝ • x✝) = (RingHom.id ℝ) m✝ • { toFun := fun U => ∑ j ∈ ix n, (tn (mu n (tp U) φ j)) (ψ (bar j)), map_add' := ⋯ }.toFun x✝ -/ simp [mu, tp, mul_smul, smul_sum]⟩
noncomputable def Pj (w : Wt (X × X)) (n n' : ℕ → ℕ) (φ ψ : Ix → DF X) (W : DF (X × X)) (B : Mat) := ∀ i ∈ ix n, ∀ j ∈ ix n', cip w (tn (φ i) (ψ (bar j))) W = bd B i j
noncomputable def dk (n : ℕ → ℕ) (A B : Mat) : ℝ := sm fun m => ∑ j ∈ range (n m), ∑ i ∈ range (n m), A m i j * B m i j
section
variable {φ ψ φ' ψ' : Ix → DF X} {U B : Mat} {w : Wt (X × X)} {W : DF (X × X)}
lemma PF_def : PF n φ ψ U = ∑ j ∈ ix n, tn (mu n (tp U) φ j) (ψ (bar j)) := rfl
attribute [irreducible] PF
lemma bd_tp (i j) : bd (tp U) j i = bd U i j := by simp only [bd, tp]; /-> ⊢ (if j.1 = i.1 then U j.1.natAbs i.2 j.2 else 0) = if i.1 = j.1 then U i.1.natAbs i.2 j.2 else 0 -/ grind
lemma PF_bd : PF n φ ψ U = ∑ i ∈ ix n, ∑ j ∈ ix n, bd U i j • tn (φ i) (ψ (bar j)) := by
  rw [PF_def, sum_comm]; refine sum_congr rfl fun j hj => ?_; rw [← sum_bd _ _ _ (mem_ix.1 hj).1]; /-> j : Ix;  hj : j ∈ ix n  ⊢ (tn (∑ j_1 ∈ ix n, bd (tp U) j j_1 • φ j_1)) (ψ (bar j)) = ∑ x ∈ ix n, bd U x j • (tn (φ x)) (ψ (bar j)) -/ simp [bd_tp]
lemma bd_bar (i j) : bd U (bar i) (bar j) = bd U i j := by simp [bd, bar]
lemma PF_sw : sw (PF n φ φ U) = PF n φ φ (tp U) := by
  rw [PF_bd, PF_bd, sum_comm, ← sum_bar, map_sum]; refine sum_congr rfl fun i _ => ?_
  --> i : Ix;  x✝ : i ∈ ix n
  --> ⊢ sw (∑ x ∈ ix n, bd U x (bar i) • (tn (φ x)) (φ (bar (bar i)))) = ∑ j ∈ ix n, bd (tp U) i j • (tn (φ i)) (φ (bar j))
  rw [← sum_bar, map_sum]; /-> ⊢ ∑ x ∈ ix n, sw (bd U (bar x) (bar i) • (tn (φ (bar x))) (φ (bar (bar i)))) = … -/ simp only [map_smul, bd_bar, bd_tp, bar_bar, sw, iSw_tn]
lemma PF_pad (h : ∀ m < 20, n m ≤ n' m) (k : ∀ i ∈ ix n, φ' i = φ i) : PF n' φ' φ' (fun m i j => if i < n m ∧ j < n m then U m i j else 0) = PF n φ φ U := by
  rw [PF_bd, PF_bd, ← sum_product', ← sum_product']; symm
  --> ⊢ ∑ x ∈ ix n ×ˢ ix n, bd U x.1 x.2 • (tn (φ x.1)) (φ (bar x.2)) = ∑ x ∈ ix n' ×ˢ ix n', bd (fun m i j => …) x.1 x.2 • (tn (φ' x.1)) (φ' (bar x.2))
  refine sum_subset_zero_on_sdiff (product_subset_product (ix_mono h) (ix_mono h)) (fun p hp => ?_) fun p hp => ?_
  --> p : Ix × Ix;  hp : p ∈ ix n' ×ˢ ix n' \ ix n ×ˢ ix n
  --> ⊢ bd (fun m i j => if i < n m ∧ j < n m then U m i j else 0) p.1 p.2 • (tn (φ' p.1)) (φ' (bar p.2)) = 0
  · simp only [mem_sdiff, mem_product, mem_ix] at hp; /-> hp : ((p.1.1.natAbs < 20 ∧ p.1.2 < n' p.1.1.natAbs) ∧ p.2.1.natAbs < 20 ∧ p.2.2 < n' p.2.1.natAbs) ∧ ¬((p.1.1.natAbs < 20 ∧ p.1.2 < n p.1.1.natAbs) ∧ p.2.1.natAbs < 20 ∧ p.2.2 < n p.2.1.natAbs) -/ exact smul_eq_zero_of_left (by simp only [bd]; grind) _
  --> p : Ix × Ix;  hp : p ∈ ix n ×ˢ ix n
  --> ⊢ bd U p.1 p.2 • (tn (φ p.1)) (φ (bar p.2)) = bd … p.1 p.2 • (tn (φ' p.1)) (φ' (bar p.2))
  · rw [mem_product] at hp; rw [k _ hp.1, k _ (bar_mem.2 hp.2)]; congr 1; simp only [mem_ix] at hp; simp only [bd]; /-> hp : (p.1.1.natAbs < 20 ∧ p.1.2 < n p.1.1.natAbs) ∧ p.2.1.natAbs < 20 ∧ p.2.2 < n p.2.1.natAbs  ⊢ (if p.1.1 = p.2.1 then U p.1.1.natAbs p.1.2 p.2.2 else 0) = if p.1.1 = p.2.1 then if p.1.2 < n p.1.1.natAbs ∧ p.2.2 < n p.1.1.natAbs then U p.1.1.natAbs p.1.2 p.2.2 else 0 else 0 -/ grind
lemma Pj.inner (h : Pj w n n φ ψ W B) (U) : cip w (PF n φ ψ U) W = dk n U B := by
  rw [PF_def, sum_cip, dk, ← sum_ix', Complex.ofReal_sum]; refine sum_congr rfl fun j hj => ?_
  --> j : Ix;  hj : j ∈ ix n
  --> ⊢ cip w ((tn (mu n (tp U) φ j)) (ψ (bar j))) W = ↑(∑ i ∈ range (n j.1.natAbs), U j.1.natAbs i j.2 * B j.1.natAbs i j.2)
  simp only [mu, map_sum, map_smul, LinearMap.sum_apply, LinearMap.smul_apply, sum_cip, smul_cip, Complex.ofReal_sum]
  --> ⊢ ∑ x ∈ range (n j.1.natAbs), ↑(tp U j.1.natAbs j.2 x) * cip w ((tn (φ (j.1, x))) (ψ (bar j))) W = ∑ i ∈ range (n j.1.natAbs), ↑(U j.1.natAbs i j.2 * B j.1.natAbs i j.2)
  refine sum_congr rfl fun i hi => ?_; rw [h (j.1, i) (mem_ix.2 ⟨(mem_ix.1 hj).1, mem_range.1 hi⟩) j hj]; /-> i : ℕ;  hi : i ∈ range (n j.1.natAbs)  ⊢ ↑(tp U j.1.natAbs j.2 i) * ↑(bd B (j.1, i) j) = ↑(U j.1.natAbs i j.2 * B j.1.natAbs i j.2) -/ simp [bd, tp]
lemma Pj.io (h : Pj w n n φ ψ W B) (U) : ⟪io w (PF n φ ψ U), io w W⟫ = dk n U B := congrArg Complex.re (h.inner U)
lemma Pj.in1 (h : Pj w1 n n φ ψ W B) (U) : ⟪PF n φ ψ U, W⟫ = dk n U B := h.io U
lemma Gm.pj {u : Wt X} {g} (h : Gm u n' n φ' φ g) (o : ON (ix n) ψ) (U) : Pj (u.prod w1) n' n φ' ψ (PF n φ ψ U) (mm n g (tp U)) := fun i hi j hj => by
  --> ⊢ cip (u.prod w1) ((tn (φ' i)) (ψ (bar j))) ((PF n φ ψ) U) = ↑(bd (mm n g (tp U)) i j)
  rw [PF_def, cip_sum, sum_eq_single_of_mem j hj fun k hk ne => by simp [cip_tn, o.bar j hj k hk, ne.symm], cip_tn, o.bar j hj j hj, (h.mul n (tp U)).symm i hi j hj]
  --> ⊢ ↑(bd (tp (mm n (tp U) g)) i j) * ↑(if j = j then 1 else 0) = ↑(bd (mm n g (tp U)) i j)
  simp [bd, mm, tp, mul_comm]
lemma Gm.pj1 {g} (h : Gm w1 n' n φ' φ g) (o : ON (ix n) ψ) (U) : Pj w1 n' n φ' ψ (PF n φ ψ U) (mm n g (tp U)) := by simpa using h.pj o U
lemma Pj.congr {B'} (h : Pj w n n' φ ψ W B) (k : ∀ m < 20, ∀ i < n m, ∀ j < n' m, B m i j = B' m i j) : Pj w n n' φ ψ W B' := fun i hi j hj => by
  --> ⊢ cip w ((tn (φ i)) (ψ (bar j))) W = ↑(bd B' i j)
  rw [h i hi j hj]; congr 1; rw [mem_ix] at hi hj; simp only [bd]; /-> hi : i.1.natAbs < 20 ∧ i.2 < n i.1.natAbs;  hj : j.1.natAbs < 20 ∧ j.2 < n' j.1.natAbs  ⊢ (if i.1 = j.1 then B i.1.natAbs i.2 j.2 else 0) = if i.1 = j.1 then B' i.1.natAbs i.2 j.2 else 0 -/ grind
lemma ON.gm (h : ON (ix n) φ) : Gm w1 n n φ φ idm := fun i hi j hj => by rw [h i hi j hj]; congr 1; simp only [bd, idm, Prod.ext_iff]; /-> ⊢ (if i.1 = j.1 ∧ i.2 = j.2 then 1 else 0) = if i.1 = j.1 then if i.2 = j.2 then 1 else 0 else 0 -/ grind
lemma ON.pj (h : ON (ix n) φ) (U) : Pj w1 n n φ φ (PF n φ φ U) U := (h.gm.pj1 h U).congr fun m _ i hi j _ => by simp [mm, idm, tp, hi]
lemma Pj.mul2 (h : Pj w n n' φ ψ W B) (k k' C C') : Pj w k k' (mu n C φ) (mu n' C' ψ) W (mm n C (mm n' C' B)) := fun i hi j hj => by
  --> ⊢ cip w ((tn (mu n C φ i)) (mu n' C' ψ (bar j))) W = ↑(bd (mm n C (mm n' C' B)) i j)
  simp only [mu, map_sum, map_smul, LinearMap.sum_apply, LinearMap.smul_apply, sum_cip, smul_cip, mul_sum, bar, Int.natAbs_neg]
  --> ⊢ ∑ x ∈ range (n' j.1.natAbs), ∑ i_1 ∈ range (n i.1.natAbs), ↑(C' j.1.natAbs j.2 x) * (↑(C i.1.natAbs i.2 i_1) * cip w ((tn (φ (i.1, i_1))) (ψ (-j.1, x))) W) = ↑(bd (mm n C (mm n' C' B)) i j)
  rw [sum_comm, sum2_congr fun p hp q hq => by erw [h (i.1, p) (mem_ix.2 ⟨(mem_ix.1 hi).1, mem_range.1 hp⟩) (j.1, q) (mem_ix.2 ⟨(mem_ix.1 hj).1, mem_range.1 hq⟩)]]
  --> ⊢ ∑ i_1 ∈ range (n i.1.natAbs), ∑ j_1 ∈ range (n' j.1.natAbs), ↑(C' j.1.natAbs j.2 j_1) * (↑(C i.1.natAbs i.2 i_1) * ↑(bd B (i.1, i_1) (j.1, j_1))) = ↑(bd (mm n C (mm n' C' B)) i j)
  by_cases e : i.1 = j.1 <;> simp [bd, e, mm, mul_sum, mul_left_comm]
lemma Pj.sum (s : Finset ι) (c : ι → ℝ) {W : ι → DF (X × X)} {B : ι → Mat} (h : ∀ a ∈ s, Pj w n n' φ ψ (W a) (B a)) :
    Pj w n n' φ ψ (∑ a ∈ s, c a • W a) fun m i j => ∑ a ∈ s, c a * B a m i j := fun i hi j hj => by
  --> ⊢ cip w ((tn (φ i)) (ψ (bar j))) (∑ a ∈ s, c a • W a) = ↑(bd (fun m i j => ∑ a ∈ s, c a * B a m i j) i j)
  rw [cip_sum, sum_congr rfl fun a ha => by rw [cip_smul, h a ha i hi j hj]]; /-> ⊢ ∑ a ∈ s, ↑(c a) * ↑(bd (B a) i j) = ↑(bd (fun m i j => ∑ a ∈ s, c a * B a m i j) i j) -/ by_cases e : i.1 = j.1 <;> simp [bd, e]
lemma Pj.sub {W' B'} (h : Pj w n n' φ ψ W B) (k : Pj w n n' φ ψ W' B') : Pj w n n' φ ψ (W - W') (B - B') := fun i hi j hj => by
  --> ⊢ cip w ((tn (φ i)) (ψ (bar j))) (W - W') = ↑(bd (B - B') i j)
  rw [cip_sub, h i hi j hj, k i hi j hj, bd_sub]; /-> ⊢ ↑(bd B i j) - ↑(bd B' i j) = ↑(bd B i j - bd B' i j) -/ simp
lemma Pj.lin {W' B'} (h : Pj w n n' φ ψ W B) (k : Pj w n n' φ ψ W' B') (a b : ℝ) : Pj w n n' φ ψ (a • W + b • W') (a • B + b • B') := fun i hi j hj => by
  --> ⊢ cip w ((tn (φ i)) (ψ (bar j))) (a • W + b • W') = ↑(bd (a • B + b • B') i j)
  rw [cip_add, cip_smul, cip_smul, h i hi j hj, k i hi j hj]; /-> ⊢ ↑a * ↑(bd B i j) + ↑b * ↑(bd B' i j) = ↑(bd (a • B + b • B') i j) -/ by_cases e : i.1 = j.1 <;> simp [bd, e]
end

/-- Pair functions with their kinetic image in the first variable. -/
noncomputable def HasT (w t : DF (X × X)) := ∃ W : H1 X, hv W = w ∧ ∀ y (f : DF X) (g : Fin 3 → DF X), Gr f (fun k => g k) → ∑ k, cip w1 (sl (hg k W) y) (g k) = 2 * cip w1 (sl t y) f
section
variable {w t w' t' : DF (X × X)}
lemma sl_add (f g : DF (X × X)) (y) : sl (f + g) y = sl f y + sl g y := rfl
lemma sl_smul (c : ℝ) (g : DF (X × X)) (y) : sl (c • g) y = c • sl g y := rfl
lemma HasT.add (h : HasT w t) (k : HasT w' t') : HasT (w + w') (t + t') := by
  obtain ⟨W, rfl, h⟩ := h; obtain ⟨W', rfl, k⟩ := k
  --> W : H1 X
  --> h : ∀ (y : X) (f : DF X) (g : Fin 3 → DF X), (Gr ⇑f fun k => ⇑(g k)) → ∑ k, cip w1 (sl ((hg k) W) y) (g k) = 2 * cip w1 (sl t y) f
  --> W' : H1 X
  --> k : ∀ (y : X) (f : DF X) (g : Fin 3 → DF X), (Gr ⇑f fun k => ⇑(g k)) → ∑ k, cip w1 (sl ((hg k) W') y) (g k) = 2 * cip w1 (sl t' y) f
  --> ⊢ HasT (hv W + hv W') (t + t')
  exact ⟨W + W', map_add .., fun y f g l => by simp only [map_add, sl_add, add_cip, sum_add_distrib, h y f g l, k y f g l, mul_add]⟩
lemma HasT.smul (h : HasT w t) (c : ℝ) : HasT (c • w) (c • t) := by
  obtain ⟨W, rfl, h⟩ := h
  --> W : H1 X
  --> h : ∀ (y : X) (f : DF X) (g : Fin 3 → DF X), (Gr ⇑f fun k => ⇑(g k)) → ∑ k, cip w1 (sl ((hg k) W) y) (g k) = 2 * cip w1 (sl t y) f
  --> ⊢ HasT (c • hv W) (c • t)
  exact ⟨c • W, map_smul .., fun y f g l => by simp only [map_smul, sl_smul, smul_cip, ← mul_sum, h y f g l]; /-> y : X;  f : DF X;  g : Fin 3 → DF X;  l : Gr ⇑f fun k => ⇑(g k)  ⊢ ↑c * (2 * cip w1 (sl t y) f) = 2 * (↑c * cip w1 (sl t y) f) -/ ring⟩
lemma HasT.sub (h : HasT w t) (k : HasT w' t') : HasT (w - w') (t - t') := by simpa [sub_eq_add_neg] using h.add (k.smul (-1))
lemma HasT.tn (φ : OB) (u : DF X) : HasT (tn (ov φ) u) (tn (oT φ) u) := ⟨ht φ u, rfl, fun y f g l => by
  --> ⊢ ∑ k, cip w1 (sl ((hg k) ((ht φ) u)) y) (g k) = 2 * cip w1 (sl ((QC.tn (oT φ)) u) y) f
  have t (a : DF X) : sl (QC.tn a u) y = cm (u y) a := DF.ext fun _ => mul_comm _ _
  simp only [hg_ht, t, cm_cip, ← mul_sum, φ.ibp f g l]; /-> ⊢ (starRingEnd ℂ) (u y) * (2 * cip w1 (oT φ) f) = 2 * ((starRingEnd ℂ) (u y) * cip w1 (oT φ) f) -/ ring⟩
lemma HasT.sum (s : Finset ι) {w t : ι → DF (X × X)} (h : ∀ i ∈ s, HasT (w i) (t i)) : HasT (∑ i ∈ s, w i) (∑ i ∈ s, t i) := by
  induction s using Finset.cons_induction with
  --> h : ∀ i ∈ ∅, HasT (w i) (t i)  ⊢ HasT (∑ i ∈ ∅, w i) (∑ i ∈ ∅, t i)
  | empty => simpa using HasT.tn 0 0
  --> a : ι;  h✝ : a ∉ s;  ih : (∀ i ∈ s, HasT (w i) (t i)) → HasT (∑ i ∈ s, w i) (∑ i ∈ s, t i)
  --> h : ∀ i ∈ cons a s h✝, HasT (w i) (t i)  ⊢ HasT (∑ i ∈ cons a s h✝, w i) (∑ i ∈ cons a s h✝, t i)
  | cons a s _ ih => simp only [sum_cons]; /-> ⊢ HasT (w a + ∑ i ∈ s, w i) (t a + ∑ i ∈ s, t i) -/ exact (h a (by simp)).add (ih fun i hi => h i (by simp [hi]))
lemma HasT.pf (n) (φ : Ix → OB) (ψ U) : HasT (PF n (fun i => ov (φ i)) ψ U) (PF n (fun i => oT (φ i)) ψ U) := by
  simp only [PF_def, ← map_mu]; /-> ⊢ HasT (∑ x ∈ ix n, (QC.tn (ov (mu n (tp U) φ x))) (ψ (bar x))) (∑ x ∈ ix n, (QC.tn (oT (mu n (tp U) φ x))) (ψ (bar x))) -/ exact .sum _ fun _ _ => .tn _ _
lemma HasT.lift {Y : Type} [NormedAddCommGroup Y] [NormedSpace ℝ Y] [MeasureSpace Y] [Sp Y] (h : HasT w t) (u : DF Y) :
    ∃ W : H1 (X × Y), hv W = un (QC.tn w u) ∧ ∀ e, TT e W = ⟪un (QC.tn t u), hv e⟫ := by
  obtain ⟨W, rfl, h⟩ := h
  --> W : H1 X
  --> h : ∀ (y : X) (f : DF X) (g : Fin 3 → DF X), (Gr ⇑f fun k => ⇑(g k)) → ∑ k, cip w1 (sl ((hg k) W) y) (g k) = 2 * cip w1 (sl t y) f
  --> ⊢ ∃ W_1, hv W_1 = un ((QC.tn (hv W)) u) ∧ ∀ (e : H1 (X × Y)), (TT e) W_1 = ⟪un ((QC.tn t) u), hv e⟫
  have s (a : DF (X × X)) (y) : sl (un (QC.tn a u)) y = cm (u y.2) (sl a y.1) := DF.ext fun _ => mul_comm _ _
  refine ⟨⟨(un (QC.tn (hv W) u), fun k => un (QC.tn (hg k W) u)), fun y => by simp only [s]; exact (W.gr y.1).cmul _⟩, rfl, fun e => ?_⟩
  --> e : H1 (X × Y)
  --> ⊢ (TT e) ⟨(un ((QC.tn (hv W)) u), fun k => un ((QC.tn ((hg k) W)) u)), ⋯⟩ = ⟪un ((QC.tn t) u), hv e⟫
  have I (a b : DF (X × X × Y)) : HI (fun y => cip w1 (sl a y) (sl b y)) (cip w1 a b) := ⟨(cip_int w1 a b).integral_prod_right, (integral_prod_symm _ (cip_int w1 a b)).symm⟩
  have := ((HI.sum univ fun k _ => I (un (QC.tn (hg k W) u)) (hg k e)).congr (fun y => by simp only [s, cm_cip, ← mul_sum, h _ _ _ (e.gr y)]; ring) rfl).2.symm.trans
    ((I (un (QC.tn t u)) (hv e)).cmul 2).2
  --> this : ∑ i, cip w1 (un ((QC.tn ((hg i) W)) u)) ((hg i) e) = 2 * cip w1 (un ((QC.tn t) u)) (hv e)
  refine (TT_symm _ _).trans ((div_eq_iff two_ne_zero).2 ?_)
  --> ⊢ ∑ k, ⟪(hg k) …, (hg k) e⟫ = ⟪un ((QC.tn t) u), hv e⟫ * 2
  exact ((Complex.re_sum _ _).symm.trans (congrArg Complex.re this)).trans (by simp [df_inner, mul_comm])
lemma HasT.symm (h : HasT w t) (k : HasT w' t') : ⟪w, t'⟫ = ⟪w', t⟫ := by
  obtain ⟨W, rfl, h⟩ := h; obtain ⟨W', rfl, k⟩ := k
  --> W : H1 X
  --> h : ∀ (y : X) (f : DF X) (g : Fin 3 → DF X), (Gr ⇑f fun k => ⇑(g k)) → ∑ k, cip w1 (sl ((hg k) W) y) (g k) = 2 * cip w1 (sl t y) f
  --> W' : H1 X
  --> k : ∀ (y : X) (f : DF X) (g : Fin 3 → DF X), (Gr ⇑f fun k => ⇑(g k)) → ∑ k, cip w1 (sl ((hg k) W') y) (g k) = 2 * cip w1 (sl t' y) f
  --> ⊢ ⟪hv W, t'⟫ = ⟪hv W', t⟫
  have I (a b : DF (X × X)) : cip w1 a b = ∫ y, cip w1 (sl a y) (sl b y) := integral_prod_symm _ (cip_int w1 a b)
  rw [real_inner_comm t, df_inner, df_inner, I, I]; congr 2; ext y
  --> y : X  ⊢ cip w1 (sl (hv W) y) (sl t' y) = cip w1 (sl t y) (sl (hv W') y)
  have := congrArg conj (k y _ _ (W.gr y)); simp only [map_sum, map_mul, ← cip_symm, h y _ _ (W'.gr y), map_ofNat] at this; /-> this : 2 * cip w1 (sl t y) (sl (hv W') y) = 2 * cip w1 (sl (hv W) y) (sl t' y) -/ simpa using this.symm
lemma HasT.kato (h : HasT w t) : 0 ≤ ⟪w, t⟫ ∧ ∀ k > 0, ‖io dE.V w‖ ^ 2 ≤ ⟪w, t⟫ / k + k / 2 * ‖w‖ ^ 2 := by
  obtain ⟨W, rfl, h⟩ := h
  --> W : H1 X
  --> h : ∀ (y : X) (f : DF X) (g : Fin 3 → DF X), (Gr ⇑f fun k => ⇑(g k)) → ∑ k, cip w1 (sl ((hg k) W) y) (g k) = 2 * cip w1 (sl t y) f
  --> ⊢ 0 ≤ ⟪hv W, t⟫ ∧ ∀ k > 0, ‖(io dE.V) (hv W)‖ ^ 2 ≤ ⟪hv W, t⟫ / k + k / 2 * ‖hv W‖ ^ 2
  have I (a b : DF (X × X)) : HI (fun y => cip w1 (sl a y) (sl b y)) (cip w1 a b) := ⟨(cip_int w1 a b).integral_prod_right, (integral_prod_symm _ (cip_int w1 a b)).symm⟩
  have := ((HI.sum univ fun k _ => I (hg k W) (hg k W)).congr (fun y => h _ _ _ (W.gr y)) rfl).2.symm.trans ((I t (hv W)).cmul 2).2
  --> this : ∑ i, cip w1 ((hg i) W) ((hg i) W) = 2 * cip w1 t (hv W)
  have e : TT W W = ⟪hv W, t⟫ := by
    rw [TT_def, div_eq_iff two_ne_zero, real_inner_comm t]
    --> ⊢ ∑ k, ⟪(hg k) W, (hg k) W⟫ = ⟪t, hv W⟫ * 2
    exact ((Complex.re_sum _ _).symm.trans (congrArg Complex.re this)).trans (by simp [df_inner, mul_comm])
  rw [← e]; /-> ⊢ 0 ≤ (TT W) W ∧ ∀ k > 0, ‖(io dE.V) (hv W)‖ ^ 2 ≤ (TT W) W / k + k / 2 * ‖hv W‖ ^ 2 -/ exact ⟨TT_nn W, QC.kato W⟩
end
lemma ecg_fd {A B C u v k ε : ℝ} (h : Val A B C) (hε : 0 < ε) (p q : DF (X × X))
    (hp : ∀ x, p x = (exp (eq A B C u v k x + ε * eq (2 * A ^ 2) (2 * C ^ 2) (2 * A * C) (2 * A * u) (2 * C * u) (3 * A - 2 * u ^ 2) x) : ℝ))
    (hq : ∀ x, q x = (exp (eq A B C u v k x + -(ε * eq (2 * A ^ 2) (2 * C ^ 2) (2 * A * C) (2 * A * u) (2 * C * u) (3 * A - 2 * u ^ 2) x)) : ℝ)) :
    ∃ t, HasT (ecg A B C u v k) t ∧ ‖t - ε⁻¹ • (p - ecg A B C u v k)‖ ≤ ‖(-2:ℝ) • ecg A B C u v k + p + q‖ / ε := by
  obtain ⟨W, t, H⟩ := ex_hecg A B C u v k; obtain ⟨a, b, c⟩ := H h
  --> W : H1 X;  t : DF (X × X)
  --> H : Val A B C → hv W = ecg A B C u v k ∧ (∀ (y : X) (f : DF X) (g : Fin 3 → DF X), (Gr ⇑f fun k => ⇑(g k)) → ∑ k, cip w1 (sl ((hg k) W) y) (g k) = 2 * cip w1 (sl t y) f) ∧ ∀ (x : X × X), t x = ↑(eq (2 * A ^ 2) (2 * C ^ 2) (2 * A * C) (2 * A * u) (2 * C * u) (3 * A - 2 * u ^ 2) x) * (ecg A B C u v k) x
  --> a : hv W = ecg A B C u v k
  --> b : ∀ (y : X) (f : DF X) (g : Fin 3 → DF X), (Gr ⇑f fun k => ⇑(g k)) → ∑ k, cip w1 (sl ((hg k) W) y) (g k) = 2 * cip w1 (sl t y) f
  --> c : ∀ (x : X × X), t x = ↑(eq (2 * A ^ 2) (2 * C ^ 2) (2 * A * C) (2 * A * u) (2 * C * u) (3 * A - 2 * u ^ 2) x) * (ecg A B C u v k) x
  refine ⟨t, ⟨W, a, b⟩, ?_⟩
  --> ⊢ ‖t - ε⁻¹ • (p - ecg A B C u v k)‖ ≤ ‖-2 • ecg A B C u v k + p + q‖ / ε
  rw [le_div_iff₀' hε, ← norm_smul_of_nonneg hε.le, smul_sub, smul_inv_smul₀ hε.ne']
  --> ⊢ ‖ε • t - (p - ecg A B C u v k)‖ ≤ ‖-2 • ecg A B C u v k + p + q‖
  refine le_of_sq_le_sq ((hi_sq _).le (hi_sq _) fun x => ?_) (norm_nonneg _)
  --> x : X × X  ⊢ ‖(ε • t - (p - ecg A B C u v k)) x‖ ^ 2 ≤ ‖(-2 • ecg A B C u v k + p + q) x‖ ^ 2
  simp only [DF.sub_apply, DF.add_apply, DF.smul_apply, hp, hq, c, ecg_apply h, ← mul_assoc (ε : ℂ), ← Complex.ofReal_mul, ← Complex.ofReal_sub, ← Complex.ofReal_add, Complex.norm_real, exp_add, ← mul_assoc ε]
  generalize ε * eq _ _ _ _ _ _ x = z; have E := exp_pos (eq A B C u v k x); gcongr
  --> z : ℝ;  E : 0 < rexp (eq A B C u v k x)
  --> ⊢ ‖z * rexp (eq A B C u v k x) - (rexp (eq A B C u v k x) * rexp z - rexp (eq A B C u v k x))‖ ≤ ‖-2 * rexp (eq A B C u v k x) + rexp (eq A B C u v k x) * rexp z + rexp (eq A B C u v k x) * rexp (-z)‖
  have a := mul_le_mul_of_nonneg_left (add_one_le_exp z) E.le; have b := mul_le_mul_of_nonneg_left (add_one_le_exp (-z)) E.le
  --> a : rexp (eq A B C u v k x) * (z + 1) ≤ rexp (eq A B C u v k x) * rexp z
  --> b : rexp (eq A B C u v k x) * (-z + 1) ≤ rexp (eq A B C u v k x) * rexp (-z)
  exact abs_le_abs (by linarith only [a, b]) (by linarith only [a, b])

lemma go_sm (m) {p} (hp : 0 < p) (z) : ov (go m p z) ∈ Sm X := by
  refine ⟨?_, fun v => ?_⟩
  --> ⊢ ContDiff ℝ ↑⊤ ⇑(ov (go m p z))
  · rw [funext (go_v m hp z)]; /-> ⊢ ContDiff ℝ ↑⊤ fun x => wm m x * ↑(gs p (ez z) x) -/ exact (mo_temp _ _).1.mul (Complex.ofRealCLM.contDiff.comp (contDiff_const.mul ((contDiff_id.sub contDiff_const).norm_sq ℝ)).exp)
  --> v : X  ⊢ Dec fun x => (fderiv ℝ (⇑(ov (go m p z))) x) v
  convert (∑ k, v k • og k (go m p z)).d with x
  --> x : X  ⊢ (fderiv ℝ (⇑(ov (go m p z))) x) v = (∑ k, v.ofLp k • (og k) (go m p z)) x
  conv_lhs => rw [show v = ∑ i, v i • ek i by ext j; fin_cases j <;> simp [ek, Fin.sum_univ_three]]
  --> ⊢ (fderiv ℝ (⇑(ov (go m p z))) x) (∑ i, v.ofLp i • ek i) = (∑ k, v.ofLp k • (og k) (go m p z)) x
  simp [(go m p z).gr.2]
lemma newton {p : ℝ} (hp : 0 < p) (c x : X) (hx : ‖x - c‖ ≠ 0) : ∃ v, HI (fun y => ‖x - y‖⁻¹ * gs p c y) v ∧ v ≤ m0 0 p * ‖x - c‖⁻¹ := by
  have z : ez 0 = 0 := by ext i; fin_cases i <;> rfl
  have h : HI (fun y => ‖y - ez ‖x - c‖‖⁻¹ * gs p 0 y) (2 * π / p * GN 0 (p * ‖x - c‖ ^ 2)) := .toReal (by simpa [Ds.K, mo, KN, z] using kmom 0 0 0 hp 0 ‖x - c‖)
  obtain ⟨L, hL⟩ : ∃ L : X ≃ₗᵢ[ℝ] X, L (x - c) = ez ‖x - c‖ := ⟨_, Submodule.reflection_sub ((sq_eq_sq₀ (norm_nonneg _) (norm_nonneg _)).1 (by rw [nsq (ez _)]; /-> ⊢ ‖x - c‖ ^ 2 = (ez ‖x - c‖).ofLp 0 ^ 2 + (ez ‖x - c‖).ofLp 1 ^ 2 + (ez ‖x - c‖).ofLp 2 ^ 2 -/ simp))⟩
  refine ⟨_, (HI.shift ⟨L.measurePreserving.integrable_comp_of_integrable h.1, (L.measurePreserving.integral_comp L.toHomeomorph.measurableEmbedding _).trans h.2⟩ c).congr (fun y => ?_) rfl, ?_⟩
  --> y : X  ⊢ ((fun y => ‖y - ez ‖x - c‖‖⁻¹ * gs p 0 y) ∘ ⇑L) (y - c) = ‖x - y‖⁻¹ * gs p c y
  · simp only [Function.comp, ← hL, ← map_sub, gs, sub_zero, L.norm_map, sub_sub_sub_cancel_right, norm_sub_rev y x]
  --> ⊢ 2 * π / p * GN 0 (p * ‖x - c‖ ^ 2) ≤ m0 0 p * ‖x - c‖⁻¹
  have d : 0 < ‖x - c‖ := by positivity
  generalize ‖x - c‖ = r at *
  --> r : ℝ;  hx : r ≠ 0;  h : HI (fun y => ‖y - ez r‖⁻¹ * gs p 0 y) (2 * π / p * GN 0 (p * r ^ 2))
  --> hL : L (x - c) = ez r;  d : 0 < r  ⊢ 2 * π / p * GN 0 (p * r ^ 2) ≤ m0 0 p * r⁻¹
  have : GN 0 (p * r ^ 2) ≤ √(π / (p * r ^ 2)) / 2 := by
    rw [← integral_gaussian_Ioi, GN, intervalIntegral.integral_of_le zero_le_one]; simp only [pow_zero, one_mul]
    --> ⊢ ∫ (x : ℝ) in Set.Ioc 0 1, rexp (-(p * r ^ 2) * x ^ 2) ∂volume ≤ ∫ (x : ℝ) in Set.Ioi 0, rexp (-(p * r ^ 2) * x ^ 2)
    exact setIntegral_mono_set (integrable_exp_neg_mul_sq (by positivity)).integrableOn (.of_forall fun _ => (exp_pos _).le) Set.Ioc_subset_Ioi_self.eventuallyLE
  rw [← div_div, sqrt_div' _ (sq_nonneg r), sqrt_sq d.le] at this
  --> this : GN 0 (p * r ^ 2) ≤ √(π / p) / r / 2
  refine (mul_le_mul_of_nonneg_left this (by positivity)).trans_eq ?_; simp only [m0, Nat.factorial_zero]; /-> ⊢ 2 * π / p * (√(π / p) / r / 2) = π * ↑1 / p ^ (0 + 1) * √(π / p) * r⁻¹ -/ ring
lemma newton2 (s : Finset ι) (c p : ι → ℝ) (h : ∀ i ∈ s, 0 ≤ c i ∧ 0 < p i) (z : ℝ) (f : DF X) :
    ‖io dE.V (tn f (∑ i ∈ s, c i • ov (go 0 (p i) z)))‖ ≤ ‖∑ i ∈ s, c i • ov (go 0 (p i) z)‖ * ‖io (dN z).V f‖ := by
  have e (y) : ‖(∑ i ∈ s, c i • ov (go 0 (p i) z)) y‖ ^ 2 = ∑ i ∈ s, ∑ j ∈ s, c i * c j * gs (p i + p j) (ez z) y := by
    rw [DF.sum_apply, sum_congr rfl (g := fun i => ((c i * gs (p i) (ez z) y : ℝ) : ℂ)) fun i hi => by simp [go_v 0 (h i hi).2, wm, mo], ← Complex.ofReal_sum, Complex.norm_real, norm_eq_abs, sq_abs, sq, sum_mul_sum]
    --> ⊢ ∑ i ∈ s, ∑ j ∈ s, c i * gs (p i) (ez z) y * (c j * gs (p j) (ez z) y) = …
    refine sum2_congr fun i _ j _ => ?_; rw [mul_mul_mul_comm, gs, gs, gs, ← exp_add]; congr 2; /-> i : ι;  x✝¹ : i ∈ s;  j : ι;  x✝ : j ∈ s  ⊢ -p i * ‖y - ez z‖ ^ 2 + -p j * ‖y - ez z‖ ^ 2 = -(p i + p j) * ‖y - ez z‖ ^ 2 -/ ring
  generalize ∑ i ∈ s, c i • ov (go 0 (p i) z) = a at *
  --> a : DF X;  e : ∀ (y : X), ‖a y‖ ^ 2 = ∑ i ∈ s, ∑ j ∈ s, c i * c j * gs (p i + p j) (ez z) y
  --> ⊢ ‖(io dE.V) ((tn f) a)‖ ≤ ‖a‖ * ‖(io (dN z).V) f‖
  have n : ‖a‖ ^ 2 = ∑ i ∈ s, ∑ j ∈ s, c i * c j * m0 0 (p i + p j) := by
    simp only [df_sq, e]; /-> ⊢ ∫ (x : X), ∑ i ∈ s, ∑ j ∈ s, c i * c j * gs (p i + p j) (ez z) x = … -/ exact (HI.sum s fun i hi => HI.sum s fun j hj => HI.cmul (by simpa using xmom0 0 (add_pos (h i hi).2 (h j hj).2) z) _).2
  refine le_of_sq_le_sq ?_ (by positivity)
  --> ⊢ ‖(io dE.V) ((tn f) a)‖ ^ 2 ≤ (‖a‖ * ‖(io (dN z).V) f‖) ^ 2
  have i := sq_int dE.V (tn f a)
  --> i : Integrable (fun x => dE.V.w x * ‖((tn f) a) x‖ ^ 2) volume
  rw [mul_pow, io_sq, io_sq, ← integral_const_mul]; refine (integral_prod _ i).trans_le (integral_mono_ae i.integral_prod_left ((sq_int _ f).const_mul _) ?_)
  --> ⊢ (fun x => ∫ (y : X), dE.V.w (x, y) * ‖((tn f) a) (x, y)‖ ^ 2) ≤ᵐ[volume] fun a_1 => ‖a‖ ^ 2 * ((dN z).V.w a_1 * ‖f a_1‖ ^ 2)
  filter_upwards [(dN z).ae] with x hx
  --> x : X;  hx : (dN z).r x ≠ 0
  --> ⊢ ∫ (y : X), dE.V.w (x, y) * ‖((tn f) a) (x, y)‖ ^ 2 ≤ ‖a‖ ^ 2 * ((dN z).V.w x * ‖f x‖ ^ 2)
  choose! v a1 a2 using fun q (hq : 0 < q) => newton hq (ez z) x hx
  --> v : ℝ → ℝ;  a1 : ∀ (q : ℝ), 0 < q → HI (fun y => ‖x - y‖⁻¹ * gs q (ez z) y) (v q)
  --> a2 : ∀ (q : ℝ), 0 < q → v q ≤ m0 0 q * ‖x - ez z‖⁻¹
  refine (((HI.sum s fun i hi => HI.sum s fun j hj => (a1 _ (add_pos (h i hi).2 (h j hj).2)).cmul (c i * c j)).cmul (‖f x‖ ^ 2)).congr (fun y => ?_) rfl).2.trans_le ?_
  --> y : X  ⊢ ‖f x‖ ^ 2 * ∑ i ∈ s, ∑ i_1 ∈ s, c i * c i_1 * (‖x - y‖⁻¹ * gs (p i + p i_1) (ez z) y) = …
  · simp only [tn_apply, norm_mul, mul_pow, e, mul_sum, dE_V]; congr! 2; /-> x✝¹ : ι;  a✝¹ : x✝¹ ∈ s;  x✝ : ι;  a✝ : x✝ ∈ s  ⊢ ‖f x‖ ^ 2 * (c x✝¹ * c x✝ * (‖x - y‖⁻¹ * gs (p x✝¹ + p x✝) (ez z) y)) = ‖x - y‖⁻¹ * (‖f x‖ ^ 2 * (c x✝¹ * c x✝ * gs (p x✝¹ + p x✝) (ez z) y)) -/ ring
  --> ⊢ ‖f x‖ ^ 2 * ∑ i ∈ s, ∑ i_1 ∈ s, c i * c i_1 * v (p i + p i_1) ≤ ‖a‖ ^ 2 * ((dN z).V.w x * ‖f x‖ ^ 2)
  rw [n, ← mul_assoc, mul_comm, dN_V]; gcongr ?_ * _; simp only [sum_mul]
  --> ⊢ … ≤ ∑ x_1 ∈ s, ∑ i ∈ s, c x_1 * c i * m0 0 (p x_1 + p i) * ‖x - ez z‖⁻¹
  refine sum_le_sum fun i hi => sum_le_sum fun j hj => ?_
  --> i : ι;  hi : i ∈ s;  j : ι;  hj : j ∈ s
  --> ⊢ c i * c j * v (p i + p j) ≤ c i * c j * m0 0 (p i + p j) * ‖x - ez z‖⁻¹
  rw [mul_assoc (c i * c j)]; /-> ⊢ c i * c j * v (p i + p j) ≤ c i * c j * (m0 0 (p i + p j) * ‖x - ez z‖⁻¹) -/ exact mul_le_mul_of_nonneg_left (a2 _ (add_pos (h i hi).2 (h j hj).2)) (mul_nonneg (h i hi).1 (h j hj).1)
lemma disc_le {B t c : ℝ} (h : ∀ s : ℝ, 2 * s * B ≤ s ^ 2 * t + c) : |B| ≤ √t * √c := by
  rw [← sqrt_mul' _ (by simpa using h 0)]; apply abs_le_sqrt
  have := discrim_le_zero (a := t) (b := -2 * B) (c := c) fun s => by linarith [h s]
  rw [discrim] at this; linarith
lemma kato_orb (a : OB) (f : DF X) : ‖io dE.V (tn f (ov a))‖ ≤ √(√(2 * ⟪ov a, oT a⟫) * √⟪ov a, ov a⟫) * ‖f‖ := by
  obtain ⟨p, h⟩ := (HasT.tn a f).kato
  --> p : 0 ≤ ⟪(tn (ov a)) f, (tn (oT a)) f⟫
  --> h : ∀ k > 0, ‖(io dE.V) ((tn (ov a)) f)‖ ^ 2 ≤ ⟪(tn (ov a)) f, (tn (oT a)) f⟫ / k + k / 2 * ‖(tn (ov a)) f‖ ^ 2
  rw [← iSw.ion dE.V dE.V (fun x => by show _ = dE.V.w (x.2, x.1); simp [norm_sub_rev]), iSw_tn]
  --> ⊢ ‖(io dE.V) ((tn (ov a)) f)‖ ≤ √(√(2 * ⟪ov a, oT a⟫) * √⟪ov a, ov a⟫) * ‖f‖
  rw [tn_tn' _ _ (cip_sq f)] at p h; rw [tn_norm] at h
  --> p : 0 ≤ ‖f‖ ^ 2 * ⟪ov a, oT a⟫
  --> h : ∀ k > 0, ‖(io dE.V) ((tn (ov a)) f)‖ ^ 2 ≤ ‖f‖ ^ 2 * ⟪ov a, oT a⟫ / k + k / 2 * (‖ov a‖ * ‖f‖) ^ 2
  have := disc_le (B := ‖io dE.V (tn (ov a) f)‖ ^ 2) (t := (‖ov a‖ * ‖f‖) ^ 2) (c := ‖f‖ ^ 2 * (2 * ⟪ov a, oT a⟫)) fun s => by
    --> s : ℝ
    --> ⊢ 2 * s * ‖(io dE.V) ((tn (ov a)) f)‖ ^ 2 ≤ s ^ 2 * (‖ov a‖ * ‖f‖) ^ 2 + ‖f‖ ^ 2 * (2 * ⟪ov a, oT a⟫)
    rcases lt_or_ge 0 s with k | k
    --> k : 0 < s
    · refine (mul_le_mul_of_nonneg_left (h s k) (by positivity)).trans_eq ?_; field_simp; /-> ⊢ ‖f‖ ^ 2 * (2 * ⟪ov a, oT a⟫ + s ^ 2 * ‖ov a‖ ^ 2) = ‖f‖ ^ 2 * (s ^ 2 * ‖ov a‖ ^ 2 + 2 * ⟪ov a, oT a⟫) -/ ring
    --> k : s ≤ 0
    · linarith only [p, mul_nonneg (sq_nonneg s) (sq_nonneg (‖ov a‖ * ‖f‖)), mul_nonpos_of_nonpos_of_nonneg k (sq_nonneg ‖io dE.V (tn (ov a) f)‖)]
  --> this : |‖(io dE.V) ((tn (ov a)) f)‖ ^ 2| ≤ √((‖ov a‖ * ‖f‖) ^ 2) * √(‖f‖ ^ 2 * (2 * ⟪ov a, oT a⟫))
  refine le_of_sq_le_sq (((le_abs_self _).trans this).trans_eq ?_) (by positivity)
  --> ⊢ √((‖ov a‖ * ‖f‖) ^ 2) * √(‖f‖ ^ 2 * (2 * ⟪ov a, oT a⟫)) = (√(√(2 * ⟪ov a, oT a⟫) * √⟪ov a, ov a⟫) * ‖f‖) ^ 2
  rw [sqrt_sq (by positivity), sqrt_mul (sq_nonneg _), sqrt_sq (norm_nonneg _), mul_pow, sq_sqrt (by positivity), ← norm_eq_sqrt_real_inner]; /-> ⊢ ‖ov a‖ * ‖f‖ * (‖f‖ * √(2 * ⟪ov a, oT a⟫)) = √(2 * ⟪ov a, oT a⟫) * ‖ov a‖ * ‖f‖ ^ 2 -/ ring
end QC
end

noncomputable section
namespace QC
open MeasureTheory ComplexConjugate Real Finset
open scoped RealInnerProductSpace
set_option maxHeartbeats 3000000
open Numerics
variable [Fact Facts]
lemma zs_eq : zs = Zs := rfl
lemma rs_eq : rs = Rs := rfl
lemma nm0_eq : nm0 = m0 := rfl
lemma nss_eq : nss = SS := rfl
lemma g00_eq (x) : g00 x = GN 0 x := by
  unfold g00; split_ifs with h
  --> h : 1e-6 < x  ⊢ √(PI / x) / 2 * erf √x = GN 0 x
  · have h0 : 0 < x := by linarith
    have := intervalIntegral.integral_comp_mul_left (a := 0) (b := 1) (fun t => exp (-t ^ 2)) (sqrt_pos.2 h0).ne'
    --> this : ∫ (x_1 : ℝ) in 0..1, rexp (-(√x * x_1) ^ 2) = (√x)⁻¹ • ∫ (x : ℝ) in √x * 0..√x * 1, rexp (-x ^ 2)
    simp only [mul_pow, sq_sqrt h0.le, mul_zero, mul_one] at this
    --> this : ∫ (x_1 : ℝ) in 0..1, rexp (-(x * x_1 ^ 2)) = (√x)⁻¹ • ∫ (x : ℝ) in 0..√x, rexp (-x ^ 2)
    simp only [GN, pow_zero, one_mul, neg_mul, this, erf, PI, sqrt_div pi_pos.le, smul_eq_mul]; field_simp
  --> h : ¬1e-6 < x  ⊢ boys 0 x = GN 0 x
  · simp [boys, GN]
lemma gn_eq (n x) : gn n x (exp (-x)) (GN 0 x) = GN n x := by
  unfold gn; split_ifs with a b
  --> a : n = 0  ⊢ GN 0 x = GN n x
  · rw [a]
  --> a : ¬n = 0;  b : 11e-3 * ↑(n * n) < x  ⊢ gr n 0 (2 * x) (rexp (-x)) (GN 0 x) = GN n x
  · have h0 : 0 < x := lt_of_le_of_lt (by positivity) b
    have t (k) : ∀ n : ℕ, gr k n (2 * x) (2 * n * GN (n - 1) x + 0 ^ n * exp (-x)) (GN n x) = GN (k + n) x := by
      induction k with
      --> ⊢ ∀ (n : ℕ), gr 0 n (2 * x) (2 * ↑n * GN (n - 1) x + 0 ^ n * rexp (-x)) (GN n x) = GN (0 + n) x
      | zero => intro n; rw [gr]; /-> a : ¬n✝ = 0;  b : 11e-3 * ↑(n✝ * n✝) < x  ⊢ (if 0 = 0 then GN n x else gr (0 - 1) (n + 1) (2 * x) (↑(2 * n + 2) * GN n x) (GN n x + (2 * ↑n * GN (n - 1) x + 0 ^ n * rexp (-x) - ↑(2 * n + 1) * GN n x) / (2 * x))) = GN (0 + n) x -/ simp
      | succ k ih =>
        --> ih : ∀ (n : ℕ), gr k n (2 * x) (2 * ↑n * GN (n - 1) x + 0 ^ n * rexp (-x)) (GN n x) = GN (k + n) x
        --> ⊢ ∀ (n : ℕ), gr (k + 1) n (2 * x) (2 * ↑n * GN (n - 1) x + 0 ^ n * rexp (-x)) (GN n x) = GN (k + 1 + n) x
        intro n; rw [gr, if_neg (by omega), show k + 1 + n = k + (n + 1) by omega, ← ih]; congr 1
        --> a : ¬n✝ = 0;  b : 11e-3 * ↑(n✝ * n✝) < x
        --> ⊢ ↑(2 * n + 2) * GN n x = 2 * ↑(n + 1) * GN (n + 1 - 1) x + 0 ^ (n + 1) * rexp (-x)
        · simp; left; /-> ⊢ 2 * ↑n + 2 = 2 * (↑n + 1) -/ ring
        --> a : ¬n✝ = 0;  b : 11e-3 * ↑(n✝ * n✝) < x
        --> ⊢ GN n x + (2 * ↑n * GN (n - 1) x + 0 ^ n * rexp (-x) - ↑(2 * n + 1) * GN n x) / (2 * x) = GN (n + 1) x
        · have := GN_rec n x; push_cast; field_simp; /-> this : 2 * x * GN (n + 1) x = (2 * x - 2 * ↑n - 1) * GN n x + 2 * ↑n * GN (n - 1) x + 0 ^ n * rexp (-x)  ⊢ GN n x * 2 * x + (2 * ↑n * GN (n - 1) x + 0 ^ n * rexp (-x) - GN n x * (2 * ↑n + 1)) = 2 * x * GN (n + 1) x -/ linarith
    simpa using t n 0
  --> a : ¬n = 0;  b : ¬11e-3 * ↑(n * n) < x  ⊢ gsm n x = GN n x
  simp only [gsm, boys, ← intervalIntegral.integral_const_mul]
  --> ⊢ ∑ i ∈ range (n + 1), ∫ (x_1 : ℝ) in 0..1, ch n i * (-1) ^ i * (x_1 ^ (2 * i) * rexp (-x * x_1 ^ 2)) = GN n x
  rw [← intervalIntegral.integral_finsetSum fun _ _ => Continuous.intervalIntegrable (by fun_prop) _ _, GN]; congr 1; ext t
  --> t : ℝ
  --> ⊢ ∑ i ∈ range (n + 1), ch n i * (-1) ^ i * (t ^ (2 * i) * rexp (-x * t ^ 2)) = (1 - t ^ 2) ^ n * rexp (-x * t ^ 2)
  rw [sub_eq_neg_add, add_pow, sum_mul]; refine sum_congr rfl fun i _ => ?_; rw [neg_pow (t ^ 2), ch]; /-> i : ℕ;  x✝ : i ∈ range (n + 1)  ⊢ ↑(n.choose i) * (-1) ^ i * (t ^ (2 * i) * rexp (-x * t ^ 2)) = (-1) ^ i * (t ^ 2) ^ i * 1 ^ (n - i) * ↑(n.choose i) * rexp (-x * t ^ 2) -/ ring
lemma kn_eq (k n p x) : kn k n p x (exp (-x)) (GN 0 x) = KN k n p x := by simp [kn, KN, gn_eq]
lemma nog_eq (t m n) {p q} (hp : 0 < p) (hq : 0 < q) (a b) : cip (wt t) (lf t (go m p a)) (rt t (go n q b)) = (if m = n then nog t m.natAbs p a q b else 0 : ℝ) := by
  by_cases h : t < 3
  --> h : t < 3
  · interval_cases t
    --> h : 0 < 3
    --> ⊢ cip (wt 0) ((lf 0) (go m p a)) ((rt 0) (go n q b)) = ↑(if m = n then nog 0 m.natAbs p a q b else 0)
    · exact (go_S m n hp hq a b).trans (by simp [nog, ntf, nss_eq])
    --> h : 1 < 3
    --> ⊢ cip (wt 1) ((lf 1) (go m p a)) ((rt 1) (go n q b)) = ↑(if m = n then nog 1 m.natAbs p a q b else 0)
    · exact go_TS m n hp hq a b
    --> h : 2 < 3
    --> ⊢ cip (wt 2) ((lf 2) (go m p a)) ((rt 2) (go n q b)) = ↑(if m = n then nog 2 m.natAbs p a q b else 0)
    · exact go_TT m n hp hq a b
  --> h : ¬t < 3
  rw [wt, lf, rt, nog, if_neg h, if_neg h, if_neg (by omega), if_neg (by omega), go_K _ m n hp hq, kx, g00_eq, kn_eq]; rfl
noncomputable def pr (l : ℕ) (i : Ix) : OB := go i.1 (pex l i.1.natAbs i.2) (pce l i.1.natAbs i.2)
lemma pex_pos {l i} (hl : l < 7) (hi : i ∈ ix (dnp l)) : 0 < pex l i.1.natAbs i.2 := F_pos l hl _ (mem_ix.1 hi).1 _ (mem_ix.1 hi).2
lemma pg_GT (t) {l k} (hl : l < 7) (hk : k < 7) : GT t (dnp l) (dnp k) (pr l) (pr k) (pg l k t) := fun i hi j hj => by
  --> ⊢ cip (wt t) ((fun i => (lf t) (pr l i)) i) ((fun i => (rt t) (pr k i)) j) = ↑(bd (pg l k t) i j)
  refine (nog_eq t _ _ (pex_pos hl hi) (pex_pos hk hj) _ _).trans ?_; /-> ⊢ ↑(if i.1 = j.1 then nog t i.1.natAbs (pex l i.1.natAbs i.2) (pce l i.1.natAbs i.2) (pex k j.1.natAbs j.2) (pce k j.1.natAbs j.2) else 0) = ↑(bd (pg l k t) i j) -/ by_cases e : i.1 = j.1 <;> simp [bd, e, pg]
lemma pgs_GT (t) {l} (hl : l < 7) : GT t (dnp l) (dnp l) (pr l) (pr l) (pgs l t) := by unfold pgs; rw [pgt_eq]; /-> ⊢ GT t (dnp l) (dnp l) (pr l) (pr l) fun m p q => if q ≤ p then pgt_f l t m p q else pgt_f l t m q p -/ exact (pg_GT t hl hl).tri
lemma mu_sm {l} (hl : l < 7) (C) {i : Ix} (hi : i.1.natAbs < 20) : ov (mu (dnp l) C (pr l) i) ∈ Sm X := by
  rw [map_mu]; /-> ⊢ mu (dnp l) C (fun j => ov (pr l j)) i ∈ Sm X -/ exact sum_mem fun p hp => Submodule.smul_mem _ _ (go_sm _ (F_pos l hl _ hi _ (mem_range.1 hp)) _)
lemma mu_pad {l} (hl : l < 5) {i : Ix} (hi : i.1.natAbs < 20) : mu (dnp l) cpad (pr l) i = mu (dnp 0) c1 (pr 0) i := by
  obtain ⟨a, b⟩ := F_pre l hl _ hi
  --> a : dnp 0 i.1.natAbs ≤ dnp l i.1.natAbs
  --> b : ∀ p < dnp 0 i.1.natAbs, pex l i.1.natAbs p = pex 0 i.1.natAbs p ∧ pce l i.1.natAbs p = pce 0 i.1.natAbs p
  refine (sum_subset_zero_on_sdiff (range_mono a) (fun p hp => ?_) fun p hp => ?_).symm
  --> p : ℕ;  hp : p ∈ range (dnp l i.1.natAbs) \ range (dnp 0 i.1.natAbs)
  --> ⊢ cpad i.1.natAbs i.2 p • pr l (i.1, p) = 0
  · rw [cpad, if_neg (by simp at hp; omega), zero_smul]
  --> p : ℕ;  hp : p ∈ range (dnp 0 i.1.natAbs)
  --> ⊢ c1 i.1.natAbs i.2 p • pr 0 (i.1, p) = cpad i.1.natAbs i.2 p • pr l (i.1, p)
  · rw [mem_range] at hp; /-> hp : p < dnp 0 i.1.natAbs -/ simp only [cpad, hp, if_true, pr, b p hp]
noncomputable def o1 : Ix → OB := mu (dnp 4) cpad (pr 4)
lemma o1_eq {n i} (h : i ∈ ix n) : o1 i = mu (dnp 0) c1 (pr 0) i := mu_pad (by simp) (mem_ix.1 h).1
lemma o1_GT (t) : GT t dno dno o1 o1 (c1g t) := fun i hi j hj => by
  --> ⊢ cip (wt t) ((fun i => (lf t) (o1 i)) i) ((fun i => (rt t) (o1 i)) j) = ↑(bd (c1g t) i j)
  simp only [o1_eq hi, o1_eq hj]; rw [c1g_eq]; unfold c1g_f; rw [c1h_eq]; /-> ⊢ cip (wt t) ((lf t) (mu (dnp 0) c1 (pr 0) i)) ((rt t) (mu (dnp 0) c1 (pr 0) j)) = ↑(bd (fun m i j => ∑ r1 ∈ range (dnp 0 m), c1 m i r1 * c1h_f t m j r1) i j) -/ exact (pgs_GT t (l := 0) (by simp)).mul2 dno dno c1 c1 i hi j hj
lemma block_on {n e G s} (h : GT 0 n n e e G) (k : ∀ m : ℤ, m.natAbs < 20 → (∀ i < n m.natAbs, ∀ j < n m.natAbs, cip w1 (ov (e (m, i))) (ov (e (m, j))) = G m.natAbs i j) →
    ON (range (n m.natAbs)) fun i => ∑ p ∈ range (n m.natAbs), s m.natAbs i p • ov (e (m, p))) : ON (ix n) fun i => ov (mu n s e i) := by
  rintro ⟨m, i⟩ hi ⟨m', j⟩ hj; by_cases c : m = m'
  --> m : ℤ;  i : ℕ;  hi : (m, i) ∈ ix n;  m' : ℤ;  j : ℕ;  hj : (m', j) ∈ ix n;  c : m = m'
  --> ⊢ cip w1 ((fun i => ov (mu n s e i)) (m, i)) ((fun i => ov (mu n s e i)) (m', j)) = ↑(if (m, i) = (m', j) then 1 else 0)
  · subst c; rw [mem_ix] at hi hj; simp only [map_mu ov, Prod.mk.injEq, true_and]
    --> hi : (m, i).1.natAbs < 20 ∧ (m, i).2 < n (m, i).1.natAbs
    --> hj : (m, j).1.natAbs < 20 ∧ (m, j).2 < n (m, j).1.natAbs
    --> ⊢ cip w1 (mu n s (fun j => ov (e j)) (m, i)) (mu n s (fun j => ov (e j)) (m, j)) = ↑(if i = j then 1 else 0)
    exact k m hi.1 (fun a ha b hb => (h.S (m, a) (mem_ix.2 ⟨hi.1, ha⟩) (m, b) (mem_ix.2 ⟨hi.1, hb⟩)).trans (by simp [bd])) i (mem_range.2 hi.2) j (mem_range.2 hj.2)
  --> m : ℤ;  i : ℕ;  hi : (m, i) ∈ ix n;  m' : ℤ;  j : ℕ;  hj : (m', j) ∈ ix n;  c : ¬m = m'
  --> ⊢ cip w1 ((fun i => ov (mu n s e i)) (m, i)) ((fun i => ov (mu n s e i)) (m', j)) = ↑(if (m, i) = (m', j) then 1 else 0)
  · exact ((h.mul2 n n s s).S _ hi _ hj).trans (by simp [bd, c])
noncomputable abbrev v1o (i : Ix) : DF X := ov (o1 i)
lemma o1_on : ON (ix dno) v1o := fun i hi j hj => by
  --> ⊢ cip w1 (v1o i) (v1o j) = ↑(if i = j then 1 else 0)
  have g : GT 0 dno dno (mu (dnp 0) dc0 (pr 0)) (mu (dnp 0) dc0 (pr 0)) c0g := by
    rw [c0g_eq]; unfold c0g_f; rw [c0s_eq]; /-> ⊢ GT 0 dno dno (mu (dnp 0) dc0 (pr 0)) (mu (dnp 0) dc0 (pr 0)) fun m i j => ∑ r1 ∈ range (dnp 0 m), dc0 m i r1 * c0s_f m j r1 -/ exact (pgs_GT 0 (l := 0) (by simp)).mul2 dno dno dc0 dc0
  have := block_on (s := fun m i => gsa m i 1) g (fun m hm h => (gram_schmidt _ _ _ h (gsa m.natAbs) (F_gsa _ hm) fun _ _ _ => by rw [gsa]).1) i hi j hj
  --> this : cip w1 ((fun i => ov (mu dno (fun m i => gsa m i 1) (mu (dnp 0) dc0 (pr 0)) i)) i) ((fun i => ov (mu dno (fun m i => gsa m i 1) (mu (dnp 0) dc0 (pr 0)) i)) j) = ↑(if i = j then 1 else 0)
  simp only [mu_mu] at this; simp only [v1o, o1_eq hi, o1_eq hj, c1_eq]; /-> this : cip w1 (ov (mu (dnp 0) (mm dno (fun m i => gsa m i 1) (tp dc0)) (pr 0) i)) (ov (mu (dnp 0) (mm dno (fun m i => gsa m i 1) (tp dc0)) (pr 0) j)) = ↑(if i = j then 1 else 0)  ⊢ cip w1 (ov (mu (dnp 0) c1_f (pr 0) i)) (ov (mu (dnp 0) c1_f (pr 0) j)) = ↑(if i = j then 1 else 0) -/ exact this
lemma n0_le : ∀ m < 20, dn0 m ≤ dno m := fun m h => (F_siz m h).1
noncomputable def a0 (f : ℕ) := sel f 1 0
noncomputable def a1 (f : ℕ) := sel f 0 1
lemma sel_eq (f x y) : sel f x y = a0 f * x + a1 f * y := by simp only [a0, a1, sel]; /-> ⊢ (if f = 0 then x else if f = 1 then y else if f = 2 then x + y else x - y) = (if f = 0 then 1 else if f = 1 then 0 else if f = 2 then 1 + 0 else 1 - 0) * x + (if f = 0 then 0 else if f = 1 then 1 else if f = 2 then 0 + 1 else 0 - 1) * y -/ split_ifs <;> ring
noncomputable def chi : Ix → OB := mu (dnp 4) (dcx 5) (pr 4)
end QC
end

noncomputable section
namespace QC
open MeasureTheory ComplexConjugate Real Finset
open scoped RealInnerProductSpace
set_option maxHeartbeats 3000000
open Numerics
variable [Fact Facts]
attribute [local irreducible] nM n0M nB nS nN nE nT nI
lemma bmi_d {p : ℝ} (hp : 0 < p) (n x) : HasDerivAt (bmi n p) (x ^ n * exp (-p * x ^ 2)) x := by
  have e := ((hasDerivAt_pow 2 x).const_mul (-p)).exp
  --> e : HasDerivAt (fun x => rexp (-p * x ^ 2)) (rexp (-p * x ^ 2) * (-p * (↑2 * x ^ (2 - 1)))) x
  induction n using Nat.strong_induction_on with | _ n ih =>
  --> ih : ∀ m < n, HasDerivAt (bmi m p) (x ^ m * rexp (-p * x ^ 2)) x
  rw [show bmi n p = _ from funext (bmi.eq_1 n p)]
  --> ⊢ HasDerivAt (fun x => if n = 0 then √PI / (2 * √p) * erf (√p * x) else if n = 1 then -rexp (-p * x ^ 2) / (2 * p) else (↑(n - 1) * bmi (n - 2) p x - x ^ (n - 1) * rexp (-p * x ^ 2)) / (2 * p)) (x ^ n * rexp (-p * x ^ 2)) x
  rcases n with _ | _ | n
  --> ih : ∀ m < 0, HasDerivAt (bmi m p) (x ^ m * rexp (-p * x ^ 2)) x
  --> ⊢ HasDerivAt (fun x => if 0 = 0 then √PI / (2 * √p) * erf (√p * x) else if 0 = 1 then -rexp (-p * x ^ 2) / (2 * p) else (↑(0 - 1) * bmi (0 - 2) p x - x ^ (0 - 1) * rexp (-p * x ^ 2)) / (2 * p)) (x ^ 0 * rexp (-p * x ^ 2)) x
  · simp only [if_true, erf]
    refine ((((Continuous.integral_hasStrictDerivAt (f := fun t : ℝ => exp (-t ^ 2)) (by fun_prop) 0 _).hasDerivAt.comp x ((hasDerivAt_id' x).const_mul √p)).const_mul _).const_mul _).congr_deriv ?_
    --> ⊢ √PI / (2 * √p) * (2 / √π * (rexp (-(√p * x) ^ 2) * (√p * 1))) = x ^ 0 * rexp (-p * x ^ 2)
    rw [mul_pow, sq_sqrt hp.le, PI, neg_mul]; /-> ⊢ √π / (2 * √p) * (2 / √π * (rexp (-(p * x ^ 2)) * (√p * 1))) = x ^ 0 * rexp (-(p * x ^ 2)) -/ field_simp
  --> ih : ∀ m < 0 + 1, HasDerivAt (bmi m p) (x ^ m * rexp (-p * x ^ 2)) x
  --> ⊢ HasDerivAt (fun x => if 0 + 1 = 0 then √PI / (2 * √p) * erf (√p * x) else if 0 + 1 = 1 then -rexp (-p * x ^ 2) / (2 * p) else (↑(0 + 1 - 1) * bmi (0 + 1 - 2) p x - x ^ (0 + 1 - 1) * rexp (-p * x ^ 2)) / (2 * p)) (x ^ (0 + 1) * rexp (-p * x ^ 2)) x
  · simp only [zero_add, one_ne_zero, if_true, if_false]; /-> ⊢ HasDerivAt (fun x => -rexp (-p * x ^ 2) / (2 * p)) (x ^ 1 * rexp (-p * x ^ 2)) x -/ exact (e.fun_neg.div_const _).congr_deriv (by simp; /-> ⊢ rexp (-(p * x ^ 2)) * (p * (2 * x)) / (2 * p) = x * rexp (-(p * x ^ 2)) -/ field_simp)
  --> ih : ∀ m < n + 1 + 1, HasDerivAt (bmi m p) (x ^ m * rexp (-p * x ^ 2)) x
  --> ⊢ HasDerivAt (fun x => if n + 1 + 1 = 0 then √PI / (2 * √p) * erf (√p * x) else if n + 1 + 1 = 1 then -rexp (-p * x ^ 2) / (2 * p) else (↑(n + 1 + 1 - 1) * bmi (n + 1 + 1 - 2) p x - x ^ (n + 1 + 1 - 1) * rexp (-p * x ^ 2)) / (2 * p)) (x ^ (n + 1 + 1) * rexp (-p * x ^ 2)) x
  · simp only [show n + 1 + 1 ≠ 0 by omega, show n + 1 + 1 ≠ 1 by omega, if_false]
    --> ⊢ HasDerivAt (fun x => …) … x
    exact ((((ih n (by omega)).const_mul _).fun_sub ((hasDerivAt_pow (n + 1) x).fun_mul e)).div_const _).congr_deriv (by simp; field_simp; /-> ⊢ (↑n + 1) * x ^ n - ((↑n + 1) * x ^ n + -(p * x * x ^ (n + 1) * 2)) = p * 2 * x ^ (n + 1 + 1) -/ ring)
lemma hi_ico {l u : ℝ} (h : l < u) {F f : ℝ → ℝ} (d : ∀ x, HasDerivAt F (f x) x) (c : Continuous f) : ∫ x in Set.Ico l u, f x = F u - F l := by
  rw [ico_int h]; /-> ⊢ ∫ (x : ℝ) in l..u, f x = F u - F l -/ exact intervalIntegral.integral_eq_sub_of_hasDerivAt (fun x _ => d x) (c.intervalIntegrable _ _)
lemma box_prod (l u) (f g h : ℝ → ℝ) : ∫ x in bset l u, f (x 0) * g (x 1) * h (x 2) = (∫ x in Set.Ico (l 0) (u 0), f x) * (∫ x in Set.Ico (l 1) (u 1), g x) * ∫ x in Set.Ico (l 2) (u 2), h x := by
  rw [bset_int, ← integral_prod_mul, ← integral_prod_mul]; rfl
lemma ico_g {l u p : ℝ} (h : l < u) (hp : 0 < p) (c) : ∫ x in Set.Ico l u, exp (-p * (x - c) ^ 2) = bmi 0 p (u - c) - bmi 0 p (l - c) :=
  hi_ico h (F := fun x => bmi 0 p (x - c)) (fun x => by simpa using (bmi_d hp 0 (x - c)).comp_sub_const x c) (by fun_prop)
lemma gs3 (p c x) : gs p c x = exp (-p * (x 0 - c 0) ^ 2) * exp (-p * (x 1 - c 1) ^ 2) * exp (-p * (x 2 - c 2) ^ 2) := by
  simp only [gs, ← exp_add]; coords; congr 1; /-> ⊢ -p * ((x.ofLp 0 - c.ofLp 0) ^ 2 + (x.ofLp 1 - c.ofLp 1) ^ 2 + (x.ofLp 2 - c.ofLp 2) ^ 2) = -p * (x.ofLp 0 - c.ofLp 0) ^ 2 + -p * (x.ofLp 1 - c.ofLp 1) ^ 2 + -p * (x.ofLp 2 - c.ofLp 2) ^ 2 -/ ring
lemma bx_cv {l u l' u' : Fin 3 → ℝ} (h : ∀ k, l k < u k) (h' : ∀ k, l' k < u' k) (p hp) : cip w1 (bx l u) (cv p hp (bx l' u')) =
    (∏ k, (bdd p (u k - l' k) - bdd p (u k - u' k) - (bdd p (l k - l' k) - bdd p (l k - u' k))) : ℝ) := by
  have a (k c) : ∫ x in Set.Ico (l' k) (u' k), exp (-p * (c - x) ^ 2) = bmi 0 p (c - l' k) - bmi 0 p (c - u' k) :=
    (hi_ico (h' k) (F := fun x => -bmi 0 p (c - x)) (fun x => by simpa using ((bmi_d hp 0 (c - x)).comp_const_sub c x).fun_neg) (by fun_prop)).trans (by ring)
  have d (x) : HasDerivAt (bdd p) (bmi 0 p x) x := (((hasDerivAt_id' x).fun_mul (bmi_d hp 0 x)).fun_sub (bmi_d hp 1 x)).congr_deriv (by ring)
  have c : Continuous (bmi 0 p) := continuous_iff_continuousAt.2 fun x => (bmi_d hp 0 x).continuousAt
  have b (k) := hi_ico (h k) (fun x => ((d _).comp_sub_const x (l' k)).fun_sub ((d _).comp_sub_const x (u' k))) (by fun_prop)
  --> b : ∀ (k : Fin 3), ∫ (x : ℝ) in Set.Ico (l k) (u k), bmi 0 p (x - l' k) - bmi 0 p (x - u' k) = bdd p (u k - l' k) - bdd p (u k - u' k) - (bdd p (l k - l' k) - bdd p (l k - u' k))
  simp only [bx_cip, Fin.prod_univ_three, ← b]; rw [← box_prod, ← integral_complex_ofReal]; congr 1; ext x
  --> x : X
  --> ⊢ (cv p hp (bx l' u')) x = ↑((bmi 0 p (x.ofLp 0 - l' 0) - bmi 0 p (x.ofLp 0 - u' 0)) * (bmi 0 p (x.ofLp 1 - l' 1) - bmi 0 p (x.ofLp 1 - u' 1)) * (bmi 0 p (x.ofLp 2 - l' 2) - bmi 0 p (x.ofLp 2 - u' 2)))
  rw [cv_cip, cip_symm, bx_cip]; simp only [DF.mk_apply, integral_complex_ofReal, Complex.conj_ofReal, ← a]; rw [← box_prod]; /-> ⊢ ↑(∫ (x_1 : X) in bset l' u', gs p x x_1) = ↑(∫ (x_1 : X) in bset l' u', rexp (-p * (x.ofLp 0 - x_1.ofLp 0) ^ 2) * rexp (-p * (x.ofLp 1 - x_1.ofLp 1) ^ 2) * rexp (-p * (x.ofLp 2 - x_1.ofLp 2) ^ 2)) -/ simp only [← gs3, gs_symm p x]
lemma bx_bx (l u l' u' : Fin 3 → ℝ) : cip w1 (bx l u) (bx l' u') = (∏ k, max (min (u k) (u' k) - max (l k) (l' k)) 0 : ℝ) := by
  have := box_prod (fun k => max (l k) (l' k)) (fun k => min (u k) (u' k)) 1 1 1
  --> this : ∫ (x : X) in bset (fun k => max (l k) (l' k)) fun k => min (u k) (u' k), 1 (x.ofLp 0) * 1 (x.ofLp 1) * 1 (x.ofLp 2) = ((∫ (x : ℝ) in Set.Ico (max (l 0) (l' 0)) (min (u 0) (u' 0)), 1 x) * ∫ (x : ℝ) in Set.Ico (max (l 1) (l' 1)) (min (u 1) (u' 1)), 1 x) * ∫ (x : ℝ) in Set.Ico (max (l 2) (l' 2)) (min (u 2) (u' 2)), 1 x
  simp only [bx_cip, bx_apply, setIntegral_indicator (bset_me _ _)]
  --> ⊢ ∫ (x : X) in bset l u ∩ bset l' u', 1 x ∂volume = ↑(∏ k, max (min (u k) (u' k) - max (l k) (l' k)) 0)
  rw [show bset l u ∩ bset l' u' = bset (fun k => max (l k) (l' k)) (fun k => min (u k) (u' k)) by ext; simp [bset]; /-> x✝ : X  ⊢ ((∀ (k : Fin 3), l k ≤ x✝.ofLp k ∧ x✝.ofLp k < u k) ∧ ∀ (k : Fin 3), l' k ≤ x✝.ofLp k ∧ x✝.ofLp k < u' k) ↔ ∀ (k : Fin 3), (l k ≤ x✝.ofLp k ∧ l' k ≤ x✝.ofLp k) ∧ x✝.ofLp k < u k ∧ x✝.ofLp k < u' k -/ grind]
  --> ⊢ ∫ (x : X) in bset (fun k => max (l k) (l' k)) fun k => min (u k) (u' k), 1 x ∂volume = …
  simp at this; /-> this : volume.real (bset (fun k => max (l k) (l' k)) fun k => min (u k) (u' k)) = max (min (u 0) (u' 0) - max (l 0) (l' 0)) 0 * max (min (u 1) (u' 1) - max (l 1) (l' 1)) 0 * max (min (u 2) (u' 2) - max (l 2) (l' 2)) 0 -/ simp [this, Fin.prod_univ_three]
lemma cv_go (a ha m) {p} (hp : 0 < p) (z) : cv a ha (ov (go m p z)) = ((a / (a + p)) ^ m.natAbs * m0 0 (a + p)) • ov (go m (a * p / (a + p)) z) := by
  ext x; rw [cv_apply, DF.smul_apply, go_v m (p := a * p / (a + p)) (by positivity)]
  --> x : X
  --> ⊢ ∫ (y : X), ↑(gs a y x) * (ov (go m p z)) y = ↑… * (wm m x * ↑(gs (a * p / (a + p)) (ez z) x))
  have t (y) : gs a y x * gs p (ez z) y = gs (a + p) ((a / (a + p)) • x + ez (p * z / (a + p))) y * gs (a * p / (a + p)) (ez z) x := by
    simp only [gs, ← exp_add]; congr 1; coords; field_simp; ring
  simp only [go_v m hp, mul_left_comm _ (wm m _), ← Complex.ofReal_mul, t]; simp only [Complex.ofReal_mul, ← mul_assoc (wm m _), integral_mul_const, harm m (add_pos ha hp)]
  --> ⊢ wm m ((a / (a + p)) • x + ez (p * z / (a + p))) * ↑(m0 0 (a + p)) * ↑(gs (a * p / (a + p)) (ez z) x) = wm m x * ↑((a / (a + p)) ^ m.natAbs) * ↑(m0 0 (a + p)) * ↑(gs (a * p / (a + p)) (ez z) x)
  rw [show wm m ((a / (a + p)) • x + ez _) = wm m ((a / (a + p)) • x) by simp only [wm, mo, wv_add, wv_ez, add_zero], wm_smul]; push_cast; /-> ⊢ (↑a / (↑a + ↑p)) ^ m.natAbs * wm m x * ↑(m0 0 (a + p)) * ↑(gs (a * p / (a + p)) (ez z) x) = wm m x * (↑a / (↑a + ↑p)) ^ m.natAbs * ↑(m0 0 (a + p)) * ↑(gs (a * p / (a + p)) (ez z) x) -/ ring
noncomputable def cjl : DF X →ₗ[ℝ] DF X := ⟨⟨fun f => ⟨_, f.d.cj⟩, fun f g => DF.ext fun x => map_add (starRingEnd ℂ) (f x) (g x)⟩, fun c f => DF.ext fun x => show conj (c * f x) = c * conj (f x) by simp⟩
noncomputable def hart : DF X →ₗ[ℝ] DF X := ⟨⟨fun f => cm ((1 - .I) / 2) f + cm ((1 + .I) / 2) (cjl f), by intros; ext; simp; ring⟩, by intros; ext; simp; /-> m✝ : ℝ;  x✝¹ : DF X;  x✝ : X  ⊢ (1 - Complex.I) / 2 * (↑m✝ * x✝¹ x✝) + (1 + Complex.I) / 2 * (↑m✝ * (cjl x✝¹) x✝) = ↑m✝ * ((1 - Complex.I) / 2 * x✝¹ x✝) + ↑m✝ * ((1 + Complex.I) / 2 * (cjl x✝¹) x✝) -/ ring⟩
lemma hart_def (f) : hart f = cm ((1 - .I) / 2) f + cm ((1 + .I) / 2) (cjl f) := rfl
lemma hart_apply (f x) : hart f x = ((f x).re + (f x).im : ℝ) := by
  show _ * f x + _ * conj (f x) = _; /-> ⊢ (1 - Complex.I) / 2 * f x + (1 + Complex.I) / 2 * (starRingEnd ℂ) (f x) = ↑((f x).re + (f x).im) -/ apply Complex.ext <;> simp <;> ring
lemma cjl_go (m) {p} (hp : 0 < p) (z) : cjl (ov (go m p z)) = ov (go (-m) p z) := DF.ext fun x => by
  --> ⊢ (cjl (ov (go m p z))) x = (ov (go (-m) p z)) x
  show conj (ov _ x) = _; /-> ⊢ (starRingEnd ℂ) ((ov (go m p z)) x) = (ov (go (-m) p z)) x -/ simp [go_v _ hp, wm, mo, mul_comm]
lemma hart_hart (m n) {p q} (hp : 0 < p) (hq : 0 < q) (a b) : cip w1 (hart (ov (go m p a))) (hart (ov (go n q b))) = (if m = n then SS m.natAbs p a q b else 0 : ℝ) := by
  simp only [hart_def, cjl_go _ hp, cjl_go _ hq, cip_add, add_cip, cip_cm, cm_cip, go_S _ _ hp hq, neg_inj, neg_eq_iff_eq_neg, Int.natAbs_neg, neg_neg]
  --> ⊢ (1 - Complex.I) / 2 * ((starRingEnd ℂ) ((1 - Complex.I) / 2) * … + (starRingEnd ℂ) ((1 + Complex.I) / 2) * ↑(if m = -n then SS m.natAbs p a q b else 0)) + (1 + Complex.I) / 2 * ((starRingEnd ℂ) ((1 - Complex.I) / 2) * ↑(if m = -n then SS m.natAbs p a q b else 0) + (starRingEnd ℂ) ((1 + Complex.I) / 2) * ↑(if m = n then SS m.natAbs p a q b else 0)) = ↑(if m = n then SS m.natAbs p a q b else 0)
  generalize (if m = n then SS m.natAbs p a q b else 0) = x; generalize (if m = -n then SS m.natAbs p a q b else 0) = y
  --> x y : ℝ  ⊢ (1 - Complex.I) / 2 * (… * ↑x + … * ↑y) + (1 + Complex.I) / 2 * (… * ↑y + … * ↑x) = ↑x
  apply Complex.ext <;> simp [map_ofNat] <;> ring
lemma bam_eq (u : ℕ) : ((u : ℤ) - 4).natAbs = bam u := by unfold bam; /-> ⊢ (↑u - 4).natAbs = u - 4 + (4 - u) -/ omega
lemma bx_hart {l u : Fin 3 → ℝ} (h : ∀ k, l k < u k) {v : ℕ} (hv : v < 9) {p} (hp : 0 < p) (z) : cip w1 (bx l u) (hart (ov (go (v - 4) p z))) =
    ((∑ n ∈ range (bam v + 1), ch (bam v) n * bhs v n * ((bmi (bam v - n) p (u 0) - bmi (bam v - n) p (l 0)) * (bmi n p (u 1) - bmi n p (l 1)))) * (bmi 0 p (u 2 - z) - bmi 0 p (l 2 - z)) : ℝ) := by
  have w (x) : (wm (v - 4) x).re + (wm (v - 4) x).im = ∑ n ∈ range (bam v + 1), ch (bam v) n * bhs v n * (x 0 ^ (bam v - n) * x 1 ^ n) := by
    interval_cases v <;> simp [bam, sum_range_succ, ch, bhs, wm, mo, wv, pow_succ, Nat.choose] <;> ring
  have a (k n) := hi_ico (h k) (bmi_d hp n) (by fun_prop)
  --> a : ∀ (k : Fin 3) (n : ℕ), ∫ (x : ℝ) in Set.Ico (l k) (u k), x ^ n * rexp (-p * x ^ 2) = bmi n p (u k) - bmi n p (l k)
  simp only [bx_cip, hart_apply, integral_complex_ofReal, ← ico_g (h 2) hp, ← a, sum_mul, mul_assoc (ch _ _ * _)]; congr 1
  --> ⊢ ∫ (x : X) in bset l u, ((ov (go (↑v - 4) p z)) x).re + ((ov (go (↑v - 4) p z)) x).im = ∑ x ∈ range (bam v + 1), ch (bam v) x * bhs v x * (((∫ (x_1 : ℝ) in Set.Ico (l 0) (u 0), x_1 ^ (bam v - x) * rexp (-p * x_1 ^ 2)) * ∫ (x_1 : ℝ) in Set.Ico (l 1) (u 1), x_1 ^ x * rexp (-p * x_1 ^ 2)) * ∫ (x : ℝ) in Set.Ico (l 2) (u 2), rexp (-p * (x - z) ^ 2))
  simp only [← box_prod]; simp only [← integral_const_mul]; rw [← integral_finsetSum]
  --> ⊢ … = ∫ (a : X) in bset l u, ∑ i ∈ range (bam v + 1), ch (bam v) i * bhs v i * (a.ofLp 0 ^ (bam v - i) * rexp (-p * a.ofLp 0 ^ 2) * (a.ofLp 1 ^ i * rexp (-p * a.ofLp 1 ^ 2)) * rexp (-p * (a.ofLp 2 - z) ^ 2))
  · congr 1; ext x; rw [go_v _ hp, Complex.re_mul_ofReal, Complex.im_mul_ofReal, ← add_mul, w, sum_mul, gs3]; congr! 1; simp only [ez0, ez1, ez2, sub_zero]; /-> x : X;  a✝ : x✝ ∈ range (bam v + 1)  ⊢ ch (bam v) x✝ * bhs v x✝ * (x.ofLp 0 ^ (bam v - x✝) * x.ofLp 1 ^ x✝) * (rexp (-p * x.ofLp 0 ^ 2) * rexp (-p * x.ofLp 1 ^ 2) * rexp (-p * (x.ofLp 2 - z) ^ 2)) = ch (bam v) x✝ * bhs v x✝ * (x.ofLp 0 ^ (bam v - x✝) * rexp (-p * x.ofLp 0 ^ 2) * (x.ofLp 1 ^ x✝ * rexp (-p * x.ofLp 1 ^ 2)) * rexp (-p * (x.ofLp 2 - z) ^ 2)) -/ ring
  --> ⊢ ∀ i ∈ range (bam v + 1), Integrable (fun a => ch (bam v) i * bhs v i * (a.ofLp 0 ^ (bam v - i) * rexp (-p * a.ofLp 0 ^ 2) * (a.ofLp 1 ^ i * rexp (-p * a.ofLp 1 ^ 2)) * rexp (-p * (a.ofLp 2 - z) ^ 2))) (volume.restrict (bset l u))
  refine fun n _ => (ContinuousOn.integrableOn_compact (isCompact_closedBall (0 : X) √(∑ i, (|l i| + |u i|) ^ 2)) (Continuous.continuousOn (by fun_prop))).mono_set fun x h => ?_
  --> n : ℕ;  x✝ : n ∈ range (bam v + 1);  x : X;  h : x ∈ bset l u
  --> ⊢ x ∈ Metric.closedBall 0 √(∑ i, (|l i| + |u i|) ^ 2)
  rw [mem_closedBall_zero_iff, EuclideanSpace.norm_eq]; gcongr with i
  --> i : Fin 3;  a✝ : i ∈ univ  ⊢ ‖x.ofLp i‖ ≤ |l i| + |u i|
  rw [norm_eq_abs, abs_le]; constructor <;> linarith only [(h i).1, (h i).2, le_abs_self (u i), neg_abs_le (l i), abs_nonneg (u i), abs_nonneg (l i)]

noncomputable def bl (b : ℕ) (k : Fin 3) := blo b k
noncomputable def bu (b : ℕ) (k : Fin 3) := bhi b k
lemma box_cover (x : X) (v) (hv : v = (1 + cTH + cTH1) * ∑ A ∈ range 5, Zs A * min ‖x - ez (Rs A)‖⁻¹ (bcap A)) : v ≤ cC1 ∨ ∃ j < nB, x ∈ bset (bl j) (bu j) ∧ v ≤ cC1 + bw j := by
  have le (d : ℕ → ℝ) (h : ∀ A < 5, min ‖x - ez (Rs A)‖⁻¹ (bcap A) ≤ (d A)⁻¹) : v ≤ (1 + cTH + cTH1) * ∑ A ∈ range 5, Zs A / d A :=
    hv ▸ mul_le_mul_of_nonneg_left (sum_le_sum fun A hA => mul_le_mul_of_nonneg_left (h A (mem_range.1 hA)) (Zs_pos A).le) (by norm_num [cTH, cTH1])
  clear hv
  have vm (b) (h : x ∈ bset (bl b) (bu b)) : v ≤ bvm b := le _ fun A hA => by
    --> b : ℕ;  h : x ∈ bset (bl b) (bu b);  A : ℕ;  hA : A < 5
    --> ⊢ min ‖x - ez (Rs A)‖⁻¹ (bcap A) ≤ (max (√(bds (blo b 0) (bhi b 0) 0 + bds (blo b 1) (bhi b 1) 0 + bds (blo b 2) (bhi b 2) (rs A))) (1 / bcap A))⁻¹
    have c := F_boxC.1 A hA
    --> c : 0 < bcap A
    have d (k : Fin 3) (c) : bds (blo b k) (bhi b k) c ≤ (x k - c) ^ 2 := by
      have := h k; rw [bl, bu] at this; rw [bds, ← sq_abs (x k - c)]; gcongr; simp only [max_le_iff]; /-> this : blo b ↑k ≤ x.ofLp k ∧ x.ofLp k < bhi b ↑k  ⊢ (blo b ↑k - c ≤ |x.ofLp k - c| ∧ c - bhi b ↑k ≤ |x.ofLp k - c|) ∧ 0 ≤ |x.ofLp k - c| -/ grind
    have : √(bds (blo b 0) (bhi b 0) 0 + bds (blo b 1) (bhi b 1) 0 + bds (blo b 2) (bhi b 2) (rs A)) ≤ ‖x - ez (Rs A)‖ := by
      rw [sqrt_le_left (norm_nonneg _)]; coords; /-> ⊢ … + bds (blo b 2) (bhi b 2) (rs A) ≤ (x.ofLp 0 - 0) ^ 2 + (x.ofLp 1 - 0) ^ 2 + (x.ofLp 2 - Rs A) ^ 2 -/ exact add_le_add (add_le_add (d 0 _) (d 1 _)) (d 2 _)
    generalize √_ = r at this ⊢
    --> r : ℝ;  this : r ≤ ‖x - ez (Rs A)‖  ⊢ min ‖x - ez (Rs A)‖⁻¹ (bcap A) ≤ (max r (1 / bcap A))⁻¹
    rcases le_total r (1 / bcap A) with k | k
    --> k : r ≤ 1 / bcap A
    · rw [max_eq_right k]; /-> ⊢ min ‖x - ez (Rs A)‖⁻¹ (bcap A) ≤ (1 / bcap A)⁻¹ -/ simp
    --> k : 1 / bcap A ≤ r
    · rw [max_eq_left k]; /-> ⊢ min ‖x - ez (Rs A)‖⁻¹ (bcap A) ≤ r⁻¹ -/ exact min_le_of_left_le (inv_anti₀ (lt_of_lt_of_le (by positivity) k) this)
  by_cases h : x ∈ bset (bl nN) (bu nN)
  --> h : x ∈ bset (bl nN) (bu nN)
  · suffices ∀ b < nN + 1, x ∈ bset (bl b) (bu b) → v ≤ cC1 ∨ ∃ j < nB, x ∈ bset (bl j) (bu j) ∧ v ≤ cC1 + bw j from this nN (by omega) h
    intro b; induction b using Nat.strong_induction_on with | _ b ih =>
    --> b : ℕ
    --> ih : ∀ m < b, m < nN + 1 → x ∈ bset (bl m) (bu m) → v ≤ cC1 ∨ ∃ j < nB, x ∈ bset (bl j) (bu j) ∧ v ≤ cC1 + bw j
    --> ⊢ b < nN + 1 → x ∈ bset (bl b) (bu b) → v ≤ cC1 ∨ ∃ j < nB, x ∈ bset (bl j) (bu j) ∧ v ≤ cC1 + bw j
    intro hb h; have T := F_boxT b hb; split_ifs at T with c1 c2
    --> hb : b < nN + 1;  h : x ∈ bset (bl b) (bu b);  c1 : b < nB;  T : bvm b ≤ cC1 + bw b
    · exact .inr ⟨b, c1, h, (vm b h).trans T⟩
    --> hb : b < nN + 1;  h : x ∈ bset (bl b) (bu b);  c1 : ¬b < nB;  c2 : b < nE;  T : bvm b ≤ cC1
    · exact .inl ((vm b h).trans T)
    --> hb : b < nN + 1;  h : x ∈ bset (bl b) (bu b);  c1 : ¬b < nB;  c2 : ¬b < nE
    --> T : btr b 0 < 3 ∧ btr b 1 < b ∧ btr b 2 < b ∧ bix (btr b 1) 1 (btr b 0) = bix (btr b 2) 0 (btr b 0) ∧ ∀ k < 3, bix (btr b 1) 0 k = bix b 0 k ∧ bix (btr b 2) 1 k = bix b 1 k ∧ (k = btr b 0 ∨ bix (btr b 1) 1 k = bix b 1 k ∧ bix (btr b 2) 0 k = bix b 0 k)
    obtain ⟨t0, t1, t2, t3, t4⟩ := T
    --> t0 : btr b 0 < 3;  t1 : btr b 1 < b;  t2 : btr b 2 < b
    --> t3 : bix (btr b 1) 1 (btr b 0) = bix (btr b 2) 0 (btr b 0)
    --> t4 : ∀ k < 3, bix (btr b 1) 0 k = bix b 0 k ∧ bix (btr b 2) 1 k = bix b 1 k ∧ (k = btr b 0 ∨ bix (btr b 1) 1 k = bix b 1 k ∧ bix (btr b 2) 0 k = bix b 0 k)
    by_cases c : x ⟨_, t0⟩ < bhi (btr b 1) (btr b 0)
    --> c : x.ofLp ⟨btr b 0, t0⟩ < bhi (btr b 1) (btr b 0)
    · refine ih _ t1 (by omega) fun k => ?_
      --> k : Fin 3  ⊢ bl (btr b 1) k ≤ x.ofLp k ∧ x.ofLp k < bu (btr b 1) k
      have := h k; obtain ⟨a1, a2, a3 | a3⟩ := t4 k k.2
      --> this : bl b k ≤ x.ofLp k ∧ x.ofLp k < bu b k;  a1 : bix (btr b 1) 0 ↑k = bix b 0 ↑k
      --> a2 : bix (btr b 2) 1 ↑k = bix b 1 ↑k;  a3 : ↑k = btr b 0
      · obtain rfl : k = ⟨_, t0⟩ := Fin.ext a3
        --> this : bl b ⟨btr b 0, t0⟩ ≤ x.ofLp ⟨btr b 0, t0⟩ ∧ x.ofLp ⟨btr b 0, t0⟩ < bu b ⟨btr b 0, t0⟩
        --> a1 : bix (btr b 1) 0 ↑⟨btr b 0, t0⟩ = bix b 0 ↑⟨btr b 0, t0⟩
        --> a2 : bix (btr b 2) 1 ↑⟨btr b 0, t0⟩ = bix b 1 ↑⟨btr b 0, t0⟩;  a3 : ↑⟨btr b 0, t0⟩ = btr b 0
        --> ⊢ bl (btr b 1) ⟨btr b 0, t0⟩ ≤ x.ofLp ⟨btr b 0, t0⟩ ∧ x.ofLp ⟨btr b 0, t0⟩ < bu (btr b 1) ⟨btr b 0, t0⟩
        exact ⟨by rw [bl, blo, a1]; exact this.1, c⟩
      --> this : bl b k ≤ x.ofLp k ∧ x.ofLp k < bu b k;  a1 : bix (btr b 1) 0 ↑k = bix b 0 ↑k
      --> a2 : bix (btr b 2) 1 ↑k = bix b 1 ↑k
      --> a3 : bix (btr b 1) 1 ↑k = bix b 1 ↑k ∧ bix (btr b 2) 0 ↑k = bix b 0 ↑k
      · rwa [bl, blo, bu, bhi, a1, a3.1]
    --> c : ¬x.ofLp ⟨btr b 0, t0⟩ < bhi (btr b 1) (btr b 0)
    · refine ih _ t2 (by omega) fun k => ?_
      --> k : Fin 3  ⊢ bl (btr b 2) k ≤ x.ofLp k ∧ x.ofLp k < bu (btr b 2) k
      have := h k; obtain ⟨a1, a2, a3 | a3⟩ := t4 k k.2
      --> this : bl b k ≤ x.ofLp k ∧ x.ofLp k < bu b k;  a1 : bix (btr b 1) 0 ↑k = bix b 0 ↑k
      --> a2 : bix (btr b 2) 1 ↑k = bix b 1 ↑k;  a3 : ↑k = btr b 0
      · obtain rfl : k = ⟨_, t0⟩ := Fin.ext a3
        --> this : bl b ⟨btr b 0, t0⟩ ≤ x.ofLp ⟨btr b 0, t0⟩ ∧ x.ofLp ⟨btr b 0, t0⟩ < bu b ⟨btr b 0, t0⟩
        --> a1 : bix (btr b 1) 0 ↑⟨btr b 0, t0⟩ = bix b 0 ↑⟨btr b 0, t0⟩
        --> a2 : bix (btr b 2) 1 ↑⟨btr b 0, t0⟩ = bix b 1 ↑⟨btr b 0, t0⟩;  a3 : ↑⟨btr b 0, t0⟩ = btr b 0
        --> ⊢ bl (btr b 2) ⟨btr b 0, t0⟩ ≤ x.ofLp ⟨btr b 0, t0⟩ ∧ x.ofLp ⟨btr b 0, t0⟩ < bu (btr b 2) ⟨btr b 0, t0⟩
        exact ⟨by rw [bhi, t3] at c; exact not_lt.1 c, by rw [bu, bhi, a2]; /-> ⊢ x.ofLp ⟨btr b 0, t0⟩ < bgp (bix b 1 ↑⟨btr b 0, t0⟩) -/ exact this.2⟩
      --> this : bl b k ≤ x.ofLp k ∧ x.ofLp k < bu b k;  a1 : bix (btr b 1) 0 ↑k = bix b 0 ↑k
      --> a2 : bix (btr b 2) 1 ↑k = bix b 1 ↑k
      --> a3 : bix (btr b 1) 1 ↑k = bix b 1 ↑k ∧ bix (btr b 2) 0 ↑k = bix b 0 ↑k
      · rwa [bl, blo, bu, bhi, a2, a3.2]
  --> h : x ∉ bset (bl nN) (bu nN)
  left; by_contra! n; apply h
  --> n : cC1 < v  ⊢ x ∈ bset (bl nN) (bu nN)
  have out (k : Fin 3) (d : ℕ → ℝ) (h : ∀ A < 5, 0 < d A ∧ d A ≤ |x k - ez (Rs A) k|) := n.trans_le (le d fun A hA =>
    min_le_of_left_le (inv_anti₀ (h A hA).1 ((h A hA).2.trans (PiLp.norm_apply_le (x - ez (Rs A)) k))))
  --> out : ∀ (k : Fin 3) (d : ℕ → ℝ), (∀ A < 5, 0 < d A ∧ d A ≤ |x.ofLp k - (ez (Rs A)).ofLp k|) → cC1 < (1 + cTH + cTH1) * ∑ A ∈ range 5, Zs A / d A
  have a (k) (hk : ∀ c, ez c k = 0) : |x k| < 5.7 := by
    by_contra! c; have := out k (fun _ => 5.7) fun A _ => ⟨by norm_num, by rwa [hk, sub_zero]⟩; /-> c : 5.7 ≤ |x.ofLp k|;  this : cC1 < (1 + cTH + cTH1) * ∑ A ∈ range 5, Zs A / 5.7  ⊢ False -/ norm_num [sum_range_succ, Zs, cTH, cTH1, cC1] at this
  have rb (A) : |Rs A| ≤ 5 := by unfold Rs; /-> ⊢ |if A = 0 then -1.292 else if A = 1 then 0.843 else if A = 2 then 3.079 else if A = 3 then -4.462 else 4.866| ≤ 5 -/ split_ifs <;> norm_num [abs_le]
  have b : x 2 < 7.49 := by
    by_contra! c; have := out 2 (fun A => 7.49 - Rs A) fun A _ => by have := rb A; rw [ez2]; /-> c : 7.49 ≤ x.ofLp 2;  A : ℕ;  x✝ : A < 5;  this : |Rs A| ≤ 5  ⊢ 0 < 7.49 - Rs A ∧ 7.49 - Rs A ≤ |x.ofLp 2 - Rs A| -/ grind
    --> c : 7.49 ≤ x.ofLp 2;  this : cC1 < (1 + cTH + cTH1) * ∑ A ∈ range 5, Zs A / (7.49 - Rs A)  ⊢ False
    norm_num [sum_range_succ, Zs, Rs, cTH, cTH1, cC1] at this
  have c : -7.49 < x 2 := by
    by_contra! c; have := out 2 (fun A => 7.49 + Rs A) fun A _ => by have := rb A; rw [ez2]; /-> c : x.ofLp 2 ≤ -7.49;  A : ℕ;  x✝ : A < 5;  this : |Rs A| ≤ 5  ⊢ 0 < 7.49 + Rs A ∧ 7.49 + Rs A ≤ |x.ofLp 2 - Rs A| -/ grind
    --> c : x.ofLp 2 ≤ -7.49;  this : cC1 < (1 + cTH + cTH1) * ∑ A ∈ range 5, Zs A / (7.49 + Rs A)  ⊢ False
    norm_num [sum_range_succ, Zs, Rs, cTH, cTH1, cC1] at this
  obtain ⟨r1, r2, r3, r4, r5, r6⟩ := F_boxR; have a0 := abs_lt.1 (a 0 ez0); have a1 := abs_lt.1 (a 1 ez1)
  --> r1 : blo nN 0 ≤ -5.7;  r2 : 5.7 ≤ bhi nN 0;  r3 : blo nN 1 ≤ -5.7;  r4 : 5.7 ≤ bhi nN 1
  --> r5 : blo nN 2 ≤ -7.49;  r6 : 7.49 ≤ bhi nN 2;  a0 : -5.7 < x.ofLp 0 ∧ x.ofLp 0 < 5.7
  --> a1 : -5.7 < x.ofLp 1 ∧ x.ofLp 1 < 5.7
  intro k; fin_cases k
  --> ⊢ bl nN ((fun i => i) ⟨0, ⋯⟩) ≤ x.ofLp ((fun i => i) ⟨0, ⋯⟩) ∧ x.ofLp ((fun i => i) ⟨0, ⋯⟩) < bu nN ((fun i => i) ⟨0, ⋯⟩)
  exacts [⟨r1.trans a0.1.le, a0.2.trans_le r2⟩, ⟨r3.trans a1.1.le, a1.2.trans_le r4⟩, ⟨r5.trans c.le, b.trans_le r6⟩]

lemma box_mult (T) (h : 0 ≤ T) : 1 ≤ (bkb 9 + ∑ j ∈ range 9, bkb j * (m0 0 (bka j) * exp (-T / (2 * bka j)))) * bgm T := by
  obtain ⟨a, b, c, d, e, f⟩ := F_boxK
  --> a : ∀ j < 9, 0 < bka j ∧ 0 ≤ bkb j;  b : 0 ≤ bkb 9;  c : btg 0 ≤ 0;  d : 0 ≤ btg nT
  --> e : 1 ≤ bkb 9 * bgm (btg nT)
  --> f : ∀ i < nT, 0 ≤ btg i ∧ 1 ≤ (bkb 9 + ∑ j ∈ range 9, bkb j * (nm0 0 (bka j) * rexp (-btg (i + 1) / (2 * bka j)))) * bgm (btg i)
  have k1 : 0 < cK2 := by norm_num [cK2]
  have k2 : 0 < cKAP := by norm_num [cKAP]
  have k3 : 0 < cLA := by norm_num [cLA]
  have k4 : 0 < cC2 := by norm_num [cC2]
  have mo {S} (s : 0 ≤ S) (l : S ≤ T) : 0 ≤ bgm S ∧ bgm S ≤ bgm T := by
    unfold bgm; refine ⟨by positivity, ?_⟩; gcongr _ * ?_ + _ * ?_ + _
    --> ⊢ S * cLA / (S + cLA) ≤ T * cLA / (T + cLA)
    rw [div_le_div_iff₀ (by positivity) (by positivity)]; /-> ⊢ S * cLA * (T + cLA) ≤ T * cLA * (S + cLA) -/ nlinarith only [l, sq_nonneg cLA]
  have nn : 0 ≤ ∑ j ∈ range 9, bkb j * (m0 0 (bka j) * exp (-T / (2 * bka j))) := sum_nonneg fun j hj => by obtain ⟨_, _⟩ := a j (mem_range.1 hj); unfold m0; /-> j : ℕ;  hj : j ∈ range 9;  left✝ : 0 < bka j;  right✝ : 0 ≤ bkb j  ⊢ 0 ≤ bkb j * (π * ↑(Nat.factorial 0) / bka j ^ (0 + 1) * √(π / bka j) * rexp (-T / (2 * bka j))) -/ positivity
  by_contra! n
  --> n : (bkb 9 + ∑ j ∈ range 9, bkb j * (m0 0 (bka j) * rexp (-T / (2 * bka j)))) * bgm T < 1  ⊢ False
  have : ∀ i ≤ nT, btg i ≤ T := by
    intro i; induction i with
    --> ⊢ 0 ≤ nT → btg 0 ≤ T
    | zero => exact fun _ => c.trans h
    | succ i ih =>
      --> i : ℕ;  ih : i ≤ nT → btg i ≤ T  ⊢ i + 1 ≤ nT → btg (i + 1) ≤ T
      intro hi; by_contra! l; obtain ⟨p, q⟩ := mo (f i hi).1 (ih (by omega))
      --> hi : i + 1 ≤ nT;  l : T < btg (i + 1);  p : 0 ≤ bgm (btg i);  q : bgm (btg i) ≤ bgm T  ⊢ False
      refine n.not_ge ((f i hi).2.trans (mul_le_mul (add_le_add le_rfl (sum_le_sum fun j hj => ?_)) q p (add_nonneg b nn)))
      --> j : ℕ;  hj : j ∈ range 9
      --> ⊢ bkb j * (nm0 0 (bka j) * rexp (-btg (i + 1) / (2 * bka j))) ≤ bkb j * (m0 0 (bka j) * rexp (-T / (2 * bka j)))
      obtain ⟨_, _⟩ := a j (mem_range.1 hj); rw [nm0_eq]; unfold m0; /-> left✝ : 0 < bka j;  right✝ : 0 ≤ bkb j  ⊢ bkb j * (π * ↑(Nat.factorial 0) / bka j ^ (0 + 1) * √(π / bka j) * rexp (-btg (i + 1) / (2 * bka j))) ≤ bkb j * (π * ↑(Nat.factorial 0) / bka j ^ (0 + 1) * √(π / bka j) * rexp (-T / (2 * bka j))) -/ gcongr
  obtain ⟨p, q⟩ := mo d (this _ le_rfl)
  --> p : 0 ≤ bgm (btg nT);  q : bgm (btg nT) ≤ bgm T
  exact n.not_ge (e.trans (mul_le_mul (le_add_of_nonneg_right nn) q p (add_nonneg b nn)))

lemma box_base : BaseIneq ((fun i => ov (mu (dnp 4) csrc (pr 4) i)) '' ix dns) Zs Rs (1 + cTH + cTH1) cKAP cLA (cC1 + cC2) := by
  have ha (j) (h : j < 9) := (F_boxK.1 j h).1
  --> ha : ∀ j < 9, 0 < bka j
  obtain ⟨K, hK⟩ : ∃ K, K = Kop 9 bka bkb (bkb 9) ha := ⟨_, rfl⟩
  have lt {b} (h : b < nB) (k) : bl b k < bu b k := ((F_boxB b h).2 k k.2).1
  have am {i} (h : i < nS) : bam (bsm i) < 20 := by have := (F_boxS.1 i h).1; unfold bam; /-> this : bsm i < 9  ⊢ bsm i - 4 + (4 - bsm i) < 20 -/ omega
  have pp {i} (h : i < nS) {p} (k : p ∈ range (dnq (bam (bsm i)))) := F_pos 4 (by simp) _ (am h) p ((mem_range.1 k).trans_le (F_boxS.2 _ (am h)).2)
  --> pp : ∀ {i : ℕ}, i < nS → ∀ {p : ℕ}, p ∈ range (dnq (bam (bsm i))) → 0 < pex 4 (bam (bsm i)) p
  have sp {j} (h : j ∈ range 10) {p} (k : 0 < p) : 0 < bse j p := by unfold bse; split_ifs; exact k; have := ha j (by simp at h; omega); /-> h✝ : ¬j = 9;  this : 0 < bka j  ⊢ 0 < bka j * p / (bka j + p) -/ positivity
  have Kg (m) {p} (hp : 0 < p) (z) : K (hart (ov (go m p z))) = ∑ j ∈ range 10, bsc j m.natAbs p • hart (ov (go m (bse j p) z)) := by
    rw [hK, Kop_apply, sum_range_succ, add_comm, sum_range]; congr 1; refine sum_congr rfl fun j _ => ?_
    --> j : Fin 9;  x✝ : j ∈ univ
    --> ⊢ bkb ↑j • cv (bka ↑j) ⋯ (hart (ov (go m p z))) = bsc (↑j) m.natAbs p • hart (ov (go m (bse (↑j) p) z))
    have a := ha j j.2; rw [bsc, bse, if_neg j.2.ne, if_neg j.2.ne, mul_smul]; congr 1; ext x
    --> a : 0 < bka ↑j;  x : X
    --> ⊢ (cv (bka ↑j) ⋯ (hart (ov (go m p z)))) x = (((bka ↑j / (bka ↑j + p)) ^ m.natAbs * nm0 0 (bka ↑j + p)) • hart (ov (go m (bka ↑j * p / (bka ↑j + p)) z))) x
    rw [hart_def, hart_def, cjl_go _ hp, cjl_go _ (by positivity), cv_cip, cip_add, cip_cm, cip_cm, ← cv_cip _ a, ← cv_cip _ a, cv_go _ _ _ hp, cv_go _ _ _ hp, nm0_eq]
    simp only [DF.smul_apply, DF.add_apply, cm_apply, Int.natAbs_neg]; ring
  have Ks (f g) : cip w1 f (K g) = conj (cip w1 g (K f)) := by
    have r (f g) : (cip w1 f (K g)).re = (cip w1 g (K f)).re := by
      simp only [← df_inner, hK, Kop_apply, inner_add_right, inner_sum, inner_smul_right, cv_symm _ _ f, real_inner_comm f g]
    have := r f (cm .I g); rw [hK, Kop_cm, ← hK, cip_cm, cm_cip] at this
    --> this : (Complex.I * cip w1 f (K g)).re = ((starRingEnd ℂ) Complex.I * cip w1 g (K f)).re
    exact Complex.ext (by simpa using r f g) (by simp at this ⊢; /-> this : -(cip w1 f (K g)).im = (cip w1 g (K f)).im  ⊢ (cip w1 f (K g)).im = -(cip w1 g (K f)).im -/ linarith only [this])
  obtain ⟨s, hs⟩ : ∃ s : ℕ → DF X, ∀ i, s i = ∑ p ∈ range (dnq (bam (bsm i))), csrc (bam (bsm i)) (bsj i) p • hart (ov (go (bsm i - 4) (pex 4 (bam (bsm i)) p) (pce 4 (bam (bsm i)) p))) := ⟨_, fun _ => rfl⟩
  have g1 {i j} (a : i < nB) (b : j < nB) : cip w1 (bx (bl i) (bu i)) (K (bx (bl j) (bu j))) = bkk i j := by
    simp only [hK, Kop_apply, cip_add, cip_sum, cip_smul, bx_bx, bx_cv (lt a) (lt b), bkk_eq, bkk_f, sum_range, prod_range]; norm_cast
  have g2 {b i} (a : b < nB) (h : i < nS) : cip w1 (bx (bl b) (bu b)) (K (s i)) = bbs b i := by
    rw [hs, map_sum, cip_sum, bbs, Complex.ofReal_sum]; refine sum_congr rfl fun p hp => ?_
    --> p : ℕ;  hp : p ∈ range (dnq (bam (bsm i)))
    --> ⊢ cip w1 (bx (bl b) (bu b)) (K (csrc (bam (bsm i)) (bsj i) p • hart (ov (go (↑(bsm i) - 4) (pex 4 (bam (bsm i)) p) (pce 4 (bam (bsm i)) p))))) = ↑(csrc (bam (bsm i)) (bsj i) p * bpt b (bsm i) p)
    rw [map_smul, cip_smul, Complex.ofReal_mul, Kg _ (pp h hp), cip_sum, bpt_eq, bpt_f, bpp, Complex.ofReal_sum]; congr 1; refine sum_congr rfl fun j hj => ?_
    --> j : ℕ;  hj : j ∈ range 10  ⊢ (long)
    rw [cip_smul, bx_hart (lt a) (F_boxS.1 i h).1 (sp hj (pp h hp)), ← Complex.ofReal_mul, bam_eq, bxt_eq, bzt_eq, mul_left_comm, mul_sub]; rfl
  have g3 {i j} (a : i < nS) (b : j < nS) : cip w1 (s i) (K (s j)) = bks i j := by
    simp only [hs, map_sum, sum_cip, smul_cip]; simp only [cip_sum, mul_sum]
    --> ⊢ ∑ x ∈ range (dnq (bam (bsm i))), ∑ i_1 ∈ range (dnq (bam (bsm j))), ↑(csrc (bam (bsm i)) (bsj i) x) * cip w1 (hart (ov (go (↑(bsm i) - 4) (pex 4 (bam (bsm i)) x) (pce 4 (bam (bsm i)) x)))) (K (csrc (bam (bsm j)) (bsj j) i_1 • hart (ov (go (↑(bsm j) - 4) (pex 4 (bam (bsm j)) i_1) (pce 4 (bam (bsm j)) i_1))))) = ↑(bks i j)
    rw [sum2_congr fun p hp q hq => by rw [map_smul, cip_smul, Kg _ (pp b hq), cip_sum, sum_congr rfl fun t ht => by rw [cip_smul, hart_hart _ _ (pp a hp) (sp ht (pp b hq))]]]
    --> ⊢ ∑ i_1 ∈ range (dnq (bam (bsm i))), ∑ j_1 ∈ range (dnq (bam (bsm j))), ↑(csrc (bam (bsm i)) (bsj i) i_1) * (↑(csrc (bam (bsm j)) (bsj j) j_1) * ∑ t ∈ range 10, ↑(bsc t (↑(bsm j) - 4).natAbs (pex 4 (bam (bsm j)) j_1)) * ↑(if ↑(bsm i) - 4 = ↑(bsm j) - 4 then SS (↑(bsm i) - 4).natAbs (pex 4 (bam (bsm i)) i_1) (pce 4 (bam (bsm i)) i_1) (bse t (pex 4 (bam (bsm j)) j_1)) (pce 4 (bam (bsm j)) j_1) else 0)) = ↑(bks i j)
    by_cases e : bsm i = bsm j <;> simp [bks, e, bkh_eq, bkh_f, bkp_eq, bkp_f, bam_eq, nss_eq, mul_sum]
  refine base 9 bka bkb (bkb 9) ha cK1 cK2 cKAP cLA cC1 cC2 _ (by norm_num [cK1]) (by norm_num [cK2]) (by norm_num [cKAP]) (by norm_num [cLA]) (by norm_num [cC2]) (by norm_num [cTH, cTH1])
    box_mult _ (fun b => ∑ i ∈ range nS, bco b i • s i) Zs Rs bcap (fun A h => ⟨(Zs_pos A).le, F_boxC.1 A h⟩) F_boxC.2 nB bl bu bw
    (fun j h => ⟨(F_boxB j h).1, fun k => (F_boxB j h).2 k k.2⟩) (fun i a j b => by
      --> i : ℕ;  a : i < nB;  j : ℕ;  b : j < i  ⊢ ∃ k, bu i k ≤ bl j k ∨ bu j k ≤ bl i k
      rcases F_boxD i a j b with h | h | h | h | h | h
      --> h : bhi i 2 ≤ blo j 2
      exacts [⟨2, .inl h⟩, ⟨2, .inr h⟩, ⟨1, .inl h⟩, ⟨1, .inr h⟩, ⟨0, .inl h⟩, ⟨0, .inr h⟩]) box_cover (fun f hf b _ => ?_)
    (fun i j => (if j ≤ i then bkk i j else bkk j i) + ∑ r ∈ range nS, bco i r * bee j r + (∑ r ∈ range nS, bco i r * bbs j r - ∑ r ∈ range nS, bco j r * bbs i r)) (fun i a j b => ?_) fun x => ?_
  --> f : DF X;  hf : ∀ i ∈ (fun i => ov (mu (dnp 4) csrc (pr 4) i)) '' ↑(ix dns), cip w1 i f = 0;  b : ℕ
  --> x✝ : b < nB  ⊢ cip w1 (∑ i ∈ range nS, bco b i • s i) f = 0
  · rw [sum_cip]; refine sum_eq_zero fun i hi => ?_; rw [mem_range] at hi
    --> i : ℕ;  hi : i < nS  ⊢ cip w1 (bco b i • s i) f = 0
    have z (m : ℤ) (hm : m.natAbs = bam (bsm i)) : ∑ p ∈ range (dnq (bam (bsm i))), csrc (bam (bsm i)) (bsj i) p * cip w1 (ov (go m (pex 4 (bam (bsm i)) p) (pce 4 (bam (bsm i)) p))) f = 0 := by
      have := hf _ ⟨(m, bsj i), mem_ix.2 ⟨hm ▸ am hi, hm ▸ (F_boxS.1 i hi).2⟩, rfl⟩
      --> this : cip w1 ((fun i => ov (mu (dnp 4) csrc (pr 4) i)) (m, bsj i)) f = 0
      simp only [mu, pr, hm, map_sum, map_smul, sum_cip, smul_cip] at this; obtain ⟨c, d⟩ := F_boxS.2 _ (am hi)
      --> this : ∑ x ∈ range (dnp 4 (bam (bsm i))), ↑(csrc (bam (bsm i)) (bsj i) x) * cip w1 (ov (go m (pex 4 (bam (bsm i)) x) (pce 4 (bam (bsm i)) x))) f = 0
      --> c : dnp 0 (bam (bsm i)) ≤ dnq (bam (bsm i));  d : dnq (bam (bsm i)) ≤ dnp 4 (bam (bsm i))
      refine (sum_subset (range_mono d) fun p _ hp => ?_).trans this; rw [mem_range] at hp; /-> p : ℕ;  x✝ : p ∈ range (dnp 4 (bam (bsm i)));  hp : ¬p < dnq (bam (bsm i)) -/ simp [csrc, cpad, hp, show ¬ p < dnp 0 (bam (bsm i)) by omega]
    rw [smul_cip, hs, sum_cip, sum_congr rfl fun p hp => by rw [smul_cip, hart_def, cjl_go _ (pp hi hp)]]
    --> ⊢ ↑(bco b i) * ∑ p ∈ range (dnq (bam (bsm i))), ↑(csrc (bam (bsm i)) (bsj i) p) * cip w1 (cm ((1 - Complex.I) / 2) (ov (go (↑(bsm i) - 4) (pex 4 (bam (bsm i)) p) (pce 4 (bam (bsm i)) p))) + cm ((1 + Complex.I) / 2) (ov (go (-(↑(bsm i) - 4)) (pex 4 (bam (bsm i)) p) (pce 4 (bam (bsm i)) p)))) f = 0
    simp only [add_cip, cm_cip, mul_add, sum_add_distrib, mul_left_comm (Complex.ofReal (csrc _ _ _)), ← mul_sum, z _ (bam_eq _), z _ ((Int.natAbs_neg _).trans (bam_eq _)), mul_zero, add_zero]
  --> i : ℕ;  a : i < nB;  j : ℕ;  b : j < nB
  --> ⊢ cip w1 (bx (bl i) (bu i) - ∑ i_1 ∈ range nS, bco i i_1 • s i_1) ((Kop 9 bka bkb (bkb 9) ha) (bx (bl j) (bu j) - ∑ i ∈ range nS, bco j i • s i)) = ↑((if j ≤ i then bkk i j else bkk j i) + ∑ r ∈ range nS, bco i r * bee j r + (∑ r ∈ range nS, bco i r * bbs j r - ∑ r ∈ range nS, bco j r * bbs i r))
  · have sy : bkk j i = bkk i j := by simpa [g1 a b, g1 b a] using Ks (bx (bl j) (bu j)) (bx (bl i) (bu i))
    have t {i} (a : i < nB) (j) : cip w1 (bx (bl i) (bu i)) (K (∑ r ∈ range nS, bco j r • s r)) = (∑ r ∈ range nS, bco j r * bbs i r : ℝ) := by
      rw [map_sum, cip_sum]; push_cast; /-> ⊢ ∑ i_1 ∈ range nS, cip w1 (bx (bl i) (bu i)) (K (bco j i_1 • s i_1)) = ∑ x ∈ range nS, ↑(bco j x) * ↑(bbs i x) -/ exact sum_congr rfl fun r hr => by rw [map_smul, cip_smul, g2 a (mem_range.1 hr)]
    rw [← hK, map_sub, cip_sub, sub_cip, sub_cip, g1 a b, t a, Ks _ (bx _ _), t b, Complex.conj_ofReal, map_sum, sum_cip]; simp only [cip_sum]
    --> ⊢ ↑(bkk i j) - ↑(∑ r ∈ range nS, bco i r * bbs j r) - (↑(∑ r ∈ range nS, bco j r * bbs i r) - ∑ x ∈ range nS, ∑ i_1 ∈ range nS, cip w1 (bco i x • s x) (K (bco j i_1 • s i_1))) = …
    rw [sum2_congr fun p hp q hq => by rw [map_smul, smul_cip, cip_smul, g3 (mem_range.1 hp) (mem_range.1 hq)]]; norm_cast
    --> ⊢ bkk i j - ∑ r ∈ range nS, bco i r * bbs j r - (∑ r ∈ range nS, bco j r * bbs i r - ∑ i_1 ∈ range nS, ∑ i_2 ∈ range nS, bco i i_1 * (bco j i_2 * bks i_1 i_2)) = … + …
    simp only [sy, ite_self, bee, mul_sub, sum_sub_distrib, mul_left_comm _ (2:ℝ), ← mul_sum, mul_comm (bks _ _)]; /-> ⊢ … - (∑ r ∈ range nS, bco j r * bbs i r - ∑ x ∈ range nS, bco i x * ∑ i ∈ range nS, bco j i * bks x i) = bkk i j + (∑ x ∈ range nS, bco i x * ∑ x_1 ∈ range nS, bco j x_1 * bks x x_1 - 2 * ∑ i_1 ∈ range nS, bco i i_1 * bbs j i_1) + … -/ ring
  --> x : ℕ → ℝ
  --> ⊢ ∑ i ∈ range nB, ∑ j ∈ range nB, x i * ((if j ≤ i then bkk i j else bkk j i) + ∑ r ∈ range nS, bco i r * bee j r + (∑ r ∈ range nS, bco i r * bbs j r - ∑ r ∈ range nS, bco j r * bbs i r)) * x j ≤ ∑ j ∈ range nB, bvol (bl j) (bu j) / bw j * x j ^ 2
  have P := F_boxP x
  have z : ∑ i ∈ range nB, ∑ j ∈ range nB, x i * (∑ r ∈ range nS, bco j r * bbs i r) * x j = ∑ i ∈ range nB, ∑ j ∈ range nB, x i * (∑ r ∈ range nS, bco i r * bbs j r) * x j := by
    rw [sum_comm]; /-> ⊢ ∑ y ∈ range nB, ∑ x_1 ∈ range nB, (x x_1 * ∑ r ∈ range nS, bco y r * bbs x_1 r) * x y = … -/ exact sum2_congr fun _ _ _ _ => by ring
  have y : ∑ j ∈ range nB, bvol (bl j) (bu j) / bw j * x j ^ 2 = ∑ i ∈ range nB, ∑ j ∈ range nB, x i * (if i = j then (bhi i 0 - blo i 0) * (bhi i 1 - blo i 1) * (bhi i 2 - blo i 2) / bw i else 0) * x j :=
    sum_congr rfl fun i hi => by simp only [mul_ite, ite_mul, mul_zero, zero_mul, sum_ite_eq, hi, if_true]; rw [mul_comm (x i), sq, ← mul_assoc]; /-> i : ℕ;  hi : i ∈ range nB  ⊢ bvol (bl i) (bu i) / bw i * x i * x i = (bhi i 0 - blo i 0) * (bhi i 1 - blo i 1) * (bhi i 2 - blo i 2) / bw i * x i * x i -/ rfl
  rw [y]; simp only [mul_add (x _), mul_sub (x _), add_mul _ _ (x _), sub_mul _ _ (x _), sum_add_distrib, sum_sub_distrib] at P ⊢; rw [z]; /-> P : 0 ≤ ∑ x_1 ∈ range nB, ∑ x_2 ∈ range nB, (x x_1 * if x_1 = x_2 then (bhi x_1 0 - blo x_1 0) * (bhi x_1 1 - blo x_1 1) * (bhi x_1 2 - blo x_1 2) / bw x_1 else 0) * x x_2 - ∑ x_1 ∈ range nB, ∑ x_2 ∈ range nB, (x x_1 * if x_2 ≤ x_1 then bkk x_1 x_2 else bkk x_2 x_1) * x x_2 - ∑ x_1 ∈ range nB, ∑ x_2 ∈ range nB, (x x_1 * ∑ r1 ∈ range nS, bco x_1 r1 * bee x_2 r1) * x x_2  ⊢ (long) -/ linarith only [P]

lemma one_ok (Y : Type) [NormedAddCommGroup Y] [NormedSpace ℝ Y] [MeasureSpace Y] [Sp Y] : OneEl Y dn0 dno dns o1 chi cEPS cKAP cLA cTH dml dht dga ddd := by
  have G (t) := pgs_GT t (l := 4) (by simp)
  --> G : ∀ (t : ℕ), GT t (dnp 4) (dnp 4) (pr 4) (pr 4) (pgs 4 t)
  refine one_el ⟨(G 0).S, (G 1).T, (G 2).T2, fun A h => (G _).V h, fun A h => (G _).R h⟩ dn0 dno dns cEPS cKAP cLA cTH cTH1 cOM (by norm_num [cKAP]) (by norm_num [cTH]) (by norm_num [cTH1]) (by norm_num [cOM])
    dml dht dga cpad csrc (dcx 5) dcb dai dcx ddd F_oneD (fun m h => (F_siz m h).2.2.1) (fun m i h => funext fun p => if_pos h)
    (by rw [show -cEPS - cOM = cC1 + cC2 by norm_num [cEPS, cOM, cC1, cC2]]; exact box_base) ohh oca och ocz oat obt
    (by rw [ohh_eq]; ext; simp [ohh_f, zs_eq]) oca_eq och_eq (by rw [ocz_eq]; ext; simp [ocz_f, zs_eq, mm, tp]) (by rw [oat_eq]; unfold oat_f; rw [oss_eq]; rfl) rfl F_oneA fun m hm x => ?_
  --> m : ℕ;  hm : m < 20;  x : ℕ → ℝ  ⊢ (long)
  refine (F_oneP m hm x).trans_eq (sum2_congr fun i _ j _ => ?_); congr 2
  --> i : ℕ;  x✝¹ : i ∈ range (dns m + dno m);  j : ℕ;  x✝ : j ∈ range (dns m + dno m)  ⊢ (long)
  simp only [opm_eq, opm_f, oxh_eq, oxs_eq, oag_eq, ozs_eq, oyr_eq, Pi.add_apply, Pi.sub_apply, Pi.smul_apply, Finset.sum_apply, smul_eq_mul, one_div]; rfl
end QC
end

noncomputable section
namespace QC
open MeasureTheory ComplexConjugate Real Finset
open scoped RealInnerProductSpace
set_option maxHeartbeats 3000000
open Numerics
variable [Fact Facts]
attribute [local irreducible] nM n0M nB nS nN nE nT nI
variable {V : Type} [AddCommGroup V] [Module ℝ V]
noncomputable def fo (a : ℕ) : Ix := ((fom a : ℤ) - 4, fol a)
lemma fab_eq (u : ℕ) : ((u : ℤ) - 4).natAbs = fab u := by unfold fab; omega
structure Flat (N : ℕ) (n : ℕ → ℕ) : Prop where
  a : ∀ a < N, fom a < 9 ∧ fol a < n (fab (fom a)) ∧ foi (fom a) (fol a) = a
  b : ∀ u < 9, ∀ j < n (fab u), foi u j < N ∧ fom (foi u j) = u ∧ fol (foi u j) = j
  c : ∀ m < 20, m < 5 ∨ n m = 0
lemma M0_le : n0M ≤ nM := F_msz.2
lemma M0_2 : 2 ≤ n0M := F_msz.1
lemma flat1 : Flat nM dno := ⟨fun a h => by have := F_flat.1 a h; tauto, F_flat.2.1, fun m h => (F_siz m h).2.2.2⟩
lemma flat0 : Flat n0M dn0 := by
  refine ⟨fun a h => ?_, fun u h j k => ?_, fun m h => by have := F_siz m h; /-> m : ℕ;  h : m < 20;  this : dn0 m ≤ dno m ∧ dno m ≤ dnp 0 m ∧ dn0 m ≤ dns m ∧ (m < 5 ∨ dno m = 0)  ⊢ m < 5 ∨ dn0 m = 0 -/ omega⟩
  --> a : ℕ;  h : a < n0M  ⊢ fom a < 9 ∧ fol a < dn0 (fab (fom a)) ∧ foi (fom a) (fol a) = a
  · have := F_flat.1 a (h.trans_le M0_le); rw [if_pos h] at this; /-> this : fom a < 9 ∧ fol a < dno (fab (fom a)) ∧ foi (fom a) (fol a) = a ∧ fol a < dn0 (fab (fom a)) -/ tauto
  --> u : ℕ;  h : u < 9;  j : ℕ;  k : j < dn0 (fab u)
  --> ⊢ foi u j < n0M ∧ fom (foi u j) = u ∧ fol (foi u j) = j
  obtain ⟨a, b, c⟩ := flat1.b u h j (k.trans_le (n0_le _ (by unfold fab; /-> ⊢ u - 4 + (4 - u) < 20 -/ omega)))
  --> a : foi u j < nM;  b : fom (foi u j) = u;  c : fol (foi u j) = j
  have := (F_flat.1 _ a).2.2.2; rw [b, c] at this; /-> this : if foi u j < n0M then j < dn0 (fab u) else dn0 (fab u) ≤ j -/ split_ifs at this <;> omega
section
variable {N n} (F : Flat N n)
include F
lemma Flat.mem {a} (h : a < N) : fo a ∈ ix n := by
  have := F.a a h; simp only [mem_ix, fo]; /-> this : fom a < 9 ∧ fol a < n (fab (fom a)) ∧ foi (fom a) (fol a) = a  ⊢ (↑(fom a) - 4).natAbs < 20 ∧ fol a < n (↑(fom a) - 4).natAbs -/ exact ⟨by omega, fab_eq _ ▸ this.2.1⟩
lemma Flat.inj {a b} (h : a < N) (k : b < N) : fo a = fo b ↔ a = b := ⟨fun e => by
  --> ⊢ a = b
  simp only [fo, Prod.mk.injEq, sub_left_inj, Nat.cast_inj] at e; rw [← (F.a a h).2.2, e.1, e.2, (F.a b k).2.2], congrArg _⟩
lemma Flat.sur {i} (h : i ∈ ix n) : ∃ a < N, fo a = i := by
  rw [mem_ix] at h; have := F.c _ h.1
  --> h : i.1.natAbs < 20 ∧ i.2 < n i.1.natAbs;  this : i.1.natAbs < 5 ∨ n i.1.natAbs = 0
  obtain ⟨a, b, c⟩ := F.b (i.1 + 4).toNat (by omega) i.2 (by rw [show fab _ = i.1.natAbs by unfold fab; omega]; /-> ⊢ i.2 < n i.1.natAbs -/ exact h.2)
  --> a : foi (i.1 + 4).toNat i.2 < N;  b : fom (foi (i.1 + 4).toNat i.2) = (i.1 + 4).toNat
  --> c : fol (foi (i.1 + 4).toNat i.2) = i.2
  exact ⟨_, a, Prod.ext (by simp only [fo, b]; omega) c⟩
lemma Flat.sum (f : Ix → V) : ∑ i ∈ ix n, f i = ∑ a ∈ range N, f (fo a) :=
  (sum_bij (fun a _ => fo a) (fun _ h => F.mem (mem_range.1 h)) (fun _ h _ k => (F.inj (mem_range.1 h) (mem_range.1 k)).1) (fun _ h => by simpa using F.sur h) fun _ _ => rfl).symm
lemma Flat.blk {u} (hu : u < 9) (f : ℕ → V) (h : ∀ b < N, fom b ≠ u → f b = 0) : ∑ b ∈ range N, f b = ∑ j ∈ range (n (fab u)), f (foi u j) := by
  refine (sum_of_injOn (foi u) (fun i hi j hj e => ?_) (fun j hj => mem_range.2 (F.b u hu j (mem_range.1 hj)).1) (fun b hb k => ?_) fun _ _ => rfl).symm
  --> i : ℕ;  hi : i ∈ ↑(range (n (fab u)));  j : ℕ;  hj : j ∈ ↑(range (n (fab u)));  e : foi u i = foi u j
  --> ⊢ i = j
  · rw [← (F.b u hu i (mem_range.1 hi)).2.2, e, (F.b u hu j (mem_range.1 hj)).2.2]
  --> b : ℕ;  hb : b ∈ range N;  k : b ∉ foi u '' ↑(range (n (fab u)))  ⊢ f b = 0
  · rw [mem_range] at hb; refine h b hb ?_; rintro rfl; /-> hb : b < N;  hu : fom b < 9;  h : ∀ b_1 < N, fom b_1 ≠ fom b → f b_1 = 0;  k : b ∉ foi (fom b) '' ↑(range (n (fab (fom b))))  ⊢ False -/ exact k ⟨fol b, mem_range.2 (F.a b hb).2.1, (F.a b hb).2.2⟩
lemma Flat.bs (u) (f : ℕ → V) (h : ∀ b < N, fom b + 16 ≠ u → f b = 0) : ∑ b ∈ range N, f b = ∑ j ∈ range (if 16 ≤ u ∧ u < 25 then n (fab (u - 16)) else 0), f (foi (u - 16) j) := by
  split_ifs with k
  --> k : 16 ≤ u ∧ u < 25  ⊢ ∑ b ∈ range N, f b = ∑ x ∈ range (n (fab (u - 16))), f (foi (u - 16) x)
  · exact F.blk (by omega) f fun b hb _ => h b hb (by omega)
  --> k : ¬(16 ≤ u ∧ u < 25)  ⊢ ∑ b ∈ range N, f b = ∑ x ∈ range 0, f (foi (u - 16) x)
  · exact sum_eq_zero fun b hb => h b (mem_range.1 hb) (by have := (F.a b (mem_range.1 hb)).1; /-> b : ℕ;  hb : b ∈ range N;  this : fom b < 9  ⊢ fom b + 16 ≠ u -/ omega)
end
noncomputable def act (h : Mat) (y : ℕ → V) (a : ℕ) : V := ∑ j ∈ range (dno (fam a)), h (fam a) (fol a) j • y (foi (fom a) j)
lemma bd_fo (h a b) : bd h (fo a) (fo b) = if fom a = fom b then h (fam a) (fol a) (fol b) else 0 := by simp [bd, fo, fab_eq, fam]
lemma act_eq (h) (y : ℕ → V) {a} (ha : a < nM) : act h y a = ∑ b ∈ range nM, bd h (fo a) (fo b) • y b := by
  have u := (flat1.a a ha).1
  --> u : fom a < 9
  rw [flat1.blk u _ fun b _ k => by simp [bd_fo, k.symm]]; refine sum_congr rfl fun j hj => ?_
  --> j : ℕ;  hj : j ∈ range (dno (fab (fom a)))
  --> ⊢ h (fam a) (fol a) j • y (foi (fom a) j) = bd h (fo a) (fo (foi (fom a) j)) • y (foi (fom a) j)
  simp [bd_fo, (flat1.b _ u j (mem_range.1 hj)).2]
noncomputable def ph (a : ℕ) : DF X := ov (o1 (fo a))
lemma ph_on : ON (range nM) ph := fun a h b k => by
  --> ⊢ cip w1 (ph a) (ph b) = ↑(if a = b then 1 else 0)
  rw [mem_range] at h k; simp only [← flat1.inj h k]; /-> h : a < nM;  k : b < nM  ⊢ cip w1 (ph a) (ph b) = ↑(if fo a = fo b then 1 else 0) -/ exact o1_on _ (flat1.mem h) _ (flat1.mem k)
lemma ph_on0 : ON (range n0M) ph := ph_on.mono (range_mono M0_le)
lemma ph_sm {a} (h : a < nM) : ph a ∈ Sm X := mu_sm (by simp) _ (mem_ix.1 (flat1.mem h)).1
noncomputable abbrev R2 := range nM ×ˢ range nM
noncomputable abbrev R0 := range n0M ×ˢ range n0M
lemma mR {N : ℕ} {p : ℕ × ℕ} : p ∈ range N ×ˢ range N ↔ p.1 < N ∧ p.2 < N := by simp
lemma R0_le : R0 ⊆ R2 := product_subset_product (range_mono M0_le) (range_mono M0_le)
lemma pp_on : ON R2 (pp ph) := ph_on.prod ph_on
lemma pp_on0 : ON R0 (pp ph) := pp_on.mono R0_le
noncomputable def pm : (ℕ → ℕ → ℝ) →ₗ[ℝ] DF P2 := ⟨⟨fun G => ∑ p ∈ R2, G p.1 p.2 • pp ph p, by intros; simp [add_smul, sum_add_distrib]⟩, by intros; /-> m✝ : ℝ;  x✝ : ℕ → ℕ → ℝ  ⊢ { toFun := fun G => ∑ p ∈ R2, G p.1 p.2 • pp ph p, map_add' := ⋯ }.toFun (m✝ • x✝) = (RingHom.id ℝ) m✝ • { toFun := fun G => ∑ p ∈ R2, G p.1 p.2 • pp ph p, map_add' := ⋯ }.toFun x✝ -/ simp [mul_smul, smul_sum]⟩
lemma pm_def (G) : pm G = ∑ p ∈ R2, G p.1 p.2 • pp ph p := (rfl)
attribute [irreducible] pm
lemma pm_congr {G H} (h : ∀ a < nM, ∀ b < nM, G a b = H a b) : pm G = pm H := by
  rw [pm_def, pm_def]; /-> ⊢ ∑ p ∈ R2, G p.1 p.2 • pp ph p = ∑ p ∈ R2, H p.1 p.2 • pp ph p -/ exact sum_congr rfl fun p hp => by rw [h _ (mR.1 hp).1 _ (mR.1 hp).2]
lemma sum_swap (N : ℕ) (F : ℕ × ℕ → V) : ∑ i ∈ range N ×ˢ range N, F i = ∑ i ∈ range N ×ˢ range N, F (i.2, i.1) := by rw [sum_product, sum_product_right]
lemma sw_pp (p) : sw (pp ph p) = pp ph (p.2, p.1) := sw_tn _ _
lemma pm_sw (G) : sw (pm G) = pm fun a b => G b a := by rw [pm_def, pm_def, sum_swap, map_sum]; /-> ⊢ ∑ x ∈ range nM ×ˢ range nM, sw (G (x.2, x.1).1 (x.2, x.1).2 • pp ph (x.2, x.1)) = ∑ p ∈ R2, G p.2 p.1 • pp ph p -/ simp only [map_smul, sw_pp]
/-- The components of a pair function along the orbital products. -/
noncomputable def Pf (w : Wt P2) (W : DF P2) (B : ℕ → ℕ → ℝ) := ∀ a < nM, ∀ b < nM, cip w (pp ph (a, b)) W = B a b
lemma pm_Pf (G) : Pf w1 (pm G) G := fun a h b k => by rw [pm_def]; /-> ⊢ cip w1 (pp ph (a, b)) (∑ p ∈ R2, G p.1 p.2 • pp ph p) = ↑(G a b) -/ exact pp_on.cip (fun p => G p.1 p.2) (mR.2 ⟨h, k⟩)
lemma Pf.cip {w W B} (h : Pf w W B) (G) : cip w (pm G) W = (∑ a ∈ range nM, ∑ b ∈ range nM, G a b * B a b : ℝ) := by
  rw [pm_def, sum_cip, sum_product]; push_cast; /-> ⊢ ∑ x ∈ range nM, ∑ x_1 ∈ range nM, QC.cip w (G x x_1 • pp ph (x, x_1)) W = ∑ x ∈ range nM, ∑ x_1 ∈ range nM, ↑(G x x_1) * ↑(B x x_1) -/ exact sum2_congr fun a i b j => by rw [smul_cip, h a (mem_range.1 i) b (mem_range.1 j)]
lemma Pf.io {w W B} (h : Pf w W B) (G) : ⟪io w (pm G), io w W⟫ = ∑ a ∈ range nM, ∑ b ∈ range nM, G a b * B a b := congrArg Complex.re (h.cip G)
lemma Pf.in1 {W B} (h : Pf w1 W B) (G) : ⟪pm G, W⟫ = ∑ a ∈ range nM, ∑ b ∈ range nM, G a b * B a b := h.io G
lemma pm_sq (G) : ‖pm G‖ ^ 2 = ∑ a ∈ range nM, ∑ b ∈ range nM, G a b ^ 2 := by rw [← real_inner_self_eq_norm_sq, (pm_Pf G).in1]; /-> ⊢ ∑ a ∈ range nM, ∑ b ∈ range nM, G a b * G a b = ∑ a ∈ range nM, ∑ b ∈ range nM, G a b ^ 2 -/ simp only [sq]
noncomputable def FL (B : Mat) (a b : ℕ) : ℝ := if fom a + fom b = 8 then B (fam a) (fol a) (fol b) else 0
lemma bd_FL (B a b) : bd B (fo a) (bar (fo b)) = FL B a b := by
  simp only [bd, fo, bar, fab_eq, FL, fam, show (fom a : ℤ) - 4 = -(fom b - 4) ↔ fom a + fom b = 8 by omega]
lemma PF_pm (B) : PF dno v1o v1o B = pm (FL B) := by
  rw [PF_bd, pm_def, sum_product, flat1.sum]; refine sum_congr rfl fun a _ => ?_
  --> a : ℕ;  x✝ : a ∈ range nM
  --> ⊢ ∑ j ∈ ix dno, bd B (fo a) j • (tn (v1o (fo a))) (v1o (bar j)) = ∑ y ∈ range nM, FL B (a, y).1 (a, y).2 • pp ph (a, y)
  rw [← sum_bar, flat1.sum]; simp only [bd_FL, bar_bar]; /-> ⊢ ∑ x ∈ range nM, FL B a x • (tn (v1o (fo a))) (v1o (fo x)) = ∑ x ∈ range nM, FL B a x • pp ph (a, x) -/ rfl
lemma Pj.pf {w W B} (h : Pj w dno dno v1o v1o W B) : Pf w W (FL B) := fun a i b j => by
  --> ⊢ cip w (pp ph (a, b)) W = ↑(FL B a b)
  have := h _ (flat1.mem i) _ (bar_mem.2 (flat1.mem j)); /-> this : cip w ((tn (v1o (fo a))) (v1o (bar (bar (fo b))))) W = ↑(bd B (fo a) (bar (fo b))) -/ rwa [bd_FL, bar_bar] at this

lemma ecf_eq (a c n u v) : ecf a c n u v = cf a c n u v := sum_congr rfl fun i _ => by
  --> ⊢ (if i ≤ n ∧ n - i ≤ c then ch a i * ch c (n - i) * u ^ i * v ^ (n - i) else 0) = ∑ j ∈ range (c + 1), if i + j = n then ↑(a.choose i) * ↑(c.choose j) * u ^ i * v ^ j else 0
  split_ifs with h
  --> h : i ≤ n ∧ n - i ≤ c
  --> ⊢ ch a i * ch c (n - i) * u ^ i * v ^ (n - i) = ∑ j ∈ range (c + 1), if i + j = n then ↑(a.choose i) * ↑(c.choose j) * u ^ i * v ^ j else 0
  · rw [sum_eq_single (n - i) (fun j _ k => if_neg (by omega)) fun k => (k (mem_range.2 (by omega))).elim, if_pos (by omega)]; /-> ⊢ ch a i * ch c (n - i) * u ^ i * v ^ (n - i) = ↑(a.choose i) * ↑(c.choose (n - i)) * u ^ i * v ^ (n - i) -/ rfl
  --> h : ¬(i ≤ n ∧ n - i ≤ c)
  --> ⊢ 0 = ∑ j ∈ range (c + 1), if i + j = n then ↑(a.choose i) * ↑(c.choose j) * u ^ i * v ^ j else 0
  · exact (sum_eq_zero fun j k => if_neg (by rw [mem_range] at k; omega)).symm
lemma ee2_eq (k a b c d u) {r s : ℝ} (hr : 0 < r) (hs : 0 < s) (D S) : ee2 k (a + c) a b c d u r (r * D ^ 2) s (g00 (r * D ^ 2)) = E2 k a b c d u r D s S := by
  have z (a c) : cf a c 0 u (u - 1) = 1 := by rw [← ecf_eq]; /-> ⊢ ecf a c 0 u (u - 1) = 1 -/ simp [ecf, ch]
  simp only [ee2, E2, g00_eq, nm0_eq, PI, ecf_eq]
  by_cases h : a + c = 0
  --> h : a + c = 0  ⊢ (long)
  · by_cases j : k = 0
    --> j : k = 0  ⊢ (long)
    · simp [h, j, z, kn, gn, KN]; /-> ⊢ 2 * π / r * m0 0 s * GN 0 (r * D ^ 2) = 2 * π / r * GN 0 (r * D ^ 2) * m0 0 s -/ ring
    --> j : ¬k = 0  ⊢ (long)
    · simp [h, j, z, kn_eq]; /-> ⊢ 2 * π / r * m0 0 s * KN k 0 r (r * D ^ 2) = 2 * π / r * KN k 0 r (r * D ^ 2) * m0 0 s -/ ring
  --> h : ¬a + c = 0  ⊢ (long)
  rw [if_neg h, if_neg (by omega), mul_sum]; refine sum_congr rfl fun n _ => ?_
  --> n : ℕ;  x✝ : n ∈ range (a + c + 1)
  --> ⊢ 2 * π / r * m0 0 s * (cf a c n u (u - 1) * cf b d n u (u - 1) * fa n * fa (a + c - n) / (r ^ n * s ^ (a + c - n)) * kn k n r (r * D ^ 2) (rexp (-(r * D ^ 2))) (GN 0 (r * D ^ 2))) = cf a c n u (u - 1) * cf b d n u (u - 1) * (2 * π * ↑n.factorial / r ^ (n + 1) * KN k n r (r * D ^ 2)) * m0 (a + c - n) s
  simp only [kn_eq, fa, m0, pow_succ _ n, pow_succ _ (a + c - n)]; simp; /-> ⊢ 2 * π / r * (π / s * √(π / s)) * (… * ↑n.factorial * ↑(a + c - n).factorial / (r ^ n * s ^ (a + c - n)) * KN k n r (r * D ^ 2)) = … * (2 * π * ↑n.factorial / (r ^ n * r) * KN k n r (r * D ^ 2)) * (π * ↑(a + c - n).factorial / (s ^ (a + c - n) * s) * √(π / s)) -/ field_simp
end QC
end

noncomputable section
namespace QC
open MeasureTheory ComplexConjugate Real Finset
open scoped RealInnerProductSpace
set_option maxHeartbeats 3000000
open Numerics
variable [Fact Facts]
attribute [local irreducible] nM n0M nB nS nN nE nT nI
lemma cf_swap (a c n u v) : cf c a n (-v) (-u) = (-1) ^ n * cf a c n u v := by
  rw [cf, cf, sum_comm]; simp only [mul_sum]; refine sum2_congr fun i _ j _ => ?_
  --> i : ℕ;  x✝¹ : i ∈ range (a + 1);  j : ℕ;  x✝ : j ∈ range (c + 1)
  --> ⊢ (if j + i = n then ↑(c.choose j) * ↑(a.choose i) * (-v) ^ j * (-u) ^ i else 0) = (-1) ^ n * if i + j = n then ↑(a.choose i) * ↑(c.choose j) * u ^ i * v ^ j else 0
  rw [add_comm j]; split_ifs with h
  --> h : i + j = n  ⊢ … = (-1) ^ n * (… * v ^ j)
  · rw [← h, neg_pow u, neg_pow v]; /-> ⊢ ↑(c.choose j) * ↑(a.choose i) * ((-1) ^ j * v ^ j) * ((-1) ^ i * u ^ i) = (-1) ^ (i + j) * … -/ ring
  --> h : ¬i + j = n  ⊢ 0 = (-1) ^ n * 0
  · simp
lemma ee2_refl (k L a b c d u r x s f) : ee2 k L b a d c u r x s f = ee2 k L a b c d u r x s f := by simp only [ee2, mul_comm (ecf b d _ _ _)]
lemma epr_symm (k u n o p q x f) (h : p + q ≠ 0) : epr k u o n q p x f = epr k u n o p q x f := by
  have a : p / (p + q) = -(q / (p + q) - 1) := by field_simp; /-> ⊢ p = -(q - (p + q)) -/ ring
  rw [epr, epr, add_comm q, add_comm o n, mul_comm q, ee2_refl]; simp only [ee2, ecf_eq]
  rw [show p / (p + q) - 1 = -(q / (p + q)) by rw [a]; ring, a]; simp only [cf_swap, mul_mul_mul_comm ((-1:ℝ) ^ _), ← mul_pow, neg_mul_neg, one_mul, one_pow]
noncomputable def Ed (k u n : ℕ) (p P K : ℝ) (o : ℕ) (q Q L : ℝ) := K * L * epr k u n o p q (p * q / (p + q) * (P - Q) ^ 2) (g00 (p * q / (p + q) * (P - Q) ^ 2))
noncomputable def atD (F : ℕ → ℝ → ℝ → ℝ → ℝ) (m p n q : ℕ) := F (m + n) (edp m p n q) (edc m p n q) (edk m p n q)
noncomputable def atK (F : ℕ → ℝ → ℝ → ℝ → ℝ) (K : ℕ) := atD F (ekl K 1) (ekl K 2) (ekl K 3) (ekl K 4)
lemma atD_symm (F m p n q) : atD F n q m p = atD F m p n q := by unfold atD edp edc edk; /-> ⊢ F (n + m) (pex 0 n q + pex 0 m p) ((pex 0 n q * pce 0 n q + pex 0 m p * pce 0 m p) / (pex 0 n q + pex 0 m p)) (rexp (-(pex 0 n q * pex 0 m p / (pex 0 n q + pex 0 m p) * (pce 0 n q - pce 0 m p) ^ 2))) = F (m + n) (pex 0 m p + pex 0 n q) ((pex 0 m p * pce 0 m p + pex 0 n q * pce 0 n q) / (pex 0 m p + pex 0 n q)) (rexp (-(pex 0 m p * pex 0 n q / (pex 0 m p + pex 0 n q) * (pce 0 m p - pce 0 n q) ^ 2))) -/ congr 1 <;> ring_nf
noncomputable def trD (F : ℕ → ℝ → ℝ → ℝ → ℝ) (m a n b : ℕ) := ∑ q ∈ range (dnp 0 n), c1 n b q * ∑ p ∈ range (dnp 0 m), c1 m a p * atD F m p n q
noncomputable def Vd (u m n : ℕ) := u < 9 ∧ m < 5 ∧ n < 5 ∧ (m + u = n ∨ n + u = m ∨ m + n = u)
lemma tr_list {u m n a b} (v : Vd u m n) (ha : a < dno m) (hb : b < dno n) (F) (G : ℕ → ℝ) (hG : ∀ K, eko u ≤ K → ekl K 0 = u → 0 < etp K → G K = atK F K) (I) (hI : I = eii u m a n b) :
    eio u ≤ I ∧ eil I 0 = u ∧ ∑ q ∈ range (dnp 0 (eil I 3)), c1 (eil I 3) (eil I 4) q * ∑ p ∈ range (dnp 0 (ehl u (ehb I + q * ehs I) 0)), c1 (ehl u (ehb I + q * ehs I) 0) (ehl u (ehb I + q * ehs I) 1) p *
      G (eki u (ehl u (ehb I + q * ehs I) 2) (ehl u (ehb I + q * ehs I) 3) (ehl u (ehb I + q * ehs I) 0) p) = trD F m a n b := by
  obtain ⟨i1, i2, i3, i4⟩ := (F_eriI u v.1 m v.2.1 n v.2.2.1).resolve_left (not_not.2 v.2.2.2) a ha b hb
  --> i1 : eio u ≤ eii u m a n b;  i2 : eii u m a n b < nI;  i3 : eil (eii u m a n b) 0 = u
  --> i4 : eil (eii u m a n b) 1 = m ∧ eil (eii u m a n b) 2 = a ∧ eil (eii u m a n b) 3 = n ∧ eil (eii u m a n b) 4 = b ∨ eil (eii u m a n b) 1 = n ∧ eil (eii u m a n b) 2 = b ∧ eil (eii u m a n b) 3 = m ∧ eil (eii u m a n b) 4 = a
  rw [← hI] at i1 i2 i3 i4; refine ⟨i1, i3, ?_⟩
  --> i1 : eio u ≤ I;  i2 : I < nI;  i3 : eil I 0 = u
  --> i4 : eil I 1 = m ∧ eil I 2 = a ∧ eil I 3 = n ∧ eil I 4 = b ∨ eil I 1 = n ∧ eil I 2 = b ∧ eil I 3 = m ∧ eil I 4 = a
  --> ⊢ ∑ q ∈ range (dnp 0 (eil I 3)), c1 (eil I 3) (eil I 4) q * ∑ p ∈ range (dnp 0 (ehl u (ehb I + q * ehs I) 0)), c1 (ehl u (ehb I + q * ehs I) 0) (ehl u (ehb I + q * ehs I) 1) p * G (eki u (ehl u (ehb I + q * ehs I) 2) (ehl u (ehb I + q * ehs I) 3) (ehl u (ehb I + q * ehs I) 0) p) = trD F m a n b
  have w : Vd u (eil I 3) (eil I 1) := by unfold Vd at *; /-> v : u < 9 ∧ m < 5 ∧ n < 5 ∧ (m + u = n ∨ n + u = m ∨ m + n = u)  ⊢ u < 9 ∧ eil I 3 < 5 ∧ eil I 1 < 5 ∧ (eil I 3 + u = eil I 1 ∨ eil I 1 + u = eil I 3 ∨ eil I 3 + eil I 1 = u) -/ omega
  trans trD F (eil I 1) (eil I 2) (eil I 3) (eil I 4)
  --> ⊢ … = trD F (eil I 1) (eil I 2) (eil I 3) (eil I 4)
  · refine sum_congr rfl fun q hq => ?_; rw [mem_range] at hq
    --> q : ℕ;  hq : q < dnp 0 (eil I 3)
    --> ⊢ … = c1 (eil I 3) (eil I 4) q * ∑ p ∈ range (dnp 0 (eil I 1)), c1 (eil I 1) (eil I 2) p * atD F (eil I 1) p (eil I 3) q
    have h := F_eriH I i2 q hq; rw [i3] at h; simp only [h]; congr 1; refine sum_congr rfl fun p hp => ?_; rw [mem_range] at hp
    --> h : ehl u (ehb I + q * ehs I) 0 = eil I 1 ∧ ehl u (ehb I + q * ehs I) 1 = eil I 2 ∧ ehl u (ehb I + q * ehs I) 2 = eil I 3 ∧ ehl u (ehb I + q * ehs I) 3 = q
    --> p : ℕ;  hp : p < dnp 0 (eil I 1)  ⊢ c1 (eil I 1) (eil I 2) p * G (eki u (eil I 3) q (eil I 1) p) = …
    obtain ⟨k1, k2, k3⟩ := (F_eriK u w.1 _ w.2.1 _ w.2.2.1).resolve_left (not_not.2 w.2.2.2) q hq p hp
    --> k1 : eko u ≤ eki u (eil I 3) q (eil I 1) p;  k2 : ekl (eki u (eil I 3) q (eil I 1) p) 0 = u
    --> k3 : ekl (eki u (eil I 3) q (eil I 1) p) 1 = eil I 3 ∧ ekl (eki u (eil I 3) q (eil I 1) p) 2 = q ∧ ekl (eki u (eil I 3) q (eil I 1) p) 3 = eil I 1 ∧ ekl (eki u (eil I 3) q (eil I 1) p) 4 = p ∨ ekl (eki u (eil I 3) q (eil I 1) p) 1 = eil I 1 ∧ ekl (eki u (eil I 3) q (eil I 1) p) 2 = p ∧ ekl (eki u (eil I 3) q (eil I 1) p) 3 = eil I 3 ∧ ekl (eki u (eil I 3) q (eil I 1) p) 4 = q
    have t (F) : atK F (eki u (eil I 3) q (eil I 1) p) = atD F (eil I 1) p (eil I 3) q := by rcases k3 with k | k <;> simp only [atK, k]; /-> k : ekl (eki u (eil I 3) q (eil I 1) p) 1 = eil I 3 ∧ ekl (eki u (eil I 3) q (eil I 1) p) 2 = q ∧ ekl (eki u (eil I 3) q (eil I 1) p) 3 = eil I 1 ∧ ekl (eki u (eil I 3) q (eil I 1) p) 4 = p  ⊢ atD F (eil I 3) q (eil I 1) p = atD F (eil I 1) p (eil I 3) q -/ apply atD_symm
    rw [hG _ k1 k2 ((add_pos (F_pos 0 (by simp) _ (by linarith [w.2.2.1]) p hp) (F_pos 0 (by simp) _ (by linarith [w.2.1]) q hq)).trans_eq (t fun _ p _ _ => p).symm), t]
  --> ⊢ trD F (eil I 1) (eil I 2) (eil I 3) (eil I 4) = trD F m a n b
  rcases i4 with k | k <;> simp only [k]
  --> k : eil I 1 = n ∧ eil I 2 = b ∧ eil I 3 = m ∧ eil I 4 = a  ⊢ trD F n b m a = trD F m a n b
  simp only [trD, mul_sum]; rw [sum_comm]; /-> ⊢ ∑ y ∈ range (dnp 0 n), ∑ x ∈ range (dnp 0 m), c1 m a x * (c1 n b y * atD F n y m x) = ∑ x ∈ range (dnp 0 n), ∑ i ∈ range (dnp 0 m), c1 n b x * (c1 m a i * atD F m i n x) -/ exact sum2_congr fun _ _ _ _ => by rw [atD_symm]; /-> x✝² : x✝³ ∈ range (dnp 0 n);  x✝ : x✝¹ ∈ range (dnp 0 m)  ⊢ c1 m a x✝¹ * (c1 n b x✝³ * atD F m x✝¹ n x✝³) = c1 n b x✝³ * (c1 m a x✝¹ * atD F m x✝¹ n x✝³) -/ ring
lemma ea4_ok (k) {u m n a b m' n' a' b'} (v : Vd u m n) (ha : a < dno m) (hb : b < dno n) (v' : Vd u m' n') (ha' : a' < dno m') (hb' : b' < dno n') :
    ea4 k (eii u m' a' n' b') (eii u m a n b - eio u) = trD (fun n p P K => trD (Ed k u n p P K) m' a' n' b') m a n b := by
  have s1 (K) (k1 : eko u ≤ K) (k2 : ekl K 0 = u) (k3 : 0 < etp K) := tr_list v' ha' hb' (Ed k u (ekl K 1 + ekl K 3) (etp K) (etc K) (etk K)) (eas k (eko u) K) (fun J j1 j2 j3 => by
    --> K : ℕ;  k1 : eko u ≤ K;  k2 : ekl K 0 = u;  k3 : 0 < etp K;  J : ℕ;  j1 : eko u ≤ J;  j2 : ekl J 0 = u
    --> j3 : 0 < etp J  ⊢ eas k (eko u) K J = atK (Ed k u (ekl K 1 + ekl K 3) (etp K) (etc K) (etk K)) J
    simp only [eas, ea0_eq, ea0_f, ef0_eq, ef0_f, k2, j2, Nat.add_sub_cancel' k1, Nat.add_sub_cancel' j1, epk]
    --> ⊢ (if J ≤ K then etk K * etk J * epr k u (ekl K 1 + ekl K 3) (ekl J 1 + ekl J 3) (etp K) (etp J) (exx K J) (g00 (exx K J)) else etk J * etk K * epr k u (ekl J 1 + ekl J 3) (ekl K 1 + ekl K 3) (etp J) (etp K) (exx J K) (g00 (exx J K))) = …
    rw [epr_symm _ _ _ _ (etp K) (etp J) _ _ (by positivity), mul_comm (etk J), show exx J K = exx K J by unfold exx; ring, ite_self]; rfl) _ rfl
  obtain ⟨i1, i2, -⟩ := tr_list v' ha' hb' 0 0 (fun _ _ _ _ => rfl) _ rfl
  --> i1 : eio u ≤ eii u m' a' n' b';  i2 : eil (eii u m' a' n' b') 0 = u
  obtain ⟨j1, -, j⟩ := tr_list v ha hb (fun n p P K => trD (Ed k u n p P K) m' a' n' b') (fun K => ea2 k K (eii u m' a' n' b' - eio u)) (fun K k1 k2 k3 => by
    --> K : ℕ;  k1 : eko u ≤ K;  k2 : ekl K 0 = u;  k3 : 0 < etp K
    --> ⊢ ea2 k K (eii u m' a' n' b' - eio u) = atK (fun n p P K => trD (Ed k u n p P K) m' a' n' b') K
    simp only [ea2_eq, ea2_f, k2, Nat.add_sub_cancel' i1, ea2f, ea1_eq, ea1_f, ea1f]; exact (s1 K k1 k2 k3).2.2) _ rfl
  --> j1 : eio u ≤ eii u m a n b
  simp only [ea4_eq, ea4_f, i2, Nat.add_sub_cancel' j1, ea4f, ea3_eq, ea3_f, ea3f]; exact j
lemma prim_eri (k) {i j i' j' : Ix} (a : i ∈ ix (dnp 0)) (b : j ∈ ix (dnp 0)) (c : i' ∈ ix (dnp 0)) (d : j' ∈ ix (dnp 0)) :
    cip (dE.K k) (tn (ov (pr 0 i)) (ov (pr 0 j))) (tn (ov (pr 0 i')) (ov (pr 0 j'))) = (if i.1 + j.1 = i'.1 + j'.1 then
    atD (fun n p P K => atD (Ed k (i.1 - i'.1).natAbs n p P K) j.1.natAbs j.2 j'.1.natAbs j'.2) i.1.natAbs i.2 i'.1.natAbs i'.2 else 0 : ℝ) := by
  have t {i j} (a : i ∈ ix (dnp 0)) (b : j ∈ ix (dnp 0)) : 0 < edp i.1.natAbs i.2 j.1.natAbs j.2 ∧ ∀ x, conj (ov (pr 0 i) x) * ov (pr 0 j) x = edk i.1.natAbs i.2 j.1.natAbs j.2 *
      (mo ((-i.1).toNat + j.1.toNat) (i.1.toNat + (-j.1).toNat) x * gs (edp i.1.natAbs i.2 j.1.natAbs j.2) (ez (edc i.1.natAbs i.2 j.1.natAbs j.2)) x) :=
    ⟨add_pos (pex_pos (by simp) a) (pex_pos (by simp) b), go_mul _ _ (pex_pos (by simp) a) (pex_pos (by simp) b) _ _⟩
  obtain ⟨hp, e1⟩ := t a c; obtain ⟨hq, e2⟩ := t b d
  --> hp : 0 < edp i.1.natAbs i.2 i'.1.natAbs i'.2
  --> e1 : ∀ (x : X), (starRingEnd ℂ) ((ov (pr 0 i)) x) * (ov (pr 0 i')) x = ↑(edk i.1.natAbs i.2 i'.1.natAbs i'.2) * (mo ((-i.1).toNat + i'.1.toNat) (i.1.toNat + (-i'.1).toNat) x * ↑(gs (edp i.1.natAbs i.2 i'.1.natAbs i'.2) (ez (edc i.1.natAbs i.2 i'.1.natAbs i'.2)) x))
  --> hq : 0 < edp j.1.natAbs j.2 j'.1.natAbs j'.2
  --> e2 : ∀ (x : X), (starRingEnd ℂ) ((ov (pr 0 j)) x) * (ov (pr 0 j')) x = ↑(edk j.1.natAbs j.2 j'.1.natAbs j'.2) * (mo ((-j.1).toNat + j'.1.toNat) (j.1.toNat + (-j'.1).toNat) x * ↑(gs (edp j.1.natAbs j.2 j'.1.natAbs j'.2) (ez (edc j.1.natAbs j.2 j'.1.natAbs j'.2)) x))
  have mc (a b c d : ℂ) : conj (a * b) * (c * d) = conj a * c * (conj b * d) := by rw [map_mul]; /-> ⊢ (starRingEnd ℂ) a * (starRingEnd ℂ) b * (c * d) = (starRingEnd ℂ) a * c * ((starRingEnd ℂ) b * d) -/ ring
  simp only [cip, tn_apply, mc, e1, e2, atD, Ed]; clear e1 e2 t
  generalize edp i.1.natAbs _ _ _ = p at *; generalize edp j.1.natAbs _ _ _ = q at *
  --> p : ℝ;  hp : 0 < p;  q : ℝ;  hq : 0 < q  ⊢ (long)
  generalize edc i.1.natAbs _ _ _ = P; generalize edc j.1.natAbs _ _ _ = Q; generalize edk i.1.natAbs _ _ _ = K; generalize edk j.1.natAbs _ _ _ = L
  --> P Q K L : ℝ  ⊢ (long)
  have hr : 0 < p * q / (p + q) := by positivity
  have := congrArg ((K * L : ℂ) * ·) (two_el k ((-i.1).toNat + i'.1.toNat) (i.1.toNat + (-i'.1).toNat) ((-j.1).toNat + j'.1.toNat) (j.1.toNat + (-j'.1).toNat)
    (q / (p + q)) _ (P - Q) _ ((p * P + q * Q) / (p + q)) hr (add_pos hp hq))
  have g (x y : X) : gs (p * q / (p + q)) (ez (P - Q)) (x - y) * gs (p + q) (ez ((p * P + q * Q) / (p + q))) (x - (q / (p + q)) • (x - y)) = gs p (ez P) x * gs q (ez Q) y := by
    simp only [gs, ← exp_add]; congr 1; coords; field_simp; ring
  simp only [← integral_const_mul, g] at this
  refine Eq.trans (by congr 1; ext x; push_cast; ring) (this.trans ?_); clear this g
  by_cases h : i.1 + j.1 = i'.1 + j'.1; swap; rw [if_neg h, if_neg (by omega)]; /-> h : ¬i.1 + j.1 = i'.1 + j'.1  ⊢ ↑K * ↑L * 0 = ↑0 -/ simp
  --> h : i.1 + j.1 = i'.1 + j'.1  ⊢ (long)
  rw [if_pos h, if_pos (by omega), ← ee2_eq _ _ _ _ _ _ hr (add_pos hp hq), epr]; push_cast; congr 2
  rcases le_total i.1 i'.1 with l | l
  --> l : i.1 ≤ i'.1  ⊢ (long)
  · congr 1 <;> omega
  --> l : i'.1 ≤ i.1  ⊢ (long)
  · rw [ee2_refl]; congr 1 <;> omega
lemma eri_ok (k) {c d} (hc : c < nM) (hd : d < nM) : Pf (dE.K k) (pp ph (c, d)) fun a b => eri k a b c d := fun a ha b hb => by
  --> ⊢ cip (dE.K k) (pp ph (a, b)) (pp ph (c, d)) = ↑((fun a b => eri k a b c d) a b)
  have e {a} (h : a < nM) : ph a = ∑ p ∈ range (dnp 0 (fam a)), c1 (fam a) (fol a) p • ov (pr 0 ((fom a : ℤ) - 4, p)) := by
    rw [ph, o1_eq (flat1.mem h), map_mu, mu]; /-> ⊢ ∑ p ∈ range (dnp 0 (fo a).1.natAbs), c1 (fo a).1.natAbs (fo a).2 p • ov (pr 0 ((fo a).1, p)) = … -/ simp only [fo, fab_eq, fam]
  have m {a} (h : a < nM) {p} (hp : p ∈ range (dnp 0 (fam a))) : ((fom a : ℤ) - 4, p) ∈ ix (dnp 0) := mem_ix.2 ⟨(mem_ix.1 (flat1.mem h)).1, by simpa [fab_eq, fam] using hp⟩
  have L {a} (h : a < nM) (y z) : cip (dE.K k) (tn (ph a) y) z = ∑ p ∈ range (dnp 0 (fam a)), c1 (fam a) (fol a) p * cip (dE.K k) (tn (ov (pr 0 ((fom a : ℤ) - 4, p))) y) z ∧
      cip (dE.K k) (tn y (ph a)) z = ∑ p ∈ range (dnp 0 (fam a)), c1 (fam a) (fol a) p * cip (dE.K k) (tn y (ov (pr 0 ((fom a : ℤ) - 4, p)))) z ∧
      cip (dE.K k) z (tn (ph a) y) = ∑ p ∈ range (dnp 0 (fam a)), c1 (fam a) (fol a) p * cip (dE.K k) z (tn (ov (pr 0 ((fom a : ℤ) - 4, p))) y) ∧
      cip (dE.K k) z (tn y (ph a)) = ∑ p ∈ range (dnp 0 (fam a)), c1 (fam a) (fol a) p * cip (dE.K k) z (tn y (ov (pr 0 ((fom a : ℤ) - 4, p)))) := by
    simp only [e h, map_sum, map_smul, LinearMap.sum_apply, LinearMap.smul_apply, sum_cip, cip_sum, smul_cip, cip_smul, and_self]
  simp only [pp, (L hc _ _).2.2.1]; simp only [(L ha _ _).1]; simp only [(L hd _ _).2.2.2]; simp only [(L hb _ _).2.1]
  --> ⊢ ∑ x ∈ range (dnp 0 (fam c)), ↑(c1 (fam c) (fol c) x) * ∑ x_1 ∈ range (dnp 0 (fam a)), ↑(c1 (fam a) (fol a) x_1) * ∑ x_2 ∈ range (dnp 0 (fam d)), ↑(c1 (fam d) (fol d) x_2) * ∑ p ∈ range (dnp 0 (fam b)), ↑(c1 (fam b) (fol b) p) * cip (dE.K k) ((tn (ov (pr 0 (↑(fom a) - 4, x_1)))) (ov (pr 0 (↑(fom b) - 4, p)))) ((tn (ov (pr 0 (↑(fom c) - 4, x)))) (ov (pr 0 (↑(fom d) - 4, x_2)))) = ↑(eri k a b c d)
  rw [sum_congr rfl fun r hr => by rw [sum_congr rfl fun p hp => by rw [sum_congr rfl fun s hs => by rw [sum_congr rfl fun q hq => by rw [prim_eri k (m ha hp) (m hb hq) (m hc hr) (m hd hs)]]]]]
  clear L m e
  simp only [fab_eq, eri, show (fom a : ℤ) - 4 + (fom b - 4) = fom c - 4 + (fom d - 4) ↔ fom a + fom b = fom c + fom d by omega]
  split_ifs with h; swap; /-> h : ¬fom a + fom b = fom c + fom d  ⊢ ∑ x ∈ range (dnp 0 (fam c)), ↑(c1 (fam c) (fol c) x) * ∑ x ∈ range (dnp 0 (fam a)), ↑(c1 (fam a) (fol a) x) * ∑ x ∈ range (dnp 0 (fam d)), ↑(c1 (fam d) (fol d) x) * ∑ x ∈ range (dnp 0 (fam b)), ↑(c1 (fam b) (fol b) x) * ↑0 = ↑0 -/ simp
  --> h : fom a + fom b = fom c + fom d  ⊢ (long)
  obtain ⟨a1, a2, -⟩ := flat1.a a ha; obtain ⟨b1, b2, -⟩ := flat1.a b hb; obtain ⟨c1, c2, -⟩ := flat1.a c hc; obtain ⟨d1, d2, -⟩ := flat1.a d hd
  --> a1 : fom a < 9;  a2 : fol a < dno (fab (fom a));  b1 : fom b < 9;  b2 : fol b < dno (fab (fom b))
  --> c1 : fom c < 9;  c2 : fol c < dno (fab (fom c));  d1 : fom d < 9;  d2 : fol d < dno (fab (fom d))
  --> ⊢ (long)
  rw [show ((fom a : ℤ) - 4 - (fom c - 4)).natAbs = fom a - fom c + (fom c - fom a) by omega]; simp only [eru, fam]
  rw [ea4_ok k (by unfold Vd fab; omega) a2 c2 (by unfold Vd fab; omega) b2 d2]; simp only [trD, atD]; push_cast; rfl
end QC
end

noncomputable section
namespace QC
open MeasureTheory ComplexConjugate Real Finset
open scoped RealInnerProductSpace
set_option maxHeartbeats 3000000
open Numerics
variable [Fact Facts]
attribute [local irreducible] nM n0M nB nS nN nE nT nI
noncomputable def YY (i j : ℕ × ℕ) := syy j.1 j.2 i.1 i.2
noncomputable def DD (e : DF Om) := Dl R0 (pp ph) YY e
noncomputable def tt (e : DF Om) := tr1 dn0 o1 cEPS dml (U1 e)
lemma tt_eq {e} (h : e ∈ Sm Om) : tt e = h1 e e - cEPS * ⟪e, e⟫ - L1 (range n0M) ph e fun a b => bd dml (fo a) (fo b) := by
  rw [tt, tr1, hv_U1 h, un_norm, real_inner_self_eq_norm_sq, h1_def, bq_def, L1, qf_def]; simp only [flat0.sum]; /-> ⊢ (hf (U1 e)) (U1 e) - cEPS * ‖e‖ ^ 2 - ∑ a ∈ range n0M, ∑ a_1 ∈ range n0M, bd dml (fo a) (fo a_1) * ⟪(ct (ov (o1 (fo a)))) (un e), (ct (ov (o1 (fo a_1)))) (un e)⟫ = (hf (U1 e)) (U1 e) - cEPS * ‖e‖ ^ 2 - ∑ i ∈ range n0M, ∑ j ∈ range n0M, bd dml (fo i) (fo j) * ⟪(ct (ph i)) (un e), (ct (ph j)) (un e)⟫ -/ rfl
end QC
end

noncomputable section
namespace QC
open MeasureTheory ComplexConjugate Real Finset
open scoped RealInnerProductSpace
set_option maxHeartbeats 3000000
open Numerics
variable [Fact Facts]
attribute [local irreducible] nM n0M nB nS nN nE nT nI
lemma syy_mul (a b c d) (B : ℕ → ℕ → ℝ) (hB : ∀ x y, fom c + fom d ≠ fom x + fom y → B x y = 0) : ∑ k ∈ R0, syy a b k.1 k.2 * B k.1 k.2 =
    if fom a + fom b = fom c + fom d then ∑ e ∈ range n0M, ∑ r ∈ range (fn0 (fom a + fom b + 16 - fom e)),
    syy a b e (foi (fom a + fom b + 16 - fom e - 16) r) * B e (foi (fom a + fom b + 16 - fom e - 16) r) else 0 := by
  split_ifs with h
  --> h : fom a + fom b = fom c + fom d
  --> ⊢ ∑ k ∈ R0, syy a b k.1 k.2 * B k.1 k.2 = ∑ e ∈ range n0M, ∑ r ∈ range (fn0 (fom a + fom b + 16 - fom e)), syy a b e (foi (fom a + fom b + 16 - fom e - 16) r) * B e (foi (fom a + fom b + 16 - fom e - 16) r)
  · rw [sum_product]; /-> ⊢ ∑ x ∈ range n0M, ∑ y ∈ range n0M, syy a b (x, y).1 (x, y).2 * B (x, y).1 (x, y).2 = … -/ exact sum_congr rfl fun e _ => flat0.bs _ (fun y => syy a b e y * B e y) fun y _ k => by rw [syy, if_neg (by omega), zero_mul]
  --> h : ¬fom a + fom b = fom c + fom d  ⊢ ∑ k ∈ R0, syy a b k.1 k.2 * B k.1 k.2 = 0
  · refine sum_eq_zero fun k _ => ?_; rw [syy]; split_ifs
    --> k : ℕ × ℕ;  x✝ : k ∈ R0;  h✝ : fom a + fom b = fom k.1 + fom k.2
    --> ⊢ syd a b k.1 k.2 / 16384 * B k.1 k.2 = 0
    · rw [hB _ _ (by omega), mul_zero]
    --> k : ℕ × ℕ;  x✝ : k ∈ R0;  h✝ : ¬fom a + fom b = fom k.1 + fom k.2  ⊢ 0 * B k.1 k.2 = 0
    · rw [zero_mul]
lemma psd_sq {N : ℕ} (G : ℕ → ℕ → ℕ → ℕ → ℝ) (h : psd (N * N) fun i j => G (i / N) (i % N) (j / N) (j % N)) : PSD (range N ×ˢ range N) fun i j => G i.1 i.2 j.1 j.2 := fun x => by
  have t (F : ℕ × ℕ → ℝ) : ∑ p ∈ range N ×ˢ range N, F p = ∑ i ∈ range (N * N), F (i / N, i % N) := by
    simp only [sum_product, sum_range]; rw [← Fintype.sum_prod_type']; /-> ⊢ ∑ x, F (↑x.1, ↑x.2) = ∑ i, F (↑i / N, ↑i % N) -/ exact (finProdFinEquiv.symm.sum_comp fun p : Fin N × Fin N => F (p.1, p.2)).symm
  simp only [t]; /-> ⊢ 0 ≤ ∑ x_1 ∈ range (N * N), ∑ x_2 ∈ range (N * N), x (x_1 / N, x_1 % N) * G (x_1 / N) (x_1 % N) (x_2 / N) (x_2 % N) * x (x_2 / N, x_2 % N) -/ exact h fun i => x (i / N, i % N)
lemma sdl_eq (a b c d) : sdl a b c d = dl (a, b) (c, d) := by simp [sdl, dl]
lemma DD_le (e σ : DF Om) : |⟪io wV e, io wV σ⟫| ≤ √(DD e) * ‖io wV σ‖ + ‖e‖ * (cCY * ‖Pr R0 (pp ph) σ‖) := by
  refine Dl_le _ _ _ pp_on0 _ (by norm_num [cCY]) ?_ e σ
  --> ⊢ PSD R0 fun i j => (if i = j then cCY ^ 2 else 0) - ∑ k ∈ R0, YY k i * YY k j
  convert psd_sq sp0 F_sos0 using 3 with i j
  --> i j : ℕ × ℕ  ⊢ (if i = j then cCY ^ 2 else 0) - ∑ k ∈ R0, YY k i * YY k j = sp0 i.1 i.2 j.1 j.2
  simp only [YY, syy_mul i.1 i.2 j.1 j.2 (syy j.1 j.2) fun _ _ h => if_neg h, sp0, sy2, sdl_eq, dl]; simp
lemma gap_ok {e σ} (he : e ∈ Pa σ) (hσ : σ ^ 2 = 1) : 4 * tt e + 4 * DD e + 2 * DD (pb e) + cNU1 * ‖e - Pr R0 (pp ph) e‖ ^ 2 + cNU2 * ‖QQ (range n0M) ph e‖ ^ 2 ≤
    HH e e - cEA * ‖e‖ ^ 2 + 4 * cB * n1 ph e := by
  have D (e) : DD e = ⟪io wV e, io wV e⟫ - L2 R0 (pp ph) e fun i j => 2 * syy j.1 j.2 i.1 i.2 - syv i.1 i.2 j.1 j.2 := by
    rw [DD, Dl_eq R0 (pp ph) YY e (fun i j => srr i.1 i.2 j.1 j.2) fun i hi j hj => eri_ok 1 (mR.1 (R0_le hj)).1 (mR.1 (R0_le hj)).2 _ (mR.1 (R0_le hi)).1 _ (mR.1 (R0_le hi)).2]
    --> ⊢ (⟪(io wV) e, (io wV) e⟫ - (L2 R0 (pp ph) e) fun i j => 2 * YY i j - ∑ k ∈ R0, YY k i * ∑ l ∈ R0, YY l j * srr k.1 k.2 l.1 l.2) = …
    congr 2; ext i j; congr 1
    --> i j : ℕ × ℕ  ⊢ ∑ k ∈ R0, YY k i * ∑ l ∈ R0, YY l j * srr k.1 k.2 l.1 l.2 = syv i.1 i.2 j.1 j.2
    have t (k : ℕ × ℕ) : ∑ l ∈ R0, YY l j * srr k.1 k.2 l.1 l.2 = syr j.1 j.2 k.1 k.2 := syy_mul j.1 j.2 k.1 k.2 (srr k.1 k.2) fun _ _ h => if_neg h
    simp only [t]; /-> ⊢ ∑ x ∈ R0, YY x i * syr j.1 j.2 x.1 x.2 = syv i.1 i.2 j.1 j.2 -/ exact syy_mul i.1 i.2 j.1 j.2 (syr j.1 j.2) fun _ _ h => if_neg h
  have S := sos ph_on0 _ _ _ (fun i j => 2 * syy j.1 j.2 i.1 i.2 - syv i.1 i.2 j.1 j.2) (fun i j => sko i.1 i.2 j.1 j.2) (fun i j => sks i.1 i.2 j.1 j.2) (fun i => scc i.1 i.2) smm sao sas cNU1 cNU2 cXO cXS
    (by norm_num [cXO]) (by norm_num [cXS]) (psd_sq (sgg 0) (F_sosG 0 (by simp))) (psd_sq (sgg 1) (F_sosG 1 (by simp))) (psd_sq (sgg 2) (F_sosG 2 (by simp))) F_sosA.1 F_sosA.2
    (by ext a b; simp only [sum_product]; rfl) (by ext i j; simp only [sko, sdl_eq]; rfl) (by ext i j; simp only [sks, sdl_eq]; rfl) (psd_sq sp1 F_sos1)
    (by have := psd_sq sp2 F_sos2; simp only [sp2, sdl_eq] at this; exact this) he hσ
  have m : L1 (range n0M) ph e smm = 4 * L1 (range n0M) ph e (fun a b => bd dml (fo a) (fo b)) + 4 * cB * n1 ph e := by
    rw [show smm = (4:ℝ) • (fun a b => bd dml (fo a) (fo b)) + fun a b => if a = b ∧ a < 2 then 4 * cB else 0 by simp only [bd_fo]; rfl, map_add, map_smul]; congr 1
    --> ⊢ ((L1 (range n0M) ph e) fun a b => if a = b ∧ a < 2 then 4 * cB else 0) = 4 * cB * n1 ph e
    rw [L1, qf_def, sum_congr rfl fun a h => sum_eq_single_of_mem a h fun b _ n => by simp [n.symm], ← sum_subset (range_mono M0_2) fun a _ h => by rw [if_neg (by simpa using h), zero_mul]]
    --> ⊢ ∑ x ∈ range 2, (if x = x ∧ x < 2 then 4 * cB else 0) * ⟪(ct (ph x)) (un e), (ct (ph x)) (un e)⟫ = 4 * cB * n1 ph e
    simp [sum_range_succ, n1, mul_add]
  simp only [sum_product] at S; rw [m] at S
  rw [D, D, tt_eq he.1, HH_def, cEA, real_inner_self_eq_norm_sq e]; linear_combination S
end QC
end

noncomputable section
namespace QC
open MeasureTheory ComplexConjugate Real Finset
open scoped RealInnerProductSpace
set_option maxHeartbeats 3000000
open Numerics
variable [Fact Facts]
attribute [local irreducible] nM n0M nB nS nN nE nT nI
section
variable {ι E : Type} [SeminormedAddCommGroup E] [InnerProductSpace ℝ E] {n n' : ℕ → ℕ} {φ ψ φ' : Ix → DF X} {U B g : Mat}
lemma cs_le (s : Finset ι) (a b : ι → E) : |∑ i ∈ s, ⟪a i, b i⟫| ≤ √(∑ i ∈ s, ‖a i‖ ^ 2) * √(∑ i ∈ s, ‖b i‖ ^ 2) :=
  (abs_sum_le_sum_abs _ _).trans ((sum_le_sum fun _ _ => abs_real_inner_le_norm _ _).trans (Real.sum_mul_le_sqrt_mul_sqrt _ _ _))
lemma mink (s : Finset ι) (a b : ι → E) : ∑ i ∈ s, ‖a i + b i‖ ^ 2 ≤ (√(∑ i ∈ s, ‖a i‖ ^ 2) + √(∑ i ∈ s, ‖b i‖ ^ 2)) ^ 2 := by
  rw [add_sq, sq_sqrt (by positivity), sq_sqrt (by positivity)]; simp only [norm_add_sq_real, sum_add_distrib, ← mul_sum]; /-> ⊢ ∑ x ∈ s, ‖a x‖ ^ 2 + 2 * ∑ i ∈ s, ⟪a i, b i⟫ + ∑ x ∈ s, ‖b x‖ ^ 2 ≤ ∑ x ∈ s, ‖a x‖ ^ 2 + 2 * √(∑ x ∈ s, ‖a x‖ ^ 2) * √(∑ x ∈ s, ‖b x‖ ^ 2) + ∑ x ∈ s, ‖b x‖ ^ 2 -/ linarith only [(abs_le.1 (cs_le s a b)).2]
lemma PF_congr (h : ∀ m < 20, ∀ i < n m, ∀ j < n m, U m i j = B m i j) : PF n φ ψ U = PF n φ ψ B := by
  rw [PF_bd, PF_bd]; refine sum2_congr fun i hi j hj => ?_; congr 1; rw [mem_ix] at hi hj; simp only [bd]; /-> i : Ix;  hi : i.1.natAbs < 20 ∧ i.2 < n i.1.natAbs;  j : Ix;  hj : j.1.natAbs < 20 ∧ j.2 < n j.1.natAbs  ⊢ (if i.1 = j.1 then U i.1.natAbs i.2 j.2 else 0) = if i.1 = j.1 then B i.1.natAbs i.2 j.2 else 0 -/ grind
lemma PF_mu : PF n (mu n g φ) ψ U = PF n φ ψ (tp (mm n (tp U) (tp g))) := by simp only [PF_def, mu_mu]; /-> ⊢ ∑ x ∈ ix n, (tn (mu n (mm n (tp U) (tp g)) φ x)) (ψ (bar x)) = ∑ j ∈ ix n, (tn (mu n (tp (tp (mm n (tp U) (tp g)))) φ j)) (ψ (bar j)) -/ rfl
lemma Gm.ctPF {u : Wt X} (h : Gm u n' n φ' φ g) (U) {i} (hi : i ∈ ix n') : ctw u (φ' i) (PF n φ ψ U) = mu n (mm n g (tp U)) (fun j => ψ (bar j)) i := by
  rw [PF_def, mu_adj tn, h.ct _ hi, mu_mu]; /-> ⊢ mu n (mm n g (tp (tp (tp U)))) (fun j => ψ (bar j)) i = mu n (mm n g (tp U)) (fun j => ψ (bar j)) i -/ rfl
lemma dk_eq : dk n U B = ∑ m ∈ range 20, (if m = 0 then 1 else 2) * ∑ j ∈ range (n m), ∑ i ∈ range (n m), U m i j * B m i j := rfl
lemma bessel_op {C : ℝ} (hC : 0 < C) (h : Gm w1 n n φ φ g) (p : ∀ m < 20, PSD (range (n m)) ((C ^ 2 • idm - g) m)) (w : DF P2) : ∑ i ∈ ix n, ‖ct (φ i) w‖ ^ 2 ≤ (C * ‖w‖) ^ 2 := by
  have a := bq_psd p fun i => ct (φ i) w
  --> a : 0 ≤ (bq n (fun i => (ct (φ i)) w) fun i => (ct (φ i)) w) (C ^ 2 • idm - g)
  rw [map_sub, ← h.bq1, map_smul, bq_mu, sum_congr rfl (g := fun i => ‖ct (φ i) w‖ ^ 2) fun i hi => by simp [mu, idm, (mem_ix.1 hi).2], real_inner_self_eq_norm_sq, sub_nonneg, smul_eq_mul,
    ← div_le_iff₀' (by positivity)] at a
  --> a : ‖∑ i ∈ ix n, (tn (φ i)) ((ct (φ i)) w)‖ ^ 2 / C ^ 2 ≤ ∑ i ∈ ix n, ‖(ct (φ i)) w‖ ^ 2
  have b := amgm w (∑ i ∈ ix n, tn (φ i) (ct (φ i) w)) (pow_pos hC 2)
  --> b : 2 * ⟪w, ∑ i ∈ ix n, (tn (φ i)) ((ct (φ i)) w)⟫ ≤ C ^ 2 * ‖w‖ ^ 2 + ‖∑ i ∈ ix n, (tn (φ i)) ((ct (φ i)) w)‖ ^ 2 / C ^ 2
  rw [real_inner_comm, sum_inner] at b; simp only [tn_ct, real_inner_self_eq_norm_sq] at b; /-> b : 2 * ∑ x ∈ ix n, ‖(ct (φ x)) w‖ ^ 2 ≤ C ^ 2 * ‖w‖ ^ 2 + ‖∑ i ∈ ix n, (tn (φ i)) ((ct (φ i)) w)‖ ^ 2 / C ^ 2 -/ linarith only [a, b]
end
noncomputable def o2 (l : ℕ) : Ix → OB := mu (dnp l) (lc l) (pr l)
lemma o2_GT {l} (hl : l < 4) (t) : GT t (dnp l) (dnp l) (o2 l) (o2 l) (lg l t) := by
  rw [lg_eq]; unfold lg_f; rw [lgt_eq]; unfold lgt_f; rw [lch_eq]; /-> ⊢ GT t (dnp l) (dnp l) (o2 l) (o2 l) fun m i j => if j ≤ i then ∑ r1 ∈ range (dnp l m), lc l m j r1 * lch_f l t m i r1 else ∑ r1 ∈ range (dnp l m), lc l m i r1 * lch_f l t m j r1 -/ exact ((pgs_GT t (l := l) (by omega)).mul2 _ _ (lc l) (lc l)).symm.tri
lemma no_le {l} (hl : l < 4) : ∀ m < 20, dno m ≤ dnp l m := fun m h => (F_siz m h).2.1.trans (F_pre l (by omega) m h).1
lemma o2_ok {l} (l0 : 0 < l) (hl : l < 4) : ON (ix (dnp l)) (fun i => ov (o2 l i)) ∧ ∀ i ∈ ix dno, o2 l i = o1 i := by
  have g : GT 0 (dnp l) (dnp l) (mu (dnp l) (lci l) (pr l)) (mu (dnp l) (lci l) (pr l)) (lcg l) := by
    rw [lcg_eq]; unfold lcg_f; rw [lcs_eq]; /-> ⊢ GT 0 (dnp l) (dnp l) (mu (dnp l) (lci l) (pr l)) (mu (dnp l) (lci l) (pr l)) fun m i j => ∑ r1 ∈ range (dnp l m), lci l m i r1 * lcs_f l m j r1 -/ exact (pgs_GT 0 (l := l) (by omega)).mul2 _ _ (lci l) (lci l)
  have z : ln2 l = dnp l := funext fun m => if_neg l0.ne'
  have G (m : ℤ) (hm : m.natAbs < 20) := gram_schmidt (dnp l m.natAbs) (fun i => ov (mu (dnp l) (lci l) (pr l) (m, i))) (lcg l m.natAbs)
    (fun a ha b hb => (g.S (m, a) (mem_ix.2 ⟨hm, ha⟩) (m, b) (mem_ix.2 ⟨hm, hb⟩)).trans (by simp [bd])) (gsb l m.natAbs) (z ▸ F_gsb l hl _ hm) fun _ _ _ => by rw [gsb, z]
  --> G : ∀ (m : ℤ), m.natAbs < 20 → (ON (range (dnp l m.natAbs)) fun i => ∑ p ∈ range (dnp l m.natAbs), gsb l m.natAbs i 1 p • ov (mu (dnp l) (lci l) (pr l) (m, p))) ∧ ∀ k ≤ dnp l m.natAbs, (ON (range k) fun i => ov (mu (dnp l) (lci l) (pr l) (m, i))) → ∀ i < k, ∀ (j : ℕ), gsb l m.natAbs i 1 j = if j = i then 1 else 0
  have e (i) : o2 l i = mu (dnp l) (fun m i => gsb l m i 1) (mu (dnp l) (lci l) (pr l)) i := by rw [mu_mu, o2, lc_eq]; /-> ⊢ mu (dnp l) (lc_f l) (pr l) i = mu (dnp l) (mm (dnp l) (fun m i => gsb l m i 1) (tp (lci l))) (pr l) i -/ rfl
  simp only [e]; refine ⟨block_on g fun m hm _ => (G m hm).1, fun i hi => ?_⟩
  --> i : Ix;  hi : i ∈ ix dno  ⊢ mu (dnp l) (fun m i => gsb l m i 1) (mu (dnp l) (lci l) (pr l)) i = o1 i
  have p {i} (hi : i ∈ ix dno) : mu (dnp l) (lci l) (pr l) i = o1 i := by
    rw [o1_eq hi, ← mu_pad (l := l) (by omega) (mem_ix.1 hi).1]; /-> ⊢ mu (dnp l) (lci l) (pr l) i = mu (dnp l) cpad (pr l) i -/ simp only [mu, lci, (mem_ix.1 hi).2, if_true]
  have ⟨a, b⟩ := mem_ix.1 hi
  --> a : i.1.natAbs < 20;  b : i.2 < dno i.1.natAbs
  have := (G _ a).2 _ (no_le hl _ a) (fun x hx y hy => by
    --> x : ℕ;  hx : x ∈ range (dno i.1.natAbs);  y : ℕ;  hy : y ∈ range (dno i.1.natAbs)
    --> ⊢ cip w1 ((fun i_1 => ov (mu (dnp l) (lci l) (pr l) (i.1, i_1))) x) ((fun i_1 => ov (mu (dnp l) (lci l) (pr l) (i.1, i_1))) y) = ↑(if x = y then 1 else 0)
    have hx : (i.1, x) ∈ ix dno := mem_ix.2 ⟨a, mem_range.1 hx⟩
    have hy : (i.1, y) ∈ ix dno := mem_ix.2 ⟨a, mem_range.1 hy⟩
    simpa [p hx, p hy] using o1_on _ hx _ hy) _ b
  --> this : ∀ (j : ℕ), gsb l i.1.natAbs i.2 1 j = if j = i.2 then 1 else 0
  rw [mu]; /-> ⊢ ∑ p ∈ range (dnp l i.1.natAbs), gsb l i.1.natAbs i.2 1 p • mu (dnp l) (lci l) (pr l) (i.1, p) = o1 i -/ simp [this, b.trans_le (no_le hl _ a), p hi]

noncomputable def Th (k : ℕ) : DF P2 := pm (tth k)
lemma th_symm (k) : tp (th k) = th k := by rw [th_eq]; ext m i j; /-> m i j : ℕ  ⊢ tp (th_f k) m i j = th_f k m i j -/ simp only [tp, th_f, ths, max_comm i, min_comm i]
lemma Th_PF (k) : Th k = PF dn0 v1o v1o (th k) := by
  rw [← PF_pad n0_le fun _ _ => rfl, PF_pm]; refine pm_congr fun a ha b hb => ?_
  --> a : ℕ;  ha : a < nM;  b : ℕ;  hb : b < nM
  --> ⊢ tth k a b = FL (fun m i j => if i < dn0 m ∧ j < dn0 m then th k m i j else 0) a b
  have x := (F_flat.1 a ha).2.2.2; have y := (F_flat.1 b hb).2.2.2; unfold tth FL fam
  --> x : if a < n0M then fol a < dn0 (fab (fom a)) else dn0 (fab (fom a)) ≤ fol a
  --> y : if b < n0M then fol b < dn0 (fab (fom b)) else dn0 (fab (fom b)) ≤ fol b
  --> ⊢ (if a < n0M ∧ b < n0M ∧ fom a + fom b = 8 then th k (fab (fom a)) (fol a) (fol b) else 0) = if fom a + fom b = 8 then … (fab (fom a)) (fol a) (fol b) else 0
  by_cases h : fom a + fom b = 8; swap; /-> h : ¬fom a + fom b = 8 -/ simp [h]
  --> h : fom a + fom b = 8
  rw [show fab (fom b) = fab (fom a) by unfold fab; omega] at y; /-> y : if b < n0M then fol b < dn0 (fab (fom a)) else dn0 (fab (fom a)) ≤ fol b -/ grind
lemma Th_sw (k) : sw (Th k) = Th k := by rw [Th_PF, PF_sw, th_symm]
lemma Th_on : ON (range 4) Th := by
  have := (gram_schmidt 4 (fun k => PF dn0 v1o v1o (ths k)) (thg 0) (fun i _ j _ => (((o1_on.mono (ix_mono n0_le)).pj _).inner _).trans
    (congrArg _ (by rw [dk_eq, thg]; exact sum_congr rfl fun m _ => by rw [sum_comm]))) (gst 0) (F_gst 0 (by simp)) fun _ _ _ => by rw [gst]).1
  --> this : ON (range 4) fun i => ∑ p ∈ range 4, gst 0 i 1 p • (PF dn0 v1o v1o) (ths p)
  convert this with k; simp only [← map_smul, ← map_sum, Th_PF, th_eq]; /-> k : ℕ  ⊢ (PF dn0 v1o v1o) (th_f k) = (PF dn0 v1o v1o) (∑ x ∈ range 4, gst 0 k 1 x • ths x) -/ congr 1

noncomputable def gg (k j : ℕ) := ecg (gp k j 0) (gp k j 1) (gp k j 2) (gp k j 3) (gp k j 4) (gp k j 5)
noncomputable def Wf (f k v t : ℕ) := ∑ j ∈ range (gnn k t), gc f k v t j • gg k j
noncomputable abbrev nk (k : ℕ) := dnp (dkl k)
noncomputable abbrev vk (k : ℕ) (i : Ix) := ov (o2 (dkl k) i)
noncomputable abbrev PK (k : ℕ) := PF (nk k) (vk k) (vk k)
noncomputable abbrev PT (k : ℕ) := PF (nk k) (fun i => oT (o2 (dkl k) i)) (vk k)
noncomputable def uu (f k : ℕ) := PK k (muu f k)
noncomputable def yT (i : Ix) := ov (mu (dnp 5) dyy (pr 5) i)
lemma gnn_lt {k t j} (h : j ∈ range (gnn k t)) : j < 2 * dgn k := by rw [mem_range, gnn] at h; /-> h : j < if t = 0 then dgn k else dgn k + dgn k -/ split_ifs at h <;> omega
lemma Wf_lin (f k v t) : Wf f k v t = a0 f • Wf 0 k v t + a1 f • Wf 1 k v t := by
  simp only [Wf, smul_sum, ← sum_add_distrib, smul_smul, ← add_smul]; congr! 2
  --> a✝ : x✝ ∈ range (gnn k t)  ⊢ gc f k v t x✝ = a0 f * gc 0 k v t x✝ + a1 f * gc 1 k v t x✝
  simp only [gc_eq, gc_f, gc0, sel_eq f]; simp only [sel, one_ne_zero, if_true, if_false]; split_ifs <;> ring
lemma gek_eq (t m) {A B C} (h : Val A B C) (u v k) : gek t m A B C u v k = EK t m 0 0 m A B C u v k := by
  have hs : 0 < A + B + 2 * C := by linarith [h.pos 1]
  exact congrArg _ (ee2_eq t m 0 0 m _ (div_pos (sub_pos.2 h.2) hs) hs _ 0)
section
variable {k : ℕ} (hk : k < 4)
include hk
lemma kl4 : dkl k < 4 := (F_gV k hk).2.1
lemma vk_on : ON (ix (nk k)) (vk k) := (o2_ok (F_gV k hk).1 (kl4 hk)).1
lemma vk_pre : ∀ i ∈ ix dno, vk k i = v1o i := fun i h => congrArg ov ((o2_ok (F_gV k hk).1 (kl4 hk)).2 i h)
lemma Pj.pfk {w W B} (h : Pj w (nk k) (nk k) (vk k) (vk k) W B) : Pf w W (FL B) := Pj.pf fun i hi j hj => by
  --> ⊢ cip w ((tn (v1o i)) (v1o (bar j))) W = ↑(bd B i j)
  rw [← vk_pre hk i hi, ← vk_pre hk _ (bar_mem.2 hj)]; /-> ⊢ cip w ((tn (vk k i)) (vk k (bar j))) W = ↑(bd B i j) -/ exact h i (ix_mono (no_le (kl4 hk)) hi) j (ix_mono (no_le (kl4 hk)) hj)
lemma PK_pad (B : Mat) : PK k (fun m i j => if i < dno m ∧ j < dno m then B m i j else 0) = pm (FL B) := by rw [← PF_pm]; /-> ⊢ ((PK k) fun m i j => if i < dno m ∧ j < dno m then B m i j else 0) = (PF dno v1o v1o) B -/ exact PF_pad (no_le (kl4 hk)) (vk_pre hk)
lemma gval {j} (h : j < 3 * dgn k) : Val (gp k j 0) (gp k j 1) (gp k j 2) := (F_gV k hk).2.2.2.1 j h
lemma gval' {t j} (h : j ∈ range (gnn k t)) : Val (gp k j 0) (gp k j 1) (gp k j 2) := gval hk (by have := gnn_lt h; /-> this : j < 2 * dgn k  ⊢ j < 3 * dgn k -/ omega)
lemma gg_S {i j} (a : i < 3 * dgn k) (b : j < 3 * dgn k) : ⟪gg k i, gg k j⟫ = gss k i j := by
  simp only [df_inner, cip, gg, ecg_mul (gval hk a) (gval hk b), w1_w, Complex.ofReal_one, one_mul, eq_S ((gval hk a).add (gval hk b)), gss_eq]; /-> ⊢ (↑(ES (gp k i 0 + gp k j 0) (gp k i 1 + gp k j 1) (gp k i 2 + gp k j 2) (gp k i 3 + gp k j 3) (gp k i 4 + gp k j 4) (gp k i 5 + gp k j 5))).re = gss_f k i j -/ rfl
lemma lls_ok (f v t g w s) : ⟪Wf f k v t, Wf g k w s⟫ = lls k f v t g w s := by
  rw [Wf, Wf, inner_ss]; simp only [lls, mul_sum]; refine sum2_congr fun i a j b => ?_
  --> i : ℕ;  a : i ∈ range (gnn k t);  j : ℕ;  b : j ∈ range (gnn k s)
  --> ⊢ ⟪gc f k v t i • gg k i, gc g k w s j • gg k j⟫ = gc f k v t i * (gc g k w s j * gss k i j)
  have := gnn_lt a; have := gnn_lt b; /-> this✝ : i < 2 * dgn k;  this : j < 2 * dgn k -/ rw [real_inner_smul_left, real_inner_smul_right, gg_S hk (by omega) (by omega)]
lemma llk_ok (t f g) : ⟪io (dE.K t) (Wf f k t t), io (dE.K t) (Wf g k t t)⟫ = llk k t f g := by
  rw [Wf, Wf, map_sum, map_sum, inner_ss]; simp only [llk, mul_sum]; refine sum2_congr fun i a j b => ?_
  --> i : ℕ;  a : i ∈ range (gnn k t);  j : ℕ;  b : j ∈ range (gnn k t)
  --> ⊢ ⟪(io (dE.K t)) (gc f k t t i • gg k i), (io (dE.K t)) (gc g k t t j • gg k j)⟫ = gc f k t t i * (gc g k t t j * gsk t k i j)
  have v := (gval' hk a).add (gval' hk b); have := fun u w z => eq_K (u := u) (v := w) (k := z) t 0 0 0 0 v
  --> v : Val (gp k i 0 + gp k j 0) (gp k i 1 + gp k j 1) (gp k i 2 + gp k j 2)
  --> this : ∀ (u w z : ℝ), ∫ (x : X × X), ↑((dE.K t).w x) * (mo 0 0 x.1 * mo 0 0 x.2 * ↑(rexp (eq (gp k i 0 + gp k j 0) (gp k i 1 + gp k j 1) (gp k i 2 + gp k j 2) u w z x))) = if 0 + 0 = 0 + 0 then ↑(EK t 0 0 0 0 (gp k i 0 + gp k j 0) (gp k i 1 + gp k j 1) (gp k i 2 + gp k j 2) u w z) else 0
  simp only [mo, pow_zero, one_mul, if_true] at this
  --> this : ∀ (u w z : ℝ), ∫ (x : X × X), ↑((dE.K t).w x) * … = …
  rw [map_smul, map_smul, real_inner_smul_left, real_inner_smul_right]
  --> ⊢ gc f k t t i * (gc g k t t j * ⟪(io (dE.K t)) (gg k i), (io (dE.K t)) (gg k j)⟫) = …
  simp only [io_inner, cip, gg, ecg_mul (gval' hk a) (gval' hk b), this, gsk_eq, gsk_f, gek_eq _ _ v, Complex.ofReal_re]
lemma gg_sw {j} (v : Val (gp k j 0) (gp k j 1) (gp k j 2)) : sw (gg k j) = ecg (gp k j 1) (gp k j 0) (gp k j 2) (gp k j 4) (gp k j 3) (gp k j 5) := DF.ext fun x => by
  --> ⊢ (sw (gg k j)) x = (ecg (gp k j 1) (gp k j 0) (gp k j 2) (gp k j 4) (gp k j 3) (gp k j 5)) x
  rw [sw_apply, gg, ecg_apply v, ecg_apply v.symm]; congr 2; simp only [QC.eq, real_inner_comm x.1 x.2]; /-> ⊢ -gp k j 0 * ‖x.2‖ ^ 2 - gp k j 1 * ‖x.1‖ ^ 2 - 2 * gp k j 2 * ⟪x.1, x.2⟫ + 2 * gp k j 3 * x.2.ofLp 2 + 2 * gp k j 4 * x.1.ofLp 2 + gp k j 5 = -gp k j 1 * ‖x.1‖ ^ 2 - gp k j 0 * ‖x.2‖ ^ 2 - 2 * gp k j 2 * ⟪x.1, x.2⟫ + 2 * gp k j 4 * x.1.ofLp 2 + 2 * gp k j 3 * x.2.ofLp 2 + gp k j 5 -/ ring
lemma llx_ok (f) : ⟪io (dE.K 1) (Wf f k 1 1), io (dE.K 1) (sw (Wf f k 1 1))⟫ = llx k f := by
  rw [Wf, map_sum sw, map_sum, map_sum, inner_ss]; simp only [llx, mul_sum]; refine sum2_congr fun i a j b => ?_
  --> i : ℕ;  a : i ∈ range (gnn k 1);  j : ℕ;  b : j ∈ range (gnn k 1)
  --> ⊢ ⟪(io (dE.K 1)) (gc f k 1 1 i • gg k i), (io (dE.K 1)) (sw (gc f k 1 1 j • gg k j))⟫ = gc f k 1 1 i * (gc f k 1 1 j * gek 1 0 (gp k i 0 + gp k j 1) (gp k i 1 + gp k j 0) (gp k i 2 + gp k j 2) (gp k i 3 + gp k j 4) (gp k i 4 + gp k j 3) (gp k i 5 + gp k j 5))
  have v := (gval' hk a).add (gval' hk b).symm; have := fun u w z => eq_K (u := u) (v := w) (k := z) 1 0 0 0 0 v
  --> v : Val (gp k i 0 + gp k j 1) (gp k i 1 + gp k j 0) (gp k i 2 + gp k j 2)
  --> this : ∀ (u w z : ℝ), ∫ (x : X × X), ↑((dE.K 1).w x) * (mo 0 0 x.1 * mo 0 0 x.2 * ↑(rexp (eq (gp k i 0 + gp k j 1) (gp k i 1 + gp k j 0) (gp k i 2 + gp k j 2) u w z x))) = if 0 + 0 = 0 + 0 then ↑(EK 1 0 0 0 0 (gp k i 0 + gp k j 1) (gp k i 1 + gp k j 0) (gp k i 2 + gp k j 2) u w z) else 0
  simp only [mo, pow_zero, one_mul, if_true] at this
  --> this : ∀ (u w z : ℝ), ∫ (x : X × X), ↑((dE.K 1).w x) * … = …
  rw [map_smul sw, gg_sw hk (gval' hk b), map_smul, map_smul, real_inner_smul_left, real_inner_smul_right]
  --> ⊢ gc f k 1 1 i * (gc f k 1 1 j * ⟪(io (dE.K 1)) (gg k i), (io (dE.K 1)) (ecg (gp k j 1) (gp k j 0) (gp k j 2) (gp k j 4) (gp k j 3) (gp k j 5))⟫) = …
  simp only [io_inner, cip, gg, ecg_mul (gval' hk a) (gval' hk b).symm, this, gek_eq _ _ v, Complex.ofReal_re]
lemma lsx_ok (g f) : ⟪Wf g k 0 0, sw (Wf f k 1 1)⟫ = lsx k g f := by
  rw [Wf, Wf, map_sum, inner_ss]; simp only [lsx, mul_sum]; refine sum2_congr fun i a j b => ?_
  --> i : ℕ;  a : i ∈ range (gnn k 0);  j : ℕ;  b : j ∈ range (gnn k 1)
  --> ⊢ ⟪gc g k 0 0 i • gg k i, sw (gc f k 1 1 j • gg k j)⟫ = gc g k 0 0 i * (gc f k 1 1 j * ges (gp k i 0 + gp k j 1) (gp k i 1 + gp k j 0) (gp k i 2 + gp k j 2) (gp k i 3 + gp k j 4) (gp k i 4 + gp k j 3) (gp k i 5 + gp k j 5))
  rw [map_smul sw, gg_sw hk (gval' hk b), real_inner_smul_left, real_inner_smul_right]
  --> ⊢ gc g k 0 0 i * (gc f k 1 1 j * ⟪gg k i, ecg (gp k j 1) (gp k j 0) (gp k j 2) (gp k j 4) (gp k j 3) (gp k j 5)⟫) = …
  simp only [df_inner, cip, gg, ecg_mul (gval' hk a) (gval' hk b).symm, w1_w, Complex.ofReal_one, one_mul, eq_S ((gval' hk a).add (gval' hk b).symm)]; /-> ⊢ gc g k 0 0 i * (gc f k 1 1 j * (↑(ES (gp k i 0 + gp k j 1) (gp k i 1 + gp k j 0) (gp k i 2 + gp k j 2) (gp k i 3 + gp k j 4) (gp k i 4 + gp k j 3) (gp k i 5 + gp k j 5))).re) = … -/ rfl
lemma gg_ct {l i j} (hl : l < 7) (hi : i ∈ ix (dnp l)) (h : j < 3 * dgn k) : 0 < cnd 1 k l i.1.natAbs i.2 j ∧
    ct (ov (pr l i)) (gg k j) = cnd 0 k l i.1.natAbs i.2 j • ov (go (-i.1) (cnd 1 k l i.1.natAbs i.2 j) (cnd 2 k l i.1.natAbs i.2 j)) := by
  rw [cnd_eq]; /-> ⊢ 0 < cnd_f 1 k l i.1.natAbs i.2 j ∧ (ct (ov (pr l i))) (gg k j) = cnd_f 0 k l i.1.natAbs i.2 j • ov (go (-i.1) (cnd_f 1 k l i.1.natAbs i.2 j) (cnd_f 2 k l i.1.natAbs i.2 j)) -/ exact (ecg_ct i.1 (pex_pos hl hi) _ (gval hk h)).imp Val.sch id
lemma Wf_prim {l} (hl : l < 7) (f v t) : Pj w1 (dnp l) (nk k) (fun i => ov (pr l i)) (fun i => ov (pr (dkl k) i)) (Wf f k v t) (gpb f k v t l) := by
  rw [gpb_eq]; refine Pj.sum _ _ (B := fun a m p q => gpa k l m p (2 * dgn k * q + a)) fun a ha i hi j hj => ?_
  --> a : ℕ;  ha : a ∈ range (gnn k t);  i : Ix;  hi : i ∈ ix (dnp l);  j : Ix;  hj : j ∈ ix (nk k)
  --> ⊢ cip w1 ((tn (ov (pr l i))) (ov (pr (dkl k) (bar j)))) (gg k a) = ↑(bd (fun m p q => gpa k l m p (2 * dgn k * q + a)) i j)
  have lt := gnn_lt ha; obtain ⟨p, e⟩ := gg_ct hk hl hi (j := a) (by omega)
  --> lt : a < 2 * dgn k;  p : 0 < cnd 1 k l i.1.natAbs i.2 a
  --> e : (ct (ov (pr l i))) (gg k a) = cnd 0 k l i.1.natAbs i.2 a • ov (go (-i.1) (cnd 1 k l i.1.natAbs i.2 a) (cnd 2 k l i.1.natAbs i.2 a))
  rw [cip_ct1, e, cip_smul]; simp only [pr]; rw [go_S _ _ (pex_pos (by linarith [kl4 hk]) (bar_mem.2 hj)) p]
  --> ⊢ ↑(cnd 0 k l i.1.natAbs i.2 a) * ↑(if (bar j).1 = -i.1 then SS (bar j).1.natAbs (pex (dkl k) (bar j).1.natAbs (bar j).2) (pce (dkl k) (bar j).1.natAbs (bar j).2) (cnd 1 k l i.1.natAbs i.2 a) (cnd 2 k l i.1.natAbs i.2 a) else 0) = …
  by_cases e : j.1 = i.1
  --> e : j.1 = i.1
  · simp [bd, bar, e, gpa_eq, gpa_f, nss_eq, Nat.mul_add_div (show 0 < 2 * dgn k by omega), Nat.mod_eq_of_lt lt, Nat.div_eq_of_lt lt]
  --> e : ¬j.1 = i.1
  · simp [bd, bar, e, Ne.symm e]
lemma Wf_pj (f v t) : Pj w1 (nk k) (nk k) (vk k) (vk k) (Wf f k v t) (gpm f k v t) := by
  have a (f) : Pj w1 (nk k) (nk k) (vk k) (vk k) (Wf f k v t) (gpd f k v t) := by
    rw [gpd_eq]; unfold gpd_f vk o2; simp only [gpc_eq, map_mu ov]; /-> ⊢ Pj w1 (nk k) (nk k) (fun i => mu (dnp (dkl k)) (lc (dkl k)) (fun j => ov (pr (dkl k) j)) i) (fun i => mu (dnp (dkl k)) (lc (dkl k)) (fun j => ov (pr (dkl k) j)) i) (Wf f k v t) fun m i j => ∑ x ∈ range (dnp (dkl k) m), lc (dkl k) m i x * gpc_f f k v t (dkl k) m j x -/ exact (Wf_prim hk (by linarith [kl4 hk]) f v t).mul2 _ _ _ _
  rw [Wf_lin]; /-> ⊢ Pj w1 (nk k) (nk k) (vk k) (vk k) (a0 f • Wf 0 k v t + a1 f • Wf 1 k v t) (gpm f k v t) -/ exact ((a 0).lin (a 1) _ _).congr fun _ _ _ _ _ _ => (sel_eq ..).symm
lemma Wf_py (f) : Pj w1 dns (nk k) yT (vk k) (Wf f k 1 0) fun m i j => sel f (gpy 0 k m i j) (gpy 1 k m i j) := by
  have a (f) : Pj w1 dns (nk k) yT (vk k) (Wf f k 1 0) (gpy f k) := by
    rw [gpy_eq]; unfold gpy_f vk o2 yT; simp only [gpc_eq, map_mu ov]; /-> ⊢ Pj w1 dns (nk k) (fun i => mu (dnp 5) dyy (fun j => ov (pr 5 j)) i) (fun i => mu (dnp (dkl k)) (lc (dkl k)) (fun j => ov (pr (dkl k) j)) i) (Wf f k 1 0) fun m i j => ∑ x ∈ range (dnp 5 m), dyy m i x * gpc_f f k 1 0 5 m j x -/ exact (Wf_prim hk (by simp) f 1 0).mul2 _ _ _ _
  rw [Wf_lin]; /-> ⊢ Pj w1 dns (nk k) yT (vk k) (a0 f • Wf 0 k 1 0 + a1 f • Wf 1 k 1 0) … -/ exact ((a 0).lin (a 1) _ _).congr fun _ _ _ _ _ _ => (sel_eq ..).symm
lemma Wf_K (t f) : Pf (dE.K t) (Wf f k t t) (FL (gmd t f k)) := by
  have P : Pj (dE.K t) (dnp 0) (dnp 0) (fun i => ov (pr 0 i)) (fun i => ov (pr 0 i)) (Wf f k t t) (gmb t f k) := by
    rw [gmb_eq]; refine Pj.sum _ _ (B := fun a m p q => gma t k m p q a) fun a ha i hi j hj => ?_
    --> a : ℕ;  ha : a ∈ range (gnn k t);  i : Ix;  hi : i ∈ ix (dnp 0);  j : Ix;  hj : j ∈ ix (dnp 0)
    --> ⊢ cip (dE.K t) ((tn (ov (pr 0 i))) (ov (pr 0 (bar j)))) (gg k a) = ↑(bd (fun m p q => gma t k m p q a) i j)
    have hp := pex_pos (by simp) hi; have hq := pex_pos (by simp) hj; have v := gval' hk ha
    --> hp : 0 < pex 0 i.1.natAbs i.2;  hq : 0 < pex 0 j.1.natAbs j.2
    --> v : Val (gp k a 0) (gp k a 1) (gp k a 2)
    have w : Val (gp k a 0 + pex 0 i.1.natAbs i.2) (gp k a 1 + pex 0 j.1.natAbs j.2) (gp k a 2) := by simpa using v.add (C' := 0) ⟨hp, by simpa using mul_pos hp hq⟩
    refine Eq.trans ?_ ((eq_K (u := gp k a 3 + pex 0 i.1.natAbs i.2 * pce 0 i.1.natAbs i.2) (v := gp k a 4 + pex 0 j.1.natAbs j.2 * pce 0 j.1.natAbs j.2)
      (k := gp k a 5 - pex 0 i.1.natAbs i.2 * pce 0 i.1.natAbs i.2 ^ 2 - pex 0 j.1.natAbs j.2 * pce 0 j.1.natAbs j.2 ^ 2) t (-i.1).toNat i.1.toNat j.1.toNat (-j.1).toNat w).trans ?_)
    · rw [cip]; congr 1; ext x
      --> x : X × X  ⊢ (long)
      have g (A B C u v k p y q z) : exp (eq (A + p) (B + q) C (u + p * y) (v + q * z) (k - p * y ^ 2 - q * z ^ 2) x) = gs p (ez y) x.1 * gs q (ez z) x.2 * exp (eq A B C u v k x) := by
        simp only [gs, ← exp_add, eq]; congr 1; coords; ring
      simp only [g, tn_apply, pr, bar, Int.natAbs_neg, go_v _ hp, go_v _ hq, gg, ecg_apply v, wm, mo, map_mul, map_pow, Complex.conj_conj, Complex.conj_ofReal, neg_neg, Complex.ofReal_mul]; ring
    by_cases e : i.1 = j.1; swap; rw [if_neg (by omega), bd, if_neg e]; /-> e : ¬i.1 = j.1  ⊢ 0 = ↑0 -/ rfl
    --> e : i.1 = j.1  ⊢ (long)
    rw [e] at w; rw [if_pos (by omega), bd, if_pos e, e, gma_eq, gma_f, gmx, gek_eq _ _ w]; congr 1
    --> w : Val (gp k a 0 + pex 0 j.1.natAbs i.2) (gp k a 1 + pex 0 j.1.natAbs j.2) (gp k a 2)  ⊢ (long)
    rcases le_total 0 j.1 with l | l
    --> l : 0 ≤ j.1  ⊢ (long)
    · rw [show j.1.toNat = j.1.natAbs by omega, show (-j.1).toNat = 0 by omega]; simp only [EK, E2, zero_add, add_zero, mul_comm (cf 0 _ _ _ _)]
    --> l : j.1 ≤ 0  ⊢ (long)
    · rw [show (-j.1).toNat = j.1.natAbs by omega, show j.1.toNat = 0 by omega]
  refine Pj.pf fun i hi j hj => ?_
  --> i : Ix;  hi : i ∈ ix dno;  j : Ix;  hj : j ∈ ix dno
  --> ⊢ cip (dE.K t) ((tn (v1o i)) (v1o (bar j))) (Wf f k t t) = ↑(bd (gmd t f k) i j)
  rw [gmd_eq]; unfold gmd_f; simp only [gmc_eq, v1o, o1_eq hi, o1_eq (bar_mem.2 hj), map_mu ov]; /-> ⊢ cip (dE.K t) ((tn (mu (dnp 0) c1 (fun j => ov (pr 0 j)) i)) (mu (dnp 0) c1 (fun j => ov (pr 0 j)) (bar j))) (Wf f k t t) = ↑(bd (fun m i j => ∑ x ∈ range (dnp 0 m), c1 m i x * gmc_f t f k m j x) i j) -/ exact P.mul2 dno dno c1 c1 i hi j hj
lemma Wf_T (f v) : ∃ t, HasT (Wf f k v 0) t ∧ ‖t - Wf f k v 1‖ ≤ fde f k v := by
  have A (j) (h : j ∈ range (dgn k)) : ∃ t, HasT (gg k j) t ∧ ‖t - (dge k j)⁻¹ • (gg k (dgn k + j) - gg k j)‖ ≤ gfd k j := by
    rw [mem_range] at h
    --> h : j < dgn k
    obtain ⟨t, a, b⟩ := ecg_fd (u := gp k j 3) (v := gp k j 4) (k := gp k j 5) (gval hk (j := j) (by omega)) ((F_gV k hk).2.2.2.2 j h) (gg k (dgn k + j)) (gg k (dgn k + dgn k + j))
      (fun x => by rw [gg, ecg_apply (gval hk (by omega))]; congr 2; simp [gp_eq, gp_f, h, gqq, eq]; ring)
      (fun x => by rw [gg, ecg_apply (gval hk (by omega))]; congr 2; simp [gp_eq, gp_f, h, gqq, eq, show ¬ dgn k + dgn k + j < dgn k by omega]; ring)
    --> t : DF (X × X);  a : HasT (ecg (gp k j 0) (gp k j 1) (gp k j 2) (gp k j 3) (gp k j 4) (gp k j 5)) t
    --> b : ‖t - (dge k j)⁻¹ • (gg k (dgn k + j) - ecg (gp k j 0) (gp k j 1) (gp k j 2) (gp k j 3) (gp k j 4) (gp k j 5))‖ ≤ ‖-2 • ecg (gp k j 0) (gp k j 1) (gp k j 2) (gp k j 3) (gp k j 4) (gp k j 5) + gg k (dgn k + j) + gg k (dgn k + dgn k + j)‖ / dge k j
    refine ⟨t, a, b.trans_eq ?_⟩; rw [gfd_eq, gfd_f, ← gg]; congr 1
    --> ⊢ ‖-2 • gg k j + gg k (dgn k + j) + gg k (dgn k + dgn k + j)‖ = √(∑ a ∈ range 3, ∑ b ∈ range 3, gw3 a * gw3 b * gss k (a * dgn k + j) (b * dgn k + j))
    rw [show (-2:ℝ) • gg k j + gg k (dgn k + j) + gg k (dgn k + dgn k + j) = ∑ a ∈ range 3, gw3 a • gg k (a * dgn k + j) by simp [sum_range_succ, gw3, two_mul], norm_eq_sqrt_real_inner, inner_ss]
    --> ⊢ √(∑ i ∈ range 3, ∑ j_1 ∈ range 3, ⟪gw3 i • gg k (i * dgn k + j), gw3 j_1 • gg k (j_1 * dgn k + j)⟫) = …
    congr 1; refine sum2_congr fun a ha b hb => ?_; rw [mem_range] at ha hb
    --> a : ℕ;  ha : a < 3;  b : ℕ;  hb : b < 3
    --> ⊢ ⟪gw3 a • gg k (a * dgn k + j), gw3 b • gg k (b * dgn k + j)⟫ = …
    rw [real_inner_smul_left, real_inner_smul_right, gg_S hk (by nlinarith only [ha, h]) (by nlinarith only [hb, h]), mul_assoc]
  choose! t a b using A
  --> t : ℕ → DF (X × X);  a : ∀ j ∈ range (dgn k), HasT (gg k j) (t j)
  --> b : ∀ j ∈ range (dgn k), ‖t j - (dge k j)⁻¹ • (gg k (dgn k + j) - gg k j)‖ ≤ gfd k j
  refine ⟨_, HasT.sum _ fun j h => (a j h).smul (gc f k v 0 j), ?_⟩
  --> ⊢ ‖∑ i ∈ range (gnn k 0), gc f k v 0 i • t i - Wf f k v 1‖ ≤ fde f k v
  simp only [Wf, gnn, if_true, one_ne_zero, if_false, sum_range_add, ← sum_add_distrib, ← sum_sub_distrib]
  --> ⊢ ‖∑ x ∈ range (dgn k), (gc f k v 0 x • t x - (gc f k v 1 x • gg k x + gc f k v 1 (dgn k + x) • gg k (dgn k + x)))‖ ≤ fde f k v
  refine norm_sum_le_of_le _ fun j h => le_of_eq_of_le ?_ (mul_le_mul_of_nonneg_left (b j h) (abs_nonneg _))
  --> j : ℕ;  h : j ∈ range (dgn k)
  --> ⊢ ‖gc f k v 0 j • t j - (gc f k v 1 j • gg k j + gc f k v 1 (dgn k + j) • gg k (dgn k + j))‖ = |gc0 f k v j| * ‖t j - (dge k j)⁻¹ • (gg k (dgn k + j) - gg k j)‖
  rw [← norm_eq_abs, ← norm_smul]; congr 1; simp [gc_eq, gc_f, mem_range.1 h]; /-> ⊢ gc0 f k v j • t j - (-((gc0 f k v j / dge k j) • gg k j) + (gc0 f k v j / dge k j) • gg k (dgn k + j)) = gc0 f k v j • (t j - …) -/ module
lemma ww_sq (f v) : ‖PK k (tp (mw f k v)) - Wf f k v 0‖ ^ 2 = mn2 f k v := by
  rw [norm_sub_sq_real, ← real_inner_self_eq_norm_sq, ← real_inner_self_eq_norm_sq, ((vk_on hk).pj _).in1, (Wf_pj hk f v 0).in1, lls_ok hk, mn2_eq]; /-> ⊢ dk (nk k) (tp (mw f k v)) (tp (mw f k v)) - 2 * dk (nk k) (tp (mw f k v)) (gpm f k v 0) + lls k f v 0 f v 0 = mn2_f f k v -/ rfl
lemma ww_T (f v) {t} (h : HasT (Wf f k v 0) t) (e : ‖t - Wf f k v 1‖ ≤ fde f k v) : ⟪PK k (tp (mw f k v)) - Wf f k v 0, PT k (tp (mw f k v)) - t⟫ ≤ mtt f k v := by
  have a : mtt f k v = ⟪PK k (tp (mw f k v)), PT k (tp (mw f k v))⟫ - 2 * ⟪PK k (tp (mw f k v)), Wf f k v 1⟫ + ⟪Wf f k v 0, Wf f k v 1⟫ +
      fde f k v * (‖PK k (tp (mw f k v))‖ + ‖PK k (tp (mw f k v)) - Wf f k v 0‖) := by
    rw [← sqrt_sq (norm_nonneg (_ - _)), ww_sq hk, norm_eq_sqrt_real_inner, ((vk_on hk).pj _).in1, (Wf_pj hk f v 1).in1, lls_ok hk, ((o2_GT (kl4 hk) 1).T.pj1 (vk_on hk) _).in1, mtt_eq]; /-> ⊢ mtt_f f k v = dk (dnp (dkl k)) (tp (mw f k v)) (mm (dnp (dkl k)) (lg (dkl k) 1) (tp (tp (mw f k v)))) - 2 * dk (nk k) (tp (mw f k v)) (gpm f k v 1) + lls k f v 0 f v 1 + fde f k v * (√(dk (nk k) (tp (mw f k v)) (tp (mw f k v))) + √(mn2 f k v)) -/ rfl
  have s : ⟪Wf f k v 0, PT k (tp (mw f k v))⟫ = ⟪PK k (tp (mw f k v)), t⟫ := h.symm (HasT.pf _ _ _ _)
  generalize PK k _ = x at *; generalize PT k _ = y at *
  --> x y : DF (X × X)
  --> a : mtt f k v = ⟪x, y⟫ - 2 * ⟪x, Wf f k v 1⟫ + ⟪Wf f k v 0, Wf f k v 1⟫ + fde f k v * (‖x‖ + ‖x - Wf f k v 0‖)
  --> s : ⟪Wf f k v 0, y⟫ = ⟪x, t⟫  ⊢ ⟪x - Wf f k v 0, y - t⟫ ≤ mtt f k v
  have b (z : DF P2) := (abs_le.1 ((abs_real_inner_le_norm z _).trans (mul_le_mul_of_nonneg_left e (norm_nonneg _)))).1
  --> b : ∀ (z : DF P2), -(‖z‖ * fde f k v) ≤ ⟪z, t - Wf f k v 1⟫
  have b1 := b x; have b2 := b (x - Wf f k v 0)
  --> b1 : -(‖x‖ * fde f k v) ≤ ⟪x, t - Wf f k v 1⟫
  --> b2 : -(‖x - Wf f k v 0‖ * fde f k v) ≤ ⟪x - Wf f k v 0, t - Wf f k v 1⟫
  simp only [inner_sub_left, inner_sub_right] at b1 b2 ⊢; /-> b1 : -(‖x‖ * fde f k v) ≤ ⟪x, t⟫ - ⟪x, Wf f k v 1⟫;  b2 : -(‖x - Wf f k v 0‖ * fde f k v) ≤ ⟪x, t⟫ - ⟪Wf f k v 0, t⟫ - (⟪x, Wf f k v 1⟫ - ⟪Wf f k v 0, Wf f k v 1⟫)  ⊢ ⟪x, y⟫ - ⟪Wf f k v 0, y⟫ - (⟪x, t⟫ - ⟪Wf f k v 0, t⟫) ≤ mtt f k v -/ linarith only [a, s, b1, b2]
lemma uu_in (f g) : ⟪uu f k, uu g k⟫ = mu2 f g k := ((vk_on hk).pj _).in1 _
lemma uu_norm (f) : ‖uu f k‖ = √(mu2 f f k) := by rw [norm_eq_sqrt_real_inner, uu_in hk]
lemma mis_le (f) : ‖io dE.V (uu f k + pm (FL (msm 1 f k)) - Wf f k 0 0)‖ ≤ √(mtt f k 0 / dkk k + dkk k / 2 * mn2 f k 0) := by
  obtain ⟨t, a, b⟩ := Wf_T hk f 0; have p := (F_gV k hk).2.2.1
  --> t : DF (X × X);  a : HasT (Wf f k 0 0) t;  b : ‖t - Wf f k 0 1‖ ≤ fde f k 0;  p : 0 < dkk k
  rw [← PK_pad hk, uu, ← map_add, show muu f k + _ = tp (mw f k 0) by rw [mw_eq]; rfl, ← ww_sq hk]
  --> ⊢ ‖(io dE.V) ((PK k) (tp (mw f k 0)) - Wf f k 0 0)‖ ≤ √(mtt f k 0 / dkk k + dkk k / 2 * ‖(PK k) (tp (mw f k 0)) - Wf f k 0 0‖ ^ 2)
  exact le_sqrt_of_sq_le ((((HasT.pf _ _ _ _).sub a).kato.2 _ p).trans (add_le_add (div_le_div_of_nonneg_right (ww_T hk f 0 a b) p.le) le_rfl))
lemma direct_ok {a b} (ha : a < dgn k) (hb : b < dgn k) : ∑ i ∈ ix dns, dwq i.1.natAbs i.2 ^ 2 * ⟪ct (yT i) (gg k a), ct (yT i) (gg k b)⟫ = mdj k a b := by
  rw [mdj_eq, sum_ix]; refine Eq.trans (sum_congr rfl fun m hm => ?_) (sum_ms _)
  --> m : ℤ;  hm : m ∈ ms
  --> ⊢ ∑ i ∈ range (dns m.natAbs), dwq (m, i).1.natAbs (m, i).2 ^ 2 * ⟪(ct (yT (m, i))) (gg k a), (ct (yT (m, i))) (gg k b)⟫ = ∑ p ∈ range (dnp 5 m.natAbs), cnd 0 k 5 m.natAbs p a * mdq k b m.natAbs p (cnd 1 k 5 m.natAbs p a) (cnd 2 k 5 m.natAbs p a)
  simp only [yT, mu, map_sum, map_smul, LinearMap.sum_apply, LinearMap.smul_apply, inner_ss, mdq, yga_eq, yga_f, mul_sum, sum_mul]
  refine Eq.trans (sum_congr rfl fun i _ => sum2_congr fun p hp q hq => ?_) sum_comm_cycle.symm
  --> i : ℕ;  x✝ : i ∈ range (dns m.natAbs);  p : ℕ;  hp : p ∈ range (dnp 5 m.natAbs);  q : ℕ
  --> hq : q ∈ range (dnp 5 m.natAbs)
  --> ⊢ dwq m.natAbs i ^ 2 * ⟪dyy m.natAbs i p • (ct (ov (pr 5 (m, p)))) (gg k a), dyy m.natAbs i q • (ct (ov (pr 5 (m, q)))) (gg k b)⟫ = cnd 0 k 5 m.natAbs p a * (dwq m.natAbs i ^ 2 * dyy m.natAbs i p * dyy m.natAbs i q * cnd 0 k 5 m.natAbs q b * nss m.natAbs (cnd 1 k 5 m.natAbs p a) (cnd 2 k 5 m.natAbs p a) (cnd 1 k 5 m.natAbs q b) (cnd 2 k 5 m.natAbs q b))
  obtain ⟨p1, e1⟩ := gg_ct hk (l := 5) (i := (m, p)) (j := a) (by simp) (mem_ix.2 ⟨mem_ms.1 hm, mem_range.1 hp⟩) (by omega)
  --> p1 : 0 < cnd 1 k 5 (m, p).1.natAbs (m, p).2 a
  --> e1 : (ct (ov (pr 5 (m, p)))) (gg k a) = cnd 0 k 5 (m, p).1.natAbs (m, p).2 a • ov (go (-(m, p).1) (cnd 1 k 5 (m, p).1.natAbs (m, p).2 a) (cnd 2 k 5 (m, p).1.natAbs (m, p).2 a))
  obtain ⟨p2, e2⟩ := gg_ct hk (l := 5) (i := (m, q)) (j := b) (by simp) (mem_ix.2 ⟨mem_ms.1 hm, mem_range.1 hq⟩) (by omega)
  --> p2 : 0 < cnd 1 k 5 (m, q).1.natAbs (m, q).2 b
  --> e2 : (ct (ov (pr 5 (m, q)))) (gg k b) = cnd 0 k 5 (m, q).1.natAbs (m, q).2 b • ov (go (-(m, q).1) (cnd 1 k 5 (m, q).1.natAbs (m, q).2 b) (cnd 2 k 5 (m, q).1.natAbs (m, q).2 b))
  simp only [e1, e2, real_inner_smul_left, real_inner_smul_right]; rw [df_inner, go_S _ _ p1 p2]; simp only [if_true, Complex.ofReal_re, Int.natAbs_neg, nss_eq]; /-> ⊢ dwq m.natAbs i ^ 2 * (dyy m.natAbs i q * (cnd 0 k 5 m.natAbs q b * (dyy m.natAbs i p * (cnd 0 k 5 m.natAbs p a * SS m.natAbs (cnd 1 k 5 m.natAbs p a) (cnd 2 k 5 m.natAbs p a) (cnd 1 k 5 m.natAbs q b) (cnd 2 k 5 m.natAbs q b))))) = cnd 0 k 5 m.natAbs p a * (… * SS m.natAbs (cnd 1 k 5 m.natAbs p a) (cnd 2 k 5 m.natAbs p a) (cnd 1 k 5 m.natAbs q b) (cnd 2 k 5 m.natAbs q b)) -/ ring
lemma mll_ok (f) : ∑ i ∈ ix dns, ‖dwq i.1.natAbs i.2 • (mu (nk k) (mli f k) (fun j => vk k (bar j)) i - ct (yT i) (Wf f k 1 0))‖ ^ 2 = mll f k := by
  simp only [norm_smul, mul_pow, norm_eq_abs, sq_abs, norm_sub_sq_real, mul_add, sum_add_distrib, mll_eq, mll_f]; congr 1
  --> ⊢ ∑ x ∈ ix dns, dwq x.1.natAbs x.2 ^ 2 * (‖mu (nk k) (mli f k) (fun j => vk k (bar j)) x‖ ^ 2 - 2 * ⟪mu (nk k) (mli f k) (fun j => vk k (bar j)) x, (ct (yT x)) (Wf f k 1 0)⟫) = ∑ m ∈ range 20, (if m = 0 then 1 else 2) * ∑ i ∈ range (dns m), dwq m i ^ 2 * ∑ r1 ∈ range (dnp (dkl k) m), mli f k m i r1 * (mli f k m i r1 - 2 * sel f (gpy 0 k m i r1) (gpy 1 k m i r1))
  · refine Eq.trans (sum_congr rfl fun i hi => ?_) (sum_ix' dns _); congr 1
    --> i : Ix;  hi : i ∈ ix dns
    --> ⊢ ‖mu (nk k) (mli f k) (fun j => vk k (bar j)) i‖ ^ 2 - 2 * ⟪mu (nk k) (mli f k) (fun j => vk k (bar j)) i, (ct (yT i)) (Wf f k 1 0)⟫ = ∑ r1 ∈ range (dnp (dkl k) i.1.natAbs), mli f k i.1.natAbs i.2 r1 * (mli f k i.1.natAbs i.2 r1 - 2 * sel f (gpy 0 k i.1.natAbs i.2 r1) (gpy 1 k i.1.natAbs i.2 r1))
    rw [← real_inner_self_eq_norm_sq, ← inner_smul_right, ← inner_sub_right]; nth_rw 1 [mu]; rw [sum_inner]; refine sum_congr rfl fun j hj => ?_
    --> j : ℕ;  hj : j ∈ range (dnp (dkl k) i.1.natAbs)
    --> ⊢ ⟪mli f k i.1.natAbs i.2 j • vk k (bar (i.1, j)), … - 2 • (ct (yT i)) (Wf f k 1 0)⟫ = mli f k i.1.natAbs i.2 j * (mli f k i.1.natAbs i.2 j - 2 * sel f (gpy 0 k i.1.natAbs i.2 j) (gpy 1 k i.1.natAbs i.2 j))
    have mj : (i.1, j) ∈ ix (nk k) := mem_ix.2 ⟨(mem_ix.1 hi).1, mem_range.1 hj⟩
    rw [real_inner_smul_left, inner_sub_right, inner_smul_right, ← tn_ct, df_inner, df_inner, Wf_py hk f i hi _ mj, ((vk_on hk).bar.gm.mul dns (mli f k)).symm _ mj i hi]
    --> ⊢ mli f k i.1.natAbs i.2 j * ((↑(bd (tp (mm (nk k) (mli f k) idm)) (i.1, j) i)).re - 2 * (↑(bd (fun m i j => sel f (gpy 0 k m i j) (gpy 1 k m i j)) i (i.1, j))).re) = …
    simp [bd, tp, mm, idm, mem_range.1 hj]
  --> ⊢ ∑ x ∈ ix dns, dwq x.1.natAbs x.2 ^ 2 * ‖(ct (yT x)) (Wf f k 1 0)‖ ^ 2 = ∑ i ∈ range (dgn k), gc0 f k 1 i * ∑ r2 ∈ range (dgn k), gc0 f k 1 r2 * if r2 ≤ i then mdj k i r2 else mdj k r2 i
  simp only [← real_inner_self_eq_norm_sq, Wf, map_sum, inner_ss, mul_sum]; refine sum_comm_cycle.symm.trans (sum2_congr fun a ha b hb => ?_)
  --> a : ℕ;  ha : a ∈ range (gnn k 0);  b : ℕ;  hb : b ∈ range (gnn k 0)
  --> ⊢ ∑ z ∈ ix dns, dwq z.1.natAbs z.2 ^ 2 * ⟪(ct (yT z)) (gc f k 1 0 a • gg k a), (ct (yT z)) (gc f k 1 0 b • gg k b)⟫ = gc0 f k 1 a * (gc0 f k 1 b * if b ≤ a then mdj k a b else mdj k b a)
  replace ha : a < dgn k := mem_range.1 ha; replace hb : b < dgn k := mem_range.1 hb
  rw [← direct_ok hk ha hb, ← direct_ok hk hb ha]; simp only [real_inner_comm (ct _ (gg k a)), ite_self, mul_sum, map_smul, real_inner_smul_left, real_inner_smul_right, gc_eq, gc_f, if_true]
  --> ⊢ ∑ x ∈ ix dns, dwq x.1.natAbs x.2 ^ 2 * (gc0 f k 1 b * (gc0 f k 1 a * ⟪(ct (yT x)) (gg k a), (ct (yT x)) (gg k b)⟫)) = ∑ i ∈ ix dns, gc0 f k 1 a * (gc0 f k 1 b * (dwq i.1.natAbs i.2 ^ 2 * ⟪(ct (yT i)) (gg k a), (ct (yT i)) (gg k b)⟫))
  congr! 1; /-> x✝ : Ix;  a✝ : x✝ ∈ ix dns  ⊢ dwq x✝.1.natAbs x✝.2 ^ 2 * (gc0 f k 1 b * (gc0 f k 1 a * ⟪(ct (yT x✝)) (gg k a), (ct (yT x✝)) (gg k b)⟫)) = gc0 f k 1 a * (gc0 f k 1 b * (dwq x✝.1.natAbs x✝.2 ^ 2 * ⟪(ct (yT x✝)) (gg k a), (ct (yT x✝)) (gg k b)⟫)) -/ ring
omit hk in
lemma yT_err (w : DF P2) : ∑ i ∈ ix dns, ‖ct (dwq i.1.natAbs i.2 • (oT (chi i) - yT i)) w‖ ^ 2 ≤ (cOP * ‖w‖) ^ 2 := by
  refine bessel_op (g := fun m i j => dwq m i * dwq m j * yer m i j) (by norm_num [cOP]) (fun i hi j hj => ?_) F_yP w
  --> i : Ix;  hi : i ∈ ix dns;  j : Ix;  hj : j ∈ ix dns
  --> ⊢ cip w1 … (dwq j.1.natAbs j.2 • (oT (chi j) - yT j)) = ↑(bd (fun m i j => dwq m i * dwq m j * yer m i j) i j)
  have a := ((pgs_GT 2 (l := 4) (by simp)).mul2 dns dns (dcx 5) (dcx 5)).T2 i hi j hj
  --> a : cip w1 ((fun i => oT (mu (dnp 4) (dcx 5) (pr 4) i)) i) ((fun i => oT (mu (dnp 4) (dcx 5) (pr 4) i)) j) = ↑(bd (mm (dnp 4) (dcx 5) (mm (dnp 4) (dcx 5) (pgs 4 2))) i j)
  have b := (((pg_GT 1 (l := 5) (k := 4) (by simp) (by simp)).symm.mul2 dns dns (dcx 5) dyy).symm).T
  --> b : Gm w1 dns dns (fun i => ov (mu (dnp 5) dyy (pr 5) i)) (fun i => oT (mu (dnp 4) (dcx 5) (pr 4) i)) (tp (mm (dnp 4) (dcx 5) (mm (dnp 5) dyy (tp (pg 5 4 1)))))
  have c := ((pgs_GT 0 (l := 5) (by simp)).mul2 dns dns dyy dyy).S i hi j hj
  --> c : cip w1 ((fun i => ov (mu (dnp 5) dyy (pr 5) i)) i) ((fun i => ov (mu (dnp 5) dyy (pr 5) i)) j) = ↑(bd (mm (dnp 5) dyy (mm (dnp 5) dyy (pgs 5 0))) i j)
  simp only [smul_cip, cip_smul, cip_sub, sub_cip, chi, yT, a, c, b i hi j hj, b.symm i hi j hj]; norm_cast
  --> ⊢ dwq j.1.natAbs j.2 * (dwq i.1.natAbs i.2 * (bd (mm (dnp 4) (dcx 5) (mm (dnp 4) (dcx 5) (pgs 4 2))) i j - bd (tp (mm (dnp 4) (dcx 5) (mm (dnp 5) dyy (tp (pg 5 4 1))))) i j) - dwq i.1.natAbs i.2 * (bd (tp (tp (mm (dnp 4) (dcx 5) (mm (dnp 5) dyy (tp (pg 5 4 1)))))) i j - bd (mm (dnp 5) dyy (mm (dnp 5) dyy (pgs 5 0))) i j)) = bd … i j
  by_cases e : i.1 = j.1 <;> simp only [bd, e, if_true, if_false, yer, yxt_eq, yxt_f, lyh_eq, lyh_f, lyp_eq, lyp_f, yys_eq, yys_f, mm, tp] <;> ring

noncomputable def hp (w t c : DF P2) := ⟪t, c⟫ - ∑ A ∈ range 5, Zs A * ⟪io (wN A) w, io (wN A) c⟫
omit hk in
lemma lg_sy (l t m i j : ℕ) : lg l t m i j = lg l t m j i := by
  simp only [lg_eq, lg_f]; rcases lt_trichotomy i j with h | rfl | h
  --> h : i < j
  --> ⊢ (if j ≤ i then lgt l t m i j else lgt l t m j i) = if i ≤ j then lgt l t m j i else lgt l t m i j
  · rw [if_neg h.not_ge, if_pos h.le]
  --> ⊢ (if i ≤ i then lgt l t m i i else lgt l t m i i) = if i ≤ i then lgt l t m i i else lgt l t m i i
  · rfl
  --> h : j < i
  --> ⊢ (if j ≤ i then lgt l t m i j else lgt l t m j i) = if i ≤ j then lgt l t m j i else lgt l t m i j
  · rw [if_neg h.not_ge, if_pos h.le]
lemma major (f) : ∃ (w t ζ δ : DF P2) (σ : ℕ → DF P2), HasT w t ∧ ⟪w, t⟫ ≤ mtt f k 1 ∧ ‖w‖ ^ 2 = mn2 f k 1 ∧ ∑ A ∈ range 5, Zs A * ‖io (wN A) (σ A)‖ ^ 2 = mvv f k ∧
    ∑ i ∈ ix dns, dwq i.1.natAbs i.2 ^ 2 * ‖ct (oT (chi i)) w - ∑ A ∈ range 5, Zs A • ctw (dN (Rs A)).V (ov (chi i)) (σ A)‖ ^ 2 ≤ (√(mll f k) + cOP * √(mn2 f k 1)) ^ 2 ∧
    ‖δ‖ ≤ fde f k 1 ∧ ‖ζ‖ ^ 2 = mze f k ∧ (∀ p ∈ R0, cip w1 (pp ph p) ζ = 0) ∧ ∀ c, sw c = c →
    hp (PK k (tp (mU f k))) (PT k (tp (mU f k))) c + ⟪(dep k / 2) • uu f k - (a1 f * cLAM * (dgk k - cCO) / 2) • uu 0 k - Wf f k 1 1 - pm (FL (mzs f k)), c⟫ =
    (⟪t, c⟫ - ∑ A ∈ range 5, Zs A * ⟪io (wN A) (σ A), io (wN A) c⟫) + ⟪δ, c⟫ + ⟪ζ, c⟫ := by
  obtain ⟨t, ta, tb⟩ := Wf_T hk f 1; have o := vk_on hk; have G := o2_GT (kl4 hk); have l7 : dkl k < 7 := by linarith [kl4 hk]
  --> t : DF (X × X);  ta : HasT (Wf f k 1 0) t;  tb : ‖t - Wf f k 1 1‖ ≤ fde f k 1
  --> o : ON (ix (nk k)) (vk k)
  --> G : ∀ (t : ℕ), GT t (dnp (dkl k)) (dnp (dkl k)) (o2 (dkl k)) (o2 (dkl k)) (lg (dkl k) t)
  have pD : Pj w1 (nk k) (nk k) (vk k) (vk k) (PT k (tp (mD f k))) (mtd f k) := by rw [mtd_eq]; /-> ⊢ Pj w1 (nk k) (nk k) (vk k) (vk k) ((PT k) (tp (mD f k))) (mtd_f f k) -/ exact (G 1).T.pj1 o _
  refine ⟨_, _, PT k (tp (mD f k)) - PK k (mtd f k - mzo f k), _, fun A => PK k (tp (mU f k)) - (dN (Rs A)).l.m (PF (nk k) (mu (nk k) (lg (dkl k) (3 + A)) (vk k)) (vk k) (tp (mU f k))),
    (HasT.pf _ _ _ _).sub ta, ww_T hk f 1 ta tb, ww_sq hk f 1, ?_, ?_, tb, ?_, fun p hp => ?_, fun c hc => ?_⟩
  --> ⊢ ∑ A ∈ range 5, Zs A * ‖(io (wN A)) ((fun A => (PK k) (tp (mU f k)) - (dN (Rs A)).l.m ((PF (nk k) (mu (nk k) (lg (dkl k) (3 + A)) (vk k)) (vk k)) (tp (mU f k)))) A)‖ ^ 2 = mvv f k
  · obtain ⟨L, hL⟩ : ∃ L : Mat →ₗ[ℝ] ℝ, ∀ g, dk (nk k) (tp (mU f k)) (mm (nk k) g (tp (tp (mU f k)))) = L g :=
      ⟨⟨⟨fun g => dk (nk k) (tp (mU f k)) (mm (nk k) g (tp (tp (mU f k)))), by intros; /-> x✝ y✝ : Mat  ⊢ dk (nk k) (tp (mU f k)) (mm (nk k) (x✝ + y✝) (tp (tp (mU f k)))) = dk (nk k) (tp (mU f k)) (mm (nk k) x✝ (tp (tp (mU f k)))) + dk (nk k) (tp (mU f k)) (mm (nk k) y✝ (tp (tp (mU f k)))) -/ simp only [dk_eq, mm, Pi.add_apply, add_mul, mul_add, sum_add_distrib]⟩,
        by intros; simp only [dk_eq, mm, Pi.smul_apply, smul_eq_mul, mul_sum, RingHom.id_apply]; congr! 4; ring⟩, fun _ => rfl⟩
    rw [show mvv f k = L (lgv (dkl k)) by rw [← hL, mvv_eq]; rfl, show lgv (dkl k) = ∑ A ∈ range 5, Zs A • (mm (nk k) (lg (dkl k) (3 + A)) (mm (nk k) (lg (dkl k) (3 + A)) (lg (dkl k) (8 + A))) - lg (dkl k) (3 + A)) by
      ext; simp only [lgv_eq, lgv_f, lvr_eq, Finset.sum_apply]; rfl, map_sum]
    --> ⊢ … = ∑ x ∈ range 5, L (Zs x • (mm (nk k) (lg (dkl k) (3 + x)) (mm (nk k) (lg (dkl k) (3 + x)) (lg (dkl k) (8 + x))) - lg (dkl k) (3 + x)))
    refine sum_congr rfl fun A hA => ?_; rw [mem_range] at hA
    --> A : ℕ;  hA : A < 5
    --> ⊢ … = L (Zs A • (mm (nk k) (lg (dkl k) (3 + A)) (mm (nk k) (lg (dkl k) (3 + A)) (lg (dkl k) (8 + A))) - lg (dkl k) (3 + A)))
    rw [wN_res, (((G _).V hA).pj o _).io, ((((G _).R hA).mul2 _ _ _ _).pj o _).io, real_inner_comm,
      (((o.gm.mul (nk k) (lg (dkl k) (3 + A))).congr (g' := lg (dkl k) (3 + A)) fun m _ i _ j hj => by simp [mm, idm, hj]).pj1 o _).in1]
    --> ⊢ Zs A * (dk (dnp (dkl k)) (tp (mU f k)) (mm (dnp (dkl k)) (lg (dkl k) (3 + A)) (tp (tp (mU f k)))) - 2 * dk (nk k) (tp (mU f k)) (mm (nk k) (lg (dkl k) (3 + A)) (tp (tp (mU f k)))) + dk (nk k) (tp (mU f k)) (mm (nk k) (mm (dnp (dkl k)) (lg (dkl k) (3 + A)) (mm (dnp (dkl k)) (lg (dkl k) (3 + A)) (lg (dkl k) (8 + A)))) (tp (tp (mU f k))))) = …
    simp only [hL, map_smul, map_sub, smul_eq_mul]; /-> ⊢ Zs A * (L (lg (dkl k) (3 + A)) - 2 * L (lg (dkl k) (3 + A)) + L …) = Zs A * (L (mm (nk k) (lg (dkl k) (3 + A)) …) - L (lg (dkl k) (3 + A))) -/ ring
  --> ⊢ ∑ i ∈ ix dns, dwq i.1.natAbs i.2 ^ 2 * ‖(ct (oT (chi i))) ((PF (nk k) (fun i => ov (o2 (dkl k) i)) (vk k)) (tp (mw f k 1)) - Wf f k 1 0) - ∑ A ∈ range 5, Zs A • ((ctw (dN (Rs A)).V) (ov (chi i))) ((fun A => (PK k) (tp (mU f k)) - (dN (Rs A)).l.m ((PF (nk k) (mu (nk k) (lg (dkl k) (3 + A)) (vk k)) (vk k)) (tp (mU f k)))) A)‖ ^ 2 ≤ …
  · refine le_of_eq_of_le (sum_congr rfl fun i hi => ?_) ((mink (ix dns) (fun i => dwq i.1.natAbs i.2 • (mu (nk k) (mli f k) (fun j => vk k (bar j)) i - ct (yT i) (Wf f k 1 0)))
      fun i => ct (dwq i.1.natAbs i.2 • (oT (chi i) - yT i)) (PK k (tp (mw f k 1)) - Wf f k 1 0)).trans ?_)
    swap
    --> ⊢ (√(∑ i ∈ ix dns, ‖dwq i.1.natAbs i.2 • (mu (nk k) (mli f k) (fun j => vk k (bar j)) i - (ct (yT i)) (Wf f k 1 0))‖ ^ 2) + √(∑ i ∈ ix dns, ‖(ct (dwq i.1.natAbs i.2 • (oT (chi i) - yT i))) ((PK k) (tp (mw f k 1)) - Wf f k 1 0)‖ ^ 2)) ^ 2 ≤ …
    · rw [mll_ok hk, ← ww_sq hk, sqrt_sq (norm_nonneg _)]
      --> ⊢ (√(mll f k) + …) ^ 2 ≤ (√(mll f k) + cOP * ‖(PK k) (tp (mw f k 1)) - Wf f k 1 0‖) ^ 2
      exact pow_le_pow_left₀ (by positivity) (add_le_add le_rfl ((sqrt_le_left (mul_nonneg (by norm_num [cOP]) (norm_nonneg _))).2 (yT_err _))) 2
    --> i : Ix;  hi : i ∈ ix dns
    --> ⊢ … = ‖dwq i.1.natAbs i.2 • (mu (nk k) (mli f k) (fun j => vk k (bar j)) i - (ct (yT i)) (Wf f k 1 0)) + (ct (dwq i.1.natAbs i.2 • (oT (chi i) - yT i))) ((PK k) (tp (mw f k 1)) - Wf f k 1 0)‖ ^ 2
    rw [map_smul, LinearMap.smul_apply, ← smul_add, norm_smul, mul_pow, norm_eq_abs, sq_abs]; congr 3
    --> ⊢ … = … - (ct (yT i)) (Wf f k 1 0) + (ct (oT (chi i) - yT i)) …
    have XX (t) := ((pg_GT t l7 (k := 4) (by simp)).mul2 (nk k) dns (lc (dkl k)) (dcx 5)).symm
    --> XX : ∀ (t : ℕ), GT t dns (nk k) (mu (dnp 4) (dcx 5) (pr 4)) (mu (dnp (dkl k)) (lc (dkl k)) (pr (dkl k))) (tp (mm (dnp (dkl k)) (lc (dkl k)) (mm (dnp 4) (dcx 5) (pg (dkl k) 4 t))))
    have y : Gm w1 dns (nk k) yT (vk k) (lys (dkl k)) := by
      rw [lys_eq]; unfold lys_f; rw [lyh_eq]; unfold lyh_f; rw [lyp_eq]; unfold lyp_f; rw [if_neg (kl4 hk).ne]
      --> ⊢ Gm w1 dns (nk k) yT (vk k) fun m i j => ∑ r1 ∈ range (dnp (dkl k) m), lc (dkl k) m j r1 * ∑ r1_1 ∈ range (dnp 5 m), dyy m i r1_1 * pg 5 (dkl k) 0 m r1_1 r1
      exact ((pg_GT 0 (l := 5) (by simp) l7).symm.mul2 (nk k) dns (lc (dkl k)) dyy).symm.S
    have m (A) (a : DF X) (e : DF P2) : ctw (dN (Rs A)).V a ((dN (Rs A)).l.m e) = ct a e := DF.ext fun y => integral_congr_ae ((dN (Rs A)).ae.mono fun x hx => by
      --> A : ℕ;  a : DF X;  e : DF P2;  y x : X;  hx : (dN (Rs A)).r x ≠ 0
      --> ⊢ (fun x => ↑((dN (Rs A)).V.w x) * ((starRingEnd ℂ) (a x) * (sl ((dN (Rs A)).l.m e) y) x)) x = (fun x => ↑(w1.w x) * ((starRingEnd ℂ) (a x) * (sl e y) x)) x
      have : (‖x - ez (Rs A)‖ : ℂ) ≠ 0 := Complex.ofReal_ne_zero.2 hx
      simp [Ds.l]; /-> ⊢ (↑‖x - ez (Rs A)‖)⁻¹ * ((starRingEnd ℂ) (a x) * (↑‖x - ez (Rs A)‖ * e (x, y))) = (starRingEnd ℂ) (a x) * e (x, y) -/ field_simp)
    obtain ⟨L, hL⟩ : ∃ L : Mat →ₗ[ℝ] DF Space, ∀ g, mu (nk k) (mm (nk k) g (tp (tp (mU f k)))) (fun j => vk k (bar j)) i = L g :=
      ⟨⟨⟨fun g => mu (nk k) (mm (nk k) g (tp (tp (mU f k)))) (fun j => vk k (bar j)) i, by intros; /-> x✝ y✝ : Mat  ⊢ mu (nk k) (mm (nk k) (x✝ + y✝) (tp (tp (mU f k)))) (fun j => vk k (bar j)) i = mu (nk k) (mm (nk k) x✝ (tp (tp (mU f k)))) (fun j => vk k (bar j)) i + mu (nk k) (mm (nk k) y✝ (tp (tp (mU f k)))) (fun j => vk k (bar j)) i -/ simp only [mu, mm, Pi.add_apply, add_mul, add_smul, sum_add_distrib]⟩,
        by intros; simp only [mu, mm, Pi.smul_apply, smul_eq_mul, mul_assoc, ← mul_sum, mul_smul, smul_sum, RingHom.id_apply]⟩, fun _ => rfl⟩
    have e1 : mu (nk k) (mli f k) (fun j => vk k (bar j)) i = ct (yT i) (PK k (tp (mw f k 1))) - L (llv (dkl k)) := by
      rw [y.ctPF _ hi, ← hL, mli_eq]; simp only [mu, ← sum_sub_distrib, ← sub_smul]; /-> ⊢ ∑ x ∈ range (nk k i.1.natAbs), mli_f f k i.1.natAbs i.2 x • vk k (bar (i.1, x)) = ∑ x ∈ range (nk k i.1.natAbs), (mm (nk k) (lys (dkl k)) (tp (tp (mw f k 1))) i.1.natAbs i.2 x - mm (nk k) (llv (dkl k)) (tp (tp (mU f k))) i.1.natAbs i.2 x) • vk k (bar (i.1, x)) -/ rfl
    have e2 (A) (hA : A ∈ range 5) : ctw (dN (Rs A)).V (ov (chi i)) (PK k (tp (mU f k))) = _ := (((XX _).V (mem_range.1 hA)).ctPF _ hi).trans (hL _)
    --> e2 : ∀ A ∈ range 5, ((ctw (dN (Rs A)).V) (ov (chi i))) ((PK k) (tp (mU f k))) = L (tp (mm (dnp (dkl k)) (lc (dkl k)) (mm (dnp 4) (dcx 5) (pg (dkl k) 4 (3 + A)))))
    have e3 (A) : ct (ov (chi i)) (PF (nk k) (mu (nk k) (lg (dkl k) (3 + A)) (vk k)) (vk k) (tp (mU f k))) = _ := (((XX 0).S.mul (nk k) (lg (dkl k) (3 + A))).symm.ctPF _ hi).trans (hL _)
    --> e3 : ∀ (A : ℕ), (ct (ov (chi i))) ((PF (nk k) (mu (nk k) (lg (dkl k) (3 + A)) (vk k)) (vk k)) (tp (mU f k))) = L (tp (mm (nk k) (lg (dkl k) (3 + A)) (tp (mm (dnp (dkl k)) (lc (dkl k)) (mm (dnp 4) (dcx 5) (pg (dkl k) 4 0))))))
    conv_lhs => arg 2; simp +contextual only [map_sub (ctw _ _), m, e2, e3, ← map_sub L, ← map_smul L, ← map_sum L]
    --> ⊢ … - L (∑ x ∈ range 5, Zs x • (tp (mm (dnp (dkl k)) (lc (dkl k)) (mm (dnp 4) (dcx 5) (pg (dkl k) 4 (3 + x)))) - tp (mm (nk k) (lg (dkl k) (3 + x)) (tp (mm (dnp (dkl k)) (lc (dkl k)) (mm (dnp 4) (dcx 5) (pg (dkl k) 4 0))))))) = …
    rw [e1]
    --> ⊢ … = (ct (yT i)) ((PK k) (tp (mw f k 1))) - L (llv (dkl k)) - (ct (yT i)) (Wf f k 1 0) + …
    simp only [map_sub (ct _), map_sub ct, LinearMap.sub_apply]
    --> ⊢ (ct (oT (chi i))) (… (tp (mw f k 1))) - (ct (oT (chi i))) (Wf f k 1 0) - … = … + ((ct (oT (chi i))) ((PK k) (tp (mw f k 1))) - (ct (oT (chi i))) (Wf f k 1 0) - ((ct (yT i)) ((PK k) (tp (mw f k 1))) - (ct (yT i)) (Wf f k 1 0)))
    refine Eq.trans (b := ct (oT (chi i)) (PK k (tp (mw f k 1))) - ct (oT (chi i)) (Wf f k 1 0) - L (llv (dkl k))) ?_ (by abel); congr 2; ext m a b
    --> m a b : ℕ  ⊢ … m a b = llv (dkl k) m a b
    simp only [Finset.sum_apply, Pi.smul_apply, Pi.sub_apply, smul_eq_mul, mul_sub, sum_sub_distrib, llv_eq, llv_f, lxg_eq, lxg_f, lxh_eq, lxh_f, lxp_eq, lxp_f, lvv_eq, lvv_f, mm, tp, one_ne_zero, if_true, if_false, zs_eq]
    congr 1
    --> ⊢ ∑ x ∈ range 5, Zs x * ∑ p ∈ range (dnp (dkl k) m), lc (dkl k) m b p * ∑ p_1 ∈ range (dnp 4 m), dcx 5 m a p_1 * pg (dkl k) 4 (3 + x) m p p_1 = ∑ x ∈ range (dnp (dkl k) m), lc (dkl k) m b x * ∑ x_1 ∈ range (dnp 4 m), dcx 5 m a x_1 * ∑ A ∈ range 5, Zs A * pg (dkl k) 4 (3 + A) m x x_1
    · simp only [mul_sum]; refine Eq.trans ?_ sum_comm_cycle.symm; congr! 3; /-> a✝² : x✝² ∈ range 5;  a✝¹ : x✝¹ ∈ range (dnp (dkl k) m);  a✝ : x✝ ∈ range (dnp 4 m)  ⊢ Zs x✝² * (lc (dkl k) m b x✝¹ * (dcx 5 m a x✝ * pg (dkl k) 4 (3 + x✝²) m x✝¹ x✝)) = lc (dkl k) m b x✝¹ * (dcx 5 m a x✝ * (Zs x✝² * pg (dkl k) 4 (3 + x✝²) m x✝¹ x✝)) -/ ring
    --> ⊢ ∑ x ∈ range 5, Zs x * ∑ p ∈ range (nk k m), lg (dkl k) (3 + x) m b p * ∑ p_1 ∈ range (dnp (dkl k) m), lc (dkl k) m p p_1 * ∑ p ∈ range (dnp 4 m), dcx 5 m a p * pg (dkl k) 4 0 m p_1 p = ∑ x ∈ range (dnp (dkl k) m), (∑ x_1 ∈ range (dnp (dkl k) m), lc (dkl k) m x x_1 * ∑ x ∈ range (dnp 4 m), dcx 5 m a x * pg (dkl k) 4 0 m x_1 x) * ∑ A ∈ range 5, Zs A * lg (dkl k) (3 + A) m x b
    · simp only [mul_sum _ _ (Zs _), mul_sum (range 5)]; rw [sum_comm]; congr! 2; rw [lg_sy]; /-> a✝¹ : x✝¹ ∈ range (dnp (dkl k) m);  a✝ : x✝ ∈ range 5  ⊢ Zs x✝ * (lg (dkl k) (3 + x✝) m x✝¹ b * ∑ p ∈ range (dnp (dkl k) m), lc (dkl k) m x✝¹ p * ∑ p_1 ∈ range (dnp 4 m), dcx 5 m a p_1 * pg (dkl k) 4 0 m p p_1) = (∑ x ∈ range (dnp (dkl k) m), lc (dkl k) m x✝¹ x * ∑ x_1 ∈ range (dnp 4 m), dcx 5 m a x_1 * pg (dkl k) 4 0 m x x_1) * (Zs x✝ * lg (dkl k) (3 + x✝) m x✝¹ b) -/ ring
  --> ⊢ ‖(PT k) (tp (mD f k)) - (PK k) (mtd f k - mzo f k)‖ ^ 2 = mze f k
  · rw [norm_sub_sq_real, ← real_inner_self_eq_norm_sq, ← real_inner_self_eq_norm_sq, real_inner_comm (PK k _), map_sub]
    --> ⊢ ⟪(PT k) (tp (mD f k)), (PT k) (tp (mD f k))⟫ - 2 * ⟪(PK k) (mtd f k) - (PK k) (mzo f k), (PT k) (tp (mD f k))⟫ + ⟪(PK k) (mtd f k) - (PK k) (mzo f k), (PK k) (mtd f k) - (PK k) (mzo f k)⟫ = mze f k
    simp only [inner_sub_left, inner_sub_right, real_inner_comm (PK k (mzo f k)) (PK k (mtd f k))]
    --> ⊢ … - 2 * (⟪(PK k) (mtd f k), (PT k) (tp (mD f k))⟫ - ⟪(PK k) (mzo f k), (PT k) (tp (mD f k))⟫) + (⟪(PK k) (mtd f k), (PK k) (mtd f k)⟫ - ⟪(PK k) (mzo f k), (PK k) (mtd f k)⟫ - (⟪(PK k) (mzo f k), (PK k) (mtd f k)⟫ - ⟪(PK k) (mzo f k), (PK k) (mzo f k)⟫)) = mze f k
    rw [((G 2).T2.pj1 o _).in1]; simp only [pD.in1, (o.pj _).in1]
    --> ⊢ dk (dnp (dkl k)) (tp (mD f k)) (mm (dnp (dkl k)) (lg (dkl k) 2) (tp (tp (mD f k)))) - 2 * (dk (nk k) (mtd f k) (mtd f k) - dk (nk k) (mzo f k) (mtd f k)) + (dk (nk k) (mtd f k) (mtd f k) - dk (nk k) (mzo f k) (mtd f k) - (dk (nk k) (mzo f k) (mtd f k) - dk (nk k) (mzo f k) (mzo f k))) = mze f k
    rw [show mze f k = dk (nk k) (tp (mD f k)) (mm (nk k) (lg (dkl k) 2) (tp (tp (mD f k)))) - dk (nk k) (mtd f k) (mtd f k) + dk (nk k) (mzo f k) (mzo f k) by rw [mze_eq]; rfl]; /-> ⊢ … = dk (nk k) (tp (mD f k)) (mm (nk k) (lg (dkl k) 2) (tp (tp (mD f k)))) - dk (nk k) (mtd f k) (mtd f k) + dk (nk k) (mzo f k) (mzo f k) -/ ring
  --> p : ℕ × ℕ;  hp : p ∈ R0  ⊢ cip w1 (pp ph p) ((PT k) (tp (mD f k)) - (PK k) (mtd f k - mzo f k)) = 0
  · obtain ⟨a, b⟩ := mR.1 (R0_le hp)
    --> a : p.1 < nM;  b : p.2 < nM
    rw [(pD.sub (o.pj _)).pfk hk _ a _ b, sub_sub_cancel, FL]; split_ifs; swap; /-> h✝ : ¬fom p.1 + fom p.2 = 8  ⊢ ↑0 = 0 -/ rfl
    --> h✝ : fom p.1 + fom p.2 = 8  ⊢ ↑(mzo f k (fam p.1) (fol p.1) (fol p.2)) = 0
    rw [mzo, if_pos ⟨(flat1.a _ a).2.1, by rw [show fam p.1 = fab (fom p.2) by unfold fam fab; omega]; exact (flat1.a _ b).2.1⟩]; /-> ⊢ ↑0 = 0 -/ rfl
  --> c : DF (X × X);  hc : sw c = c
  --> ⊢ … = ⟪(PF (nk k) (fun i => oT (o2 (dkl k) i)) (vk k)) (tp (mw f k 1)) - t, c⟫ - ∑ A ∈ range 5, Zs A * ⟪(io (wN A)) ((fun A => (PK k) (tp (mU f k)) - (dN (Rs A)).l.m ((PF (nk k) (mu (nk k) (lg (dkl k) (3 + A)) (vk k)) (vk k)) (tp (mU f k)))) A), (io (wN A)) c⟫ + ⟪t - Wf f k 1 1, c⟫ + ⟪(PT k) (tp (mD f k)) - (PK k) (mtd f k - mzo f k), c⟫
  have e1 : PT k (tp (mw f k 1)) = PT k (tp (mU f k)) - PT k (tp (mD f k)) := by rw [← map_sub, mw_eq]; /-> ⊢ (PT k) (tp (mw_f f k 1)) = (PT k) (tp (mU f k) - tp (mD f k)) -/ rfl
  have e2 : PK k (mzz f k) = PK k (mtd f k) - ∑ A ∈ range 5, Zs A • PF (nk k) (mu (nk k) (lg (dkl k) (3 + A)) (vk k)) (vk k) (tp (mU f k)) + (dep k / 2) • uu f k - (a1 f * cLAM * (dgk k - cCO) / 2) • uu 0 k := by
    simp only [PF_mu, uu, ← map_smul, ← map_sum, ← map_sub, ← map_add]; refine PF_congr fun m hm i hi j _ => ?_
    --> m : ℕ;  hm : m < 20;  i : ℕ;  hi : i < nk k m;  j : ℕ;  x✝ : j < nk k m
    --> ⊢ mzz f k m i j = (mtd f k - ∑ x ∈ range 5, Zs x • tp (mm (nk k) (tp (tp (mU f k))) (tp (lg (dkl k) (3 + x)))) + (dep k / 2) • muu f k - (a1 f * cLAM * (dgk k - cCO) / 2) • muu 0 k) m i j
    simp only [mzz_eq, mzz_f, Pi.sub_apply, Pi.add_apply, Pi.smul_apply, smul_eq_mul, Finset.sum_apply, a1, lvv_eq, lvv_f, sum_mul, mm, tp, mul_sum]; congr 3
    --> ⊢ ∑ x ∈ range (dnp (dkl k) m), ∑ i_1 ∈ range 5, zs i_1 * lg (dkl k) (3 + i_1) m i x * mU f k m j x = ∑ c ∈ range 5, ∑ i_1 ∈ range (nk k m), Zs c * (mU f k m j i_1 * lg (dkl k) (3 + c) m i_1 i)
    rw [sum_comm]; /-> ⊢ ∑ y ∈ range 5, ∑ x ∈ range (dnp (dkl k) m), zs y * lg (dkl k) (3 + y) m i x * mU f k m j x = … -/ exact sum2_congr fun A _ r hr => by rw [(G _).sy hm hi (mem_range.1 hr), zs_eq]; /-> A : ℕ;  x✝ : A ∈ range 5;  r : ℕ;  hr : r ∈ range (dnp (dkl k) m)  ⊢ Zs A * lg (dkl k) (3 + A) m r i * mU f k m j r = Zs A * (mU f k m j r * lg (dkl k) (3 + A) m r i) -/ ring
  have e3 : PK k (mzz f k) + sw (PK k (mzz f k)) = (2:ℝ) • (PK k (mzo f k) + pm (FL (mzs f k))) := by
    rw [← PK_pad hk, PF_sw, ← map_add, ← map_add, ← map_smul]; congr 1; ext m i j
    --> m i j : ℕ
    --> ⊢ (mzz f k + tp (mzz f k)) m i j = (2 • (mzo f k + fun m i j => if i < dno m ∧ j < dno m then mzs f k m i j else 0)) m i j
    simp only [Pi.add_apply, Pi.smul_apply, smul_eq_mul, tp, mzo, mzs]; /-> ⊢ mzz f k m i j + mzz f k m j i = 2 * ((if i < dno m ∧ j < dno m then 0 else (mzz f k m i j + mzz f k m j i) / 2) + if i < dno m ∧ j < dno m then (mzz f k m i j + mzz f k m j i) / 2 else 0) -/ split_ifs <;> ring
  replace e3 := congrArg (⟪·, c⟫) e3; replace e2 := congrArg (⟪·, c⟫) e2
  --> e3 : ⟪(PK k) (mzz f k) + sw ((PK k) (mzz f k)), c⟫ = ⟪2 • ((PK k) (mzo f k) + pm (FL (mzs f k))), c⟫
  --> e2 : ⟪(PK k) (mzz f k), c⟫ = ⟪…, c⟫
  have e4 := sw_inner (PK k (mzz f k)) c; rw [hc] at e4
  --> e4 : ⟪sw ((PK k) (mzz f k)), c⟫ = ⟪(PK k) (mzz f k), c⟫
  have m (A g) : ⟪io (wN A) ((dN (Rs A)).l.m g), io (wN A) c⟫ = ⟪g, c⟫ := by rw [real_inner_comm, wN_m, real_inner_comm]
  simp only [hp, e1, map_sub, inner_add_left, inner_sub_left, real_inner_smul_left, sum_inner, m, mul_sub (Zs _), sum_sub_distrib] at e2 e3 ⊢
  --> e2 : ⟪(PK k) (mzz f k), c⟫ = ⟪(PK k) (mtd f k), c⟫ - ∑ x ∈ range 5, Zs x * ⟪(PF (nk k) (mu (nk k) (lg (dkl k) (3 + x)) (vk k)) (vk k)) (tp (mU f k)), c⟫ + dep k / 2 * ⟪uu f k, c⟫ - a1 f * cLAM * (dgk k - cCO) / 2 * ⟪uu 0 k, c⟫
  --> e3 : ⟪(PK k) (mzz f k), c⟫ + ⟪sw ((PK k) (mzz f k)), c⟫ = 2 * (⟪(PK k) (mzo f k), c⟫ + ⟪pm (FL (mzs f k)), c⟫)
  --> ⊢ (long)
  linear_combination e3 / 2 - e2 - e4 / 2
end
lemma muu_symm (f k) : tp (muu f k) = muu f k := by rw [muu_eq]; ext m i j; /-> m i j : ℕ  ⊢ tp (muu_f f k) m i j = muu_f f k m i j -/ simp only [tp, muu_f, max_comm i, min_comm i]
lemma uu_sw (f k) : sw (uu f k) = uu f k := by rw [uu, PF_sw, muu_symm]
lemma uu_lin (f k) : uu f k = a0 f • uu 0 k + a1 f • uu 1 k := by
  simp only [uu, ← map_smul, ← map_add]; congr 1; ext m i j
  --> m i j : ℕ  ⊢ muu f k m i j = (a0 f • muu 0 k + a1 f • muu 1 k) m i j
  simp only [Pi.add_apply, Pi.smul_apply, smul_eq_mul, muu_eq, muu_f, sel_eq f]; /-> ⊢ (if dn0 m ≤ min i j ∧ dno m ≤ max i j then a0 f * duu 0 k m (max i j) (min i j) + a1 f * duu 1 k m (max i j) (min i j) else 0) = (a0 f * if dn0 m ≤ min i j ∧ dno m ≤ max i j then sel 0 (duu 0 k m (max i j) (min i j)) (duu 1 k m (max i j) (min i j)) else 0) + a1 f * if dn0 m ≤ min i j ∧ dno m ≤ max i j then sel 1 (duu 0 k m (max i j) (min i j)) (duu 1 k m (max i j) (min i j)) else 0 -/ split_ifs <;> simp [sel]
end QC
end

noncomputable section
namespace QC
open MeasureTheory ComplexConjugate Real Finset
open scoped RealInnerProductSpace
set_option maxHeartbeats 3000000
open Numerics
variable [Fact Facts]
attribute [local irreducible] nM n0M nB nS nN nE nT nI
variable {V : Type} [AddCommGroup V] [Module ℝ V]
noncomputable def sn (s : ℕ) : ℝ := if s = 1 then -1 else 1
lemma sg_eq (s x) : sg s x = sn s * x := by unfold sg sn; /-> ⊢ (if s = 1 then -x else x) = (if s = 1 then -1 else 1) * x -/ split_ifs <;> ring
lemma sn_sq (s) : sn s * sn s = 1 := by unfold sn; /-> ⊢ ((if s = 1 then -1 else 1) * if s = 1 then -1 else 1) = 1 -/ split_ifs <;> ring
lemma rg_symm (a b) : rg b a = rg a b := by rw [rg, rg, max_comm, min_comm]
lemma rr_eq (x y) : rr x y = ((x : ℝ) - y) * cQS := ite_eq_right_iff.2 fun h => by simp [h]
lemma rr2_eq (x y) : rr2 x y = ((x : ℝ) - y) * cQS / 2 := ite_eq_right_iff.2 fun h => by simp [h]
lemma tP_a (f a b c d) : tP f b a c d = tP f a b c d := by simp only [tP, rn, rg_symm a b, add_comm (fom b)]
lemma tP_s (f a b c d) : tP f c d a b = tP f a b c d := by
  simp only [tP, rn, rij, max_comm (rg c d), min_comm (rg c d), show fom c + fom d + fom a + fom b = fom a + fom b + fom c + fom d by omega]
lemma tP_c (f a b c d) : tP f a b d c = tP f a b c d := by rw [tP_s, tP_a, tP_s]
lemma tP_0 (f) {a b c d} (h : fom a + fom b + fom c + fom d ≠ 16) : tP f a b c d = 0 := by rw [tP, rn, if_neg h, rr, if_pos rfl]
lemma tF_eq (f a b c d) : tF f a b c d = tP f a b c d - tP f a d c b := by simp only [tF, tP, rr_eq]; /-> ⊢ (↑(rn f a b c d) - ↑(rn f a d c b)) * cQS = (↑(rn f a b c d) - ↑536870912) * cQS - (↑(rn f a d c b) - ↑536870912) * cQS -/ ring
lemma tFp_eq (f a b c d) : tFp f a b c d = tP f a b c d - (tP f a d c b + tP f b d c a) / 2 := by simp only [tFp, tP, rr_eq, rr2_eq]; push_cast; /-> ⊢ (2 * ↑(rn f a b c d) - (↑(rn f a d c b) + ↑(rn f b d c a))) * cQS / 2 = (↑(rn f a b c d) - 536870912) * cQS - ((↑(rn f a d c b) - 536870912) * cQS + (↑(rn f b d c a) - 536870912) * cQS) / 2 -/ ring
lemma tFm_eq (f a b c d) : tFm f a b c d = (tP f b d c a - tP f a d c b) / 2 := by simp only [tFm, tP, rr_eq, rr2_eq]; /-> ⊢ (↑(rn f b d c a) - ↑(rn f a d c b)) * cQS / 2 = ((↑(rn f b d c a) - ↑536870912) * cQS - (↑(rn f a d c b) - ↑536870912) * cQS) / 2 -/ ring
lemma tF_0 (f) {a b c d} (h : fom a + fom b + fom c + fom d ≠ 16) : tF f a b c d = 0 ∧ tFp f a b c d = 0 ∧ tFm f a b c d = 0 := by
  rw [tF_eq, tFp_eq, tFm_eq, tP_0 f h, tP_0 f (by omega), tP_0 f (by omega)]; /-> ⊢ 0 - 0 = 0 ∧ 0 - (0 + 0) / 2 = 0 ∧ (0 - 0) / 2 = 0 -/ norm_num
lemma pm_inj {G H} (h : pm G = pm H) {a b} (x : a < nM) (y : b < nM) : G a b = H a b := Complex.ofReal_injective (by rw [← pm_Pf G a x b y, h, pm_Pf H a x b y])
lemma tth_symm (k) {a b} (x : a < nM) (y : b < nM) : tth k b a = tth k a b := pm_inj ((pm_sw _).symm.trans (Th_sw k)) x y
lemma tFp_a (f a b c d) : tFp f b a c d = tFp f a b c d := by rw [tFp_eq, tFp_eq, tP_a f a b]; /-> ⊢ tP f a b c d - (tP f b d c a + tP f a d c b) / 2 = tP f a b c d - (tP f a d c b + tP f b d c a) / 2 -/ ring
lemma tgs_symm (f k a b) : tgs f k b a = tgs f k a b := by simp only [tgs, tFp_a f a b, add_comm (fom b)]
lemma FL_tp (B a b) : FL B b a = FL (tp B) a b := by
  rw [FL, FL, add_comm]; split_ifs; swap; /-> h✝ : ¬fom a + fom b = 8  ⊢ 0 = 0 -/ rfl
  --> h✝ : fom a + fom b = 8  ⊢ B (fam b) (fol b) (fol a) = tp B (fam a) (fol a) (fol b)
  rw [show fam b = fam a by unfold fam fab; omega]; /-> ⊢ B (fam a) (fol b) (fol a) = tp B (fam a) (fol a) (fol b) -/ rfl
lemma xdn_symm (f s c d) {a b} (x : a < nM) (y : b < nM) : xdn f s c d b a = sn s * xdn f s c d a b := by
  rcases s with _ | _ | _ | s
  --> ⊢ xdn f 0 c d b a = sn 0 * xdn f 0 c d a b
  · simp [xdn, sn, tFp_a f a b, tgs_symm f _ a b]
  --> ⊢ xdn f (0 + 1) c d b a = sn (0 + 1) * xdn f (0 + 1) c d a b
  · simp [xdn, sn, tFm_eq]; /-> ⊢ (tP f a d c b - tP f b d c a) / 2 = -((tP f b d c a - tP f a d c b) / 2) -/ ring
  --> ⊢ xdn f (0 + 1 + 1) c d b a = sn (0 + 1 + 1) * xdn f (0 + 1 + 1) c d a b
  · show tgs f c b a - FL (msm 1 f c) b a = 1 * (tgs f c a b - FL (msm 1 f c) a b)
    rw [one_mul, tgs_symm, FL_tp]; congr 2; ext m i j; /-> m i j : ℕ  ⊢ tp (msm 1 f c) m i j = msm 1 f c m i j -/ simp [tp, msm, max_comm i, min_comm i]
  --> ⊢ xdn f (s + 1 + 1 + 1) c d b a = sn (s + 1 + 1 + 1) * xdn f (s + 1 + 1 + 1) c d a b
  · simp [xdn, sn, tth_symm c x y]
lemma xdn_0 (f) {s c d a b} (h : fom a + fom b + xot s c d ≠ 16) : xdn f s c d a b = 0 := by
  rcases s with _ | _ | _ | s <;> simp [xot, show ∀ s, ¬ s + 1 + 1 + 1 < 2 by omega] at h
  --> h : ¬fom a + fom b + (fom c + fom d) = 16  ⊢ xdn f 0 c d a b = 0
  · simp only [xdn, if_true, (tF_0 f (a := a) (b := b) (c := c) (d := d) (by omega)).2.1]; split_ifs <;> simp [tgs]
    --> h✝ : c < n0M ∧ d < n0M ∧ fom c + fom d = 8
    --> ⊢ fom a + fom b = 8 → ∑ x ∈ range 4, (∑ c ∈ range n0M, ∑ d ∈ range n0M, tFp f a b c d * tth x c d) * tth x c d = 0
    intros; /-> a✝ : fom a + fom b = 8 -/ omega
  --> h : ¬fom a + fom b + (fom c + fom d) = 16  ⊢ xdn f (0 + 1) c d a b = 0
  · exact (tF_0 f (by omega)).2.2
  --> h : ¬fom a + fom b = 8  ⊢ xdn f (0 + 1 + 1) c d a b = 0
  all_goals simp [xdn, tgs, tth, h]
lemma tri_le (N : ℕ) (F : ℕ → ℕ → ℝ) (h : ∀ a < N, 0 ≤ F a a) : ∑ a ∈ range N, ∑ b ∈ range N, F a b ≤ ∑ a ∈ range N, ∑ b ∈ range N, if b ≤ a then F a b + F b a else 0 := by
  simp only [ite_add_zero, sum_add_distrib]; rw [sum_comm (f := fun a b => if b ≤ a then F b a else 0)]; simp only [← sum_add_distrib]
  --> ⊢ ∑ a ∈ range N, ∑ b ∈ range N, F a b ≤ ∑ x ∈ range N, ∑ x_1 ∈ range N, ((if x_1 ≤ x then F x x_1 else 0) + if x ≤ x_1 then F x x_1 else 0)
  exact sum_le_sum fun a ha => sum_le_sum fun b _ => by have := h a (mem_range.1 ha); /-> a : ℕ;  ha : a ∈ range N;  b : ℕ;  x✝ : b ∈ range N;  this : 0 ≤ F a a  ⊢ F a b ≤ (if b ≤ a then F a b else 0) + if a ≤ b then F a b else 0 -/ grind
lemma pm_row (G) : pm G = ∑ a ∈ range nM, tn (ph a) (∑ b ∈ range nM, G a b • ph b) := by simp only [pm_def, sum_product, map_sum, map_smul, pp]
noncomputable def fi (i : Ix) := foi (i.1 + 4).toNat i.2
lemma fi_fo {a} (h : a ∈ range nM) : fi (fo a) = a := by simpa [fi, fo] using (flat1.a a (mem_range.1 h)).2.2
lemma pm_T (G) : HasT (pm G) (∑ a ∈ range nM, tn (oT (o1 (fo a))) (∑ b ∈ range nM, G a b • ph b)) := by rw [pm_row]; /-> ⊢ HasT (∑ a ∈ range nM, (tn (ph a)) (∑ b ∈ range nM, G a b • ph b)) … -/ exact .sum _ fun _ _ => .tn _ _
lemma pm_kato (G) : ‖io dE.V (pm G)‖ ^ 2 ≤ ∑ a ∈ range nM, ∑ b ∈ range nM, (dta (fam a) (fol a) / 12 + 6) * G a b ^ 2 := by
  refine ((pm_T G).kato.2 12 (by norm_num)).trans ?_
  --> ⊢ ⟪pm G, ∑ a ∈ range nM, (tn (oT (o1 (fo a)))) (∑ b ∈ range nM, G a b • ph b)⟫ / 12 + 12 / 2 * ‖pm G‖ ^ 2 ≤ …
  have := bq_psd (n := dno) (g := (fun m i j => if i = j then dta m i else 0) - c1g 1) (fun m h => (F_tau m h).1) fun i => ∑ b ∈ range nM, G (fi i) b • ph b
  --> this : 0 ≤ (bq dno (fun i => ∑ b ∈ range nM, G (fi i) b • ph b) fun i => ∑ b ∈ range nM, G (fi i) b • ph b) ((fun m i j => if i = j then dta m i else 0) - c1g 1)
  rw [map_sub, ← (o1_GT 1).T.bq1, bq_mu, sum_congr (M := ℝ) rfl (g := fun i => dta i.1.natAbs i.2 * ‖∑ b ∈ range nM, G (fi i) b • ph b‖ ^ 2) fun i hi => by
    --> this : 0 ≤ ∑ i ∈ ix dno, ⟪∑ b ∈ range nM, G (fi i) b • ph b, mu dno … (fun i => ∑ b ∈ range nM, G (fi i) b • ph b) i⟫ - ⟪∑ i ∈ ix dno, (tn (ov (o1 i))) (∑ b ∈ range nM, G (fi i) b • ph b), ∑ i ∈ ix dno, (tn (oT (o1 i))) (∑ b ∈ range nM, G (fi i) b • ph b)⟫
    --> i : Ix;  hi : i ∈ ix dno
    --> ⊢ ⟪∑ b ∈ range nM, G (fi i) b • ph b, mu dno (fun m i j => if i = j then dta m i else 0) (fun i => ∑ b ∈ range nM, G (fi i) b • ph b) i⟫ = dta i.1.natAbs i.2 * ‖∑ b ∈ range nM, G (fi i) b • ph b‖ ^ 2
    simp only [mu, ite_smul, zero_smul, sum_ite_eq, mem_range, (mem_ix.1 hi).2, if_true, real_inner_smul_right, real_inner_self_eq_norm_sq]] at this
  --> this : 0 ≤ ∑ i ∈ ix dno, dta i.1.natAbs i.2 * ‖∑ b ∈ range nM, G (fi i) b • ph b‖ ^ 2 - ⟪∑ i ∈ ix dno, (tn (ov (o1 i))) (∑ b ∈ range nM, G (fi i) b • ph b), ∑ i ∈ ix dno, (tn (oT (o1 i))) (∑ b ∈ range nM, G (fi i) b • ph b)⟫
  simp +contextual only [flat1.sum, fi_fo, ph_on.nsq, ← ph.eq_1, ← pm_row, show ∀ a, dta (fo a).1.natAbs (fo a).2 = dta (fam a) (fol a) by simp [fo, fab_eq, fam]] at this
  --> this : 0 ≤ ∑ x ∈ range nM, dta (fam x) (fol x) * ∑ x_1 ∈ range nM, G x x_1 ^ 2 - ⟪pm G, ∑ x ∈ range nM, (tn (oT (o1 (fo x)))) (∑ x_1 ∈ range nM, G x x_1 • ph x_1)⟫
  simp only [pm_sq, ← mul_sum, add_mul, sum_add_distrib, div_mul_eq_mul_div, ← sum_div]; /-> ⊢ … + (12 * ∑ a ∈ range nM, ∑ b ∈ range nM, G a b ^ 2) / 2 ≤ (∑ i ∈ range nM, dta (fam i) (fol i) * ∑ i_1 ∈ range nM, G i i_1 ^ 2) / 12 + 6 * ∑ i ∈ range nM, ∑ i_1 ∈ range nM, G i i_1 ^ 2 -/ linarith only [this]
lemma ob_ok (t) {a} (h : a < nM) : ob t a < nM ∧ ob t (ob t a) = a := by have := F_lbar a h; unfold ob; /-> this : fba a < nM ∧ fom (fba a) + fom a = 8 ∧ fol (fba a) = fol a ∧ fba (fba a) = a  ⊢ (if 8 < t then fba a else a) < nM ∧ (if 8 < t then fba (if 8 < t then fba a else a) else if 8 < t then fba a else a) = a -/ split_ifs <;> tauto
lemma eri_ob (k t) {a b c d} (ha : a < nM) (hb : b < nM) (hc : c < nM) (hd : d < nM) : eri k (ob t a) (ob t b) (ob t c) (ob t d) = eri k a b c d := by
  unfold ob; split_ifs; swap; /-> h✝ : ¬8 < t  ⊢ eri k a b c d = eri k a b c d -/ rfl
  --> h✝ : 8 < t  ⊢ eri k (fba a) (fba b) (fba c) (fba d) = eri k a b c d
  have m {a} (h : a < nM) : fam (fba a) = fam a ∧ fol (fba a) = fol a := by have := F_lbar a h; unfold fam fab; /-> this : fba a < nM ∧ fom (fba a) + fom a = 8 ∧ fol (fba a) = fol a ∧ fba (fba a) = a  ⊢ fom (fba a) - 4 + (4 - fom (fba a)) = fom a - 4 + (4 - fom a) ∧ fol (fba a) = fol a -/ omega
  have := (F_lbar a ha).2.1; have := (F_lbar b hb).2.1; have := (F_lbar c hc).2.1; have := (F_lbar d hd).2.1
  --> this✝² : fom (fba a) + fom a = 8;  this✝¹ : fom (fba b) + fom b = 8;  this✝ : fom (fba c) + fom c = 8
  --> this : fom (fba d) + fom d = 8
  simp only [eri, eru, m ha, m hb, m hc, m hd, show fom (fba a) + fom (fba b) = fom (fba c) + fom (fba d) ↔ fom a + fom b = fom c + fom d by omega,
    show fom (fba a) - fom (fba c) + (fom (fba c) - fom (fba a)) = fom a - fom c + (fom c - fom a) by omega]

structure LOk (t l : ℕ) : Prop where
  a : ∀ j < lln l, qa (lof l + lix (lst l + j)) < nM ∧ qb (lof l + lix (lst l + j)) < nM ∧ qo (lof l + lix (lst l + j)) = lof l ∧
    fom (la t l j) + fom (lb t l j) + t = 16 ∧ lpo l (rg (la t l j) (lb t l j) - lof l) = j
  b : ∀ a < n0M, ∀ b < a + 1, fom a + fom b + t ≠ 16 ∨ lof l ≤ rg a b ∧ qo (rg a b) = lof l ∧ qa (rg a b) = ob t a ∧ qb (rg a b) = ob t b
lemma ld_symm (w f t l a b) : ld w f t l b a = sn (lps l) * ld w f t l a b := by
  simp only [ld, ldj, add_comm (fom b), add_comm b, rg_symm a b, sg_eq, mul_ite, mul_zero, mul_add, ← mul_assoc, sn_sq, one_mul, add_comm (lkj w f t l b a _)]
lemma ld_0 (w f l) {t a b} (h : fom a + fom b + t ≠ 16) : ld w f t l a b = 0 := if_pos (.inr h)
lemma LF_sw (w f t l) : sw (pm (ld w f t l)) = sn (lps l) • pm (ld w f t l) := by rw [pm_sw, ← map_smul]; congr 1; ext a b; /-> a b : ℕ  ⊢ ld w f t l b a = (sn (lps l) • ld w f t l) a b -/ exact ld_symm ..
noncomputable def LP (w f t l : ℕ) (B : ℕ → ℕ → ℝ) := ∑ j ∈ range (lln l), lv w f l j * (B (la t l j) (lb t l j) + sg (lps l) (B (lb t l j) (la t l j)))
lemma lrw_lin (k f l s p I) : lrw k f l s p I = sel f (lrw k 0 l s p I) (lrw k 1 l s p I) := by
  simp only [sel_eq f, lrw, lv_eq, lv_f, mul_sum, ← sum_add_distrib]; congr! 1; simp [sel]; /-> a✝ : x✝ ∈ range (lln l)  ⊢ (a0 f * lv0 k 0 (lst l + x✝) + a1 f * lv0 k 1 (lst l + x✝)) * wq k s I (lix (p + x✝)) = a0 f * (lv0 k 0 (lst l + x✝) * wq k s I (lix (p + x✝))) + a1 f * (lv0 k 1 (lst l + x✝) * wq k s I (lix (p + x✝))) -/ ring
section
variable {t l : ℕ} (L : LOk t l)
include L
lemma LOk.sum (w f) (B : ℕ → ℕ → V) : ∑ p ∈ R2, ld w f t l p.1 p.2 • B p.1 p.2 = ∑ j ∈ range (lln l), lv w f l j • (B (la t l j) (lb t l j) + sn (lps l) • B (lb t l j) (la t l j)) := by
  have k (a b) : lkj w f t l a b (lpo l (rg a b - lof l)) = ∑ j ∈ range (lln l), if la t l j = a ∧ lb t l j = b then lv w f l j else 0 := by
    rw [sum_eq_ite (lpo l (rg a b - lof l)) fun j hj n => if_neg (by rintro ⟨rfl, rfl⟩; exact n (L.a j (mem_range.1 hj)).2.2.2.2.symm), lkj]; /-> ⊢ (if lpo l (rg a b - lof l) < lln l ∧ la t l (lpo l (rg a b - lof l)) = a ∧ lb t l (lpo l (rg a b - lof l)) = b then lv w f l (lpo l (rg a b - lof l)) else 0) = if lpo l (rg a b - lof l) ∈ range (lln l) then if la t l (lpo l (rg a b - lof l)) = a ∧ lb t l (lpo l (rg a b - lof l)) = b then lv w f l (lpo l (rg a b - lof l)) else 0 else 0 -/ simp only [mem_range, ite_and]
  have e (a b) : ld w f t l a b = lkj w f t l a b (lpo l (rg a b - lof l)) + sn (lps l) * lkj w f t l b a (lpo l (rg b a - lof l)) := by
    rw [rg_symm a b, ld, ldj, sg_eq]; generalize lpo l _ = j; have := fun h => (L.a j h).2.2.2.1
    --> j : ℕ;  this : j < lln l → fom (la t l j) + fom (lb t l j) + t = 16
    --> ⊢ (if lln l = 0 ∨ fom a + fom b + t ≠ 16 then 0 else if j < lln l ∧ la t l j + lb t l j = a + b then lkj w f t l a b j + sn (lps l) * lkj w f t l b a j else 0) = lkj w f t l a b j + sn (lps l) * lkj w f t l b a j
    split_ifs <;> first | rfl | rw [lkj, lkj, if_neg (by grind), if_neg (by grind), mul_zero, add_zero]
  simp only [e, k, mul_sum, ← sum_add_distrib, sum_smul]; rw [sum_comm]; refine sum_congr rfl fun j hj => ?_
  --> j : ℕ;  hj : j ∈ range (lln l)
  --> ⊢ ∑ x ∈ R2, ((if la t l j = x.1 ∧ lb t l j = x.2 then lv w f l j else 0) + sn (lps l) * if la t l j = x.2 ∧ lb t l j = x.1 then lv w f l j else 0) • B x.1 x.2 = …
  have a : la t l j < nM := (ob_ok t (L.a j (mem_range.1 hj)).1).1
  have b : lb t l j < nM := (ob_ok t (L.a j (mem_range.1 hj)).2.1).1
  simp [add_smul, sum_add_distrib, sum_product, ite_and, a, b, smul_smul, mul_comm]
lemma LOk.io {u W B} (h : Pf u W B) (w f) : ⟪io u (pm (ld w f t l)), io u W⟫ = LP w f t l B := by
  rw [h.io, ← sum_product']; simp only [LP, sg_eq]; /-> ⊢ ∑ x ∈ range nM ×ˢ range nM, ld w f t l x.1 x.2 * B x.1 x.2 = ∑ x ∈ range (lln l), lv w f l x * (B (la t l x) (lb t l x) + sn (lps l) * B (lb t l x) (la t l x)) -/ exact L.sum w f B
lemma LOk.in1 {W B} (h : Pf w1 W B) (w f) : ⟪pm (ld w f t l), W⟫ = LP w f t l B := L.io h w f
lemma LOk.pf (k f) : Pf (dE.K k) (pm (ld k f t l)) fun a b => LP k f t l (eri k a b) := fun a ha b hb => by
  --> ⊢ cip (dE.K k) (pp ph (a, b)) (pm (ld k f t l)) = ↑((fun a b => LP k f t l (eri k a b)) a b)
  rw [pm_def, cip_sum, sum_congr rfl fun p hp => by rw [cip_smul, eri_ok k (mR.1 hp).1 (mR.1 hp).2 a ha b hb]]; norm_cast; simp only [LP, sg_eq]; /-> ⊢ ∑ x ∈ R2, ld k f t l x.1 x.2 * eri k a b x.1 x.2 = ∑ x ∈ range (lln l), lv k f l x * (eri k a b (la t l x) (lb t l x) + sn (lps l) * eri k a b (lb t l x) (la t l x)) -/ exact L.sum k f (eri k a b)
lemma LOk.row (k f) {I} (a : qa I < nM) (b : qb I < nM) (o : qo I = lof l) : lrw k f l (lps l) (lst l) I = 2 * LP k f t l (eri k (ob t (qa I)) (ob t (qb I))) := by
  rw [LP, mul_sum]; refine sum_congr rfl fun j hj => ?_; obtain ⟨c, d, -⟩ := L.a j (mem_range.1 hj)
  --> j : ℕ;  hj : j ∈ range (lln l);  c : qa (lof l + lix (lst l + j)) < nM
  --> d : qb (lof l + lix (lst l + j)) < nM
  --> ⊢ lv k f l j * wq k (lps l) I (lix (lst l + j)) = 2 * (lv k f l j * (eri k (ob t (qa I)) (ob t (qb I)) (la t l j) (lb t l j) + sg (lps l) (eri k (ob t (qa I)) (ob t (qb I)) (lb t l j) (la t l j))))
  rw [wq_eq, wq_f, o, la, lb, eri_ob k t a b c d, eri_ob k t a b d c]; /-> ⊢ lv k f l j * (2 * (eri k (qa I) (qb I) (qa (lof l + lix (lst l + j))) (qb (lof l + lix (lst l + j))) + sg (lps l) (eri k (qa I) (qb I) (qb (lof l + lix (lst l + j))) (qa (lof l + lix (lst l + j)))))) = 2 * (lv k f l j * (eri k (qa I) (qb I) (qa (lof l + lix (lst l + j))) (qb (lof l + lix (lst l + j))) + sg (lps l) (eri k (qa I) (qb I) (qb (lof l + lix (lst l + j))) (qa (lof l + lix (lst l + j)))))) -/ ring
lemma LP_symm (k f) {a b} (ha : a < nM) (hb : b < nM) : LP k f t l (eri k b a) = sn (lps l) * LP k f t l (eri k a b) := by
  have := iSw.cip (dE.K k) (dE.K k) (fun x => by show _ = (dE.K k).w (x.2, x.1); unfold Ds.K; split_ifs <;> simp [norm_sub_rev]) (pp ph (b, a)) (pm (ld k f t l))
  --> this : cip (dE.K k) (iSw.c (pp ph (b, a))) (iSw.c (pm (ld k f t l))) = cip (dE.K k) (pp ph (b, a)) (pm (ld k f t l))
  rw [← sw, sw_pp, LF_sw, cip_smul, L.pf k f a ha b hb, L.pf k f b hb a ha] at this; /-> this : ↑(sn (lps l)) * ↑((fun a b => LP k f t l (eri k a b)) a b) = ↑((fun a b => LP k f t l (eri k a b)) b a) -/ exact_mod_cast this.symm
lemma LOk.lq (k f g) : ⟪QC.io (dE.K k) (pm (ld k f t l)), QC.io (dE.K k) (pm (ld k g t l))⟫ = lq k f g l := by
  rw [L.io (L.pf k g)]; refine sum_congr rfl fun j hj => ?_; obtain ⟨c, d, o, -⟩ := L.a j (mem_range.1 hj)
  --> j : ℕ;  hj : j ∈ range (lln l);  c : qa (lof l + lix (lst l + j)) < nM
  --> d : qb (lof l + lix (lst l + j)) < nM;  o : qo (lof l + lix (lst l + j)) = lof l
  --> ⊢ lv k f l j * ((fun a b => LP k g t l (eri k a b)) (la t l j) (lb t l j) + sg (lps l) ((fun a b => LP k g t l (eri k a b)) (lb t l j) (la t l j))) = lv k f l j * sel g (lmv k 0 l j) (lmv k 1 l j)
  simp only [lmv_eq, lmv_f, ← lrw_lin, la, lb]; rw [L.row k g c d o, sg_eq, LP_symm L k g (ob_ok t c).1 (ob_ok t d).1, ← mul_assoc (sn _), sn_sq]; /-> ⊢ lv k f l j * (LP k g t l (eri k (ob t (qa (lof l + lix (lst l + j)))) (ob t (qb (lof l + lix (lst l + j))))) + 1 * LP k g t l (eri k (ob t (qa (lof l + lix (lst l + j)))) (ob t (qb (lof l + lix (lst l + j)))))) = lv k f l j * (2 * LP k g t l (eri k (ob t (qa (lof l + lix (lst l + j)))) (ob t (qb (lof l + lix (lst l + j)))))) -/ ring
end

lemma dk_eq' (n U B) : dk n U B = ∑ m ∈ range 20, (if m = 0 then 1 else 2) * ∑ i ∈ range (n m), ∑ j ∈ range (n m), U m j i * B m j i := rfl
noncomputable def Sx (s c d : ℕ) := s < 4 ∧ c < xn1 s ∧ d ≤ c
noncomputable def Gx (f s c d : ℕ) := if s = 2 then pm (tgs f c) + uu f c else pm (xdn f s c d)
noncomputable def Gt (f s c d : ℕ) := pm (ld 0 f (xot s c d) (lli s c d)) + if s = 2 then Wf f c 0 0 else 0
noncomputable def Zo (f s c d : ℕ) := pm (ld 1 f (xot s c d) (lli s c d)) - if s = 2 then (2:ℝ) • Wf f c 1 1 else 0
noncomputable def Zx (f s c d : ℕ) := pm (ld 1 f (xot s c d) (lli s c d)) - if s = 2 then Wf f c 1 1 + sw (Wf f c 1 1) else 0
noncomputable def sx (f s c d : ℕ) := Gx f s c d - dE.m (Zx f s c d)
noncomputable def Pq (x : DF P2) := ∑ p ∈ R0, cm (cip w1 (pp ph p) x) (pp ph p)
lemma Pr_tn (x b : DF P2) : Pr R0 (pp ph) (tn x b) = tn (Pq x) b := by
  simp only [Pr_def, Pq, ctw_tn, map_sum, LinearMap.sum_apply]; congr! 1; ext; simp only [tn_apply, cm_apply]; /-> x✝¹ : ℕ × ℕ;  a✝ : x✝¹ ∈ R0;  x✝ : P2 × P2  ⊢ (pp ph x✝¹) x✝.1 * (cip w1 (pp ph x✝¹) x * b x✝.2) = cip w1 (pp ph x✝¹) x * (pp ph x✝¹) x✝.1 * b x✝.2 -/ ring
lemma sw_m (x) : sw (dE.m x) = dE.m (sw x) := by ext; /-> x✝ : X × X  ⊢ (sw (dE.m x)) x✝ = (dE.m (sw x)) x✝ -/ simp [norm_sub_rev]
lemma Gx_sw (f s c d) : sw (Gx f s c d) = sn s • Gx f s c d := by
  unfold Gx; split_ifs with h
  --> h : s = 2  ⊢ sw (pm (tgs f c) + uu f c) = sn s • (pm (tgs f c) + uu f c)
  · rw [map_add, uu_sw, pm_sw, funext₂ (tgs_symm f c), h]; /-> ⊢ pm (tgs f c) + uu f c = sn 2 • (pm (tgs f c) + uu f c) -/ exact (one_smul _ _).symm
  --> h : ¬s = 2  ⊢ sw (pm (xdn f s c d)) = sn s • pm (xdn f s c d)
  · rw [pm_sw, ← map_smul]; /-> ⊢ (pm fun a b => xdn f s c d b a) = pm (sn s • xdn f s c d) -/ exact pm_congr fun a x b y => xdn_symm f s c d x y
section
variable {s c d : ℕ} (S : Sx s c d)
include S
lemma Sx.ok : LOk (xot s c d) (lli s c d) := have h := (F_lsts s S.1 c S.2.1 d (Nat.lt_succ_of_le S.2.2)).2; ⟨h.1, h.2⟩
lemma Sx.sn : sn (lps (lli s c d)) = sn s := by rw [(F_lsts s S.1 c S.2.1 d (Nat.lt_succ_of_le S.2.2)).1]; /-> ⊢ QC.sn (if s = 1 then 1 else 0) = QC.sn s -/ simp [QC.sn]
lemma Sx.sw (f) : sw (sx f s c d) = QC.sn s • sx f s c d := by
  rw [sx, map_sub, sw_m, Gx_sw, smul_sub, ← map_smul]; congr 2; rw [Zx, map_sub, LF_sw, S.sn, smul_sub]; congr 1
  --> ⊢ QC.sw (if s = 2 then Wf f c 1 1 + QC.sw (Wf f c 1 1) else 0) = QC.sn s • if s = 2 then Wf f c 1 1 + QC.sw (Wf f c 1 1) else 0
  split_ifs with h
  --> h : s = 2  ⊢ QC.sw (Wf f c 1 1 + QC.sw (Wf f c 1 1)) = QC.sn s • (Wf f c 1 1 + QC.sw (Wf f c 1 1))
  · rw [h, map_add, sw_sw, add_comm]; /-> ⊢ Wf f c 1 1 + QC.sw (Wf f c 1 1) = QC.sn 2 • (Wf f c 1 1 + QC.sw (Wf f c 1 1)) -/ exact (one_smul _ _).symm
  --> h : ¬s = 2  ⊢ QC.sw 0 = QC.sn s • 0
  · simp
lemma Sx.de (f) : ‖io dE.V (Gx f s c d - Gt f s c d)‖ ≤ xde f s c d := by
  have A : ‖io dE.V (pm (xdn f s c d - ld 0 f (xot s c d) (lli s c d)))‖ ≤ √(xms f s c d (xot s c d) (lli s c d)) := by
    refine le_sqrt_of_sq_le ((pm_kato _).trans ((tri_le _ _ fun a h => ?_).trans_eq (sum_congr rfl fun a ha => Eq.trans (sum_congr rfl fun b hb => ?_)
      (flat1.bs _ (fun b => if b ≤ a then xsq (tkw a b) (xdn f s c d a b - ld 0 f (xot s c d) (lli s c d) a b) else 0) fun b _ h => ?_))))
    --> a : ℕ;  h : a < nM
    --> ⊢ 0 ≤ (dta (fam a) (fol a) / 12 + 6) * (xdn f s c d - ld 0 f (xot s c d) (lli s c d)) a a ^ 2
    · have := (F_tau (fam a) (by have := (flat1.a a h).1; unfold fam fab; omega)).2 _ (flat1.a a h).2.1; /-> this : 0 ≤ dta (fam a) (fol a) -/ positivity
    --> a : ℕ;  ha : a ∈ range nM;  b : ℕ;  hb : b ∈ range nM
    --> ⊢ (if b ≤ a then (dta (fam a) (fol a) / 12 + 6) * … a b ^ 2 + (dta (fam b) (fol b) / 12 + 6) * (xdn f s c d - ld 0 f (xot s c d) (lli s c d)) b a ^ 2 else 0) = if b ≤ a then xsq (tkw a b) (xdn f s c d a b - ld 0 f (xot s c d) (lli s c d) a b) else 0
    · simp only [Pi.sub_apply, xdn_symm f s c d (mem_range.1 ha) (mem_range.1 hb), ld_symm _ _ _ _ a b, S.sn, ← mul_sub, mul_pow, sq (QC.sn s), sn_sq, xsq, tkw]; congr 1; /-> ⊢ (dta (fam a) (fol a) / 12 + 6) * … ^ 2 + (dta (fam b) (fol b) / 12 + 6) * (1 * (xdn f s c d a b - ld 0 f (xot s c d) (lli s c d) a b) ^ 2) = ((dta (fam a) (fol a) + dta (fam b) (fol b)) / 12 + 12) * ((xdn f s c d a b - ld 0 f (xot s c d) (lli s c d) a b) * (xdn f s c d a b - ld 0 f (xot s c d) (lli s c d) a b)) -/ ring
    --> a : ℕ;  ha : a ∈ range nM;  b : ℕ;  x✝ : b < nM;  h : fom b + 16 ≠ 32 - xot s c d - fom a
    --> ⊢ (if b ≤ a then xsq (tkw a b) (xdn f s c d a b - ld 0 f (xot s c d) (lli s c d) a b) else 0) = 0
    · rw [xdn_0 f (by omega), ld_0 _ _ _ (by omega)]; /-> ⊢ (if b ≤ a then xsq (tkw a b) (0 - 0) else 0) = 0 -/ simp [xsq]
  rw [xde_eq, xde_f, Gx, Gt]; split_ifs with h
  --> h : s = 2
  --> ⊢ ‖(io dE.V) (pm (tgs f c) + uu f c - (pm (ld 0 f (xot s c d) (lli s c d)) + Wf f c 0 0))‖ ≤ √(xms f s c d (xot s c d) (lli s c d)) + √(mtt f c 0 / dkk c + dkk c / 2 * mn2 f c 0)
  · subst h; refine le_of_eq_of_le ?_ (norm_add_le_of_le A (mis_le S.2.1 f)); rw [← map_add, show xdn f 2 c d = tgs f c - FL (msm 1 f c) from rfl]; congr 2; simp only [map_sub]; /-> S : Sx 2 c d;  A : ‖(io dE.V) (pm (xdn f 2 c d - ld 0 f (xot 2 c d) (lli 2 c d)))‖ ≤ √(xms f 2 c d (xot 2 c d) (lli 2 c d))  ⊢ pm (tgs f c) + uu f c - (pm (ld 0 f (xot 2 c d) (lli 2 c d)) + Wf f c 0 0) = pm (tgs f c) - pm (FL (msm 1 f c)) - pm (ld 0 f (xot 2 c d) (lli 2 c d)) + (uu f c + pm (FL (msm 1 f c)) - Wf f c 0 0) -/ abel
  --> h : ¬s = 2
  --> ⊢ ‖(io dE.V) (pm (xdn f s c d) - (pm (ld 0 f (xot s c d) (lli s c d)) + 0))‖ ≤ √(xms f s c d (xot s c d) (lli s c d)) + 0
  · rwa [add_zero, add_zero, ← map_sub]
lemma Sx.vv (f g) : ⟪io dE.V (Gt f s c d), io dE.V (Gt g s c d)⟫ = xvv f g s c (xot s c d) (lli s c d) := by
  show ⟪io (dE.K 0) _, io (dE.K 0) _⟫ = _
  --> ⊢ ⟪(io (dE.K 0)) (Gt f s c d), (io (dE.K 0)) (Gt g s c d)⟫ = xvv f g s c (xot s c d) (lli s c d)
  unfold Gt xvv; by_cases h : s = 2 <;> simp only [h, if_true, if_false, add_zero, S.ok.lq]; subst h
  --> S : Sx 2 c d  ⊢ (long)
  simp only [map_add, inner_add_left, inner_add_right, S.ok.lq, llk_ok S.2.1, real_inner_comm (io _ (pm _)) (io _ (Wf _ _ _ _)), S.ok.io (Wf_K S.2.1 0 _), LP, FL]; ring
lemma Sx.zz0 (f) : ⟪io dE.R (Zo f s c d), io dE.R (Zo f s c d)⟫ = xzz0 f s c (xot s c d) (lli s c d) := by
  show ⟪io (dE.K 1) _, io (dE.K 1) _⟫ = _
  --> ⊢ ⟪(io (dE.K 1)) (Zo f s c d), (io (dE.K 1)) (Zo f s c d)⟫ = xzz0 f s c (xot s c d) (lli s c d)
  unfold Zo xzz0; by_cases h : s = 2 <;> simp only [h, if_true, if_false, add_zero, sub_zero, S.ok.lq]; subst h
  --> S : Sx 2 c d  ⊢ (long)
  simp only [map_sub, map_smul, inner_sub_left, inner_sub_right, real_inner_smul_left, real_inner_smul_right, S.ok.lq, llk_ok S.2.1, real_inner_comm (io _ (pm _)) (io _ (Wf _ _ _ _)), S.ok.io (Wf_K S.2.1 1 _), LP, FL]; ring
lemma Sx.zg0 (f g) : ⟪Gt g s c d, Zo f s c d⟫ = xzg0 f g s c (xot s c d) (lli s c d) := by
  rw [real_inner_comm]; unfold Zo Gt xzg0; by_cases h : s = 2 <;> simp only [h, if_true, if_false, add_zero, sub_zero, S.ok.in1 (pm_Pf _), LP]; subst h
  --> S : Sx 2 c d  ⊢ (long)
  simp only [inner_sub_left, inner_add_right, real_inner_smul_left]; rw [real_inner_comm _ (Wf f c 1 1), real_inner_comm _ (Wf f c 1 1)]
  simp only [S.ok.in1 (pm_Pf _), lls_ok S.2.1, S.ok.in1 ((Wf_pj S.2.1 _ _ _).pfk S.2.1), LP, FL]; ring
lemma Sx.zG0 (f g) : ⟪Gx g s c d, Zo f s c d⟫ = xzG f g s c d (xot s c d) (lli s c d) := by
  rw [real_inner_comm]; unfold Zo Gx xzG; by_cases h : s = 2 <;> simp only [h, if_true, if_false, sub_zero, S.ok.in1 (pm_Pf _), LP]; subst h
  --> S : Sx 2 c d  ⊢ (long)
  have z (G) : ⟪pm G, uu g c⟫ = 0 := by
    refine ((((vk_on S.2.1).pj _).pfk S.2.1).in1 G).trans (sum_eq_zero fun a ha => sum_eq_zero fun b hb => ?_)
    --> a : ℕ;  ha : a ∈ range nM;  b : ℕ;  hb : b ∈ range nM  ⊢ G a b * FL (muu g c) a b = 0
    have x := (flat1.a a (mem_range.1 ha)).2.1; have y := (flat1.a b (mem_range.1 hb)).2.1
    --> x : fol a < dno (fab (fom a));  y : fol b < dno (fab (fom b))
    rw [FL]; split_ifs; swap; /-> h✝ : ¬fom a + fom b = 8  ⊢ G a b * 0 = 0 -/ exact mul_zero _
    --> h✝ : fom a + fom b = 8  ⊢ G a b * muu g c (fam a) (fol a) (fol b) = 0
    rw [show fab (fom b) = fab (fom a) by unfold fab; omega] at y; /-> y : fol b < dno (fab (fom a)) -/ rw [muu_eq, muu_f, if_neg (by unfold fam; omega), mul_zero]
  simp only [inner_sub_left, inner_add_right, real_inner_smul_left]; rw [real_inner_comm _ (Wf f c 1 1), real_inner_comm _ (Wf f c 1 1), z, ((Wf_pj S.2.1 _ _ _).pfk S.2.1).in1, uu, (Wf_pj S.2.1 _ _ _).in1,
    dk_eq']
  simp only [S.ok.in1 (pm_Pf _), LP, FL]; ring
omit S in
lemma Zx_Zo (f s c d : ℕ) : Zx f s c d = Zo f s c d + if s = 2 then Wf f c 1 1 - QC.sw (Wf f c 1 1) else 0 := by
  unfold Zx Zo; /-> ⊢ (pm (ld 1 f (xot s c d) (lli s c d)) - if s = 2 then Wf f c 1 1 + sw (Wf f c 1 1) else 0) = (pm (ld 1 f (xot s c d) (lli s c d)) - if s = 2 then 2 • Wf f c 1 1 else 0) + … -/ split_ifs <;> module
lemma Sx.zz (f) : ⟪io dE.R (Zx f s c d), io dE.R (Zx f s c d)⟫ = xzz f s c (xot s c d) (lli s c d) := by
  rw [xzz, ← S.zz0, Zx_Zo]; by_cases h : s = 2; swap
  --> h : ¬s = 2
  --> ⊢ ⟪(io dE.R) (Zo f s c d + if s = 2 then Wf f c 1 1 - QC.sw (Wf f c 1 1) else 0), (io dE.R) (Zo f s c d + if s = 2 then Wf f c 1 1 - QC.sw (Wf f c 1 1) else 0)⟫ = ⟪(io dE.R) (Zo f s c d), (io dE.R) (Zo f s c d)⟫ + if s = 2 then 2 * llx c f - 2 * llk c 1 f f else 0
  · rw [if_neg h, if_neg h, add_zero, add_zero]
  --> h : s = 2
  --> ⊢ ⟪(io dE.R) (Zo f s c d + if s = 2 then Wf f c 1 1 - QC.sw (Wf f c 1 1) else 0), (io dE.R) (Zo f s c d + if s = 2 then Wf f c 1 1 - QC.sw (Wf f c 1 1) else 0)⟫ = ⟪(io dE.R) (Zo f s c d), (io dE.R) (Zo f s c d)⟫ + if s = 2 then 2 * llx c f - 2 * llk c 1 f f else 0
  show ⟪io (dE.K 1) _, io (dE.K 1) _⟫ = ⟪io (dE.K 1) _, io (dE.K 1) _⟫ + _
  --> ⊢ ⟪(io (dE.K 1)) …, (io (dE.K 1)) …⟫ = ⟪(io (dE.K 1)) (Zo f s c d), (io (dE.K 1)) (Zo f s c d)⟫ + …
  have p : QC.sw (pm (ld 1 f (xot s c d) (lli s c d))) = pm (ld 1 f (xot s c d) (lli s c d)) := by
    rw [LF_sw, S.sn, show QC.sn s = 1 from if_neg (by omega), one_smul]
  simp only [Zo, if_pos h]; rw [← llx_ok (k := c) (by subst h; exact S.2.1), ← llk_ok (k := c) (by subst h; /-> S : Sx 2 c d;  p : QC.sw (pm (ld 1 f (xot 2 c d) (lli 2 c d))) = pm (ld 1 f (xot 2 c d) (lli 2 c d))  ⊢ c < 4 -/ exact S.2.1)]
  generalize pm (ld 1 f (xot s c d) (lli s c d)) = P at p ⊢; generalize Wf f c 1 1 = W
  --> P : DF P2;  p : QC.sw P = P;  W : DF (X × X)
  --> ⊢ ⟪(io (dE.K 1)) (P - 2 • W + (W - QC.sw W)), (io (dE.K 1)) (P - 2 • W + (W - QC.sw W))⟫ = ⟪(io (dE.K 1)) (P - 2 • W), (io (dE.K 1)) (P - 2 • W)⟫ + (2 * ⟪(io (dE.K 1)) W, (io (dE.K 1)) (QC.sw W)⟫ - 2 * ⟪(io (dE.K 1)) W, (io (dE.K 1)) W⟫)
  have a := sw_K 1 P W; rw [p] at a; have b := sw_K 1 W W
  --> a : ⟪(io (dE.K 1)) P, (io (dE.K 1)) (QC.sw W)⟫ = ⟪(io (dE.K 1)) P, (io (dE.K 1)) W⟫
  --> b : ⟪(io (dE.K 1)) (QC.sw W), (io (dE.K 1)) (QC.sw W)⟫ = ⟪(io (dE.K 1)) W, (io (dE.K 1)) W⟫
  simp only [map_add, map_sub, map_smul]; generalize io (dE.K 1) P = x at *; generalize io (dE.K 1) W = y at *; generalize io (dE.K 1) (QC.sw W) = z at *
  --> x y z : WS (dE.K 1);  b : ⟪z, z⟫ = ⟪y, y⟫;  a : ⟪x, z⟫ = ⟪x, y⟫
  --> ⊢ ⟪x - 2 • y + (y - z), x - 2 • y + (y - z)⟫ = ⟪x - 2 • y, x - 2 • y⟫ + (2 * ⟪y, z⟫ - 2 * ⟪y, y⟫)
  simp only [inner_add_left, inner_add_right, inner_sub_left, inner_sub_right, real_inner_smul_left, real_inner_smul_right]
  --> ⊢ ⟪x, x⟫ - 2 * ⟪y, x⟫ + (⟪y, x⟫ - ⟪z, x⟫) - (2 * ⟪x, y⟫ - 2 * (2 * ⟪y, y⟫) + (2 * ⟪y, y⟫ - 2 * ⟪z, y⟫)) + (⟪x, y⟫ - 2 * ⟪y, y⟫ + (⟪y, y⟫ - ⟪z, y⟫) - (⟪x, z⟫ - 2 * ⟪y, z⟫ + (⟪y, z⟫ - ⟪z, z⟫))) = ⟪x, x⟫ - 2 * ⟪y, x⟫ - (2 * ⟪x, y⟫ - 2 * (2 * ⟪y, y⟫)) + (2 * ⟪y, z⟫ - 2 * ⟪y, y⟫)
  linarith only [a, b, real_inner_comm x y, real_inner_comm x z, real_inner_comm y z]
lemma Sx.zg (f g) : ⟪Gt g s c d, Zx f s c d⟫ = xzg f g s c (xot s c d) (lli s c d) := by
  rw [xzg, ← S.zg0, Zx_Zo, inner_add_right]; refine congrArg _ ?_; by_cases h : s = 2; swap
  --> h : ¬s = 2
  --> ⊢ ⟪Gt g s c d, if s = 2 then Wf f c 1 1 - QC.sw (Wf f c 1 1) else 0⟫ = if s = 2 then lls c g 0 0 f 1 1 - lsx c g f else 0
  · rw [if_neg h, if_neg h, inner_zero_right]
  --> h : s = 2
  --> ⊢ ⟪Gt g s c d, if s = 2 then Wf f c 1 1 - QC.sw (Wf f c 1 1) else 0⟫ = if s = 2 then lls c g 0 0 f 1 1 - lsx c g f else 0
  have p : QC.sw (pm (ld 0 g (xot s c d) (lli s c d))) = pm (ld 0 g (xot s c d) (lli s c d)) := by
    rw [LF_sw, S.sn, show QC.sn s = 1 from if_neg (by omega), one_smul]
  have a : ⟪QC.sw (pm (ld 0 g (xot s c d) (lli s c d))), QC.sw (Wf f c 1 1)⟫ = _ := iSw.inner _ _
  --> a : ⟪QC.sw (pm (ld 0 g (xot s c d) (lli s c d))), QC.sw (Wf f c 1 1)⟫ = ⟪pm (ld 0 g (xot s c d) (lli s c d)), Wf f c 1 1⟫
  rw [p] at a; simp only [Gt, if_pos h]; rw [← lsx_ok (k := c) (by subst h; exact S.2.1), ← lls_ok (k := c) (by subst h; /-> S : Sx 2 c d;  p : QC.sw (pm (ld 0 g (xot 2 c d) (lli 2 c d))) = pm (ld 0 g (xot 2 c d) (lli 2 c d));  a : ⟪pm (ld 0 g (xot 2 c d) (lli 2 c d)), QC.sw (Wf f c 1 1)⟫ = ⟪pm (ld 0 g (xot 2 c d) (lli 2 c d)), Wf f c 1 1⟫  ⊢ c < 4 -/ exact S.2.1)]
  --> a : ⟪pm (ld 0 g (xot s c d) (lli s c d)), QC.sw (Wf f c 1 1)⟫ = ⟪pm (ld 0 g (xot s c d) (lli s c d)), Wf f c 1 1⟫
  --> ⊢ ⟪pm (ld 0 g (xot s c d) (lli s c d)) + Wf g c 0 0, Wf f c 1 1 - QC.sw (Wf f c 1 1)⟫ = ⟪Wf g c 0 0, Wf f c 1 1⟫ - ⟪Wf g c 0 0, QC.sw (Wf f c 1 1)⟫
  simp only [inner_add_left, inner_sub_right, a]; /-> ⊢ ⟪pm (ld 0 g (xot s c d) (lli s c d)), Wf f c 1 1⟫ + ⟪Wf g c 0 0, Wf f c 1 1⟫ - (⟪pm (ld 0 g (xot s c d) (lli s c d)), Wf f c 1 1⟫ + ⟪Wf g c 0 0, QC.sw (Wf f c 1 1)⟫) = … -/ ring
lemma Sx.zG (f g) : ⟪Gx g s c d, Zx f s c d⟫ = xzG f g s c d (xot s c d) (lli s c d) := by
  rw [← S.zG0, Zx_Zo, inner_add_right, add_eq_left]; split_ifs with h; swap; /-> h : ¬s = 2  ⊢ ⟪Gx g s c d, 0⟫ = 0 -/ exact inner_zero_right _
  --> h : s = 2  ⊢ ⟪Gx g s c d, Wf f c 1 1 - QC.sw (Wf f c 1 1)⟫ = 0
  have a : ⟪QC.sw (Gx g s c d), QC.sw (Wf f c 1 1)⟫ = _ := iSw.inner _ _
  --> a : ⟪QC.sw (Gx g s c d), QC.sw (Wf f c 1 1)⟫ = ⟪Gx g s c d, Wf f c 1 1⟫
  rw [Gx_sw, show QC.sn s = 1 from if_neg (by omega), one_smul] at a; /-> a : ⟪Gx g s c d, QC.sw (Wf f c 1 1)⟫ = ⟪Gx g s c d, Wf f c 1 1⟫ -/ rw [inner_sub_right, a, sub_self]
lemma Sx.sg (f) : ‖io dE.V (Gt f s c d - dE.m (Zx f s c d))‖ = xsg f s c d := by
  rw [norm_eq_sqrt_real_inner, dE.res, S.vv, S.zz, S.zg, xsg_eq, xsg_f]; congr 1; /-> ⊢ xvv f f s c (xot s c d) (lli s c d) - xzg f f s c (xot s c d) (lli s c d) - xzg f f s c (xot s c d) (lli s c d) + xzz f s c (xot s c d) (lli s c d) = xvv f f s c (xot s c d) (lli s c d) - 2 * xzg f f s c (xot s c d) (lli s c d) + xzz f s c (xot s c d) (lli s c d) -/ ring
lemma Sx.nn (f) : ‖io dE.V (sx f s c d)‖ ≤ xnn f s c d := by
  have a := norm_add_le_of_le (S.sg f).le (S.de f)
  --> a : ‖(io dE.V) (Gt f s c d - dE.m (Zx f s c d)) + (io dE.V) (Gx f s c d - Gt f s c d)‖ ≤ xsg f s c d + xde f s c d
  rw [← map_add, sub_add_sub_cancel'] at a
  --> a : ‖(io dE.V) (Gx f s c d - dE.m (Zx f s c d))‖ ≤ xsg f s c d + xde f s c d
  exact a
lemma Sx.pv (g) : |⟪io dE.V (Gx 0 s c d), io dE.V (Gx g s c d)⟫ - xpv g s c d| ≤ xpe g s c d := by
  have t {a b : WS dE.V} {A B} (h : ‖a‖ ≤ A) (k : ‖b‖ ≤ B) : |⟪a, b⟫| ≤ A * B := (abs_real_inner_le_norm _ _).trans (mul_le_mul h k (norm_nonneg _) ((norm_nonneg _).trans h))
  refine le_of_eq_of_le (congrArg _ ?_) ((abs_add_three _ _ _).trans (add_le_add (add_le_add (t (S.sg 0).le (S.de g)) (t (S.de 0) (S.sg g).le)) (t (S.de 0) (S.de g))))
  --> ⊢ … = ⟪(io dE.V) (Gt 0 s c d - dE.m (Zx 0 s c d)), (io dE.V) (Gx g s c d - Gt g s c d)⟫ + ⟪(io dE.V) (Gx 0 s c d - Gt 0 s c d), (io dE.V) (Gt g s c d - dE.m (Zx g s c d))⟫ + ⟪(io dE.V) (Gx 0 s c d - Gt 0 s c d), (io dE.V) (Gx g s c d - Gt g s c d)⟫
  rw [xpv_eq, xpv_f, xp1, ← S.vv, ← S.zg, ← S.zg, ← S.zG, ← S.zG]
  --> ⊢ … - (⟪(io dE.V) (Gt 0 s c d), (io dE.V) (Gt g s c d)⟫ + ⟪Gx g s c d, Zx 0 s c d⟫ - ⟪Gt g s c d, Zx 0 s c d⟫ + ⟪Gx 0 s c d, Zx g s c d⟫ - ⟪Gt 0 s c d, Zx g s c d⟫) = …
  simp only [map_sub, inner_sub_left, inner_sub_right]; rw [real_inner_comm _ (io _ (dE.m _)), real_inner_comm _ (io _ (dE.m _))]; simp only [dE.Vm]; ring
lemma Sx.lk (f) : ‖Pq (sx f s c d)‖ ^ 2 ≤ xlk f s c d := by
  have P : Pf w1 (sx f s c d) fun a b => xdl f s c d a b - LP 1 f (xot s c d) (lli s c d) (eri 1 a b) := fun a ha b hb => by
    --> a : ℕ;  ha : a < nM;  b : ℕ;  hb : b < nM
    --> ⊢ cip w1 (pp ph (a, b)) (sx f s c d) = ↑((fun a b => xdl f s c d a b - LP 1 f (xot s c d) (lli s c d) (eri 1 a b)) a b)
    rw [sx, cip_sub, dE.cipm, show dE.R = dE.K 1 from rfl]; unfold Gx Zx xdl
    --> ⊢ cip w1 (pp ph (a, b)) (if s = 2 then pm (tgs f c) + uu f c else pm (xdn f s c d)) - cip (dE.K 1) (pp ph (a, b)) (pm (ld 1 f (xot s c d) (lli s c d)) - if s = 2 then Wf f c 1 1 + QC.sw (Wf f c 1 1) else 0) = ↑((fun a b => (if s = 2 then (tgs f c a b + if fom a + fom b = 8 then gmd 1 f c (fam a) (fol a) (fol b) else 0) + if fom b + fom a = 8 then gmd 1 f c (fam b) (fol b) (fol a) else 0 else xdn f s c d a b) - …) a b)
    by_cases h : s = 2 <;> simp only [h, if_true, if_false, sub_zero, cip_sub, cip_add, pm_Pf _ a ha b hb, S.ok.pf 1 f a ha b hb, Complex.ofReal_sub]; subst h
    --> S : Sx 2 c d
    --> ⊢ ↑(tgs f c a b) + cip w1 (pp ph (a, b)) (uu f c) - (cip (dE.K 1) (pp ph (a, b)) (pm (ld 1 f (xot 2 c d) (lli 2 c d))) - (cip (dE.K 1) (pp ph (a, b)) (Wf f c 1 1) + cip (dE.K 1) (pp ph (a, b)) (QC.sw (Wf f c 1 1)))) = ↑(… + …) - ↑(LP 1 f (xot 2 c d) (lli 2 c d) (eri 1 a b))
    have := iSw.cip (dE.K 1) (dE.K 1) (fun x => norm_sub_rev _ _) (pp ph (b, a)) (Wf f c 1 1)
    --> this : cip (dE.K 1) (iSw.c (pp ph (b, a))) (iSw.c (Wf f c 1 1)) = cip (dE.K 1) (pp ph (b, a)) (Wf f c 1 1)
    rw [← QC.sw, sw_pp] at this
    --> this : cip (dE.K 1) (pp ph ((b, a).2, (b, a).1)) (QC.sw (Wf f c 1 1)) = cip (dE.K 1) (pp ph (b, a)) (Wf f c 1 1)
    have z : FL (muu f c) a b = 0 := by
      have x := (flat1.a a ha).2.1; have y := (flat1.a b hb).2.1
      --> x : fol a < dno (fab (fom a));  y : fol b < dno (fab (fom b))
      refine ite_eq_right_iff.2 fun _ => ?_
      --> x✝ : fom a + fom b = 8  ⊢ muu f c (fam a) (fol a) (fol b) = 0
      rw [show fab (fom b) = fab (fom a) by unfold fab; omega] at y; rw [muu_eq, muu_f, if_neg (by unfold fam; /-> y : fol b < dno (fab (fom a))  ⊢ ¬(dn0 (fab (fom a)) ≤ min (fol a) (fol b) ∧ dno (fab (fom a)) ≤ max (fol a) (fol b)) -/ omega)]
    rw [this, S.ok.pf 1 f a ha b hb, Wf_K S.2.1 1 f a ha b hb, Wf_K S.2.1 1 f b hb a ha, uu, ((vk_on S.2.1).pj _).pfk S.2.1 a ha b hb, z]; simp only [FL]; push_cast; /-> ⊢ ↑(tgs f c a b) + 0 - (… - (↑(if fom a + fom b = 8 then gmd 1 f c (fam a) (fol a) (fol b) else 0) + ↑(if fom b + fom a = 8 then gmd 1 f c (fam b) (fol b) (fol a) else 0))) = ↑(tgs f c a b) + ↑(if fom a + fom b = 8 then gmd 1 f c (fam a) (fol a) (fol b) else 0) + ↑(if fom b + fom a = 8 then gmd 1 f c (fam b) (fol b) (fol a) else 0) - ↑(LP 1 f (xot 2 c d) (lli 2 c d) (eri 1 a b)) -/ ring
  rw [Pq, sum_congr rfl fun p hp => by rw [P _ (mR.1 (R0_le hp)).1 _ (mR.1 (R0_le hp)).2], xlk_eq]; refine (pp_on0.nsq _).trans_le ?_; rw [sum_product]
  --> ⊢ ∑ x ∈ range n0M, ∑ y ∈ range n0M, (fun a b => xdl f s c d a b - LP 1 f (xot s c d) (lli s c d) (eri 1 a b)) (x, y).1 (x, y).2 ^ 2 ≤ xlk_f f s c d
  have z {a b} (h : fom a + fom b + xot s c d ≠ 16) : xdl f s c d a b - LP 1 f (xot s c d) (lli s c d) (eri 1 a b) = 0 := by
    rw [LP, sum_eq_zero fun j hj => by have := (S.ok.a j (mem_range.1 hj)).2.2.2.1; rw [eri, eri, if_neg (by omega), if_neg (by omega), sg_eq]; ring, sub_zero, xdl]
    --> ⊢ (if s = 2 then (tgs f c a b + if fom a + fom b = 8 then gmd 1 f c (fam a) (fol a) (fol b) else 0) + if fom b + fom a = 8 then gmd 1 f c (fam b) (fol b) (fol a) else 0 else xdn f s c d a b) = 0
    by_cases e : s = 2
    --> e : s = 2
    · simp [e, xot] at h; simp [e, tgs, h, add_comm (fom b)]
    --> e : ¬s = 2
    · rw [if_neg e, xdn_0 f h]
  refine (tri_le _ _ fun _ _ => sq_nonneg _).trans_eq (sum_congr rfl fun a ha => (flat0.bs (32 - xot s c d - fom a) _ fun b _ h => ?_).trans (sum_congr rfl fun j hj => ?_))
  --> a : ℕ;  ha : a ∈ range n0M;  b : ℕ;  x✝ : b < n0M;  h : fom b + 16 ≠ 32 - xot s c d - fom a
  --> ⊢ (if b ≤ a then … (a, b).1 (a, b).2 ^ 2 + (fun a b => xdl f s c d a b - LP 1 f (xot s c d) (lli s c d) (eri 1 a b)) (b, a).1 (b, a).2 ^ 2 else 0) = 0
  · dsimp only; rw [z (by omega), z (by omega)]; /-> ⊢ (if b ≤ a then 0 ^ 2 + 0 ^ 2 else 0) = 0 -/ simp
  --> a : ℕ;  ha : a ∈ range n0M;  j : ℕ;  hj : j ∈ range (fn0 (32 - xot s c d - fom a))  ⊢ (long)
  rw [mem_range] at ha hj; rw [fn0] at hj; split_ifs at hj with u; swap; /-> ha : a < n0M;  u : ¬(16 ≤ 32 - xot s c d - fom a ∧ 32 - xot s c d - fom a < 25);  hj : j < 0  ⊢ (long) -/ omega
  --> ha : a < n0M;  u : 16 ≤ 32 - xot s c d - fom a ∧ 32 - xot s c d - fom a < 25
  --> hj : j < dn0 (fab (32 - xot s c d - fom a - 16))  ⊢ (long)
  obtain ⟨hb, m, -⟩ := flat0.b _ (by omega) j hj; generalize foi _ j = b at *
  --> b : ℕ;  hb : b < n0M;  m : fom b = 32 - xot s c d - fom a - 16
  --> ⊢ (if b ≤ a then … (a, b).1 (a, b).2 ^ 2 + (fun a b => xdl f s c d a b - LP 1 f (xot s c d) (lli s c d) (eri 1 a b)) (b, a).1 (b, a).2 ^ 2 else 0) = if b ≤ a then xsq 2 (xdl f s c d a b - sel f (lrz 0 (lli s c d) (rg a b - lof (lli s c d))) (lrz 1 (lli s c d) (rg a b - lof (lli s c d)))) else 0
  refine ite_congr rfl (fun l => ?_) fun _ => rfl
  --> l : b ≤ a
  --> ⊢ (fun a b => xdl f s c d a b - LP 1 f (xot s c d) (lli s c d) (eri 1 a b)) (a, b).1 (a, b).2 ^ 2 + (fun a b => xdl f s c d a b - LP 1 f (xot s c d) (lli s c d) (eri 1 a b)) (b, a).1 (b, a).2 ^ 2 = xsq 2 (xdl f s c d a b - sel f (lrz 0 (lli s c d) (rg a b - lof (lli s c d))) (lrz 1 (lli s c d) (rg a b - lof (lli s c d))))
  obtain ⟨l1, l2, l3, l4⟩ := (S.ok.b a ha b (by omega)).resolve_left (by omega)
  --> l1 : lof (lli s c d) ≤ rg a b;  l2 : qo (rg a b) = lof (lli s c d)
  --> l3 : qa (rg a b) = ob (xot s c d) a;  l4 : qb (rg a b) = ob (xot s c d) b
  replace ha := ha.trans_le M0_le; replace hb := hb.trans_le M0_le
  --> ha : a < nM;  hb : b < nM
  have r := S.ok.row 1 f (l3 ▸ (ob_ok _ ha).1) (l4 ▸ (ob_ok _ hb).1) l2
  --> r : lrw 1 f (lli s c d) (lps (lli s c d)) (lst (lli s c d)) (rg a b) = 2 * LP 1 f (xot s c d) (lli s c d) (eri 1 (ob (xot s c d) (qa (rg a b))) (ob (xot s c d) (qb (rg a b))))
  rw [l3, l4, (ob_ok _ ha).2, (ob_ok _ hb).2, lrw_lin, sel_eq] at r
  --> r : a0 f * lrw 1 0 (lli s c d) (lps (lli s c d)) (lst (lli s c d)) (rg a b) + a1 f * lrw 1 1 (lli s c d) (lps (lli s c d)) (lst (lli s c d)) (rg a b) = 2 * LP 1 f (xot s c d) (lli s c d) (eri 1 a b)
  have y : xdl f s c d b a = QC.sn s * xdl f s c d a b := by
    unfold xdl; by_cases e : s = 2
    --> e : s = 2
    --> ⊢ (if s = 2 then (tgs f c b a + if fom b + fom a = 8 then gmd 1 f c (fam b) (fol b) (fol a) else 0) + if fom a + fom b = 8 then gmd 1 f c (fam a) (fol a) (fol b) else 0 else xdn f s c d b a) = QC.sn s * if s = 2 then (tgs f c a b + if fom a + fom b = 8 then gmd 1 f c (fam a) (fol a) (fol b) else 0) + if fom b + fom a = 8 then gmd 1 f c (fam b) (fol b) (fol a) else 0 else xdn f s c d a b
    · rw [if_pos e, if_pos e, tgs_symm, show QC.sn s = 1 from if_neg (by omega)]; /-> ⊢ ((tgs f c a b + …) + …) = 1 * (… + …) -/ ring
    --> e : ¬s = 2
    --> ⊢ (if s = 2 then (tgs f c b a + if fom b + fom a = 8 then gmd 1 f c (fam b) (fol b) (fol a) else 0) + if fom a + fom b = 8 then gmd 1 f c (fam a) (fol a) (fol b) else 0 else xdn f s c d b a) = QC.sn s * if s = 2 then (tgs f c a b + if fom a + fom b = 8 then gmd 1 f c (fam a) (fol a) (fol b) else 0) + if fom b + fom a = 8 then gmd 1 f c (fam b) (fol b) (fol a) else 0 else xdn f s c d a b
    · rw [if_neg e, if_neg e, xdn_symm f s c d ha hb]
  simp only [y, LP_symm S.ok 1 f ha hb, S.sn, ← mul_sub, mul_pow, sq (QC.sn s), sn_sq, xsq, lrz_eq, lrz_f, Nat.add_sub_cancel' l1, sel_eq f, ← mul_div_assoc, ← add_div, r]; /-> ⊢ (xdl f s c d a b - …) ^ 2 + 1 * (xdl f s c d a b - …) ^ 2 = 2 * ((xdl f s c d a b - 2 * LP 1 f (xot s c d) (lli s c d) (eri 1 a b) / 2) * (xdl f s c d a b - 2 * LP 1 f (xot s c d) (lli s c d) (eri 1 a b) / 2)) -/ ring
end
end QC
end

noncomputable section
namespace QC
open MeasureTheory ComplexConjugate Real Finset
open scoped RealInnerProductSpace
set_option maxHeartbeats 3000000
open Numerics
variable [Fact Facts]
attribute [local irreducible] nM n0M nB nS nN nE nT nI
noncomputable def I0 : Submodule ℝ (DF X) := .span ℝ (ph '' {a | a < n0M})
noncomputable def I1 : Submodule ℝ (DF X) := .span ℝ (ph '' {a | a < nM})
lemma ph_I0 {a} (h : a < n0M) : ph a ∈ I0 := Submodule.subset_span ⟨a, h, rfl⟩
lemma ph_I1 {a} (h : a < nM) : ph a ∈ I1 := Submodule.subset_span ⟨a, h, rfl⟩
lemma ph_Q0 {a} (h : a < nM) (k : ¬ a < n0M) : ph a ∈ Pp I0 := Pp_span (by
  --> ⊢ ∀ g ∈ ph '' {a | a < n0M}, cip w1 g (ph a) = 0
  rintro _ ⟨b, hb : b < _, rfl⟩; rw [ph_on b (mem_range.2 (hb.trans_le M0_le)) a (mem_range.2 h), if_neg (by omega)]; /-> b : ℕ;  hb : b < n0M  ⊢ ↑0 = 0 -/ rfl)
lemma pm_I1 (G) : pm G ∈ S2 I1 I1 := by rw [pm_def]; /-> ⊢ ∑ p ∈ R2, G p.1 p.2 • pp ph p ∈ S2 I1 I1 -/ exact sum_mem fun p h => Submodule.smul_mem _ _ (S2_mem (ph_I1 (mR.1 h).1) (ph_I1 (mR.1 h).2))
lemma Th_I0 (k) : Th k ∈ S2 I0 I0 := by
  rw [Th, pm_def]; refine sum_mem fun p _ => ?_; rw [tth]; split_ifs with h
  --> p : ℕ × ℕ;  x✝ : p ∈ R2;  h : p.1 < n0M ∧ p.2 < n0M ∧ fom p.1 + fom p.2 = 8
  --> ⊢ th k (fam p.1) (fol p.1) (fol p.2) • pp ph p ∈ S2 I0 I0
  · exact Submodule.smul_mem _ _ (S2_mem (ph_I0 h.1) (ph_I0 h.2.1))
  --> p : ℕ × ℕ;  x✝ : p ∈ R2;  h : ¬(p.1 < n0M ∧ p.2 < n0M ∧ fom p.1 + fom p.2 = 8)
  --> ⊢ 0 • pp ph p ∈ S2 I0 I0
  · rw [zero_smul]; /-> ⊢ 0 ∈ S2 I0 I0 -/ exact zero_mem _
lemma uu_mem {k} (hk : k < 4) (f) : uu f k ∈ S2 (Pp I0) (Pp I0) ⊓ Pp (S2 I1 I1) := by
  have t {N n} (F : Flat N n) (l : N ≤ nM) {i} (hi : i ∈ ix (nk k)) (h : n i.1.natAbs ≤ i.2) : vk k i ∈ Pp (.span ℝ (ph '' {a | a < N})) := Pp_span (by
    --> N : ℕ;  n : ℕ → ℕ;  F : Flat N n;  l : N ≤ nM;  i : Ix;  hi : i ∈ ix (nk k);  h : n i.1.natAbs ≤ i.2
    --> ⊢ ∀ g ∈ ph '' {a | a < N}, cip w1 g (vk k i) = 0
    rintro _ ⟨b, hb : b < _, rfl⟩; have m := flat1.mem (hb.trans_le l)
    --> b : ℕ;  hb : b < N;  m : fo b ∈ ix dno  ⊢ cip w1 (ph b) (vk k i) = 0
    rw [show ph b = _ from (vk_pre hk _ m).symm, vk_on hk _ (ix_mono (no_le (kl4 hk)) m) i hi, if_neg (by rintro rfl; exact h.not_gt (mem_ix.1 (F.mem hb)).2)]; rfl)
  rw [uu, PF_bd]; refine sum_mem fun i hi => sum_mem fun j hj => ?_; replace hj := bar_mem.2 hj
  --> i : Ix;  hi : i ∈ ix (nk k);  j : Ix;  hj : bar j ∈ ix (nk k)
  --> ⊢ bd (muu f k) i j • (tn (vk k i)) (vk k (bar j)) ∈ S2 (Pp I0) (Pp I0) ⊓ Pp (S2 I1 I1)
  simp only [bd, muu_eq, muu_f]; split_ifs with e h
  --> e : i.1 = j.1;  h : dn0 i.1.natAbs ≤ min i.2 j.2 ∧ dno i.1.natAbs ≤ max i.2 j.2
  --> ⊢ sel f (duu 0 k i.1.natAbs (max i.2 j.2) (min i.2 j.2)) (duu 1 k i.1.natAbs (max i.2 j.2) (min i.2 j.2)) • (tn (vk k i)) (vk k (bar j)) ∈ S2 (Pp I0) (Pp I0) ⊓ Pp (S2 I1 I1)
  · simp only [le_min_iff, le_max_iff] at h; have z : (bar j).1.natAbs = i.1.natAbs := by simp [bar, e]
    --> h : (dn0 i.1.natAbs ≤ i.2 ∧ dn0 i.1.natAbs ≤ j.2) ∧ (dno i.1.natAbs ≤ i.2 ∨ dno i.1.natAbs ≤ j.2)
    refine Submodule.smul_mem _ _ ⟨S2_mem (t flat0 M0_le hi h.1.1) (t flat0 M0_le hj (z ▸ h.1.2)), ?_⟩
    --> ⊢ (tn (vk k i)) (vk k (bar j)) ∈ ↑(Pp (S2 I1 I1))
    rcases h.2 with h | h
    --> h : dno i.1.natAbs ≤ i.2
    · exact S2_perp (T' := ⊤) (.inl le_rfl) (S2_mem (t flat1 le_rfl hi h) trivial)
    --> h : dno i.1.natAbs ≤ j.2
    · exact S2_perp (S' := ⊤) (.inr le_rfl) (S2_mem trivial (t flat1 le_rfl hj (z ▸ h)))
  --> e : i.1 = j.1;  h : ¬(dn0 i.1.natAbs ≤ min i.2 j.2 ∧ dno i.1.natAbs ≤ max i.2 j.2)
  --> ⊢ 0 • (tn (vk k i)) (vk k (bar j)) ∈ S2 (Pp I0) (Pp I0) ⊓ Pp (S2 I1 I1)
  all_goals rw [zero_smul]; exact zero_mem _
noncomputable def WT : (ℕ → DF P2) →ₗ[ℝ] DF Om := ⟨⟨fun w => ∑ k ∈ range 4, tn (w k) (Th k), by intros; simp [sum_add_distrib]⟩, by intros; /-> m✝ : ℝ;  x✝ : ℕ → DF P2  ⊢ { toFun := fun w => ∑ k ∈ range 4, (tn (w k)) (Th k), map_add' := ⋯ }.toFun (m✝ • x✝) = (RingHom.id ℝ) m✝ • { toFun := fun w => ∑ k ∈ range 4, (tn (w k)) (Th k), map_add' := ⋯ }.toFun x✝ -/ simp [smul_sum]⟩
lemma WT_def (w) : WT w = ∑ k ∈ range 4, tn (w k) (Th k) := (rfl)
attribute [irreducible] WT
lemma WT_in (e w) : ⟪e, WT w⟫ = ∑ k ∈ range 4, ⟪w k, ct2 (Th k) e⟫ := by rw [real_inner_comm, WT_def, sum_inner]; /-> ⊢ ∑ i ∈ range 4, ⟪(tn (w i)) (Th i), e⟫ = ∑ k ∈ range 4, ⟪w k, (ct2 (Th k)) e⟫ -/ simp only [tn_ct2]
lemma WT_ct (w) {k} (hk : k ∈ range 4) : ct2 (Th k) (WT w) = w k := by
  rw [WT_def, map_sum, sum_congr rfl fun j hj => ct2_tnr (Th_on k hk j hj) _]; /-> ⊢ ∑ j ∈ range 4, (if k = j then 1 else 0) • w j = w k -/ simp only [ite_smul, zero_smul, one_smul, sum_ite_eq, hk, if_true]
lemma WT_sq (w) : ‖WT w‖ ^ 2 = ∑ k ∈ range 4, ‖w k‖ ^ 2 := by rw [WT_def, Th_on.norm21]
lemma WT_pc (w) : pc (WT w) = WT w := by simp only [WT_def, map_sum, pc_tn, Th_sw]
lemma WT_pa (w) : pa (WT w) = WT fun k => sw (w k) := by simp only [WT_def, map_sum, pa_tn]
lemma ct2_pc (b e) : ct2 b (pc e) = ct2 (sw b) e := by rw [ct2_ps, ct2_ps, ← ct_pa]; congr 1; ext; /-> x✝ : Om  ⊢ (ps (pc e)) x✝ = (pa (ps e)) x✝ -/ simp
lemma ct2_pa (b e) : ct2 b (pa e) = sw (ct2 b e) := by rw [ct2_ps, ct2_ps, ← ct_pc]; congr 1; ext; /-> x✝ : Om  ⊢ (ps (pa e)) x✝ = (pc (ps e)) x✝ -/ simp
lemma wN_tn (A) (e : DF Om) (w b) : ⟪io (wN A) (un e), io (wN A) (un (tn w b))⟫ = ⟪io (wN A) w, io (wN A) (ct2 b e)⟫ := by rw [real_inner_comm, un_io, tn_ct2w]
lemma h1_tn {e w t} (he : e ∈ Sm Om) (h : HasT w t) (b) : h1 e (tn w b) = hp w t (ct2 b e) := by
  obtain ⟨W, a, c⟩ := h.lift b
  --> W : H1 (X × P2);  a : hv W = un ((tn w) b);  c : ∀ (e : H1 (X × P2)), (TT e) W = ⟪un ((tn t) b), hv e⟫
  rw [h1_def, U1_eq a.symm, hf_def, c, a, hv_U1 he, un_inner, tn_ct2]; simp only [wN_tn]; /-> ⊢ ⟪t, (ct2 b) e⟫ - ∑ x ∈ range 5, Zs x * ⟪(io (wN x)) w, (io (wN x)) ((ct2 b) e)⟫ = hp w t ((ct2 b) e) -/ rfl
lemma tt_form : ∃ B : DF Om →ₗ[ℝ] DF Om →ₗ[ℝ] ℝ, ∀ e ∈ Sm Om, tt e = B e e :=
  ⟨h1 - cEPS • innerₗ (DF Om) - ∑ a ∈ range n0M, ∑ b ∈ range n0M, bd dml (fo a) (fo b) • (innerₗ (DF Y3)).compl₁₂ (ct (ph a) ∘ₗ un) (ct (ph b) ∘ₗ un), fun e h => by
    --> ⊢ tt e = ((h1 - cEPS • innerₗ (DF Om) - ∑ a ∈ range n0M, ∑ b ∈ range n0M, bd dml (fo a) (fo b) • (innerₗ (DF Y3)).compl₁₂ (ct (ph a) ∘ₗ un) (ct (ph b) ∘ₗ un)) e) e
    rw [tt_eq h, L1, qf_def]; simp only [LinearMap.sub_apply, LinearMap.sum_apply]; /-> ⊢ (h1 e) e - cEPS * ⟪e, e⟫ - ∑ i ∈ range n0M, ∑ j ∈ range n0M, bd dml (fo i) (fo j) * ⟪(ct (ph i)) (un e), (ct (ph j)) (un e)⟫ = (h1 e) e - ((cEPS • innerₗ (DF Om)) e) e - ∑ x ∈ range n0M, ∑ d ∈ range n0M, ((bd dml (fo x) (fo d) • (innerₗ (DF Y3)).compl₁₂ (ct (ph x) ∘ₗ un) (ct (ph d) ∘ₗ un)) e) e -/ rfl⟩
lemma tt_smul {e} (h : e ∈ Sm Om) (s : ℝ) : tt (s • e) = s ^ 2 * tt e := by
  obtain ⟨B, k⟩ := tt_form; rw [k _ h, k _ (Submodule.smul_mem _ s h)]; simp only [map_smul, LinearMap.smul_apply, smul_eq_mul]; /-> B : DF Om →ₗ[ℝ] DF Om →ₗ[ℝ] ℝ;  k : ∀ e ∈ Sm Om, tt e = (B e) e  ⊢ s * (s * (B e) e) = s ^ 2 * (B e) e -/ ring
lemma tt_nn (e) : 0 ≤ tt e := by simpa [mu, bq_def, tt] using (one_ok Y3).a (U1 e) 0
lemma tt_plus {e} (h : e ∈ Sg) : tt (e + pc e) = 3 * tt e := by
  have s := Sg_sm h; obtain ⟨B, k⟩ := tt_form
  --> s : e ∈ Sm Om;  B : DF Om →ₗ[ℝ] DF Om →ₗ[ℝ] ℝ;  k : ∀ e ∈ Sm Om, tt e = (B e) e
  have a : tt (pc e) = tt e := by rw [tt_eq s, tt_eq (Sm_pc s), h1_pc s s, pc_inner, L1_pc]
  have b : tt (pb e) = tt e := by rw [tt_eq s, tt_eq (Sm_pb s), h1_pb s s, pb_inner, L1_pb]
  rw [k _ (Sm_pc s)] at a; rw [k _ (Sm_pb s), Sg_b h] at b; rw [k _ (add_mem s (Sm_pc s))]
  --> a : (B (pc e)) (pc e) = tt e;  b : (B (e - pc e)) (e - pc e) = tt e
  --> ⊢ (B (e + pc e)) (e + pc e) = 3 * tt e
  simp only [map_add, map_sub, LinearMap.add_apply, LinearMap.sub_apply] at b ⊢; /-> b : (B e) e - (B (pc e)) e - ((B e) (pc e) - (B (pc e)) (pc e)) = tt e  ⊢ (B e) e + (B (pc e)) e + ((B e) (pc e) + (B (pc e)) (pc e)) = 3 * tt e -/ linear_combination 2 * a - b - 2 * k e s
lemma flux_le (f) {e} (he : e ∈ Sg) : |h1 e (WT fun k => uu f k + pm (tH f k)) +
    ⟪e, WT fun k => (dep k / 2) • uu f k - (a1 f * cLAM * (dgk k - cCO) / 2) • uu 0 k - Wf f k 1 1 - pm (FL (mzs f k))⟫| ≤
    √(3 / 4 * tt e) * √(mfl f) + ‖e‖ * √(msl f) + ‖e‖ * √(∑ k ∈ range 4, fde f k 1 ^ 2) + ‖e - Pr R0 (pp ph) e‖ * √(∑ k ∈ range 4, mze f k) := by
  choose! w t ζ δ σ hT b1 b2 b3 b4 b5 b6 b7 b8 using fun k (hk : k ∈ range 4) => major (mem_range.1 hk) f
  --> w t ζ δ : ℕ → DF P2;  σ : ℕ → ℕ → DF P2;  hT : ∀ k ∈ range 4, HasT (w k) (t k)
  --> b1 : ∀ k ∈ range 4, ⟪w k, t k⟫ ≤ mtt f k 1;  b2 : ∀ k ∈ range 4, ‖w k‖ ^ 2 = mn2 f k 1
  --> b3 : ∀ k ∈ range 4, ∑ A ∈ range 5, Zs A * ‖(io (wN A)) (σ k A)‖ ^ 2 = mvv f k
  --> b4 : ∀ k ∈ range 4, ∑ i ∈ ix dns, dwq i.1.natAbs i.2 ^ 2 * ‖(ct (oT (chi i))) (w k) - ∑ A ∈ range 5, Zs A • ((ctw (dN (Rs A)).V) (ov (chi i))) (σ k A)‖ ^ 2 ≤ (√(mll f k) + cOP * √(mn2 f k 1)) ^ 2
  --> b5 : ∀ k ∈ range 4, ‖δ k‖ ≤ fde f k 1;  b6 : ∀ k ∈ range 4, ‖ζ k‖ ^ 2 = mze f k
  --> b7 : ∀ k ∈ range 4, ∀ p ∈ R0, cip w1 (pp ph p) (ζ k) = 0
  --> b8 : ∀ k ∈ range 4, ∀ (c : DF (X × X)), sw c = c → hp ((PK k) (tp (mU f k))) ((PT k) (tp (mU f k))) c + ⟪(dep k / 2) • uu f k - (a1 f * cLAM * (dgk k - cCO) / 2) • uu 0 k - Wf f k 1 1 - pm (FL (mzs f k)), c⟫ = ⟪t k, c⟫ - ∑ A ∈ range 5, Zs A * ⟪(io (wN A)) (σ k A), (io (wN A)) c⟫ + ⟪δ k, c⟫ + ⟪ζ k, c⟫
  have sm := Sg_sm he
  --> sm : e ∈ Sm Om
  obtain ⟨B, hB⟩ : ∃ B : (ℕ → DF P2) → ℝ, ∀ c, B c = ∑ k ∈ range 4, (⟪t k, c k⟫ - ∑ A ∈ range 5, Zs A * ⟪io (wN A) (σ k A), io (wN A) (c k)⟫
    - ⟪∑ i ∈ ix dn0, tn (v1o i) (LL (chi i) (w k) (σ k)), c k⟫) := ⟨_, fun _ => rfl⟩
  have cs (e : DF Om) (z A) (h : ∑ k ∈ range 4, ‖z k‖ ^ 2 ≤ A) : |⟪e, WT z⟫| ≤ ‖e‖ * √A :=
    (abs_real_inner_le_norm _ _).trans (mul_le_mul_of_nonneg_left (le_sqrt_of_sq_le ((WT_sq z).trans_le h)) (norm_nonneg _))
  have ad {a b c d : ℝ} (h : |a| ≤ c) (k : |b| ≤ d) : |a + b| ≤ c + d := (abs_add_le _ _).trans (add_le_add h k)
  refine le_of_eq_of_le (congrArg _ ?_) (ad (ad (ad (a := B fun k => ct2 (Th k) e) ?_ (cs e (fun k => ∑ i ∈ ix dn0, tn (v1o i) (LL (chi i) (w k) (σ k))) _ (sum_le_sum fun k hk => le_trans ?_ (b4 k hk))))
    (cs e δ _ (sum_le_sum fun k hk => pow_le_pow_left₀ (norm_nonneg _) (b5 k hk) 2))) (cs _ ζ _ (sum_le_sum fun k hk => (b6 k hk).le)))
  --> ⊢ … = (B fun k => (ct2 (Th k)) e) + ⟪e, WT fun k => ∑ i ∈ ix dn0, (tn (v1o i)) (LL (chi i) (w k) (σ k))⟫ + ⟪e, WT δ⟫ + ⟪e - (Pr R0 (pp ph)) e, WT ζ⟫
  · have : ⟪Pr R0 (pp ph) e, WT ζ⟫ = 0 := by
      rw [Pr_inner, WT_def]; refine sum_eq_zero fun p hp => ?_
      --> p : ℕ × ℕ;  hp : p ∈ R0  ⊢ ⟪(ct (pp ph p)) e, (ct (pp ph p)) (∑ k ∈ range 4, (tn (ζ k)) (Th k))⟫ = 0
      rw [map_sum, sum_eq_zero fun k hk => by rw [ctw_tnr (r := 0) (b7 k hk p hp), zero_smul], inner_zero_right]
    rw [inner_sub_left, this, sub_zero, hB]; simp only [WT_in]; rw [WT_def, map_sum]; simp only [← sum_add_distrib]; refine sum_congr rfl fun k hk => ?_
    --> k : ℕ;  hk : k ∈ range 4
    --> ⊢ (h1 e) ((tn (uu f k + pm (tH f k))) (Th k)) + ⟪…, (ct2 (Th k)) e⟫ = ⟪t k, (ct2 (Th k)) e⟫ - ∑ A ∈ range 5, Zs A * ⟪(io (wN A)) (σ k A), (io (wN A)) ((ct2 (Th k)) e)⟫ - ⟪…, (ct2 (Th k)) e⟫ + ⟪∑ i ∈ ix dn0, (tn (v1o i)) (LL (chi i) (w k) (σ k)), (ct2 (Th k)) e⟫ + ⟪δ k, (ct2 (Th k)) e⟫ + ⟪ζ k, (ct2 (Th k)) e⟫
    rw [show uu f k + pm (tH f k) = PK k (tp (mU f k)) by erw [← PK_pad (mem_range.1 hk) (msm 0 f k)]; rw [uu, ← map_add, mU_eq]; rfl, h1_tn sm (HasT.pf _ _ _ _),
      b8 k hk _ (by rw [← ct2_pa, Sg_a he, ct2_pc, Th_sw]), sub_add_cancel]
  swap
  --> k : ℕ;  hk : k ∈ range 4
  --> ⊢ ‖∑ i ∈ ix dn0, (tn (v1o i)) (LL (chi i) (w k) (σ k))‖ ^ 2 ≤ ∑ i ∈ ix dns, dwq i.1.natAbs i.2 ^ 2 * ‖(ct (oT (chi i))) (w k) - ∑ A ∈ range 5, Zs A • ((ctw (dN (Rs A)).V) (ov (chi i))) (σ k A)‖ ^ 2
  · rw [← real_inner_self_eq_norm_sq, (o1_on.mono (ix_mono n0_le)).inner]
    --> ⊢ ∑ i ∈ ix dn0, ⟪LL (chi i) (w k) (σ k), LL (chi i) (w k) (σ k)⟫ ≤ …
    refine le_of_eq_of_le (sum_congr rfl fun i hi => ?_) (sum_le_sum_of_subset_of_nonneg (ix_mono fun m h => (F_siz m h).2.2.1) fun _ _ _ => by positivity)
    --> i : Ix;  hi : i ∈ ix dn0
    --> ⊢ ⟪LL (chi i) (w k) (σ k), LL (chi i) (w k) (σ k)⟫ = dwq i.1.natAbs i.2 ^ 2 * ‖(ct (oT (chi i))) (w k) - ∑ A ∈ range 5, Zs A • ((ctw (dN (Rs A)).V) (ov (chi i))) (σ k A)‖ ^ 2
    rw [mem_ix] at hi; rw [(F_yW _ hi.1 _ (hi.2.trans_le (F_siz _ hi.1).2.2.1)).2.resolve_left hi.2.not_ge, one_pow, one_mul, real_inner_self_eq_norm_sq]; /-> hi : i.1.natAbs < 20 ∧ i.2 < dn0 i.1.natAbs  ⊢ ‖LL (chi i) (w k) (σ k)‖ ^ 2 = … -/ rfl
  --> ⊢ |B fun k => (ct2 (Th k)) e| ≤ √(3 / 4 * tt e) * √(mfl f)
  choose! W w1 w2 using fun k hk => (hT k hk).lift (Th k)
  --> W : ℕ → H1 (X × P2);  w1 : ∀ k ∈ range 4, hv (W k) = un ((tn (w k)) (Th k))
  --> w2 : ∀ k ∈ range 4, ∀ (e : H1 (X × P2)), (TT e) (W k) = ⟪un ((tn (t k)) (Th k)), hv e⟫
  have v : hv (∑ k ∈ range 4, W k) = un (WT w) := by simp only [WT_def, map_sum]; /-> ⊢ ∑ x ∈ range 4, hv (W x) = ∑ x ∈ range 4, un ((tn (w x)) (Th x)) -/ exact sum_congr rfl w1
  have T (e) : TT e (∑ k ∈ range 4, W k) = ⟪hv e, un (WT t)⟫ := by rw [real_inner_comm]; simp only [WT_def, map_sum, sum_inner]; /-> ⊢ ∑ x ∈ range 4, (TT e) (W x) = ∑ i ∈ range 4, ⟪un ((tn (t i)) (Th i)), hv e⟫ -/ exact sum_congr rfl fun k hk => w2 k hk e
  have L (i) : LL (chi i) (un (WT w)) (fun A => un (WT fun k => σ k A)) = ∑ k ∈ range 4, tn (LL (chi i) (w k) (σ k)) (Th k) := by
    have t (u : Wt X) (a) (x b : DF P2) : ctw u a (un (tn x b)) = tn (ctw u a x) b := DF.ext fun y =>
      ((congrArg (cip u a) (DF.ext fun _ => mul_comm _ _ : sl (un (tn x b)) y = cm (b y.2) (sl x y.1))).trans (cip_cm ..)).trans (mul_comm _ _)
    simp only [LL, WT_def, map_sum, t, map_sub, map_smul, LinearMap.sub_apply, LinearMap.sum_apply, LinearMap.smul_apply, sum_sub_distrib, smul_sum]; /-> ⊢ ∑ x ∈ range 4, (tn (((ctw QC.w1) (oT (chi i))) (w x))) (Th x) - ∑ x ∈ range 5, ∑ x_1 ∈ range 4, Zs x • (tn (((ctw (dN (Rs x)).V) (ov (chi i))) (σ x_1 x))) (Th x_1) = ∑ x ∈ range 4, (tn ((ct (oT (chi i))) (w x))) (Th x) - ∑ x ∈ range 4, ∑ x_1 ∈ range 5, Zs x_1 • (tn (((ctw (dN (Rs x_1)).V) (ov (chi i))) (σ x x_1))) (Th x) -/ rw [sum_comm]
  have V (e) : ∑ A ∈ range 5, Zs A * ⟪io (wN A) (un e), io (wN A) (un (WT fun k => σ k A))⟫ = ∑ k ∈ range 4, ∑ A ∈ range 5, Zs A * ⟪io (wN A) (σ k A), io (wN A) (ct2 (Th k) e)⟫ := by
    simp only [WT_def, map_sum, inner_sum, wN_tn, mul_sum]; /-> ⊢ ∑ x ∈ range 5, ∑ i ∈ range 4, Zs x * ⟪(io (wN x)) (σ i x), (io (wN x)) ((ct2 (Th i)) e)⟫ = … -/ exact sum_comm
  have key {x} (hx : x ∈ Sm Om) : 2 * B (fun k => ct2 (Th k) x) ≤ tt x + mfl f := by
    have := (one_ok Y3).b (U1 x) (∑ k ∈ range 4, W k) fun A => un (WT fun k => σ k A)
    rw [T, T, v, hv_U1 hx, V, un_inner, un_inner, un_norm, WT_sq, WT_in, WT_in] at this; simp only [L, Th_on.norm21] at this
    refine le_of_eq_of_le ?_ (this.trans ?_)
    --> ⊢ (2 * B fun k => (ct2 (Th k)) x) = 2 * (∑ k ∈ range 4, ⟪t k, (ct2 (Th k)) x⟫ - ∑ k ∈ range 4, ∑ A ∈ range 5, Zs A * ⟪(io (wN A)) (σ k A), (io (wN A)) ((ct2 (Th k)) x)⟫ - ⟪un x, ∑ x ∈ ix dn0, (tn (ov (o1 x))) (∑ k ∈ range 4, (tn (LL (chi x) (w k) (σ k))) (Th k))⟫)
    · rw [hB, sum_sub_distrib, sum_sub_distrib, ← WT_in x fun k => ∑ i ∈ _, _, ← un_inner x]; congr 3
      --> ⊢ un (WT fun k => ∑ i ∈ ix dn0, (tn (v1o i)) (LL (chi i) (w k) (σ k))) = …
      simp only [WT_def, map_sum, LinearMap.sum_apply, un_tn]; /-> ⊢ ∑ x ∈ range 4, ∑ x_1 ∈ ix dn0, (tn (v1o x_1)) ((tn (LL (chi x_1) (w x) (σ x))) (Th x)) = ∑ x ∈ ix dn0, ∑ x_1 ∈ range 4, (tn (ov (o1 x))) ((tn (LL (chi x) (w x_1) (σ x_1))) (Th x_1)) -/ exact sum_comm
    --> ⊢ tr1 dn0 o1 cEPS dml (U1 x) + (∑ k ∈ range 4, ⟪t k, (ct2 (Th k)) (WT w)⟫ + cLA * ∑ k ∈ range 4, ‖w k‖ ^ 2) / cKAP + (∑ A ∈ range 5, Zs A * ‖(io (wN A)) (un (WT fun k => σ k A))‖ ^ 2) / cTH + ∑ x ∈ ix dns, (∑ i ∈ range 4, ‖LL (chi x) (w i) (σ i)‖ ^ 2) / ddd x.1.natAbs x.2 ≤ tt x + mfl f
    rw [mfl, sum_add_distrib, add_assoc, add_assoc, add_assoc, ← sum_div, ← sum_div, sum_add_distrib, ← mul_sum, sum_congr rfl b2]
    --> ⊢ tr1 dn0 o1 cEPS dml (U1 x) + ((… + cLA * ∑ x ∈ range 4, mn2 f x 1) / cKAP + (… + …)) ≤ tt x + ((∑ x ∈ range 4, mtt f x 1 + cLA * ∑ i ∈ range 4, mn2 f i 1) / cKAP + ((∑ i ∈ range 4, mvv f i) / cTH + msl f / cDW))
    refine add_le_add le_rfl (add_le_add (div_le_div_of_nonneg_right (add_le_add (sum_le_sum fun k hk => ?_) le_rfl) (by norm_num [cKAP])) (add_le_add (le_of_eq ?_) ?_))
    --> k : ℕ;  hk : k ∈ range 4  ⊢ ⟪t k, (ct2 (Th k)) (WT w)⟫ ≤ mtt f k 1
    · rw [WT_ct _ hk, real_inner_comm]; /-> ⊢ ⟪w k, t k⟫ ≤ mtt f k 1 -/ exact b1 k hk
    --> ⊢ (∑ A ∈ range 5, Zs A * ‖(io (wN A)) (un (WT fun k => σ k A))‖ ^ 2) / cTH = (∑ i ∈ range 4, mvv f i) / cTH
    · rw [← sum_congr rfl b3, sum_comm]; /-> ⊢ … = (∑ y ∈ range 5, ∑ x ∈ range 4, Zs y * ‖(io (wN y)) (σ x y)‖ ^ 2) / cTH -/ simp only [← real_inner_self_eq_norm_sq, un_io, WT_def, Th_on.inner2, mul_sum]
    --> ⊢ ∑ x ∈ ix dns, (∑ i ∈ range 4, ‖LL (chi x) (w i) (σ i)‖ ^ 2) / ddd x.1.natAbs x.2 ≤ msl f / cDW
    have D : 0 < cDW := by norm_num [cDW]
    refine le_trans ?_ (div_le_div_of_nonneg_right (sum_le_sum b4) D.le); rw [sum_comm]; simp only [sum_div]
    --> ⊢ ∑ x ∈ ix dns, ∑ i ∈ range 4, ‖LL (chi x) (w i) (σ i)‖ ^ 2 / ddd x.1.natAbs x.2 ≤ ∑ x ∈ ix dns, ∑ i ∈ range 4, dwq x.1.natAbs x.2 ^ 2 * ‖(ct (oT (chi x))) (w i) - ∑ A ∈ range 5, Zs A • ((ctw (dN (Rs A)).V) (ov (chi x))) (σ i A)‖ ^ 2 / cDW
    refine sum_le_sum fun i hi => sum_le_sum fun k _ => ?_; rw [mem_ix] at hi
    --> i : Ix;  hi : i.1.natAbs < 20 ∧ i.2 < dns i.1.natAbs;  k : ℕ;  x✝ : k ∈ range 4
    --> ⊢ ‖LL (chi i) (w k) (σ k)‖ ^ 2 / ddd i.1.natAbs i.2 ≤ dwq i.1.natAbs i.2 ^ 2 * ‖(ct (oT (chi i))) (w k) - ∑ A ∈ range 5, Zs A • ((ctw (dN (Rs A)).V) (ov (chi i))) (σ k A)‖ ^ 2 / cDW
    rw [div_le_div_iff₀ (F_oneD _ hi.1 _ hi.2) D, mul_right_comm, mul_comm]; /-> ⊢ cDW * ‖LL (chi i) (w k) (σ k)‖ ^ 2 ≤ dwq i.1.natAbs i.2 ^ 2 * ddd i.1.natAbs i.2 * … -/ exact mul_le_mul_of_nonneg_right (F_yW _ hi.1 _ hi.2).1 (sq_nonneg _)
  refine disc_le fun s => ?_
  --> s : ℝ  ⊢ (2 * s * B fun k => (ct2 (Th k)) e) ≤ s ^ 2 * (3 / 4 * tt e) + mfl f
  have := key (Submodule.smul_mem _ (s / 2) (add_mem sm (Sm_pc sm)))
  --> this : (2 * B fun k => (ct2 (Th k)) ((s / 2) • (e + pc e))) ≤ tt ((s / 2) • (e + pc e)) + mfl f
  have c (k) : ct2 (Th k) ((s / 2) • (e + pc e)) = s • ct2 (Th k) e := by rw [map_smul, map_add, ct2_pc, Th_sw]; /-> ⊢ (s / 2) • ((ct2 (Th k)) e + (ct2 (Th k)) e) = s • (ct2 (Th k)) e -/ module
  rw [tt_smul (add_mem sm (Sm_pc sm)), tt_plus he] at this; simp only [c] at this
  --> this : (2 * B fun k => s • (ct2 (Th k)) e) ≤ (s / 2) ^ 2 * (3 * tt e) + mfl f
  simp only [hB, map_smul, real_inner_smul_right, mul_left_comm (Zs _) s, ← mul_sum, ← mul_sub] at this ⊢; linear_combination this

lemma chain_le (f) : ‖io wV (pb (WT (uu f)))‖ ≤ chn f := by
  have o := (o1_on.mono (ix_mono n0_le)).bar
  --> o : ON (ix dn0) fun i => v1o (bar i)
  have ex (k θ b) : pb (tn (uu f k) (tn θ b)) = ∑ j ∈ ix (nk k), tn (tn (mu (nk k) (tp (muu f k)) (vk k) j) θ) (tn (vk k (bar j)) b) := by
    simp only [uu, PF_def, map_sum, LinearMap.sum_apply, pb_tn]
  have A {k} (hk : k < 4) {i} (hi : i ∈ ix dn0) {θ : DF X} {a : ℝ} (w) (a0 : 0 ≤ a) (h : ∀ x, ‖io dE.V (tn x θ)‖ ≤ a * ‖io w x‖) :
      ‖io wV (pb (tn (uu f k) (tn θ (v1o (bar i)))))‖ ≤ a * ‖io (w.prod w1) (uu f k)‖ := by
    refine le_of_sq_le_sq ?_ (by positivity)
    --> ⊢ ‖(io wV) (pb ((tn (uu f k)) ((tn θ) (v1o (bar i)))))‖ ^ 2 ≤ (a * ‖(io (w.prod w1)) (uu f k)‖) ^ 2
    rw [ex, ON.norm2 (φ := fun j => tn (vk k (bar j)) (v1o (bar i))) fun x hx y hy => by rw [cip_tn1, (vk_on hk).bar x hx y hy, o i hi i hi]; simp, mul_pow, uu, PF_def, (vk_on hk).bar.norm2, mul_sum]
    --> ⊢ ∑ i ∈ ix (nk k), ‖(io dE.V) ((tn (mu (nk k) (tp (muu f k)) (vk k) i)) θ)‖ ^ 2 ≤ ∑ i ∈ ix (nk k), a ^ 2 * ‖(io w) (mu (nk k) (tp (muu f k)) (vk k) i)‖ ^ 2
    exact sum_le_sum fun j _ => by rw [← mul_pow]; /-> j : Ix;  x✝ : j ∈ ix (nk k)  ⊢ ‖(io dE.V) ((tn (mu (nk k) (tp (muu f k)) (vk k) j)) θ)‖ ^ 2 ≤ (a * ‖(io w) (mu (nk k) (tp (muu f k)) (vk k) j)‖) ^ 2 -/ exact pow_le_pow_left₀ (norm_nonneg _) (h _) 2
  have e : WT (uu f) = ∑ i ∈ ix dn0, ∑ k ∈ range 4, tn (uu f k) (tn (ov (mu dn0 (th k) o1 i)) (v1o (bar i))) := by
    rw [WT_def, sum_comm]; /-> ⊢ ∑ k ∈ range 4, (tn (uu f k)) (Th k) = ∑ y ∈ range 4, ∑ x ∈ ix dn0, (tn (uu f y)) ((tn (ov (mu dn0 (th y) o1 x))) (v1o (bar x))) -/ simp only [Th_PF, PF_def, th_symm, map_sum, map_mu ov]
  refine le_sqrt_of_sq_le (le_of_le_of_eq ?_ (sum_ix' dn0 _))
  --> ⊢ ‖(io wV) (pb (WT (uu f)))‖ ^ 2 ≤ ∑ i ∈ ix dn0, (∑ k ∈ range 4, (kat (nwd 1 k i.1.natAbs i.2) (nwd 0 k i.1.natAbs i.2) * √(mu2 f f k) + if i.1.natAbs = 0 then |dsn k i.2| * √(nwa 0 k i.2) * √(mub f k) else 0)) ^ 2
  rw [← real_inner_self_eq_norm_sq, e, map_sum, map_sum, inner_ss]; refine sum_le_sum fun i hi => ?_
  --> i : Ix;  hi : i ∈ ix dn0
  --> ⊢ ∑ j ∈ ix dn0, ⟪(io wV) (pb (∑ k ∈ range 4, (tn (uu f k)) ((tn (ov (mu dn0 (th k) o1 i))) (v1o (bar i))))), (io wV) (pb (∑ k ∈ range 4, (tn (uu f k)) ((tn (ov (mu dn0 (th k) o1 j))) (v1o (bar j)))))⟫ ≤ …
  rw [sum_eq_single_of_mem i hi fun j hj n => by simp [ex, sum_inner, inner_sum, io_inner, cip_tn, cip_tn1, o i hi j hj, n.symm], real_inner_self_eq_norm_sq, map_sum, map_sum]
  --> ⊢ ‖∑ x ∈ range 4, (io wV) (pb ((tn (uu f x)) ((tn (ov (mu dn0 (th x) o1 i))) (v1o (bar i)))))‖ ^ 2 ≤ …
  refine pow_le_pow_left₀ (norm_nonneg _) (norm_sum_le_of_le _ fun k hk => ?_) 2; rw [mem_range] at hk
  --> k : ℕ;  hk : k < 4
  --> ⊢ ‖(io wV) (pb ((tn (uu f k)) ((tn (ov (mu dn0 (th k) o1 i))) (v1o (bar i)))))‖ ≤ … + …
  have K (δ : OB) := A hk hi (θ := ov δ) w1 (sqrt_nonneg _) (kato_orb δ)
  --> K : ∀ (δ : OB), ‖(io wV) (pb ((tn (uu f k)) ((tn (ov δ)) (v1o (bar i)))))‖ ≤ √(√(2 * ⟪ov δ, oT δ⟫) * √⟪ov δ, ov δ⟫) * ‖(io (w1.prod w1)) (uu f k)‖
  rw [w1_prod, io1_norm, uu_norm hk] at K
  --> K : ∀ (δ : OB), … ≤ … * √(mu2 f f k)
  have N (t) (ht : t < 2) : ⟪ov (mu dn0 (th k) o1 i), rt t (mu dn0 (th k) o1 i)⟫ = nwt t k i.1.natAbs i.2 := by
    have := congrArg Complex.re (GT.mul2 (t := t) (n := dn0) (n' := dn0) (fun a ha b hb => o1_GT t a (ix_mono n0_le ha) b (ix_mono n0_le hb)) dn0 dn0 (th k) (th k) i hi i hi)
    --> this : (cip (wt t) ((fun i => (lf t) (mu dn0 (th k) o1 i)) i) ((fun i => (rt t) (mu dn0 (th k) o1 i)) i)).re = (↑(bd (mm dn0 (th k) (mm dn0 (th k) (c1g t))) i i)).re
    rw [bd, if_pos rfl] at this; /-> this : … = (↑(mm dn0 (th k) (mm dn0 (th k) (c1g t)) i.1.natAbs i.2 i.2)).re -/ interval_cases t <;> exact this
  by_cases m : i.1.natAbs = 0; swap
  --> m : ¬i.1.natAbs = 0
  · simp only [nwd, m, if_false, add_zero, ← N 0 (by simp), ← N 1 (by simp)]; /-> ⊢ … ≤ kat ⟪ov (mu dn0 (th k) o1 i), (rt 1) (mu dn0 (th k) o1 i)⟫ ⟪ov (mu dn0 (th k) o1 i), (rt 0) (mu dn0 (th k) o1 i)⟫ * √(mu2 f f k) -/ exact K _
  --> m : i.1.natAbs = 0
  obtain ⟨_, i⟩ := i; obtain rfl := Int.natAbs_eq_zero.1 m
  --> i : ℕ;  hi : (0, i) ∈ ix dn0
  --> K : ∀ (δ : OB), ‖(io wV) (pb ((tn (uu f k)) ((tn (ov δ)) (v1o (bar (0, i))))))‖ ≤ …
  --> N : ∀ t < 2, ⟪ov (mu dn0 (th k) o1 (0, i)), (rt t) (mu dn0 (th k) o1 (0, i))⟫ = nwt t k (0, i).1.natAbs (0, i).2
  --> m : (0, i).1.natAbs = 0
  --> ⊢ ‖(io wV) (pb ((tn (uu f k)) ((tn (ov (mu dn0 (th k) o1 (0, i)))) (v1o (bar (0, i))))))‖ ≤ kat (nwd 1 k (0, i).1.natAbs (0, i).2) (nwd 0 k (0, i).1.natAbs (0, i).2) * √(mu2 f f k) + if (0, i).1.natAbs = 0 then |dsn k (0, i).2| * √(nwa 0 k (0, i).2) * √(mub f k) else 0
  have pp {p} (h : p ∈ range (dnp 6 0)) := F_pos 6 (by simp) 0 (by simp) p (mem_range.1 h)
  --> pp : ∀ {p : ℕ}, p ∈ range (dnp 6 0) → 0 < pex 6 0 p
  obtain ⟨a, ha⟩ : ∃ a, a = ∑ p ∈ range (dnp 6 0), dcn k i p • go 0 (pex 6 0 p) (Rs 0) := ⟨_, rfl⟩
  have g {t} (ht : t < 2) {p q} (hp : 0 < p) (hq : 0 < q) (x y) : ⟪ov (go 0 p x), rt t (go 0 q y)⟫ = nog t 0 p x q y := by
    have := congrArg Complex.re (nog_eq t 0 0 hp hq x y); /-> this : (cip (wt t) ((lf t) (go 0 p x)) ((rt t) (go 0 q y))).re = (↑(if 0 = 0 then nog t (Int.natAbs 0) p x q y else 0)).re -/ interval_cases t <;> exact this
  have Na (t) (ht : t < 2) : ⟪ov a, rt t a⟫ = nwa t k i := by
    simp only [ha, map_sum, inner_ss, nwa, mul_sum]; /-> ⊢ ∑ i_1 ∈ range (dnp 6 0), ∑ j ∈ range (dnp 6 0), ⟪ov (dcn k i i_1 • go 0 (pex 6 0 i_1) (Rs 0)), (rt t) (dcn k i j • go 0 (pex 6 0 j) (Rs 0))⟫ = ∑ x ∈ range (dnp 6 0), ∑ i_1 ∈ range (dnp 6 0), dcn k i x * (dcn k i i_1 * nog t 0 (pex 6 0 x) (rs 0) (pex 6 0 i_1) (rs 0)) -/ exact sum2_congr fun p hp q hq => by rw [map_smul, map_smul, real_inner_smul_left, real_inner_smul_right, g ht (pp hp) (pp hq)]; /-> p : ℕ;  hp : p ∈ range (dnp 6 0);  q : ℕ;  hq : q ∈ range (dnp 6 0)  ⊢ dcn k i p * (dcn k i q * nog t 0 (pex 6 0 p) (Rs 0) (pex 6 0 q) (Rs 0)) = dcn k i p * (dcn k i q * nog t 0 (pex 6 0 p) (rs 0) (pex 6 0 q) (rs 0)) -/ rfl
  have Nd (t) (ht : t < 2) : ⟪ov (mu dn0 (th k) o1 (0, i) - dsn k i • a), rt t (mu dn0 (th k) o1 (0, i) - dsn k i • a)⟫ = nwd t k 0 i := by
    have s (x) : ⟪ov a, rt t x⟫ = ⟪ov x, rt t a⟫ := by rw [real_inner_comm]; interval_cases t; rfl; /-> ht : 1 < 2  ⊢ ⟪(rt 1) x, ov a⟫ = ⟪ov x, (rt 1) a⟫ -/ exact congrArg Complex.re (T_symm x a)
    have c : ⟪ov (mu dn0 (th k) o1 (0, i)), rt t a⟫ = ∑ b ∈ range (dn0 0), th k 0 i b * ∑ p ∈ range (dnp 6 0), dcn k i p * nwc t b p := by
      simp only [ha, mu, map_sum, inner_ss, mul_sum]; refine sum2_congr fun b hb q hq => ?_
      --> b : ℕ;  hb : b ∈ range (dn0 (Int.natAbs 0));  q : ℕ;  hq : q ∈ range (dnp 6 0)
      --> ⊢ ⟪ov (th k (Int.natAbs 0) i b • o1 (0, b)), (rt t) (dcn k i q • go 0 (pex 6 0 q) (Rs 0))⟫ = th k 0 i b * (dcn k i q * nwc t b q)
      rw [map_smul, map_smul, real_inner_smul_left, real_inner_smul_right, o1, mu_pad (by simp) (by simp), mu, map_sum, sum_inner, nwc_eq]; congr 2
      --> ⊢ ∑ i ∈ range (dnp 0 (0, b).1.natAbs), ⟪ov (c1 (0, b).1.natAbs (0, b).2 i • pr 0 ((0, b).1, i)), (rt t) (go 0 (pex 6 0 q) (Rs 0))⟫ = nwc_f t b q
      exact sum_congr rfl fun p hp => by rw [map_smul, real_inner_smul_left]; /-> p : ℕ;  hp : p ∈ range (dnp 0 0)  ⊢ c1 (0, b).1.natAbs (0, b).2 p * ⟪ov (pr 0 ((0, b).1, p)), (rt t) (go 0 (pex 6 0 q) (Rs 0))⟫ = c1 0 b p * nog t 0 (pex 0 0 p) (pce 0 0 p) (pex 6 0 q) (rs 0) -/ exact congrArg _ (g ht (F_pos 0 (by simp) 0 (by simp) p (mem_range.1 hp)) (pp hq) _ _)
    simp only [map_sub, map_smul, inner_sub_left, inner_sub_right, real_inner_smul_left, real_inner_smul_right, Na t ht, N t ht, s (mu _ _ _ _), c, nwd, if_true, Int.natAbs_zero]; /-> ⊢ nwt t k 0 i - dsn k i * ∑ b ∈ range (dn0 0), th k 0 i b * ∑ p ∈ range (dnp 6 0), dcn k i p * nwc t b p - (dsn k i * ∑ b ∈ range (dn0 0), th k 0 i b * ∑ p ∈ range (dnp 6 0), dcn k i p * nwc t b p - dsn k i * (dsn k i * nwa t k i)) = nwt t k 0 i - 2 * dsn k i * ∑ b ∈ range (dn0 0), th k 0 i b * ∑ p ∈ range (dnp 6 0), dcn k i p * nwc t b p + dsn k i ^ 2 * nwa t k i -/ ring
  have B := A hk hi (θ := ov a) (dN (Rs 0)).V (norm_nonneg (ov a)) fun x => by
    --> x : DF X  ⊢ ‖(io dE.V) ((tn x) (ov a))‖ ≤ ‖ov a‖ * ‖(io (dN (Rs 0)).V) x‖
    simp only [ha, map_sum ov, map_smul ov]; /-> ⊢ ‖(io dE.V) ((tn x) (∑ x ∈ range (dnp 6 0), dcn k i x • ov (go 0 (pex 6 0 x) (Rs 0))))‖ ≤ ‖∑ x ∈ range (dnp 6 0), dcn k i x • ov (go 0 (pex 6 0 x) (Rs 0))‖ * ‖(io (dN (Rs 0)).V) x‖ -/ exact newton2 _ _ _ (fun p hp => ⟨F_newt k hk i (mem_ix.1 hi).2 p (mem_range.1 hp), pp hp⟩) _ x
  --> B : ‖(io wV) (pb ((tn (uu f k)) ((tn (ov a)) (v1o (bar (0, i))))))‖ ≤ ‖ov a‖ * ‖(io ((dN (Rs 0)).V.prod w1)) (uu f k)‖
  rw [norm_eq_sqrt_real_inner (ov a), norm_eq_sqrt_real_inner (io _ (uu f k)), show ⟪ov a, ov a⟫ = _ from Na 0 (by simp),
    show ⟪io ((dN (Rs 0)).V.prod w1) (uu f k), io _ (uu f k)⟫ = mub f k from (((o2_GT (kl4 hk) _).V (A := 0) (by simp)).pj (vk_on hk) _).io _] at B
  --> B : ‖(io wV) (pb ((tn (uu f k)) ((tn (ov a)) (v1o (bar (0, i))))))‖ ≤ √(nwa 0 k i) * √(mub f k)
  simp only [Int.natAbs_zero, if_true, ← Nd 0 (by simp), ← Nd 1 (by simp)]; rw [mul_assoc |_|]
  --> ⊢ … ≤ kat ⟪ov (mu dn0 (th k) o1 (0, i) - dsn k i • a), (rt 1) (mu dn0 (th k) o1 (0, i) - dsn k i • a)⟫ ⟪ov (mu dn0 (th k) o1 (0, i) - dsn k i • a), (rt 0) (mu dn0 (th k) o1 (0, i) - dsn k i • a)⟫ * √(mu2 f f k) + |dsn k i| * (√(nwa 0 k i) * √(mub f k))
  refine le_of_eq_of_le ?_ (norm_add_le_of_le (K _) ((norm_smul (dsn k i) _).trans_le (mul_le_mul_of_nonneg_left B (abs_nonneg _))))
  --> ⊢ … = ‖(io wV) (pb ((tn (uu f k)) ((tn (ov …)) (v1o (bar (0, i)))))) + dsn k i • (io wV) (pb ((tn (uu f k)) ((tn (ov a)) (v1o (bar (0, i))))))‖
  simp only [map_sub, map_smul, LinearMap.sub_apply, LinearMap.smul_apply, sub_add_cancel]
end QC
end

noncomputable section
namespace QC
open MeasureTheory ComplexConjugate Real Finset
open scoped RealInnerProductSpace
set_option maxHeartbeats 3000000
open Numerics
variable [Fact Facts]
attribute [local irreducible] nM n0M nB nS nN nE nT nI
noncomputable abbrev Ten := ℕ → ℕ → ℕ → ℕ → ℝ
noncomputable def SP (s : Finset (ℕ × ℕ)) : (ℕ → ℕ → DF P2) →ₗ[ℝ] DF Om := ⟨⟨fun x => ∑ q ∈ s, tn (x q.1 q.2) (pp ph q), by intros; simp [sum_add_distrib]⟩, by intros; /-> m✝ : ℝ;  x✝ : ℕ → ℕ → DF P2  ⊢ { toFun := fun x => ∑ q ∈ s, (tn (x q.1 q.2)) (pp ph q), map_add' := ⋯ }.toFun (m✝ • x✝) = (RingHom.id ℝ) m✝ • { toFun := fun x => ∑ q ∈ s, (tn (x q.1 q.2)) (pp ph q), map_add' := ⋯ }.toFun x✝ -/ simp [smul_sum]⟩
lemma SP_def (s x) : SP s x = ∑ q ∈ s, tn (x q.1 q.2) (pp ph q) := (rfl)
noncomputable def T4 : Ten →ₗ[ℝ] DF Om := ⟨⟨fun T => ∑ p ∈ R2, ∑ q ∈ R2, T p.1 p.2 q.1 q.2 • tn (pp ph p) (pp ph q), by intros; simp [add_smul, sum_add_distrib]⟩, by intros; /-> m✝ : ℝ;  x✝ : Ten  ⊢ { toFun := fun T => ∑ p ∈ R2, ∑ q ∈ R2, T p.1 p.2 q.1 q.2 • (tn (pp ph p)) (pp ph q), map_add' := ⋯ }.toFun (m✝ • x✝) = (RingHom.id ℝ) m✝ • { toFun := fun T => ∑ p ∈ R2, ∑ q ∈ R2, T p.1 p.2 q.1 q.2 • (tn (pp ph p)) (pp ph q), map_add' := ⋯ }.toFun x✝ -/ simp [mul_smul, smul_sum]⟩
lemma T4_def (T) : T4 T = ∑ p ∈ R2, ∑ q ∈ R2, T p.1 p.2 q.1 q.2 • tn (pp ph p) (pp ph q) := (rfl)
attribute [irreducible] SP T4
lemma T4_SP (T) : T4 T = SP R2 fun c d => pm fun a b => T a b c d := by
  rw [T4_def, sum_comm]; /-> ⊢ ∑ y ∈ R2, ∑ x ∈ R2, T x.1 x.2 y.1 y.2 • (tn (pp ph x)) (pp ph y) = (SP R2) fun c d => pm fun a b => T a b c d -/ simp only [SP_def, pm_def, map_sum, map_smul, LinearMap.sum_apply, LinearMap.smul_apply]
lemma T4_tn (G H) : tn (pm G) (pm H) = T4 fun a b c d => G a b * H c d := by
  rw [T4_def, sum_comm]; /-> ⊢ (tn (pm G)) (pm H) = ∑ y ∈ R2, ∑ x ∈ R2, (G x.1 x.2 * H y.1 y.2) • (tn (pp ph x)) (pp ph y) -/ simp only [pm_def, map_sum, map_smul, LinearMap.sum_apply, LinearMap.smul_apply, smul_sum, smul_smul, mul_comm (H _ _)]
lemma T4_congr {T U : Ten} (h : ∀ a < nM, ∀ b < nM, ∀ c < nM, ∀ d < nM, T a b c d = U a b c d) : T4 T = T4 U := by
  rw [T4_def, T4_def]; /-> ⊢ ∑ p ∈ R2, ∑ q ∈ R2, T p.1 p.2 q.1 q.2 • (tn (pp ph p)) (pp ph q) = ∑ p ∈ R2, ∑ q ∈ R2, U p.1 p.2 q.1 q.2 • (tn (pp ph p)) (pp ph q) -/ exact sum2_congr fun p a q b => by rw [h _ (mR.1 a).1 _ (mR.1 a).2 _ (mR.1 b).1 _ (mR.1 b).2]
lemma T4_pa (T) : pa (T4 T) = T4 fun a b c d => T b a c d := by simp only [T4_SP, SP_def, map_sum, pa_tn, pm_sw]
lemma T4_ps (T) : ps (T4 T) = T4 fun a b c d => T c d a b := by simp only [T4_def, map_sum, map_smul, ps_tn]; /-> ⊢ ∑ x ∈ R2, ∑ x_1 ∈ R2, T x.1 x.2 x_1.1 x_1.2 • (tn (pp ph x_1)) (pp ph x) = ∑ p ∈ R2, ∑ q ∈ R2, T q.1 q.2 p.1 p.2 • (tn (pp ph p)) (pp ph q) -/ exact sum_comm
lemma T4_pb (T) : pb (T4 T) = T4 fun a b c d => T a c b d := by
  simp only [T4_def, map_sum, map_smul, pp, pb_tn, sum_product]; /-> ⊢ ∑ x ∈ range nM, ∑ x_1 ∈ range nM, ∑ x_2 ∈ range nM, ∑ x_3 ∈ range nM, T x x_1 x_2 x_3 • (tn ((tn (ph x)) (ph x_2))) ((tn (ph x_1)) (ph x_3)) = ∑ x ∈ range nM, ∑ x_1 ∈ range nM, ∑ x_2 ∈ range nM, ∑ x_3 ∈ range nM, T x x_2 x_1 x_3 • (tn ((tn (ph x)) (ph x_1))) ((tn (ph x_2)) (ph x_3)) -/ exact sum_congr rfl fun _ _ => sum_comm
lemma T4_pc (T) : pc (T4 T) = T4 fun a b c d => T a b d c := by rw [show pc (T4 T) = ps (pa (ps (T4 T))) by ext; simp, T4_ps, T4_pa, T4_ps]
lemma T4_pt (T) : pt (T4 T) = T4 fun a b c d => T a d c b := by rw [show pt (T4 T) = pb (pc (pb (T4 T))) by ext; simp, T4_pb, T4_pc, T4_pb]
lemma T4_cip (T) {a b c d} (ha : a < nM) (hb : b < nM) (hc : c < nM) (hd : d < nM) : cip w1 (p4 ph a b c d) (T4 T) = T a b c d := by
  rw [T4_def, ← sum_product']; /-> ⊢ cip w1 (p4 ph a b c d) (∑ x ∈ R2 ×ˢ R2, T x.1.1 x.1.2 x.2.1 x.2.2 • (tn (pp ph x.1)) (pp ph x.2)) = ↑(T a b c d) -/ exact (pp_on.prod pp_on).cip (fun x => T x.1.1 x.1.2 x.2.1 x.2.2) (i := ((a, b), (c, d))) (by simp [*])
lemma T4_in (T U) : ⟪T4 T, T4 U⟫ = ∑ a ∈ range nM, ∑ b ∈ range nM, ∑ c ∈ range nM, ∑ d ∈ range nM, T a b c d * U a b c d := by
  rw [T4_def, T4_def, ← sum_product', ← sum_product', (pp_on.prod pp_on).dot]; /-> ⊢ ∑ i ∈ R2 ×ˢ R2, T i.1.1 i.1.2 i.2.1 i.2.2 * U i.1.1 i.1.2 i.2.1 i.2.2 = … -/ simp only [sum_product]
lemma pm_sm (G) : pm G ∈ Sm _ := by rw [pm_def]; /-> ⊢ ∑ p ∈ R2, G p.1 p.2 • pp ph p ∈ Sm P2 -/ exact sum_mem fun p h => Submodule.smul_mem _ _ (Sm_tn (ph_sm (mR.1 h).1) (ph_sm (mR.1 h).2))
lemma T4_sm (T) : T4 T ∈ Sm _ := by rw [T4_SP, SP_def]; /-> ⊢ ∑ q ∈ R2, (tn (pm fun a b => T a b q.1 q.2)) (pp ph q) ∈ Sm Om -/ exact sum_mem fun p h => Sm_tn (pm_sm _) (Sm_tn (ph_sm (mR.1 h).1) (ph_sm (mR.1 h).2))
lemma T4_ct (T k) : ct2 (Th k) (T4 T) = pm fun a b => ∑ c ∈ range n0M, ∑ d ∈ range n0M, T a b c d * tth k c d := by
  rw [T4_def, pm_def, map_sum]; refine sum_congr rfl fun p _ => ?_
  --> p : ℕ × ℕ;  x✝ : p ∈ R2
  --> ⊢ (ct2 (Th k)) (∑ q ∈ R2, T p.1 p.2 q.1 q.2 • (tn (pp ph p)) (pp ph q)) = (∑ c ∈ range n0M, ∑ d ∈ range n0M, T p.1 p.2 c d * tth k c d) • pp ph p
  rw [← sum_product', sum_subset R0_le fun q _ h => by rw [tth, if_neg (by rw [mR] at h; tauto), mul_zero], map_sum, sum_smul]
  --> ⊢ ∑ x ∈ R2, (ct2 (Th k)) (T p.1 p.2 x.1 x.2 • (tn (pp ph p)) (pp ph x)) = ∑ i ∈ R2, (T p.1 p.2 i.1 i.2 * tth k i.1 i.2) • pp ph p
  exact sum_congr rfl fun q h => by rw [map_smul, ct2_tnr (r := tth k q.1 q.2) (by rw [cip_symm, Th, pm_Pf _ _ (mR.1 h).1 _ (mR.1 h).2, Complex.conj_ofReal]), mul_smul]

noncomputable def Gu (f : ℕ) := WT (uu f)
noncomputable def Ch (f : ℕ) := pb (Gu f)
noncomputable def tr (f : ℕ) := T4 (tF f) + (Gu f + ps (Gu f) - pt (Gu f + ps (Gu f)))
lemma Gu_pt (f) : (∀ a b c, Gu f ((b, a), c) = Gu f ((a, b), c)) ∧ ∀ a b c, Gu f (c, (b, a)) = Gu f (c, (a, b)) :=
  ⟨fun a b c => by simpa [uu_sw, Gu] using congrArg (· ((a, b), c)) (WT_pa (uu f)), fun a b c => by simpa [Gu] using congrArg (· (c, (a, b))) (WT_pc (uu f))⟩
lemma Gu_sm (f) : Gu f ∈ Sm _ := by
  rw [Gu, WT_def]; refine sum_mem fun k h => Sm_tn ?_ (pm_sm _); have l : dkl k < 7 := by linarith [kl4 (mem_range.1 h)]
  --> k : ℕ;  h : k ∈ range 4  ⊢ uu f k ∈ Sm P2
  rw [uu, PF_bd]; /-> ⊢ ∑ i ∈ ix (nk k), ∑ j ∈ ix (nk k), bd (muu f k) i j • (tn (vk k i)) (vk k (bar j)) ∈ Sm P2 -/ exact sum_mem fun i a => sum_mem fun j b => Submodule.smul_mem _ _ (Sm_tn (mu_sm l _ (mem_ix.1 a).1) (mu_sm l _ (mem_ix.1 (bar_mem.2 b)).1))
lemma TF_eq (f) : T4 (tF f) = T4 (tP f) - pt (T4 (tP f)) := by rw [T4_pt, ← map_sub]; congr 1; ext; /-> ⊢ tF f x✝³ x✝² x✝¹ x✝ = (tP f - fun a b c d => tP f a d c b) x✝³ x✝² x✝¹ x✝ -/ apply tF_eq
lemma TF_Sg (f) : T4 (tF f) ∈ Sg := TF_eq f ▸ Sg_mk (T4_sm _) (by rw [T4_pa]; congr 1; ext; apply tP_a) (by rw [T4_ps]; congr 1; ext; /-> ⊢ tP f x✝¹ x✝ x✝³ x✝² = tP f x✝³ x✝² x✝¹ x✝ -/ apply tP_s)
lemma tr_Sg (f) : tr f ∈ Sg := add_mem (TF_Sg f) (Sg_mk (add_mem (Gu_sm f) (Sm_ps (Gu_sm f))) (by ext ⟨⟨a, b⟩, c⟩; simp [(Gu_pt f).1 a b, (Gu_pt f).2 a b]) (by rw [map_add, ps_ps, add_comm]))
lemma tr_lin (f) : tr f = a0 f • tr 0 + a1 f • tr 1 := by
  have a : tP f = a0 f • tP 0 + a1 f • tP 1 := by
    ext a b c d; simp only [Pi.add_apply, Pi.smul_apply, smul_eq_mul, tP, rr_eq, rn]; split_ifs; swap; /-> a b c d : ℕ;  h✝ : ¬fom a + fom b + fom c + fom d = 16  ⊢ (↑536870912 - ↑536870912) * cQS = a0 f * ((↑536870912 - ↑536870912) * cQS) + a1 f * ((↑536870912 - ↑536870912) * cQS) -/ ring
    --> a b c d : ℕ;  h✝ : fom a + fom b + fom c + fom d = 16
    --> ⊢ (↑(rij f (rg a b) (rg c d)) - ↑536870912) * cQS = a0 f * ((↑(rij 0 (rg a b) (rg c d)) - ↑536870912) * cQS) + a1 f * ((↑(rij 1 (rg a b) (rg c d)) - ↑536870912) * cQS)
    simp only [rij, rat, rsel, a0, a1, sel, one_ne_zero, if_true, if_false]; split_ifs <;> simp only [Nat.cast_add, Nat.cast_sub (min_le_right _ _), Nat.cast_ofNat] <;> ring
  have b : uu f = a0 f • uu 0 + a1 f • uu 1 := funext (uu_lin f)
  simp only [tr, TF_eq, Gu, a, b, map_add, map_smul]; module
noncomputable def K0 : Submodule ℝ (DF Om) := S2 ⊤ (S2 I0 I0)
noncomputable def K1 : Submodule ℝ (DF Om) := S2 ⊤ (Pp (S2 I0 I0))
lemma K_orth {x y} (a : x ∈ K0) (b : y ∈ K1) : ⟪io wV x, io wV y⟫ = 0 := S2_orth _ a b le_rfl
lemma Gu_mem (f) : Gu f ∈ S2 (S2 (Pp I0) (Pp I0) ⊓ Pp (S2 I1 I1)) (S2 I0 I0) := by rw [Gu, WT_def]; /-> ⊢ ∑ k ∈ range 4, (tn (uu f k)) (Th k) ∈ S2 (S2 (Pp I0) (Pp I0) ⊓ Pp (S2 I1 I1)) (S2 I0 I0) -/ exact sum_mem fun k h => S2_mem (uu_mem (mem_range.1 h) f) (Th_I0 k)
lemma Ch_mem (f) : Ch f ∈ S2 (S2 (Pp I0) I0) (S2 (Pp I0) I0) := S2_ind (Gu_mem f) pb _ fun x hx y hy => S2_ind hx.1 (pb ∘ₗ tn.flip y) _ fun a ha b hb =>
  S2_ind hy (pb ∘ₗ tn (tn a b)) _ fun c hc d hd => by rw [LinearMap.comp_apply, pb_tn]; /-> ⊢ (tn ((tn a) c)) ((tn b) d) ∈ S2 (S2 (Pp I0) I0) (S2 (Pp I0) I0) -/ exact S2_mem (S2_mem ha hc) (S2_mem hb hd)
lemma pa_mem {A B T x} (h : x ∈ S2 (S2 A B) T) : pa x ∈ S2 (S2 B A) T := S2_ind h pa _ fun x hx y hy => by rw [pa_tn]; /-> ⊢ (tn (sw x)) y ∈ S2 (S2 B A) T -/ exact S2_mem (S2_sw hx) hy
lemma pc_mem {A B T x} (h : x ∈ S2 T (S2 A B)) : pc x ∈ S2 T (S2 B A) := S2_ind h pc _ fun x hx y hy => by rw [pc_tn]; /-> ⊢ (tn x) (sw y) ∈ S2 T (S2 B A) -/ exact S2_mem hx (S2_sw hy)
noncomputable def Co (f : ℕ) := pa (Ch f) + pc (Ch f)
noncomputable def Cs (f : ℕ) := (Ch f - pc (Ch f)) - pa (Ch f - pc (Ch f))
lemma C_mem (f) : Co f ∈ S2 (Pp (S2 I0 I0)) (Pp (S2 I0 I0)) ∧ Cs f ∈ S2 (Pp (S2 I0 I0)) (Pp (S2 I0 I0)) := by
  have a : S2 (Pp I0) I0 ≤ Pp (S2 I0 I0) := S2_perp (.inl le_rfl)
  have b : S2 I0 (Pp I0) ≤ Pp (S2 I0 I0) := S2_perp (.inr le_rfl)
  have h := Ch_mem f; rw [Cs, map_sub]
  --> h : Ch f ∈ S2 (S2 (Pp I0) I0) (S2 (Pp I0) I0)
  --> ⊢ … ∧ Ch f - pc (Ch f) - (pa (Ch f) - pa (pc (Ch f))) ∈ S2 (Pp (S2 I0 I0)) (Pp (S2 I0 I0))
  exact ⟨add_mem (S2_mono (pa_mem h) b a) (S2_mono (pc_mem h) a b), sub_mem (sub_mem (S2_mono h a a) (S2_mono (pc_mem h) a b)) (sub_mem (S2_mono (pa_mem h) b a) (S2_mono (pa_mem (pc_mem h)) b b))⟩
lemma pa_Vn (x) : ‖io wV (pa x)‖ = ‖io wV x‖ := by simp only [norm_eq_sqrt_real_inner, pa_V]
lemma pc_Vn (x) : ‖io wV (pc x)‖ = ‖io wV x‖ := by simp only [norm_eq_sqrt_real_inner, pc_V]
lemma C_le (f) : ‖io wV (Co f)‖ ≤ 1.415 * chn f ∧ ‖io wV (Cs f)‖ ≤ 2.83 * chn f := by
  have h := Ch_mem f; have c : ‖io wV (Ch f)‖ ^ 2 ≤ _ := pow_le_pow_left₀ (norm_nonneg _) (chain_le f) 2
  --> h : Ch f ∈ S2 (S2 (Pp I0) I0) (S2 (Pp I0) I0);  c : ‖(io wV) (Ch f)‖ ^ 2 ≤ chn f ^ 2
  have n : 0 ≤ 1.415 * chn f := mul_nonneg (by norm_num) (sqrt_nonneg _)
  have a : ‖io wV (Ch f - pc (Ch f))‖ ≤ 1.415 * chn f := le_of_sq_le_sq (by
    --> ⊢ ‖(io wV) (Ch f - pc (Ch f))‖ ^ 2 ≤ (1.415 * chn f) ^ 2
    rw [map_sub, norm_sub_sq_real, S2_orth _ h (pc_mem h) (S2_perp (.inr le_rfl)), pc_Vn]; linarith only [c, sq_nonneg (chn f)]) n
  refine ⟨le_of_sq_le_sq ?_ n, ?_⟩
  --> ⊢ ‖(io wV) (Co f)‖ ^ 2 ≤ (1.415 * chn f) ^ 2
  · rw [Co, map_add, norm_add_sq_real, S2_orth _ (pa_mem h) (pc_mem h) (S2_perp (.inr le_rfl)), pc_Vn, pa_Vn]; /-> ⊢ ‖(io wV) (Ch f)‖ ^ 2 + 2 * 0 + ‖(io wV) (Ch f)‖ ^ 2 ≤ (1.415 * chn f) ^ 2 -/ linarith only [c, sq_nonneg (chn f)]
  --> ⊢ ‖(io wV) (Cs f)‖ ≤ 2.83 * chn f
  · rw [Cs, map_sub]; /-> ⊢ ‖(io wV) (Ch f - pc (Ch f)) - (io wV) (pa (Ch f - pc (Ch f)))‖ ≤ 2.83 * chn f -/ exact (norm_sub_le_of_le a ((pa_Vn _).trans_le a)).trans_eq (by ring)
lemma tr_eq (f) : tr f = T4 (tFp f) + Gu f + T4 (tFm f) - Co f + ps (Gu f) := by
  rw [tr, show tF f = tFp f + tFm f by ext; simp only [Pi.add_apply, tF_eq, tFp_eq, tFm_eq]; ring, map_add T4]
  --> ⊢ T4 (tFp f) + T4 (tFm f) + (Gu f + ps (Gu f) - pt (Gu f + ps (Gu f))) = …
  ext ⟨⟨a, b⟩, c, d⟩; simp [Co, Ch, (Gu_pt f).1 b c, (Gu_pt f).2 b c]; /-> a b c d : X  ⊢ (T4 (tFp f)) ((a, b), c, d) + (T4 (tFm f)) ((a, b), c, d) + ((Gu f) ((a, b), c, d) + (Gu f) ((c, d), a, b) - ((Gu f) ((a, d), b, c) + (Gu f) ((b, c), a, d))) = (T4 (tFp f)) ((a, b), c, d) + (Gu f) ((a, b), c, d) + (T4 (tFm f)) ((a, b), c, d) - ((Gu f) ((b, c), a, d) + (Gu f) ((a, d), b, c)) + (Gu f) ((c, d), a, b) -/ ring
lemma tr_pb (f) : pb (tr f) = (2:ℝ) • T4 (tFm f) + Cs f := by
  rw [tr, map_add]; congr 1
  --> ⊢ pb (T4 (tF f)) = 2 • T4 (tFm f)
  · rw [T4_pb, ← map_smul]; congr 1; ext a b c d; simp only [Pi.smul_apply, smul_eq_mul, tF_eq, tFm_eq]; rw [tP_s f b d, tP_c f b d, tP_c f a d]; /-> a b c d : ℕ  ⊢ tP f b d c a - tP f a d c b = 2 * ((tP f b d c a - tP f a d c b) / 2) -/ ring
  --> ⊢ pb (Gu f + ps (Gu f) - pt (Gu f + ps (Gu f))) = Cs f
  · ext ⟨⟨a, b⟩, c, d⟩; simp [Cs, Ch]; /-> a b c d : X  ⊢ (Gu f) ((a, c), b, d) + (Gu f) ((b, d), a, c) - ((Gu f) ((a, d), b, c) + (Gu f) ((b, c), a, d)) = (Gu f) ((a, c), b, d) - (Gu f) ((a, d), b, c) - ((Gu f) ((b, c), a, d) - (Gu f) ((b, d), a, c)) -/ ring
lemma tr_ct (f) {k} (hk : k ∈ range 4) : ct2 (Th k) (T4 (tFp f)) = pm (tgs f k) ∧ ct2 (Th k) (T4 (tF f)) = pm (tgs f k) ∧ ct2 (Th k) (tr f) = pm (tgs f k) + uu f k := by
  have a : ct2 (Th k) (T4 (tFp f)) = pm (tgs f k) := by
    rw [T4_ct]; congr 1; ext a b; refine (ite_eq_left_iff.2 fun h => (sum_eq_zero fun c _ => sum_eq_zero fun d _ => ?_).symm).symm
    --> a b : ℕ;  h : ¬fom a + fom b = 8;  c : ℕ;  x✝¹ : c ∈ range n0M;  d : ℕ;  x✝ : d ∈ range n0M
    --> ⊢ tFp f a b c d * tth k c d = 0
    rw [tth]; split_ifs; rw [(tF_0 f (by omega)).2.1, zero_mul]; /-> h✝ : ¬(c < n0M ∧ d < n0M ∧ fom c + fom d = 8)  ⊢ tFp f a b c d * 0 = 0 -/ exact mul_zero _
  have b : ct2 (Th k) (T4 (tFm f)) = 0 := by
    have := ct2_pc (Th k) (T4 (tFm f))
    --> this : (ct2 (Th k)) (pc (T4 (tFm f))) = (ct2 (sw (Th k))) (T4 (tFm f))
    rw [Th_sw, T4_pc, show (fun a b c d => tFm f a b d c) = -tFm f by ext a b c d; simp only [Pi.neg_apply, tFm_eq]; rw [tP_s f d a, tP_a f a d, tP_c f a d, tP_s f d b, tP_a f b d, tP_c f b d]; ring, map_neg, map_neg] at this
    --> this : -(ct2 (Th k)) (T4 (tFm f)) = (ct2 (Th k)) (T4 (tFm f))
    linear_combination (norm := module) (-1/2:ℝ) • this
  refine ⟨a, ?_, ?_⟩
  --> ⊢ (ct2 (Th k)) (T4 (tF f)) = pm (tgs f k)
  · rw [show tF f = tFp f + tFm f by ext; simp only [Pi.add_apply, tF_eq, tFp_eq, tFm_eq]; ring, map_add, map_add, a, b, add_zero]
  --> ⊢ (ct2 (Th k)) (tr f) = pm (tgs f k) + uu f k
  have c : ct2 (Th k) (ps (Gu f)) = 0 := by unfold ps; /-> ⊢ (ct2 (Th k)) (iSw.c (Gu f)) = 0 -/ exact S2_ct2 (S2_mono (S2_sw (Gu_mem f)) le_rfl (inf_le_left.trans (S2_perp (.inl le_rfl)))) (le_Pp (Th_I0 k))
  rw [tr_eq]; simp only [map_add, map_sub, a, b, c, S2_ct2 (C_mem f).1 (le_Pp (Th_I0 k))]; rw [Gu, WT_ct _ hk]; /-> ⊢ pm (tgs f k) + uu f k + 0 - 0 + 0 = pm (tgs f k) + uu f k -/ abel

noncomputable def sq' (f s c d : ℕ) := pm (xdn f s c d) - dE.m (pm fun a b => tZ f s a b c d)
lemma xdn_sp (f) {s c d} (hs : s < 2) (hc : c < nM) (hd : d < nM) : xdn f s d c = sn s • xdn f s c d := by
  have x (a b) : tP f a c d b = tP f b d c a := by rw [tP_s, tP_a, tP_c]
  ext a b; interval_cases s
  --> a b : ℕ;  hs : 0 < 2  ⊢ xdn f 0 d c a b = (sn 0 • xdn f 0 c d) a b
  · simp [xdn, sn, tFp_eq, x, tP_c f a b c d, tth_symm _ hc hd, and_left_comm, add_comm]
  --> a b : ℕ;  hs : 1 < 2  ⊢ xdn f 1 d c a b = (sn 1 • xdn f 1 c d) a b
  · simp [xdn, sn, tFm_eq, x]; ring
lemma minor {s} (hs : s < 2) {q} (hq : q ∈ R2) : Sx s (max q.1 q.2) (min q.1 q.2) ∧ ∃ z : ℝ, z * z = 1 ∧ ∀ f,
    pm (xdn f s q.1 q.2) = z • Gx f s (max q.1 q.2) (min q.1 q.2) ∧ sq' f s q.1 q.2 = z • sx f s (max q.1 q.2) (min q.1 q.2) := by
  obtain ⟨c, d⟩ := q; obtain ⟨hc, hd⟩ := mR.1 hq; dsimp only at *
  --> c d : ℕ;  hq : (c, d) ∈ R2;  hc : c < nM;  hd : d < nM
  --> ⊢ Sx s (max c d) (min c d) ∧ ∃ z, z * z = 1 ∧ ∀ (f : ℕ), pm (xdn f s c d) = z • Gx f s (max c d) (min c d) ∧ sq' f s c d = z • sx f s (max c d) (min c d)
  refine ⟨⟨by omega, by rw [xn1, if_pos hs]; omega, by omega⟩, ?_⟩
  --> ⊢ ∃ z, z * z = 1 ∧ ∀ (f : ℕ), pm (xdn f s c d) = z • Gx f s (max c d) (min c d) ∧ sq' f s c d = z • sx f s (max c d) (min c d)
  simp only [sq', sx, Gx, Zx, hs.ne, if_false, sub_zero, xot, hs, if_true, tZ]
  --> ⊢ ∃ z, z * z = 1 ∧ ∀ (f : ℕ), pm (xdn f s c d) = z • pm (xdn f s (max c d) (min c d)) ∧ pm (xdn f s c d) - dE.m (pm fun a b => if d ≤ c then ld 1 f (fom c + fom d) (lli s c d) a b else sg s (ld 1 f (fom d + fom c) (lli s d c) a b)) = z • (pm (xdn f s (max c d) (min c d)) - dE.m (pm (ld 1 f (fom (max c d) + fom (min c d)) (lli s (max c d) (min c d)))))
  by_cases h : d ≤ c
  --> h : d ≤ c
  · exact ⟨1, one_mul _, fun f => by simp only [h, if_true, max_eq_left h, min_eq_right h, one_smul, and_self]⟩
  --> h : ¬d ≤ c
  refine ⟨_, sn_sq s, fun f => ?_⟩
  --> f : ℕ  ⊢ pm (xdn f s c d) = sn s • pm (xdn f s (max c d) (min c d)) ∧ … = sn s • …
  simp only [h, if_false, max_eq_right (le_of_not_ge h), min_eq_left (le_of_not_ge h), xdn_sp f hs hd hc, smul_sub, ← map_smul, sg_eq]; /-> ⊢ True ∧ pm (sn s • xdn f s d c) - dE.m (pm fun a b => sn s * ld 1 f (fom d + fom c) (lli s d c) a b) = pm (sn s • xdn f s d c) - dE.m (pm (sn s • ld 1 f (fom d + fom c) (lli s d c))) -/ exact ⟨trivial, rfl⟩
lemma minor_le (f) {s} (hs : s < 2) {q} (hq : q ∈ R2) : ‖io dE.V (sq' f s q.1 q.2)‖ ^ 2 ≤ xnn f s (max q.1 q.2) (min q.1 q.2) ^ 2 ∧
    ‖Pq (sq' f s q.1 q.2)‖ ^ 2 ≤ xlk f s (max q.1 q.2) (min q.1 q.2) ∧ sw (sq' f s q.1 q.2) = sn s • sq' f s q.1 q.2 := by
  obtain ⟨S, z, hz, h⟩ := minor hs hq; rw [(h f).2]
  --> S : Sx s (max q.1 q.2) (min q.1 q.2);  z : ℝ;  hz : z * z = 1
  --> h : ∀ (f : ℕ), pm (xdn f s q.1 q.2) = z • Gx f s (max q.1 q.2) (min q.1 q.2) ∧ sq' f s q.1 q.2 = z • sx f s (max q.1 q.2) (min q.1 q.2)
  --> ⊢ ‖(io dE.V) (z • sx f s (max q.1 q.2) (min q.1 q.2))‖ ^ 2 ≤ … ∧ ‖Pq (z • sx f s (max q.1 q.2) (min q.1 q.2))‖ ^ 2 ≤ xlk f s (max q.1 q.2) (min q.1 q.2) ∧ sw (z • sx f s (max q.1 q.2) (min q.1 q.2)) = sn s • z • sx f s (max q.1 q.2) (min q.1 q.2)
  have p (x) : Pq (z • x) = z • Pq x := by simp only [Pq, smul_sum, cip_smul]; congr! 1; /-> a✝ : x✝ ∈ R0  ⊢ cm (↑z * cip w1 (pp ph x✝) x) (pp ph x✝) = z • cm (cip w1 (pp ph x✝) x) (pp ph x✝) -/ exact DF.ext fun _ => mul_assoc _ _ _
  simp only [p, map_smul, norm_smul, mul_pow, norm_eq_abs, sq_abs, sq z, hz, one_mul, S.sw]
  --> ⊢ ‖(io dE.V) (sx f s (max q.1 q.2) (min q.1 q.2))‖ ^ 2 ≤ … ∧ ‖Pq (sx f s (max q.1 q.2) (min q.1 q.2))‖ ^ 2 ≤ xlk f s (max q.1 q.2) (min q.1 q.2) ∧ z • sn s • sx f s (max q.1 q.2) (min q.1 q.2) = …
  exact ⟨pow_le_pow_left₀ (norm_nonneg _) (S.nn f) 2, S.lk f, smul_comm _ _ _⟩
lemma SP_pa (f) {s R} (hs : s < 2) (h : R ⊆ R2) : pa (SP R (sq' f s)) = sn s • SP R (sq' f s) := by
  rw [SP_def, map_sum, smul_sum]; /-> ⊢ ∑ x ∈ R, pa ((tn (sq' f s x.1 x.2)) (pp ph x)) = ∑ x ∈ R, sn s • (tn (sq' f s x.1 x.2)) (pp ph x) -/ exact sum_congr rfl fun q hq => by rw [pa_tn, (minor_le f hs (h hq)).2.2, map_smul]; /-> q : ℕ × ℕ;  hq : q ∈ R  ⊢ (sn s • tn (sq' f s q.1 q.2)) (pp ph q) = sn s • (tn (sq' f s q.1 q.2)) (pp ph q) -/ rfl
lemma pm_orth {x y} (a : pa x = sn 0 • x) (b : pa y = sn 1 • y) : ⟪io wV x, io wV y⟫ = 0 := by
  have := pa_V x y; rw [a, b, map_smul, map_smul, real_inner_smul_left, real_inner_smul_right] at this; simp only [sn, zero_ne_one, if_true, if_false] at this; /-> this : 1 * (-1 * ⟪(io wV) x, (io wV) y⟫) = ⟪(io wV) x, (io wV) y⟫ -/ linarith only [this]
lemma SP_K0 (x) : SP R0 x ∈ K0 := by rw [SP_def]; /-> ⊢ ∑ q ∈ R0, (tn (x q.1 q.2)) (pp ph q) ∈ K0 -/ exact sum_mem fun q h => S2_mem trivial (S2_mem (ph_I0 (mR.1 h).1) (ph_I0 (mR.1 h).2))
lemma WT_K0 (x) : WT x ∈ K0 := by rw [WT_def]; /-> ⊢ ∑ k ∈ range 4, (tn (x k)) (Th k) ∈ K0 -/ exact sum_mem fun q h => S2_mem trivial (Th_I0 _)
lemma SP_K1 (x) : SP (R2 \ R0) x ∈ K1 := by
  rw [SP_def]; refine sum_mem fun q h => S2_mem trivial ?_; rw [mem_sdiff, mR, mR, not_and_or] at h
  --> q : ℕ × ℕ;  h : (q.1 < nM ∧ q.2 < nM) ∧ (¬q.1 < n0M ∨ ¬q.2 < n0M)  ⊢ pp ph q ∈ Pp (S2 I0 I0)
  rcases h.2 with k | k
  --> k : ¬q.1 < n0M
  · exact S2_perp (T' := ⊤) (.inl le_rfl) (S2_mem (ph_Q0 h.1.1 k) trivial)
  --> k : ¬q.2 < n0M
  · exact S2_perp (S' := ⊤) (.inr le_rfl) (S2_mem trivial (ph_Q0 h.1.2 k))
lemma SP_split (x) : SP R2 x = SP (R2 \ R0) x + SP R0 x := by simp only [SP_def, sum_sdiff R0_le]
lemma SP_le (f) {s} (hs : s < 2) : ‖io wV (SP R0 (sq' f s))‖ ^ 2 ≤ xc0 f s ∧ ‖io wV (SP (R2 \ R0) (sq' f s))‖ ^ 2 ≤ xc1 f s := by
  rw [SP_def, SP_def, pp_on0.norm2, (pp_on.mono sdiff_subset).norm2, xc1, xc0, ← sum_product', ← sum_product', ← sum_sdiff_eq_sub R0_le]
  --> ⊢ ∑ i ∈ R0, ‖(io dE.V) (sq' f s i.1 i.2)‖ ^ 2 ≤ ∑ x ∈ range n0M ×ˢ range n0M, xnn f s (max x.1 x.2) (min x.1 x.2) ^ 2 ∧ ∑ i ∈ R2 \ R0, ‖(io dE.V) (sq' f s i.1 i.2)‖ ^ 2 ≤ ∑ x ∈ R2 \ R0, xnn f s (max x.1 x.2) (min x.1 x.2) ^ 2
  exact ⟨sum_le_sum fun q h => (minor_le f hs (R0_le h)).1, sum_le_sum fun q h => (minor_le f hs (sdiff_subset h)).1⟩
lemma SP1_le (f) : ‖io wV (SP (R2 \ R0) (sq' f 0) + SP (R2 \ R0) (sq' f 1))‖ ≤ √(xc1 f 0 + xc1 f 1) := le_sqrt_of_sq_le (by
  --> ⊢ ‖(io wV) ((SP (R2 \ R0)) (sq' f 0) + (SP (R2 \ R0)) (sq' f 1))‖ ^ 2 ≤ xc1 f 0 + xc1 f 1
  rw [map_add, norm_add_sq_real, pm_orth (SP_pa f two_pos sdiff_subset) (SP_pa f one_lt_two sdiff_subset), mul_zero, add_zero]; /-> ⊢ ‖(io wV) ((SP (R2 \ R0)) (sq' f 0))‖ ^ 2 + ‖(io wV) ((SP (R2 \ R0)) (sq' f 1))‖ ^ 2 ≤ xc1 f 0 + xc1 f 1 -/ exact add_le_add (SP_le f two_pos).2 (SP_le f one_lt_two).2)
lemma Fp_eq (f) : T4 (tFp f) + Gu f = WT (fun k => Gx f 2 k 0) + SP R2 fun c d => pm (xdn f 0 c d) := by
  have : WT (fun k => Gx f 2 k 0) = WT (fun k => pm (tgs f k)) + Gu f := map_add WT (fun k => pm (tgs f k)) (uu f)
  rw [this, ← T4_SP fun a b c d => xdn f 0 c d a b, add_right_comm, WT_def]; simp only [Th, T4_tn, ← map_sum, ← map_add]; congr 2; ext a b c d
  --> a b c d : ℕ
  --> ⊢ tFp f a b c d = ((∑ x ∈ range 4, fun a b c d => tgs f x a b * tth x c d) + fun a b c d => xdn f 0 c d a b) a b c d
  simp only [Pi.add_apply, Finset.sum_apply, xdn, if_true]; /-> ⊢ tFp f a b c d = ∑ c_1 ∈ range 4, tgs f c_1 a b * tth c_1 c d + (tFp f a b c d - if c < n0M ∧ d < n0M ∧ fom c + fom d = 8 then ∑ k ∈ range 4, tgs f k a b * tth k c d else 0) -/ split_ifs with h <;> simp [tth, h]
lemma Fp_ct (f) {k} (hk : k ∈ range 4) : ct2 (Th k) (SP R2 fun c d => pm (xdn f 0 c d)) = 0 := by
  have := congrArg (ct2 (Th k)) (Fp_eq f); rw [map_add, map_add, (tr_ct f hk).1, Gu, WT_ct _ hk, WT_ct _ hk] at this; /-> this : pm (tgs f k) + uu f k = Gx f 2 k 0 + (ct2 (Th k)) ((SP R2) fun c d => pm (xdn f 0 c d)) -/ exact left_eq_add.1 this
lemma frame (w : Wt P2) (x : ℕ → DF P2) (S : DF Om) : ‖io (w.prod w1) (WT (fun k => x k - ct2 (Th k) S) + S)‖ ^ 2 ≤ ∑ k ∈ range 4, ‖io w (x k)‖ ^ 2 + ‖io (w.prod w1) S‖ ^ 2 := by
  rw [map_add, norm_add_sq_real, WT_def, Th_on.norm2, map_sum, sum_inner, mul_sum, ← sum_add_distrib]
  --> ⊢ ∑ x_1 ∈ range 4, (‖(io w) (x x_1 - (ct2 (Th x_1)) S)‖ ^ 2 + 2 * ⟪(io (w.prod w1)) ((tn (x x_1 - (ct2 (Th x_1)) S)) (Th x_1)), (io (w.prod w1)) S⟫) + ‖(io (w.prod w1)) S‖ ^ 2 ≤ …
  refine add_le_add (sum_le_sum fun k _ => ?_) le_rfl
  --> k : ℕ;  x✝ : k ∈ range 4
  --> ⊢ ‖(io w) (x k - (ct2 (Th k)) S)‖ ^ 2 + 2 * ⟪(io (w.prod w1)) ((tn (x k - (ct2 (Th k)) S)) (Th k)), (io (w.prod w1)) S⟫ ≤ ‖(io w) (x k)‖ ^ 2
  rw [tn_ct2w, map_sub]; generalize io w (x k) = a; generalize io w _ = b
  --> a b : WS w  ⊢ ‖a - b‖ ^ 2 + 2 * ⟪a - b, b⟫ ≤ ‖a‖ ^ 2
  rw [norm_sub_sq_real, inner_sub_left, real_inner_self_eq_norm_sq]; /-> ⊢ ‖a‖ ^ 2 - 2 * ⟪a, b⟫ + ‖b‖ ^ 2 + 2 * (⟪a, b⟫ - ‖b‖ ^ 2) ≤ ‖a‖ ^ 2 -/ linarith only [sq_nonneg ‖b‖]
lemma Sx2 {k} (h : k ∈ range 4) : Sx 2 k 0 := ⟨by simp, mem_range.1 h, by simp⟩
lemma Sx3 {k} (h : k ∈ range 4) : Sx 3 k 0 := ⟨by simp, mem_range.1 h, by simp⟩
lemma SP_sq (f s) : SP R2 (sq' f s) = SP R2 (fun c d => pm (xdn f s c d)) - rm (T4 (tZ f s)) := by
  simp only [T4_SP, SP_def, map_sum, rm_tn, sq', map_sub, LinearMap.sub_apply, sum_sub_distrib]
noncomputable def Zp (f : ℕ) := WT (fun k => Zx f 2 k 0 - ct2 (Th k) (T4 (tZ f 0))) + T4 (tZ f 0)
lemma delta_ok (f) : ∃ a b c, tr f = a + c + rm (Zp f + T4 (tZ f 1) + ∑ k ∈ range 4, tn (Zx 0 3 k 0) (uu f k)) ∧ pb (tr f) = b + rm ((2:ℝ) • T4 (tZ f 1)) ∧
    4 * ‖io wV a‖ ^ 2 + 2 * ‖io wV b‖ ^ 2 ≤ etD f ∧ ‖io wV c‖ ≤ etH f ∧ cCY * (4 * ‖Pr R0 (pp ph) a‖ + 2 * ‖Pr R0 (pp ph) b‖ + 4 * ‖Pr R0 (pp ph) c‖) ≤ etL f := by
  have c1 (x k) : ct2 (Th k) (SP R2 x) = ct2 (Th k) (SP R0 x) := by rw [SP_split, map_add, S2_ct2 (SP_K1 x) (le_Pp (Th_I0 k)), zero_add]
  have m : SP R2 (fun c d => pm (xdn f 1 c d)) = T4 (tFm f) := (T4_SP _).symm
  obtain ⟨W, hW⟩ : ∃ W, W = WT fun k => sx f 2 k 0 - ct2 (Th k) (SP R2 (sq' f 0)) := ⟨_, rfl⟩
  refine ⟨W + SP R2 (sq' f 0) + SP R2 (sq' f 1) - Co f, (2:ℝ) • SP R2 (sq' f 1) + Cs f, ∑ k ∈ range 4, tn (sx 0 3 k 0) (uu f k), ?_, ?_, ?_, ?_, ?_⟩
  --> ⊢ tr f = W + (SP R2) (sq' f 0) + (SP R2) (sq' f 1) - Co f + ∑ k ∈ range 4, (tn (sx 0 3 k 0)) (uu f k) + …
  · have a : W = WT (fun k => Gx f 2 k 0) - rm (WT fun k => Zx f 2 k 0 - ct2 (Th k) (T4 (tZ f 0))) := by
      simp only [hW, WT_def, map_sum, rm_tn, ← sum_sub_distrib, ← LinearMap.sub_apply, ← map_sub tn]; refine sum_congr rfl fun k hk => ?_
      --> k : ℕ;  hk : k ∈ range 4
      --> ⊢ (tn (sx f 2 k 0 - (ct2 (Th k)) ((SP R2) (sq' f 0)))) (Th k) = (tn (Gx f 2 k 0 - dE.m (Zx f 2 k 0 - (ct2 (Th k)) (T4 (tZ f 0))))) (Th k)
      have this (b x) : ct2 b (rm x) = dE.m (ct2 b x) := DF.ext fun y => cip_cm w1 (dE.r y) b (sl (iSw.c x) y)
      simp only [SP_sq, map_sub (ct2 _), map_sub dE.m, Fp_ct f hk, this, sx]; congr 2; /-> ⊢ Gx f 2 k 0 - dE.m (Zx f 2 k 0) - (0 - dE.m ((ct2 (Th k)) (T4 (tZ f 0)))) = Gx f 2 k 0 - (dE.m (Zx f 2 k 0) - dE.m ((ct2 (Th k)) (T4 (tZ f 0)))) -/ abel
    have b : ∑ k ∈ range 4, tn (sx 0 3 k 0) (uu f k) = ps (Gu f) - rm (∑ k ∈ range 4, tn (Zx 0 3 k 0) (uu f k)) := by
      simp only [Gu, WT_def, map_sum, rm_tn, ps_tn, sx, map_sub, LinearMap.sub_apply, sum_sub_distrib]; /-> ⊢ ∑ x ∈ range 4, (tn (Gx 0 3 x 0)) (uu f x) - ∑ x ∈ range 4, (tn (dE.m (Zx 0 3 x 0))) (uu f x) = ∑ x ∈ range 4, (tn (Th x)) (uu f x) - ∑ x ∈ range 4, (tn (dE.m (Zx 0 3 x 0))) (uu f x) -/ rfl
    rw [a, b, tr_eq, Fp_eq, SP_sq, SP_sq, m, Zp]; simp only [map_add]; abel
  --> ⊢ pb (tr f) = 2 • (SP R2) (sq' f 1) + Cs f + rm (2 • T4 (tZ f 1))
  · rw [tr_pb, SP_sq, m, map_smul]; /-> ⊢ 2 • T4 (tFm f) + Cs f = 2 • (T4 (tFm f) - rm (T4 (tZ f 1))) + Cs f + 2 • rm (T4 (tZ f 1)) -/ module
  --> ⊢ 4 * ‖(io wV) (W + (SP R2) (sq' f 0) + (SP R2) (sq' f 1) - Co f)‖ ^ 2 + 2 * ‖(io wV) (2 • (SP R2) (sq' f 1) + Cs f)‖ ^ 2 ≤ etD f
  · obtain ⟨a1, -⟩ := SP_le f two_pos; obtain ⟨a2, a3⟩ := SP_le f one_lt_two; obtain ⟨k1, k2⟩ := C_mem f
    --> a1 : ‖(io wV) ((SP R0) (sq' f 0))‖ ^ 2 ≤ xc0 f 0;  a2 : ‖(io wV) ((SP R0) (sq' f 1))‖ ^ 2 ≤ xc0 f 1
    --> a3 : ‖(io wV) ((SP (R2 \ R0)) (sq' f 1))‖ ^ 2 ≤ xc1 f 1
    --> k1 : Co f ∈ S2 (Pp (S2 I0 I0)) (Pp (S2 I0 I0));  k2 : Cs f ∈ S2 (Pp (S2 I0 I0)) (Pp (S2 I0 I0))
    have P {x y A B} (a : x ∈ K0) (b : y ∈ K1) (c : ‖io wV x‖ ^ 2 ≤ A) (d : ‖io wV y‖ ≤ B) {z} (e : z = x + y) : ‖io wV z‖ ^ 2 ≤ A + B ^ 2 := by
      rw [e, map_add, norm_add_sq_real, K_orth a b, mul_zero, add_zero]; /-> ⊢ ‖(io wV) x‖ ^ 2 + ‖(io wV) y‖ ^ 2 ≤ A + B ^ 2 -/ exact add_le_add c (pow_le_pow_left₀ (norm_nonneg _) d 2)
    simp only [c1] at hW
    --> hW : W = WT fun k => sx f 2 k 0 - (ct2 (Th k)) ((SP R0) (sq' f 0))
    refine add_le_add (mul_le_mul_of_nonneg_left ?_ (by norm_num)) (mul_le_mul_of_nonneg_left ?_ (by norm_num))
    --> ⊢ … ≤ ∑ k ∈ range 4, xnn f 2 k 0 ^ 2 + xc0 f 0 + xc0 f 1 + (√(xc1 f 0 + xc1 f 1) + 1.415 * chn f) ^ 2
    · refine P (x := W + SP R0 (sq' f 0) + SP R0 (sq' f 1)) (add_mem (add_mem (hW ▸ WT_K0 _) (SP_K0 _)) (SP_K0 _)) (sub_mem (add_mem (SP_K1 _) (SP_K1 _)) (S2_mono k1 le_top le_rfl)) ?_
        (by rw [map_sub]; exact norm_sub_le_of_le (SP1_le f) (C_le f).1) (by simp only [SP_split]; /-> ⊢ W + ((SP (R2 \ R0)) (sq' f 0) + (SP R0) (sq' f 0)) + ((SP (R2 \ R0)) (sq' f 1) + (SP R0) (sq' f 1)) - Co f = W + (SP R0) (sq' f 0) + (SP R0) (sq' f 1) + ((SP (R2 \ R0)) (sq' f 0) + (SP (R2 \ R0)) (sq' f 1) - Co f) -/ abel)
      --> ⊢ ‖(io wV) (W + (SP R0) (sq' f 0) + (SP R0) (sq' f 1))‖ ^ 2 ≤ ∑ k ∈ range 4, xnn f 2 k 0 ^ 2 + xc0 f 0 + xc0 f 1
      rw [map_add, norm_add_sq_real, pm_orth _ (SP_pa f one_lt_two R0_le), mul_zero, add_zero]
      --> ⊢ ‖(io wV) (W + (SP R0) (sq' f 0))‖ ^ 2 + ‖(io wV) ((SP R0) (sq' f 1))‖ ^ 2 ≤ …
      · rw [hW]; /-> ⊢ ‖(io wV) ((WT fun k => sx f 2 k 0 - (ct2 (Th k)) ((SP R0) (sq' f 0))) + (SP R0) (sq' f 0))‖ ^ 2 + ‖(io wV) ((SP R0) (sq' f 1))‖ ^ 2 ≤ … -/ exact add_le_add ((frame _ _ _).trans (add_le_add (sum_le_sum fun k h => pow_le_pow_left₀ (norm_nonneg _) ((Sx2 h).nn f) 2) a1)) a2
      --> ⊢ pa (W + (SP R0) (sq' f 0)) = sn 0 • (W + (SP R0) (sq' f 0))
      have p := SP_pa f two_pos R0_le; rw [show sn 0 = 1 from rfl, one_smul] at p ⊢
      --> p : pa ((SP R0) (sq' f 0)) = (SP R0) (sq' f 0)  ⊢ pa (W + (SP R0) (sq' f 0)) = W + (SP R0) (sq' f 0)
      rw [map_add, p, hW, WT_pa, WT_def, WT_def]; congr 1; /-> ⊢ ∑ k ∈ range 4, (tn (sw (sx f 2 k 0 - (ct2 (Th k)) ((SP R0) (sq' f 0))))) (Th k) = ∑ k ∈ range 4, (tn (sx f 2 k 0 - (ct2 (Th k)) ((SP R0) (sq' f 0)))) (Th k) -/ exact sum_congr rfl fun k h => by rw [map_sub sw, (Sx2 h).sw, ← ct2_pa, p, show sn 2 = 1 from rfl, one_smul]
    --> ⊢ ‖(io wV) (2 • (SP R2) (sq' f 1) + Cs f)‖ ^ 2 ≤ 4 * xc0 f 1 + (2 * √(xc1 f 1) + 2.83 * chn f) ^ 2
    · refine P (Submodule.smul_mem _ (2:ℝ) (SP_K0 (sq' f 1))) (add_mem (Submodule.smul_mem _ (2:ℝ) (SP_K1 (sq' f 1))) (S2_mono k2 le_top le_rfl)) ?_ ?_ (by rw [SP_split]; /-> ⊢ 2 • ((SP (R2 \ R0)) (sq' f 1) + (SP R0) (sq' f 1)) + Cs f = 2 • (SP R0) (sq' f 1) + (2 • (SP (R2 \ R0)) (sq' f 1) + Cs f) -/ module)
      --> ⊢ ‖(io wV) (2 • (SP R0) (sq' f 1))‖ ^ 2 ≤ 4 * xc0 f 1
      · rw [map_smul, norm_smul, norm_ofNat]; /-> ⊢ (2 * ‖(io wV) ((SP R0) (sq' f 1))‖) ^ 2 ≤ 4 * xc0 f 1 -/ linarith only [a2]
      --> ⊢ ‖(io wV) (2 • (SP (R2 \ R0)) (sq' f 1) + Cs f)‖ ≤ 2 * √(xc1 f 1) + 2.83 * chn f
      · rw [map_add]; refine norm_add_le_of_le ?_ (C_le f).2; rw [map_smul, norm_smul, norm_ofNat]; /-> ⊢ 2 * ‖(io wV) ((SP (R2 \ R0)) (sq' f 1))‖ ≤ 2 * √(xc1 f 1) -/ linarith only [le_sqrt_of_sq_le a3]
  --> ⊢ ‖(io wV) (∑ k ∈ range 4, (tn (sx 0 3 k 0)) (uu f k))‖ ≤ etH f
  · rw [map_sum]; /-> ⊢ ‖∑ x ∈ range 4, (io wV) ((tn (sx 0 3 x 0)) (uu f x))‖ ≤ etH f -/ exact norm_sum_le_of_le _ fun k h => by rw [tn_normw, uu_norm (mem_range.1 h)]; /-> k : ℕ;  h : k ∈ range 4  ⊢ ‖(io dE.V) (sx 0 3 k 0)‖ * √(mu2 f f k) ≤ xnn 0 3 k 0 * √(mu2 f f k) -/ exact mul_le_mul_of_nonneg_right ((Sx3 h).nn 0) (sqrt_nonneg _)
  --> ⊢ cCY * (4 * ‖(Pr R0 (pp ph)) (W + (SP R2) (sq' f 0) + (SP R2) (sq' f 1) - Co f)‖ + 2 * ‖(Pr R0 (pp ph)) (2 • (SP R2) (sq' f 1) + Cs f)‖ + 4 * ‖(Pr R0 (pp ph)) (∑ k ∈ range 4, (tn (sx 0 3 k 0)) (uu f k))‖) ≤ etL f
  have z {x : DF Om} {T} (h : x ∈ S2 (Pp (S2 I0 I0)) T) : Pr R0 (pp ph) x = 0 := S2_zero h _ fun a ha b _ => by
    --> x : DF Om;  T : Submodule ℝ (DF P2);  h : x ∈ S2 (Pp (S2 I0 I0)) T;  a : DF (X × X)
    --> ha : a ∈ Pp (S2 I0 I0);  b : DF P2;  x✝ : b ∈ T  ⊢ (Pr R0 (pp ph)) ((tn a) b) = 0
    rw [Pr_def]; /-> ⊢ ∑ i ∈ R0, (tn (pp ph i)) ((ct (pp ph i)) ((tn a) b)) = 0 -/ exact sum_eq_zero fun p hp => by rw [ctw_tnr (r := 0) (ha (pp ph p) (S2_mem (ph_I0 (mR.1 hp).1) (ph_I0 (mR.1 hp).2))), zero_smul, map_zero]
  have L {s} (hs : s < 2) : ‖Pr R0 (pp ph) (SP R2 (sq' f s))‖ ^ 2 ≤ ∑ c ∈ range nM, ∑ d ∈ range nM, xlk f s (max c d) (min c d) := by
    simp only [SP_def, map_sum, Pr_tn, pp_on.norm21]; rw [← sum_product']; /-> ⊢ ∑ i ∈ R2, ‖Pq (sq' f s i.1 i.2)‖ ^ 2 ≤ ∑ x ∈ range nM ×ˢ range nM, xlk f s (max x.1 x.2) (min x.1 x.2) -/ exact sum_le_sum fun q h => (minor_le f hs h).2.1
  have a1 : ‖Pr R0 (pp ph) (∑ k ∈ range 4, tn (sx 0 3 k 0) (uu f k))‖ ≤ ∑ k ∈ range 4, √(xlk 0 3 k 0) * √(mu2 f f k) := by
    rw [map_sum]; /-> ⊢ ‖∑ x ∈ range 4, (Pr R0 (pp ph)) ((tn (sx 0 3 x 0)) (uu f x))‖ ≤ ∑ k ∈ range 4, √(xlk 0 3 k 0) * √(mu2 f f k) -/ exact norm_sum_le_of_le _ fun k h => by rw [Pr_tn, tn_norm, uu_norm (mem_range.1 h)]; /-> k : ℕ;  h : k ∈ range 4  ⊢ ‖Pq (sx 0 3 k 0)‖ * √(mu2 f f k) ≤ √(xlk 0 3 k 0) * √(mu2 f f k) -/ exact mul_le_mul_of_nonneg_right (le_sqrt_of_sq_le ((Sx3 h).lk 0)) (sqrt_nonneg _)
  have a2 := frame w1 (fun k => Pq (sx f 2 k 0)) (Pr R0 (pp ph) (SP R2 (sq' f 0)))
  --> a2 : ‖(io (w1.prod w1)) ((WT fun k => Pq (sx f 2 k 0) - (ct2 (Th k)) ((Pr R0 (pp ph)) ((SP R2) (sq' f 0)))) + (Pr R0 (pp ph)) ((SP R2) (sq' f 0)))‖ ^ 2 ≤ ∑ k ∈ range 4, ‖(io w1) (Pq (sx f 2 k 0))‖ ^ 2 + ‖(io (w1.prod w1)) ((Pr R0 (pp ph)) ((SP R2) (sq' f 0)))‖ ^ 2
  rw [w1_prod] at a2; replace a2 := le_sqrt_of_sq_le (a2.trans (add_le_add (sum_le_sum fun k h => (Sx2 h).lk f) (L two_pos)))
  --> a2 : ‖(io w1) …‖ ≤ √(∑ i ∈ range 4, xlk f 2 i 0 + ∑ c ∈ range nM, ∑ d ∈ range nM, xlk f 0 (max c d) (min c d))
  rw [io1_norm, show WT _ = Pr R0 (pp ph) W by
    have t (z) (a b : DF P2) : tn (cm z a) b = tn a (cm z b) := by ext; simp only [tn_apply, cm_apply]; /-> x✝ : P2 × P2  ⊢ z * a x✝.1 * b x✝.2 = a x✝.1 * (z * b x✝.2) -/ ring
    simp only [hW, WT_def, SP_def, map_sum, map_sub, LinearMap.sub_apply, LinearMap.sum_apply, ct2_tn, t, Pr_tn], ← map_add] at a2
  --> a2 : ‖(Pr R0 (pp ph)) (W + (SP R2) (sq' f 0))‖ ≤ …
  refine mul_le_mul_of_nonneg_left ?_ (by norm_num [cCY])
  --> ⊢ … + … ≤ 4 * √(∑ k ∈ range 4, xlk f 2 k 0 + ∑ c ∈ range nM, ∑ d ∈ range nM, xlk f 0 (max c d) (min c d)) + 8 * √(∑ c ∈ range nM, ∑ d ∈ range nM, xlk f 1 (max c d) (min c d)) + 4 * ∑ k ∈ range 4, √(xlk 0 3 k 0) * √(mu2 f f k)
  rw [map_sub, map_add, map_add _ _ (Cs f), z (C_mem f).1, z (C_mem f).2, sub_zero, add_zero, map_smul, norm_smul, norm_ofNat]
  --> ⊢ 4 * ‖(Pr R0 (pp ph)) (W + (SP R2) (sq' f 0)) + (Pr R0 (pp ph)) ((SP R2) (sq' f 1))‖ + 2 * (2 * ‖(Pr R0 (pp ph)) ((SP R2) (sq' f 1))‖) + … ≤ …
  have a3 := le_sqrt_of_sq_le (L one_lt_two); /-> a3 : ‖(Pr R0 (pp ph)) ((SP R2) (sq' f 1))‖ ≤ √(∑ c ∈ range nM, ∑ d ∈ range nM, xlk f 1 (max c d) (min c d)) -/ linear_combination 4 * a1 + 4 * norm_add_le_of_le a2 a3 + 4 * a3
end QC
end

noncomputable section
namespace QC
open MeasureTheory ComplexConjugate Real Finset
open scoped RealInnerProductSpace
set_option maxHeartbeats 3000000
open Numerics
variable [Fact Facts]
attribute [local irreducible] nM n0M nB nS nN nE nT nI
lemma q_le {e} (he : e ∈ Sm Om) {ι : Type} [DecidableEq ι] (s : Finset ι) (b : ι → DF P2) (N : ℝ) (hb : ∀ p ∈ s, ∀ q ∈ s, ⟪b p, b q⟫ = if p = q then N else 0) (G : ι → ℕ → ℕ → ℝ) :
    |h1 e (∑ q ∈ s, tn (pm (G q)) (b q)) - ⟪e, ∑ q ∈ s, tn (pm fun a c => act dht (G q · c) a) (b q)⟫| ≤
    √(tt e) * √(N * ∑ q ∈ s, ∑ a ∈ range nM, ∑ c ∈ range nM, G q a c * act dga (G q · c) a) := by
  obtain ⟨y, hy⟩ : ∃ y : (ι → ℕ → ℕ → ℝ) → ℕ → DF Y3, ∀ G a, y G a = ∑ q ∈ s, tn (∑ c ∈ range nM, G q a c • ph c) (b q) := ⟨_, fun _ _ => rfl⟩
  have u (G : ι → ℕ → ℕ → ℝ) : un (∑ q ∈ s, tn (pm (G q)) (b q)) = ∑ a ∈ range nM, tn (ph a) (y G a) := by
    simp only [pm_row, hy, map_sum un, map_sum tn (fun _ => tn _ _), LinearMap.sum_apply, un_tn, map_sum (tn (ph _)) (fun _ => tn _ _)]; /-> ⊢ ∑ x ∈ s, ∑ x_1 ∈ range nM, (tn (ph x_1)) ((tn (∑ b ∈ range nM, G x x_1 b • ph b)) (b x)) = ∑ x ∈ range nM, ∑ x_1 ∈ s, (tn (ph x)) ((tn (∑ c ∈ range nM, G x_1 x c • ph c)) (b x_1)) -/ exact sum_comm
  have m (h) {a} (ha : a ∈ range nM) : mu dno h (fun i => y G (fi i)) (fo a) = y (fun q a c => act h (G q · c) a) a := by
    simp only [mu, hy, fo, fab_eq, fi, act, fam, sub_add_cancel, Int.toNat_natCast, smul_eq_mul, sum_smul, smul_sum, map_sum, map_smul, LinearMap.sum_apply, LinearMap.smul_apply, mul_smul]; /-> ⊢ ∑ x ∈ range (dno (fab (fom a))), ∑ x_1 ∈ s, ∑ x_2 ∈ range nM, h (fab (fom a)) (fol a) x • G x_1 (foi (fom a) x) x_2 • (tn (ph x_2)) (b x_1) = ∑ x ∈ s, ∑ x_1 ∈ range nM, ∑ x_2 ∈ range (dno (fab (fom a))), h (fab (fom a)) (fol a) x_2 • G x (foi (fom a) x_2) x_1 • (tn (ph x_1)) (b x) -/ exact sum_comm_cycle.symm
  refine disc_le fun t => ?_
  --> t : ℝ  ⊢ 2 * t * (… - …) ≤ t ^ 2 * tt e + N * …
  have := (one_ok Y3).a (U1 (t • e)) fun i => y G (fi i)
  --> this : 2 * ((hf (U1 (t • e))) (∑ i ∈ ix dno, (ht (o1 i)) (y G (fi i))) - ⟪hv (U1 (t • e)), ∑ i ∈ ix dno, (tn (ov (o1 i))) (mu dno dht (fun i => y G (fi i)) i)⟫) ≤ tr1 dn0 o1 cEPS dml (U1 (t • e)) + (bq dno (fun i => y G (fi i)) fun i => y G (fi i)) dga
  rw [← tt, tt_smul he, bq_mu, map_smul, map_smul, map_smul, hv_U1 he] at this
  --> this : 2 * ((t • hf (U1 e)) … - ⟪t • un e, …⟫) ≤ t ^ 2 * tt e + ∑ i ∈ ix dno, ⟪y G (fi i), mu dno dga (fun i => y G (fi i)) i⟫
  simp +contextual only [flat1.sum, m, fi_fo, ← ph.eq_1, ← u, LinearMap.smul_apply, real_inner_smul_left, un_inner, smul_eq_mul] at this
  --> this : 2 * (t * (hf (U1 e)) (∑ x ∈ range nM, (ht (o1 (fo x))) (y G x)) - t * ⟪e, ∑ q ∈ s, (tn (pm fun a c => act dht (fun x => G q x c) a)) (b q)⟫) ≤ t ^ 2 * tt e + ∑ x ∈ range nM, ⟪y G x, y (fun q a c => act dga (fun x => G q x c) a) x⟫
  rw [← U1_eq ((u G).trans (hv_sum _ (fun a => o1 (fo a)) _).symm), ← h1_def] at this
  --> this : 2 * (t * (h1 e) (∑ q ∈ s, (tn (pm (G q))) (b q)) - …) ≤ …
  refine le_of_eq_of_le (by ring) (this.trans_eq ?_); congr 1; rw [sum_comm, mul_sum]; refine sum_congr rfl fun a _ => ?_
  --> a : ℕ;  x✝ : a ∈ range nM
  --> ⊢ ⟪y G a, y (fun q a c => act dga (fun x => G q x c) a) a⟫ = N * ∑ x ∈ s, ∑ c ∈ range nM, G x a c * act dga (fun x_1 => G x x_1 c) a
  rw [hy, hy, inner_ss, mul_sum, sum2_congr fun p hp q hq => by rw [tn_tn (ph_on.cip2 _ _), hb p hp q hq]]
  --> ⊢ (∑ i ∈ s, ∑ j ∈ s, (∑ i_1 ∈ range nM, G i a i_1 * act dga (fun x => G j x i_1) a) * if i = j then N else 0) = ∑ i ∈ s, N * ∑ c ∈ range nM, G i a c * act dga (fun x => G i x c) a
  exact sum_congr rfl fun p hp => by simp only [mul_ite, mul_zero, sum_ite_eq, hp, if_true, mul_comm N]
noncomputable def ha (h : Mat) (T : Ten) : Ten := fun a b c d => act h (T · b c d) a
lemma KTH (c d) (x : ℕ → ℝ) : (if c < n0M ∧ d < n0M ∧ fom c + fom d = 8 then ∑ k ∈ range 4, x k * tth k c d else 0) = ∑ k ∈ range 4, x k * tth k c d :=
  ite_eq_left_iff.2 fun h => by simp only [tth, h, if_false, mul_zero, sum_const_zero]
lemma WT_pm (G : ℕ → ℕ → ℕ → ℝ) : WT (fun k => pm (G k)) = T4 fun a b c d => ∑ k ∈ range 4, G k a b * tth k c d := by
  rw [WT_def]; simp only [Th, T4_tn, ← map_sum]; /-> ⊢ T4 (∑ x ∈ range 4, fun a b c d => G x a b * tth x c d) = T4 fun a b c d => ∑ k ∈ range 4, G k a b * tth k c d -/ congr 1
lemma KTH_0 {a b c d} (h : fom a + fom b + fom c + fom d ≠ 16) {x : ℕ → ℝ} (z : fom a + fom b ≠ 8 → ∀ k, x k = 0) : ∑ k ∈ range 4, x k * tth k c d = 0 :=
  sum_eq_zero fun k _ => by rw [tth]; split_ifs; rw [z (by omega), zero_mul]; /-> h✝ : ¬(c < n0M ∧ d < n0M ∧ fom c + fom d = 8)  ⊢ x k * 0 = 0 -/ exact mul_zero _
lemma tO_z {f a b c d} (h : b = d ∨ tO f a b c d = 0) : tO f a b c d = 0 := h.elim (by rintro rfl; rw [tO, sub_add_cancel, tF, rr, if_pos rfl]) id
lemma qO_le (f) {e} (he : e ∈ Sm Om) : |h1 e (T4 (tO f)) - ⟪e, T4 (ha dht (tO f))⟫| ≤ √(tt e) * √(tqO f) := by
  rw [T4_SP, T4_SP, SP_def, SP_def]
  --> ⊢ |(h1 e) (∑ q ∈ R2, (tn (pm fun a b => tO f a b q.1 q.2)) (pp ph q)) - ⟪e, ∑ q ∈ R2, (tn (pm fun a b => ha dht (tO f) a b q.1 q.2)) (pp ph q)⟫| ≤ √(tt e) * √(tqO f)
  refine (q_le he R2 (pp ph) 1 (fun p hp q hq => congrArg Complex.re (pp_on p hp q hq)) fun q a b => tO f a b q.1 q.2).trans_eq ?_; congr 2
  --> ⊢ 1 * ∑ q ∈ R2, ∑ a ∈ range nM, ∑ c ∈ range nM, tO f a c q.1 q.2 * act dga (fun x => tO f x c q.1 q.2) a = tqO f
  rw [one_mul, sum_comm_cycle]; refine sum_congr rfl fun b _ => (sum_product _ _ _).trans (sum2_congr fun c _ d _ => ?_)
  --> b : ℕ;  x✝² : b ∈ range nM;  c : ℕ;  x✝¹ : c ∈ range nM;  d : ℕ;  x✝ : d ∈ range nM
  --> ⊢ ∑ y ∈ range nM, tO f y b (c, d).1 (c, d).2 * act dga (fun x => tO f x b (c, d).1 (c, d).2) y = tq1 f b c d (32 - fom b - fom c - fom d) (fab (32 - fom b - fom c - fom d - 16))
  rw [flat1.bs (32 - fom b - fom c - fom d) _ fun a _ h => mul_eq_zero_of_left (by
    --> a : ℕ;  x✝ : a < nM;  h : fom a + 16 ≠ 32 - fom b - fom c - fom d  ⊢ tO f a b (c, d).1 (c, d).2 = 0
    dsimp only; rw [tO, KTH, KTH, (tF_0 f (by omega)).1, KTH_0 (a := a) (b := b) (x := fun k => tH f k a b) (by omega) fun h _ => if_neg h, KTH_0 (a := a) (b := d) (x := fun k => tH f k a d) (by omega) fun h _ => if_neg h]; ring) _]
  --> ⊢ ∑ j ∈ range (if 16 ≤ 32 - fom b - fom c - fom d ∧ 32 - fom b - fom c - fom d < 25 then dno … else 0), tO f (foi (32 - fom b - fom c - fom d - 16) j) b (c, d).1 (c, d).2 * act dga (fun x => tO f x b (c, d).1 (c, d).2) (foi (32 - fom b - fom c - fom d - 16) j) = tq1 f b c d (32 - fom b - fom c - fom d) (fab (32 - fom b - fom c - fom d - 16))
  refine sum_congr rfl fun i hi => ?_; generalize 32 - fom b - fom c - fom d = u at *; dsimp only
  --> i u : ℕ;  hi : i ∈ range (fn1 u)
  --> ⊢ tO f (foi (u - 16) i) b c d * act dga (fun x => tO f x b c d) (foi (u - 16) i) = if b = d ∨ tO f (foi (u - 16) i) b c d = 0 then 0 else tO f (foi (u - 16) i) b c d * ∑ j ∈ range (fn1 u), dga (fab (u - 16)) i j * tO f (foi (u - 16) j) b c d
  rw [ite_eq_right_iff.2 fun h => by rw [tO_z h, zero_mul]]; rw [mem_range, fn1] at hi; split_ifs at hi with h; swap; /-> h : ¬(16 ≤ u ∧ u < 25);  hi : i < 0  ⊢ tO f (foi (u - 16) i) b c d * act dga (fun x => tO f x b c d) (foi (u - 16) i) = tO f (foi (u - 16) i) b c d * ∑ j ∈ range (fn1 u), dga (fab (u - 16)) i j * tO f (foi (u - 16) j) b c d -/ omega
  --> h : 16 ≤ u ∧ u < 25;  hi : i < dno (fab (u - 16))
  --> ⊢ tO f (foi (u - 16) i) b c d * act dga (fun x => tO f x b c d) (foi (u - 16) i) = tO f (foi (u - 16) i) b c d * ∑ j ∈ range (fn1 u), dga (fab (u - 16)) i j * tO f (foi (u - 16) j) b c d
  simp only [act, fam, (flat1.b _ (by omega) i hi).2, fn1, if_pos h, smul_eq_mul]
lemma qT_le (f) {e} (he : e ∈ Sm Om) : |h1 e (ps (Gu f)) - ⟪e, ∑ k ∈ range 4, tn (pm (thh k)) (uu f k)⟫| ≤ √(tt e) * ∑ k ∈ range 4, √(tqT k) * √(mu2 f f k) := by
  rw [Gu, WT_def, map_sum, map_sum, inner_sum, ← sum_sub_distrib, mul_sum]; refine (abs_sum_le_sum_abs _ _).trans (sum_le_sum fun k hk => ?_)
  --> k : ℕ;  hk : k ∈ range 4
  --> ⊢ |(h1 e) (ps ((tn (uu f k)) (Th k))) - ⟪e, (tn (pm (thh k))) (uu f k)⟫| ≤ √(tt e) * (√(tqT k) * √(mu2 f f k))
  have := q_le he {()} (fun _ => uu f k) (‖uu f k‖ ^ 2) (fun _ _ _ _ => real_inner_self_eq_norm_sq _) fun _ => tth k
  --> this : |(h1 e) (∑ q ∈ {()}, (tn (pm (tth k))) (uu f k)) - ⟪e, ∑ q ∈ {()}, (tn (pm fun a c => act dht (fun x => tth k x c) a)) (uu f k)⟫| ≤ √(tt e) * √(‖uu f k‖ ^ 2 * ∑ q ∈ {()}, ∑ a ∈ range nM, ∑ c ∈ range nM, tth k a c * act dga (fun x => tth k x c) a)
  rw [sum_singleton, sum_singleton, sum_singleton, sqrt_mul (sq_nonneg _), sqrt_sq (norm_nonneg _), uu_norm (mem_range.1 hk), mul_comm √(mu2 _ _ _)] at this
  --> this : |(h1 e) ((tn (pm (tth k))) (uu f k)) - ⟪e, …⟫| ≤ √(tt e) * (√(∑ a ∈ range nM, …) * √(mu2 f f k))
  rw [ps_tn]; /-> ⊢ |(h1 e) ((tn (Th k)) (uu f k)) - ⟪e, (tn (pm (thh k))) (uu f k)⟫| ≤ √(tt e) * (√(tqT k) * √(mu2 f f k)) -/ exact this

lemma tZ_sym (f) {s} (hs : s < 2) : pa (T4 (tZ f s)) = sn s • T4 (tZ f s) ∧ pc (T4 (tZ f s)) = sn s • T4 (tZ f s) := by
  have S {c d} (hc : c < nM) (h : d ≤ c) : Sx s c d := ⟨by omega, by rwa [xn1, if_pos hs], h⟩
  rw [T4_pa, T4_pc, ← map_smul]; constructor <;> refine T4_congr fun a _ b _ c hc d hd => ?_ <;> simp only [Pi.smul_apply, smul_eq_mul, tZ, sg_eq]
  --> a : ℕ;  x✝¹ : a < nM;  b : ℕ;  x✝ : b < nM;  c : ℕ;  hc : c < nM;  d : ℕ;  hd : d < nM
  --> ⊢ (if d ≤ c then ld 1 f (fom c + fom d) (lli s c d) b a else sn s * ld 1 f (fom d + fom c) (lli s d c) b a) = sn s * if d ≤ c then ld 1 f (fom c + fom d) (lli s c d) a b else sn s * ld 1 f (fom d + fom c) (lli s d c) a b
  · split_ifs with h
    --> h : d ≤ c  ⊢ ld 1 f (fom c + fom d) (lli s c d) b a = sn s * ld 1 f (fom c + fom d) (lli s c d) a b
    · rw [ld_symm, (S hc h).sn]
    --> h : ¬d ≤ c
    --> ⊢ sn s * ld 1 f (fom d + fom c) (lli s d c) b a = sn s * (sn s * ld 1 f (fom d + fom c) (lli s d c) a b)
    · rw [ld_symm, (S hd (by omega)).sn]
  --> a : ℕ;  x✝¹ : a < nM;  b : ℕ;  x✝ : b < nM;  c : ℕ;  hc : c < nM;  d : ℕ;  hd : d < nM
  --> ⊢ (if c ≤ d then ld 1 f (fom d + fom c) (lli s d c) a b else sn s * ld 1 f (fom c + fom d) (lli s c d) a b) = sn s * if d ≤ c then ld 1 f (fom c + fom d) (lli s c d) a b else sn s * ld 1 f (fom d + fom c) (lli s d c) a b
  rcases lt_trichotomy c d with h | rfl | h
  --> h : c < d
  · rw [if_pos h.le, if_neg h.not_ge, ← mul_assoc, sn_sq, one_mul]
  --> hd : c < nM
  --> ⊢ (if c ≤ c then ld 1 f (fom c + fom c) (lli s c c) a b else sn s * ld 1 f (fom c + fom c) (lli s c c) a b) = sn s * if c ≤ c then ld 1 f (fom c + fom c) (lli s c c) a b else sn s * ld 1 f (fom c + fom c) (lli s c c) a b
  · interval_cases s
    --> hs : 0 < 2;  S : ∀ {c d : ℕ}, c < nM → d ≤ c → Sx 0 c d
    --> ⊢ (if c ≤ c then ld 1 f (fom c + fom c) (lli 0 c c) a b else sn 0 * ld 1 f (fom c + fom c) (lli 0 c c) a b) = sn 0 * if c ≤ c then ld 1 f (fom c + fom c) (lli 0 c c) a b else sn 0 * ld 1 f (fom c + fom c) (lli 0 c c) a b
    · exact (one_mul _).symm
    --> hs : 1 < 2;  S : ∀ {c d : ℕ}, c < nM → d ≤ c → Sx 1 c d
    --> ⊢ (if c ≤ c then ld 1 f (fom c + fom c) (lli 1 c c) a b else sn 1 * ld 1 f (fom c + fom c) (lli 1 c c) a b) = sn 1 * if c ≤ c then ld 1 f (fom c + fom c) (lli 1 c c) a b else sn 1 * ld 1 f (fom c + fom c) (lli 1 c c) a b
    · simp [ld, F_lemp c hc]
  --> h : d < c
  · rw [if_pos h.le, if_neg h.not_ge]
lemma half_sum (F : ℕ → ℕ → ℝ) (h : ∀ a < nM, ∀ b < nM, F b a = F a b) (z : ∀ a < nM, F a a = 0) : ∑ a ∈ range nM, ∑ b ∈ range nM, F a b ≤ ∑ a ∈ range nM, ∑ b ∈ range nM, if b < a then 2 * F a b else 0 :=
  (tri_le _ _ fun a k => (z a k).ge).trans_eq (sum2_congr fun a x b y => by rw [mem_range] at x y; have := h a x b y; have := z a x; /-> x : a < nM;  y : b < nM;  this✝ : F b a = F a b;  this : F a a = 0  ⊢ (if b ≤ a then F a b + F b a else 0) = if b < a then 2 * F a b else 0 -/ grind)
lemma Sg_norm {T U : Ten} (s : T4 T ∈ Sg) (h : ∀ a < nM, ∀ b < nM, ∀ c < nM, ∀ d < nM, T a b c d = if fom a + fom b + fom c + fom d = 16 then U a b c d else 0) :
    ‖T4 T‖ ^ 2 ≤ ∑ a ∈ range nM, ∑ b ∈ range nM, ∑ c ∈ range a, ∑ r ∈ range (fn1 (32 - fom a - fom b - fom c)),
      if foi (32 - fom a - fom b - fom c - 16) r < b then xsq 4 (U a b c (foi (32 - fom a - fom b - fom c - 16) r)) else 0 := by
  have inj {A B : Ten} (e : T4 A = T4 B) {a b c d} (ha : a < nM) (hb : b < nM) (hc : c < nM) (hd : d < nM) : A a b c d = B a b c d :=
    Complex.ofReal_injective (by rw [← T4_cip A ha hb hc hd, e, T4_cip B ha hb hc hd])
  have t := Sg_t s; have u : pt (ps (T4 T)) = -T4 T := by rw [Sg_s s, t]
  --> t : pt (T4 T) = -T4 T
  rw [T4_pt, ← map_neg] at t; rw [T4_ps, T4_pt, ← map_neg] at u
  --> t : (T4 fun a b c d => T a d c b) = T4 (-T);  u : (T4 fun a b c d => T c b a d) = T4 (-T)
  replace t := @inj _ _ t; replace u := @inj _ _ u; simp only [Pi.neg_apply] at t u
  --> t : ∀ {a b c d : ℕ}, a < nM → b < nM → c < nM → d < nM → T a d c b = -T a b c d
  --> u : ∀ {a b c d : ℕ}, a < nM → b < nM → c < nM → d < nM → T c b a d = -T a b c d
  rw [← real_inner_self_eq_norm_sq, T4_in, sum_congr rfl fun a _ => sum_comm]
  --> ⊢ ∑ a ∈ range nM, ∑ y ∈ range nM, ∑ x ∈ range nM, ∑ d ∈ range nM, T a x y d * T a x y d ≤ …
  refine (half_sum (fun a c => ∑ b ∈ range nM, ∑ d ∈ range nM, T a b c d * T a b c d) (fun a ha c hc => sum2_congr fun b hb d hd => by rw [u ha (mem_range.1 hb) hc (mem_range.1 hd), neg_mul_neg])
    fun a ha => sum_eq_zero fun b hb => sum_eq_zero fun d hd => mul_eq_zero_of_left (by linarith only [u ha (mem_range.1 hb) ha (mem_range.1 hd)]) _).trans (sum_le_sum fun a ha => ?_)
  --> a : ℕ;  ha : a ∈ range nM
  --> ⊢ (∑ b ∈ range nM, if b < a then 2 * ∑ b_1 ∈ range nM, ∑ d ∈ range nM, T a b_1 b d * T a b_1 b d else 0) ≤ …
  rw [mem_range] at ha; rw [sum_comm (t := range a), ← sum_filter, show {c ∈ range nM | c < a} = range a by ext; simp; omega]; refine sum_le_sum fun c hc => ?_
  --> ha : a < nM;  c : ℕ;  hc : c ∈ range a
  --> ⊢ 2 * ∑ b ∈ range nM, ∑ d ∈ range nM, T a b c d * T a b c d ≤ ∑ x ∈ range nM, ∑ r ∈ range (fn1 (32 - fom a - fom x - fom c)), if foi (32 - fom a - fom x - fom c - 16) r < x then xsq 4 (U a x c (foi (32 - fom a - fom x - fom c - 16) r)) else 0
  replace hc := (mem_range.1 hc).trans ha
  --> hc : c < nM
  refine (mul_le_mul_of_nonneg_left (half_sum (fun b d => T a b c d * T a b c d) (fun b hb d hd => by rw [t ha hb hc hd, neg_mul_neg]) fun b hb => mul_eq_zero_of_left (by linarith only [t ha hb hc hb]) _) zero_le_two).trans_eq ?_
  --> ⊢ (2 * ∑ a_1 ∈ range nM, ∑ b ∈ range nM, if b < a_1 then 2 * (T a a_1 c b * T a a_1 c b) else 0) = …
  simp only [mul_sum]; refine sum_congr rfl fun b hb => ?_; rw [mem_range] at hb
  --> b : ℕ;  hb : b < nM
  --> ⊢ (∑ i ∈ range nM, 2 * if i < b then 2 * (T a b c i * T a b c i) else 0) = ∑ r ∈ range (fn1 (32 - fom a - fom b - fom c)), if foi (32 - fom a - fom b - fom c - 16) r < b then xsq 4 (U a b c (foi (32 - fom a - fom b - fom c - 16) r)) else 0
  rw [flat1.bs (32 - fom a - fom b - fom c) _ fun d hd n => by rw [h a ha b hb c hc d hd, if_neg (c := _ = 16) (by omega)]; /-> d : ℕ;  hd : d < nM;  n : fom d + 16 ≠ 32 - fom a - fom b - fom c  ⊢ (2 * if d < b then 2 * (0 * 0) else 0) = 0 -/ simp]
  --> ⊢ (∑ j ∈ range (if 16 ≤ 32 - fom a - fom b - fom c ∧ 32 - fom a - fom b - fom c < 25 then dno (fab (32 - fom a - fom b - fom c - 16)) else 0), 2 * if foi (32 - fom a - fom b - fom c - 16) j < b then 2 * (T a b c (foi (32 - fom a - fom b - fom c - 16) j) * T a b c (foi (32 - fom a - fom b - fom c - 16) j)) else 0) = …
  refine sum_congr rfl fun i hi => ?_; rw [mem_range, fn1] at hi; split_ifs at hi with k; swap; /-> i : ℕ;  k : ¬(16 ≤ 32 - fom a - fom b - fom c ∧ 32 - fom a - fom b - fom c < 25);  hi : i < 0  ⊢ (2 * if foi (32 - fom a - fom b - fom c - 16) i < b then 2 * (T a b c (foi (32 - fom a - fom b - fom c - 16) i) * T a b c (foi (32 - fom a - fom b - fom c - 16) i)) else 0) = if foi (32 - fom a - fom b - fom c - 16) i < b then xsq 4 (U a b c (foi (32 - fom a - fom b - fom c - 16) i)) else 0 -/ omega
  --> i : ℕ;  k : 16 ≤ 32 - fom a - fom b - fom c ∧ 32 - fom a - fom b - fom c < 25
  --> hi : i < dno (fab (32 - fom a - fom b - fom c - 16))
  --> ⊢ (2 * if foi (32 - fom a - fom b - fom c - 16) i < b then 2 * (T a b c (foi (32 - fom a - fom b - fom c - 16) i) * T a b c (foi (32 - fom a - fom b - fom c - 16) i)) else 0) = if foi (32 - fom a - fom b - fom c - 16) i < b then xsq 4 (U a b c (foi (32 - fom a - fom b - fom c - 16) i)) else 0
  obtain ⟨x, y, -⟩ := flat1.b _ (by omega) i hi
  --> x : foi (32 - fom a - fom b - fom c - 16) i < nM
  --> y : fom (foi (32 - fom a - fom b - fom c - 16) i) = 32 - fom a - fom b - fom c - 16
  rw [h a ha b hb c hc _ x, if_pos (c := _ = 16) (by omega), xsq]; /-> ⊢ (2 * if … then 2 * (U a b c … * U a b c …) else 0) = if … then 4 * (U a b c … * U a b c (foi (32 - fom a - fom b - fom c - 16) i)) else 0 -/ split_ifs <;> ring
noncomputable def Xt (f k : ℕ) := (4:ℝ) • (pm (ld 1 f 8 (lli 2 k 0)) - ct2 (Th k) (T4 (tZ f 0))) + (8:ℝ) • pm (FL (mzs f k)) - (8:ℝ) • pm fun a b => act dht (tH f k · b) a
lemma Sg_in {e} (he : e ∈ Sg) (x) : ⟪e, pt x⟫ = -⟪e, x⟫ ∧ ⟪e, ps x⟫ = ⟪e, x⟫ ∧ ⟪e, pa x⟫ = ⟪e, pc x⟫ ∧ ⟪e, pb x⟫ = ⟪e, x⟫ - ⟪e, pc x⟫ := by
  simp only [← pt_adj, ← ps_adj, ← pa_adj, ← pb_adj, ← pc_adj, Sg_t he, Sg_s he, Sg_a he, Sg_b he, inner_neg_left, inner_sub_left, and_self]
lemma res_le (g) {e} (he : e ∈ Sg) : |4 * ⟪e, T4 (ha dht (tF (g + 2)))⟫ - cE * ⟪e, T4 (tF (g + 2))⟫ - a1 (g + 2) * cLAM * (⟪e, T4 fun a b c d => 4 * dgd a * tF 0 a b c d⟫ - cCO * ⟪e, T4 (tF 0)⟫)
    + 4 * ⟪e, T4 (tZ (g + 2) 0)⟫ + 12 * ⟪e, T4 (tZ (g + 2) 1)⟫ + ⟪e, WT (Xt (g + 2))⟫| ≤ ‖e‖ * etR g := by
  have z0 (s) {a b c d} (h : fom a + fom b + fom c + fom d ≠ 16) : tZ (g + 2) s a b c d = 0 := by rw [tZ, ld_0 _ _ _ (by omega), ld_0 _ _ _ (by omega), sg_eq, mul_zero, ite_self]
  have az {a} (h : a < nM) {y : ℕ → ℝ} (z : ∀ b, fom b = fom a → y b = 0) : act dht y a = 0 :=
    sum_eq_zero fun j hj => by rw [z _ (flat1.b _ (flat1.a a h).1 j (mem_range.1 hj)).2.1, smul_zero]
  have eX : Xt (g + 2) = fun k => pm (tX g k) := by
    funext k; simp only [Xt, T4_ct, ← map_sub, ← map_smul, ← map_add]; refine pm_congr fun a x b _ => Eq.trans (ite_eq_left_iff.2 fun h : ¬ fom a + fom b = 8 => ?_).symm rfl
    --> k a : ℕ;  x : a < nM;  b : ℕ;  x✝ : b < nM;  h : ¬fom a + fom b = 8
    --> ⊢ 0 = (4 • (ld 1 (g + 2) 8 (lli 2 k 0) - fun a b => ∑ c ∈ range n0M, ∑ d ∈ range n0M, tZ (g + 2) 0 a b c d * tth k c d) + 8 • FL (mzs (g + 2) k) - 8 • fun a b => act dht (fun x => tH (g + 2) k x b) a) a b
    simp only [Pi.sub_apply, Pi.add_apply, Pi.smul_apply]
    --> ⊢ 0 = 4 • (ld 1 (g + 2) 8 (lli 2 k 0) a b - …) + 8 • FL (mzs (g + 2) k) a b - 8 • …
    rw [ld_0 _ _ _ (by omega), FL, if_neg h, az x (y := fun x => tH (g + 2) k x b) fun _ k => if_neg (k ▸ h), sum_eq_zero fun c _ => sum_eq_zero fun d _ => by rw [tth]; split_ifs; rw [z0 _ (by omega), zero_mul]; exact mul_zero _]; /-> ⊢ 0 = 4 • (0 - 0) + 8 • 0 - 8 • 0 -/ simp
  obtain ⟨H, hH⟩ : ∃ H, H = ha dht (tP (g + 2)) := ⟨_, rfl⟩
  obtain ⟨A, hA⟩ : ∃ A : Ten, A = H + (1/2:ℝ) • tZ (g + 2) 0 + (1/8:ℝ) • (fun a b c d => ∑ k ∈ range 4, tX g k a b * tth k c d) - (cE / 4) • tP (g + 2)
    - (a1 (g + 2) * cLAM / 4) • ((fun a b c d => 4 * dgd a * tP 0 a b c d) - cCO • tP 0) := ⟨_, rfl⟩
  have Ac : pc (T4 A) = T4 A := by
    rw [T4_pc]; refine T4_congr fun a _ b _ c x d y => ?_
    --> a : ℕ;  x✝¹ : a < nM;  b : ℕ;  x✝ : b < nM;  c : ℕ;  x : c < nM;  d : ℕ;  y : d < nM
    --> ⊢ A a b d c = A a b c d
    have := congrArg (cip w1 (p4 ph a b c d)) (tZ_sym (g + 2) two_pos).2
    --> this : cip w1 (p4 ph a b c d) (pc (T4 (tZ (g + 2) 0))) = cip w1 (p4 ph a b c d) (sn 0 • T4 (tZ (g + 2) 0))
    rw [T4_pc, show sn 0 = 1 from rfl, one_smul, T4_cip _ ‹_› ‹_› x y, T4_cip _ ‹_› ‹_› x y, Complex.ofReal_inj] at this
    --> this : tZ (g + 2) 0 a b d c = tZ (g + 2) 0 a b c d
    simp only [hA, hH, ha, Pi.sub_apply, Pi.add_apply, Pi.smul_apply, tP_c _ _ b c d, tth_symm _ x y, this]
  obtain ⟨Za, Zc⟩ := tZ_sym (g + 2) one_lt_two; rw [show sn 1 = -1 from rfl, neg_one_smul] at Za Zc
  --> Za : pa (T4 (tZ (g + 2) 1)) = -T4 (tZ (g + 2) 1);  Zc : pc (T4 (tZ (g + 2) 1)) = -T4 (tZ (g + 2) 1)
  obtain ⟨y, hy⟩ : ∃ y, y = T4 A + pa (T4 A) + ps (T4 A + pa (T4 A)) := ⟨_, rfl⟩
  obtain ⟨z, hz⟩ : ∃ z, z = T4 (tZ (g + 2) 1) + ps (T4 (tZ (g + 2) 1)) := ⟨_, rfl⟩
  have pp (x) : pa (ps x) = ps (pc x) ∧ pc (ps x) = ps (pa x) ∧ pc (pa x) = pa (pc x) := by refine ⟨?_, ?_, ?_⟩ <;> ext <;> simp
  have za : pa z = -z := by rw [hz, map_add, (pp _).1, Za, Zc, map_neg, neg_add]
  have zc : pc z = -z := by rw [hz, map_add, (pp _).2.1, Za, Zc, map_neg, neg_add]
  have zs : ps z = z := by rw [hz, map_add, ps_ps, add_comm]
  have S : y - pt y + ((2:ℝ) • pb z + pt (pc z) + z) ∈ Sg := by
    have m := add_mem (T4_sm A) (Sm_pa (T4_sm A)); have n := Sm_pb (hz ▸ add_mem (T4_sm _) (Sm_ps (T4_sm _)) : z ∈ Sm _)
    --> m : T4 A + pa (T4 A) ∈ Sm Om;  n : pb z ∈ Sm Om
    refine add_mem (Sg_mk (hy ▸ add_mem m (Sm_ps m)) (by simp only [hy, map_add, pp, Ac, pa_pa]; abel) (by rw [hy, map_add ps _ (ps _), ps_ps, add_comm])) ?_
    --> ⊢ 2 • pb z + pt (pc z) + z ∈ Sg
    have a (a b c) : z ((b, a), c) = -z ((a, b), c) := by simpa using congrArg (· ((a, b), c)) za
    have c (c a b) : z (c, (b, a)) = -z (c, (a, b)) := by simpa using congrArg (· (c, (a, b))) zc
    have s (a b) : z (b, a) = z (a, b) := by simpa using congrArg (· (a, b)) zs
    refine ⟨⟨add_mem (add_mem (Submodule.smul_mem _ _ n) (Sm_pt (Sm_pc (pb_pb z ▸ Sm_pb n)))) (pb_pb z ▸ Sm_pb n), ?_, ?_⟩, ?_⟩ <;> ext ⟨⟨p, q⟩, r, t⟩ <;>
      simp [s (p, _), s (_, p), a p, c (p, _) q r, c (p, _) q t, c (p, _) r t] <;> ring
  refine le_of_eq_of_le (congrArg _ ?_) ((abs_real_inner_le_norm e (y - pt y + ((2:ℝ) • pb z + pt (pc z) + z))).trans (mul_le_mul_of_nonneg_left (le_sqrt_of_sq_le ?_) (norm_nonneg _)))
  --> ⊢ … = ⟪e, y - pt y + (2 • pb z + pt (pc z) + z)⟫
  · have t {T U : Ten} (h : ∀ a b c d, T a b c d = U a b c d - U a d c b) : ⟪e, T4 T⟫ = 2 * ⟪e, T4 U⟫ := by
      rw [show T4 T = T4 U - pt (T4 U) by rw [T4_pt, ← map_sub]; congr 1; ext; apply h, inner_sub_right, (Sg_in he _).1]; /-> ⊢ ⟪e, T4 U⟫ - -⟪e, T4 U⟫ = 2 * ⟪e, T4 U⟫ -/ ring
    rw [t (tF_eq _), t (tF_eq 0), t (U := H) fun a b c d => by simp only [hH, ha, act, tF_eq, smul_sub, sum_sub_distrib],
      t (T := fun a b c d => 4 * dgd a * tF 0 a b c d) (U := fun a b c d => 4 * dgd a * tP 0 a b c d) fun _ _ _ _ => by rw [tF_eq, mul_sub], eX, WT_pm]
    --> ⊢ 4 * (2 * ⟪e, T4 H⟫) - cE * (2 * ⟪e, T4 (tP (g + 2))⟫) - a1 (g + 2) * cLAM * (2 * ⟪e, T4 fun a b c d => 4 * dgd a * tP 0 a b c d⟫ - cCO * (2 * ⟪e, T4 (tP 0)⟫)) + 4 * ⟪e, T4 (tZ (g + 2) 0)⟫ + 12 * ⟪e, T4 (tZ (g + 2) 1)⟫ + ⟪e, T4 fun a b c d => ∑ k ∈ range 4, tX g k a b * tth k c d⟫ = …
    simp only [inner_add_right, inner_sub_right, real_inner_smul_right, Sg_in he, zc, inner_neg_right]
    --> ⊢ … = ⟪e, y⟫ - -⟪e, y⟫ + (2 * (⟪e, z⟫ - -⟪e, z⟫) + - -⟪e, z⟫ + ⟪e, z⟫)
    simp only [hy, hz, inner_add_right, Sg_in he, Ac]; simp only [hA, map_add, map_sub, map_smul, inner_add_right, inner_sub_right, real_inner_smul_right]; ring
  --> ⊢ ‖y - pt y + (2 • pb z + pt (pc z) + z)‖ ^ 2 ≤ ∑ a ∈ range nM, ∑ b ∈ range nM, ∑ c ∈ range a, ∑ r1 ∈ range (fn1 (32 - fom a - fom b - fom c)), if foi (32 - fom a - fom b - fom c - 16) r1 < b then xsq 4 (tre g a b c (foi (32 - fom a - fom b - fom c - 16) r1)) else 0
  simp only [hy, hz, T4_pa, T4_ps, T4_pt, T4_pb, T4_pc, ← map_add T4, ← map_sub T4, ← map_smul T4] at S ⊢
  refine Sg_norm (U := tre g) S fun a xa b xb c xc d xd => ?_; simp only [Pi.sub_apply, Pi.add_apply, Pi.smul_apply, smul_eq_mul]; clear S hy hz za zc zs Za Zc Ac pp
  --> a : ℕ;  xa : a < nM;  b : ℕ;  xb : b < nM;  c : ℕ;  xc : c < nM;  d : ℕ;  xd : d < nM
  --> ⊢ A a b c d + A b a c d + (A c d a b + A d c a b) - (A a d c b + A d a c b + (A c b a d + A b c a d)) + (2 * (tZ (g + 2) 1 a c b d + tZ (g + 2) 1 b d a c) + (tZ (g + 2) 1 a d b c + tZ (g + 2) 1 b c a d) + (tZ (g + 2) 1 a b c d + tZ (g + 2) 1 c d a b)) = if fom a + fom b + fom c + fom d = 16 then tre g a b c d else 0
  split_ifs with h; swap
  --> h : ¬fom a + fom b + fom c + fom d = 16
  --> ⊢ A a b c d + A b a c d + (A c d a b + A d c a b) - (A a d c b + A d a c b + (A c b a d + A b c a d)) + (2 * (tZ (g + 2) 1 a c b d + tZ (g + 2) 1 b d a c) + (tZ (g + 2) 1 a d b c + tZ (g + 2) 1 b c a d) + (tZ (g + 2) 1 a b c d + tZ (g + 2) 1 c d a b)) = 0
  · have A0 (a b c d) (x : a < nM) (h : fom a + fom b + fom c + fom d ≠ 16) : A a b c d = 0 := by
      simp only [hA, hH, ha, Pi.sub_apply, Pi.add_apply, Pi.smul_apply]; rw [az x fun _ k => tP_0 _ (k ▸ h), z0 _ h, KTH_0 h (x := fun k => tX g k a b) fun h _ => if_neg h, tP_0 _ h, tP_0 _ h]; /-> ⊢ 0 + (1 / 2) • 0 + (1 / 8) • 0 - (cE / 4) • 0 - (a1 (g + 2) * cLAM / 4) • (4 * dgd a * 0 - cCO • 0) = 0 -/ simp
    simp (disch := omega) only [A0, z0]; /-> ⊢ 0 + 0 + (0 + 0) - (0 + 0 + (0 + 0)) + (2 * (0 + 0) + (0 + 0) + (0 + 0)) = 0 -/ ring
  --> h : fom a + fom b + fom c + fom d = 16  ⊢ … = tre g a b c d
  have H1 (a b c d) (x : a < nM) (y : b < nM) (h : fom a + fom b + fom c + fom d = 16) : thP g a b c d = H a b c d := by
    have t (a) : tP (g + 2) a b c d = tP (g + 2) a b (max c d) (min c d) := by rcases le_total c d with k | k <;> simp [k, tP_c _ a b c d]
    simp only [hH, ha, t, thP, thp_eq, thp_f, show fom (max c d) + fom (min c d) = 16 - fom a - fom b by rcases le_total c d with k | k <;> simp [k] <;> omega, F_tdz a x b y]
    --> ⊢ (if tnz g b (max c d) (min c d) = 0 then 0 else ∑ x ∈ range (dno (fam a)), dht (fam a) (fol a) x * tP (g + 2) (foi (fom a) x) b (max c d) (min c d)) = act dht (fun x => tP (g + 2) x b (max c d) (min c d)) a
    refine ite_eq_right_iff.2 fun n => (sum_eq_zero fun j hj => ?_).symm
    --> n : tnz g b (max c d) (min c d) = 0;  j : ℕ;  hj : j ∈ range (dno (fam a))
    --> ⊢ dht (fam a) (fol a) j * tP (g + 2) (foi (fom a) j) b (max c d) (min c d) = 0
    have u := (flat1.a a x).1
    --> u : fom a < 9
    rw [tnz, if_pos min_le_max, show 32 - fom b - fom (max c d) - fom (min c d) = fom a + 16 by rcases le_total c d with k | k <;> simp [k] <;> omega, fn1, if_pos (by omega), Nat.add_sub_cancel, sum_eq_zero_iff] at n
    --> n : ∀ i ∈ range (dno (fab (fom a))), (if rn (g + 2) (foi (fom a) i) b (max c d) (min c d) = 536870912 then 0 else 1) = 0
    rw [tP, rr, if_pos (by simpa using n j hj), mul_zero]
  have Y2 (a b c d) : ty2 g a b c d = cE * tP (g + 2) a b c d + a1 (g + 2) * cLAM * (dgd a + dgd b + dgd c + dgd d - cCO) * tP 0 a b c d :=
    ite_eq_right_iff.2 fun h => by simp [tP, rr, h.1, h.2]
  have Y (a b c d) (_ : a < nM) (_ : b < nM) (_ : c < nM) (_ : d < nM) (h : fom a + fom b + fom c + fom d = 16) : tys g a b c d = A a b c d + A b a c d + (A c d a b + A d c a b) := by
    simp (disch := omega) only [tys, ty1, KTH, Y2, H1, hA, Pi.sub_apply, Pi.add_apply, Pi.smul_apply, smul_eq_mul, tP_a _ a b, tP_a _ c d, tP_s _ a b c d]
    have t (a b c d) (xa : a < nM) (xb : b < nM) (xc : c < nM) (xd : d < nM) : tZ (g + 2) 0 b a c d = tZ (g + 2) 0 a b c d := by
      have := congrArg (cip w1 (p4 ph a b c d)) (tZ_sym (g + 2) two_pos).1
      --> this : cip w1 (p4 ph a b c d) (pa (T4 (tZ (g + 2) 0))) = cip w1 (p4 ph a b c d) (sn 0 • T4 (tZ (g + 2) 0))
      rwa [T4_pa, show sn 0 = 1 from rfl, one_smul, T4_cip _ xa xb xc xd, T4_cip _ xa xb xc xd, Complex.ofReal_inj] at this
    rw [t a b c d ‹_› ‹_› ‹_› ‹_›, t c d a b ‹_› ‹_› ‹_› ‹_›]; simp only [sum_range_succ, sum_range_zero]; ring
  rw [tre, Y a b c d xa xb xc xd h, Y a d c b xa xd xc xb (by omega)]; simp only [tzs]; /-> ⊢ … = A a b c d + A b a c d + (A c d a b + A d c a b) - (A a d c b + A d a c b + (A c b a d + A b c a d)) + 2 * (tZ (g + 2) 1 a c b d + tZ (g + 2) 1 b d a c) + (tZ (g + 2) 1 a d b c + tZ (g + 2) 1 b c a d) + (tZ (g + 2) 1 a b c d + tZ (g + 2) 1 c d a b) -/ ring

end QC
end

noncomputable section
namespace QC
open MeasureTheory ComplexConjugate Real Finset
open scoped RealInnerProductSpace
set_option maxHeartbeats 3000000
open Numerics
variable [Fact Facts]
attribute [local irreducible] nM n0M nB nS nN nE nT nI
lemma dgd_0 {a} (h : a < nM) (k : ¬ a < n0M) : dgd a = 0 := ((F_occ.2.2.2.2 a h).resolve_left (by have := M0_2; omega)).2.2.resolve_left k
lemma GG_tn (e G b) : GG nM ph dgd e (tn (pm G) b) = ⟪e, tn (pm fun a c => 4 * dgd a * G a c) b⟫ := by
  have u (G) : un (tn (pm G) b) = ∑ a ∈ range nM, tn (ph a) (tn (∑ c ∈ range nM, G a c • ph c) b) := by rw [pm_row, map_sum, LinearMap.sum_apply, map_sum]; /-> ⊢ ∑ x ∈ range nM, un ((tn ((tn (ph x)) (∑ b ∈ range nM, G x b • ph b))) b) = … -/ simp only [un_tn]
  rw [GG_def, real_inner_comm, ← un_inner, u, u, sum_inner]; refine sum_congr rfl fun a h => ?_
  --> a : ℕ;  h : a ∈ range nM
  --> ⊢ 4 * dgd a * ⟪(ct (ph a)) (un e), (ct (ph a)) (∑ a ∈ range nM, (tn (ph a)) ((tn (∑ c ∈ range nM, G a c • ph c)) b))⟫ = ⟪(tn (ph a)) ((tn (∑ c ∈ range nM, (4 * dgd a * G a c) • ph c)) b), un e⟫
  rw [ph_on.ct _ h, tn_ct (ph a), real_inner_comm]; /-> ⊢ 4 * dgd a * ⟪(tn (∑ c ∈ range nM, G a c • ph c)) b, (ct (ph a)) (un e)⟫ = ⟪… b, (ct (ph a)) (un e)⟫ -/ simp only [mul_smul (4 * dgd a), ← smul_sum, map_smul, LinearMap.smul_apply, real_inner_smul_left]
lemma GG_tr {e} (he : e ∈ Sg) : GG nM ph dgd e (tr 0) = ⟪e, T4 fun a b c d => 4 * dgd a * tF 0 a b c d⟫ + 2 * ⟪e, ∑ k ∈ range 4, tn (pm fun a c => 4 * dgd a * tth k a c) (uu 0 k)⟫ := by
  have a (x) : GG nM ph dgd e (pt x) = -GG nM ph dgd e x := by
    rw [← LinearMap.neg_apply, ← map_neg, ← Sg_t he]; nth_rw 1 [← pt_pt e]; rw [GG_def, GG_def, un_pt, un_pt x]
    --> ⊢ ∑ a ∈ range nM, 4 * dgd a * ⟪(ct (ph a)) (i24.r.c (un (pt e))), (ct (ph a)) (i24.r.c (un x))⟫ = ∑ a ∈ range nM, 4 * dgd a * ⟪(ct (ph a)) (un (pt e)), (ct (ph a)) (un x)⟫
    exact sum_congr rfl fun a _ => congrArg _ (i24.inner (ct (ph a) (un (pt e))) (ct (ph a) (un x)))
  have b : GG nM ph dgd e (Gu 0) = 0 := S2_zero (Gu_mem 0) _ fun x hx y _ => S2_zero hx.1 (GG nM ph dgd e ∘ₗ tn.flip y) fun p hp q _ => by
    --> x : DF (X × X);  hx : x ∈ S2 (Pp I0) (Pp I0) ⊓ Pp (S2 I1 I1);  y : DF (X × X);  x✝¹ : y ∈ S2 I0 I0
    --> p : DF X;  hp : p ∈ Pp I0;  q : DF X;  x✝ : q ∈ Pp I0
    --> ⊢ ((GG nM ph dgd) e ∘ₗ tn.flip y) ((tn p) q) = 0
    rw [LinearMap.comp_apply, LinearMap.flip_apply, GG_def, un_tn]; refine sum_eq_zero fun a h => ?_
    --> a : ℕ;  h : a ∈ range nM  ⊢ 4 * dgd a * ⟪(ct (ph a)) (un e), (ct (ph a)) ((tn p) ((tn q) y))⟫ = 0
    by_cases k : a < n0M
    --> k : a < n0M
    · rw [ctw_tnr (r := 0) (hp _ (ph_I0 k)), zero_smul, inner_zero_right, mul_zero]
    --> k : ¬a < n0M
    · rw [dgd_0 (mem_range.1 h) k]; /-> ⊢ 4 * 0 * ⟪(ct (ph a)) (un e), (ct (ph a)) ((tn p) ((tn q) y))⟫ = 0 -/ ring
  rw [tr, map_add, map_sub, a, map_add, b]; simp only [Gu, WT_def, T4_SP, SP_def, map_sum, ps_tn, Th, GG_tn, inner_sum]; /-> ⊢ ∑ x ∈ R2, ⟪e, (tn (pm fun a c => 4 * dgd a * tF 0 a c x.1 x.2)) (pp ph x)⟫ + (0 + ∑ x ∈ range 4, ⟪e, (tn (pm fun a c => 4 * dgd a * tth x a c)) (uu 0 x)⟫ - -(0 + ∑ x ∈ range 4, ⟪e, (tn (pm fun a c => 4 * dgd a * tth x a c)) (uu 0 x)⟫)) = ∑ x ∈ R2, ⟪e, (tn (pm fun a c => 4 * dgd a * tF 0 a c x.1 x.2)) (pp ph x)⟫ + 2 * ∑ x ∈ range 4, ⟪e, (tn (pm fun a c => 4 * dgd a * tth x a c)) (uu 0 x)⟫ -/ ring
lemma h1_tr (f) {e} (he : e ∈ Sg) : h1 e (tr f) = h1 e (T4 (tF f)) + 2 * h1 e (Gu f) + 2 * h1 e (ps (Gu f)) := by
  have := h1_pt (Sg_sm he) (add_mem (Gu_sm f) (Sm_ps (Gu_sm f)))
  --> this : (h1 (pt e)) (pt (Gu f + ps (Gu f))) = (h1 e) (Gu f + ps (Gu f))
  rw [Sg_t he, map_neg, LinearMap.neg_apply, map_add (h1 e)] at this; rw [tr, map_add, map_sub, map_add (h1 e)]; /-> this : -(h1 e) (pt (Gu f + ps (Gu f))) = (h1 e) (Gu f) + (h1 e) (ps (Gu f))  ⊢ (h1 e) (T4 (tF f)) + ((h1 e) (Gu f) + (h1 e) (ps (Gu f)) - (h1 e) (pt (Gu f + ps (Gu f)))) = … -/ linear_combination this
lemma in_tr (f) {e} (he : e ∈ Sg) : ⟪e, tr f⟫ = ⟪e, T4 (tF f)⟫ + 4 * ⟪e, Gu f⟫ := by simp only [tr, inner_add_right, inner_sub_right, Sg_in he]; /-> ⊢ ⟪e, T4 (tF f)⟫ + (⟪e, Gu f⟫ + ⟪e, Gu f⟫ - -(⟪e, Gu f⟫ + ⟪e, Gu f⟫)) = ⟪e, T4 (tF f)⟫ + 4 * ⟪e, Gu f⟫ -/ ring
end QC
end

noncomputable section
namespace QC
open MeasureTheory ComplexConjugate Real Finset
open scoped RealInnerProductSpace
set_option maxHeartbeats 3000000
open Numerics
variable [Fact Facts]
attribute [local irreducible] nM n0M nB nS nN nE nT nI
lemma QQ_le {e} (he : e ∈ Sg) (f) {k} (hk : k < 4) (G) : |⟪e, tn (pm G) (uu f k)⟫| ≤ ‖QQ (range n0M) ph e‖ * (√(∑ a ∈ range nM, ∑ b ∈ range nM, G a b ^ 2) * √(mu2 f f k)) := by
  have z : P1 (range n0M) ph (tn (uu f k) (pm G)) = 0 := S2_zero (uu_mem hk f).1 (P1 (range n0M) ph ∘ₗ tn.flip (pm G)) fun p hp q _ => by
    --> p : DF X;  hp : p ∈ Pp I0;  q : DF X;  x✝ : q ∈ Pp I0
    --> ⊢ (P1 (range n0M) ph ∘ₗ tn.flip (pm G)) ((tn p) q) = 0
    rw [LinearMap.comp_apply, LinearMap.flip_apply, P1_def]; refine sum_eq_zero fun a h => ?_
    --> a : ℕ;  h : a ∈ range n0M  ⊢ (EE (ph a) (ph a)) ((tn ((tn p) q)) (pm G)) = 0
    simp only [EE, LinearMap.comp_apply, un_tn, ctw_tnr (r := 0) (hp _ (ph_I0 (mem_range.1 h))), zero_smul, map_zero]
  refine le_of_eq_of_le (congrArg _ ?_) ((abs_real_inner_le_norm (QQ (range n0M) ph e) (tn (uu f k) (pm G))).trans_eq (by rw [tn_norm, uu_norm hk, ← pm_sq, sqrt_sq (norm_nonneg _), mul_comm ‖pm G‖]))
  --> ⊢ ⟪e, (tn (pm G)) (uu f k)⟫ = ⟪QQ (range n0M) ph e, (tn (uu f k)) (pm G)⟫
  rw [QQ, inner_sub_left, inner_sub_left, P1_adj, pa_adj, pa_tn, uu_sw, P1_adj, z, ← (Sg_in he _).2.1, ps_tn]; /-> ⊢ ⟪e, (tn (uu f k)) (pm G)⟫ = ⟪e, (tn (uu f k)) (pm G)⟫ - ⟪pa e, 0⟫ - ⟪e - pa ((P1 (range n0M) ph) (pa e)), 0⟫ -/ simp only [inner_zero_right, sub_zero]
lemma cs_step {a b A B x y : ℝ} (h : 0 ≤ x ∧ 0 ≤ A ∧ a ^ 2 ≤ x * A) (k : 0 ≤ y ∧ 0 ≤ B ∧ b ^ 2 ≤ y * B) : 0 ≤ x + y ∧ 0 ≤ A + B ∧ (a + b) ^ 2 ≤ (x + y) * (A + B) := by
  obtain ⟨h1, h2, h3⟩ := h; obtain ⟨k1, k2, k3⟩ := k
  --> h1 : 0 ≤ x;  h2 : 0 ≤ A;  h3 : a ^ 2 ≤ x * A;  k1 : 0 ≤ y;  k2 : 0 ≤ B;  k3 : b ^ 2 ≤ y * B
  have : 2 * a * b ≤ x * B + y * A := le_of_sq_le_sq (by linarith [mul_le_mul h3 k3 (sq_nonneg _) (by positivity), sq_nonneg (x * B - y * A)]) (by positivity)
  exact ⟨by positivity, by positivity, by linarith⟩
lemma master_ar {R D1 D2 t e a b c pa pb pc C O T F L Fd Z r u v X2 eD eH eL H Ea B n1 n2 μ : ℝ}
    (h : |R| ≤ (4:ℕ) * (√D1 * a + e * (C * pa)) + (2:ℕ) * (√D2 * b + e * (C * pb)) + (4:ℕ) * (√D1 * c + e * (C * pc)) + (4:ℕ) * (√t * O) + (8:ℕ) * (√t * T)
      + (8:ℕ) * (√(3 / 4 * t) * √F + e * L + e * Fd + u * √Z) + e * r + v * X2) (d1 : 4 * a ^ 2 + 2 * b ^ 2 ≤ eD) (d2 : c ≤ eH) (d3 : C * (4 * pa + 2 * pb + 4 * pc) ≤ eL)
    (G : 4 * t + 4 * D1 + 2 * D2 + n1 * u ^ 2 + n2 * v ^ 2 ≤ H - Ea * e ^ 2 + B) (z0 : 0 ≤ Z) (t0 : 0 ≤ t) (p1 : 0 ≤ D1) (p2 : 0 ≤ D2) (e0 : 0 ≤ e) (c0 : 0 ≤ c) (q1 : 0 < n1) (q2 : 0 < n2) (q3 : 0 < μ) :
    R ^ 2 ≤ ((√eD + 2 * eH) ^ 2 + (√(12 * F) + 2 * O + 4 * T) ^ 2 + 64 * Z / n1 + X2 ^ 2 / n2 + (eL + r + 8 * L + 8 * Fd) ^ 2 / μ) * (H - (Ea - μ) * e ^ 2 + B) := by
  have E0 : 0 ≤ eD := le_trans (by positivity) d1
  have k1 : 4 * √D1 * a + 2 * √D2 * b ≤ √eD * √(4 * D1 + 2 * D2) := by
    rw [← sqrt_mul E0]; refine le_sqrt_of_sq_le (le_trans ?_ (mul_le_mul_of_nonneg_right d1 (by positivity)))
    --> ⊢ (4 * √D1 * a + 2 * √D2 * b) ^ 2 ≤ (4 * a ^ 2 + 2 * b ^ 2) * (4 * D1 + 2 * D2)
    nth_rw 2 [← sq_sqrt p1, ← sq_sqrt p2]; /-> ⊢ (4 * √D1 * a + 2 * √D2 * b) ^ 2 ≤ (4 * a ^ 2 + 2 * b ^ 2) * (4 * √D1 ^ 2 + 2 * √D2 ^ 2) -/ linarith only [sq_nonneg (√D1 * b - √D2 * a)]
  have k2 : 2 * √D1 ≤ √(4 * D1 + 2 * D2) := le_sqrt_of_sq_le (by linarith only [sq_sqrt p1, p2])
  have k3 : 4 * (√(3 / 4 * t) * √F) = √t * √(12 * F) := by
    rw [← sqrt_mul (by positivity), ← sqrt_mul t0, show t * (12 * F) = 4 ^ 2 * (3 / 4 * t * F) by ring, sqrt_mul (sq_nonneg _), sqrt_sq (by norm_num)]
  have w (x y : ℝ) {n : ℝ} (h : 0 < n) : 0 ≤ x ^ 2 / n ∧ 0 ≤ n * y ^ 2 ∧ (x * y) ^ 2 ≤ x ^ 2 / n * (n * y ^ 2) := ⟨by positivity, by positivity, le_of_eq (by field_simp)⟩
  obtain ⟨s1, -, s2⟩ := cs_step (cs_step (cs_step (cs_step (w (√eD + 2 * eH) √(4 * D1 + 2 * D2) one_pos) (w (√(12 * F) + 2 * O + 4 * T) (2 * √t) one_pos)) (w (8 * √Z) u q1)) (w X2 v q2)) (w (eL + r + 8 * L + 8 * Fd) e q3)
  --> s1 : 0 ≤ (√eD + 2 * eH) ^ 2 / 1 + (√(12 * F) + 2 * O + 4 * T) ^ 2 / 1 + (8 * √Z) ^ 2 / n1 + X2 ^ 2 / n2 + (eL + r + 8 * L + 8 * Fd) ^ 2 / μ
  --> s2 : ((√eD + 2 * eH) * √(4 * D1 + 2 * D2) + (√(12 * F) + 2 * O + 4 * T) * (2 * √t) + 8 * √Z * u + X2 * v + (eL + r + 8 * L + 8 * Fd) * e) ^ 2 ≤ ((√eD + 2 * eH) ^ 2 / 1 + (√(12 * F) + 2 * O + 4 * T) ^ 2 / 1 + (8 * √Z) ^ 2 / n1 + X2 ^ 2 / n2 + (eL + r + 8 * L + 8 * Fd) ^ 2 / μ) * (1 * √(4 * D1 + 2 * D2) ^ 2 + 1 * (2 * √t) ^ 2 + n1 * u ^ 2 + n2 * v ^ 2 + μ * e ^ 2)
  rw [div_one, div_one, mul_pow 8, sq_sqrt z0, show (8:ℝ) ^ 2 = 64 by norm_num] at s1 s2
  --> s1 : 0 ≤ (√eD + 2 * eH) ^ 2 + (√(12 * F) + 2 * O + 4 * T) ^ 2 + 64 * Z / n1 + X2 ^ 2 / n2 + (eL + r + 8 * L + 8 * Fd) ^ 2 / μ
  --> s2 : … ≤ ((√eD + 2 * eH) ^ 2 + (√(12 * F) + 2 * O + 4 * T) ^ 2 + 64 * Z / n1 + X2 ^ 2 / n2 + (eL + r + 8 * L + 8 * Fd) ^ 2 / μ) * …
  rw [← sq_abs]; refine (pow_le_pow_left₀ (abs_nonneg _) ?_ 2).trans (s2.trans (mul_le_mul_of_nonneg_left ?_ s1))
  --> ⊢ |R| ≤ (√eD + 2 * eH) * √(4 * D1 + 2 * D2) + (√(12 * F) + 2 * O + 4 * T) * (2 * √t) + 8 * √Z * u + X2 * v + (eL + r + 8 * L + 8 * Fd) * e
  · push_cast at h; /-> h : |R| ≤ 4 * (√D1 * a + e * (C * pa)) + 2 * (√D2 * b + e * (C * pb)) + 4 * (√D1 * c + e * (C * pc)) + 4 * (√t * O) + 8 * (√t * T) + 8 * … + e * r + v * X2 -/ linarith only [h, k1, k3, mul_le_mul k2 d2 c0 (sqrt_nonneg _), mul_le_mul_of_nonneg_left d3 e0]
  --> ⊢ 1 * √(4 * D1 + 2 * D2) ^ 2 + 1 * (2 * √t) ^ 2 + n1 * u ^ 2 + n2 * v ^ 2 + μ * e ^ 2 ≤ H - (Ea - μ) * e ^ 2 + B
  · rw [mul_pow, sq_sqrt t0, sq_sqrt (by positivity)]; /-> ⊢ 1 * (4 * D1 + 2 * D2) + 1 * (2 ^ 2 * t) + n1 * u ^ 2 + n2 * v ^ 2 + μ * e ^ 2 ≤ H - (Ea - μ) * e ^ 2 + B -/ linarith only [G]
theorem master (g) {e} (he : e ∈ Sg) : (HH e (tr (g + 2)) - cE * ⟪e, tr (g + 2)⟫ - a1 (g + 2) * cLAM * (GG nM ph dgd e (tr 0) - cCO * ⟪e, tr 0⟫)) ^ 2 ≤
    eta g * (HH e e - (cEA - cMU) * ‖e‖ ^ 2 + 4 * cB * n1 ph e) := by
  have sm := Sg_sm he; obtain ⟨a, b, c, e1, e2, d1, d2, d3⟩ := delta_ok (g + 2)
  --> sm : e ∈ Sm Om;  a b c : DF Om
  --> e1 : tr (g + 2) = a + c + rm (Zp (g + 2) + T4 (tZ (g + 2) 1) + ∑ k ∈ range 4, (tn (Zx 0 3 k 0)) (uu (g + 2) k))
  --> e2 : pb (tr (g + 2)) = b + rm (2 • T4 (tZ (g + 2) 1))
  --> d1 : 4 * ‖(io wV) a‖ ^ 2 + 2 * ‖(io wV) b‖ ^ 2 ≤ etD (g + 2);  d2 : ‖(io wV) c‖ ≤ etH (g + 2)
  --> d3 : cCY * (4 * ‖(Pr R0 (pp ph)) a‖ + 2 * ‖(Pr R0 (pp ph)) b‖ + 4 * ‖(Pr R0 (pp ph)) c‖) ≤ etL (g + 2)
  have ad {a b c d : ℝ} (h : |a| ≤ c) (k : |b| ≤ d) : |a + b| ≤ c + d := (abs_add_le _ _).trans (add_le_add h k)
  have ml {a b c d : ℝ} (h : |a| ≤ c) (k : |b| ≤ d) : |a * b| ≤ c * d := by rw [abs_mul]; /-> ⊢ |a| * |b| ≤ c * d -/ exact mul_le_mul h k (abs_nonneg _) ((abs_nonneg _).trans h)
  have n (k : ℕ) := (Nat.abs_cast (R := ℝ) k).le
  --> n : ∀ (k : ℕ), |↑k| ≤ ↑k
  have x2 := (abs_sum_le_sum_abs _ (range 4)).trans (sum_le_sum fun k hk => ad
    (QQ_le he (g + 2) (mem_range.1 hk) fun a b => 4 * ld 1 0 8 (lli 3 k 0) a b + 4 * (thh k a b + thh k b a) - 4 * (cE + dep k) * tth k a b)
    (ml (show |-(4 * cLAM * a1 (g + 2))| ≤ 4 * cLAM by unfold a1 sel; split_ifs <;> norm_num [cLAM]) (QQ_le he 0 (mem_range.1 hk) fun a b => (dgd a + dgd b - dgk k) * tth k a b)))
  simp only [mul_left_comm (4 * cLAM) ‖_‖, ← mul_add ‖_‖, ← mul_sum, ← mul_assoc (4 * cLAM)] at x2; rw [← et2] at x2
  --> x2 : |∑ i ∈ range 4, (⟪e, (tn (pm fun a b => 4 * ld 1 0 8 (lli 3 i 0) a b + 4 * (thh i a b + thh i b a) - 4 * (cE + dep i) * tth i a b)) (uu (g + 2) i)⟫ + -(4 * cLAM * a1 (g + 2)) * ⟪e, (tn (pm fun a b => (dgd a + dgd b - dgk i) * tth i a b)) (uu 0 i)⟫)| ≤ ‖QQ (range n0M) ph e‖ * et2 (g + 2)
  have tot := ad (ad (ad (ad (ad (ad (ad (ml (n 4) (DD_le e a)) (ml (n 2) (DD_le (pb e) b))) (ml (n 4) (DD_le e c))) (ml (n 4) (qO_le (g + 2) sm))) (ml (n 8) (qT_le (g + 2) sm)))
    (ml (n 8) (flux_le (g + 2) he))) (res_le g he)) x2
  have z0 : 0 ≤ ∑ k ∈ range 4, mze (g + 2) k := sum_nonneg fun k h => by obtain ⟨_, _, _, _, _, -, -, -, -, -, -, h, -⟩ := major (mem_range.1 h) (g + 2); /-> k : ℕ;  h✝ : k ∈ range 4;  w✝⁴ w✝³ w✝² w✝¹ : DF P2;  w✝ : ℕ → DF P2;  h : ‖w✝²‖ ^ 2 = mze (g + 2) k  ⊢ 0 ≤ mze (g + 2) k -/ exact h ▸ sq_nonneg _
  rw [eta, etT, etC]; rw [pb_norm] at tot
  --> ⊢ … ≤ ((√(etD (g + 2)) + 2 * etH (g + 2)) ^ 2 + (√(12 * mfl (g + 2)) + 2 * √(tqO (g + 2)) + 4 * ∑ k ∈ range 4, √(tqT k) * √(mu2 (g + 2) (g + 2) k)) ^ 2 + (64 * ∑ k ∈ range 4, mze (g + 2) k) / cNU1 + et2 (g + 2) ^ 2 / cNU2 + (etL (g + 2) + etR g + 8 * √(msl (g + 2)) + 8 * √(∑ k ∈ range 4, fde (g + 2) k 1 ^ 2)) ^ 2 / cMU) * …
  refine master_ar (le_of_eq_of_le (congrArg _ ?_) tot) d1 d2 d3 (gap_ok he.1 (one_pow 2)) z0 (tt_nn e) (sq_nonneg _) (sq_nonneg _) (norm_nonneg e) (norm_nonneg _) (by norm_num [cNU1]) (by norm_num [cNU2]) (by norm_num [cMU])
  clear tot x2 ad ml n z0 d1 d2 d3
  · generalize g + 2 = f at *
    --> f : ℕ;  e1 : tr f = a + c + rm (Zp f + T4 (tZ f 1) + ∑ k ∈ range 4, (tn (Zx 0 3 k 0)) (uu f k))
    --> e2 : pb (tr f) = b + rm (2 • T4 (tZ f 1))  ⊢ (long)
    have O (T : Ten) (G : ℕ → ℕ → ℕ → ℝ) : T4 (fun a b c d => T a b c d - ∑ k ∈ range 4, G k a b * tth k c d + ∑ k ∈ range 4, G k a d * tth k c b) = T4 T - WT (fun k => pm (G k)) + pt (WT fun k => pm (G k)) := by
      rw [WT_pm, T4_pt, ← map_sub, ← map_add]; /-> ⊢ … = T4 ((T - fun a b c d => ∑ k ∈ range 4, G k a b * tth k c d) + fun a b c d => ∑ k ∈ range 4, G k a d * tth k c b) -/ rfl
    have o1 : h1 e (T4 (tO f)) = h1 e (T4 (tF f)) - 2 * h1 e (WT fun k => pm (tH f k)) := by
      have := h1_pt sm (WT_pm (tH f) ▸ T4_sm _); rw [Sg_t he, map_neg, LinearMap.neg_apply] at this
      --> this : -(h1 e) (pt (WT fun k => pm (tH f k))) = (h1 e) (WT fun k => pm (tH f k))
      unfold tO; simp only [KTH]; rw [O, map_add, map_sub]; /-> ⊢ (h1 e) (T4 (tF f)) - (h1 e) (WT fun k => pm (tH f k)) + (h1 e) (pt (WT fun k => pm (tH f k))) = … -/ linear_combination -this
    have o2 : ⟪e, T4 (ha dht (tO f))⟫ = ⟪e, T4 (ha dht (tF f))⟫ - 2 * ⟪e, WT fun k => pm fun a b => act dht (tH f k · b) a⟫ := by
      rw [(congrArg T4 (by ext a b c d; simp only [ha, act, tO, KTH, smul_eq_mul, mul_add, mul_sub, sum_add_distrib, sum_sub_distrib, mul_sum, sum_mul, mul_assoc, sum_comm (s := range 4)])).trans
        (O (ha dht (tF f)) fun k a b => act dht (tH f k · b) a) (a := T4 (ha dht (tO f))), inner_add_right, inner_sub_right, (Sg_in he _).1]; /-> ⊢ ⟪e, T4 (ha dht (tF f))⟫ - … + -⟪e, WT fun k => pm fun a b => act dht (fun x => tH f k x b) a⟫ = ⟪e, T4 (ha dht (tF f))⟫ - 2 * ⟪e, WT fun k => pm fun a b => act dht (fun x => tH f k x b) a⟫ -/ ring
    have o3 : WT (fun k => uu f k + pm (tH f k)) = Gu f + WT fun k => pm (tH f k) := map_add WT (uu f) fun k => pm (tH f k)
    have K : 4 * ⟪e, WT fun k => Zx f 2 k 0 - ct2 (Th k) (T4 (tZ f 0))⟫ + 4 * ⟪e, ∑ k ∈ range 4, tn (Zx 0 3 k 0) (uu f k)⟫ - 4 * cE * ⟪e, Gu f⟫
        - a1 f * cLAM * (2 * ⟪e, ∑ k ∈ range 4, tn (pm fun a c => 4 * dgd a * tth k a c) (uu 0 k)⟫ - 4 * cCO * ⟪e, Gu 0⟫) =
        8 * ⟪e, WT fun k => pm fun a b => act dht (tH f k · b) a⟫ - 8 * ⟪e, ∑ k ∈ range 4, tn (pm (thh k)) (uu f k)⟫
        + 8 * ⟪e, WT fun k => (dep k / 2) • uu f k - (a1 f * cLAM * (dgk k - cCO) / 2) • uu 0 k - Wf f k 1 1 - pm (FL (mzs f k))⟫ + ⟪e, WT (Xt f)⟫
        + ∑ k ∈ range 4, (⟪e, tn (pm fun a b => 4 * ld 1 0 8 (lli 3 k 0) a b + 4 * (thh k a b + thh k b a) - 4 * (cE + dep k) * tth k a b) (uu f k)⟫
          + -(4 * cLAM * a1 f) * ⟪e, tn (pm fun a b => (dgd a + dgd b - dgk k) * tth k a b) (uu 0 k)⟫) := by
      simp only [Gu, WT_def, inner_sum, mul_sum, ← sum_add_distrib, ← sum_sub_distrib]; refine sum_congr rfl fun k _ => ?_
      --> k : ℕ;  x✝ : k ∈ range 4
      --> ⊢ 4 * ⟪e, (tn (Zx f 2 k 0 - (ct2 (Th k)) (T4 (tZ f 0)))) (Th k)⟫ + 4 * ⟪e, (tn (Zx 0 3 k 0)) (uu f k)⟫ - 4 * cE * ⟪e, (tn (uu f k)) (Th k)⟫ - a1 f * cLAM * (2 * ⟪e, …⟫ - 4 * cCO * ⟪e, (tn (uu 0 k)) (Th k)⟫) = 8 * ⟪e, (tn (pm …)) (Th k)⟫ - 8 * ⟪e, (tn (pm (thh k))) (uu f k)⟫ + 8 * ⟪e, (tn (… - pm (FL (mzs f k)))) (Th k)⟫ + ⟪e, (tn (Xt f k)) (Th k)⟫ + …
      rw [show pm (fun a b => 4 * ld 1 0 8 (lli 3 k 0) a b + 4 * (thh k a b + thh k b a) - 4 * (cE + dep k) * tth k a b) =
          (4:ℝ) • pm (ld 1 0 8 (lli 3 k 0)) + (4:ℝ) • (pm (thh k) + sw (pm (thh k))) - (4 * (cE + dep k)) • Th k by simp only [pm_sw, Th, ← map_add, ← map_smul, ← map_sub]; /-> ⊢ … = pm (4 • ld 1 0 8 (lli 3 k 0) + 4 • (thh k + fun a b => thh k b a) - (4 * (cE + dep k)) • tth k) -/ rfl,
        show pm (fun a b => (dgd a + dgd b - dgk k) * tth k a b) = (1/4:ℝ) • (pm (fun a c => 4 * dgd a * tth k a c) + sw (pm fun a c => 4 * dgd a * tth k a c)) - dgk k • Th k by
          simp only [pm_sw, Th, ← map_add, ← map_smul, ← map_sub]; refine pm_congr fun a x b y => ?_
          --> e1 : tr f = a✝ + c + rm (Zp f + T4 (tZ f 1) + ∑ k ∈ range 4, (tn (Zx 0 3 k 0)) (uu f k))
          --> e2 : pb (tr f) = b✝ + rm (2 • T4 (tZ f 1));  a : ℕ;  x : a < nM;  b : ℕ;  y : b < nM
          --> ⊢ (dgd a + dgd b - dgk k) * tth k a b = ((1 / 4) • ((fun a c => 4 * dgd a * tth k a c) + fun a b => 4 * dgd b * tth k b a) - dgk k • tth k) a b
          simp only [Pi.sub_apply, Pi.add_apply, Pi.smul_apply, smul_eq_mul, tth_symm k x y]; /-> ⊢ (dgd a + dgd b - dgk k) * tth k a b = 1 / 4 * (4 * dgd a * tth k a b + 4 * dgd b * tth k a b) - dgk k * tth k a b -/ ring,
        show Zx 0 3 k 0 = pm (ld 1 0 8 (lli 3 k 0)) from sub_zero _, show Zx f 2 k 0 = pm (ld 1 f 8 (lli 2 k 0)) - (Wf f k 1 1 + sw (Wf f k 1 1)) from rfl, Xt]
      obtain ⟨B, hB⟩ : ∃ B : DF P2 →ₗ[ℝ] DF P2 →ₗ[ℝ] ℝ, ∀ x y, ⟪e, tn x y⟫ = B x y := ⟨tn.compr₂ (innerₗ _ e), fun _ _ => rfl⟩
      have s1 (x y) : B (sw x) y = B x (sw y) := by rw [← hB, ← hB, ← pa_tn, ← pc_tn, (Sg_in he _).2.2.1]
      have s2 (f) : B (Th k) (uu f k) = B (uu f k) (Th k) := by rw [← hB, ← hB, ← ps_tn, (Sg_in he _).2.1]
      simp only [hB]; simp only [map_add, map_sub, map_smul, LinearMap.add_apply, LinearMap.sub_apply, LinearMap.smul_apply, smul_eq_mul, s1, s2, uu_sw, Th_sw]; ring
    have zz : ⟪pb e, T4 (tZ f 1)⟫ = 2 * ⟪e, T4 (tZ f 1)⟫ := by
      rw [pb_adj, (Sg_in he _).2.2.2, (tZ_sym f one_lt_two).2, show sn 1 = -1 from rfl, real_inner_smul_right]; /-> ⊢ ⟪e, T4 (tZ f 1)⟫ - -1 * ⟪e, T4 (tZ f 1)⟫ = 2 * ⟪e, T4 (tZ f 1)⟫ -/ ring
    rw [HH_def, h1_tr f he, GG_tr he, in_tr f he, in_tr 0 he, e2, e1, o1, o2, o3, map_add (h1 e), Zp]
    simp only [map_add (io wV), inner_add_right, V_rm, real_inner_smul_right]; push_cast; linear_combination K + 4 * zz
end QC
end

noncomputable section
namespace QC
open MeasureTheory ComplexConjugate Real Finset
open scoped RealInnerProductSpace
set_option maxHeartbeats 3000000
open Numerics
variable [Fact Facts]
attribute [local irreducible] nM n0M nB nS nN nE nT nI
lemma hp_pm (G) {c} (hc : c ∈ S2 I1 ⊤) : hp (pm G) (∑ a ∈ range nM, tn (oT (o1 (fo a))) (∑ b ∈ range nM, G a b • ph b)) c = ⟪pm fun a b => act hone (G · b) a, c⟫ := by
  obtain ⟨y, hy⟩ : ∃ y : ℕ → DF Space, ∀ a, ∑ b ∈ range nM, G a b • ph b = y a := ⟨_, fun _ => rfl⟩
  have m (a) : ∑ b ∈ range nM, act hone (G · b) a • ph b = act hone y a := by simp only [act, ← hy, sum_smul, smul_sum, smul_eq_mul, mul_smul]; /-> ⊢ ∑ x ∈ range nM, ∑ x_1 ∈ range (dno (fam a)), hone (fam a) (fol a) x_1 • G (foi (fom a) x_1) x • ph x = ∑ x ∈ range (dno (fam a)), ∑ x_1 ∈ range nM, hone (fam a) (fol a) x • G (foi (fom a) x) x_1 • ph x_1 -/ exact sum_comm
  simp only [pm_row, hy, m]
  --> ⊢ hp (∑ x ∈ range nM, (tn (ph x)) (y x)) (∑ x ∈ range nM, (tn (oT (o1 (fo x)))) (y x)) c = ⟪∑ x ∈ range nM, (tn (ph x)) (act hone y x), c⟫
  obtain ⟨L, hL⟩ : ∃ L : DF P2 →ₗ[ℝ] ℝ, ∀ c, hp (∑ a ∈ range nM, tn (ph a) (y a)) (∑ a ∈ range nM, tn (oT (o1 (fo a))) (y a)) c - ⟪∑ a ∈ range nM, tn (ph a) (act hone y a), c⟫ = L c := by
    generalize ∑ a ∈ range nM, tn (ph a) (y a) = w; generalize ∑ a ∈ range nM, tn (oT (o1 (fo a))) (y a) = t; generalize ∑ a ∈ range nM, tn (ph a) (act hone y a) = z
    --> w t z : DF (X × X)  ⊢ ∃ L, ∀ (c : DF P2), hp w t c - ⟪z, c⟫ = L c
    exact ⟨innerₗ _ t - ∑ A ∈ range 5, Zs A • (innerₗ _ (io (wN A) w) ∘ₗ io (wN A)) - innerₗ _ z, fun c => by simp only [LinearMap.sub_apply, LinearMap.sum_apply]; /-> hc : c✝ ∈ S2 I1 ⊤;  c : DF P2  ⊢ hp w t c - ⟪z, c⟫ = ((innerₗ (DF (X × X))) t) c - ∑ d ∈ range 5, (Zs d • (innerₗ (WS (wN d))) ((io (wN d)) w) ∘ₗ io (wN d)) c - ((innerₗ (DF (X × X))) z) c -/ rfl⟩
  rw [← sub_eq_zero, hL]; refine S2_zero hc L fun p hp q _ => (Submodule.span_le (p := LinearMap.ker (L ∘ₗ tn.flip q))).2 ?_ hp
  --> p : DF X;  hp : p ∈ I1;  q : DF X;  x✝ : q ∈ ⊤  ⊢ ph '' {a | a < nM} ⊆ ↑(L ∘ₗ tn.flip q).ker
  rintro _ ⟨a, ha : a < _, rfl⟩; show L (tn (ph a) q) = 0
  --> a : ℕ;  ha : a < nM
  have t {w : Wt Space} {φ g} (h : Gm w dno dno v1o φ g) : ⟪io (w.prod w1) (∑ b ∈ range nM, tn (φ (fo b)) (y b)), io (w.prod w1) (tn (ph a) q)⟫ = ⟪q, act g y a⟫ := by
    rw [real_inner_comm, tn_ctw, map_sum, act_eq _ _ ha]; /-> ⊢ ⟪q, ∑ x ∈ range nM, ((ctw w) (ph a)) ((tn (φ (fo x))) (y x))⟫ = ⟪q, ∑ b ∈ range nM, bd g (fo a) (fo b) • y b⟫ -/ exact congrArg _ (sum_congr rfl fun b hb => ctw_tnr (h _ (flat1.mem ha) _ (flat1.mem (mem_range.1 hb))) _)
  have t1 := t (o1_GT 1).T; rw [w1_prod, io1_inner] at t1
  --> t1 : ⟪∑ b ∈ range nM, (tn (oT (o1 (fo b)))) (y b), (tn (ph a)) q⟫ = ⟪q, act (c1g 1) y a⟫
  have t2 : ⟪∑ a ∈ range nM, tn (ph a) (act hone y a), tn (ph a) q⟫ = ⟪q, act hone y a⟫ :=
    (real_inner_comm _ _).trans ((tn_ct (ph a) q _).trans (congrArg (fun z : DF Space => ⟪q, z⟫) (ph_on.ct (act hone y) (mem_range.2 ha))))
  have t3 : ∑ A ∈ range 5, Zs A * ⟪io (wN A) (∑ a ∈ range nM, tn (ph a) (y a)), io (wN A) (tn (ph a) q)⟫ = ∑ A ∈ range 5, Zs A * ⟪q, act (c1g (3 + A)) y a⟫ :=
    sum_congr rfl fun A hA => by have := t ((o1_GT _).V (mem_range.1 hA)); /-> A : ℕ;  hA : A ∈ range 5;  this : ⟪(io ((dN (Rs A)).V.prod w1)) (∑ b ∈ range nM, (tn (ov (o1 (fo b)))) (y b)), (io ((dN (Rs A)).V.prod w1)) ((tn (ph a)) q)⟫ = ⟪q, act (c1g (3 + A)) y a⟫  ⊢ Zs A * ⟪(io (wN A)) (∑ a ∈ range nM, (tn (ph a)) (y a)), (io (wN A)) ((tn (ph a)) q)⟫ = Zs A * ⟪q, act (c1g (3 + A)) y a⟫ -/ exact congrArg (Zs A * ·) this
  have gen {a b c a' b' c' : ℝ} (x : a = a') (y : b = b') (z : c = c') (w : a' - b' - c' = 0) : a - b - c = 0 := by rw [x, y, z, w]
  rw [← hL, QC.hp]; refine gen t1 t3 t2 ?_; clear t t1 t2 t3 gen
  --> ⊢ ⟪q, act (c1g 1) y a⟫ - ∑ A ∈ range 5, Zs A * ⟪q, act (c1g (3 + A)) y a⟫ - ⟪q, act hone y a⟫ = 0
  simp only [act, inner_sum, real_inner_smul_right, hone_eq, hone_f, sub_mul, sum_sub_distrib, sum_mul, mul_sum, mul_assoc, zs_eq, sum_comm (s := range 5), sub_self]
lemma h1_pm {e b} (he : e ∈ Sm Om) (h : ct2 b e ∈ S2 I1 ⊤) (G) : h1 e (tn (pm G) b) = ⟪e, tn (pm fun a b => act hone (G · b) a) b⟫ := by
  rw [h1_tn he (pm_T G), hp_pm G h, ← tn_ct2, real_inner_comm]
lemma ct2_I1 {e : DF Om} (h : e ∈ S2 (S2 I1 I1) ⊤) (b) : ct2 b e ∈ S2 I1 ⊤ := S2_ind h _ _ fun x hx y _ => S2_ind hx (ct2 b ∘ₗ tn.flip y) _ fun p hp q _ => by
  --> ⊢ (ct2 b ∘ₗ tn.flip y) ((tn p) q) ∈ S2 I1 ⊤
  rw [LinearMap.comp_apply, LinearMap.flip_apply, ct2_tn, show cm (cip w1 b y) (tn p q) = tn p (cm (cip w1 b y) q) from DF.ext fun _ => mul_left_comm _ _ _]; /-> ⊢ (tn p) (cm (cip w1 b y) q) ∈ S2 I1 ⊤ -/ exact S2_mem hp trivial
lemma T4_I1 (T) : T4 T ∈ S2 (S2 I1 I1) (S2 I1 I1) := by rw [T4_SP, SP_def]; /-> ⊢ ∑ q ∈ R2, (tn (pm fun a b => T a b q.1 q.2)) (pp ph q) ∈ S2 (S2 I1 I1) (S2 I1 I1) -/ exact sum_mem fun p h => S2_mem (pm_I1 _) (S2_mem (ph_I1 (mR.1 h).1) (ph_I1 (mR.1 h).2))
lemma psG (f) : ps (Gu f) = ∑ k ∈ range 4, tn (Th k) (uu f k) := by simp only [Gu, WT_def, map_sum, ps_tn]
lemma tr_ctu (f g) {l} (hl : l ∈ range 4) : ct2 (uu g l) (tr f) = ct2 (uu g l) (ps (Gu f)) := by
  obtain ⟨a, b⟩ := uu_mem (mem_range.1 hl) g
  --> a : uu g l ∈ ↑(S2 (Pp I0) (Pp I0));  b : uu g l ∈ ↑(Pp (S2 I1 I1))
  simp only [tr_eq, Co, map_add, map_sub, S2_ct2 (T4_I1 _) b, S2_ct2 (Gu_mem f) (S2_perp (.inl le_rfl) a), S2_ct2 (pa_mem (Ch_mem f)) (S2_perp (.inr le_rfl) a),
    S2_ct2 (pc_mem (Ch_mem f)) (S2_perp (.inl le_rfl) a), add_zero, sub_zero, zero_add]
lemma tr_u (g) {w} {x : ℕ → DF P2} {B : ℕ → ℕ → ℕ → ℝ} (h : ∀ l, Pf w (x l) (B l)) : ⟪io (w.prod w1) (tr 0), io (w.prod w1) (∑ l ∈ range 4, tn (x l) (uu g l))⟫ =
    ∑ k ∈ range 4, ∑ l ∈ range 4, (∑ a ∈ range nM, ∑ b ∈ range nM, tth k a b * B l a b) * ⟪uu 0 k, uu g l⟫ := by
  rw [map_sum, inner_sum, sum_comm]; refine sum_congr rfl fun l hl => ?_
  --> l : ℕ;  hl : l ∈ range 4
  --> ⊢ ⟪(io (w.prod w1)) (tr 0), (io (w.prod w1)) ((tn (x l)) (uu g l))⟫ = ∑ x ∈ range 4, (∑ a ∈ range nM, ∑ b ∈ range nM, tth x a b * B l a b) * ⟪uu 0 x, uu g l⟫
  rw [real_inner_comm, tn_ct2w, tr_ctu _ _ hl, ← tn_ct2w, real_inner_comm, psG, map_sum, sum_inner]; /-> ⊢ ∑ i ∈ range 4, ⟪(io (w.prod w1)) ((tn (Th i)) (uu 0 i)), …⟫ = … -/ exact sum_congr rfl fun k _ => tn_tnw ((h l).cip _) _ _
lemma off_le (g) (M : ℕ → ℕ → ℝ) : |∑ k ∈ range 4, ∑ l ∈ range 4, M k l * ⟪uu 0 k, uu g l⟫ - ∑ k ∈ range 4, M k k * mu2 0 g k| ≤
    ∑ k ∈ range 4, ∑ l ∈ range 4, if k = l then 0 else |M k l| * (√(mu2 0 0 k) * √(mu2 g g l)) := by
  rw [← sum_sub_distrib]; refine (abs_sum_le_sum_abs _ _).trans (sum_le_sum fun k hk => ?_)
  --> k : ℕ;  hk : k ∈ range 4  ⊢ |… - M k k * mu2 0 g k| ≤ …
  rw [← uu_in (mem_range.1 hk), ← sum_ite_eq_of_mem _ k (fun l => M k l * ⟪uu 0 k, uu g l⟫) hk, ← sum_sub_distrib]; refine (abs_sum_le_sum_abs _ _).trans (sum_le_sum fun l hl => ?_)
  --> l : ℕ;  hl : l ∈ range 4
  --> ⊢ |M k l * ⟪uu 0 k, uu g l⟫ - if k = l then M k l * ⟪uu 0 k, uu g l⟫ else 0| ≤ …
  split_ifs; /-> h✝ : k = l  ⊢ |M k l * ⟪uu 0 k, uu g l⟫ - M k l * ⟪uu 0 k, uu g l⟫| ≤ 0 -/ rw [sub_self, abs_zero]
  --> h✝ : ¬k = l  ⊢ |M k l * ⟪uu 0 k, uu g l⟫ - 0| ≤ |M k l| * (√(mu2 0 0 k) * √(mu2 g g l))
  rw [sub_zero, abs_mul, ← uu_norm (mem_range.1 hk), ← uu_norm (mem_range.1 hl)]; /-> ⊢ |M k l| * |⟪uu 0 k, uu g l⟫| ≤ |M k l| * (‖uu 0 k‖ * ‖uu g l‖) -/ exact mul_le_mul_of_nonneg_left (abs_real_inner_le_norm _ _) (abs_nonneg _)
noncomputable def FD (f : ℕ) (T : Ten) := ∑ a ∈ range nM, ∑ b ∈ range nM, ∑ c ∈ range nM, ∑ r ∈ range (fn1 (32 - fom a - fom b - fom c)),
  (fun d => if rn f a b c d = rn f a d c b then 0 else tF f a b c d * T a b c d) (foi (32 - fom a - fom b - fom c - 16) r)
lemma FD_eq (f T) : ⟪T4 (tF f), T4 T⟫ = FD f T := by
  rw [T4_in]; refine sum2_congr fun a _ b _ => sum_congr rfl fun c _ => (flat1.bs (32 - fom a - fom b - fom c) _ fun d _ h => by rw [(tF_0 f (by omega)).1, zero_mul]).trans (sum_congr rfl fun r _ => ?_)
  --> a : ℕ;  x✝³ : a ∈ range nM;  b : ℕ;  x✝² : b ∈ range nM;  c : ℕ;  x✝¹ : c ∈ range nM;  r : ℕ
  --> x✝ : r ∈ range (fn1 (32 - fom a - fom b - fom c))
  --> ⊢ tF f a b c (foi (32 - fom a - fom b - fom c - 16) r) * T a b c (foi (32 - fom a - fom b - fom c - 16) r) = (fun d => if rn f a b c d = rn f a d c b then 0 else tF f a b c d * T a b c d) (foi (32 - fom a - fom b - fom c - 16) r)
  exact (ite_eq_right_iff.2 fun h => by rw [tF, rr, if_pos h, zero_mul]).symm
lemma tr_T4 (f T) : cip w1 (T4 T) (tr f) = cip w1 (T4 T) (T4 (tF f)) := by
  have a (T) : cip w1 (T4 T) (Gu f) = 0 := S2_perp (.inl inf_le_right) (Gu_mem f) _ (T4_I1 T)
  have b (T) : cip w1 (T4 T) (Gu f + ps (Gu f)) = 0 := by rw [cip_add, a, ← cip_ps, ps_ps, T4_ps, a, add_zero]
  rw [tr, cip_add, cip_sub, b, ← cip_pt _ (pt _), pt_pt, T4_pt, b]; /-> ⊢ cip w1 (T4 T) (T4 (tF f)) + (0 - 0) = cip w1 (T4 T) (T4 (tF f)) -/ ring
lemma tr_FD (f T) : ⟪tr f, T4 T⟫ = FD f T := by rw [real_inner_comm, df_inner, tr_T4, ← df_inner, real_inner_comm, FD_eq]
lemma pNN_ok (f g) : ⟪tr f, tr g⟫ = pNN f g := by
  rw [in_tr g (tr_Sg f), tr_FD, Gu, WT_in, sum_congr rfl fun k h => by
    --> k : ℕ;  h : k ∈ range 4  ⊢ ⟪uu g k, (ct2 (Th k)) (tr f)⟫ = ?m.27 k
    rw [(tr_ct f h).2.2, real_inner_comm, inner_add_left, uu_in (mem_range.1 h), df_inner, (uu_mem (mem_range.1 h) g).2 _ (pm_I1 _), Complex.zero_re, zero_add]]
  --> ⊢ FD f (tF g) + 4 * (range 4).sum (mu2 f g) = pNN f g
  rfl
lemma pG_ok : |GG nM ph dgd (tr 0) (tr 0) - pG| ≤ pGe := by
  have t := tr_u 0 fun l => pm_Pf fun a c => 4 * dgd a * tth l a c
  --> t : ⟪(io (w1.prod w1)) (tr 0), (io (w1.prod w1)) (∑ l ∈ range 4, (tn (pm fun a c => 4 * dgd a * tth l a c)) (uu 0 l))⟫ = ∑ k ∈ range 4, ∑ l ∈ range 4, (∑ a ∈ range nM, ∑ b ∈ range nM, tth k a b * (4 * dgd a * tth l a b)) * ⟪uu 0 k, uu 0 l⟫
  rw [w1_prod, io1_inner] at t; refine le_of_eq_of_le (congrArg _ ?_) (off_le 0 pMG)
  --> t : ⟪tr 0, ∑ l ∈ range 4, …⟫ = …
  --> ⊢ ((GG nM ph dgd) (tr 0)) (tr 0) - pG = ∑ k ∈ range 4, ∑ l ∈ range 4, pMG k l * ⟪uu 0 k, uu 0 l⟫ - ∑ k ∈ range 4, pMG k k * mu2 0 0 k
  rw [GG_tr (tr_Sg 0), tr_FD, t, show pG = FD 0 (fun a b c d => 4 * dgd a * tF 0 a b c d) + ∑ k ∈ range 4, pMG k k * mu2 0 0 k from rfl, add_sub_add_left_eq_sub]; congr 1
  --> ⊢ 2 * ∑ k ∈ range 4, ∑ l ∈ range 4, (∑ a ∈ range nM, ∑ b ∈ range nM, tth k a b * (4 * dgd a * tth l a b)) * ⟪uu 0 k, uu 0 l⟫ = …
  simp only [pMG, mul_sum, sum_mul]; congr! 4; /-> x✝³ : ℕ;  a✝³ : x✝³ ∈ range 4;  x✝² : ℕ;  a✝² : x✝² ∈ range 4;  x✝¹ : ℕ;  a✝¹ : x✝¹ ∈ range nM;  x✝ : ℕ;  a✝ : x✝ ∈ range nM  ⊢ 2 * (tth x✝³ x✝¹ x✝ * (4 * dgd x✝¹ * tth x✝² x✝¹ x✝) * ⟪uu 0 x✝³, uu 0 x✝²⟫) = 8 * (tth x✝³ x✝¹ x✝ * (dgd x✝¹ * tth x✝² x✝¹ x✝)) * ⟪uu 0 x✝³, uu 0 x✝²⟫ -/ ring
lemma h1_u (g) {k} (hk : k < 4) (G U) : hp (uu g k) (PT k (muu g k)) (pm G + PK k U) = ∑ a ∈ range nM, ∑ b ∈ range nM, G a b * FL (mhu g k) a b + dk (nk k) U (mhu g k) := by
  obtain ⟨L, hL⟩ : ∃ L : Mat →ₗ[ℝ] ℝ, ∀ B, ∑ a ∈ range nM, ∑ b ∈ range nM, G a b * FL B a b + dk (nk k) U B = L B :=
    ⟨innerₗ _ (pm G + PK k U) ∘ₗ PK k, fun B => by rw [← ((vk_on hk).pj B).in1, ← (((vk_on hk).pj B).pfk hk).in1, ← inner_add_left]; /-> B : Mat  ⊢ ⟪pm G + (PF (nk k) (vk k) (vk k)) U, (PF (nk k) (vk k) (vk k)) B⟫ = ((innerₗ (DF P2)) (pm G + (PK k) U) ∘ₗ PK k) B -/ rfl⟩
  have t {w W B} (h : Pj w (nk k) (nk k) (vk k) (vk k) W B) : ⟪io w W, io w (pm G + PK k U)⟫ = L B := by rw [real_inner_comm, map_add, inner_add_left, h.io, (h.pfk hk).io, hL]
  have g2 := o2_GT (kl4 hk)
  --> g2 : ∀ (t : ℕ), GT t (dnp (dkl k)) (dnp (dkl k)) (o2 (dkl k)) (o2 (dkl k)) (lg (dkl k) t)
  rw [hp, hL, ← io1_inner, t ((g2 1).T.pj1 (vk_on hk) _), sum_congr rfl fun A hA => congrArg (Zs A * ·) (Eq.trans (a := ⟪io (wN A) (uu g k), io (wN A) (pm G + PK k U)⟫) (by rfl) (t (((g2 _).V (mem_range.1 hA)).pj (vk_on hk) (muu g k))))]
  --> ⊢ L (mm (dnp (dkl k)) (lg (dkl k) 1) (tp (muu g k))) - ∑ A ∈ range 5, Zs A * L (mm (dnp (dkl k)) (lg (dkl k) (3 + A)) (tp (muu g k))) = L (mhu g k)
  simp only [← smul_eq_mul, ← map_smul, ← map_sum, ← map_sub]; refine congrArg L ?_; ext m i j
  --> m i j : ℕ
  --> ⊢ (mm (dnp (dkl k)) (lg (dkl k) 1) (tp (muu g k)) - ∑ x ∈ range 5, Zs x • mm (dnp (dkl k)) (lg (dkl k) (3 + x)) (tp (muu g k))) m i j = mhu g k m i j
  simp only [mhu_eq, mhu_f, lvv_eq, lvv_f, Pi.sub_apply, Finset.sum_apply, Pi.smul_apply, smul_eq_mul, mm, tp, sub_mul, sum_sub_distrib, sum_mul, mul_sum, mul_assoc, zs_eq, sum_comm (s := range 5)]
lemma pH_ok (g) : |HH (tr 0) (tr g) - pH g| ≤ pHe g := by
  have s0 := tr_Sg 0; have sF := TF_Sg g
  --> s0 : tr 0 ∈ Sg;  sF : T4 (tF g) ∈ Sg
  have a1 : h1 (T4 (tF 0)) (T4 (tF g)) = FD 0 (phF g) := by
    rw [← FD_eq, T4_SP (tF g), T4_SP (phF g), SP_def, SP_def, map_sum, inner_sum]; /-> ⊢ ∑ x ∈ R2, (h1 (T4 (tF 0))) ((tn (pm fun a b => tF g a b x.1 x.2)) (pp ph x)) = ∑ i ∈ R2, ⟪T4 (tF 0), (tn (pm fun a b => phF g a b i.1 i.2)) (pp ph i)⟫ -/ exact sum_congr rfl fun q _ => h1_pm (T4_sm _) (ct2_I1 (S2_mono (T4_I1 _) le_rfl le_top) _) _
  have a2 : h1 (T4 (tF g)) (Gu 0) = ∑ k ∈ range 4, phu g 0 k := by
    rw [Gu, WT_def, map_sum]; refine sum_congr rfl fun k h => (h1_tn (T4_sm _) (HasT.pf _ _ _ _) _).trans ?_
    --> k : ℕ;  h : k ∈ range 4
    --> ⊢ hp ((PF (nk k) (fun i => ov (o2 (dkl k) i)) (vk k)) (muu 0 k)) ((PF (nk k) (fun i => oT (o2 (dkl k) i)) (vk k)) (muu 0 k)) ((ct2 (Th k)) (T4 (tF g))) = phu g 0 k
    have := h1_u 0 (mem_range.1 h) (tgs g k) 0; rw [map_zero, add_zero] at this
    --> this : hp (uu 0 k) ((PT k) (muu 0 k)) (pm (tgs g k)) = ∑ a ∈ range nM, ∑ b ∈ range nM, tgs g k a b * FL (mhu 0 k) a b + dk (nk k) 0 (mhu 0 k)
    rw [(tr_ct g h).2.1]; /-> ⊢ hp … … (pm (tgs g k)) = phu g 0 k -/ exact this.trans (add_eq_left.2 (by simp only [dk_eq, Pi.zero_apply, zero_mul, sum_const_zero, mul_zero]))
  have a3 : h1 (T4 (tF g)) (ps (Gu 0)) = 0 := by
    rw [psG, map_sum]; refine sum_eq_zero fun k h => (h1_tn (T4_sm _) (pm_T _) _).trans ?_
    --> k : ℕ;  h : k ∈ range 4
    --> ⊢ hp (pm (tth k)) (∑ a ∈ range nM, (tn (oT (o1 (fo a)))) (∑ b ∈ range nM, tth k a b • ph b)) ((ct2 (uu 0 k)) (T4 (tF g))) = 0
    simp only [S2_ct2 (T4_I1 _) (uu_mem (mem_range.1 h) 0).2, hp, map_zero, inner_zero_right, mul_zero, sum_const_zero, sub_self]
  have a4 : h1 (tr 0) (Gu g) = ∑ k ∈ range 4, (phu 0 g k + dk (nk k) (muu 0 k) (mhu g k)) := by
    rw [Gu, WT_def, map_sum]; refine sum_congr rfl fun k h => (h1_tn (Sg_sm s0) (HasT.pf _ _ _ _) _).trans ?_
    --> k : ℕ;  h : k ∈ range 4
    --> ⊢ hp ((PF (nk k) (fun i => ov (o2 (dkl k) i)) (vk k)) (muu g k)) ((PF (nk k) (fun i => oT (o2 (dkl k) i)) (vk k)) (muu g k)) ((ct2 (Th k)) (tr 0)) = phu 0 g k + dk (nk k) (muu 0 k) (mhu g k)
    rw [(tr_ct 0 h).2.2]; /-> ⊢ hp … … (pm (tgs 0 k) + uu 0 k) = … -/ exact h1_u g (mem_range.1 h) _ _
  have a5 : 4 * ⟪io wV (tr 0), io wV (ps (Gu g))⟫ + 8 * h1 (tr 0) (ps (Gu g)) = ∑ k ∈ range 4, ∑ l ∈ range 4, pMH k l * ⟪uu 0 k, uu g l⟫ := by
    have t := tr_u g fun l => pm_Pf fun a b => act hone (tth l · b) a
    --> t : ⟪(io (w1.prod w1)) (tr 0), (io (w1.prod w1)) (∑ l ∈ range 4, (tn (pm fun a b => act hone (fun x => tth l x b) a)) (uu g l))⟫ = ∑ k ∈ range 4, ∑ l ∈ range 4, (∑ a ∈ range nM, ∑ b ∈ range nM, tth k a b * act hone (fun x => tth l x b) a) * ⟪uu 0 k, uu g l⟫
    rw [w1_prod, io1_inner, inner_sum] at t
    --> t : ∑ i ∈ range 4, ⟪tr 0, (tn (pm fun a b => act hone (fun x => tth i x b) a)) (uu g i)⟫ = …
    have r (k) (x : ℕ → ℕ → ℝ) : ∑ p ∈ R2, tth k p.1 p.2 * x p.1 p.2 = ∑ c ∈ range n0M, ∑ d ∈ range n0M, tth k c d * x c d := by
      rw [← sum_product', sum_subset R0_le fun q _ h => by rw [tth, if_neg (by rw [mR] at h; tauto), zero_mul]]
    have v := tr_u g (w := dE.V) (x := Th) (B := fun l a b => ∑ c ∈ range n0M, ∑ d ∈ range n0M, tth l c d * eri 0 a b c d) fun l a ha b hb => by
      --> l a : ℕ;  ha : a < nM;  b : ℕ;  hb : b < nM
      --> ⊢ cip dE.V (pp ph (a, b)) (Th l) = ↑((fun a b => ∑ c ∈ range n0M, ∑ d ∈ range n0M, tth l c d * eri 0 a b c d) a b)
      dsimp only; rw [← r, Th, pm_def, cip_sum]; push_cast; /-> ⊢ ∑ i ∈ R2, cip dE.V (pp ph (a, b)) (tth l i.1 i.2 • pp ph i) = ∑ x ∈ R2, ↑(tth l x.1 x.2) * ↑(eri 0 a b x.1 x.2) -/ exact sum_congr rfl fun p hp => (cip_smul ..).trans (congrArg _ (eri_ok 0 (mR.1 hp).1 (mR.1 hp).2 a ha b hb))
    --> v : ⟪(io (dE.V.prod w1)) (tr 0), (io (dE.V.prod w1)) (∑ l ∈ range 4, (tn (Th l)) (uu g l))⟫ = ∑ k ∈ range 4, ∑ l ∈ range 4, (∑ a ∈ range nM, ∑ b ∈ range nM, tth k a b * ∑ c ∈ range n0M, ∑ d ∈ range n0M, tth l c d * eri 0 a b c d) * ⟪uu 0 k, uu g l⟫
    rw [psG, v, map_sum, (sum_congr rfl fun l h => h1_pm (Sg_sm s0) (by rw [tr_ctu _ _ h, psG]; exact ct2_I1 (sum_mem fun k _ => S2_mem (pm_I1 _) trivial) _) _).trans t (a := ∑ l ∈ range 4, h1 (tr 0) (tn (Th l) (uu g l)))]
    --> ⊢ 4 * ∑ k ∈ range 4, ∑ l ∈ range 4, (∑ a ∈ range nM, ∑ b ∈ range nM, tth k a b * ∑ c ∈ range n0M, ∑ d ∈ range n0M, tth l c d * eri 0 a b c d) * ⟪uu 0 k, uu g l⟫ + 8 * ∑ k ∈ range 4, ∑ l ∈ range 4, (∑ a ∈ range nM, ∑ b ∈ range nM, tth k a b * act hone (fun x => tth l x b) a) * ⟪uu 0 k, uu g l⟫ = …
    simp only [mul_sum (range 4), ← sum_add_distrib]; refine sum2_congr fun k _ l _ => ?_
    --> k : ℕ;  x✝¹ : k ∈ range 4;  l : ℕ;  x✝ : l ∈ range 4
    --> ⊢ 4 * (… * ⟪uu 0 k, uu g l⟫) + 8 * (… * ⟪uu 0 k, uu g l⟫) = pMH k l * ⟪uu 0 k, uu g l⟫
    rw [← mul_assoc, ← mul_assoc, ← add_mul, pMH]; congr 3; rw [← sum_product', r k fun a b => ∑ c ∈ range n0M, ∑ d ∈ range n0M, tth l c d * eri 0 a b c d]
    --> ⊢ ∑ c ∈ range n0M, ∑ d ∈ range n0M, tth k c d * ∑ c_1 ∈ range n0M, ∑ d_1 ∈ range n0M, tth l c_1 d_1 * eri 0 c d c_1 d_1 = ∑ a ∈ range n0M, ∑ b ∈ range n0M, if fom a + fom b ≠ 8 then 0 else …
    exact sum2_congr fun a _ b _ => (ite_eq_right_iff.2 fun h => by rw [tth, if_neg (by tauto), zero_mul]).symm
  obtain ⟨S, hS⟩ : ∃ S : ℕ → ℕ → DF Om, ∀ f s, SP R2 (fun c d => pm (xdn f s c d)) = S f s := ⟨_, fun _ _ => rfl⟩
  have m (f) : T4 (tFm f) = S f 1 := (T4_SP _).trans (hS f 1)
  have v1 {s} (hs : s < 2) : |⟪io wV (S 0 s), io wV (S g s)⟫ - ∑ c ∈ range nM, ∑ d ∈ range nM, xpv g s (max c d) (min c d)| ≤ ∑ c ∈ range nM, ∑ d ∈ range nM, xpe g s (max c d) (min c d) := by
    rw [← hS, ← hS, SP_def, SP_def, pp_on.inner2, ← sum_product', ← sum_product', ← sum_sub_distrib]; refine (abs_sum_le_sum_abs _ _).trans (sum_le_sum fun q hq => ?_)
    --> q : ℕ × ℕ;  hq : q ∈ R2
    --> ⊢ |⟪(io dE.V) (pm (xdn 0 s q.1 q.2)), (io dE.V) (pm (xdn g s q.1 q.2))⟫ - xpv g s (max q.1 q.2) (min q.1 q.2)| ≤ xpe g s (max q.1 q.2) (min q.1 q.2)
    obtain ⟨S, z, hz, h⟩ := minor hs hq; rw [(h 0).1, (h g).1, map_smul, map_smul, real_inner_smul_left, real_inner_smul_right, ← mul_assoc, hz, one_mul]; exact S.pv g
  have v2 : |⟪io wV (WT fun k => Gx 0 2 k 0), io wV (WT fun k => Gx g 2 k 0)⟫ - ∑ k ∈ range 4, xpv g 2 k 0| ≤ ∑ k ∈ range 4, xpe g 2 k 0 := by
    rw [WT_def, WT_def, Th_on.inner2, ← sum_sub_distrib]; /-> ⊢ |∑ x ∈ range 4, (⟪(io dE.V) (Gx 0 2 x 0), (io dE.V) (Gx g 2 x 0)⟫ - xpv g 2 x 0)| ≤ ∑ k ∈ range 4, xpe g 2 k 0 -/ exact (abs_sum_le_sum_abs _ _).trans (sum_le_sum fun k h => (Sx2 h).pv g)
  have c1 (f s) {C} (h : C ∈ S2 (Pp (S2 I0 I0)) (Pp (S2 I0 I0))) (z : ∀ T, ⟪C, T4 T⟫ = 0) : ⟪io wV (S f s), io wV C⟫ = ⟪io wV (SP (R2 \ R0) (sq' f s)), io wV C⟫ := by
    have := congrArg (⟪io wV ·, io wV C⟫) (SP_sq f s)
    --> this : ⟪(io wV) ((SP R2) (sq' f s)), (io wV) C⟫ = ⟪(io wV) (((SP R2) fun c d => pm (xdn f s c d)) - rm (T4 (tZ f s))), (io wV) C⟫
    simp only [hS, SP_split (sq' f s), map_add, map_sub, inner_add_left, inner_sub_left, K_orth (SP_K0 _) (S2_mono h le_top le_rfl), real_inner_comm _ (io wV (rm _)), V_rm, z] at this
    --> this : ⟪(io wV) ((SP (R2 \ R0)) (sq' f s)), (io wV) C⟫ + 0 = ⟪(io wV) (S f s), (io wV) C⟫ - 0
    linear_combination -this
  have cz (f T) : ⟪Ch f, T4 T⟫ = 0 := by rw [Ch, pb_adj, T4_pb, real_inner_comm, df_inner, S2_perp (.inl inf_le_right) (Gu_mem f) _ (T4_I1 _)]; /-> ⊢ Complex.re 0 = 0 -/ rfl
  have t {a b : WS wV} {A B} (h : ‖a‖ ≤ A) (k : ‖b‖ ≤ B) : |⟪a, b⟫| ≤ A * B := (abs_real_inner_le_norm _ _).trans (mul_le_mul h k (norm_nonneg _) ((norm_nonneg _).trans h))
  obtain ⟨A, hA⟩ : ∃ A : ℕ → DF Om, ∀ f, T4 (tFp f) + Gu f + S f 1 = A f := ⟨_, fun _ => rfl⟩
  have c2 (f g) : |⟪io wV (A f), io wV (Co g)⟫| ≤ √(xc1 f 0 + xc1 f 1) * (1.415 * chn g) := by
    refine le_of_eq_of_le (congrArg _ ?_) (t (SP1_le f) (C_le g).1)
    --> ⊢ ⟪(io wV) (A f), (io wV) (Co g)⟫ = ⟪(io wV) ((SP (R2 \ R0)) (sq' f 0) + (SP (R2 \ R0)) (sq' f 1)), (io wV) (Co g)⟫
    simp only [← hA, Fp_eq, hS, map_add, inner_add_left, K_orth (WT_K0 _) (S2_mono (C_mem g).1 le_top le_rfl), zero_add,
      c1 f _ (C_mem g).1 fun T => by rw [Co, inner_add_left, pa_adj, pc_adj, T4_pa, T4_pc, cz, cz, add_zero]]
  have c3 (f g) : |⟪io wV (S f 1), io wV (Cs g)⟫| ≤ √(xc1 f 1) * (2.83 * chn g) := by
    rw [c1 f _ (C_mem g).2 fun T => by simp only [Cs, inner_sub_left, pa_adj, pc_adj, T4_pa, T4_pc, cz, sub_self]]; /-> ⊢ |⟪(io wV) ((SP (R2 \ R0)) (sq' f 1)), (io wV) (Cs g)⟫| ≤ √(xc1 f 1) * (2.83 * chn g) -/ exact t (le_sqrt_of_sq_le (SP_le f one_lt_two).2) (C_le g).2
  have b1 : ⟪io wV (A 0), io wV (A g)⟫ = ⟪io wV (WT fun k => Gx 0 2 k 0), io wV (WT fun k => Gx g 2 k 0)⟫ + ⟪io wV (S 0 0), io wV (S g 0)⟫ + ⟪io wV (S 0 1), io wV (S g 1)⟫ := by
    have p (f s) : pa (S f s) = sn s • S f s := by
      rw [← hS, SP_def, map_sum, smul_sum]; refine sum_congr rfl fun q _ => ?_
      --> q : ℕ × ℕ;  x✝ : q ∈ R2
      --> ⊢ pa ((tn (pm (xdn f s q.1 q.2))) (pp ph q)) = sn s • (tn (pm (xdn f s q.1 q.2))) (pp ph q)
      rw [pa_tn, pm_sw, ← LinearMap.smul_apply, ← map_smul, ← map_smul]; congr 2; /-> ⊢ (pm fun a b => xdn f s q.1 q.2 b a) = pm (sn s • xdn f s q.1 q.2) -/ exact pm_congr fun a x b y => xdn_symm f s _ _ x y
    have o (f g) : ⟪io wV (T4 (tFp f) + Gu f), io wV (S g 1)⟫ = 0 := pm_orth (by
      --> sF : T4 (tF g✝) ∈ Sg;  a1 : (h1 (T4 (tF 0))) (T4 (tF g✝)) = FD 0 (phF g✝)
      --> a2 : (h1 (T4 (tF g✝))) (Gu 0) = ∑ k ∈ range 4, phu g✝ 0 k;  a3 : (h1 (T4 (tF g✝))) (ps (Gu 0)) = 0
      --> a4 : (h1 (tr 0)) (Gu g✝) = ∑ k ∈ range 4, (phu 0 g✝ k + dk (nk k) (muu 0 k) (mhu g✝ k))
      --> a5 : 4 * ⟪(io wV) (tr 0), (io wV) (ps (Gu g✝))⟫ + 8 * (h1 (tr 0)) (ps (Gu g✝)) = ∑ k ∈ range 4, ∑ l ∈ range 4, pMH k l * ⟪uu 0 k, uu g✝ l⟫
      --> v1 : ∀ {s : ℕ}, s < 2 → |⟪(io wV) (S 0 s), (io wV) (S g✝ s)⟫ - ∑ c ∈ range nM, ∑ d ∈ range nM, xpv g✝ s (max c d) (min c d)| ≤ ∑ c ∈ range nM, ∑ d ∈ range nM, xpe g✝ s (max c d) (min c d)
      --> v2 : |⟪(io wV) (WT fun k => Gx 0 2 k 0), (io wV) (WT fun k => Gx g✝ 2 k 0)⟫ - ∑ k ∈ range 4, xpv g✝ 2 k 0| ≤ ∑ k ∈ range 4, xpe g✝ 2 k 0
      --> f : ℕ  ⊢ pa (T4 (tFp f) + Gu f) = sn 0 • (T4 (tFp f) + Gu f)
      rw [show sn 0 = 1 from rfl, one_smul, map_add, T4_pa, Gu, WT_pa]; simp only [uu_sw]; congr 2; ext; apply tFp_a) (p g 1)
    have w (x f) : ⟪io wV (WT x), io wV (S f 0)⟫ = 0 := by rw [WT_def, map_sum, sum_inner]; /-> ⊢ ∑ i ∈ range 4, ⟪(io wV) ((tn (x i)) (Th i)), (io wV) (S f 0)⟫ = 0 -/ exact sum_eq_zero fun k h => by rw [tn_ct2w, ← hS, Fp_ct f h, map_zero, inner_zero_right]
    have d {a b a' b'} (h : ⟪io wV a, io wV b'⟫ = 0) (k : ⟪io wV a', io wV b⟫ = 0) : ⟪io wV (a + b), io wV (a' + b')⟫ = ⟪io wV a, io wV a'⟫ + ⟪io wV b, io wV b'⟫ := by
      rw [real_inner_comm] at k; /-> k : ⟪(io wV) b, (io wV) a'⟫ = 0 -/ simp only [map_add, inner_add_left, inner_add_right, h, k, add_zero, zero_add]
    rw [← hA, ← hA, d (o _ _) (o _ _), Fp_eq, Fp_eq, hS, hS, d (w _ _) (w _ _)]
  have b2 : ⟪io wV (tr 0), io wV (tr g)⟫ = ⟪io wV (A 0 - Co 0), io wV (A g - Co g)⟫ + ⟪io wV (tr 0), io wV (ps (Gu g))⟫ := by
    have z : ⟪io wV (ps (Gu 0)), io wV (tr g)⟫ = ⟪io wV (ps (Gu 0)), io wV (ps (Gu g))⟫ := by
      rw [psG 0, map_sum, sum_inner, sum_inner]; /-> ⊢ ∑ i ∈ range 4, ⟪(io wV) ((tn (Th i)) (uu 0 i)), (io wV) (tr g)⟫ = ∑ i ∈ range 4, ⟪(io wV) ((tn (Th i)) (uu 0 i)), (io wV) (ps (Gu g))⟫ -/ exact sum_congr rfl fun k h => by rw [tn_ct2w, tn_ct2w, tr_ctu _ _ h]
    have e (f) : A f - Co f = tr f - ps (Gu f) := by rw [tr_eq, m, hA, add_sub_cancel_right]
    simp only [e, map_sub (io wV) (tr _), inner_sub_left, inner_sub_right, z]; /-> ⊢ ⟪(io wV) (tr 0), (io wV) (tr g)⟫ = ⟪(io wV) (tr 0), (io wV) (tr g)⟫ - ⟪(io wV) (ps (Gu 0)), (io wV) (ps (Gu g))⟫ - (… - ⟪(io wV) (ps (Gu 0)), (io wV) (ps (Gu g))⟫) + ⟪(io wV) (tr 0), (io wV) (ps (Gu g))⟫ -/ ring
  have ad {a b c d : ℝ} (h : |a| ≤ c) (k : |b| ≤ d) : |a + b| ≤ c + d := (abs_add_le _ _).trans (add_le_add h k)
  have ml {b d : ℝ} (a : ℝ) (k : |b| ≤ d) : |a * b| ≤ |a| * d := by rw [abs_mul]; /-> ⊢ |a| * |b| ≤ |a| * d -/ exact mul_le_mul_of_nonneg_left k (abs_nonneg _)
  refine le_of_eq_of_le (congrArg _ ?_) ((ad (ad (ad (ad (ad (ad (off_le g pMH) (ml 4 (ad v2 (v1 two_pos)))) (ml 12 (v1 one_lt_two))) (ml (-4) (ad (c2 0 g) (c2 g 0)))) (ml 4 (ad (c3 0 g) (c3 g 0))))
    (ml 4 (t (C_le 0).1 (C_le g).1))) (ml 2 (t (C_le 0).2 (C_le g).2))).trans ?_)
  · rw [HH_def, h1_tr g s0, h1_symm, h1_tr 0 sF, h1_symm, a1, a2, a3, a4, b2, tr_pb, tr_pb, m, m, ← a5,
      show pH g = 4 * FD 0 (phF g) + 8 * ∑ k ∈ range 4, (phu g 0 k + phu 0 g k + dk (nk k) (muu 0 k) (mhu g k)) + ∑ k ∈ range 4, pMH k k * mu2 0 g k
        + 4 * (∑ k ∈ range 4, xpv g 2 k 0 + ∑ c ∈ range nM, ∑ d ∈ range nM, xpv g 0 (max c d) (min c d)) + 12 * ∑ c ∈ range nM, ∑ d ∈ range nM, xpv g 1 (max c d) (min c d) from rfl]
    simp only [map_add, map_sub, map_smul, inner_add_left, inner_add_right, inner_sub_left, inner_sub_right, real_inner_smul_left, real_inner_smul_right, b1, sum_add_distrib]
    rw [real_inner_comm (io wV (A g)) (io wV (Co 0)), real_inner_comm (io wV (S g 1)) (io wV (Cs 0))]; ring
  simp only [pHe, pcr, abs_neg, Nat.abs_ofNat]; linear_combination 0.0033 * (mul_nonneg (sqrt_nonneg _) (sqrt_nonneg _) : 0 ≤ chn 0 * chn g)

lemma ct2_z {u v : DF Y3} (h : cip w1 u v = 0) (p : DF Space) : ct2 u (tn p v) = 0 :=
  (ct2_tnr (h.trans Complex.ofReal_zero.symm) p).trans (zero_smul ℝ p)
lemma ct2_un_z {q : ℕ × ℕ × ℕ} (h : q ∈ range n0M ×ˢ R0) {A B C D : Submodule ℝ (DF Space)} {y : DF Om} (k : y ∈ S2 (S2 A B) (S2 C D)) (l : B ≤ Pp I0 ∨ C ≤ Pp I0 ∨ D ≤ Pp I0) :
    ct2 (tn (ph q.1) (pp ph q.2)) (un y) = 0 := by
  have m := mem_product.1 h
  --> m : q.1 ∈ range n0M ∧ q.2 ∈ R0
  have w : tn (ph q.1) (pp ph q.2) ∈ S2 I0 (S2 I0 I0) := S2_mem (ph_I0 (mem_range.1 m.1)) (S2_mem (ph_I0 (mR.1 m.2).1) (ph_I0 (mR.1 m.2).2))
  generalize tn (ph q.1) (pp ph q.2) = b at w ⊢
  --> b : DF (X × P2);  w : b ∈ S2 I0 (S2 I0 I0)  ⊢ (ct2 b) (un y) = 0
  have P : S2 B (S2 C D) ≤ Pp (S2 I0 (S2 I0 I0)) := S2_perp (l.imp_right S2_perp)
  obtain ⟨L, hL⟩ : ∃ L : DF Om →ₗ[ℝ] DF Space, ∀ y, L y = ct2 b (un y) := ⟨ct2 b ∘ₗ un, fun _ => rfl⟩
  rw [← hL]; refine S2_zero k L fun u hu v hv => S2_zero hu (L ∘ₗ tn.flip v) fun p _ s hs => ?_
  --> u : DF (X × X);  hu : u ∈ S2 A B;  v : DF (X × X);  hv : v ∈ S2 C D;  p : DF X;  x✝ : p ∈ A;  s : DF X
  --> hs : s ∈ B  ⊢ (L ∘ₗ tn.flip v) ((tn p) s) = 0
  rw [LinearMap.comp_apply, LinearMap.flip_apply, hL, un_tn]; /-> ⊢ (ct2 b) ((tn p) ((tn s) v)) = 0 -/ exact ct2_z (P (S2_mem hs hv) b w) p
lemma pg0_ok : ‖ga (tr 0) (tr 0) - Gam nM ph dgd‖ ≤ pg0 := by
  have o : ON (range n0M ×ˢ R0) fun q => tn (ph q.1) (pp ph q.2) := ph_on0.prod pp_on0
  obtain ⟨x, hx⟩ : ∃ x : ℕ × ℕ × ℕ → DF Space, ∀ q, x q = ∑ a ∈ range nM, tF 0 a q.1 q.2.1 q.2.2 • ph a := ⟨_, fun _ => rfl⟩
  obtain ⟨F, hF⟩ : ∃ F, F = ∑ q ∈ range n0M ×ˢ R0, tn (x q) (tn (ph q.1) (pp ph q.2)) := ⟨_, rfl⟩
  have C {s : Finset (ℕ × ℕ × ℕ)} (o : ON s fun q => tn (ph q.1) (pp ph q.2)) {q} (h : q ∈ s) : ct2 (tn (ph q.1) (pp ph q.2)) (∑ q ∈ s, tn (x q) (tn (ph q.1) (pp ph q.2))) = x q := by
    rw [map_sum, sum_congr rfl fun j hj => ct2_tnr (o q h j hj) _]; /-> ⊢ ∑ j ∈ s, (if q = j then 1 else 0) • x j = x q -/ simp only [ite_smul, zero_smul, one_smul, sum_ite_eq, h, if_true]
  obtain ⟨r, hr, z⟩ : ∃ r, un (tr 0) = F + r ∧ ∀ q ∈ range n0M ×ˢ R0, ct2 (tn (ph q.1) (pp ph q.2)) r = 0 := by
    refine ⟨un (tr 0) - F, by abel, fun q h => ?_⟩
    --> q : ℕ × ℕ × ℕ;  h : q ∈ range n0M ×ˢ R0  ⊢ (ct2 ((tn (ph q.1)) (pp ph q.2))) (un (tr 0) - F) = 0
    have a : un (T4 (tF 0)) = ∑ q ∈ range nM ×ˢ R2, tn (x q) (tn (ph q.1) (pp ph q.2)) := by
      simp only [T4_def, hx, map_sum, map_smul, LinearMap.sum_apply, LinearMap.smul_apply]; rw [sum_product, sum_product (range nM) R2]; simp only [pp.eq_1 ph (_, _), un_tn]; /-> ⊢ ∑ x ∈ range nM, ∑ x_1 ∈ range nM, ∑ x_2 ∈ R2, tF 0 x x_1 x_2.1 x_2.2 • (tn (ph x)) ((tn (ph x_1)) ((tn (ph x_2.1)) (ph x_2.2))) = ∑ x ∈ range nM, ∑ x_1 ∈ R2, ∑ x_2 ∈ range nM, tF 0 x_2 x x_1.1 x_1.2 • (tn (ph x_2)) ((tn (ph x)) ((tn (ph x_1.1)) (ph x_1.2))) -/ exact sum_comm_cycle.symm
    have b {A B C D y} (k : y ∈ S2 (S2 A B) (S2 C D)) (l : B ≤ Pp I0 ∨ C ≤ Pp I0 ∨ D ≤ Pp I0) : ct2 (tn (ph q.1) (pp ph q.2)) (un y) = 0 :=
      ct2_un_z h k l
    have e : tr 0 = T4 (tF 0) + Gu 0 - Co 0 + ps (Gu 0) := by
      rw [tr_eq, show tF 0 = tFp 0 + tFm 0 by ext; simp only [Pi.add_apply, tF_eq, tFp_eq, tFm_eq]; ring, map_add T4]; /-> ⊢ T4 (tFp 0) + Gu 0 + T4 (tFm 0) - Co 0 + ps (Gu 0) = T4 (tFp 0) + T4 (tFm 0) + Gu 0 - Co 0 + ps (Gu 0) -/ abel
    have m := S2_mono (Gu_mem 0) inf_le_left le_rfl
    --> m : Gu 0 ∈ S2 (S2 (Pp I0) (Pp I0)) (S2 I0 I0)
    simp only [e, Co, map_add, map_sub]
    --> ⊢ (ct2 ((tn (ph q.1)) (pp ph q.2))) (un (T4 (tF 0))) + (ct2 ((tn (ph q.1)) (pp ph q.2))) (un (Gu 0)) - ((ct2 ((tn (ph q.1)) (pp ph q.2))) (un (pa (Ch 0))) + (ct2 ((tn (ph q.1)) (pp ph q.2))) (un (pc (Ch 0)))) + (ct2 ((tn (ph q.1)) (pp ph q.2))) (un (ps (Gu 0))) - (ct2 ((tn (ph q.1)) (pp ph q.2))) F = 0
    rw [a, hF, C o h, C (ph_on.prod pp_on) (product_subset_product (range_mono M0_le) R0_le h), b m (.inl le_rfl), b (pa_mem (Ch_mem 0)) (.inl le_rfl), b (pc_mem (Ch_mem 0)) (.inr (.inr le_rfl)),
      b (y := ps (Gu 0)) (by unfold ps; exact S2_sw m) (.inr (.inl le_rfl))]; /-> ⊢ x q + 0 - (0 + 0) + 0 - x q = 0 -/ abel
  have g1 : gk r F = 0 := by rw [hF, map_sum]; /-> ⊢ ∑ x_1 ∈ range n0M ×ˢ R0, (gk r) ((tn (x x_1)) ((tn (ph x_1.1)) (pp ph x_1.2))) = 0 -/ exact sum_eq_zero fun q h => by rw [gk_tn, z q h, map_zero]; /-> q : ℕ × ℕ × ℕ;  h : q ∈ range n0M ×ˢ R0  ⊢ 0 (cj (x q)) = 0 -/ rfl
  have g2 : gk F r = 0 := by rw [gk_symm, g1]; ext; /-> x✝ : X × X  ⊢ (cj (sw 0)) x✝ = 0 x✝ -/ simp
  have P (a e) : pga a e = 4 * ∑ q ∈ range n0M ×ˢ R0, tF 0 a q.1 q.2.1 q.2.2 * tF 0 e q.1 q.2.1 q.2.2 := by
    rw [pga]; split_ifs with h
    --> h : fom a = fom e
    --> ⊢ 4 * ∑ b ∈ range n0M, ∑ c ∈ range n0M, ∑ r1 ∈ range (fn0 (32 - fom a - fom b - fom c)), tF 0 a b c (foi (32 - fom a - fom b - fom c - 16) r1) * tF 0 e b c (foi (32 - fom a - fom b - fom c - 16) r1) = …
    · simp only [sum_product]; /-> ⊢ … = 4 * ∑ x ∈ range n0M, ∑ x_1 ∈ range n0M, ∑ x_2 ∈ range n0M, tF 0 a x x_1 x_2 * tF 0 e x x_1 x_2 -/ exact congrArg _ (sum2_congr fun b _ c _ => (flat0.bs (32 - fom a - fom b - fom c) (fun d => tF 0 a b c d * tF 0 e b c d) fun d _ h => by rw [(tF_0 0 (by omega)).1, zero_mul]).symm)
    --> h : ¬fom a = fom e  ⊢ 0 = 4 * ∑ q ∈ range n0M ×ˢ R0, tF 0 a q.1 q.2.1 q.2.2 * tF 0 e q.1 q.2.1 q.2.2
    rw [sum_eq_zero fun q _ => ?_, mul_zero]; by_cases k : fom a + fom q.1 + fom q.2.1 + fom q.2.2 = 16
    --> q : ℕ × ℕ × ℕ;  x✝ : q ∈ range n0M ×ˢ R0;  k : fom a + fom q.1 + fom q.2.1 + fom q.2.2 = 16
    --> ⊢ tF 0 a q.1 q.2.1 q.2.2 * tF 0 e q.1 q.2.1 q.2.2 = 0
    · exact mul_eq_zero_of_right _ (tF_0 0 (by omega)).1
    --> q : ℕ × ℕ × ℕ;  x✝ : q ∈ range n0M ×ˢ R0;  k : ¬fom a + fom q.1 + fom q.2.1 + fom q.2.2 = 16
    --> ⊢ tF 0 a q.1 q.2.1 q.2.2 * tF 0 e q.1 q.2.1 q.2.2 = 0
    · exact mul_eq_zero_of_left (tF_0 0 k).1 _
  have g3 : ‖(4:ℝ) • gk F F - Gam nM ph dgd‖ ^ 2 = ∑ a ∈ range nM, ∑ e ∈ range nM, (pga a e - if a = e then dgd a else 0) ^ 2 := by
    rw [← sum_product', ← (ph_on.prod (t := range nM) (ψ := fun a => cj (ph a)) fun i hi j hj => by rw [cip_cj, ph_on j hj i hi]; simp only [eq_comm]).nsq]; congr 2
    --> ⊢ 4 • (gk F) F - Gam nM ph dgd = ∑ j ∈ range nM ×ˢ range nM, (pga j.1 j.2 - if j.1 = j.2 then dgd j.1 else 0) • (tn (ph j.1)) (cj (ph j.2))
    simp only [sub_smul, sum_sub_distrib]; congr 1
    --> ⊢ 4 • (gk F) F = ∑ x ∈ range nM ×ˢ range nM, pga x.1 x.2 • (tn (ph x.1)) (cj (ph x.2))
    · nth_rw 2 [hF]; simp only [P, mul_smul (4:ℝ), ← smul_sum, sum_smul]; rw [sum_comm, map_sum]; congr 1; refine sum_congr rfl fun q h => ?_
      --> q : ℕ × ℕ × ℕ;  h : q ∈ range n0M ×ˢ R0
      --> ⊢ (gk F) ((tn (x q)) ((tn (ph q.1)) (pp ph q.2))) = ∑ x ∈ range nM ×ˢ range nM, (tF 0 x.1 q.1 q.2.1 q.2.2 * tF 0 x.2 q.1 q.2.1 q.2.2) • (tn (ph x.1)) (cj (ph x.2))
      rw [gk_tn, hF, C o h, hx]; ext y; simp only [tn_apply, cj_apply, DF.sum_apply, DF.smul_apply, map_sum (starRingEnd ℂ), map_mul, Complex.conj_ofReal, sum_mul_sum, sum_product, Complex.ofReal_mul]; congr! 2; /-> y : X × X;  x✝¹ : ℕ;  a✝¹ : x✝¹ ∈ range nM;  x✝ : ℕ;  a✝ : x✝ ∈ range nM  ⊢ ↑(tF 0 x✝¹ q.1 q.2.1 q.2.2) * (ph x✝¹) y.1 * (↑(tF 0 x✝ q.1 q.2.1 q.2.2) * (starRingEnd ℂ) ((ph x✝) y.2)) = ↑(tF 0 x✝¹ q.1 q.2.1 q.2.2) * ↑(tF 0 x✝ q.1 q.2.1 q.2.2) * ((ph x✝¹) y.1 * (starRingEnd ℂ) ((ph x✝) y.2)) -/ ring
    --> ⊢ Gam nM ph dgd = ∑ x ∈ range nM ×ˢ range nM, (if x.1 = x.2 then dgd x.1 else 0) • (tn (ph x.1)) (cj (ph x.2))
    · rw [Gam, sum_product]; /-> ⊢ ∑ a ∈ range nM, dgd a • (tn (ph a)) (cj (ph a)) = ∑ x ∈ range nM, ∑ y ∈ range nM, (if (x, y).1 = (x, y).2 then dgd (x, y).1 else 0) • (tn (ph (x, y).1)) (cj (ph (x, y).2)) -/ exact sum_congr rfl fun a h => by simp only [ite_smul, zero_smul, sum_ite_eq, h, if_true]
  have g4 : ‖(4:ℝ) • gk r r‖ ≤ 4 * pN0 - ∑ a ∈ range nM, pga a a := by
    have a := gk_le r r ‖r‖ (norm_nonneg _) fun a => by
      --> a : DF X  ⊢ ‖(ct a) r‖ ≤ ‖r‖ * ‖a‖
      have := (real_inner_le_norm (tn a (ct a r)) r); rw [tn_ct, tn_norm, real_inner_self_eq_norm_sq] at this
      --> this : ‖(ct a) r‖ ^ 2 ≤ ‖a‖ * ‖(ct a) r‖ * ‖r‖
      exact sq_imp (this.trans_eq (by ring)) (mul_nonneg (norm_nonneg r) (norm_nonneg a))
    --> a : ‖(gk r) r‖ ≤ ‖r‖ * ‖r‖
    have b : ⟪F, r⟫ = 0 := by rw [hF, sum_inner]; /-> ⊢ ∑ i ∈ range n0M ×ˢ R0, ⟪(tn (x i)) ((tn (ph i.1)) (pp ph i.2)), r⟫ = 0 -/ exact sum_eq_zero fun q h => by rw [tn_ct2, z q h, inner_zero_right]
    have c : ∑ a ∈ range nM, pga a a = 4 * ‖F‖ ^ 2 := by rw [hF, o.norm21]; simp only [hx, ph_on.nsq, P, ← mul_sum]; rw [sum_comm]; /-> ⊢ 4 * ∑ y ∈ range n0M ×ˢ R0, ∑ x ∈ range nM, tF 0 x y.1 y.2.1 y.2.2 * tF 0 x y.1 y.2.1 y.2.2 = 4 * ∑ x ∈ range n0M ×ˢ R0, ∑ i ∈ range nM, tF 0 i x.1 x.2.1 x.2.2 ^ 2 -/ simp only [sq]
    rw [pN0, ← pNN_ok, ← un_inner, hr, real_inner_self_eq_norm_sq, norm_add_sq_real, b, c, norm_smul, norm_ofNat]; /-> ⊢ 4 * ‖(gk r) r‖ ≤ 4 * (‖F‖ ^ 2 + 2 * 0 + ‖r‖ ^ 2) - 4 * ‖F‖ ^ 2 -/ linear_combination 4 * a
  refine le_of_eq_of_le (congrArg _ ?_) (norm_add_le_of_le (le_sqrt_of_sq_le g3.le) g4)
  --> ⊢ (ga (tr 0)) (tr 0) - Gam nM ph dgd = 4 • (gk F) F - Gam nM ph dgd + 4 • (gk r) r
  simp only [ga_def, hr, map_add, LinearMap.add_apply, g1, g2]; /-> ⊢ 4 • ((gk F) F + 0 + (0 + (gk r) r)) - Gam nM ph dgd = 4 • (gk F) F - Gam nM ph dgd + 4 • (gk r) r -/ module
end QC
end

noncomputable section
namespace QC
open MeasureTheory ComplexConjugate Real Finset
open scoped RealInnerProductSpace
set_option maxHeartbeats 3000000
open Numerics
variable [Fact Facts]
attribute [local irreducible] nM n0M nB nS nN nE nT nI
theorem result : Claim cLO ∧ ¬ Claim cHI := by
  have n2 := M0_2.trans M0_le
  --> n2 : 2 ≤ nM
  have re {a} (h : fom a = 4) : cj (ph a) = ph a := DF.ext fun x => by
    --> a : ℕ;  h : fom a = 4;  x : X  ⊢ (cj (ph a)) x = (ph a) x
    simp only [cj_apply, ph, o1, mu, map_sum ov, map_smul, DF.sum_apply, DF.smul_apply, map_sum (starRingEnd ℂ), fo, h]; refine sum_congr rfl fun p hp => ?_
    --> p : ℕ;  hp : p ∈ range (dnp 4 (↑4 - 4).natAbs)
    --> ⊢ (starRingEnd ℂ) (↑(cpad (↑4 - 4).natAbs (fol a) p) * (ov (pr 4 (↑4 - 4, p))) x) = ↑(cpad (↑4 - 4).natAbs (fol a) p) * (ov (pr 4 (↑4 - 4, p))) x
    simp [pr, go_v 0 (F_pos 4 (by simp) 0 (by simp) p (by simpa using hp)), wm, mo]
  obtain ⟨x1, x2, x3, x4⟩ := F_aux
  --> x1 : 0.4975 ≤ tF 0 0 0 1 1;  x2 : |pN0 - 1| ≤ 1e-6;  x3 : |pN1| ≤ 1e-4;  x4 : pN2 ≤ 36e-4
  have N0 : ‖tr 0‖ ^ 2 = pN0 := by rw [← real_inner_self_eq_norm_sq, pNN_ok]; /-> ⊢ pNN 0 0 = pN0 -/ rfl
  have N1 : ⟪tr 0, tr 1⟫ = pN1 := pNN_ok 0 1
  have h0 := abs_le.1 (pH_ok 0); have h1 := abs_le.1 (pH_ok 1); have hG := abs_le.1 pG_ok
  --> h0 : -pHe 0 ≤ (HH (tr 0)) (tr 0) - pH 0 ∧ (HH (tr 0)) (tr 0) - pH 0 ≤ pHe 0
  --> h1 : -pHe 1 ≤ (HH (tr 0)) (tr 1) - pH 1 ∧ (HH (tr 0)) (tr 1) - pH 1 ≤ pHe 1
  --> hG : -pGe ≤ ((GG nM ph dgd) (tr 0)) (tr 0) - pG ∧ ((GG nM ph dgd) (tr 0)) (tr 0) - pG ≤ pGe
  have l0 : 0 ≤ cLAM := le_trans (by norm_num) F_num.2.2.1
  refine final nM ph dgd (tr 0) (tr 1) cE cEA cB cMU cLAM cCO (eta 0) (eta 1) pRM pR0 pR1 pRe pOO pg0 cSL (tF 0 0 0 1 1) cLO cHI n2 ph_on (re F_flat.2.2.1) (re F_flat.2.2.2)
    (ph_sm (by omega)) (ph_sm (by omega)) (tr_Sg 0) (tr_Sg 1) (fun a h => ?_) (fun σ hσ e he => ?_) (fun e he => le_of_eq_of_le ?_ (master 0 he)) (fun e he => le_of_eq_of_le ?_ (master 1 he))
    ?_ ?_ ?_ pg0_ok ?_ x1 (N0 ▸ x2) (N1 ▸ x3) (by rw [← real_inner_self_eq_norm_sq, pNN_ok]; exact x4) F_num (fun r r0 r1 => ?_) pER rfl F_lohi.1 F_lohi.2
  --> a : ℕ;  h : a < nM  ⊢ if a < 2 then 1.984 ≤ dgd a ∧ dgd a ≤ 1.997 else 0 ≤ dgd a ∧ dgd a ≤ 7e-3
  · obtain ⟨a1, a2, a3, a4, a5⟩ := F_occ; split_ifs with k
    --> a1 : 1.984 ≤ dgd 0;  a2 : dgd 0 ≤ 1.997;  a3 : 1.984 ≤ dgd 1;  a4 : dgd 1 ≤ 1.997
    --> a5 : ∀ a < nM, a < 2 ∨ 0 ≤ dgd a ∧ dgd a ≤ 7e-3 ∧ (a < n0M ∨ dgd a = 0);  k : a < 2
    --> ⊢ 1.984 ≤ dgd a ∧ dgd a ≤ 1.997
    · interval_cases a; /-> h : 0 < nM;  k : 0 < 2  ⊢ 1.984 ≤ dgd 0 ∧ dgd 0 ≤ 1.997 -/ exacts [⟨a1, a2⟩, ⟨a3, a4⟩]
    --> a1 : 1.984 ≤ dgd 0;  a2 : dgd 0 ≤ 1.997;  a3 : 1.984 ≤ dgd 1;  a4 : dgd 1 ≤ 1.997
    --> a5 : ∀ a < nM, a < 2 ∨ 0 ≤ dgd a ∧ dgd a ≤ 7e-3 ∧ (a < n0M ∨ dgd a = 0);  k : ¬a < 2
    --> ⊢ 0 ≤ dgd a ∧ dgd a ≤ 7e-3
    · exact ((a5 a h).resolve_left k).imp_right And.left
  --> σ : ℝ;  hσ : σ ^ 2 = 1;  e : DF Om;  he : e ∈ Pa σ  ⊢ cEA * ‖e‖ ^ 2 - 4 * cB * n1 ph e ≤ (HH e) e
  · have a : 0 ≤ DD e := sq_nonneg _
    have b : 0 ≤ DD (pb e) := sq_nonneg _
    linear_combination gap_ok he hσ + 4 * tt_nn e + 4 * a + 2 * b + mul_nonneg (by norm_num [cNU1] : 0 ≤ cNU1) (sq_nonneg ‖e - Pr R0 (pp ph) e‖)
      + mul_nonneg (by norm_num [cNU2] : 0 ≤ cNU2) (sq_nonneg ‖QQ (range n0M) ph e‖)
  --> e : DF Om;  he : e ∈ Sg
  --> ⊢ ((HH e) (tr 0) - cE * ⟪e, tr 0⟫ + ((HH e) (tr 1) - cE * ⟪e, tr 1⟫ - cLAM * (((GG nM ph dgd) e) (tr 0) - cCO * ⟪e, tr 0⟫))) ^ 2 = ((HH e) (tr (0 + 2)) - cE * ⟪e, tr (0 + 2)⟫ - a1 (0 + 2) * cLAM * (((GG nM ph dgd) e) (tr 0) - cCO * ⟪e, tr 0⟫)) ^ 2
  · rw [tr_lin (0 + 2), show a0 (0 + 2) = 1 from add_zero _, show a1 (0 + 2) = 1 from zero_add _]; simp only [one_smul, map_add, inner_add_right]; /-> ⊢ … = ((HH e) (tr 0) + (HH e) (tr 1) - cE * (⟪e, tr 0⟫ + ⟪e, tr 1⟫) - 1 * cLAM * …) ^ 2 -/ ring
  --> e : DF Om;  he : e ∈ Sg
  --> ⊢ ((HH e) (tr 0) - cE * ⟪e, tr 0⟫ - ((HH e) (tr 1) - cE * ⟪e, tr 1⟫ - cLAM * (((GG nM ph dgd) e) (tr 0) - cCO * ⟪e, tr 0⟫))) ^ 2 = ((HH e) (tr (1 + 2)) - cE * ⟪e, tr (1 + 2)⟫ - a1 (1 + 2) * cLAM * (((GG nM ph dgd) e) (tr 0) - cCO * ⟪e, tr 0⟫)) ^ 2
  · rw [tr_lin (1 + 2), show a0 (1 + 2) = 1 from sub_zero _, show a1 (1 + 2) = -1 from zero_sub _]; simp only [one_smul, neg_smul, map_add, map_neg, inner_add_right, inner_neg_right]; /-> ⊢ … = ((HH e) (tr 0) + -(HH e) (tr 1) - cE * (⟪e, tr 0⟫ + -⟪e, tr 1⟫) - -1 * cLAM * …) ^ 2 -/ ring
  --> ⊢ |(HH (tr 0)) (tr 0) - cE * ‖tr 0‖ ^ 2| ≤ pR0
  · rw [N0, pR0, abs_le]; /-> ⊢ -(|pH 0 - cE * pN0| + pHe 0) ≤ (HH (tr 0)) (tr 0) - cE * pN0 ∧ (HH (tr 0)) (tr 0) - cE * pN0 ≤ |pH 0 - cE * pN0| + pHe 0 -/ constructor <;> linarith only [h0.1, h0.2, le_abs_self (pH 0 - cE * pN0), neg_abs_le (pH 0 - cE * pN0)]
  --> ⊢ |(HH (tr 0)) (tr 1) - cE * ⟪tr 0, tr 1⟫ - cLAM * (((GG nM ph dgd) (tr 0)) (tr 0) - cCO * ‖tr 0‖ ^ 2) - pR1| ≤ pRe
  · rw [N0, N1, pR1, pRe, abs_le]; /-> ⊢ -(pHe 1 + cLAM * pGe) ≤ (HH (tr 0)) (tr 1) - cE * pN1 - cLAM * (((GG nM ph dgd) (tr 0)) (tr 0) - cCO * pN0) - (pH 1 - cE * pN1 - cLAM * (pG - cCO * pN0)) ∧ (HH (tr 0)) (tr 1) - cE * pN1 - cLAM * (((GG nM ph dgd) (tr 0)) (tr 0) - cCO * pN0) - (pH 1 - cE * pN1 - cLAM * (pG - cCO * pN0)) ≤ pHe 1 + cLAM * pGe -/ constructor <;> linarith only [h1.1, h1.2, mul_le_mul_of_nonneg_left hG.1 l0, mul_le_mul_of_nonneg_left hG.2 l0]
  --> ⊢ |((GG nM ph dgd) (tr 0)) (tr 0) - cCO * ‖tr 0‖ ^ 2| ≤ pOO
  · rw [N0, pOO, abs_le]; /-> ⊢ -(|pG - cCO * pN0| + pGe) ≤ ((GG nM ph dgd) (tr 0)) (tr 0) - cCO * pN0 ∧ ((GG nM ph dgd) (tr 0)) (tr 0) - cCO * pN0 ≤ |pG - cCO * pN0| + pGe -/ constructor <;> linarith only [hG.1, hG.2, le_abs_self (pG - cCO * pN0), neg_abs_le (pG - cCO * pN0)]
  --> ⊢ cip w1 (p4 ph 0 0 1 1) (tr 0) = ↑(tF 0 0 0 1 1)
  · have a : 0 < nM := by omega
    have b : 1 < nM := n2
    have : p4 ph 0 0 1 1 = tn (pm fun a b => if a = 0 ∧ b = 0 then 1 else 0) (pm fun a b => if a = 1 ∧ b = 1 then 1 else 0) := by
      rw [p4]; congr 1; congr 1
      --> ⊢ (tn (ph 0)) (ph 0) = pm fun a b => if a = 0 ∧ b = 0 then 1 else 0
      all_goals simp [pm_def, sum_product, ite_and, a, b, pp]
    rw [← T4_cip _ a a b b, this, T4_tn, tr_T4]
  --> r : ℝ;  r0 : 0 ≤ r;  r1 : r ≤ pRM  ⊢ (2.641 * r + 5.66 * r ^ 2 + pg0 + 1e-5) ^ 2 ≤ 7.76 * r ^ 2 + cSL
  have p : 0 < pRM := lt_of_le_of_ne (r0.trans r1) fun h => by
    --> h : 0 = pRM  ⊢ False
    obtain ⟨-, -, -, -, a, b, -, -, c, -⟩ := F_num; rw [← h] at c; /-> a : 0 < eta 0;  b : 0 < eta 1;  c : eta 0 + eta 1 + 1e-6 ≤ 7.92 * cLAM * 0 ^ 2 -/ linarith only [a, b, c]
  have g0 := (norm_nonneg _).trans pg0_ok
  --> g0 : 0 ≤ pg0
  have q : 0 ≤ r * 100000 / pRM := by positivity
  have a := Nat.floor_le q; have b := (Nat.lt_floor_add_one (r * 100000 / pRM)).le
  --> a : ↑⌊r * 100000 / pRM⌋₊ ≤ r * 100000 / pRM;  b : r * 100000 / pRM ≤ ↑⌊r * 100000 / pRM⌋₊ + 1
  have c := F_slack ⌊r * 100000 / pRM⌋₊ ((Nat.floor_lt q).2 (by rw [div_lt_iff₀ p]; push_cast; /-> ⊢ r * 100000 < 100001 * pRM -/ linarith only [r1, p]))
  --> c : (2.641 * (pRM * (↑⌊r * 100000 / pRM⌋₊ + 1) / 100000) + 5.66 * (pRM * (↑⌊r * 100000 / pRM⌋₊ + 1) / 100000) ^ 2 + pg0 + 1e-5) ^ 2 ≤ 7.76 * (pRM * ↑⌊r * 100000 / pRM⌋₊ / 100000) ^ 2 + cSL
  generalize ⌊r * 100000 / pRM⌋₊ = i at a b c; rw [le_div_iff₀ p] at a; rw [div_le_iff₀ p] at b
  --> i : ℕ;  a : ↑i * pRM ≤ r * 100000;  b : r * 100000 ≤ (↑i + 1) * pRM
  --> c : (2.641 * (pRM * (↑i + 1) / 100000) + 5.66 * (pRM * (↑i + 1) / 100000) ^ 2 + pg0 + 1e-5) ^ 2 ≤ 7.76 * (pRM * ↑i / 100000) ^ 2 + cSL
  replace a : pRM * i / 100000 ≤ r := by linarith only [a]
  replace b : r ≤ pRM * (i + 1) / 100000 := by linarith only [b]
  generalize pRM = m at *; generalize pg0 = g at *; clear * - a b c p g0 r0
  --> m : ℝ;  p : 0 < m;  a : m * ↑i / 100000 ≤ r;  b : r ≤ m * (↑i + 1) / 100000;  g : ℝ;  g0 : 0 ≤ g
  --> c : (2.641 * (m * (↑i + 1) / 100000) + 5.66 * (m * (↑i + 1) / 100000) ^ 2 + g + 1e-5) ^ 2 ≤ 7.76 * (m * ↑i / 100000) ^ 2 + cSL
  --> ⊢ (2.641 * r + 5.66 * r ^ 2 + g + 1e-5) ^ 2 ≤ 7.76 * r ^ 2 + cSL
  exact le_trans (by gcongr) (c.trans (by gcongr))
end QC
end

theorem main : Facts → Claim (0.06984) ∧ ¬Claim (0.08055) :=
  fun h => @QC.result ⟨h⟩
```
